# SiO¹⁸⁺: fourth level: bounds proved in Lean

## Problem

I want rigorous lower and upper bounds on the fourth lowest energy level, in hartree, of SiO¹⁸⁺ with its nuclei 1.5 bohr apart, among states with the symmetry ³Σ⁺ (total spin 1, orbital angular momentum 0 about the axis, even under reflection in a plane that contains the axis). Each multiplet counts as one level. The Hamiltonian is the nonrelativistic Coulomb one, with fixed point nuclei, and the energy includes their repulsion. The Lean file below gives their positions in bohr.

## Result

The exact value is between -176.4251884 and -176.4250551999999. The bounds differ by 7.5e-7 of the size of the lower one.

## The claim in Lean 4

```lean
import Mathlib

open MeasureTheory

abbrev Space := EuclideanSpace ℝ (Fin 3)

/-- `N` quantum particles: their masses, their potential energy, and a condition on their wave function. -/
structure Particles (N : ℕ) where
  mass : Fin N → ℝ
  potential : (Fin N → Space) → ℝ
  Allowed : ((Fin N → Space) → ℝ) → Prop

def Particles.IsState {N : ℕ} (S : Particles N) (ψ : (Fin N → Space) → ℝ) : Prop :=
  ContDiff ℝ (⊤ : ℕ∞) ψ ∧ HasCompactSupport ψ ∧ S.Allowed ψ ∧ ∫ x, ψ x ^ 2 = 1

noncomputable def kinetic {N : ℕ} (mass : Fin N → ℝ) (ψ : (Fin N → Space) → ℝ)
    (x : Fin N → Space) : ℝ :=
  ∑ i, ∑ k, fderiv ℝ ψ x (Pi.single i (EuclideanSpace.single k 1)) ^ 2 / (2 * mass i)

noncomputable def Particles.energy {N : ℕ} (S : Particles N) (ψ : (Fin N → Space) → ℝ) : ℝ :=
  ∫ x, (kinetic S.mass ψ x + S.potential x * ψ x ^ 2)

noncomputable def Particles.groundEnergy {N : ℕ} (S : Particles N) : ℝ :=
  sInf (S.energy '' {ψ | S.IsState ψ})

/-- The Pauli principle for electrons, of which the first `up` have spin up and the rest spin down. -/
def Pauli {N : ℕ} (up : ℕ) (ψ : (Fin N → Space) → ℝ) : Prop :=
  ∀ i j : Fin N, i ≠ j → (i.val < up ↔ j.val < up) → ∀ x, ψ (x ∘ Equiv.swap i j) = -ψ x

/-- The Coulomb energy of electrons at `x`, among nuclei given as (charge, position). -/
noncomputable def coulomb {N : ℕ} (nuclei : List (ℝ × Space)) (x : Fin N → Space) : ℝ :=
  ∑ i, ((∑ j ∈ Finset.Iio i, 1 / ‖x i - x j‖) - (nuclei.map fun n => n.1 / ‖x i - n.2‖).sum)

/-- The Coulomb repulsion of the nuclei, with each pair counted once. -/
noncomputable def nuclearRepulsion : List (ℝ × Space) → ℝ
  | [] => 0
  | n :: rest => (rest.map fun m => n.1 * m.1 / ‖n.2 - m.2‖).sum + nuclearRepulsion rest

/-- `N` electrons, `up` of them with spin up, among fixed nuclei. -/
noncomputable def molecule (N up : ℕ) (nuclei : List (ℝ × Space)) : Particles N where
  mass _ := 1
  potential x := coulomb nuclei x + nuclearRepulsion nuclei
  Allowed := Pauli up

/-- The same particles, with a further condition on their wave function. -/
def Particles.restrict {N : ℕ} (S : Particles N) (P : ((Fin N → Space) → ℝ) → Prop) : Particles N :=
  { S with Allowed := fun ψ => S.Allowed ψ ∧ P ψ }

/-- The same particles, with `V` added to their potential energy. -/
def Particles.perturb {N : ℕ} (S : Particles N) (V : (Fin N → Space) → ℝ) : Particles N :=
  { S with potential := fun x => S.potential x + V x }

/-- The energy levels, by the min-max principle. They are counted from 0, with multiplicity. -/
noncomputable def Particles.level {N : ℕ} (S : Particles N) (k : ℕ) : ℝ :=
  sInf {E | ∃ ψ : Fin (k + 1) → (Fin N → Space) → ℝ, ∀ c : Fin (k + 1) → ℝ, ∑ a, c a ^ 2 = 1 →
    S.IsState (∑ a, c a • ψ a) ∧ S.energy (∑ a, c a • ψ a) ≤ E}

noncomputable def mean {N : ℕ} (f ψ : (Fin N → Space) → ℝ) : ℝ :=
  ∫ x, f x * ψ x ^ 2

/-- The value of `A` in the ground state, or its least value if there are several: the lower limit of
`A ψ` as the energy of `ψ` tends to the lowest. -/
noncomputable def Particles.groundValue {N : ℕ} (S : Particles N) (A : ((Fin N → Space) → ℝ) → ℝ) : ℝ :=
  sSup {a | ∃ ε > 0, ∀ ψ, S.IsState ψ → S.energy ψ ≤ S.groundEnergy + ε → a ≤ A ψ}

/-- Fock's condition that the spin can't be raised. With `Pauli up`, it makes the total spin exactly `up - N / 2`. -/
def PureSpin {N : ℕ} (up : ℕ) (ψ : (Fin N → Space) → ℝ) : Prop :=
  ∀ j : Fin N, up ≤ j.val → ∀ x, ψ x = ∑ i : Fin N with i.val < up, ψ (x ∘ Equiv.swap i j)

/-- Applying `g` to all the positions at once multiplies `ψ` by `s`. -/
def HasSign {N : ℕ} (g : Space → Space) (s : ℝ) (ψ : (Fin N → Space) → ℝ) : Prop :=
  ∀ x, ψ (g ∘ x) = s * ψ x

noncomputable def rotateAboutZ (θ : ℝ) (r : Space) : Space :=
  !₂[Real.cos θ * r 0 - Real.sin θ * r 1, Real.sin θ * r 0 + Real.cos θ * r 1, r 2]

/-- `ψ` combines only the total orbital angular momenta `m` and `-m` about the z axis. -/
def HasAxialMomentum {N : ℕ} (m : ℕ) (ψ : (Fin N → Space) → ℝ) : Prop :=
  ∀ θ x, ψ (rotateAboutZ θ ∘ x) + ψ (rotateAboutZ (-θ) ∘ x) = 2 * Real.cos (m * θ) * ψ x

noncomputable def nuclei : List (ℝ × Space) :=
  [(14, !₂[0, 0, -0.545]), (8, !₂[0, 0, 0.955])]

noncomputable def states : Particles 4 :=
  (molecule 4 3 nuclei).restrict fun ψ =>
    PureSpin 3 ψ ∧
    HasAxialMomentum 0 ψ ∧
    HasSign (fun r => !₂[r 0, -r 1, r 2]) 1 ψ

noncomputable def quantity : ℝ :=
  states.level 3

def Claim (bound : ℝ) : Prop :=
  bound ≤ quantity
```

## Numerical facts

These assertions were checked in ball arithmetic. The proof assumes them, as the proposition `Facts` about exact real numbers, with their definitions in the namespace `Numerics`. A body of `...` stands for an array in the certificate.

```python
# Generated from the definition Q.Raw.ok in Solution.lean, which explains each quantity.
bits = 128
def dix(i0: Nat, i1: Nat, i2: Nat, i3: Nat, i4: Nat) -> Nat: ...
def dsn(i0: Nat, i1: Nat, i2: Nat) -> Nat: ...
def dbx(i0: Nat, i1: Nat, i2: Nat) -> Nat: ...
def dpp(i0: Nat, i1: Nat) -> Real: ...
def dsc(i0: Nat, i1: Nat, i2: Nat) -> Real: ...
def dmm(i0: Nat, i1: Nat, i2: Nat) -> Real: ...
def dcm(i0: Nat, i1: Nat, i2: Nat, i3: Nat) -> Real: ...
def dlam(i0: Nat, i1: Nat, i2: Nat, i3: Nat) -> Real: ...
def gnn_9(x_7: Real) -> Real:
 x_8 = (pi / x_7)
 return (x_8 * sqrt(x_8))
def gms1_10(x_4: Real, x_5: Real, x_6: Real) -> Real:
 return ((x_4 * exp((x_6 / x_5))) * gnn_9(x_5))
n_13 = dix(13, 0, 0, 0, 1)
a_14 = n_13
a_17 = dsn(8, 0, 1)
@table(a_17)
def gP1ms_19(x_18: Nat) -> Real:
 return (dpp(x_18, 0) * exp((-((exp(dpp(x_18, 1)) * dpp(x_18, 2)) * dpp(x_18, 2)))))
@table(a_17)
def gP1ms_21(x_20: Nat) -> Real:
 return exp(dpp(x_20, 1))
def gsq1_23(x_22: Real) -> Real:
 return (x_22 * x_22)
@table(a_17)
def gP1ms_25(x_24: Nat) -> Real:
 return (exp(dpp(x_24, 1)) * dpp(x_24, 2))
gRawx0_27 = (real(1) / sqrt(sum((gms1_10(((real(1) * gP1ms_19((dix(13, 0, 0, 0, 0) + x_16))) * (real(1) * gP1ms_19((dix(13, 0, 0, 0, 0) + x_16)))), (gP1ms_21((dix(13, 0, 0, 0, 0) + x_16)) + gP1ms_21((dix(13, 0, 0, 0, 0) + x_16))), gsq1_23((gP1ms_25((dix(13, 0, 0, 0, 0) + x_16)) + gP1ms_25((dix(13, 0, 0, 0, 0) + x_16))))) + (real(2) * sum(gms1_10(((real(1) * gP1ms_19((dix(13, 0, 0, 0, 0) + x_16))) * (real(1) * gP1ms_19((dix(13, 0, 0, 0, 0) + x_26)))), (gP1ms_21((dix(13, 0, 0, 0, 0) + x_16)) + gP1ms_21((dix(13, 0, 0, 0, 0) + x_26))), gsq1_23((gP1ms_25((dix(13, 0, 0, 0, 0) + x_16)) + gP1ms_25((dix(13, 0, 0, 0, 0) + x_26))))) for x_26 in range(x_16)))) for x_16 in range(n_13))))
@table(a_14)
def gRawx0_28(x_15: Nat) -> Real:
 return (gRawx0_27 * real(1))
n_29 = dix(13, 1, 0, 0, 1)
a_30 = n_29
@table(a_30)
def gP1ms_38(x_35: Nat) -> Real:
 return sum(sum(gms1_10((gP1ms_19((dix(13, 1, 0, 0, 0) + x_35)) * (gRawx0_28(x_37) * gP1ms_19((dix(13, 0, 0, 0, 0) + x_37)))), (gP1ms_21((dix(13, 1, 0, 0, 0) + x_35)) + gP1ms_21((dix(13, 0, 0, 0, 0) + x_37))), gsq1_23((gP1ms_25((dix(13, 1, 0, 0, 0) + x_35)) + gP1ms_25((dix(13, 0, 0, 0, 0) + x_37))))) for x_37 in range(n_13)) for x_36 in range(1))
gP1ms_39 = sum((real(1) * gP1ms_38(x_34)) for x_34 in range(n_29))
gP1ms_41 = sum((gP1ms_38(x_40) * gP1ms_38(x_40)) for x_40 in range(n_29))
@table(a_30)
def gP1ms_42(x_33: Nat) -> Real:
 return (real(1) - ((gP1ms_39 / gP1ms_41) * gP1ms_38(x_33)))
gRawx1_44 = (real(1) / sqrt(sum((gms1_10(((gP1ms_42(x_32) * gP1ms_19((dix(13, 1, 0, 0, 0) + x_32))) * (gP1ms_42(x_32) * gP1ms_19((dix(13, 1, 0, 0, 0) + x_32)))), (gP1ms_21((dix(13, 1, 0, 0, 0) + x_32)) + gP1ms_21((dix(13, 1, 0, 0, 0) + x_32))), gsq1_23((gP1ms_25((dix(13, 1, 0, 0, 0) + x_32)) + gP1ms_25((dix(13, 1, 0, 0, 0) + x_32))))) + (real(2) * sum(gms1_10(((gP1ms_42(x_32) * gP1ms_19((dix(13, 1, 0, 0, 0) + x_32))) * (gP1ms_42(x_43) * gP1ms_19((dix(13, 1, 0, 0, 0) + x_43)))), (gP1ms_21((dix(13, 1, 0, 0, 0) + x_32)) + gP1ms_21((dix(13, 1, 0, 0, 0) + x_43))), gsq1_23((gP1ms_25((dix(13, 1, 0, 0, 0) + x_32)) + gP1ms_25((dix(13, 1, 0, 0, 0) + x_43))))) for x_43 in range(x_32)))) for x_32 in range(n_29))))
@table(a_30)
def gRawx1_45(x_31: Nat) -> Real:
 return (gRawx1_44 * gP1ms_42(x_31))
n_46 = dix(13, 2, 0, 0, 1)
a_47 = n_46
@table(a_47)
def gP1ms_56(x_53: Nat) -> Real:
 return sum(sum(gms1_10((gP1ms_19((dix(13, 2, 0, 0, 0) + x_53)) * (gRawx0_28(x_55) * gP1ms_19((dix(13, 0, 0, 0, 0) + x_55)))), (gP1ms_21((dix(13, 2, 0, 0, 0) + x_53)) + gP1ms_21((dix(13, 0, 0, 0, 0) + x_55))), gsq1_23((gP1ms_25((dix(13, 2, 0, 0, 0) + x_53)) + gP1ms_25((dix(13, 0, 0, 0, 0) + x_55))))) for x_55 in range(n_13)) for x_54 in range(1))
gP1ms_57 = sum((real(1) * gP1ms_56(x_52)) for x_52 in range(n_46))
gP1ms_59 = sum((gP1ms_56(x_58) * gP1ms_56(x_58)) for x_58 in range(n_46))
@table(a_47)
def gP1ms_60(x_51: Nat) -> Real:
 return (real(1) - ((gP1ms_57 / gP1ms_59) * gP1ms_56(x_51)))
@table(a_47)
def gP1ms_66(x_63: Nat) -> Real:
 return sum(sum(gms1_10((gP1ms_19((dix(13, 2, 0, 0, 0) + x_63)) * (gRawx1_45(x_65) * gP1ms_19((dix(13, 1, 0, 0, 0) + x_65)))), (gP1ms_21((dix(13, 2, 0, 0, 0) + x_63)) + gP1ms_21((dix(13, 1, 0, 0, 0) + x_65))), gsq1_23((gP1ms_25((dix(13, 2, 0, 0, 0) + x_63)) + gP1ms_25((dix(13, 1, 0, 0, 0) + x_65))))) for x_65 in range(n_29)) for x_64 in range(1))
gP1ms_68 = sum((gP1ms_66(x_67) * gP1ms_56(x_67)) for x_67 in range(n_46))
@table(a_47)
def gP1ms_69(x_62: Nat) -> Real:
 return (gP1ms_66(x_62) - ((gP1ms_68 / gP1ms_59) * gP1ms_56(x_62)))
# Left out here: 15 repetitive lines, which define gP1ms_73, gRawx2_76, gRawx3_83.

def gRawxx_84(x_11: Nat, x_12: Nat) -> Real:
 return (gRawx0_28(x_12) if (x_11 == 0) else (gRawx1_45(x_12) if (x_11 == 1) else (gRawx2_76(x_12) if (x_11 == 2) else gRawx3_83(x_12))))
def a_86(x_1: Nat) -> Real:
 t_2 = dix(13, x_1, 0, 0, 1)
 return sum((gms1_10(((gRawxx_84(x_1, x_3) * gP1ms_19((dix(13, x_1, 0, 0, 0) + x_3))) * (gRawxx_84(x_1, x_3) * gP1ms_19((dix(13, x_1, 0, 0, 0) + x_3)))), (gP1ms_21((dix(13, x_1, 0, 0, 0) + x_3)) + gP1ms_21((dix(13, x_1, 0, 0, 0) + x_3))), gsq1_23((gP1ms_25((dix(13, x_1, 0, 0, 0) + x_3)) + gP1ms_25((dix(13, x_1, 0, 0, 0) + x_3))))) + (real(2) * sum(gms1_10(((gRawxx_84(x_1, x_3) * gP1ms_19((dix(13, x_1, 0, 0, 0) + x_3))) * (gRawxx_84(x_1, x_85) * gP1ms_19((dix(13, x_1, 0, 0, 0) + x_85)))), (gP1ms_21((dix(13, x_1, 0, 0, 0) + x_3)) + gP1ms_21((dix(13, x_1, 0, 0, 0) + x_85))), gsq1_23((gP1ms_25((dix(13, x_1, 0, 0, 0) + x_3)) + gP1ms_25((dix(13, x_1, 0, 0, 0) + x_85))))) for x_85 in range(x_3)))) for x_3 in range(t_2))
# Left out here: 27 repetitive lines, which define gP1ms_104, gP1ms_114, gP1ms_117, gP1ms_128, gP1ms_131, gP1ms_134.

@table(a_87, a_92)
def gRawxn_154(x_93: Nat, x_94: Nat) -> Real:
 def t_140f() -> Real:
  t_105 = sum((dcm(17, 0, x_93, x_100) * gP1ms_104(x_100)) for x_100 in range(n_90))
  @table(n_90)
  def t_108(x_99: Nat) -> Real:
   return (dcm(17, 0, x_93, x_99) - ((t_105 / gP1ms_107) * gP1ms_104(x_99)))
  t_118 = sum((t_108(x_109) * gP1ms_117(x_109)) for x_109 in range(n_90))
  @table(n_90)
  def t_121(x_98: Nat) -> Real:
   return (t_108(x_98) - ((t_118 / gP1ms_120) * gP1ms_117(x_98)))
  t_135 = sum((t_121(x_122) * gP1ms_134(x_122)) for x_122 in range(n_90))
  @table(n_90)
  def t_138(x_97: Nat) -> Real:
   return (t_121(x_97) - ((t_135 / gP1ms_137) * gP1ms_134(x_97)))
  return (real(1) / sqrt(sum((gms1_10(((t_138(x_96) * gP1ms_19((dix(11, 0, 0, 0, 0) + x_96))) * (t_138(x_96) * gP1ms_19((dix(11, 0, 0, 0, 0) + x_96)))), (gP1ms_21((dix(11, 0, 0, 0, 0) + x_96)) + gP1ms_21((dix(11, 0, 0, 0, 0) + x_96))), gsq1_23((gP1ms_25((dix(11, 0, 0, 0, 0) + x_96)) + gP1ms_25((dix(11, 0, 0, 0, 0) + x_96))))) + (real(2) * sum(gms1_10(((t_138(x_96) * gP1ms_19((dix(11, 0, 0, 0, 0) + x_96))) * (t_138(x_139) * gP1ms_19((dix(11, 0, 0, 0, 0) + x_139)))), (gP1ms_21((dix(11, 0, 0, 0, 0) + x_96)) + gP1ms_21((dix(11, 0, 0, 0, 0) + x_139))), gsq1_23((gP1ms_25((dix(11, 0, 0, 0, 0) + x_96)) + gP1ms_25((dix(11, 0, 0, 0, 0) + x_139))))) for x_139 in range(x_96)))) for x_96 in range(n_90))))
 t_140 = t_140f()
 t_145 = sum((dcm(17, 0, x_93, x_144) * gP1ms_104(x_144)) for x_144 in range(n_90))
 @table(n_90)
 def t_146(x_143: Nat) -> Real:
  return (dcm(17, 0, x_93, x_143) - ((t_145 / gP1ms_107) * gP1ms_104(x_143)))
 t_148 = sum((t_146(x_147) * gP1ms_117(x_147)) for x_147 in range(n_90))
 @table(n_90)
 def t_149(x_142: Nat) -> Real:
  return (t_146(x_142) - ((t_148 / gP1ms_120) * gP1ms_117(x_142)))
 t_151 = sum((t_149(x_150) * gP1ms_134(x_150)) for x_150 in range(n_90))
 @table(n_90)
 def t_152(x_141: Nat) -> Real:
  return (t_149(x_141) - ((t_151 / gP1ms_137) * gP1ms_134(x_141)))
 @table(n_90)
 def t_153(x_95: Nat) -> Real:
  return (t_140 * t_152(x_95))
 return t_153(x_94)
def a_156(x_89: Nat) -> Real:
 return sum((gms1_10(((gRawxn_154(x_89, x_91) * gP1ms_19((dix(11, 0, 0, 0, 0) + x_91))) * (gRawxn_154(x_89, x_91) * gP1ms_19((dix(11, 0, 0, 0, 0) + x_91)))), (gP1ms_21((dix(11, 0, 0, 0, 0) + x_91)) + gP1ms_21((dix(11, 0, 0, 0, 0) + x_91))), gsq1_23((gP1ms_25((dix(11, 0, 0, 0, 0) + x_91)) + gP1ms_25((dix(11, 0, 0, 0, 0) + x_91))))) + (real(2) * sum(gms1_10(((gRawxn_154(x_89, x_91) * gP1ms_19((dix(11, 0, 0, 0, 0) + x_91))) * (gRawxn_154(x_89, x_155) * gP1ms_19((dix(11, 0, 0, 0, 0) + x_155)))), (gP1ms_21((dix(11, 0, 0, 0, 0) + x_91)) + gP1ms_21((dix(11, 0, 0, 0, 0) + x_155))), gsq1_23((gP1ms_25((dix(11, 0, 0, 0, 0) + x_91)) + gP1ms_25((dix(11, 0, 0, 0, 0) + x_155))))) for x_155 in range(x_91)))) for x_91 in range(n_90))
def a_159(x_158: Nat) -> Nat:
 return ((7 + (n_90 if (x_158 == 0) else 0)) + dsn(5, x_158, 1))
def a_161(x_160: Nat) -> Nat:
 return dsn(5, x_160, 0)
def a_168(x_165: Nat, x_166: Nat, x_167: Nat) -> Real:
 return dmm(dsn(x_165, x_166, x_167), 2, 0)
def a_172(x_169: Nat, x_170: Nat, x_171: Nat) -> Nat:
 return dsn(4, 0, dsn(x_169, x_170, x_171))
def a_176(x_173: Nat, x_174: Nat, x_175: Nat) -> Real:
 return dmm(dsn(x_173, x_174, x_175), 1, 0)
def a_180(x_177: Nat, x_178: Nat, x_179: Nat) -> Real:
 return (((dmm(dsn(x_177, x_178, x_179), 2, 0) * ((1004e-3 ** 6000) - real(1))) + dmm(dsn(x_177, x_178, x_179), 2, 0)) * abs(dmm(dsn(x_177, x_178, x_179), 0, 0)))
def a_187(x_182: Nat, x_183: Nat, x_184: Nat, x_185: Nat) -> Real:
 return (((dmm(dsn(x_182, x_183, x_184), 2, 0) * ((1004e-3 ** x_185) - real(1))) + dmm(dsn(x_182, x_183, x_184), 2, 0)) * sum((abs(dmm(dsn(x_182, x_183, x_184), 0, x_186)) * exp((-(abs(dmm(dsn(x_182, x_183, x_184), 1, x_186)) * (dmm(dsn(x_182, x_183, x_184), 2, 0) * ((1004e-3 ** (x_185 + 1)) - real(1))))))) for x_186 in range(dsn(4, 0, dsn(x_182, x_183, x_184)))))
def a_194(x_190: Nat, x_191: Nat) -> Real:
 return ((100001e-5 if (x_190 == x_191) else real(0)) - sum(sum(gms1_10(((gRawxn_154(x_190, x_192) * gP1ms_19((dix(11, 0, 0, 0, 0) + x_192))) * (gRawxn_154(x_191, x_193) * gP1ms_19((dix(11, 0, 0, 0, 0) + x_193)))), (gP1ms_21((dix(11, 0, 0, 0, 0) + x_192)) + gP1ms_21((dix(11, 0, 0, 0, 0) + x_193))), gsq1_23((gP1ms_25((dix(11, 0, 0, 0, 0) + x_192)) + gP1ms_25((dix(11, 0, 0, 0, 0) + x_193))))) for x_193 in range(n_90)) for x_192 in range(n_90)))
@table(15)
def a_196A(x_195: Nat) -> Real:
 return dmm(dsn(5, 1, 2), 2, 0)
@table(15)
def a_197A(x_195: Nat) -> Nat:
 return dsn(4, 0, dsn(5, 1, 2))
@table(15)
def a_198A(x_195: Nat) -> Real:
 return dmm(dsn(5, 1, 2), 1, 0)
@table(15)
def a_199A(x_195: Nat) -> Real:
 return (((dmm(dsn(5, 1, 2), 2, 0) * ((1004e-3 ** 6000) - real(1))) + dmm(dsn(5, 1, 2), 2, 0)) * abs(dmm(dsn(5, 1, 2), 0, 0)))
def a_203A(x_195: Nat, x_201: Nat) -> Real:
 return (((dmm(dsn(5, 1, 2), 2, 0) * ((1004e-3 ** x_201) - real(1))) + dmm(dsn(5, 1, 2), 2, 0)) * sum((abs(dmm(dsn(5, 1, 2), 0, x_202)) * exp((-(abs(dmm(dsn(5, 1, 2), 1, x_202)) * (dmm(dsn(5, 1, 2), 2, 0) * ((1004e-3 ** (x_201 + 1)) - real(1))))))) for x_202 in range(dsn(4, 0, dsn(5, 1, 2)))))
@table(15)
def a_204A(x_195: Nat) -> Real:
 return dsc(3, 1, 0)
@table(15)
def a_205A(x_195: Nat) -> Real:
 return dsc(4, (15 if (x_195 == 3) else x_195), 4)
@table(15)
def a_206A(x_195: Nat) -> Real:
 return dsc(4, (15 if (x_195 == 3) else x_195), 5)
@table(15)
def a_207A(x_195: Nat) -> Nat:
 return (1 if (((15 if (x_195 == 3) else x_195) == 6) or (((15 if (x_195 == 3) else x_195) == 7) or (12 <= (15 if (x_195 == 3) else x_195)))) else 3)
@table(15)
def a_208A(x_195: Nat) -> Nat:
 return ((1 if (((15 if (x_195 == 3) else x_195) == 6) or (((15 if (x_195 == 3) else x_195) == 7) or (12 <= (15 if (x_195 == 3) else x_195)))) else 3) + (1 if ((15 if (x_195 == 3) else x_195) == 0) else (1 if ((15 if (x_195 == 3) else x_195) == 6) else (1 if ((15 if (x_195 == 3) else x_195) == 5) else 0))))
def a_211A(x_195: Nat, x_210: Nat) -> Real:
 return dsc(4, (15 if (x_195 == 3) else x_195), x_210)
@table(15)
def a_212A(x_195: Nat) -> Real:
 return dsc(5, (15 if (x_195 == 3) else x_195), 5)
@table(15)
def a_213A(x_195: Nat) -> Real:
 return (((((dsc(5, (15 if (x_195 == 3) else x_195), 4) + dsc(5, (15 if (x_195 == 3) else x_195), 5)) + (((real(14) * (real(1) - dsc(5, (15 if (x_195 == 3) else x_195), 5))) + dsc(4, (15 if (x_195 == 3) else x_195), 0)) / (dsc(4, (15 if (x_195 == 3) else x_195), 4) * (real(dsn(6, (15 if (x_195 == 3) else x_195), 0)) + real(1))))) + (((real(8) * (real(1) - dsc(5, (15 if (x_195 == 3) else x_195), 5))) + dsc(4, (15 if (x_195 == 3) else x_195), 1)) / (dsc(4, (15 if (x_195 == 3) else x_195), 5) * (real(dsn(6, (15 if (x_195 == 3) else x_195), 1)) + real(1))))) + dsc(4, (15 if (x_195 == 3) else x_195), 2)) + dsc(4, (15 if (x_195 == 3) else x_195), 3))
@table(15)
def a_214A(x_195: Nat) -> Real:
 return (((dsc(5, (15 if (x_195 == 3) else x_195), 3) + ((((real(14) * (real(1) - dsc(5, (15 if (x_195 == 3) else x_195), 5))) + dsc(4, (15 if (x_195 == 3) else x_195), 0)) / (dsc(4, (15 if (x_195 == 3) else x_195), 4) * (real(dsn(6, (15 if (x_195 == 3) else x_195), 0)) + real(1)))) * ((dsc(4, (15 if (x_195 == 3) else x_195), 4) ** 2) / real(2)))) + ((((real(8) * (real(1) - dsc(5, (15 if (x_195 == 3) else x_195), 5))) + dsc(4, (15 if (x_195 == 3) else x_195), 1)) / (dsc(4, (15 if (x_195 == 3) else x_195), 5) * (real(dsn(6, (15 if (x_195 == 3) else x_195), 1)) + real(1)))) * ((dsc(4, (15 if (x_195 == 3) else x_195), 5) ** 2) / real(2)))) + (dsc(4, (15 if (x_195 == 3) else x_195), 2) * dmm(dsn(5, 1, 2), 2, 0)))
def ghcnt_221(x_215: Nat, x_216: Nat) -> Nat:
 return sum(sum(sum(sum((1 if ((((x_218 + x_219) + x_220) < x_216) and ((x_217 <= x_218) and (x_218 <= (x_215 * x_218)))) else 0) for x_220 in range(x_216)) for x_219 in range(x_216)) for x_218 in range(x_216)) for x_217 in range(2))
@table(15)
def a_222A(x_195: Nat) -> Nat:
 return ghcnt_221(1, dsn(6, (15 if (x_195 == 3) else x_195), 0))
def a_231(x_230: Nat) -> Nat:
 return ((((1 if (((15 if (x_230 == 3) else x_230) == 6) or (((15 if (x_230 == 3) else x_230) == 7) or (12 <= (15 if (x_230 == 3) else x_230)))) else 3) + (1 if ((15 if (x_230 == 3) else x_230) == 0) else (1 if ((15 if (x_230 == 3) else x_230) == 6) else (1 if ((15 if (x_230 == 3) else x_230) == 5) else 0)))) + ghcnt_221(1, dsn(6, (15 if (x_230 == 3) else x_230), 0))) + ghcnt_221(1, dsn(6, (15 if (x_230 == 3) else x_230), 1)))
def a_233(x_232: Nat) -> Nat:
 return dsn(5, 1, 0)
def gun1_238(x_236: Nat, x_237: Nat) -> Real:
 return (real(1) if ((x_236 <= x_237) and (x_237 < (x_236 + 1))) else real(0))
@table(15, max(max(max(max(max(max(max(max(max(max(max(max(max(max(max(0, a_231(0)), a_231(1)), a_231(2)), a_231(3)), a_231(4)), a_231(5)), a_231(6)), a_231(7)), a_231(8)), a_231(9)), a_231(10)), a_231(11)), a_231(12)), a_231(13)), a_231(14)), max(max(max(max(max(max(max(max(max(max(max(max(max(max(max(0, a_233(0)), a_233(1)), a_233(2)), a_233(3)), a_233(4)), a_233(5)), a_233(6)), a_233(7)), a_233(8)), a_233(9)), a_233(10)), a_233(11)), a_233(12)), a_233(13)), a_233(14)))
def gCertg_239A(x_195: Nat, x_234: Nat, x_235: Nat) -> Real:
 return (((gun1_238(3, x_235) if (((15 if (x_195 == 3) else x_195) == 6) or (((15 if (x_195 == 3) else x_195) == 7) or (12 <= (15 if (x_195 == 3) else x_195)))) else gun1_238(x_234, x_235)) if (x_234 < (1 if (((15 if (x_195 == 3) else x_195) == 6) or (((15 if (x_195 == 3) else x_195) == 7) or (12 <= (15 if (x_195 == 3) else x_195)))) else 3)) else ((gun1_238(4, x_235) - (243e-1 * gun1_238(0, x_235))) if ((15 if (x_195 == 3) else x_195) == 0) else ((gun1_238(5, x_235) - (243e-1 * gun1_238(3, x_235))) if ((15 if (x_195 == 3) else x_195) == 6) else (gun1_238(6, x_235) if ((15 if (x_195 == 3) else x_195) == 5) else real(0))))) if (x_234 < ((1 if (((15 if (x_195 == 3) else x_195) == 6) or (((15 if (x_195 == 3) else x_195) == 7) or (12 <= (15 if (x_195 == 3) else x_195)))) else 3) + (1 if ((15 if (x_195 == 3) else x_195) == 0) else (1 if ((15 if (x_195 == 3) else x_195) == 6) else (1 if ((15 if (x_195 == 3) else x_195) == 5) else 0))))) else dcm((15 if (x_195 == 3) else x_195), 0, (x_234 - ((1 if (((15 if (x_195 == 3) else x_195) == 6) or (((15 if (x_195 == 3) else x_195) == 7) or (12 <= (15 if (x_195 == 3) else x_195)))) else 3) + (1 if ((15 if (x_195 == 3) else x_195) == 0) else (1 if ((15 if (x_195 == 3) else x_195) == 6) else (1 if ((15 if (x_195 == 3) else x_195) == 5) else 0))))), x_235))
def a_241(x_240: Nat) -> Nat:
 return ((((1 if (((15 if (x_240 == 3) else x_240) == 6) or (((15 if (x_240 == 3) else x_240) == 7) or (12 <= (15 if (x_240 == 3) else x_240)))) else 3) + (1 if ((15 if (x_240 == 3) else x_240) == 0) else (1 if ((15 if (x_240 == 3) else x_240) == 6) else (1 if ((15 if (x_240 == 3) else x_240) == 5) else 0)))) + ghcnt_221(1, dsn(6, (15 if (x_240 == 3) else x_240), 0))) + ghcnt_221(1, dsn(6, (15 if (x_240 == 3) else x_240), 1)))
def a_243(x_242: Nat) -> Nat:
 return dsn(5, 1, 0)
a_247 = dsn(5, 1, 0)
a_252 = dsn(5, 1, 0)
n_257 = dix(0, 0, 3, 0, 1)
n_259 = dix(0, 3, 0, 0, 1)
@table(a_252)
def n_271(x_253: Nat) -> Nat:
 def t_270f() -> Nat:
  def t_266f() -> Nat:
   def t_262f() -> Nat:
    def t_256f() -> Nat:
     def f_255() -> Nat:
      t_254 = dix(13, x_253, 0, 0, 1)
      return t_254
     return (f_255() if (x_253 < 4) else 0)
    t_256 = t_256f()
    def t_261f() -> Nat:
     t_258 = (n_257 if (x_253 == 4) else 0)
     t_260 = (n_259 if (x_253 == 5) else 0)
     return (t_258 + t_260)
    t_261 = t_261f()
    return (t_256 + t_261)
   t_262 = t_262f()
   def t_265f() -> Nat:
    t_263 = (n_90 if (x_253 == 6) else 0)
    t_264 = (1 if ((7 <= x_253) and (x_253 < (7 + (n_90 if (1 == 0) else 0)))) else 0)
    return (t_263 + t_264)
   t_265 = t_265f()
   return (t_262 + t_265)
  t_266 = t_266f()
  def t_269f() -> Nat:
   def f_268() -> Nat:
    t_267 = dbx(1, x_253, 1)
    return t_267
   return (f_268() if ((7 + (n_90 if (1 == 0) else 0)) <= x_253) else 0)
  t_269 = t_269f()
  return (t_266 + t_269)
 t_270 = t_270f()
 return t_270
def gsq3_311(x_308: Real, x_309: Real, x_310: Real) -> Real:
 return (((x_308 * x_308) + (x_309 * x_309)) + (x_310 * x_310))
def gRawec_312(x_278: Nat, x_279: Nat, x_280: Nat) -> Real:
 def t_291f() -> Nat:
  def t_287f() -> Nat:
   def t_283f() -> Nat:
    def f_282() -> Nat:
     t_281 = dix(13, x_279, 0, 0, 1)
     return t_281
    return (f_282() if (x_279 < 4) else 0)
   t_283 = t_283f()
   def t_286f() -> Nat:
    t_284 = (n_257 if (x_279 == 4) else 0)
    t_285 = (n_259 if (x_279 == 5) else 0)
    return (t_284 + t_285)
   t_286 = t_286f()
   return (t_283 + t_286)
  t_287 = t_287f()
  def t_290f() -> Nat:
   t_288 = (n_90 if (x_279 == 6) else 0)
   t_289 = (1 if ((7 <= x_279) and (x_279 < (7 + (n_90 if (x_278 == 0) else 0)))) else 0)
   return (t_288 + t_289)
  t_290 = t_290f()
  return (t_287 + t_290)
 t_291 = t_291f()
 def f_307() -> Real:
  def t_298f() -> Nat:
   def t_294f() -> Nat:
    def f_293() -> Nat:
     t_292 = dix(13, x_279, 0, 0, 1)
     return t_292
    return (f_293() if (x_279 < 4) else 0)
   t_294 = t_294f()
   def t_297f() -> Nat:
    t_295 = (n_257 if (x_279 == 4) else 0)
    t_296 = (n_259 if (x_279 == 5) else 0)
    return (t_295 + t_296)
   t_297 = t_297f()
   return (t_294 + t_297)
  t_298 = t_298f()
  def f_304() -> Real:
   def t_301f() -> Nat:
    def f_300() -> Nat:
     t_299 = dix(13, x_279, 0, 0, 1)
     return t_299
    return (f_300() if (x_279 < 4) else 0)
   t_301 = t_301f()
   def f_303() -> Real:
    t_302 = (n_257 if (x_279 == 4) else 0)
    return (gP1ms_19((dix(0, 0, 3, 0, 0) + (x_280 - t_301))) if ((x_280 - t_301) < t_302) else gP1ms_19((dix(0, 3, 0, 0, 0) + ((x_280 - t_301) - t_302))))
   return ((gRawxx_84(x_279, x_280) * gP1ms_19((dix(13, x_279, 0, 0, 0) + x_280))) if (x_280 < t_301) else f_303())
  def f_306() -> Real:
   t_305 = (n_90 if (x_279 == 6) else 0)
   return ((gRawxn_154(0, (x_280 - t_298)) * gP1ms_19((dix(11, 0, 0, 0, 0) + (x_280 - t_298)))) if ((x_280 - t_298) < t_305) else gP1ms_19((dix(11, 0, 0, 0, 0) + (x_279 - 7))))
  return (f_304() if (x_280 < t_298) else f_306())
 return (f_307() if (x_280 < t_291) else (dpp((dbx(x_278, x_279, 0) + (x_280 - t_291)), 0) * exp((-(exp(dpp((dbx(x_278, x_279, 0) + (x_280 - t_291)), 1)) * gsq3_311((real(x_278) * dpp((dbx(x_278, x_279, 0) + (x_280 - t_291)), 2)), (real(x_278) * dpp((dbx(x_278, x_279, 0) + (x_280 - t_291)), 3)), dpp((dbx(x_278, x_279, 0) + (x_280 - t_291)), 4)))))))
# Left out here: 156 repetitive lines, which define gRawec_343, gRawec_358, gRawec_373, gRawec_404.

def gtk_413(x_409: Real, x_410: Real, x_411: Real) -> Real:
 x_412 = ((x_409 * x_410) / (x_409 + x_410))
 return (x_412 * (real(3) - ((real(2) * x_412) * x_411)))
@table(a_247, a_247)
def gBasT_415(x_250: Nat, x_251: Nat) -> Real:
 def f_414() -> Real:
  t_272 = n_271(x_250)
  t_274 = n_271(x_251)
  @table(t_272, 5)
  def t_405(x_276: Nat, x_277: Nat) -> Real:
   return (gRawec_312(1, x_250, x_276) if (x_277 == 0) else (gRawec_343(1, x_250, x_276) if (x_277 == 1) else (gRawec_358(1, x_250, x_276) if (x_277 == 2) else (gRawec_373(1, x_250, x_276) if (x_277 == 3) else gRawec_404(1, x_250, x_276)))))
  @table(t_274, 5)
  def t_408(x_406: Nat, x_407: Nat) -> Real:
   return (gRawec_312(1, x_251, x_406) if (x_407 == 0) else (gRawec_343(1, x_251, x_406) if (x_407 == 1) else (gRawec_358(1, x_251, x_406) if (x_407 == 2) else (gRawec_373(1, x_251, x_406) if (x_407 == 3) else gRawec_404(1, x_251, x_406)))))
  return sum(sum((gms1_10((t_405(x_273, 0) * t_408(x_275, 0)), (t_405(x_273, 1) + t_408(x_275, 1)), gsq3_311((t_405(x_273, 2) + t_408(x_275, 2)), (t_405(x_273, 3) + t_408(x_275, 3)), (t_405(x_273, 4) + t_408(x_275, 4)))) * gtk_413(t_405(x_273, 1), t_408(x_275, 1), gsq3_311(((t_405(x_273, 2) / t_405(x_273, 1)) - (t_408(x_275, 2) / t_408(x_275, 1))), ((t_405(x_273, 3) / t_405(x_273, 1)) - (t_408(x_275, 3) / t_408(x_275, 1))), ((t_405(x_273, 4) / t_405(x_273, 1)) - (t_408(x_275, 4) / t_408(x_275, 1)))))) for x_275 in range(t_274)) for x_273 in range(t_272))
 return (f_414() if (x_251 <= x_250) else real(0))
@table(a_247, a_247)
def gBasT_416(x_248: Nat, x_249: Nat) -> Real:
 return gBasT_415(max(x_248, x_249), min(x_248, x_249))
@table(15, max(max(max(max(max(max(max(max(max(max(max(max(max(max(max(0, a_241(0)), a_241(1)), a_241(2)), a_241(3)), a_241(4)), a_241(5)), a_241(6)), a_241(7)), a_241(8)), a_241(9)), a_241(10)), a_241(11)), a_241(12)), a_241(13)), a_241(14)), max(max(max(max(max(max(max(max(max(max(max(max(max(max(max(0, a_243(0)), a_243(1)), a_243(2)), a_243(3)), a_243(4)), a_243(5)), a_243(6)), a_243(7)), a_243(8)), a_243(9)), a_243(10)), a_243(11)), a_243(12)), a_243(13)), a_243(14)))
def gCertg_417A(x_195: Nat, x_244: Nat, x_245: Nat) -> Real:
 return sum((gBasT_416(x_245, x_246) * gCertg_239A(x_195, x_244, x_246)) for x_246 in range(dsn(5, 1, 0)))
def gCertg_418A(x_195: Nat, x_227: Nat, x_228: Nat) -> Real:
 return sum((gCertg_239A(x_195, x_227, x_229) * gCertg_417A(x_195, x_228, x_229)) for x_229 in range(dsn(5, 1, 0)))
@table(a_247, a_247)
def gBasS_440(x_427: Nat, x_428: Nat) -> Real:
 def f_439() -> Real:
  t_429 = n_271(x_427)
  t_431 = n_271(x_428)
  @table(t_429, 5)
  def t_435(x_433: Nat, x_434: Nat) -> Real:
   return (gRawec_312(1, x_427, x_433) if (x_434 == 0) else (gRawec_343(1, x_427, x_433) if (x_434 == 1) else (gRawec_358(1, x_427, x_433) if (x_434 == 2) else (gRawec_373(1, x_427, x_433) if (x_434 == 3) else gRawec_404(1, x_427, x_433)))))
  @table(t_431, 5)
  def t_438(x_436: Nat, x_437: Nat) -> Real:
   return (gRawec_312(1, x_428, x_436) if (x_437 == 0) else (gRawec_343(1, x_428, x_436) if (x_437 == 1) else (gRawec_358(1, x_428, x_436) if (x_437 == 2) else (gRawec_373(1, x_428, x_436) if (x_437 == 3) else gRawec_404(1, x_428, x_436)))))
  return sum(sum(gms1_10((t_435(x_430, 0) * t_438(x_432, 0)), (t_435(x_430, 1) + t_438(x_432, 1)), gsq3_311((t_435(x_430, 2) + t_438(x_432, 2)), (t_435(x_430, 3) + t_438(x_432, 3)), (t_435(x_430, 4) + t_438(x_432, 4)))) for x_432 in range(t_431)) for x_430 in range(t_429))
 return (f_439() if (x_428 <= x_427) else real(0))
@table(a_247, a_247)
def gBasS_441(x_425: Nat, x_426: Nat) -> Real:
 return gBasS_440(max(x_425, x_426), min(x_425, x_426))
@table(15, max(max(max(max(max(max(max(max(max(max(max(max(max(max(max(0, a_241(0)), a_241(1)), a_241(2)), a_241(3)), a_241(4)), a_241(5)), a_241(6)), a_241(7)), a_241(8)), a_241(9)), a_241(10)), a_241(11)), a_241(12)), a_241(13)), a_241(14)), max(max(max(max(max(max(max(max(max(max(max(max(max(max(max(0, a_243(0)), a_243(1)), a_243(2)), a_243(3)), a_243(4)), a_243(5)), a_243(6)), a_243(7)), a_243(8)), a_243(9)), a_243(10)), a_243(11)), a_243(12)), a_243(13)), a_243(14)))
def gCertg_442A(x_195: Nat, x_422: Nat, x_423: Nat) -> Real:
 return sum((gBasS_441(x_423, x_424) * gCertg_239A(x_195, x_422, x_424)) for x_424 in range(dsn(5, 1, 0)))
def gCertg_443A(x_195: Nat, x_419: Nat, x_420: Nat) -> Real:
 return sum((gCertg_239A(x_195, x_419, x_421) * gCertg_442A(x_195, x_420, x_421)) for x_421 in range(dsn(5, 1, 0)))
def gfc_467(x_464: Real, x_465: Real) -> Real:
 x_466 = (x_464 / x_465)
 return (((real(2) / sqrt((pi * x_465))) * boys(0, x_466)) if (x_466 < 1e-4) else (erf(sqrt(x_466)) / sqrt(x_464)))
gzA_468 = (-545e-3)
@table(a_247, a_247)
def gBasC_470(x_452: Nat, x_453: Nat) -> Real:
 def f_469() -> Real:
  t_454 = n_271(x_452)
  t_456 = n_271(x_453)
  @table(t_454, 5)
  def t_460(x_458: Nat, x_459: Nat) -> Real:
   return (gRawec_312(1, x_452, x_458) if (x_459 == 0) else (gRawec_343(1, x_452, x_458) if (x_459 == 1) else (gRawec_358(1, x_452, x_458) if (x_459 == 2) else (gRawec_373(1, x_452, x_458) if (x_459 == 3) else gRawec_404(1, x_452, x_458)))))
  @table(t_456, 5)
  def t_463(x_461: Nat, x_462: Nat) -> Real:
   return (gRawec_312(1, x_453, x_461) if (x_462 == 0) else (gRawec_343(1, x_453, x_461) if (x_462 == 1) else (gRawec_358(1, x_453, x_461) if (x_462 == 2) else (gRawec_373(1, x_453, x_461) if (x_462 == 3) else gRawec_404(1, x_453, x_461)))))
  return sum(sum((gms1_10((t_460(x_455, 0) * t_463(x_457, 0)), (t_460(x_455, 1) + t_463(x_457, 1)), gsq3_311((t_460(x_455, 2) + t_463(x_457, 2)), (t_460(x_455, 3) + t_463(x_457, 3)), (t_460(x_455, 4) + t_463(x_457, 4)))) * gfc_467(gsq3_311(((t_460(x_455, 2) + t_463(x_457, 2)) / (t_460(x_455, 1) + t_463(x_457, 1))), ((t_460(x_455, 3) + t_463(x_457, 3)) / (t_460(x_455, 1) + t_463(x_457, 1))), (((t_460(x_455, 4) + t_463(x_457, 4)) / (t_460(x_455, 1) + t_463(x_457, 1))) - gzA_468)), (real(1) / (t_460(x_455, 1) + t_463(x_457, 1))))) for x_457 in range(t_456)) for x_455 in range(t_454))
 return (f_469() if (x_453 <= x_452) else real(0))
@table(a_247, a_247)
def gBasC_471(x_450: Nat, x_451: Nat) -> Real:
 return gBasC_470(max(x_450, x_451), min(x_450, x_451))
@table(15, max(max(max(max(max(max(max(max(max(max(max(max(max(max(max(0, a_241(0)), a_241(1)), a_241(2)), a_241(3)), a_241(4)), a_241(5)), a_241(6)), a_241(7)), a_241(8)), a_241(9)), a_241(10)), a_241(11)), a_241(12)), a_241(13)), a_241(14)), max(max(max(max(max(max(max(max(max(max(max(max(max(max(max(0, a_243(0)), a_243(1)), a_243(2)), a_243(3)), a_243(4)), a_243(5)), a_243(6)), a_243(7)), a_243(8)), a_243(9)), a_243(10)), a_243(11)), a_243(12)), a_243(13)), a_243(14)))
def gCertg_472A(x_195: Nat, x_447: Nat, x_448: Nat) -> Real:
 return sum((gBasC_471(x_448, x_449) * gCertg_239A(x_195, x_447, x_449)) for x_449 in range(dsn(5, 1, 0)))
def gCertg_473A(x_195: Nat, x_444: Nat, x_445: Nat) -> Real:
 return sum((gCertg_239A(x_195, x_444, x_446) * gCertg_472A(x_195, x_445, x_446)) for x_446 in range(dsn(5, 1, 0)))
def a_474A(x_195: Nat, x_225: Nat, x_226: Nat) -> Real:
 return ((-((gCertg_418A(x_195, (((1 if (((15 if (x_195 == 3) else x_195) == 6) or (((15 if (x_195 == 3) else x_195) == 7) or (12 <= (15 if (x_195 == 3) else x_195)))) else 3) + (1 if ((15 if (x_195 == 3) else x_195) == 0) else (1 if ((15 if (x_195 == 3) else x_195) == 6) else (1 if ((15 if (x_195 == 3) else x_195) == 5) else 0)))) + x_225), (((1 if (((15 if (x_195 == 3) else x_195) == 6) or (((15 if (x_195 == 3) else x_195) == 7) or (12 <= (15 if (x_195 == 3) else x_195)))) else 3) + (1 if ((15 if (x_195 == 3) else x_195) == 0) else (1 if ((15 if (x_195 == 3) else x_195) == 6) else (1 if ((15 if (x_195 == 3) else x_195) == 5) else 0)))) + x_226)) + (((dsc(4, (15 if (x_195 == 3) else x_195), 4) ** 2) / real(2)) * gCertg_443A(x_195, (((1 if (((15 if (x_195 == 3) else x_195) == 6) or (((15 if (x_195 == 3) else x_195) == 7) or (12 <= (15 if (x_195 == 3) else x_195)))) else 3) + (1 if ((15 if (x_195 == 3) else x_195) == 0) else (1 if ((15 if (x_195 == 3) else x_195) == 6) else (1 if ((15 if (x_195 == 3) else x_195) == 5) else 0)))) + x_225), (((1 if (((15 if (x_195 == 3) else x_195) == 6) or (((15 if (x_195 == 3) else x_195) == 7) or (12 <= (15 if (x_195 == 3) else x_195)))) else 3) + (1 if ((15 if (x_195 == 3) else x_195) == 0) else (1 if ((15 if (x_195 == 3) else x_195) == 6) else (1 if ((15 if (x_195 == 3) else x_195) == 5) else 0)))) + x_226)))) - ((dsc(4, (15 if (x_195 == 3) else x_195), 4) * (real(dsn(6, (15 if (x_195 == 3) else x_195), 0)) + real(1))) * gCertg_473A(x_195, (((1 if (((15 if (x_195 == 3) else x_195) == 6) or (((15 if (x_195 == 3) else x_195) == 7) or (12 <= (15 if (x_195 == 3) else x_195)))) else 3) + (1 if ((15 if (x_195 == 3) else x_195) == 0) else (1 if ((15 if (x_195 == 3) else x_195) == 6) else (1 if ((15 if (x_195 == 3) else x_195) == 5) else 0)))) + x_225), (((1 if (((15 if (x_195 == 3) else x_195) == 6) or (((15 if (x_195 == 3) else x_195) == 7) or (12 <= (15 if (x_195 == 3) else x_195)))) else 3) + (1 if ((15 if (x_195 == 3) else x_195) == 0) else (1 if ((15 if (x_195 == 3) else x_195) == 6) else (1 if ((15 if (x_195 == 3) else x_195) == 5) else 0)))) + x_226))))) - (1e-6 if (x_225 == x_226) else real(0)))
@table(15)
def a_475A(x_195: Nat) -> Nat:
 return ghcnt_221(1, dsn(6, (15 if (x_195 == 3) else x_195), 1))
gzB_500 = 955e-3
# Left out here: 26 repetitive lines, which define gBasC_502, gBasC_503, gCertg_504A, gCertg_505A, a_506A, a_507A.

@table(15, max(max(max(max(max(max(max(max(max(max(max(max(max(max(max(0, a_241(0)), a_241(1)), a_241(2)), a_241(3)), a_241(4)), a_241(5)), a_241(6)), a_241(7)), a_241(8)), a_241(9)), a_241(10)), a_241(11)), a_241(12)), a_241(13)), a_241(14)), max(max(max(max(max(max(max(max(max(max(max(max(max(max(max(0, a_243(0)), a_243(1)), a_243(2)), a_243(3)), a_243(4)), a_243(5)), a_243(6)), a_243(7)), a_243(8)), a_243(9)), a_243(10)), a_243(11)), a_243(12)), a_243(13)), a_243(14)))
def gCertg_518A(x_195: Nat, x_515: Nat, x_516: Nat) -> Real:
 return sum((gBasS_441(x_516, x_517) * dcm((15 if (x_195 == 3) else x_195), 1, x_515, x_517)) for x_517 in range(dsn(5, 1, 0)))
# Left out here: 17 repetitive lines, which define gCertg_519A, gCertg_526A, gCertg_527A, gCertg_534A, gCertg_535A, gCertg_542A, gCertg_543A.

def a_544A(x_195: Nat, x_510: Nat, x_511: Nat) -> Real:
 return ((((((real(1) if (x_510 < ((1 if (((15 if (x_195 == 3) else x_195) == 6) or (((15 if (x_195 == 3) else x_195) == 7) or (12 <= (15 if (x_195 == 3) else x_195)))) else 3) + (1 if ((15 if (x_195 == 3) else x_195) == 0) else (1 if ((15 if (x_195 == 3) else x_195) == 6) else (1 if ((15 if (x_195 == 3) else x_195) == 5) else 0))))) else (((dsc(4, (15 if (x_195 == 3) else x_195), 4) ** 2) / real(2)) if (x_510 < (((1 if (((15 if (x_195 == 3) else x_195) == 6) or (((15 if (x_195 == 3) else x_195) == 7) or (12 <= (15 if (x_195 == 3) else x_195)))) else 3) + (1 if ((15 if (x_195 == 3) else x_195) … (2828 more characters)
def gCertg_552A(x_195: Nat, x_549: Nat, x_550: Nat) -> Real:
 return sum((dcm((15 if (x_195 == 3) else x_195), 1, x_549, x_551) * gCertg_526A(x_195, x_550, x_551)) for x_551 in range(dsn(5, 1, 0)))
def gCertg_556A(x_195: Nat, x_553: Nat, x_554: Nat) -> Real:
 return sum((dcm((15 if (x_195 == 3) else x_195), 1, x_553, x_555) * gCertg_534A(x_195, x_554, x_555)) for x_555 in range(dsn(5, 1, 0)))
def gCertg_560A(x_195: Nat, x_557: Nat, x_558: Nat) -> Real:
 return sum((dcm((15 if (x_195 == 3) else x_195), 1, x_557, x_559) * gCertg_542A(x_195, x_558, x_559)) for x_559 in range(dsn(5, 1, 0)))
@table(15, max(max(max(max(max(max(max(max(max(max(max(max(max(max(max(0, a_241(0)), a_241(1)), a_241(2)), a_241(3)), a_241(4)), a_241(5)), a_241(6)), a_241(7)), a_241(8)), a_241(9)), a_241(10)), a_241(11)), a_241(12)), a_241(13)), a_241(14)), max(max(max(max(max(max(max(max(max(max(max(max(max(max(max(0, a_241(0)), a_241(1)), a_241(2)), a_241(3)), a_241(4)), a_241(5)), a_241(6)), a_241(7)), a_241(8)), a_241(9)), a_241(10)), a_241(11)), a_241(12)), a_241(13)), a_241(14)))
def gCertgt_564A(x_195: Nat, x_562: Nat, x_563: Nat) -> Real:
 return gCertg_519A(x_195, x_562, x_563)
@table(15, max(max(max(max(max(max(max(max(max(max(max(max(max(max(max(0, a_241(0)), a_241(1)), a_241(2)), a_241(3)), a_241(4)), a_241(5)), a_241(6)), a_241(7)), a_241(8)), a_241(9)), a_241(10)), a_241(11)), a_241(12)), a_241(13)), a_241(14)), max(max(max(max(max(max(max(max(max(max(max(max(max(max(max(0, a_243(0)), a_243(1)), a_243(2)), a_243(3)), a_243(4)), a_243(5)), a_243(6)), a_243(7)), a_243(8)), a_243(9)), a_243(10)), a_243(11)), a_243(12)), a_243(13)), a_243(14)))
def gCertLt_571A(x_195: Nat, x_568: Nat, x_569: Nat) -> Real:
 return (dcm((15 if (x_195 == 3) else x_195), 1, x_568, x_569) - sum((gCertgt_564A(x_195, x_570, x_568) * gCertg_239A(x_195, x_570, x_569)) for x_570 in range((1 if (((15 if (x_195 == 3) else x_195) == 6) or (((15 if (x_195 == 3) else x_195) == 7) or (12 <= (15 if (x_195 == 3) else x_195)))) else 3))))
@table(15, max(max(max(max(max(max(max(max(max(max(max(max(max(max(max(0, a_241(0)), a_241(1)), a_241(2)), a_241(3)), a_241(4)), a_241(5)), a_241(6)), a_241(7)), a_241(8)), a_241(9)), a_241(10)), a_241(11)), a_241(12)), a_241(13)), a_241(14)), max(max(max(max(max(max(max(max(max(max(max(max(max(max(max(0, a_243(0)), a_243(1)), a_243(2)), a_243(3)), a_243(4)), a_243(5)), a_243(6)), a_243(7)), a_243(8)), a_243(9)), a_243(10)), a_243(11)), a_243(12)), a_243(13)), a_243(14)))
def gCertg_575A(x_195: Nat, x_572: Nat, x_573: Nat) -> Real:
 return sum((gBasT_416(x_573, x_574) * gCertLt_571A(x_195, x_572, x_574)) for x_574 in range(dsn(5, 1, 0)))
def gCertg_576A(x_195: Nat, x_565: Nat, x_566: Nat) -> Real:
 return sum((gCertLt_571A(x_195, x_565, x_567) * gCertg_575A(x_195, x_566, x_567)) for x_567 in range(dsn(5, 1, 0)))
@table(15, max(max(max(max(max(max(max(max(max(max(max(max(max(max(max(0, a_241(0)), a_241(1)), a_241(2)), a_241(3)), a_241(4)), a_241(5)), a_241(6)), a_241(7)), a_241(8)), a_241(9)), a_241(10)), a_241(11)), a_241(12)), a_241(13)), a_241(14)), max(max(max(max(max(max(max(max(max(max(max(max(max(max(max(0, a_243(0)), a_243(1)), a_243(2)), a_243(3)), a_243(4)), a_243(5)), a_243(6)), a_243(7)), a_243(8)), a_243(9)), a_243(10)), a_243(11)), a_243(12)), a_243(13)), a_243(14)))
def gCertg_583A(x_195: Nat, x_580: Nat, x_581: Nat) -> Real:
 return sum((gBasS_441(x_581, x_582) * gCertLt_571A(x_195, x_580, x_582)) for x_582 in range(dsn(5, 1, 0)))
def gCertg_584A(x_195: Nat, x_577: Nat, x_578: Nat) -> Real:
 return sum((gCertLt_571A(x_195, x_577, x_579) * gCertg_583A(x_195, x_578, x_579)) for x_579 in range(dsn(5, 1, 0)))
@table(15, max(max(max(max(max(max(max(max(max(max(max(max(max(max(max(0, a_241(0)), a_241(1)), a_241(2)), a_241(3)), a_241(4)), a_241(5)), a_241(6)), a_241(7)), a_241(8)), a_241(9)), a_241(10)), a_241(11)), a_241(12)), a_241(13)), a_241(14)), max(max(max(max(max(max(max(max(max(max(max(max(max(max(max(0, a_243(0)), a_243(1)), a_243(2)), a_243(3)), a_243(4)), a_243(5)), a_243(6)), a_243(7)), a_243(8)), a_243(9)), a_243(10)), a_243(11)), a_243(12)), a_243(13)), a_243(14)))
def gCerto_591A(x_195: Nat, x_588: Nat, x_589: Nat) -> Real:
 return (((real(14) * dcm((15 if (x_195 == 3) else x_195), 1, x_588, x_589)) + (((-real(14)) * dsc(5, (15 if (x_195 == 3) else x_195), 5)) * gCertLt_571A(x_195, x_588, x_589))) - sum(((dcm((15 if (x_195 == 3) else x_195), 4, x_588, x_590) * (real(0) if (x_590 < ((1 if (((15 if (x_195 == 3) else x_195) == 6) or (((15 if (x_195 == 3) else x_195) == 7) or (12 <= (15 if (x_195 == 3) else x_195)))) else 3) + (1 if ((15 if (x_195 == 3) else x_195) == 0) else (1 if ((15 if (x_195 == 3) else x_195) == 6) else (1 if ((15 if (x_195 == 3) else x_195) == 5) else 0))))) else ((dsc(4, (15 if (x_195 == 3) else x_195), 4) * (real(dsn(6, (15 if (x_195 == 3) else x_195), 0)) + real(1))) if (x_590 < (((1 if (((15 if (x_195 == 3) else x_195) == 6) or (((15 if (x_195 == 3) else x_195) == 7) or (12 <= (15 if (x_195 == 3) else x_195)))) else 3) + (1 if ((15 if (x_195 == 3) else x_195) == 0) else (1 if ((15 if (x_195 == 3) else x_195) == 6) else (1 if ((15 if (x_195 == 3) else x_195) == 5) else 0)))) + ghcnt_221(1, dsn(6, (15 if (x_195 == 3) else x_195), 0)))) else real(0)))) * gCertg_239A(x_195, x_590, x_589)) for x_590 in range(((((1 if (((15 if (x_195 == 3) else x_195) == 6) or (((15 if (x_195 == 3) else x_195) == 7) or (12 <= (15 if (x_195 == 3) else x_195)))) else 3) + (1 if ((15 if (x_195 == 3) else x_195) == 0) else (1 if ((15 if (x_195 == 3) else x_195) == 6) else (1 if ((15 if (x_195 == 3) else x_195) == 5) else 0)))) + ghcnt_221(1, dsn(6, (15 if (x_195 == 3) else x_195), 0))) + ghcnt_221(1, dsn(6, (15 if (x_195 == 3) else x_195), 1))))))
@table(15, max(max(max(max(max(max(max(max(max(max(max(max(max(max(max(0, a_241(0)), a_241(1)), a_241(2)), a_241(3)), a_241(4)), a_241(5)), a_241(6)), a_241(7)), a_241(8)), a_241(9)), a_241(10)), a_241(11)), a_241(12)), a_241(13)), a_241(14)), max(max(max(max(max(max(max(max(max(max(max(max(max(max(max(0, a_243(0)), a_243(1)), a_243(2)), a_243(3)), a_243(4)), a_243(5)), a_243(6)), a_243(7)), a_243(8)), a_243(9)), a_243(10)), a_243(11)), a_243(12)), a_243(13)), a_243(14)))
def gCertg_595A(x_195: Nat, x_592: Nat, x_593: Nat) -> Real:
 return sum((gBasC_471(x_593, x_594) * gCerto_591A(x_195, x_592, x_594)) for x_594 in range(dsn(5, 1, 0)))
def gCertg_596A(x_195: Nat, x_585: Nat, x_586: Nat) -> Real:
 return sum((gCerto_591A(x_195, x_585, x_587) * gCertg_595A(x_195, x_586, x_587)) for x_587 in range(dsn(5, 1, 0)))
@table(15, max(max(max(max(max(max(max(max(max(max(max(max(max(max(max(0, a_241(0)), a_241(1)), a_241(2)), a_241(3)), a_241(4)), a_241(5)), a_241(6)), a_241(7)), a_241(8)), a_241(9)), a_241(10)), a_241(11)), a_241(12)), a_241(13)), a_241(14)), max(max(max(max(max(max(max(max(max(max(max(max(max(max(max(0, a_243(0)), a_243(1)), a_243(2)), a_243(3)), a_243(4)), a_243(5)), a_243(6)), a_243(7)), a_243(8)), a_243(9)), a_243(10)), a_243(11)), a_243(12)), a_243(13)), a_243(14)))
def gCertg_603A(x_195: Nat, x_600: Nat, x_601: Nat) -> Real:
 return sum((gBasS_441(x_601, x_602) * dcm((15 if (x_195 == 3) else x_195), 2, x_600, x_602)) for x_602 in range(dsn(5, 1, 0)))
def gCertg_604A(x_195: Nat, x_597: Nat, x_598: Nat) -> Real:
 return sum((gCerto_591A(x_195, x_597, x_599) * gCertg_603A(x_195, x_598, x_599)) for x_599 in range(dsn(5, 1, 0)))
def gfr_627(x_625: Real, x_626: Real) -> Real:
 return (((x_625 + (x_626 / real(2))) * gfc_467(x_625, x_626)) + (sqrt((x_626 / pi)) * exp((-(x_625 / x_626)))))
# Left out here: 55 repetitive lines, which define gBasC_629, gBasC_630, gCertg_631A, gCertg_632A, gCerto_639A, gCertg_643A, gCertg_644A, gCertg_651A, gCertg_652A, gBasC_674, gBasC_675, gCertg_676A and more.

def a_682(x_681: Nat) -> Nat:
 return (dsn(5, 1, 0) + dsn(5, 1, 0))
# Left out here: 3 repetitive lines, which define gCerto_688A.

def gCertg_697A(x_195: Nat, x_694: Nat, x_695: Nat) -> Real:
 return sum(((((dcm(16, 0, x_694, (x_696 - (7 + (n_90 if (1 == 0) else 0)))) if (((7 + (n_90 if (1 == 0) else 0)) <= x_696) and (x_696 < ((7 + (n_90 if (1 == 0) else 0)) + dsn(5, 1, 1)))) else real(0)) if (x_694 < dsn(7, 0, 0)) else (dcm(16, 1, (x_694 - dsn(7, 0, 0)), (x_696 - (7 + (n_90 if (1 == 0) else 0)))) if (((7 + (n_90 if (1 == 0) else 0)) <= x_696) and (x_696 < ((7 + (n_90 if (1 == 0) else 0)) + dsn(5, 1, 1)))) else real(0))) if (((15 if (x_195 == 3) else x_195) == 4) or ((15 if (x_195 == 3) else x_195) == 5)) else real(0)) * gCertg_518A(x_195, x_695, x_696)) for x_696 in range(dsn(5, 1, 0)))
@table(15, max(max(max(max(max(max(max(max(max(max(max(max(max(max(max(0, a_241(0)), a_241(1)), a_241(2)), a_241(3)), a_241(4)), a_241(5)), a_241(6)), a_241(7)), a_241(8)), a_241(9)), a_241(10)), a_241(11)), a_241(12)), a_241(13)), a_241(14)), max(max(max(max(max(max(max(max(max(max(max(max(max(max(max(0, a_241(0)), a_241(1)), a_241(2)), a_241(3)), a_241(4)), a_241(5)), a_241(6)), a_241(7)), a_241(8)), a_241(9)), a_241(10)), a_241(11)), a_241(12)), a_241(13)), a_241(14)))
def gCertgt_698A(x_195: Nat, x_692: Nat, x_693: Nat) -> Real:
 return gCertg_697A(x_195, x_692, x_693)
@table(15, max(max(max(max(max(max(max(max(max(max(max(max(max(max(max(0, a_241(0)), a_241(1)), a_241(2)), a_241(3)), a_241(4)), a_241(5)), a_241(6)), a_241(7)), a_241(8)), a_241(9)), a_241(10)), a_241(11)), a_241(12)), a_241(13)), a_241(14)), max(max(max(max(max(max(max(max(max(max(max(max(max(max(max(0, a_243(0)), a_243(1)), a_243(2)), a_243(3)), a_243(4)), a_243(5)), a_243(6)), a_243(7)), a_243(8)), a_243(9)), a_243(10)), a_243(11)), a_243(12)), a_243(13)), a_243(14)))
def gCertYt_699A(x_195: Nat, x_689: Nat, x_690: Nat) -> Real:
 return sum(((-gCertgt_698A(x_195, x_691, x_689)) * (((dcm(16, 0, x_691, (x_690 - (7 + (n_90 if (1 == 0) else 0)))) if (((7 + (n_90 if (1 == 0) else 0)) <= x_690) and (x_690 < ((7 + (n_90 if (1 == 0) else 0)) + dsn(5, 1, 1)))) else real(0)) if (x_691 < dsn(7, 0, 0)) else (dcm(16, 1, (x_691 - dsn(7, 0, 0)), (x_690 - (7 + (n_90 if (1 == 0) else 0)))) if (((7 + (n_90 if (1 == 0) else 0)) <= x_690) and (x_690 < ((7 + (n_90 if (1 == 0) else 0)) + dsn(5, 1, 1)))) else real(0))) if (((15 if (x_195 == 3) else x_195) == 4) or ((15 if (x_195 == 3) else x_195) == 5)) else real(0))) for x_691 in range(((dsn(7, 0, 0) + dsn(7, 1, 0)) if (((15 if (x_195 == 3) else x_195) == 4) or ((15 if (x_195 == 3) else x_195) == 5)) else 0)))
# Left out here: 3 repetitive lines, which define gCerto_703A.

@table(15, max(max(max(max(max(max(max(max(max(max(max(max(max(max(max(0, a_241(0)), a_241(1)), a_241(2)), a_241(3)), a_241(4)), a_241(5)), a_241(6)), a_241(7)), a_241(8)), a_241(9)), a_241(10)), a_241(11)), a_241(12)), a_241(13)), a_241(14)), max(max(max(max(max(max(max(max(max(max(max(max(max(max(max(0, a_682(0)), a_682(1)), a_682(2)), a_682(3)), a_682(4)), a_682(5)), a_682(6)), a_682(7)), a_682(8)), a_682(9)), a_682(10)), a_682(11)), a_682(12)), a_682(13)), a_682(14)))
def gCertoH_704A(x_195: Nat, x_683: Nat, x_684: Nat) -> Real:
 return ((((gCerto_688A(x_195, x_683, x_684) - dcm((15 if (x_195 == 3) else x_195), 2, x_683, x_684)) - dcm((15 if (x_195 == 3) else x_195), 3, x_683, x_684)) - gCertYt_699A(x_195, x_683, x_684)) if (x_684 < dsn(5, 1, 0)) else gCerto_703A(x_195, x_683, (x_684 - dsn(5, 1, 0))))
a_708 = (dsn(5, 1, 0) + dsn(5, 1, 0))
@table(a_708)
def gBassz_718(x_714: Nat) -> Nat:
 def t_717f() -> Nat:
  t_715 = n_271((x_714 % dsn(5, 1, 0)))
  t_716 = (t_715 if (dsn(5, 1, 0) <= x_714) else 0)
  return (t_715 + t_716)
 t_717 = t_717f()
 return t_717
a_721 = dsn(4, 0, dsn(5, 1, 2))
a_722 = dsn(5, 1, 3)
@table(a_721, a_708, a_722)
def gBashc_780(x_723: Nat, x_724: Nat, x_725: Nat) -> Real:
 def f_779() -> Real:
  t_726 = n_271((x_724 % dsn(5, 1, 0)))
  def f_730() -> Real:
   @table(t_726, 5)
   def t_729(x_727: Nat, x_728: Nat) -> Real:
    return (gRawec_312(1, (x_724 % dsn(5, 1, 0)), x_727) if (x_728 == 0) else (gRawec_343(1, (x_724 % dsn(5, 1, 0)), x_727) if (x_728 == 1) else (gRawec_358(1, (x_724 % dsn(5, 1, 0)), x_727) if (x_728 == 2) else (gRawec_373(1, (x_724 % dsn(5, 1, 0)), x_727) if (x_728 == 3) else gRawec_404(1, (x_724 % dsn(5, 1, 0)), x_727)))))
   return ((-(real(1) / dsc(3, 1, 0))) * (gms1_10(t_729((x_725 - t_726), 0), t_729((x_725 - t_726), 1), gsq3_311(t_729((x_725 - t_726), 2), t_729((x_725 - t_726), 3), t_729((x_725 - t_726), 4))) / gms1_10(real(1), (t_729((x_725 - t_726), 1) / (real(1) + ((real(2) * abs(dsc(3, 1, 0))) * t_729((x_725 - t_726), 1)))), gsq3_311((t_729((x_725 - t_726), 2) / (real(1) + ((real(2) * abs(dsc(3, 1, 0))) * t_729((x_725 - t_726), 1)))), (t_729((x_725 - t_726), 3) / (real(1) + ((real(2) * abs(dsc(3, 1, 0))) * t_729((x_725 - t_726), 1)))), (t_729((x_725 - t_726), 4) / (real(1) + ((real(2) * abs(dsc(3, 1, 0))) * t_729((x_725 - t_726), 1))))))))
  def f_734() -> Real:
   @table(t_726, 5)
   def t_733(x_731: Nat, x_732: Nat) -> Real:
    return (gRawec_312(1, (x_724 % dsn(5, 1, 0)), x_731) if (x_732 == 0) else (gRawec_343(1, (x_724 % dsn(5, 1, 0)), x_731) if (x_732 == 1) else (gRawec_358(1, (x_724 % dsn(5, 1, 0)), x_731) if (x_732 == 2) else (gRawec_373(1, (x_724 % dsn(5, 1, 0)), x_731) if (x_732 == 3) else gRawec_404(1, (x_724 % dsn(5, 1, 0)), x_731)))))
   return (t_733((x_725 - t_726), 1) / (real(1) + ((real(2) * abs(dsc(3, 1, 0))) * t_733((x_725 - t_726), 1))))
  def f_738() -> Real:
   @table(t_726, 5)
   def t_737(x_735: Nat, x_736: Nat) -> Real:
    return (gRawec_312(1, (x_724 % dsn(5, 1, 0)), x_735) if (x_736 == 0) else (gRawec_343(1, (x_724 % dsn(5, 1, 0)), x_735) if (x_736 == 1) else (gRawec_358(1, (x_724 % dsn(5, 1, 0)), x_735) if (x_736 == 2) else (gRawec_373(1, (x_724 % dsn(5, 1, 0)), x_735) if (x_736 == 3) else gRawec_404(1, (x_724 % dsn(5, 1, 0)), x_735)))))
   return (t_737((x_725 - t_726), 2) / (real(1) + ((real(2) * abs(dsc(3, 1, 0))) * t_737((x_725 - t_726), 1))))
  def f_742() -> Real:
   @table(t_726, 5)
   def t_741(x_739: Nat, x_740: Nat) -> Real:
    return (gRawec_312(1, (x_724 % dsn(5, 1, 0)), x_739) if (x_740 == 0) else (gRawec_343(1, (x_724 % dsn(5, 1, 0)), x_739) if (x_740 == 1) else (gRawec_358(1, (x_724 % dsn(5, 1, 0)), x_739) if (x_740 == 2) else (gRawec_373(1, (x_724 % dsn(5, 1, 0)), x_739) if (x_740 == 3) else gRawec_404(1, (x_724 % dsn(5, 1, 0)), x_739)))))
   return (t_741((x_725 - t_726), 3) / (real(1) + ((real(2) * abs(dsc(3, 1, 0))) * t_741((x_725 - t_726), 1))))
  def f_746() -> Real:
   @table(t_726, 5)
   def t_745(x_743: Nat, x_744: Nat) -> Real:
    … (41 more lines like those above)
   return (t_777((x_725 - t_726), 1) / (real(1) + ((real(2) * abs(dsc(3, 1, 0))) * t_777((x_725 - t_726), 1))))
  return (gms1_10((((real(1) if (x_724 < dsn(5, 1, 0)) else (real(1) / dsc(3, 1, 0))) * gRawec_312(1, (x_724 % dsn(5, 1, 0)), x_725)) if (x_725 < t_726) else f_730()), (gRawec_343(1, (x_724 % dsn(5, 1, 0)), x_725) if (x_725 < t_726) else f_734()), gsq3_311((gRawec_358(1, (x_724 % dsn(5, 1, 0)), x_725) if (x_725 < t_726) else f_738()), (gRawec_373(1, (x_724 % dsn(5, 1, 0)), x_725) if (x_725 < t_726) else f_742()), (gRawec_404(1, (x_724 % dsn(5, 1, 0)), x_725) if (x_725 < t_726) else f_746()))) / gms1_10(real(1), ((gRawec_343(1, (x_724 % dsn(5, 1, 0)), x_725) if (x_725 < t_726) else f_750()) / (real(1) + ((real(2) * abs((dmm(dsn(5, 1, 2), 1, x_723) / real(2)))) * (gRawec_343(1, (x_724 % dsn(5, 1, 0)), x_725) if (x_725 < t_726) else f_754())))), gsq3_311(((gRawec_358(1, (x_724 % dsn(5, 1, 0)), x_725) if (x_725 < t_726) else f_758()) / (real(1) + ((real(2) * abs((dmm(dsn(5, 1, 2), 1, x_723) / real(2)))) * (gRawec_343(1, (x_724 % dsn(5, 1, 0)), x_725) if (x_725 < t_726) else f_762())))), ((gRawec_373(1, (x_724 % dsn(5, 1, 0)), x_725) if (x_725 < t_726) else f_766()) / (real(1) + ((real(2) * abs((dmm(dsn(5, 1, 2), 1, x_723) / real(2)))) * (gRawec_343(1, (x_724 % dsn(5, 1, 0)), x_725) if (x_725 < t_726) else f_770())))), ((gRawec_404(1, (x_724 % dsn(5, 1, 0)), x_725) if (x_725 < t_726) else f_774()) / (real(1) + ((real(2) * abs((dmm(dsn(5, 1, 2), 1, x_723) / real(2)))) * (gRawec_343(1, (x_724 % dsn(5, 1, 0)), x_725) if (x_725 < t_726) else f_778())))))))
 return (f_779() if (x_725 < gBassz_718(x_724)) else real(1))
# Left out here: 64 repetitive lines, which define gBashc_794, gBashc_808, gBashc_822, gBashc_836.

@table(a_708, a_708)
def gBasH_837(x_711: Nat, x_712: Nat) -> Real:
 return (sum((abs(dmm(dsn(5, 1, 2), 0, x_713)) * sum(sum(gms1_10((gBashc_780(x_713, x_711, x_719) * gBashc_780(x_713, x_712, x_720)), (gBashc_794(x_713, x_711, x_719) + gBashc_794(x_713, x_712, x_720)), gsq3_311((gBashc_808(x_713, x_711, x_719) + gBashc_808(x_713, x_712, x_720)), (gBashc_822(x_713, x_711, x_719) + gBashc_822(x_713, x_712, x_720)), (gBashc_836(x_713, x_711, x_719) + gBashc_836(x_713, x_712, x_720)))) for x_720 in range(gBassz_718(x_712))) for x_719 in range(gBassz_718(x_711)))) for x_713 in range(dsn(4, 0, dsn(5, 1, 2)))) if (x_712 <= x_711) else real(0))
@table(a_708, a_708)
def gBasH_838(x_709: Nat, x_710: Nat) -> Real:
 return gBasH_837(max(x_709, x_710), min(x_709, x_710))
@table(15, max(max(max(max(max(max(max(max(max(max(max(max(max(max(max(0, a_241(0)), a_241(1)), a_241(2)), a_241(3)), a_241(4)), a_241(5)), a_241(6)), a_241(7)), a_241(8)), a_241(9)), a_241(10)), a_241(11)), a_241(12)), a_241(13)), a_241(14)), max(max(max(max(max(max(max(max(max(max(max(max(max(max(max(0, a_682(0)), a_682(1)), a_682(2)), a_682(3)), a_682(4)), a_682(5)), a_682(6)), a_682(7)), a_682(8)), a_682(9)), a_682(10)), a_682(11)), a_682(12)), a_682(13)), a_682(14)))
def gCertmain_839A(x_195: Nat, x_705: Nat, x_706: Nat) -> Real:
 return sum((gBasH_838(x_706, x_707) * gCertoH_704A(x_195, x_705, x_707)) for x_707 in range((dsn(5, 1, 0) + dsn(5, 1, 0))))
def gCertmain_840A(x_195: Nat, x_678: Nat, x_679: Nat) -> Real:
 return sum((gCertoH_704A(x_195, x_678, x_680) * gCertmain_839A(x_195, x_679, x_680)) for x_680 in range((dsn(5, 1, 0) + dsn(5, 1, 0))))
@table(15, max(max(max(max(max(max(max(max(max(max(max(max(max(max(max(0, a_241(0)), a_241(1)), a_241(2)), a_241(3)), a_241(4)), a_241(5)), a_241(6)), a_241(7)), a_241(8)), a_241(9)), a_241(10)), a_241(11)), a_241(12)), a_241(13)), a_241(14)), max(max(max(max(max(max(max(max(max(max(max(max(max(max(max(0, a_243(0)), a_243(1)), a_243(2)), a_243(3)), a_243(4)), a_243(5)), a_243(6)), a_243(7)), a_243(8)), a_243(9)), a_243(10)), a_243(11)), a_243(12)), a_243(13)), a_243(14)))
def gCertg_847A(x_195: Nat, x_844: Nat, x_845: Nat) -> Real:
 return sum((gBasT_416(x_845, x_846) * gCerto_703A(x_195, x_844, x_846)) for x_846 in range(dsn(5, 1, 0)))
def gCertg_848A(x_195: Nat, x_841: Nat, x_842: Nat) -> Real:
 return sum((gCerto_703A(x_195, x_841, x_843) * gCertg_847A(x_195, x_842, x_843)) for x_843 in range(dsn(5, 1, 0)))
@table(a_247, a_247)
def gBasF_872(x_855: Nat, x_856: Nat) -> Real:
 t_857 = n_271(x_855)
 def t_860f() -> Nat:
  t_859 = n_271(x_856)
  return (t_859 + t_859)
 t_860 = t_860f()
 @table(t_857, 5)
 def t_864(x_862: Nat, x_863: Nat) -> Real:
  return (gRawec_312(1, x_855, x_862) if (x_863 == 0) else (gRawec_343(1, x_855, x_862) if (x_863 == 1) else (gRawec_358(1, x_855, x_862) if (x_863 == 2) else (gRawec_373(1, x_855, x_862) if (x_863 == 3) else gRawec_404(1, x_855, x_862)))))
 t_867 = n_271(x_856)
 @table(t_867, 5)
 def t_870(x_868: Nat, x_869: Nat) -> Real:
  return (gRawec_312(1, x_856, x_868) if (x_869 == 0) else (gRawec_343(1, x_856, x_868) if (x_869 == 1) else (gRawec_358(1, x_856, x_868) if (x_869 == 2) else (gRawec_373(1, x_856, x_868) if (x_869 == 3) else gRawec_404(1, x_856, x_868)))))
 @table(t_860, 5)
 def t_871(x_865: Nat, x_866: Nat) -> Real:
  return ((((real(1) / dsc(3, 1, 0)) * gRawec_312(1, x_856, x_865)) if (x_865 < t_867) else ((-(real(1) / dsc(3, 1, 0))) * (gms1_10(t_870((x_865 - t_867), 0), t_870((x_865 - t_867), 1), gsq3_311(t_870((x_865 - t_867), 2), t_870((x_865 - t_867), 3), t_870((x_865 - t_867), 4))) / gms1_10(real(1), (t_870((x_865 - t_867), 1) / (real(1) + ((real(2) * abs(dsc(3, 1, 0))) * t_870((x_865 - t_867), 1)))), gsq3_311((t_870((x_865 - t_867), 2) / (real(1) + ((real(2) * abs(dsc(3, 1, 0))) * t_870((x_865 - t_867), 1)))), (t_870((x_865 - t_867), 3) / (real(1) + ((real(2) * abs(dsc(3, 1, 0))) * t_870((x_865 - t_867), 1)))), (t_870((x_865 - t_867), 4) / (real(1) + ((real(2) * abs(dsc(3, 1, 0))) * t_870((x_865 - t_867), 1))))))))) if (x_866 == 0) else ((gRawec_343(1, x_856, x_865) if (x_865 < t_867) else (t_870((x_865 - t_867), 1) / (real(1) + ((real(2) * abs(dsc(3, 1, 0))) * t_870((x_865 - t_867), 1))))) if (x_866 == 1) else ((gRawec_358(1, x_856, x_865) if (x_865 < t_867) else (t_870((x_865 - t_867), 2) / (real(1) + ((real(2) * abs(dsc(3, 1, 0))) * t_870((x_865 - t_867), 1))))) if (x_866 == 2) else ((gRawec_373(1, x_856, x_865) if (x_865 < t_867) else (t_870((x_865 - t_867), 3) / (real(1) + ((real(2) * abs(dsc(3, 1, 0))) * t_870((x_865 - t_867), 1))))) if (x_866 == 3) else (gRawec_404(1, x_856, x_865) if (x_865 < t_867) else (t_870((x_865 - t_867), 4) / (real(1) + ((real(2) * abs(dsc(3, 1, 0))) * t_870((x_865 - t_867), 1)))))))))
 return sum(sum(gms1_10((t_864(x_858, 0) * t_871(x_861, 0)), (t_864(x_858, 1) + t_871(x_861, 1)), gsq3_311((t_864(x_858, 2) + t_871(x_861, 2)), (t_864(x_858, 3) + t_871(x_861, 3)), (t_864(x_858, 4) + t_871(x_861, 4)))) for x_861 in range(t_860)) for x_858 in range(t_857))
@table(15, max(max(max(max(max(max(max(max(max(max(max(max(max(max(max(0, a_241(0)), a_241(1)), a_241(2)), a_241(3)), a_241(4)), a_241(5)), a_241(6)), a_241(7)), a_241(8)), a_241(9)), a_241(10)), a_241(11)), a_241(12)), a_241(13)), a_241(14)), max(max(max(max(max(max(max(max(max(max(max(max(max(max(max(0, a_243(0)), a_243(1)), a_243(2)), a_243(3)), a_243(4)), a_243(5)), a_243(6)), a_243(7)), a_243(8)), a_243(9)), a_243(10)), a_243(11)), a_243(12)), a_243(13)), a_243(14)))
def gCertg_873A(x_195: Nat, x_852: Nat, x_853: Nat) -> Real:
 return sum((gBasF_872(x_853, x_854) * gCerto_703A(x_195, x_852, x_854)) for x_854 in range(dsn(5, 1, 0)))
def gCertg_874A(x_195: Nat, x_849: Nat, x_850: Nat) -> Real:
 return sum((gCerto_703A(x_195, x_849, x_851) * gCertg_873A(x_195, x_850, x_851)) for x_851 in range(dsn(5, 1, 0)))
def gCertg_878A(x_195: Nat, x_875: Nat, x_876: Nat) -> Real:
 return sum((gCertYt_699A(x_195, x_875, x_877) * gCertg_518A(x_195, x_876, x_877)) for x_877 in range(dsn(5, 1, 0)))
# Left out here: 10 repetitive lines, which define gCertg_885A, gCertg_886A, gCertg_893A, gCertg_894A.

def a_895A(x_195: Nat, x_547: Nat, x_548: Nat) -> Real:
 return (((((((((((gCertg_552A(x_195, x_547, x_548) - (real(14) * gCertg_556A(x_195, x_547, x_548))) - (real(8) * gCertg_560A(x_195, x_547, x_548))) + sum((((((286e-1 if ((15 if (x_195 == 3) else x_195) == 6) else real(0)) - dsc(5, (15 if (x_195 == 3) else x_195), 0)) if (((15 if (x_195 == 3) else x_195) == 6) or (((15 if (x_195 == 3) else x_195) == 7) or (12 <= (15 if (x_195 == 3) else x_195)))) else (((286e-1 if ((15 if (x_195 == 3) else x_195) == 0) else real(0)) if (x_561 == 0) else real(0)) - dsc(5, (15 if (x_195 == 3) else x_195), x_561))) if (x_561 < (1 if (((15 if (x_195 == 3) else x_195) == 6) or (((15 if (x_195 == 3) else x_195) == 7) or (12 <= (15 if (x_195 == 3) else x_195)))) else 3)) else ((-5e-2) if ((15 if (x_195 == 3) else x_195) == 0) else ((-5e-2) if ((15 if (x_195 == 3) else x_195) == 6) else (dsc(6, 0, 0) if ((15 if (x_195 == 3) else x_195) == 5) else real(0))))) * (gCertgt_564A(x_195, x_561, x_547) * gCertgt_564A(x_195, x_561, x_548))) for x_561 in range(((1 if (((15 if (x_195 == 3) else x_195) == 6) or (((15 if (x_195 == 3) else x_195) == 7) or (12 <= (15 if (x_195 == 3) else x_195)))) else 3) + (1 if ((15 if (x_195 == 3) else x_195) == 0) else (1 if ((15 if (x_195 == 3) else x_195) == 6) else (1 if ((15 if (x_195 == 3) else x_195) == 5) else 0))))))) - (dsc(5, (15 if (x_195 == 3) else x_195), 4) * gCertg_576A(x_195, x_547, x_548))) - (dsc(5, (15 if (x_195 == 3) else x_195), 3) * gCertg_584A(x_195, x_547, x_548))) - ((real(1) / dsc(4, (15 if (x_195 == 3) else x_195), 0)) * ((gCertg_596A(x_195, x_547, x_548) - (real(2) * gCertg_604A(x_195, x_547, x_548))) + gCertg_632A(x_195, x_547, x_548)))) - ((real(1) / dsc(4, (15 if (x_195 == 3) else x_195), 1)) * ((gCertg_644A(x_195, x_547, x_548) - (real(2) * gCertg_652A(x_195, x_547, x_548))) + gCertg_677A(x_195, x_547, x_548)))) - ((real(1) / dsc(4, (15 if (x_195 == 3) else x_195), 2)) * gCertmain_840A(x_195, x_547, x_548))) - ((real(1) / dsc(4, (15 if (x_195 == 3) else x_195), 3)) * (gCertg_848A(x_195, x_547, x_548) - gCertg_874A(x_195, x_547, x_548)))) - gCertg_878A(x_195, x_547, x_548)) - (dsc(5, (15 if (x_195 == 3) else x_195), 5) * ((gCertg_576A(x_195, x_547, x_548) - (real(14) * gCertg_886A(x_195, x_547, x_548))) - (real(8) * gCertg_894A(x_195, x_547, x_548)))))
a_896 = dmm(dsn(5, 0, 2), 2, 0)
a_897 = dsn(4, 0, dsn(5, 0, 2))
a_898 = dmm(dsn(5, 0, 2), 1, 0)
a_899 = (((dmm(dsn(5, 0, 2), 2, 0) * ((1004e-3 ** 6000) - real(1))) + dmm(dsn(5, 0, 2), 2, 0)) * abs(dmm(dsn(5, 0, 2), 0, 0)))
def a_903(x_901: Nat) -> Real:
 return (((dmm(dsn(5, 0, 2), 2, 0) * ((1004e-3 ** x_901) - real(1))) + dmm(dsn(5, 0, 2), 2, 0)) * sum((abs(dmm(dsn(5, 0, 2), 0, x_902)) * exp((-(abs(dmm(dsn(5, 0, 2), 1, x_902)) * (dmm(dsn(5, 0, 2), 2, 0) * ((1004e-3 ** (x_901 + 1)) - real(1))))))) for x_902 in range(dsn(4, 0, dsn(5, 0, 2)))))
a_904 = dsc(3, 0, 0)
a_905 = dsc(4, 3, 4)
a_906 = dsc(4, 3, 5)
a_907 = (3 + dsn(8, 0, 0))
a_908 = ((3 + dsn(8, 0, 0)) + 0)
def a_911(x_910: Nat) -> Real:
 return dsc(4, 3, x_910)
a_912 = dsc(5, 3, 5)
a_913 = (((((dsc(5, 3, 4) + dsc(5, 3, 5)) + (((real(14) * (real(1) - dsc(5, 3, 5))) + dsc(4, 3, 0)) / (dsc(4, 3, 4) * (real(dsn(6, 3, 0)) + real(1))))) + (((real(8) * (real(1) - dsc(5, 3, 5))) + dsc(4, 3, 1)) / (dsc(4, 3, 5) * (real(dsn(6, 3, 1)) + real(1))))) + dsc(4, 3, 2)) + dsc(4, 3, 3))
a_914 = (((dsc(5, 3, 3) + ((((real(14) * (real(1) - dsc(5, 3, 5))) + dsc(4, 3, 0)) / (dsc(4, 3, 4) * (real(dsn(6, 3, 0)) + real(1)))) * ((dsc(4, 3, 4) ** 2) / real(2)))) + ((((real(8) * (real(1) - dsc(5, 3, 5))) + dsc(4, 3, 1)) / (dsc(4, 3, 5) * (real(dsn(6, 3, 1)) + real(1)))) * ((dsc(4, 3, 5) ** 2) / real(2)))) + (dsc(4, 3, 2) * dmm(dsn(5, 0, 2), 2, 0)))
a_915 = ghcnt_221(0, dsn(6, 3, 0))
a_923 = ((((3 + dsn(8, 0, 0)) + 0) + ghcnt_221(0, dsn(6, 3, 0))) + ghcnt_221(0, dsn(6, 3, 1)))
a_924 = dsn(5, 0, 0)
@table(a_923, a_924)
def gCertg_927(x_925: Nat, x_926: Nat) -> Real:
 return (((gun1_238(x_925, x_926) if (x_925 < 3) else (gRawxn_154((x_925 - 3), (x_926 - 7)) if ((7 <= x_926) and (x_926 < (7 + n_90))) else real(0))) if (x_925 < (3 + dsn(8, 0, 0))) else real(0)) if (x_925 < ((3 + dsn(8, 0, 0)) + 0)) else dcm(3, 0, (x_925 - ((3 + dsn(8, 0, 0)) + 0)), x_926))
# Left out here: 53 repetitive lines, which define n_954, gBasT_966, gBasT_967.

@table(a_928, a_929)
def gCertg_968(x_930: Nat, x_931: Nat) -> Real:
 return sum((gBasT_967(x_931, x_932) * gCertg_927(x_930, x_932)) for x_932 in range(dsn(5, 0, 0)))
def gCertg_969(x_920: Nat, x_921: Nat) -> Real:
 return sum((gCertg_927(x_920, x_922) * gCertg_968(x_921, x_922)) for x_922 in range(dsn(5, 0, 0)))
@table(a_933, a_933)
def gBasS_991(x_978: Nat, x_979: Nat) -> Real:
 def f_990() -> Real:
  t_980 = n_954(x_978)
  t_982 = n_954(x_979)
  @table(t_980, 5)
  def t_986(x_984: Nat, x_985: Nat) -> Real:
   return (gRawec_312(0, x_978, x_984) if (x_985 == 0) else (gRawec_343(0, x_978, x_984) if (x_985 == 1) else (gRawec_358(0, x_978, x_984) if (x_985 == 2) else (gRawec_373(0, x_978, x_984) if (x_985 == 3) else gRawec_404(0, x_978, x_984)))))
  @table(t_982, 5)
  def t_989(x_987: Nat, x_988: Nat) -> Real:
   return (gRawec_312(0, x_979, x_987) if (x_988 == 0) else (gRawec_343(0, x_979, x_987) if (x_988 == 1) else (gRawec_358(0, x_979, x_987) if (x_988 == 2) else (gRawec_373(0, x_979, x_987) if (x_988 == 3) else gRawec_404(0, x_979, x_987)))))
  return sum(sum(gms1_10((t_986(x_981, 0) * t_989(x_983, 0)), (t_986(x_981, 1) + t_989(x_983, 1)), gsq3_311((t_986(x_981, 2) + t_989(x_983, 2)), (t_986(x_981, 3) + t_989(x_983, 3)), (t_986(x_981, 4) + t_989(x_983, 4)))) for x_983 in range(t_982)) for x_981 in range(t_980))
 return (f_990() if (x_979 <= x_978) else real(0))
@table(a_933, a_933)
def gBasS_992(x_976: Nat, x_977: Nat) -> Real:
 return gBasS_991(max(x_976, x_977), min(x_976, x_977))
@table(a_928, a_929)
def gCertg_993(x_973: Nat, x_974: Nat) -> Real:
 return sum((gBasS_992(x_974, x_975) * gCertg_927(x_973, x_975)) for x_975 in range(dsn(5, 0, 0)))
# Left out here: 18 repetitive lines, which define gCertg_994, gBasC_1016, gBasC_1017.

@table(a_928, a_929)
def gCertg_1018(x_998: Nat, x_999: Nat) -> Real:
 return sum((gBasC_1017(x_999, x_1000) * gCertg_927(x_998, x_1000)) for x_1000 in range(dsn(5, 0, 0)))
def gCertg_1019(x_995: Nat, x_996: Nat) -> Real:
 return sum((gCertg_927(x_995, x_997) * gCertg_1018(x_996, x_997)) for x_997 in range(dsn(5, 0, 0)))
def a_1020(x_918: Nat, x_919: Nat) -> Real:
 return ((-((gCertg_969((((3 + dsn(8, 0, 0)) + 0) + x_918), (((3 + dsn(8, 0, 0)) + 0) + x_919)) + (((dsc(4, 3, 4) ** 2) / real(2)) * gCertg_994((((3 + dsn(8, 0, 0)) + 0) + x_918), (((3 + dsn(8, 0, 0)) + 0) + x_919)))) - ((dsc(4, 3, 4) * (real(dsn(6, 3, 0)) + real(1))) * gCertg_1019((((3 + dsn(8, 0, 0)) + 0) + x_918), (((3 + dsn(8, 0, 0)) + 0) + x_919))))) - (1e-6 if (x_918 == x_919) else real(0)))
# Left out here: 22 repetitive lines, which define gBasC_1047, gBasC_1048, gCertg_1049, gCertg_1050.

def a_1051(x_1024: Nat, x_1025: Nat) -> Real:
 return ((-((gCertg_969(((((3 + dsn(8, 0, 0)) + 0) + ghcnt_221(0, dsn(6, 3, 0))) + x_1024), ((((3 + dsn(8, 0, 0)) + 0) + ghcnt_221(0, dsn(6, 3, 0))) + x_1025)) + (((dsc(4, 3, 5) ** 2) / real(2)) * gCertg_994(((((3 + dsn(8, 0, 0)) + 0) + ghcnt_221(0, dsn(6, 3, 0))) + x_1024), ((((3 + dsn(8, 0, 0)) + 0) + ghcnt_221(0, dsn(6, 3, 0))) + x_1025)))) - ((dsc(4, 3, 5) * (real(dsn(6, 3, 1)) + real(1))) * gCertg_1050(((((3 + dsn(8, 0, 0)) + 0) + ghcnt_221(0, dsn(6, 3, 0))) + x_1024), ((((3 + dsn(8, 0, 0)) + 0) + ghcnt_221(0, dsn(6, 3, 0))) + x_1025))))) - (1e-6 if (x_1024 == x_1025) else real(0)))
@table(a_928, a_929)
def gCertg_1062(x_1059: Nat, x_1060: Nat) -> Real:
 return sum((gBasS_992(x_1060, x_1061) * dcm(3, 1, x_1059, x_1061)) for x_1061 in range(dsn(5, 0, 0)))
def gCertg_1063(x_1056: Nat, x_1057: Nat) -> Real:
 return sum((gCertg_927(x_1056, x_1058) * gCertg_1062(x_1057, x_1058)) for x_1058 in range(dsn(5, 0, 0)))
@table(a_928, a_929)
def gCertg_1070(x_1067: Nat, x_1068: Nat) -> Real:
 return sum((gBasT_967(x_1068, x_1069) * dcm(3, 1, x_1067, x_1069)) for x_1069 in range(dsn(5, 0, 0)))
def gCertg_1071(x_1064: Nat, x_1065: Nat) -> Real:
 return sum((gCertg_927(x_1064, x_1066) * gCertg_1070(x_1065, x_1066)) for x_1066 in range(dsn(5, 0, 0)))
@table(a_928, a_929)
def gCertg_1078(x_1075: Nat, x_1076: Nat) -> Real:
 return sum((gBasC_1017(x_1076, x_1077) * dcm(3, 1, x_1075, x_1077)) for x_1077 in range(dsn(5, 0, 0)))
def gCertg_1079(x_1072: Nat, x_1073: Nat) -> Real:
 return sum((gCertg_927(x_1072, x_1074) * gCertg_1078(x_1073, x_1074)) for x_1074 in range(dsn(5, 0, 0)))
@table(a_928, a_929)
def gCertg_1086(x_1083: Nat, x_1084: Nat) -> Real:
 return sum((gBasC_1048(x_1084, x_1085) * dcm(3, 1, x_1083, x_1085)) for x_1085 in range(dsn(5, 0, 0)))
def gCertg_1087(x_1080: Nat, x_1081: Nat) -> Real:
 return sum((gCertg_927(x_1080, x_1082) * gCertg_1086(x_1081, x_1082)) for x_1082 in range(dsn(5, 0, 0)))
def a_1088(x_1054: Nat, x_1055: Nat) -> Real:
 return ((((((real(1) if (x_1054 < ((3 + dsn(8, 0, 0)) + 0)) else (((dsc(4, 3, 4) ** 2) / real(2)) if (x_1054 < (((3 + dsn(8, 0, 0)) + 0) + ghcnt_221(0, dsn(6, 3, 0)))) else ((dsc(4, 3, 5) ** 2) / real(2)))) * gCertg_1063(x_1054, x_1055)) + ((real(0) if (x_1054 < ((3 + dsn(8, 0, 0)) + 0)) else (real(1) if (x_1054 < (((3 + dsn(8, 0, 0)) + 0) + ghcnt_221(0, dsn(6, 3, 0)))) else real(1))) * gCertg_1071(x_1054, x_1055))) - ((real(0) if (x_1054 < ((3 + dsn(8, 0, 0)) + 0)) else ((dsc(4, 3, 4) * (real(dsn(6, 3, 0)) + real(1))) if (x_1054 < (((3 + dsn(8, 0, 0)) + 0) + ghcnt_221(0, dsn(6, 3, 0)))) else real(0))) * gCertg_1079(x_1054, x_1055))) - ((real(0) if (x_1054 < ((3 + dsn(8, 0, 0)) + 0)) else (real(0) if (x_1054 < (((3 + dsn(8, 0, 0)) + 0) + ghcnt_221(0, dsn(6, 3, 0)))) else (dsc(4, 3, 5) * (real(dsn(6, 3, 1)) + real(1))))) * gCertg_1087(x_1054, x_1055))) - (5e-1 if (x_1054 == x_1055) else real(0)))
def gCertg_1096(x_1093: Nat, x_1094: Nat) -> Real:
 return sum((dcm(3, 1, x_1093, x_1095) * gCertg_1070(x_1094, x_1095)) for x_1095 in range(dsn(5, 0, 0)))
def gCertg_1100(x_1097: Nat, x_1098: Nat) -> Real:
 return sum((dcm(3, 1, x_1097, x_1099) * gCertg_1078(x_1098, x_1099)) for x_1099 in range(dsn(5, 0, 0)))
def gCertg_1104(x_1101: Nat, x_1102: Nat) -> Real:
 return sum((dcm(3, 1, x_1101, x_1103) * gCertg_1086(x_1102, x_1103)) for x_1103 in range(dsn(5, 0, 0)))
@table(a_928, a_928)
def gCertgt_1108(x_1106: Nat, x_1107: Nat) -> Real:
 return gCertg_1063(x_1106, x_1107)
@table(a_928, a_929)
def gCertLt_1115(x_1112: Nat, x_1113: Nat) -> Real:
 return (dcm(3, 1, x_1112, x_1113) - sum((gCertgt_1108(x_1114, x_1112) * gCertg_927(x_1114, x_1113)) for x_1114 in range((3 + dsn(8, 0, 0)))))
@table(a_928, a_929)
def gCertg_1119(x_1116: Nat, x_1117: Nat) -> Real:
 return sum((gBasT_967(x_1117, x_1118) * gCertLt_1115(x_1116, x_1118)) for x_1118 in range(dsn(5, 0, 0)))
def gCertg_1120(x_1109: Nat, x_1110: Nat) -> Real:
 return sum((gCertLt_1115(x_1109, x_1111) * gCertg_1119(x_1110, x_1111)) for x_1111 in range(dsn(5, 0, 0)))
@table(a_928, a_929)
def gCertg_1127(x_1124: Nat, x_1125: Nat) -> Real:
 return sum((gBasS_992(x_1125, x_1126) * gCertLt_1115(x_1124, x_1126)) for x_1126 in range(dsn(5, 0, 0)))
def gCertg_1128(x_1121: Nat, x_1122: Nat) -> Real:
 return sum((gCertLt_1115(x_1121, x_1123) * gCertg_1127(x_1122, x_1123)) for x_1123 in range(dsn(5, 0, 0)))
@table(a_928, a_929)
def gCerto_1135(x_1132: Nat, x_1133: Nat) -> Real:
 return (((real(14) * dcm(3, 1, x_1132, x_1133)) + (((-real(14)) * dsc(5, 3, 5)) * gCertLt_1115(x_1132, x_1133))) - sum(((dcm(3, 4, x_1132, x_1134) * (real(0) if (x_1134 < ((3 + dsn(8, 0, 0)) + 0)) else ((dsc(4, 3, 4) * (real(dsn(6, 3, 0)) + real(1))) if (x_1134 < (((3 + dsn(8, 0, 0)) + 0) + ghcnt_221(0, dsn(6, 3, 0)))) else real(0)))) * gCertg_927(x_1134, x_1133)) for x_1134 in range(((((3 + dsn(8, 0, 0)) + 0) + ghcnt_221(0, dsn(6, 3, 0))) + ghcnt_221(0, dsn(6, 3, 1))))))
@table(a_928, a_929)
def gCertg_1139(x_1136: Nat, x_1137: Nat) -> Real:
 return sum((gBasC_1017(x_1137, x_1138) * gCerto_1135(x_1136, x_1138)) for x_1138 in range(dsn(5, 0, 0)))
def gCertg_1140(x_1129: Nat, x_1130: Nat) -> Real:
 return sum((gCerto_1135(x_1129, x_1131) * gCertg_1139(x_1130, x_1131)) for x_1131 in range(dsn(5, 0, 0)))
# Left out here: 69 repetitive lines, which define gCertg_1147, gCertg_1148, gBasC_1170, gBasC_1171, gCertg_1172, gCertg_1173, gCerto_1180, gCertg_1184, gCertg_1185, gCertg_1192, gCertg_1193, gBasC_1215 and more.

@table(a_928, a_929)
def gCertYt_1239(x_1229: Nat, x_1230: Nat) -> Real:
 return sum(((-gCertgt_1238(x_1231, x_1229)) * (((dcm(16, 2, x_1231, (x_1230 - (7 + (n_90 if (0 == 0) else 0)))) if (((7 + (n_90 if (0 == 0) else 0)) <= x_1230) and (x_1230 < ((7 + (n_90 if (0 == 0) else 0)) + dsn(5, 0, 1)))) else real(0)) if (x_1231 < dsn(7, 2, 0)) else (dcm(16, 3, (x_1231 - dsn(7, 2, 0)), (x_1230 - (7 + (n_90 if (0 == 0) else 0)))) if (((7 + (n_90 if (0 == 0) else 0)) <= x_1230) and (x_1230 < ((7 + (n_90 if (0 == 0) else 0)) + dsn(5, 0, 1)))) else real(0))) if (x_1231 < (dsn(7, 2, 0) + dsn(7, 3, 0))) else (dcm(16, 4, (x_1231 - (dsn(7, 2, 0) + dsn(7, 3, 0))), (x_1230 - (7 + (n_90 if (0 == 0) else 0)))) if (((7 + (n_90 if (0 == 0) else 0)) <= x_1230) and (x_1230 < ((7 + (n_90 if (0 == 0) else 0)) + dsn(5, 0, 1)))) else real(0)))) for x_1231 in range(((dsn(7, 2, 0) + dsn(7, 3, 0)) + dsn(7, 4, 0))))
@table(a_928, a_929)
def gCerto_1243(x_1240: Nat, x_1241: Nat) -> Real:
 return (((real(1) * dcm(3, 1, x_1240, x_1241)) + ((-(dsc(5, 3, 4) + dsc(5, 3, 5))) * gCertLt_1115(x_1240, x_1241))) - sum(((dcm(3, 4, x_1240, x_1242) * (real(0) if (x_1242 < ((3 + dsn(8, 0, 0)) + 0)) else (real(1) if (x_1242 < (((3 + dsn(8, 0, 0)) + 0) + ghcnt_221(0, dsn(6, 3, 0)))) else real(1)))) * gCertg_927(x_1242, x_1241)) for x_1242 in range(((((3 + dsn(8, 0, 0)) + 0) + ghcnt_221(0, dsn(6, 3, 0))) + ghcnt_221(0, dsn(6, 3, 1))))))
@table(a_928, a_1222)
def gCertoH_1244(x_1223: Nat, x_1224: Nat) -> Real:
 return ((((gCerto_1228(x_1223, x_1224) - dcm(3, 2, x_1223, x_1224)) - dcm(3, 3, x_1223, x_1224)) - gCertYt_1239(x_1223, x_1224)) if (x_1224 < dsn(5, 0, 0)) else gCerto_1243(x_1223, (x_1224 - dsn(5, 0, 0))))
# Left out here: 152 repetitive lines, which define gBassz_1258, gBashc_1320, gBashc_1334, gBashc_1348, gBashc_1362, gBashc_1376, gBasH_1377, gBasH_1378.

@table(a_928, a_1222)
def gCertmain_1379(x_1245: Nat, x_1246: Nat) -> Real:
 return sum((gBasH_1378(x_1246, x_1247) * gCertoH_1244(x_1245, x_1247)) for x_1247 in range((dsn(5, 0, 0) + dsn(5, 0, 0))))
def gCertmain_1380(x_1219: Nat, x_1220: Nat) -> Real:
 return sum((gCertoH_1244(x_1219, x_1221) * gCertmain_1379(x_1220, x_1221)) for x_1221 in range((dsn(5, 0, 0) + dsn(5, 0, 0))))
@table(a_928, a_929)
def gCertg_1387(x_1384: Nat, x_1385: Nat) -> Real:
 return sum((gBasT_967(x_1385, x_1386) * gCerto_1243(x_1384, x_1386)) for x_1386 in range(dsn(5, 0, 0)))
# Left out here: 20 repetitive lines, which define gCertg_1388, gBasF_1412.

@table(a_928, a_929)
def gCertg_1413(x_1392: Nat, x_1393: Nat) -> Real:
 return sum((gBasF_1412(x_1393, x_1394) * gCerto_1243(x_1392, x_1394)) for x_1394 in range(dsn(5, 0, 0)))
def gCertg_1414(x_1389: Nat, x_1390: Nat) -> Real:
 return sum((gCerto_1243(x_1389, x_1391) * gCertg_1413(x_1390, x_1391)) for x_1391 in range(dsn(5, 0, 0)))
def gCertg_1418(x_1415: Nat, x_1416: Nat) -> Real:
 return sum((gCertYt_1239(x_1415, x_1417) * gCertg_1062(x_1416, x_1417)) for x_1417 in range(dsn(5, 0, 0)))
@table(a_928, a_929)
def gCertg_1425(x_1422: Nat, x_1423: Nat) -> Real:
 return sum((gBasC_1017(x_1423, x_1424) * gCertLt_1115(x_1422, x_1424)) for x_1424 in range(dsn(5, 0, 0)))
def gCertg_1426(x_1419: Nat, x_1420: Nat) -> Real:
 return sum((gCertLt_1115(x_1419, x_1421) * gCertg_1425(x_1420, x_1421)) for x_1421 in range(dsn(5, 0, 0)))
@table(a_928, a_929)
def gCertg_1433(x_1430: Nat, x_1431: Nat) -> Real:
 return sum((gBasC_1048(x_1431, x_1432) * gCertLt_1115(x_1430, x_1432)) for x_1432 in range(dsn(5, 0, 0)))
def gCertg_1434(x_1427: Nat, x_1428: Nat) -> Real:
 return sum((gCertLt_1115(x_1427, x_1429) * gCertg_1433(x_1428, x_1429)) for x_1429 in range(dsn(5, 0, 0)))
def a_1435(x_1091: Nat, x_1092: Nat) -> Real:
 return (((((((((((gCertg_1096(x_1091, x_1092) - (real(14) * gCertg_1100(x_1091, x_1092))) - (real(8) * gCertg_1104(x_1091, x_1092))) + sum((((((real(0) if (x_1105 == 0) else real(0)) - dsc(5, 3, x_1105)) if (x_1105 < 3) else (-dsc(8, 0, (x_1105 - 3)))) if (x_1105 < (3 + dsn(8, 0, 0))) else real(0)) * (gCertgt_1108(x_1105, x_1091) * gCertgt_1108(x_1105, x_1092))) for x_1105 in range(((3 + dsn(8, 0, 0)) + 0)))) - (dsc(5, 3, 4) * gCertg_1120(x_1091, x_1092))) - (dsc(5, 3, 3) * gCertg_1128(x_1091, x_1092))) - ((real(1) / dsc(4, 3, 0)) * ((gCertg_1140(x_1091, x_1092) - (real(2) * gCertg_1148(x_1091, x_1092))) + gCertg_1173(x_1091, x_1092)))) - ((real(1) / dsc(4, 3, 1)) * ((gCertg_1185(x_1091, x_1092) - (real(2) * gCertg_1193(x_1091, x_1092))) + gCertg_1218(x_1091, x_1092)))) - ((real(1) / dsc(4, 3, 2)) * gCertmain_1380(x_1091, x_1092))) - ((real(1) / dsc(4, 3, 3)) * (gCertg_1388(x_1091, x_1092) - gCertg_1414(x_1091, x_1092)))) - gCertg_1418(x_1091, x_1092)) - (dsc(5, 3, 5) * ((gCertg_1120(x_1091, x_1092) - (real(14) * gCertg_1426(x_1091, x_1092))) - (real(8) * gCertg_1434(x_1091, x_1092)))))
a_1436 = dsn(7, 0, 0)
a_1444 = dsn(5, 1, 1)
n_1456 = (n_77 * n_77)
a_1462 = n_1456
@table(a_1462, 5)
def gP3ms_1465(x_1463: Nat, x_1464: Nat) -> Real:
 return (((gRawxx_84(3, (x_1463 // n_77)) * gP1ms_19((dix(13, 3, 0, 0, 0) + (x_1463 // n_77)))) * (gRawxx_84(3, (x_1463 % n_77)) * gP1ms_19((dix(13, 3, 0, 0, 0) + (x_1463 % n_77))))) if (x_1464 == 0) else ((gP1ms_21((dix(13, 3, 0, 0, 0) + (x_1463 // n_77))) + gP1ms_21((dix(13, 3, 0, 0, 0) + (x_1463 % n_77)))) if (x_1464 == 1) else ((real(0) + real(0)) if (x_1464 == 2) else ((real(0) + real(0)) if (x_1464 == 3) else (gP1ms_25((dix(13, 3, 0, 0, 0) + (x_1463 // n_77))) + gP1ms_25((dix(13, 3, 0, 0, 0) + (x_1463 % n_77))))))))
@table(a_1444, a_1444)
def gRawbz_1479(x_1450: Nat, x_1451: Nat) -> Real:
 def f_1478() -> Real:
  def t_1454f() -> Nat:
   t_1452 = n_271(((7 + (n_90 if (1 == 0) else 0)) + x_1450))
   t_1453 = n_271(((7 + (n_90 if (1 == 0) else 0)) + x_1451))
   return (t_1452 * t_1453)
  t_1454 = t_1454f()
  t_1460 = n_271(((7 + (n_90 if (1 == 0) else 0)) + x_1451))
  @table(t_1454, 5)
  def t_1461(x_1458: Nat, x_1459: Nat) -> Real:
   return ((gRawec_312(1, ((7 + (n_90 if (1 == 0) else 0)) + x_1450), (x_1458 // t_1460)) * gRawec_312(1, ((7 + (n_90 if (1 == 0) else 0)) + x_1451), (x_1458 % t_1460))) if (x_1459 == 0) else ((gRawec_343(1, ((7 + (n_90 if (1 == 0) else 0)) + x_1450), (x_1458 // t_1460)) + gRawec_343(1, ((7 + (n_90 if (1 == 0) else 0)) + x_1451), (x_1458 % t_1460))) if (x_1459 == 1) else ((gRawec_358(1, ((7 + (n_90 if (1 == 0) else 0)) + x_1450), (x_1458 // t_1460)) + gRawec_358(1, ((7 + (n_90 if (1 == 0) else 0)) + x_1451), (x_1458 % t_1460))) if (x_1459 == 2) else ((gRawec_373(1, ((7 + (n_90 if (1 == 0) else 0)) + x_1450), (x_1458 // t_1460)) + gRawec_373(1, ((7 + (n_90 if (1 == 0) else 0)) + x_1451), (x_1458 % t_1460))) if (x_1459 == 3) else (gRawec_404(1, ((7 + (n_90 if (1 == 0) else 0)) + x_1450), (x_1458 // t_1460)) + gRawec_404(1, ((7 + (n_90 if (1 == 0) else 0)) + x_1451), (x_1458 % t_1460)))))))
  def f_1477() -> Real:
   def t_1467f() -> Nat:
    t_1466 = n_271(((7 + (n_90 if (1 == 0) else 0)) + x_1450))
    return (t_1466 * n_77)
   t_1467 = t_1467f()
   t_1469 = (n_77 * t_1460)
   @table(t_1467, 5)
   def t_1473(x_1471: Nat, x_1472: Nat) -> Real:
    return ((gRawec_312(1, ((7 + (n_90 if (1 == 0) else 0)) + x_1450), (x_1471 // n_77)) * (gRawxx_84(3, (x_1471 % n_77)) * gP1ms_19((dix(13, 3, 0, 0, 0) + (x_1471 % n_77))))) if (x_1472 == 0) else ((gRawec_343(1, ((7 + (n_90 if (1 == 0) else 0)) + x_1450), (x_1471 // n_77)) + gP1ms_21((dix(13, 3, 0, 0, 0) + (x_1471 % n_77)))) if (x_1472 == 1) else ((gRawec_358(1, ((7 + (n_90 if (1 == 0) else 0)) + x_1450), (x_1471 // n_77)) + real(0)) if (x_1472 == 2) else ((gRawec_373(1, ((7 + (n_90 if (1 == 0) else 0)) + x_1450), (x_1471 // n_77)) + real(0)) if (x_1472 == 3) else (gRawec_404(1, ((7 + (n_90 if (1 == 0) else 0)) + x_1450), (x_1471 // n_77)) + gP1ms_25((dix(13, 3, 0, 0, 0) + (x_1471 % n_77))))))))
   @table(t_1469, 5)
   def t_1476(x_1474: Nat, x_1475: Nat) -> Real:
    return (((gRawxx_84(3, (x_1474 // t_1460)) * gP1ms_19((dix(13, 3, 0, 0, 0) + (x_1474 // t_1460)))) * gRawec_312(1, ((7 + (n_90 if (1 == 0) else 0)) + x_1451), (x_1474 % t_1460))) if (x_1475 == 0) else ((gP1ms_21((dix(13, 3, 0, 0, 0) + (x_1474 // t_1460))) + gRawec_343(1, ((7 + (n_90 if (1 == 0) else 0)) + x_1451), (x_1474 % t_1460))) if (x_1475 == 1) else ((real(0) + gRawec_358(1, ((7 + (n_90 if (1 == 0) else 0)) + x_1451), (x_1474 % t_1460))) if (x_1475 == 2) else ((real(0) + gRawec_373(1, ((7 + (n_90 if (1 == 0) else 0)) + x_1451), (x_1474 % t_1460))) if (x_1475 == 3) else (gP1ms_25((dix(13, 3, 0, 0, 0) + (x_1474 // t_1460))) + gRawec_404(1, ((7 + (n_90 if (1 == 0) else 0)) + x_1451), (x_1474 % t_1460)))))))
   return sum(sum(((gms1_10(t_1473(x_1468, 0), t_1473(x_1468, 1), gsq3_311(t_1473(x_1468, 2), t_1473(x_1468, 3), t_1473(x_1468, 4))) * gms1_10(t_1476(x_1470, 0), t_1476(x_1470, 1), gsq3_311(t_1476(x_1470, 2), t_1476(x_1470, 3), t_1476(x_1470, 4)))) * gfr_627(gsq3_311(((t_1473(x_1468, 2) / t_1473(x_1468, 1)) - (t_1476(x_1470, 2) / t_1476(x_1470, 1))), ((t_1473(x_1468, 3) / t_1473(x_1468, 1)) - (t_1476(x_1470, 3) / t_1476(x_1470, 1))), ((t_1473(x_1468, 4) / t_1473(x_1468, 1)) - (t_1476(x_1470, 4) / t_1476(x_1470, 1)))), ((real(1) / t_1473(x_1468, 1)) + (real(1) / t_1476(x_1470, 1))))) for x_1470 in range(t_1469)) for x_1468 in range(t_1467))
  return (sum(sum(((gms1_10(t_1461(x_1455, 0), t_1461(x_1455, 1), gsq3_311(t_1461(x_1455, 2), t_1461(x_1455, 3), t_1461(x_1455, 4))) * gms1_10(gP3ms_1465(x_1457, 0), gP3ms_1465(x_1457, 1), gsq3_311(gP3ms_1465(x_1457, 2), gP3ms_1465(x_1457, 3), gP3ms_1465(x_1457, 4)))) * gfr_627(gsq3_311(((t_1461(x_1455, 2) / t_1461(x_1455, 1)) - (gP3ms_1465(x_1457, 2) / gP3ms_1465(x_1457, 1))), ((t_1461(x_1455, 3) / t_1461(x_1455, 1)) - (gP3ms_1465(x_1457, 3) / gP3ms_1465(x_1457, 1))), ((t_1461(x_1455, 4) / t_1461(x_1455, 1)) - (gP3ms_1465(x_1457, 4) / gP3ms_1465(x_1457, 1)))), ((real(1) / t_1461(x_1455, 1)) + (real(1) / gP3ms_1465(x_1457, 1))))) for x_1457 in range(n_1456)) for x_1455 in range(t_1454)) - (f_1477() if ((0 // 3) == (3 // 3)) else real(0)))
 return (f_1478() if (x_1451 <= x_1450) else real(0))
@table(a_1444, a_1444)
def gRawbz_1480(x_1448: Nat, x_1449: Nat) -> Real:
 return gRawbz_1479(max(x_1448, x_1449), min(x_1448, x_1449))
@table(a_1436, a_1444)
def a_1481(x_1445: Nat, x_1446: Nat) -> Real:
 return sum((gRawbz_1480(x_1446, x_1447) * dcm(16, 0, x_1445, x_1447)) for x_1447 in range(dsn(5, 1, 1)))
def a_1482(x_1441: Nat, x_1442: Nat) -> Real:
 return sum((dcm(16, 0, x_1441, x_1443) * a_1481(x_1442, x_1443)) for x_1443 in range(dsn(5, 1, 1)))
def a_1483(x_1439: Nat, x_1440: Nat) -> Real:
 return ((real(1) if (x_1439 == x_1440) else real(0)) - a_1482(x_1439, x_1440))
# Left out here: 163 repetitive lines, which define gP3ms_1512, gRawbz_1526, gRawbz_1527, a_1528, a_1529, a_1530, gRawbz_1569, gRawbz_1570, a_1571, a_1572, a_1573, gRawbz_1611 and more.

def a_1665(x_1664: Nat) -> Real:
 return dsc(5, x_1664, 4)
def a_1667(x_1666: Nat) -> Real:
 return dsc(5, x_1666, 5)
def a_1669(x_1668: Nat) -> Nat:
 return x_1668
a_1670 = dsc(6, 0, 0)
def a_1679(x_1675: Nat, x_1676: Nat, x_1677: Nat, x_1678: Nat) -> Real:
 return dlam(x_1675, x_1676, x_1677, x_1678)
def gins_1700(x_1697: Nat, x_1698: Nat, x_1699: Nat) -> Nat:
 return ((0 if (x_1699 == 0) else 1) if ((x_1697 != 0) and (x_1698 != 0)) else (2 if (x_1699 != 0) else (3 if ((x_1697 + x_1698) == 1) else (5 if ((x_1697 + x_1698) == 3) else 4))))
def gins3_1704(x_1701: Nat, x_1702: Nat, x_1703: Nat) -> Nat:
 return (6 if ((x_1701 == 0) or ((x_1702 == 0) or (x_1703 == 0))) else 7)
@table(4)
def gDathk_1714(x_1706: Nat) -> Real:
 t_1707 = dix(13, x_1706, 0, 0, 1)
 return ((sum(sum((gms1_10(((gRawxx_84(x_1706, x_1708) * gP1ms_19((dix(13, x_1706, 0, 0, 0) + x_1708))) * (gRawxx_84(x_1706, x_1709) * gP1ms_19((dix(13, x_1706, 0, 0, 0) + x_1709)))), (gP1ms_21((dix(13, x_1706, 0, 0, 0) + x_1708)) + gP1ms_21((dix(13, x_1706, 0, 0, 0) + x_1709))), gsq1_23((gP1ms_25((dix(13, x_1706, 0, 0, 0) + x_1708)) + gP1ms_25((dix(13, x_1706, 0, 0, 0) + x_1709))))) * gtk_413(gP1ms_21((dix(13, x_1706, 0, 0, 0) + x_1708)), gP1ms_21((dix(13, x_1706, 0, 0, 0) + x_1709)), gsq1_23(((gP1ms_25((dix(13, x_1706, 0, 0, 0) + x_1708)) / gP1ms_21((dix(13, x_1706, 0, 0, 0) + x_1708))) - (gP1ms_25((dix(13, x_1706, 0, 0, 0) + x_1709)) / gP1ms_21((dix(13, x_1706, 0, 0, 0) + x_1709))))))) for x_1709 in range(t_1707)) for x_1708 in range(t_1707)) - (real(14) * sum(sum((gms1_10(((gRawxx_84(x_1706, x_1710) * gP1ms_19((dix(13, x_1706, 0, 0, 0) + x_1710))) * (gRawxx_84(x_1706, x_1711) * gP1ms_19((dix(13, x_1706, 0, 0, 0) + x_1711)))), (gP1ms_21((dix(13, x_1706, 0, 0, 0) + x_1710)) + gP1ms_21((dix(13, x_1706, 0, 0, 0) + x_1711))), gsq1_23((gP1ms_25((dix(13, x_1706, 0, 0, 0) + x_1710)) + gP1ms_25((dix(13, x_1706, 0, 0, 0) + x_1711))))) * gfc_467(gsq1_23((((gP1ms_25((dix(13, x_1706, 0, 0, 0) + x_1710)) + gP1ms_25((dix(13, x_1706, 0, 0, 0) + x_1711))) / (gP1ms_21((dix(13, x_1706, 0, 0, 0) + x_1710)) + gP1ms_21((dix(13, x_1706, 0, 0, 0) + x_1711)))) - gzA_468)), (real(1) / (gP1ms_21((dix(13, x_1706, 0, 0, 0) + x_1710)) + gP1ms_21((dix(13, x_1706, 0, 0, 0) + x_1711)))))) for x_1711 in range(t_1707)) for x_1710 in range(t_1707)))) - (real(8) * sum(sum((gms1_10(((gRawxx_84(x_1706, x_1712) * gP1ms_19((dix(13, x_1706, 0, 0, 0) + x_1712))) * (gRawxx_84(x_1706, x_1713) * gP1ms_19((dix(13, x_1706, 0, 0, 0) + x_1713)))), (gP1ms_21((dix(13, x_1706, 0, 0, 0) + x_1712)) + gP1ms_21((dix(13, x_1706, 0, 0, 0) + x_1713))), gsq1_23((gP1ms_25((dix(13, x_1706, 0, 0, 0) + x_1712)) + gP1ms_25((dix(13, x_1706, 0, 0, 0) + x_1713))))) * gfc_467(gsq1_23((((gP1ms_25((dix(13, x_1706, 0, 0, 0) + x_1712)) + gP1ms_25((dix(13, x_1706, 0, 0, 0) + x_1713))) / (gP1ms_21((dix(13, x_1706, 0, 0, 0) + x_1712)) + gP1ms_21((dix(13, x_1706, 0, 0, 0) + x_1713)))) - gzB_500)), (real(1) / (gP1ms_21((dix(13, x_1706, 0, 0, 0) + x_1712)) + gP1ms_21((dix(13, x_1706, 0, 0, 0) + x_1713)))))) for x_1713 in range(t_1707)) for x_1712 in range(t_1707))))
@table(4)
def gDat949_1730(x_1705: Nat) -> Real:
 t_1715 = dix(13, x_1705, 0, 0, 1)
 def t_1721f() -> Nat:
  def t_1719f() -> Nat:
   t_1717 = dix(0, x_1705, ((x_1705 + 1) % 4), 0, 1)
   t_1718 = dix(0, x_1705, ((x_1705 + 2) % 4), 0, 1)
   return (t_1717 + t_1718)
  t_1719 = t_1719f()
  t_1720 = dix(0, x_1705, ((x_1705 + 3) % 4), 0, 1)
  return (t_1719 + t_1720)
 t_1721 = t_1721f()
 def t_1727f() -> Nat:
  t_1725 = dix(0, x_1705, ((x_1705 + 1) % 4), 0, 1)
  t_1726 = dix(0, x_1705, ((x_1705 + 2) % 4), 0, 1)
  return (t_1725 + t_1726)
 t_1727 = t_1727f()
 t_1728 = dix(0, x_1705, ((x_1705 + 1) % 4), 0, 1)
 @table(t_1721, 3)
 def t_1729(x_1723: Nat, x_1724: Nat) -> Real:
  return (((gP1ms_19((dix(0, x_1705, ((x_1705 + 1) % 4), 0, 0) + x_1723)) if (x_1723 < t_1728) else gP1ms_19((dix(0, x_1705, ((x_1705 + 2) % 4), 0, 0) + (x_1723 - t_1728)))) if (x_1723 < t_1727) else gP1ms_19((dix(0, x_1705, ((x_1705 + 3) % 4), 0, 0) + (x_1723 - t_1727)))) if (x_1724 == 0) else (((gP1ms_21((dix(0, x_1705, ((x_1705 + 1) % 4), 0, 0) + x_1723)) if (x_1723 < t_1728) else gP1ms_21((dix(0, x_1705, ((x_1705 + 2) % 4), 0, 0) + (x_1723 - t_1728)))) if (x_1723 < t_1727) else gP1ms_21((dix(0, x_1705, ((x_1705 + 3) % 4), 0, 0) + (x_1723 - t_1727)))) if (x_1724 == 1) else ((gP1ms_25((dix(0, x_1705, ((x_1705 + 1) % 4), 0, 0) + x_1723)) if (x_1723 < t_1728) else gP1ms_25((dix(0, x_1705, ((x_1705 + 2) % 4), 0, 0) + (x_1723 - t_1728)))) if (x_1723 < t_1727) else gP1ms_25((dix(0, x_1705, ((x_1705 + 3) % 4), 0, 0) + (x_1723 - t_1727))))))
 return (gDathk_1714(x_1705) + sum(sum(gms1_10(((gRawxx_84(x_1705, x_1716) * gP1ms_19((dix(13, x_1705, 0, 0, 0) + x_1716))) * t_1729(x_1722, 0)), (gP1ms_21((dix(13, x_1705, 0, 0, 0) + x_1716)) + t_1729(x_1722, 1)), gsq1_23((gP1ms_25((dix(13, x_1705, 0, 0, 0) + x_1716)) + t_1729(x_1722, 2)))) for x_1722 in range(t_1721)) for x_1716 in range(t_1715)))
gDatE_1731 = (((gDat949_1730(0) + gDat949_1730(1)) + gDat949_1730(2)) + gDat949_1730(3))
def gnij_1736(x_1734: Nat, x_1735: Nat) -> Real:
 return (real(2) if ((x_1734 // 3) == (x_1735 // 3)) else real(1))
def gkC_1744(x_1743: Nat) -> Real:
 return ((real(1) / (pi * sqrt(pi))) if (x_1743 < 2) else (real(2) / sqrt(pi)))
def gqr_1752(x_1751: Real) -> Real:
 return sqrt(sqrt(x_1751))
def gpw_1754(x_1753: Nat) -> Nat:
 return (3 if (x_1753 == 0) else (5 if (x_1753 == 1) else 1))
def gst1_1778(x_1775: Real, x_1776: Nat, x_1777: Nat) -> Nat:
 return ((x_1776 + x_1777) if (real((x_1776 + x_1777)) < x_1775) else x_1776)
def gst2_1779(x_1772: Real, x_1773: Nat, x_1774: Nat) -> Nat:
 return gst1_1778(x_1772, gst1_1778(x_1772, x_1773, (2 * x_1774)), x_1774)
def gst4_1780(x_1769: Real, x_1770: Nat, x_1771: Nat) -> Nat:
 return gst2_1779(x_1769, gst2_1779(x_1769, x_1770, (4 * x_1771)), x_1771)
def gst8_1781(x_1766: Real, x_1767: Nat, x_1768: Nat) -> Nat:
 return gst4_1780(x_1766, gst4_1780(x_1766, x_1767, (16 * x_1768)), x_1768)
def gst16_1782(x_1763: Real, x_1764: Nat, x_1765: Nat) -> Nat:
 return gst8_1781(x_1763, gst8_1781(x_1763, x_1764, (256 * x_1765)), x_1765)
def gst32_1783(x_1760: Real, x_1761: Nat, x_1762: Nat) -> Nat:
 return gst16_1782(x_1760, gst16_1782(x_1760, x_1761, (65536 * x_1762)), x_1762)
def gst64_1784(x_1757: Real, x_1758: Nat, x_1759: Nat) -> Nat:
 return gst32_1783(x_1757, gst32_1783(x_1757, x_1758, (4294967296 * x_1759)), x_1759)
def gfl_1785(x_1756: Real) -> Nat:
 return gst64_1784(((x_1756 * real(288230376151711744)) + 4721e-4), 0, 1)
def gout_1794(x_1793: Real) -> Nat:
 return (0 if ((real(0) < x_1793) and (x_1793 < real(63))) else 1)
def gep_1799(x_1797: Real, x_1798: Real) -> Real:
 return ((1e-15 + x_1797) + (x_1797 / x_1798))
def gChsc_1811(x_1810: Nat) -> Real:
 return (real(32) if ((x_1810 % 2) == 0) else real(1))
def gadf_1823(x_1821: Nat, x_1822: Nat) -> Nat:
 return (max(x_1821, x_1822) - min(x_1821, x_1822))
def gfmul_1827(x_1825: Nat, x_1826: Nat) -> Nat:
 return (((x_1825 // 536870912) * (x_1826 // 536870912)) + ((((x_1825 // 536870912) * (x_1826 % 536870912)) + ((x_1825 % 536870912) * (x_1826 // 536870912))) // 536870912))
def gnsh_1829(x_1828: Nat) -> Nat:
 return (((1 if (576460752303423488 <= x_1828) else 2) if (36028797018963968 <= x_1828) else (4 if (2251799813685248 <= x_1828) else 8)) if (140737488355328 <= x_1828) else (16 if (8796093022208 <= x_1828) else (32 if (549755813888 <= x_1828) else (64 if (34359738368 <= x_1828) else (128 if (2147483648 <= x_1828) else (256 if (134217728 <= x_1828) else (512 if (8388608 <= x_1828) else (1024 if (524288 <= x_1828) else 2048))))))))
@table(65536)
def grsq_1834(x_1833: Nat) -> Nat:
 return (gfl_1785((real(1) / sqrt(((real(max(x_1833, 2048)) + 5e-1) / real(2048))))) // 134217728)
def grsq_1837(x_1832: Nat) -> Nat:
 x_1835 = grsq_1834((x_1832 // 140737488355328))
 x_1836 = ((x_1835 * (6442450944 - (((((x_1832 // 2147483648) * x_1835) // 536870912) * x_1835) // 536870912))) // 32)
 return (gfmul_1827(x_1836, (864691128455135232 - gfmul_1827(gfmul_1827(x_1832, x_1836), x_1836))) // 2)
def gnrm_1845(x_1841: Nat, x_1842: Nat, x_1843: Nat, x_1844: Nat) -> Nat:
 return gfmul_1827(gfmul_1827((x_1841 * x_1843), (x_1842 * x_1843)), x_1844)
def gmom_1857(x_1854: Nat, x_1855: Nat, x_1856: Real) -> Real:
 return (exp((-x_1856)) if (x_1854 == 0) else boys(x_1855, x_1856))
@table(600000)
def gtay_1858(x_1853: Nat) -> Nat:
 return gfl_1785((gmom_1857(((x_1853 // 4) % 2), (x_1853 % 4), (real(((x_1853 // 8) + 1)) / real(2048))) / factorial((x_1853 % 4))))
def gtay_1859(x_1848: Nat, x_1849: Nat) -> Nat:
 x_1850 = gfmul_1827(x_1849, x_1849)
 x_1851 = (((x_1850 // 140737488355328) * 8) + (min(x_1848, 1) * 4))
 x_1852 = (140737488355328 - (x_1850 % 140737488355328))
 return (gtay_1858(x_1851) + gfmul_1827(x_1852, (gtay_1858((x_1851 + 1)) + gfmul_1827(x_1852, (gtay_1858((x_1851 + 2)) + gfmul_1827(x_1852, gtay_1858((x_1851 + 3))))))))
def gkN_1900(x_1814: Nat, x_1815: Nat, x_1816: Nat, x_1817: Nat, x_1818: Nat, x_1819: Nat, x_1820: Nat) -> Nat:
 x_1824 = gadf_1823(x_1819, x_1820)
 def f_1863() -> Nat:
  def f_1862() -> Nat:
   x_1830 = gnsh_1829(x_1818)
   x_1831 = (x_1818 * ((x_1830 * x_1830) * (x_1830 * x_1830)))
   x_1838 = grsq_1837(x_1831)
   x_1839 = gfmul_1827(gfmul_1827(x_1831, x_1838), x_1838)
   def f_1861() -> Nat:
    x_1840 = gfmul_1827((x_1824 * (x_1830 * x_1830)), x_1838)
    def f_1860() -> Nat:
     x_1846 = gnrm_1845(x_1816, x_1817, x_1830, x_1838)
     x_1847 = gfmul_1827(x_1846, x_1846)
     return gfmul_1827(x_1815, gfmul_1827(gfmul_1827(x_1847, x_1846), gtay_1859(0, x_1840)))
    return (f_1860() if (x_1840 < 1729382256910270464) else 9223372036854775808)
   return (f_1861() if ((x_1831 < 9223372036854775808) and ((x_1838 < 288230376151711744) and ((288230376151711616 <= x_1839) and (x_1839 <= 288230376151711872)))) else 9223372036854775808)
  return (0 if (x_1818 < gfmul_1827((x_1824 // 35), x_1824)) else f_1862())
 def f_1899() -> Nat:
  def f_1877() -> Nat:
   def f_1876() -> Nat:
    x_1864 = gnsh_1829(x_1818)
    x_1865 = (x_1818 * ((x_1864 * x_1864) * (x_1864 * x_1864)))
    x_1866 = grsq_1837(x_1865)
    x_1867 = gfmul_1827(gfmul_1827(x_1865, x_1866), x_1866)
    def f_1875() -> Nat:
     x_1868 = gfmul_1827((x_1824 * (x_1864 * x_1864)), x_1866)
     def f_1874() -> Nat:
      x_1869 = gnrm_1845(x_1816, x_1817, x_1864, x_1866)
      x_1870 = gfmul_1827(x_1869, x_1869)
      x_1871 = gfmul_1827(x_1870, gfmul_1827(gfmul_1827(x_1870, x_1869), gtay_1859(0, x_1868)))
      x_1872 = (288230376151711744 + ((x_1871 + x_1871) + x_1871))
      x_1873 = gfmul_1827(gfmul_1827(x_1868, x_1868), x_1871)
      return (gfmul_1827(x_1815, (x_1872 - (x_1873 + x_1873))) if ((x_1873 + x_1873) <= x_1872) else 9223372036854775808)
     return (f_1874() if (x_1868 < 1729382256910270464) else 9223372036854775808)
    return (f_1875() if ((x_1865 < 9223372036854775808) and ((x_1866 < 288230376151711744) and ((288230376151711616 <= x_1867) and (x_1867 <= 288230376151711872)))) else 9223372036854775808)
   return (gfmul_1827(x_1815, 288230376151711744) if (x_1818 < gfmul_1827((x_1824 // 35), x_1824)) else f_1876())
  def f_1898() -> Nat:
   def f_1887() -> Nat:
    x_1878 = max(x_1818, (gfmul_1827(x_1824, x_1824) // 35))
    x_1879 = gnsh_1829(x_1878)
    x_1880 = (x_1878 * ((x_1879 * x_1879) * (x_1879 * x_1879)))
    x_1881 = grsq_1837(x_1880)
    x_1882 = gfmul_1827(gfmul_1827(x_1880, x_1881), x_1881)
    def f_1886() -> Nat:
     x_1883 = gfmul_1827((x_1824 * (x_1879 * x_1879)), x_1881)
     def f_1885() -> Nat:
      x_1884 = gnrm_1845(x_1816, x_1817, x_1879, x_1881)
      return gfmul_1827(x_1815, gfmul_1827(x_1884, gtay_1859(1, x_1883)))
     return (f_1885() if (x_1883 < 1729382256910270464) else 9223372036854775808)
    return (f_1886() if ((x_1880 < 9223372036854775808) and ((x_1881 < 288230376151711744) and ((288230376151711616 <= x_1882) and (x_1882 <= 288230376151711872)))) else 9223372036854775808)
   def f_1897() -> Nat:
    x_1888 = max(x_1818, (gfmul_1827(x_1824, x_1824) // 35))
    x_1889 = gnsh_1829(x_1888)
    x_1890 = (x_1888 * ((x_1889 * x_1889) * (x_1889 * x_1889)))
    x_1891 = grsq_1837(x_1890)
    x_1892 = gfmul_1827(gfmul_1827(x_1890, x_1891), x_1891)
    def f_1896() -> Nat:
     x_1893 = gfmul_1827((x_1824 * (x_1889 * x_1889)), x_1891)
     def f_1895() -> Nat:
      x_1894 = gnrm_1845(x_1816, x_1817, x_1889, x_1891)
      return (gfmul_1827(x_1815, (gfmul_1827((gfmul_1827(x_1824, x_1824) + (x_1818 // 2)), gfmul_1827(x_1894, gtay_1859(1, x_1893))) + gfmul_1827((x_1818 // 2), gfmul_1827(x_1894, gtay_1859(0, x_1893))))) if (x_1824 < 2305843009213693952) else 9223372036854775808)
     return (f_1895() if (x_1893 < 1729382256910270464) else 9223372036854775808)
    return (f_1896() if ((x_1890 < 9223372036854775808) and ((x_1891 < 288230376151711744) and ((288230376151711616 <= x_1892) and (x_1892 <= 288230376151711872)))) else 9223372036854775808)
   return (f_1887() if (x_1814 == 2) else f_1897())
  return (f_1877() if (x_1814 == 1) else f_1898())
 return (f_1863() if (x_1814 == 0) else f_1899())
def gfx_1918(x_1917: Nat) -> Real:
 return (real(x_1917) / real(288230376151711744))
def gkR_1927(x_1920: Nat, x_1921: Real, x_1922: Real, x_1923: Real, x_1924: Real) -> Real:
 x_1925 = ((x_1921 * x_1922) / sqrt(x_1923))
 x_1926 = (x_1924 / x_1923)
 return (((x_1925 ** 3) * exp((-x_1926))) if (x_1920 == 0) else ((real(1) + (((x_1925 ** 5) * exp((-x_1926))) * (real(3) - (real(2) * x_1926)))) if (x_1920 == 1) else ((x_1925 * gmom_1857(1, 0, x_1926)) if (x_1920 == 2) else (x_1925 * (((x_1924 + (x_1923 / real(2))) * gmom_1857(1, 0, x_1926)) + ((x_1923 / real(2)) * exp((-x_1926))))))))
def gDatwv_1929(x_1739: Nat, x_1740: Nat, x_1741: Nat, x_1742: Nat) -> Real:
 def t_1747f() -> Nat:
  t_1745 = dix(13, x_1739, 0, 0, 1)
  t_1746 = dix(13, x_1740, 0, 0, 1)
  return (t_1745 * t_1746)
 t_1747 = t_1747f()
 t_1750 = dix(13, x_1740, 0, 0, 1)
 @table(t_1747)
 def t_1755(x_1749: Nat) -> Real:
  return (gms1_10(((gRawxx_84(x_1739, (x_1749 // t_1750)) * gP1ms_19((dix(13, x_1739, 0, 0, 0) + (x_1749 // t_1750)))) * (gRawxx_84(x_1740, (x_1749 % t_1750)) * gP1ms_19((dix(13, x_1740, 0, 0, 0) + (x_1749 % t_1750))))), (gP1ms_21((dix(13, x_1739, 0, 0, 0) + (x_1749 // t_1750))) + gP1ms_21((dix(13, x_1740, 0, 0, 0) + (x_1749 % t_1750)))), gsq1_23((gP1ms_25((dix(13, x_1739, 0, 0, 0) + (x_1749 // t_1750))) + gP1ms_25((dix(13, x_1740, 0, 0, 0) + (x_1749 % t_1750)))))) / (gqr_1752((real(1) / (gP1ms_21((dix(13, x_1739, 0, 0, 0) + (x_1749 // t_1750))) + gP1ms_21((dix(13, x_1740, 0, 0, 0) + (x_1749 % t_1750)))))) ** gpw_1754(2)))
 def t_1796f() -> Nat:
  def t_1791f() -> Nat:
   t_1789 = dix(13, x_1741, 0, 0, 1)
   t_1790 = dix(13, x_1742, 0, 0, 1)
   return (t_1789 * t_1790)
  t_1791 = t_1791f()
  t_1795 = dix(13, x_1742, 0, 0, 1)
  return sum((gout_1794((real(1) / (gP1ms_21((dix(13, x_1741, 0, 0, 0) + (x_1792 // t_1795))) + gP1ms_21((dix(13, x_1742, 0, 0, 0) + (x_1792 % t_1795)))))) + gout_1794((((gP1ms_25((dix(13, x_1741, 0, 0, 0) + (x_1792 // t_1795))) + gP1ms_25((dix(13, x_1742, 0, 0, 0) + (x_1792 % t_1795)))) / (gP1ms_21((dix(13, x_1741, 0, 0, 0) + (x_1792 // t_1795))) + gP1ms_21((dix(13, x_1742, 0, 0, 0) + (x_1792 % t_1795))))) + real(16)))) for x_1792 in range(t_1791))
 t_1796 = t_1796f()
 def t_1802f() -> Nat:
  t_1800 = dix(13, x_1741, 0, 0, 1)
  t_1801 = dix(13, x_1742, 0, 0, 1)
  return (t_1800 * t_1801)
 t_1802 = t_1802f()
 t_1806 = dix(13, x_1742, 0, 0, 1)
 @table(t_1802)
 def t_1807(x_1805: Nat) -> Real:
  return (gms1_10(((gRawxx_84(x_1741, (x_1805 // t_1806)) * gP1ms_19((dix(13, x_1741, 0, 0, 0) + (x_1805 // t_1806)))) * (gRawxx_84(x_1742, (x_1805 % t_1806)) * gP1ms_19((dix(13, x_1742, 0, 0, 0) + (x_1805 % t_1806))))), (gP1ms_21((dix(13, x_1741, 0, 0, 0) + (x_1805 // t_1806))) + gP1ms_21((dix(13, x_1742, 0, 0, 0) + (x_1805 % t_1806)))), gsq1_23((gP1ms_25((dix(13, x_1741, 0, 0, 0) + (x_1805 // t_1806))) + gP1ms_25((dix(13, x_1742, 0, 0, 0) + (x_1805 % t_1806)))))) / (gqr_1752((real(1) / (gP1ms_21((dix(13, x_1741, 0, 0, 0) + (x_1805 // t_1806))) + gP1ms_21((dix(13, x_1742, 0, 0, 0) + (x_1805 % t_1806)))))) ** gpw_1754(2)))
 t_1809 = (1e-30 + sum(abs(t_1807(x_1808)) for x_1808 in range(t_1802)))
 @table(t_1802)
 def t_1812(x_1804: Nat) -> Nat:
  return gfl_1785(((max((real(1) * t_1807(x_1804)), real(0)) / t_1809) * gChsc_1811(2)))
 @table(t_1802)
 def t_1902(x_1901: Nat) -> Nat:
  return gfl_1785(gqr_1752((real(1) / (gP1ms_21((dix(13, x_1741, 0, 0, 0) + (x_1901 // t_1806))) + gP1ms_21((dix(13, x_1742, 0, 0, 0) + (x_1901 % t_1806)))))))
 @table(t_1802)
 def t_1904(x_1903: Nat) -> Nat:
  return gfl_1785((real(1) / (gP1ms_21((dix(13, x_1741, 0, 0, 0) + (x_1903 // t_1806))) + gP1ms_21((dix(13, x_1742, 0, 0, 0) + (x_1903 % t_1806))))))
 @table(t_1802)
 def t_1906(x_1905: Nat) -> Nat:
  return gfl_1785((((gP1ms_25((dix(13, x_1741, 0, 0, 0) + (x_1905 // t_1806))) + gP1ms_25((dix(13, x_1742, 0, 0, 0) + (x_1905 % t_1806)))) / (gP1ms_21((dix(13, x_1741, 0, 0, 0) + (x_1905 // t_1806))) + gP1ms_21((dix(13, x_1742, 0, 0, 0) + (x_1905 % t_1806))))) + real(16)))
 @table(t_1802)
 def t_1912(x_1911: Nat) -> Nat:
  return gfl_1785(((max(((-real(1)) * t_1807(x_1911)), real(0)) / t_1809) * gChsc_1811(2)))
 def f_1928(x_1748: Nat) -> Real:
  x_1786 = gfl_1785(gqr_1752((real(1) / (gP1ms_21((dix(13, x_1739, 0, 0, 0) + (x_1748 // t_1750))) + gP1ms_21((dix(13, x_1740, 0, 0, 0) + (x_1748 % t_1750)))))))
  x_1787 = gfl_1785((real(1) / (gP1ms_21((dix(13, x_1739, 0, 0, 0) + (x_1748 // t_1750))) + gP1ms_21((dix(13, x_1740, 0, 0, 0) + (x_1748 % t_1750))))))
  x_1788 = gfl_1785((((gP1ms_25((dix(13, x_1739, 0, 0, 0) + (x_1748 // t_1750))) + gP1ms_25((dix(13, x_1740, 0, 0, 0) + (x_1748 % t_1750)))) / (gP1ms_21((dix(13, x_1739, 0, 0, 0) + (x_1748 // t_1750))) + gP1ms_21((dix(13, x_1740, 0, 0, 0) + (x_1748 % t_1750))))) + real(16)))
  def f_1908() -> Nat:
   def f_1907(x_1803: Nat) -> Nat:
    x_1813 = t_1812(x_1803)
    return (0 if (x_1813 == 0) else gkN_1900(2, x_1813, x_1786, t_1902(x_1803), (x_1787 + t_1904(x_1803)), x_1788, t_1906(x_1803)))
   return sum(f_1907(x_1803) for x_1803 in range(t_1802))
  x_1909 = (f_1908() if ((((t_1796 + gout_1794((real(1) / (gP1ms_21((dix(13, x_1739, 0, 0, 0) + (x_1748 // t_1750))) + gP1ms_21((dix(13, x_1740, 0, 0, 0) + (x_1748 % t_1750))))))) + gout_1794((((gP1ms_25((dix(13, x_1739, 0, 0, 0) + (x_1748 // t_1750))) + gP1ms_25((dix(13, x_1740, 0, 0, 0) + (x_1748 % t_1750)))) / (gP1ms_21((dix(13, x_1739, 0, 0, 0) + (x_1748 // t_1750))) + gP1ms_21((dix(13, x_1740, 0, 0, 0) + (x_1748 % t_1750))))) + real(16)))) == 0) and (gep_1799(4e-18, (real(1) / (gP1ms_21((dix(13, x_1739, 0, 0, 0) + (x_1748 // t_1750))) + gP1ms_21((dix(13, x_1740, 0, 0, 0) + (x_1748 % t_1750)))))) <= 1e-5)) else 9223372036854775808)
  def f_1915() -> Nat:
   def f_1914(x_1910: Nat) -> Nat:
    x_1913 = t_1912(x_1910)
    return (0 if (x_1913 == 0) else gkN_1900(2, x_1913, x_1786, t_1902(x_1910), (x_1787 + t_1904(x_1910)), x_1788, t_1906(x_1910)))
   return sum(f_1914(x_1910) for x_1910 in range(t_1802))
  x_1916 = (f_1915() if ((((t_1796 + gout_1794((real(1) / (gP1ms_21((dix(13, x_1739, 0, 0, 0) + (x_1748 // t_1750))) + gP1ms_21((dix(13, x_1740, 0, 0, 0) + (x_1748 % t_1750))))))) + gout_1794((((gP1ms_25((dix(13, x_1739, 0, 0, 0) + (x_1748 // t_1750))) + gP1ms_25((dix(13, x_1740, 0, 0, 0) + (x_1748 % t_1750)))) / (gP1ms_21((dix(13, x_1739, 0, 0, 0) + (x_1748 // t_1750))) + gP1ms_21((dix(13, x_1740, 0, 0, 0) + (x_1748 % t_1750))))) + real(16)))) == 0) and (gep_1799(4e-18, (real(1) / (gP1ms_21((dix(13, x_1739, 0, 0, 0) + (x_1748 // t_1750))) + gP1ms_21((dix(13, x_1740, 0, 0, 0) + (x_1748 % t_1750)))))) <= 1e-5)) else 0)
  return (t_1755(x_1748) * ((((gfx_1918(x_1909) - gfx_1918(x_1916)) * t_1809) / gChsc_1811(2)) if ((x_1909 < 9223372036854775808) and (x_1916 < 9223372036854775808)) else sum((t_1807(x_1919) * gkR_1927(2, gqr_1752((real(1) / (gP1ms_21((dix(13, x_1739, 0, 0, 0) + (x_1748 // t_1750))) + gP1ms_21((dix(13, x_1740, 0, 0, 0) + (x_1748 % t_1750)))))), gqr_1752((real(1) / (gP1ms_21((dix(13, x_1741, 0, 0, 0) + (x_1919 // t_1806))) + gP1ms_21((dix(13, x_1742, 0, 0, 0) + (x_1919 % t_1806)))))), ((real(1) / (gP1ms_21((dix(13, x_1739, 0, 0, 0) + (x_1748 // t_1750))) + gP1ms_21((dix(13, x_1740, 0, 0, 0) + (x_1748 % t_1750))))) + (real(1) / (gP1ms_21((dix(13, x_1741, 0, 0, 0) + (x_1919 // t_1806))) + gP1ms_21((dix(13, x_1742, 0, 0, 0) + (x_1919 % t_1806)))))), (((((gP1ms_25((dix(13, x_1739, 0, 0, 0) + (x_1748 // t_1750))) + gP1ms_25((dix(13, x_1740, 0, 0, 0) + (x_1748 % t_1750)))) / (gP1ms_21((dix(13, x_1739, 0, 0, 0) + (x_1748 // t_1750))) + gP1ms_21((dix(13, x_1740, 0, 0, 0) + (x_1748 % t_1750))))) + real(16)) - (((gP1ms_25((dix(13, x_1741, 0, 0, 0) + (x_1919 // t_1806))) + gP1ms_25((dix(13, x_1742, 0, 0, 0) + (x_1919 % t_1806)))) / (gP1ms_21((dix(13, x_1741, 0, 0, 0) + (x_1919 // t_1806))) + gP1ms_21((dix(13, x_1742, 0, 0, 0) + (x_1919 % t_1806))))) + real(16))) ** 2))) for x_1919 in range(t_1802))))
 return (gkC_1744(2) * sum(f_1928(x_1748) for x_1748 in range(t_1747)))
def gkK_1952(x_1951: Nat) -> Real:
 return (real(16) if ((x_1951 % 2) == 0) else real(2200))
def gkB_1957(x_1956: Nat) -> Real:
 return (real(1) if ((x_1956 % 2) == 0) else (real(4) if (x_1956 == 1) else real(5000)))
def gDatwe_1958(x_1932: Nat, x_1933: Nat, x_1934: Nat, x_1935: Nat) -> Real:
 def t_1938f() -> Nat:
  t_1936 = dix(13, x_1932, 0, 0, 1)
  t_1937 = dix(13, x_1933, 0, 0, 1)
  return (t_1936 * t_1937)
 t_1938 = t_1938f()
 t_1941 = dix(13, x_1933, 0, 0, 1)
 @table(t_1938)
 def t_1942(x_1940: Nat) -> Real:
  return (gms1_10(((gRawxx_84(x_1932, (x_1940 // t_1941)) * gP1ms_19((dix(13, x_1932, 0, 0, 0) + (x_1940 // t_1941)))) * (gRawxx_84(x_1933, (x_1940 % t_1941)) * gP1ms_19((dix(13, x_1933, 0, 0, 0) + (x_1940 % t_1941))))), (gP1ms_21((dix(13, x_1932, 0, 0, 0) + (x_1940 // t_1941))) + gP1ms_21((dix(13, x_1933, 0, 0, 0) + (x_1940 % t_1941)))), gsq1_23((gP1ms_25((dix(13, x_1932, 0, 0, 0) + (x_1940 // t_1941))) + gP1ms_25((dix(13, x_1933, 0, 0, 0) + (x_1940 % t_1941)))))) / (gqr_1752((real(1) / (gP1ms_21((dix(13, x_1932, 0, 0, 0) + (x_1940 // t_1941))) + gP1ms_21((dix(13, x_1933, 0, 0, 0) + (x_1940 % t_1941)))))) ** gpw_1754(2)))
 def t_1950f() -> Real:
  def t_1945f() -> Nat:
   t_1943 = dix(13, x_1934, 0, 0, 1)
   t_1944 = dix(13, x_1935, 0, 0, 1)
   return (t_1943 * t_1944)
  t_1945 = t_1945f()
  t_1948 = dix(13, x_1935, 0, 0, 1)
  @table(t_1945)
  def t_1949(x_1947: Nat) -> Real:
   return (gms1_10(((gRawxx_84(x_1934, (x_1947 // t_1948)) * gP1ms_19((dix(13, x_1934, 0, 0, 0) + (x_1947 // t_1948)))) * (gRawxx_84(x_1935, (x_1947 % t_1948)) * gP1ms_19((dix(13, x_1935, 0, 0, 0) + (x_1947 % t_1948))))), (gP1ms_21((dix(13, x_1934, 0, 0, 0) + (x_1947 // t_1948))) + gP1ms_21((dix(13, x_1935, 0, 0, 0) + (x_1947 % t_1948)))), gsq1_23((gP1ms_25((dix(13, x_1934, 0, 0, 0) + (x_1947 // t_1948))) + gP1ms_25((dix(13, x_1935, 0, 0, 0) + (x_1947 % t_1948)))))) / (gqr_1752((real(1) / (gP1ms_21((dix(13, x_1934, 0, 0, 0) + (x_1947 // t_1948))) + gP1ms_21((dix(13, x_1935, 0, 0, 0) + (x_1947 % t_1948)))))) ** gpw_1754(2)))
  return (1e-30 + sum(abs(t_1949(x_1946)) for x_1946 in range(t_1945)))
 t_1950 = t_1950f()
 def t_1955f() -> Nat:
  t_1953 = dix(13, x_1934, 0, 0, 1)
  t_1954 = dix(13, x_1935, 0, 0, 1)
  return (t_1953 * t_1954)
 t_1955 = t_1955f()
 return (gkC_1744(2) * sum((abs(t_1942(x_1939)) * (t_1950 * ((gkK_1952(2) * gep_1799(4e-18, abs((real(1) / (gP1ms_21((dix(13, x_1932, 0, 0, 0) + (x_1939 // t_1941))) + gP1ms_21((dix(13, x_1933, 0, 0, 0) + (x_1939 % t_1941)))))))) + (((real(t_1955) * real(2)) * (7e-18 + (2e-18 * (gkB_1957(2) + (gkK_1952(2) * gep_1799(4e-18, abs((real(1) / (gP1ms_21((dix(13, x_1932, 0, 0, 0) + (x_1939 // t_1941))) + gP1ms_21((dix(13, x_1933, 0, 0, 0) + (x_1939 % t_1941)))))))))))) / gChsc_1811(2))))) for x_1939 in range(t_1938)))
def gDatwE_1959(x_1930: Nat, x_1931: Nat) -> Real:
 return ((real(2) * (gDatwe_1958(x_1930, x_1930, x_1931, x_1931) + (gDatwe_1958(x_1930, x_1931, x_1931, x_1930) if ((x_1930 // 3) == (x_1931 // 3)) else real(0)))) if (x_1930 < x_1931) else real(0))
@table(4, 4)
def gDatwE_1959T(i: Nat, j: Nat) -> Real:
 earlier = gDatwE_1959T(i - 1, j) if 0 < i else real(0)
 return gDatwE_1959(i, j)
def gDatwP_1960(x_1737: Nat, x_1738: Nat) -> Real:
 return ((((gDatwv_1929(x_1737, x_1737, x_1738, x_1738) - (gDatwv_1929(x_1737, x_1738, x_1738, x_1737) if ((x_1737 // 3) == (x_1738 // 3)) else real(0))) + (gDatwE_1959T(x_1737, x_1738) / real(2))) / gnij_1736(x_1737, x_1738)) if (x_1737 < x_1738) else real(0))
@table(4, 4)
def gDatwP_1960T(i: Nat, j: Nat) -> Real:
 earlier = gDatwP_1960T(i - 1, j) if 0 < i else real(0)
 return gDatwP_1960(i, j)
@table(4, 4, 4)
def gDatoy_1968(x_1961: Nat, x_1962: Nat, x_1963: Nat) -> Real:
 t_1964 = dix(13, x_1961, 0, 0, 1)
 t_1966 = dix(0, x_1962, x_1963, 0, 1)
 return sum(sum(gms1_10(((gRawxx_84(x_1961, x_1965) * gP1ms_19((dix(13, x_1961, 0, 0, 0) + x_1965))) * gP1ms_19((dix(0, x_1962, x_1963, 0, 0) + x_1967))), (gP1ms_21((dix(13, x_1961, 0, 0, 0) + x_1965)) + gP1ms_21((dix(0, x_1962, x_1963, 0, 0) + x_1967))), gsq1_23((gP1ms_25((dix(13, x_1961, 0, 0, 0) + x_1965)) + gP1ms_25((dix(0, x_1962, x_1963, 0, 0) + x_1967))))) for x_1967 in range(t_1966)) for x_1965 in range(t_1964))
@table(4, 4)
def gDatd_1969(x_1732: Nat, x_1733: Nat) -> Real:
 return ((gnij_1736(x_1732, x_1733) * gDatwP_1960T(x_1732, x_1733)) - (gDatoy_1968(x_1732, x_1732, x_1733) + gDatoy_1968(x_1733, x_1733, x_1732)))
def gRoAs_1970(x_1693: Nat, x_1694: Nat, x_1695: Nat, x_1696: Nat) -> Real:
 return (((((real(3) * dsc(5, gins_1700(x_1694, x_1695, x_1696), x_1693)) + dsc(5, gins3_1704(x_1693, x_1694, x_1695), x_1696)) - gDatE_1731) + (((real(3) * ((real(2) * (gDatd_1969(0, 3) - gDatwE_1959T(0, 3))) - gDatwP_1960T(0, 3))) - dsc(7, x_1694, x_1695)) if ((x_1693 == 0) and ((x_1696 == 0) and ((x_1694 != 0) and (x_1695 != 0)))) else real(0))) + (((-real(3)) * dsc(6, 0, 0)) if ((x_1693 == 3) and ((x_1694 == 0) and ((x_1695 == 3) and (x_1696 == 0)))) else real(0)))
@table(4, 4, 4, 4)
def gRoAs_1971(x_1689: Nat, x_1690: Nat, x_1691: Nat, x_1692: Nat) -> Real:
 return ((((((gRoAs_1970(x_1689, x_1690, x_1691, x_1692) + gRoAs_1970(x_1690, x_1689, x_1691, x_1692)) + gRoAs_1970(x_1689, x_1691, x_1690, x_1692)) + gRoAs_1970(x_1690, x_1691, x_1689, x_1692)) + gRoAs_1970(x_1691, x_1689, x_1690, x_1692)) + gRoAs_1970(x_1691, x_1690, x_1689, x_1692)) / real(6))
@table(4, 4, 4, 4)
def gRoL_1976(x_1972: Nat, x_1973: Nat, x_1974: Nat, x_1975: Nat) -> Real:
 return (real(1) + ((((((dlam(x_1972, x_1973, x_1974, x_1975) + dlam(x_1973, x_1972, x_1974, x_1975)) + dlam(x_1972, x_1974, x_1973, x_1975)) + dlam(x_1973, x_1974, x_1972, x_1975)) + dlam(x_1974, x_1972, x_1973, x_1975)) + dlam(x_1974, x_1973, x_1972, x_1975)) / real(6)))
def gRoG_1977(x_1684: Nat, x_1685: Nat, x_1686: Nat, x_1687: Nat, x_1688: Nat) -> Real:
 return (((gRoAs_1971(x_1684, x_1685, x_1686, x_1687) + ((((dsc(5, gins_1700(x_1685, x_1686, x_1687), 5) if (x_1684 == 3) else real(0)) + (dsc(5, gins_1700(x_1684, x_1686, x_1687), 5) if (x_1685 == 3) else real(0))) + (dsc(5, gins_1700(x_1684, x_1685, x_1687), 5) if (x_1686 == 3) else real(0))) * dsc(5, (8 + ((x_1688 // 4) % 4)), 3))) + ((dsc(5, gins3_1704(x_1684, x_1685, x_1686), 5) if (x_1687 == 3) else real(0)) * dsc(5, (12 + (x_1688 % 4)), 3))) / gRoL_1976(x_1684, x_1685, x_1686, x_1687))
def a_1978(x_1680: Nat, x_1681: Nat, x_1682: Nat, x_1683: Nat) -> Real:
 return gRoG_1977(x_1680, x_1681, x_1682, x_1683, 0)
def gcf_1995(x_1990: Nat, x_1991: Nat, x_1992: Nat, x_1993: Nat, x_1994: Nat) -> Nat:
 return (x_1990 if (x_1994 == 0) else (x_1991 if (x_1994 == 1) else (x_1992 if (x_1994 == 2) else x_1993)))
def gorb_1998(x_1996: Nat, x_1997: Nat) -> Nat:
 return (3 if (x_1996 == 3) else x_1997)
def gbnd0_2043(x_2030: Real, x_2031: Real, x_2032: Real, x_2033: Real, x_2034: Real, x_2035: Real, x_2036: Real, x_2037: Real, x_2038: Real, x_2039: Real, x_2040: Real, x_2041: Real, x_2042: Real) -> Real:
 return ((((((abs(x_2030) * sqrt(max(((x_2039 + (abs(x_2031) * x_2041)) + (abs(x_2032) * x_2038)), max(x_2040, (abs(x_2031) * x_2042))))) + (abs(x_2033) * sqrt(x_2038))) + (abs(x_2034) * sqrt(max((x_2039 + x_2041), max(x_2040, x_2042))))) + (abs(x_2035) * sqrt(sqrt((x_2038 * ((real(2) * x_2039) + (x_2040 / real(2)))))))) + (abs(x_2036) * sqrt(sqrt((x_2038 * ((real(2) * x_2041) + (x_2042 / real(2)))))))) + (abs(x_2037) * sqrt(sqrt(min(min((x_2038 * ((real(2) * x_2039) + (x_2040 / real(2)))), (x_2038 * ((real(2) * x_2041) + (x_2042 / real(2))))), ((x_2038 * ((real(2) * (x_2039 + x_2041)) + (max(x_2040, x_2042) / real(2)))) / real(2)))))))
# Left out here: 4 repetitive lines, which define gDatt_2048.

def gRokk_2056(x_2049: Nat, x_2050: Nat, x_2051: Nat, x_2052: Nat, x_2053: Nat, x_2054: Nat, x_2055: Nat) -> Real:
 return ((((dsc(5, gins3_1704(x_2049, x_2050, x_2051), 4) + (dsc(5, gins3_1704(x_2049, x_2050, x_2051), 5) * dsc(5, (12 + (x_2053 % 4)), 4))) if (x_2052 == 3) else real(0)) if (x_2054 == 3) else (((((dsc(5, gins_1700(x_2050, x_2051, x_2052), 4) + (dsc(5, gins_1700(x_2050, x_2051, x_2052), 5) * dsc(5, (8 + ((x_2053 // 4) % 4)), 4))) if (x_2049 == 3) else real(0)) + ((dsc(5, gins_1700(x_2049, x_2051, x_2052), 4) + (dsc(5, gins_1700(x_2049, x_2051, x_2052), 5) * dsc(5, (8 + ((x_2053 // 4) % 4)), 4))) if (x_2050 == 3) else real(0))) + ((dsc(5, gins_1700(x_2049, x_2050, x_2052), 4) + (dsc(5, gins_1700(x_2049, x_2050, x_2052), 5) * dsc(5, (8 + ((x_2053 // 4) % 4)), 4))) if (x_2051 == 3) else real(0))) / (real(2) if ((x_2055 != 3) and (gcf_1995(x_2049, x_2050, x_2051, x_2052, x_2055) == 3)) else real(1)))) / gRoL_1976(x_2049, x_2050, x_2051, x_2052))
gpi3_2196 = (pi ** 3)
def gms2_2197(x_2188: Real, x_2189: Real, x_2190: Real, x_2191: Real, x_2192: Real, x_2193: Real) -> Real:
 x_2194 = ((x_2189 * x_2191) - (x_2190 * x_2190))
 x_2195 = (x_2190 * x_2193)
 return (((x_2188 * gpi3_2196) * exp((((x_2192 * (((x_2191 * x_2192) - x_2195) - x_2195)) + ((x_2189 * x_2193) * x_2193)) / x_2194))) / (x_2194 * sqrt(x_2194)))
def gee_2205(x_2202: Real, x_2203: Real, x_2204: Real) -> Real:
 return (exp(x_2204) + ((x_2203 * x_2203) / exp(x_2202)))
@table(a_17)
def gP2ms_2206(x_2201: Nat) -> Real:
 return (dpp(x_2201, 0) * exp((-((((exp(dpp(x_2201, 1)) * dpp(x_2201, 4)) * dpp(x_2201, 4)) + (((real(2) * dpp(x_2201, 2)) * dpp(x_2201, 4)) * dpp(x_2201, 5))) + ((gee_2205(dpp(x_2201, 1), dpp(x_2201, 2), dpp(x_2201, 3)) * dpp(x_2201, 5)) * dpp(x_2201, 5))))))
@table(a_17)
def gP2ms_2208(x_2207: Nat) -> Real:
 return exp(dpp(x_2207, 1))
@table(a_17)
def gP2ms_2210(x_2209: Nat) -> Real:
 return gee_2205(dpp(x_2209, 1), dpp(x_2209, 2), dpp(x_2209, 3))
@table(a_17)
def gP2ms_2212(x_2211: Nat) -> Real:
 return dpp(x_2211, 2)
@table(a_17)
def gP2ms_2214(x_2213: Nat) -> Real:
 return ((exp(dpp(x_2213, 1)) * dpp(x_2213, 4)) + (dpp(x_2213, 2) * dpp(x_2213, 5)))
@table(a_17)
def gP2ms_2216(x_2215: Nat) -> Real:
 return ((dpp(x_2215, 2) * dpp(x_2215, 4)) + (gee_2205(dpp(x_2215, 1), dpp(x_2215, 2), dpp(x_2215, 3)) * dpp(x_2215, 5)))
def gDatsY_2226(x_2060: Nat, x_2061: Nat) -> Real:
 def f_2225() -> Real:
  t_2066 = dix(0, x_2060, x_2061, 0, 1)
  t_2068 = dix(13, x_2060, 0, 0, 1)
  t_2072 = (t_2068 if (x_2061 < x_2061) else 0)
  def t_2076(x_2064: Nat, x_2065: Nat) -> Nat:
   def t_2075f() -> Nat:
    def t_2070f() -> Nat:
     t_2067 = (t_2066 if (x_2064 == 0) else 0)
     t_2069 = (t_2068 if (x_2064 == 1) else 0)
     return (t_2067 + t_2069)
    t_2070 = t_2070f()
    def t_2074f() -> Nat:
     t_2071 = (t_2068 if (x_2064 == 2) else 0)
     t_2073 = (t_2072 if (x_2064 == 3) else 0)
     return (t_2071 + t_2073)
    t_2074 = t_2074f()
    return (t_2070 + t_2074)
   t_2075 = t_2075f()
   return t_2075
  def t_2090(x_2081: Nat, x_2082: Nat) -> Real:
   def t_2085f() -> Nat:
    t_2083 = (t_2066 if (x_2081 == 0) else 0)
    t_2084 = (t_2068 if (x_2081 == 1) else 0)
    return (t_2083 + t_2084)
   t_2085 = t_2085f()
… (the rest is unrolled code or a table)
@table(4, 4)
def gDatsY_2226T(i: Nat, j: Nat) -> Real:
 earlier = gDatsY_2226T(i - 1, j) if 0 < i else real(0)
 return gDatsY_2226(i, j)
def gDatsW_2307(x_2227: Nat, x_2228: Nat) -> Real:
 def f_2306() -> Real:
  def t_2231f() -> Nat:
   t_2229 = dix(13, x_2227, 0, 0, 1)
   t_2230 = dix(13, x_2228, 0, 0, 1)
   return (t_2229 * t_2230)
  t_2231 = t_2231f()
  def t_2237f() -> Nat:
   def t_2235f() -> Nat:
    t_2233 = dix(1, x_2227, x_2228, 1, 3)
    t_2234 = dix(2, x_2227, x_2228, 1, 3)
    return (t_2233 + t_2234)
   t_2235 = t_2235f()
   t_2236 = (t_2235 if ((x_2227 // 3) == (x_2228 // 3)) else 0)
   return (t_2235 + t_2236)
  t_2237 = t_2237f()
  t_2241 = dix(13, x_2228, 0, 0, 1)
  @table(t_2231, 6)
  def t_2242(x_2239: Nat, x_2240: Nat) -> Real:
   return (((gRawxx_84(x_2227, (x_2239 // t_2241)) * gP1ms_19((dix(13, x_2227, 0, 0, 0) + (x_2239 // t_2241)))) * (gRawxx_84(x_2228, (x_2239 % t_2241)) * gP1ms_19((dix(13, x_2228, 0, 0, 0) + (x_2239 % t_2241))))) if (x_2240 == 0) else (gP1ms_21((dix(13, x_2227, 0, 0, 0) + (x_22… (the rest is unrolled code or a table)
@table(4, 4)
def gDatsW_2307T(i: Nat, j: Nat) -> Real:
 earlier = gDatsW_2307T(i - 1, j) if 0 < i else real(0)
 return gDatsW_2307(i, j)
def n_2325(x_2312: Nat, x_2313: Nat) -> Nat:
 def t_2324f() -> Nat:
  def t_2318f() -> Nat:
   def f_2317() -> Nat:
    def t_2316f() -> Nat:
     t_2314 = dix(1, x_2312, x_2313, 1, 3)
     t_2315 = (t_2314 if ((x_2312 // 3) == (x_2313 // 3)) else 0)
     return (t_2314 + t_2315)
    t_2316 = t_2316f()
    return t_2316
   return (f_2317() if (x_2312 < x_2313) else 0)
  t_2318 = t_2318f()
  def t_2323f() -> Nat:
   def f_2322() -> Nat:
    def t_2321f() -> Nat:
     t_2319 = dix(1, x_2313, x_2312, 1, 3)
     t_2320 = (t_2319 if ((x_2313 // 3) == (x_2312 // 3)) else 0)
     return (t_2319 + t_2320)
    t_2321 = t_2321f()
    return t_2321
   return (f_2322() if (x_2313 < x_2312) else 0)
  t_2323 = t_2323f()
  return (t_2318 + t_2323)
 t_2324 = t_2324f()
 return t_2324
# Left out here: 108 repetitive lines, which define gP1ms_2346, gP1ms_2359, gP1ms_2372, gP1ms_2385, gP1ms_2398, gP1ms_2411.

@table(4, 4, 4)
def gDats1_2459(x_2308: Nat, x_2309: Nat, x_2310: Nat) -> Real:
 def f_2458() -> Real:
  def t_2327f() -> Nat:
   t_2311 = dix(4, x_2310, 0, 0, 1)
   t_2326 = n_2325(x_2308, x_2309)
   return (t_2311 * t_2326)
  t_2327 = t_2327f()
  t_2333 = n_2325(x_2308, x_2309)
  @table(t_2327, 6)
  def t_2412(x_2331: Nat, x_2332: Nat) -> Real:
   return ((gP1ms_19((dix(4, x_2310, 0, 0, 0) + (x_2331 // t_2333))) * gP1ms_2346(x_2308, x_2309, (x_2331 % t_2333))) if (x_2332 == 0) else ((gP1ms_21((dix(4, x_2310, 0, 0, 0) + (x_2331 // t_2333))) + gP1ms_2359(x_2308, x_2309, (x_2331 % t_2333))) if (x_2332 == 1) else (gP1ms_2372(x_2308, x_2309, (x_2331 % t_2333)) if (x_2332 == 2) else (gP1ms_2385(x_2308, x_2309, (x_2331 % t_2333)) if (x_2332 == 3) else ((gP1ms_25((dix(4, x_2310, 0, 0, 0) + (x_2331 // t_2333))) + gP1ms_2398(x_2308, x_2309, (x_2331 % t_2333))) if (x_2332 == 4) else gP1ms_2411(x_2308, x_2309, (x_2331 % t_2333)))))))
  @table(t_2327, 3)
  def t_2413(x_2329: Nat, x_2330: Nat) -> Real:
   return (gms1_10(t_2412(x_2329, 0), t_2412(x_2329, 1), gsq1_23(t_2412(x_2329, 4))) if (x_2330 == 0) else ((((t_2412(x_2329, 1) * t_2412(x_2329, 3)) - (t_2412(x_2329, 2) * t_2412(x_2329, 2))) / t_2412(x_2329, 1)) if (x_2330 == 1) else (t_2412(x_2329, 5) - ((t_2412(x_2329, 2) * t_2412(x_2329, 4)) / t_2412(x_2329, 1)))))
  @table(t_2327)
  def t_2416(x_2415: Nat) -> Real:
   return (gms1_10(t_2413(x_2415, 0), t_2413(x_2415, 1), gsq1_23(t_2413(x_2415, 2))) / (gqr_1752((real(1) / t_2413(x_2415, 1))) ** gpw_1754(0)))
  t_2421 = sum((gout_1794((real(1) / t_2413(x_2420, 1))) + gout_1794(((t_2413(x_2420, 2) / t_2413(x_2420, 1)) + real(16)))) for x_2420 in range(t_2327))
  t_2425 = (1e-30 + sum(abs(t_2416(x_2424)) for x_2424 in range(t_2327)))
  @table(t_2327)
  def t_2426(x_2423: Nat) -> Nat:
   return gfl_1785(((max((real(1) * t_2416(x_2423)), real(0)) / t_2425) * gChsc_1811(0)))
  @table(t_2327)
  def t_2429(x_2428: Nat) -> Nat:
   return gfl_1785(gqr_1752((real(1) / t_2413(x_2428, 1))))
  @table(t_2327)
  def t_2431(x_2430: Nat) -> Nat:
   return gfl_1785((real(1) / t_2413(x_2430, 1)))
  @table(t_2327)
  def t_2433(x_2432: Nat) -> Nat:
   return gfl_1785(((t_2413(x_2432, 2) / t_2413(x_2432, 1)) + real(16)))
  @table(t_2327)
  def t_2439(x_2438: Nat) -> Nat:
   return gfl_1785(((max(((-real(1)) * t_2416(x_2438)), real(0)) / t_2425) * gChsc_1811(0)))
  def f_2445(x_2414: Nat) -> Real:
   x_2417 = gfl_1785(gqr_1752((real(1) / t_2413(x_2414, 1))))
   x_2418 = gfl_1785((real(1) / t_2413(x_2414, 1)))
   x_2419 = gfl_1785(((t_2413(x_2414, 2) / t_2413(x_2414, 1)) + real(16)))
   def f_2435() -> Nat:
    def f_2434(x_2422: Nat) -> Nat:
     x_2427 = t_2426(x_2422)
     return (0 if (x_2427 == 0) else gkN_1900(0, x_2427, x_2417, t_2429(x_2422), (x_2418 + t_2431(x_2422)), x_2419, t_2433(x_2422)))
    return sum(f_2434(x_2422) for x_2422 in range(x_2414))
   x_2436 = (f_2435() if ((((t_2421 + gout_1794((real(1) / t_2413(x_2414, 1)))) + gout_1794(((t_2413(x_2414, 2) / t_2413(x_2414, 1)) + real(16)))) == 0) and (gep_1799(4e-18, (real(1) / t_2413(x_2414, 1))) <= 1e-5)) else 9223372036854775808)
   def f_2442() -> Nat:
    def f_2441(x_2437: Nat) -> Nat:
     x_2440 = t_2439(x_2437)
     return (0 if (x_2440 == 0) else gkN_1900(0, x_2440, x_2417, t_2429(x_2437), (x_2418 + t_2431(x_2437)), x_2419, t_2433(x_2437)))
    return sum(f_2441(x_2437) for x_2437 in range(x_2414))
   x_2443 = (f_2442() if ((((t_2421 + gout_1794((real(1) / t_2413(x_2414, 1)))) + gout_1794(((t_2413(x_2414, 2) / t_2413(x_2414, 1)) + real(16)))) == 0) and (gep_1799(4e-18, (real(1) / t_2413(x_2414, 1))) <= 1e-5)) else 0)
   return (t_2416(x_2414) * ((((gfx_1918(x_2436) - gfx_1918(x_2443)) * t_2425) / gChsc_1811(0)) if ((x_2436 < 9223372036854775808) and (x_2443 < 9223372036854775808)) else sum((t_2416(x_2444) * gkR_1927(0, gqr_1752((real(1) / t_2413(x_2414, 1))), gqr_1752((real(1) / t_2413(x_2444, 1))), ((real(1) / t_2413(x_2414, 1)) + (real(1) / t_2413(x_2444, 1))), ((((t_2413(x_2414, 2) / t_2413(x_2414, 1)) + real(16)) - ((t_2413(x_2444, 2) / t_2413(x_2444, 1)) + real(16))) ** 2))) for x_2444 in range(x_2414))))
  def t_2449f() -> Nat:
   t_2447 = dix(13, x_2310, 0, 0, 1)
   t_2448 = dix(4, x_2310, 0, 0, 1)
   return (t_2447 + t_2448)
  t_2449 = t_2449f()
  t_2451 = dix(13, x_2310, 0, 0, 1)
  @table(t_2333, 6)
  def t_2456(x_2454: Nat, x_2455: Nat) -> Real:
   return (gP1ms_2346(x_2308, x_2309, x_2454) if (x_2455 == 0) else (gP1ms_2359(x_2308, x_2309, x_2454) if (x_2455 == 1) else (gP1ms_2372(x_2308, x_2309, x_2454) if (x_2455 == 2) else (gP1ms_2385(x_2308, x_2309, x_2454) if (x_2455 == 3) else (gP1ms_2398(x_2308, x_2309, x_2454) if (x_2455 == 4) else gP1ms_2411(x_2308, x_2309, x_2454))))))
  return (sqrt((sum(gms1_10((t_2413(x_2328, 0) * t_2413(x_2328, 0)), (t_2413(x_2328, 1) + t_2413(x_2328, 1)), gsq1_23((t_2413(x_2328, 2) + t_2413(x_2328, 2)))) for x_2328 in range(t_2327)) + (real(2) * ((gkC_1744(0) * sum(f_2445(x_2414) for x_2414 in range(t_2327))) + (gkC_1744(0) * sum((abs(t_2416(x_2446)) * (t_2425 * ((gkK_1952(0) * gep_1799(4e-18, abs((real(1) / t_2413(x_2446, 1))))) + (((real(t_2327) * real(2)) * (7e-18 + (2e-18 * (gkB_1957(0) + (gkK_1952(0) * gep_1799(4e-18, abs((real(1) / t_2413(x_2446, 1))))))))) / gChsc_1811(0))))) for x_2446 in range(t_2327))))))) + (sqrt(sum((gms1_10 … (2479 more characters)
 return (f_2458() if ((x_2308 // 3) == (x_2310 // 3)) else real(0))
def gP2ofc_2473(x_2467: Real, x_2468: Real, x_2469: Real, x_2470: Real, x_2471: Real, x_2472: Real) -> Real:
 return (x_2467 / gms2_2197(real(1), x_2468, x_2469, x_2470, ((x_2468 * x_2471) + (x_2469 * x_2472)), ((x_2469 * x_2471) + (x_2470 * x_2472))))
def gP2hdd_2479(x_2474: Real, x_2475: Real, x_2476: Real, x_2477: Real, x_2478: Real) -> Real:
 return (((real(1) + ((real(2) * abs(x_2474)) * x_2476)) + ((real(2) * abs(x_2475)) * x_2478)) + (((real(4) * abs(x_2474)) * abs(x_2475)) * ((x_2476 * x_2478) - (x_2477 * x_2477))))
def gmu2_2485(x_2480: Real, x_2481: Real, x_2482: Real, x_2483: Real, x_2484: Real) -> Real:
 return (((x_2482 * x_2483) - (x_2481 * x_2484)) / ((x_2480 * x_2482) - (x_2481 * x_2481)))
def gDatsH_2489(x_2460: Nat, x_2461: Nat) -> Real:
 t_2463 = dix(1, x_2460, x_2461, 1, 3)
 def f_2488(x_2462: Nat) -> Real:
  @table(t_2463, 6)
  def t_2486(x_2465: Nat, x_2466: Nat) -> Real:
   return (gP2ofc_2473(gms2_2197(gP2ms_2206((dix(1, x_2460, x_2461, 1, 2) + x_2465)), gP2ms_2208((dix(1, x_2460, x_2461, 1, 2) + x_2465)), gP2ms_2212((dix(1, x_2460, x_2461, 1, 2) + x_2465)), gP2ms_2210((dix(1, x_2460, x_2461, 1, 2) + x_2465)), gP2ms_2214((dix(1, x_2460, x_2461, 1, 2) + x_2465)), gP2ms_2216((dix(1, x_2460, x_2461, 1, 2) + x_2465))), ((gP2ms_2208((dix(1, x_2460, x_2461, 1, 2) + x_2465)) + ((real(2) * abs(((dmm(dsn(2, x_2460, x_2461), 1, x_2462) / real(2)) * (real(1) if ((x_2460 // 3) == (x_2461 // 3)) else dsc(2, x_2460, x_2461))))) * ((gP2ms_2208((dix(1, x_2460, x_2461, 1, 2)  … (7650 more characters)
  return (abs(dmm(dsn(2, x_2460, x_2461), 0, x_2462)) * (sum((((gms2_2197((t_2486(x_2464, 0) * t_2486(x_2464, 0)), (t_2486(x_2464, 1) + t_2486(x_2464, 1)), (t_2486(x_2464, 2) + t_2486(x_2464, 2)), (t_2486(x_2464, 3) + t_2486(x_2464, 3)), (t_2486(x_2464, 4) + t_2486(x_2464, 4)), (t_2486(x_2464, 5) + t_2486(x_2464, 5))) - gms2_2197((t_2486(x_2464, 0) * t_2486(x_2464, 0)), (t_2486(x_2464, 1) + t_2486(x_2464, 3)), (t_2486(x_2464, 2) + t_2486(x_2464, 2)), (t_2486(x_2464, 3) + t_2486(x_2464, 1)), (t_2486(x_2464, 4) + t_2486(x_2464, 5)), (t_2486(x_2464, 5) + t_2486(x_2464, 4)))) if ((x_2460 // 3) == (x_2461 // 3)) else gms2_2197((t_2486(x_2464, 0) * t_2486(x_2464, 0)), (t_2486(x_2464, 1) + t_2486(x_2464, 1)), (t_2486(x_2464, 2) + t_2486(x_2464, 2)), (t_2486(x_2464, 3) + t_2486(x_2464, 3)), (t_2486(x_2464, 4) + t_2486(x_2464, 4)), (t_2486(x_2464, 5) + t_2486(x_2464, 5)))) + (real(2) * sum(((gms2_2197((t_2486(x_2464, 0) * t_2486(x_2487, 0)), (t_2486(x_2464, 1) + t_2486(x_2487, 1)), (t_2486(x_2464, 2) + t_2486(x_2487, 2)), (t_2486(x_2464, 3) + t_2486(x_2487, 3)), (t_2486(x_2464, 4) + t_2486(x_2487, 4)), (t_2486(x_2464, 5) + t_2486(x_2487, 5))) - gms2_2197((t_2486(x_2464, 0) * t_2486(x_2487, 0)), (t_2486(x_2464, 1) + t_2486(x_2487, 3)), (t_2486(x_2464, 2) + t_2486(x_2487, 2)), (t_2486(x_2464, 3) + t_2486(x_2487, 1)), (t_2486(x_2464, 4) + t_2486(x_2487, 5)), (t_2486(x_2464, 5) + t_2486(x_2487, 4)))) if ((x_2460 // 3) == (x_2461 // 3)) else gms2_2197((t_2486(x_2464, 0) * t_2486(x_2487, 0)), (t_2486(x_2464, 1) + t_2486(x_2487, 1)), (t_2486(x_2464, 2) + t_2486(x_2487, 2)), (t_2486(x_2464, 3) + t_2486(x_2487, 3)), (t_2486(x_2464, 4) + t_2486(x_2487, 4)), (t_2486(x_2464, 5) + t_2486(x_2487, 5)))) for x_2487 in range(x_2464)))) for x_2464 in range(t_2463)) / gnij_1736(x_2460, x_2461)))
 return sqrt(sum(f_2488(x_2462) for x_2462 in range(dsn(4, 0, dsn(2, x_2460, x_2461)))))
@table(4, 4)
def gDatsH_2489T(i: Nat, j: Nat) -> Real:
 earlier = gDatsH_2489T(i - 1, j) if 0 < i else real(0)
 return gDatsH_2489(i, j)
@table(4)
def gDatrH_2569(x_2530: Nat) -> Real:
 def t_2545f() -> Nat:
  def t_2533f() -> Nat:
   t_2532 = dix(13, x_2530, 0, 0, 1)
   return (t_2532 + t_2532)
  t_2533 = t_2533f()
  def t_2544f() -> Nat:
   def t_2536f() -> Nat:
    t_2534 = dix(2, x_2530, 0, 0, 1)
    t_2535 = dix(3, x_2530, 0, 0, 1)
    return (t_2534 + t_2535)
   t_2536 = t_2536f()
   def t_2543f() -> Nat:
    t_2537 = dix(13, x_2530, 0, 0, 1)
    def t_2542f() -> Nat:
     def t_2540f() -> Nat:
      t_2538 = dix(0, x_2530, ((x_2530 + 1) % 4), 0, 1)
      t_2539 = dix(0, x_2530, ((x_2530 + 2) % 4), 0, 1)
      return (t_2538 + t_2539)
     t_2540 = t_2540f()
     t_2541 = dix(0, x_2530, ((x_2530 + 3) % 4), 0, 1)
     return (t_2540 + t_2541)
    t_2542 = t_2542f()
    return (t_2537 + t_2542)
   t_2543 = t_2543f()
   return (t_2536 + t_2543)
  t_2544 = t_2544f()
  return (t_2533 + t_2544)
 t_2545 = t_2545f()
 def t_2552f() -> Nat:
  t_2551 = dix(13, x_2530, 0, 0, 1)
  return (t_2551 + t_2551)
 t_2552 = t_2552f()
 t_2553 = dix(13, x_2530, 0, 0, 1)
 @table(t_2553, 5)
 def t_2556(x_2554: Nat, x_2555: Nat) -> Real:
  return ((gRawxx_84(x_2530, x_2554) * gP1ms_19((dix(13, x_2530, 0, 0, 0) + x_2554))) if (x_2555 == 0) else (gP1ms_21((dix(13, x_2530, 0, 0, 0) + x_2554)) if (x_2555 == 1) else (real(0) if (x_2555 == 2) else (real(0) if (x_2555 == 3) else gP1ms_25((dix(13, x_2530, 0, 0, 0) + x_2554))))))
 def t_2559f() -> Nat:
  t_2557 = dix(2, x_2530, 0, 0, 1)
  t_2558 = dix(3, x_2530, 0, 0, 1)
  return (t_2557 + t_2558)
 t_2559 = t_2559f()
 t_2560 = dix(2, x_2530, 0, 0, 1)
 def t_2563f() -> Nat:
  t_2561 = dix(0, x_2530, ((x_2530 + 1) % 4), 0, 1)
  t_2562 = dix(0, x_2530, ((x_2530 + 2) % 4), 0, 1)
  return (t_2561 + t_2562)
 t_2563 = t_2563f()
 t_2564 = dix(0, x_2530, ((x_2530 + 1) % 4), 0, 1)
 @table(t_2545, 5)
 def t_2565(x_2549: Nat, x_2550: Nat) -> Real:
  return (((((real(1) / exp(dsc(0, x_2530, x_2530))) * (gRawxx_84(x_2530, x_2549) * gP1ms_19((dix(13, x_2530, 0, 0, 0) + x_2549)))) if (x_2549 < t_2553) else ((-(real(1) / exp(dsc(0, x_2530, x_2530)))) * (gms1_10(t_2556((x_2549 - t_2553), 0), t_2556((x_2549 - t_2553), 1), gsq3_311(t_2556((x_2549 - t_2553), 2), t_2556((x_2549 - t_2553), 3), t_2556((x_2549 - t_2553), 4))) / gms1_10(real(1), (t_2556((x_2549 - t_2553), 1) / (real(1) + ((real(2) * abs(exp(dsc(0, x_2530, x_2530)))) * t_2556((x_2549 - t_2553), 1)))), gsq3_311((t_2556((x_2549 - t_2553), 2) / (real(1) + ((real(2) * abs(exp(dsc(0, x_253 … (3618 more characters)
 def f_2568(x_2531: Nat) -> Real:
  @table(t_2545, 5)
  def t_2566(x_2547: Nat, x_2548: Nat) -> Real:
   return ((gms1_10(t_2565(x_2547, 0), t_2565(x_2547, 1), gsq3_311(t_2565(x_2547, 2), t_2565(x_2547, 3), t_2565(x_2547, 4))) / gms1_10(real(1), (t_2565(x_2547, 1) / (real(1) + ((real(2) * abs((dmm(dsn(0, x_2530, x_2530), 1, x_2531) / real(2)))) * t_2565(x_2547, 1)))), gsq3_311((t_2565(x_2547, 2) / (real(1) + ((real(2) * abs((dmm(dsn(0, x_2530, x_2530), 1, x_2531) / real(2)))) * t_2565(x_2547, 1)))), (t_2565(x_2547, 3) / (real(1) + ((real(2) * abs((dmm(dsn(0, x_2530, x_2530), 1, x_2531) / real(2)))) * t_2565(x_2547, 1)))), (t_2565(x_2547, 4) / (real(1) + ((real(2) * abs((dmm(dsn(0, x_2530, x_2530), 1, x_2531) / real(2)))) * t_2565(x_2547, 1))))))) if (x_2548 == 0) else ((t_2565(x_2547, 1) / (real(1) + ((real(2) * abs((dmm(dsn(0, x_2530, x_2530), 1, x_2531) / real(2)))) * t_2565(x_2547, 1)))) if (x_2548 == 1) else ((t_2565(x_2547, 2) / (real(1) + ((real(2) * abs((dmm(dsn(0, x_2530, x_2530), 1, x_2531) / real(2)))) * t_2565(x_2547, 1)))) if (x_2548 == 2) else ((t_2565(x_2547, 3) / (real(1) + ((real(2) * abs((dmm(dsn(0, x_2530, x_2530), 1, x_2531) / real(2)))) * t_2565(x_2547, 1)))) if (x_2548 == 3) else (t_2565(x_2547, 4) / (real(1) + ((real(2) * abs((dmm(dsn(0, x_2530, x_2530), 1, x_2531) / real(2)))) * t_2565(x_2547, 1))))))))
  return (abs(dmm(dsn(0, x_2530, x_2530), 0, x_2531)) * sum((gms1_10((t_2566(x_2546, 0) * t_2566(x_2546, 0)), (t_2566(x_2546, 1) + t_2566(x_2546, 1)), gsq3_311((t_2566(x_2546, 2) + t_2566(x_2546, 2)), (t_2566(x_2546, 3) + t_2566(x_2546, 3)), (t_2566(x_2546, 4) + t_2566(x_2546, 4)))) + (real(2) * sum(gms1_10((t_2566(x_2546, 0) * t_2566(x_2567, 0)), (t_2566(x_2546, 1) + t_2566(x_2567, 1)), gsq3_311((t_2566(x_2546, 2) + t_2566(x_2567, 2)), (t_2566(x_2546, 3) + t_2566(x_2567, 3)), (t_2566(x_2546, 4) + t_2566(x_2567, 4)))) for x_2567 in range(x_2546)))) for x_2546 in range(t_2545)))
 return sqrt(sum(f_2568(x_2531) for x_2531 in range(dsn(4, 0, dsn(0, x_2530, x_2530)))))
# Left out here: 11 repetitive lines, which define gDatrT_2581.

@table(4)
def gDatrN_2598(x_2582: Nat) -> Real:
 t_2583 = dix(13, x_2582, 0, 0, 1)
 t_2587 = dix(2, x_2582, 0, 0, 1)
 t_2594 = dix(3, x_2582, 0, 0, 1)
 return ((real(14) * sqrt(((sum(sum((gms1_10(((gRawxx_84(x_2582, x_2584) * gP1ms_19((dix(13, x_2582, 0, 0, 0) + x_2584))) * (gRawxx_84(x_2582, x_2585) * gP1ms_19((dix(13, x_2582, 0, 0, 0) + x_2585)))), (gP1ms_21((dix(13, x_2582, 0, 0, 0) + x_2584)) + gP1ms_21((dix(13, x_2582, 0, 0, 0) + x_2585))), gsq1_23((gP1ms_25((dix(13, x_2582, 0, 0, 0) + x_2584)) + gP1ms_25((dix(13, x_2582, 0, 0, 0) + x_2585))))) * gfc_467(gsq1_23((((gP1ms_25((dix(13, x_2582, 0, 0, 0) + x_2584)) + gP1ms_25((dix(13, x_2582, 0, 0, 0) + x_2585))) / (gP1ms_21((dix(13, x_2582, 0, 0, 0) + x_2584)) + gP1ms_21((dix(13, x_2582, 0, … (4541 more characters)
# Left out here: 133 repetitive lines, which define n_2616, gP2ms_2633, gP2ms_2646, gP2ms_2659, gP2ms_2672, gP2ms_2685, gP2ms_2698.

def gDatnu_2702(x_2601: Nat, x_2602: Nat) -> Real:
 def f_2701() -> Real:
  t_2617 = n_2616(x_2601, x_2602)
  @table(t_2617, 6)
  def t_2699(x_2619: Nat, x_2620: Nat) -> Real:
   return (gP2ms_2633(x_2601, x_2602, x_2619) if (x_2620 == 0) else (gP2ms_2646(x_2601, x_2602, x_2619) if (x_2620 == 1) else (gP2ms_2659(x_2601, x_2602, x_2619) if (x_2620 == 2) else (gP2ms_2672(x_2601, x_2602, x_2619) if (x_2620 == 3) else (gP2ms_2685(x_2601, x_2602, x_2619) if (x_2620 == 4) else gP2ms_2698(x_2601, x_2602, x_2619))))))
  return sqrt(sum((gms2_2197((t_2699(x_2618, 0) * t_2699(x_2618, 0)), (t_2699(x_2618, 1) + t_2699(x_2618, 1)), (t_2699(x_2618, 2) + t_2699(x_2618, 2)), (t_2699(x_2618, 3) + t_2699(x_2618, 3)), (t_2699(x_2618, 4) + t_2699(x_2618, 4)), (t_2699(x_2618, 5) + t_2699(x_2618, 5))) + (real(2) * sum(gms2_2197((t_2699(x_2618, 0) * t_2699(x_2700, 0)), (t_2699(x_2618, 1) + t_2699(x_2700, 1)), (t_2699(x_2618, 2) + t_2699(x_2700, 2)), (t_2699(x_2618, 3) + t_2699(x_2700, 3)), (t_2699(x_2618, 4) + t_2699(x_2700, 4)), (t_2699(x_2618, 5) + t_2699(x_2700, 5))) for x_2700 in range(x_2618)))) for x_2618 in range(t_2617)))
 return (real(0) if (((x_2601 // 3) == (x_2602 // 3)) and (x_2602 < x_2601)) else f_2701())
@table(4, 4)
def gDatnu_2702T(i: Nat, j: Nat) -> Real:
 earlier = gDatnu_2702T(i - 1, j) if 0 < i else real(0)
 return gDatnu_2702(i, j)
def gfi_2705(x_2703: Nat, x_2704: Nat) -> Nat:
 return (x_2704 if (((x_2703 // 3) == (x_2704 // 3)) and (x_2704 < x_2703)) else x_2703)
def gfj_2708(x_2706: Nat, x_2707: Nat) -> Nat:
 return (x_2706 if (((x_2706 // 3) == (x_2707 // 3)) and (x_2707 < x_2706)) else x_2707)
def gDatnu_2709(x_2599: Nat, x_2600: Nat) -> Real:
 return gDatnu_2702T(gfi_2705(x_2599, x_2600), gfj_2708(x_2599, x_2600))
# Left out here: 61 repetitive lines, which define gDatfn_2771.

@table(4, 4, 4)
def gDatfn_2771T(i: Nat, j: Nat, k: Nat) -> Real:
 earlier = gDatfn_2771T(i - 1, j, k) if 0 < i else real(0)
 return gDatfn_2771(i, j, k)
def gDatfn_2772(x_2713: Nat, x_2714: Nat, x_2715: Nat) -> Real:
 return gDatfn_2771T(gfi_2705(x_2713, x_2714), gfj_2708(x_2713, x_2714), x_2715)
@table(4, 4)
def gDatd0_2774(x_2710: Nat, x_2711: Nat) -> Real:
 return sqrt((sum((gDatfn_2772(x_2710, x_2711, x_2712) ** 2) for x_2712 in range(4)) + sum((gDatfn_2772(x_2711, x_2710, x_2773) ** 2) for x_2773 in range(4))))
def gok_2812(x_2810: Nat, x_2811: Nat) -> Nat:
 return (0 if ((x_2810 != 0) and (x_2811 != 0)) else (1 if ((x_2810 != 1) and (x_2811 != 1)) else 2))
def gol_2815(x_2813: Nat, x_2814: Nat) -> Nat:
 return (3 if ((x_2813 != 3) and (x_2814 != 3)) else (2 if ((x_2813 != 2) and (x_2814 != 2)) else 1))
@table(4, 4)
def gDate_2816(x_2808: Nat, x_2809: Nat) -> Real:
 return ((((((gDat949_1730(x_2808) + gDat949_1730(x_2809)) + gDatoy_1968(gok_2812(x_2808, x_2809), gok_2812(x_2808, x_2809), x_2808)) + gDatoy_1968(gok_2812(x_2808, x_2809), gok_2812(x_2808, x_2809), x_2809)) + gDatoy_1968(gol_2815(x_2808, x_2809), gol_2815(x_2808, x_2809), x_2808)) + gDatoy_1968(gol_2815(x_2808, x_2809), gol_2815(x_2808, x_2809), x_2809)) - gDatd_1969(gok_2812(x_2808, x_2809), gol_2815(x_2808, x_2809)))
def gDatpH_2831(x_2775: Nat, x_2776: Nat) -> Real:
 def f_2830() -> Real:
  def t_2795f() -> Nat:
   def t_2781f() -> Nat:
    def t_2779f() -> Nat:
     t_2778 = dix(0, x_2775, x_2776, 0, 3)
     return (t_2778 + t_2778)
    t_2779 = t_2779f()
    t_2780 = dix(1, x_2775, x_2776, 0, 3)
    return (t_2779 + t_2780)
   t_2781 = t_2781f()
   def t_2794f() -> Nat:
    def t_2786f() -> Nat:
     t_2782 = dix(5, x_2775, x_2776, 0, 3)
     def t_2785f() -> Nat:
      t_2783 = dix(3, x_2775, x_2776, 0, 3)
      t_2784 = dix(4, x_2775, x_2776, 0, 3)
      return (t_2783 + t_2784)
     t_2785 = t_2785f()
     return (t_2782 + t_2785)
    t_2786 = t_2786f()
    def t_2793f() -> Nat:
     def f_2792() -> Nat:
      def t_2791f() -> Nat:
       t_2787 = dix(5, x_2776, x_2775, 0, 3)
       def t_2790f() -> Nat:
        t_2788 = dix(3, x_2776, x_2775, 0, 3)
        t_2789 = dix(4, x_2776, x_2775, 0, 3)… (the rest is unrolled code or a table)
@table(4, 4)
def gDatpH_2831T(i: Nat, j: Nat) -> Real:
 earlier = gDatpH_2831T(i - 1, j) if 0 < i else real(0)
 return gDatpH_2831(i, j)
def gDateM_2920(x_2834: Nat, x_2835: Nat) -> Real:
 def f_2919() -> Real:
  def t_2837f() -> Nat:
   t_2836 = n_2616(x_2834, x_2835)
   return (t_2836 * t_2836)
  t_2837 = t_2837f()
  t_2844 = n_2616(x_2834, x_2835)
  @table(t_2837, 6)
  def t_2845(x_2842: Nat, x_2843: Nat) -> Real:
   return ((gP2ms_2633(x_2834, x_2835, (x_2842 // t_2844)) * gP2ms_2633(x_2834, x_2835, (x_2842 % t_2844))) if (x_2843 == 0) else ((gP2ms_2672(x_2834, x_2835, (x_2842 // t_2844)) + gP2ms_2672(x_2834, x_2835, (x_2842 % t_2844))) if (x_2843 == 1) else ((gP2ms_2659(x_2834, x_2835, (x_2842 // t_2844)) + gP2ms_2659(x_2834, x_2835, (x_2842 % t_2844))) if (x_2843 == 2) else ((gP2ms_2646(x_2834, x_2835, (x_2842 // t_2844)) + gP2ms_2646(x_2834, x_2835, (x_2842 % t_2844))) if (x_2843 == 3) else ((gP2ms_2698(x_2834, x_2835, (x_2842 // t_2844)) + gP2ms_2698(x_2834, x_2835, (x_2842 % t_2844))) if (x_2843 == 4) else (gP2ms_2685(x_2834, x_2835, (x_2842 // t_2844)) + gP2ms_2685(x_2834, x_2835, (x_2842 % t_2844))))))))
  @table(t_2837, 3)
  def t_2846(x_2840: Nat, x_2841: Nat) -> Real:
   return (gms1_10(t_2845(x_2840, 0), t_2845(x_2840, 1), gsq1_23(t_2845(x_2840, 4))) if (x_2841 == 0) else ((((t_2845(x_2840, 1) * t_2845(x_2840, 3)) - (t_2845(x_2840, 2) * t_2845(x_2840, 2))) / t_2845(x_2840, 1)) if (x_2841 == 1) else (t_2845(x_2840, 5) - ((t_2845(x_2840, 2) * t_2845(x_2840, 4)) / t_2845(x_2840, 1)))))
  @table(t_2837)
  def t_2847(x_2839: Nat) -> Real:
   return (gms1_10(t_2846(x_2839, 0), t_2846(x_2839, 1), gsq1_23(t_2846(x_2839, 2))) / (gqr_1752((real(1) / t_2846(x_2839, 1))) ** gpw_1754(0)))
  def t_2863f() -> Nat:
   def t_2854f() -> Nat:
    t_2851 = dix(8, x_2834, x_2835, 0, 1)
    def t_2853f() -> Nat:
     t_2852 = dix(8, x_2834, x_2835, 2, 1)
     return (t_2851 + t_2852)
    t_2853 = t_2853f()
    return (t_2851 * t_2853)
   t_2854 = t_2854f()
   def t_2860f() -> Nat:
    t_2858 = dix(8, x_2834, x_2835, 0, 1)
    t_2859 = dix(8, x_2834, x_2835, 2, 1)
    return (t_2858 + t_2859)
   t_2860 = t_2860f()
   t_2861 = dix(8, x_2834, x_2835, 0, 1)
   @table(t_2854, 3)
   def t_2862(x_2856: Nat, x_2857: Nat) -> Real:
    return ((gP1ms_19((dix(8, x_2834, x_2835, 0, 0) + (x_2856 // t_2860))) * (gP1ms_19((dix(8, x_2834, x_2835, 0, 0) + (x_2856 % t_2860))) if ((x_2856 % t_2860) < t_2861) else (real(2) * gP1ms_19((dix(8, x_2834, x_2835, 2, 0) + ((x_2856 % t_2860) - t_2861)))))) if (x_2857 == 0) else ((gP1ms_21((dix(8, x_2834, x_2835, 0, 0) + (x_2856 // t_2860))) + (gP1ms_21((dix(8, x_2834, x_2835, 0, 0) + (x_2856 % t_2860))) if ((x_2856 % t_2860) < t_2861) else gP1ms_21((dix(8, x_2834, x_2835, 2, 0) + ((x_2856 % t_2860) - t_2861))))) if (x_2857 == 1) else (gP1ms_25((dix(8, x_2834, x_2835, 0, 0) + (x_2856 // t_2860))) + (gP1ms_25((dix(8, x_2834, x_2835, 0, 0) + (x_2856 % t_2860))) if ((x_2856 % t_2860) < t_2861) else gP1ms_25((dix(8, x_2834, x_2835, 2, 0) + ((x_2856 % t_2860) - t_2861)))))))
   return sum((gout_1794((real(1) / t_2862(x_2855, 1))) + gout_1794(((t_2862(x_2855, 2) / t_2862(x_2855, 1)) + real(16)))) for x_2855 in range(t_2854))
  t_2863 = t_2863f()
  def t_2867f() -> Nat:
   t_2864 = dix(8, x_2834, x_2835, 0, 1)
   def t_2866f() -> Nat:
    t_2865 = dix(8, x_2834, x_2835, 2, 1)
    return (t_2864 + t_2865)
   t_2866 = t_2866f()
   return (t_2864 * t_2866)
  t_2867 = t_2867f()
  def t_2875f() -> Nat:
   t_2873 = dix(8, x_2834, x_2835, 0, 1)
   t_2874 = dix(8, x_2834, x_2835, 2, 1)
   return (t_2873 + t_2874)
  t_2875 = t_2875f()
  t_2876 = dix(8, x_2834, x_2835, 0, 1)
  @table(t_2867, 3)
  def t_2877(x_2871: Nat, x_2872: Nat) -> Real:
   return ((gP1ms_19((dix(8, x_2834, x_2835, 0, 0) + (x_2871 // t_2875))) * (gP1ms_19((dix(8, x_2834, x_2835, 0, 0) + (x_2871 % t_2875))) if ((x_2871 % t_2875) < t_2876) else (real(2) * gP1ms_19((dix(8, x_2834, x_2835, 2, 0) + ((x_2871 % t_2875) - t_2876)))))) if (x_2872 == 0) else ((gP1ms_21((dix(8, x_2834, x_2835, 0, 0) + (x_2871 // t_2875))) + (gP1ms_21((dix(8, x_2834, x_2835, 0, 0) + (x_2871 % t_2875))) if ((x_2871 % t_2875) < t_2876) else gP1ms_21((dix(8, x_2834, x_2835, 2, 0) + ((x_2871 % t_2875) - t_2876))))) if (x_2872 == 1) else (gP1ms_25((dix(8, x_2834, x_2835, 0, 0) + (x_2871 // t_2875))) + (gP1ms_25((dix(8, x_2834, x_2835, 0, 0) + (x_2871 % t_2875))) if ((x_2871 % t_2875) < t_2876) else gP1ms_25((dix(8, x_2834, x_2835, 2, 0) + ((x_2871 % t_2875) - t_2876)))))))
  @table(t_2867)
  def t_2878(x_2870: Nat) -> Real:
   return (gms1_10(t_2877(x_2870, 0), t_2877(x_2870, 1), gsq1_23(t_2877(x_2870, 2))) / (gqr_1752((real(1) / t_2877(x_2870, 1))) ** gpw_1754(0)))
  t_2880 = (1e-30 + sum(abs(t_2878(x_2879)) for x_2879 in range(t_2867)))
  @table(t_2867)
  def t_2881(x_2869: Nat) -> Nat:
   return gfl_1785(((max((real(1) * t_2878(x_2869)), real(0)) / t_2880) * gChsc_1811(0)))
  @table(t_2867)
  def t_2884(x_2883: Nat) -> Nat:
   return gfl_1785(gqr_1752((real(1) / t_2877(x_2883, 1))))
  @table(t_2867)
  def t_2886(x_2885: Nat) -> Nat:
   return gfl_1785((real(1) / t_2877(x_2885, 1)))
  @table(t_2867)
  def t_2888(x_2887: Nat) -> Nat:
   return gfl_1785(((t_2877(x_2887, 2) / t_2877(x_2887, 1)) + real(16)))
  @table(t_2867)
  def t_2894(x_2893: Nat) -> Nat:
   return gfl_1785(((max(((-real(1)) * t_2878(x_2893)), real(0)) / t_2880) * gChsc_1811(0)))
  def f_2900(x_2838: Nat) -> Real:
   x_2848 = gfl_1785(gqr_1752((real(1) / t_2846(x_2838, 1))))
   x_2849 = gfl_1785((real(1) / t_2846(x_2838, 1)))
   x_2850 = gfl_1785(((t_2846(x_2838, 2) / t_2846(x_2838, 1)) + real(16)))
   def f_2890() -> Nat:
    def f_2889(x_2868: Nat) -> Nat:
     x_2882 = t_2881(x_2868)
     return (0 if (x_2882 == 0) else gkN_1900(0, x_2882, x_2848, t_2884(x_2868), (x_2849 + t_2886(x_2868)), x_2850, t_2888(x_2868)))
    return sum(f_2889(x_2868) for x_2868 in range(t_2867))
   x_2891 = (f_2890() if ((((t_2863 + gout_1794((real(1) / t_2846(x_2838, 1)))) + gout_1794(((t_2846(x_2838, 2) / t_2846(x_2838, 1)) + real(16)))) == 0) and (gep_1799(4e-18, (real(1) / t_2846(x_2838, 1))) <= 1e-5)) else 9223372036854775808)
   def f_2897() -> Nat:
    def f_2896(x_2892: Nat) -> Nat:
     x_2895 = t_2894(x_2892)
     return (0 if (x_2895 == 0) else gkN_1900(0, x_2895, x_2848, t_2884(x_2892), (x_2849 + t_2886(x_2892)), x_2850, t_2888(x_2892)))
    return sum(f_2896(x_2892) for x_2892 in range(t_2867))
   x_2898 = (f_2897() if ((((t_2863 + gout_1794((real(1) / t_2846(x_2838, 1)))) + gout_1794(((t_2846(x_2838, 2) / t_2846(x_2838, 1)) + real(16)))) == 0) and (gep_1799(4e-18, (real(1) / t_2846(x_2838, 1))) <= 1e-5)) else 0)
   return (t_2847(x_2838) * ((((gfx_1918(x_2891) - gfx_1918(x_2898)) * t_2880) / gChsc_1811(0)) if ((x_2891 < 9223372036854775808) and (x_2898 < 9223372036854775808)) else sum((t_2878(x_2899) * gkR_1927(0, gqr_1752((real(1) / t_2846(x_2838, 1))), gqr_1752((real(1) / t_2877(x_2899, 1))), ((real(1) / t_2846(x_2838, 1)) + (real(1) / t_2877(x_2899, 1))), ((((t_2846(x_2838, 2) / t_2846(x_2838, 1)) + real(16)) - ((t_2877(x_2899, 2) / t_2877(x_2899, 1)) + real(16))) ** 2))) for x_2899 in range(t_2867))))
  t_2902 = dix(8, x_2834, x_2835, 2, 1)
  def t_2910f() -> Nat:
   t_2909 = (t_2876 + t_2902)
   return (t_2909 * t_2844)
  t_2910 = t_2910f()
  t_2912 = dix(5, x_2834, x_2835, 0, 3)
  @table(t_2910, 6)
  def t_2916(x_2914: Nat, x_2915: Nat) -> Real:
   return (((gP1ms_19((dix(8, x_2834, x_2835, 0, 0) + (x_2914 // t_2844))) if ((x_2914 // t_2844) < t_2876) else gP1ms_19((dix(8, x_2834, x_2835, 2, 0) + ((x_2914 // t_2844) - t_2876)))) * gP2ms_2633(x_2834, x_2835, (x_2914 % t_2844))) if (x_2915 == 0) else (((gP1ms_21((dix(8, x_2834, x_2835, 0, 0) + (x_2914 // t_2844))) if ((x_2914 // t_2844) < t_2876) else gP1ms_21((dix(8, x_2834, x_2835, 2, 0) + ((x_2914 // t_2844) - t_2876)))) + gP2ms_2646(x_2834, x_2835, (x_2914 % t_2844))) if (x_2915 == 1) else (gP2ms_2659(x_2834, x_2835, (x_2914 % t_2844)) if (x_2915 == 2) else (gP2ms_2672(x_2834, x_2835, (x_2914 % t_2844)) if (x_2915 == 3) else (((gP1ms_25((dix(8, x_2834, x_2835, 0, 0) + (x_2914 // t_2844))) if ((x_2914 // t_2844) < t_2876) else gP1ms_25((dix(8, x_2834, x_2835, 2, 0) + ((x_2914 // t_2844) - t_2876)))) + gP2ms_2685(x_2834, x_2835, (x_2914 % t_2844))) if (x_2915 == 4) else gP2ms_2698(x_2834, x_2835, (x_2914 % t_2844)))))))
  return sqrt((((((gkC_1744(0) * sum(f_2900(x_2838) for x_2838 in range(t_2837))) + (gkC_1744(0) * sum((abs(t_2847(x_2901)) * (t_2880 * ((gkK_1952(0) * gep_1799(4e-18, abs((real(1) / t_2846(x_2901, 1))))) + (((real(t_2867) * real(2)) * (7e-18 + (2e-18 * (gkB_1957(0) + (gkK_1952(0) * gep_1799(4e-18, abs((real(1) / t_2846(x_2901, 1))))))))) / gChsc_1811(0))))) for x_2901 in range(t_2837)))) + sum((sum(sum(gms1_10((t_2846(x_2904, 0) * (gP1ms_19((dix(8, x_2834, x_2835, 2, 0) + x_2903)) * gP1ms_19((dix(8, x_2834, x_2835, 2, 0) + x_2903)))), (t_2846(x_2904, 1) + (gP1ms_21((dix(8, x_2834, x_2835, 2,  … (2750 more characters)
 return (real(0) if (((x_2834 // 3) == (x_2835 // 3)) and (x_2835 < x_2834)) else f_2919())
@table(4, 4)
def gDateM_2920T(i: Nat, j: Nat) -> Real:
 earlier = gDateM_2920T(i - 1, j) if 0 < i else real(0)
 return gDateM_2920(i, j)
def gDateM_2921(x_2832: Nat, x_2833: Nat) -> Real:
 return gDateM_2920T(gfi_2705(x_2832, x_2833), gfj_2708(x_2832, x_2833))
def gDateS_2934(x_2924: Nat, x_2925: Nat) -> Real:
 def f_2933() -> Real:
  def t_2928f() -> Nat:
   t_2926 = dix(8, x_2924, x_2925, 0, 1)
   t_2927 = dix(8, x_2924, x_2925, 2, 1)
   return (t_2926 + t_2927)
  t_2928 = t_2928f()
  t_2930 = dix(8, x_2924, x_2925, 0, 1)
  t_2931 = dix(9, x_2924, x_2925, 0, 1)
  return (sum((abs(((gP1ms_19((dix(8, x_2924, x_2925, 0, 0) + x_2929)) if (x_2929 < t_2930) else gP1ms_19((dix(8, x_2924, x_2925, 2, 0) + (x_2929 - t_2930)))) * exp((((gP1ms_25((dix(8, x_2924, x_2925, 0, 0) + x_2929)) if (x_2929 < t_2930) else gP1ms_25((dix(8, x_2924, x_2925, 2, 0) + (x_2929 - t_2930)))) * (gP1ms_25((dix(8, x_2924, x_2925, 0, 0) + x_2929)) if (x_2929 < t_2930) else gP1ms_25((dix(8, x_2924, x_2925, 2, 0) + (x_2929 - t_2930))))) / (gP1ms_21((dix(8, x_2924, x_2925, 0, 0) + x_2929)) if (x_2929 < t_2930) else gP1ms_21((dix(8, x_2924, x_2925, 2, 0) + (x_2929 - t_2930)))))))) * 3e-9) for x_2929 in range(t_2928)) + sum((abs(gms1_10(gP1ms_19((dix(9, x_2924, x_2925, 0, 0) + x_2932)), gP1ms_21((dix(9, x_2924, x_2925, 0, 0) + x_2932)), gsq1_23(gP1ms_25((dix(9, x_2924, x_2925, 0, 0) + x_2932))))) * (real(2) / sqrt((pi * (real(1) / gP1ms_21((dix(9, x_2924, x_2925, 0, 0) + x_2932))))))) for x_2932 in range(t_2931)))
 return (real(0) if (((x_2924 // 3) == (x_2925 // 3)) and (x_2925 < x_2924)) else f_2933())
@table(4, 4)
def gDateS_2934T(i: Nat, j: Nat) -> Real:
 earlier = gDateS_2934T(i - 1, j) if 0 < i else real(0)
 return gDateS_2934(i, j)
def gDateS_2935(x_2922: Nat, x_2923: Nat) -> Real:
 return gDateS_2934T(gfi_2705(x_2922, x_2923), gfj_2708(x_2922, x_2923))
# Left out here: 172 repetitive lines, which define gDatpY_3083.

@table(4, 4)
def gDatpY_3083T(i: Nat, j: Nat) -> Real:
 earlier = gDatpY_3083T(i - 1, j) if 0 < i else real(0)
 return gDatpY_3083(i, j)
# Left out here: 21 repetitive lines, which define gDatny_3102.

@table(4)
def gDatrb_3104(x_3103: Nat) -> Real:
 return gbnd0_2043(gDatrH_2569(x_3103), real(0), dmm(dsn(0, x_3103, x_3103), 2, 0), real(0), gDatrT_2581(x_3103), gDatrN_2598(x_3103), real(0), real(0), real(1), real(0), real(1), real(0), real(0))
@table(4, 4)
def gDatq0_3105(x_3084: Nat, x_3085: Nat) -> Real:
 return sum((gDatfn_2772(x_3084, x_3085, x_3086) * (gDatny_3102(x_3086) + gDatrb_3104(x_3086))) for x_3086 in range(4))
def gP2kin0_3123(x_3117: Real, x_3118: Real, x_3119: Real, x_3120: Real, x_3121: Real, x_3122: Real) -> Real:
 return gtk_413(x_3117, x_3118, (gsq1_23(((x_3119 * x_3122) + x_3120)) + (((real(3) * x_3119) * x_3119) / (real(2) * x_3121))))
def gDattu_3126(x_3110: Nat, x_3111: Nat) -> Real:
 def f_3125() -> Real:
  t_3112 = n_2616(x_3110, x_3111)
  @table(t_3112, 6)
  def t_3116(x_3114: Nat, x_3115: Nat) -> Real:
   return (gP2ms_2633(x_3110, x_3111, x_3114) if (x_3115 == 0) else (gP2ms_2646(x_3110, x_3111, x_3114) if (x_3115 == 1) else (gP2ms_2659(x_3110, x_3111, x_3114) if (x_3115 == 2) else (gP2ms_2672(x_3110, x_3111, x_3114) if (x_3115 == 3) else (gP2ms_2685(x_3110, x_3111, x_3114) if (x_3115 == 4) else gP2ms_2698(x_3110, x_3111, x_3114))))))
  return sum(((gms2_2197((t_3116(x_3113, 0) * t_3116(x_3113, 0)), (t_3116(x_3113, 1) + t_3116(x_3113, 1)), (t_3116(x_3113, 2) + t_3116(x_3113, 2)), (t_3116(x_3113, 3) + t_3116(x_3113, 3)), (t_3116(x_3113, 4) + t_3116(x_3113, 4)), (t_3116(x_3113, 5) + t_3116(x_3113, 5))) * gP2kin0_3123(t_3116(x_3113, 1), t_3116(x_3113, 1), ((t_3116(x_3113, 2) / t_3116(x_3113, 1)) - (t_3116(x_3113, 2) / t_3116(x_3113, 1))), ((t_3116(x_3113, 4) / t_3116(x_3113, 1)) - (t_3116(x_3113, 4) / t_3116(x_3113, 1))), ((((t_3116(x_3113, 1) + t_3116(x_3113, 1)) * (t_3116(x_3113, 3) + t_3116(x_3113, 3))) - ((t_3116(x_3113, 2) + t_3116(x_3113, 2)) * (t_3116(x_3113, 2) + t_3116(x_3113, 2)))) / (t_3116(x_3113, 1) + t_3116(x_3113, 1))), gmu2_2485((t_3116(x_3113, 3) + t_3116(x_3113, 3)), (t_3116(x_3113, 2) + t_3116(x_3113, 2)), (t_3116(x_3113, 1) + t_3116(x_3113, 1)), (t_3116(x_3113, 5) + t_3116(x_3113, 5)), (t_3116(x_3113, 4) + t_3116(x_3113, 4))))) + (real(2) * sum((gms2_2197((t_3116(x_3113, 0) * t_3116(x_3124, 0)), (t_3116(x_3113, 1) + t_3116(x_3124, 1)), (t_3116(x_3113, 2) + t_3116(x_3124, 2)), (t_3116(x_3113, 3) + t_3116(x_3124, 3)), (t_3116(x_3113, 4) + t_3116(x_3124, 4)), (t_3116(x_3113, 5) + t_3116(x_3124, 5))) * gP2kin0_3123(t_3116(x_3113, 1), t_3116(x_3124, 1), ((t_3116(x_3124, 2) / t_3116(x_3124, 1)) - (t_3116(x_3113, 2) / t_3116(x_3113, 1))), ((t_3116(x_3113, 4) / t_3116(x_3113, 1)) - (t_3116(x_3124, 4) / t_3116(x_3124, 1))), ((((t_3116(x_3113, 1) + t_3116(x_3124, 1)) * (t_3116(x_3113, 3) + t_3116(x_3124, 3))) - ((t_3116(x_3113, 2) + t_3116(x_3124, 2)) * (t_3116(x_3113, 2) + t_3116(x_3124, 2)))) / (t_3116(x_3113, 1) + t_3116(x_3124, 1))), gmu2_2485((t_3116(x_3113, 3) + t_3116(x_3124, 3)), (t_3116(x_3113, 2) + t_3116(x_3124, 2)), (t_3116(x_3113, 1) + t_3116(x_3124, 1)), (t_3116(x_3113, 5) + t_3116(x_3124, 5)), (t_3116(x_3113, 4) + t_3116(x_3124, 4))))) for x_3124 in range(x_3113)))) for x_3113 in range(t_3112))
 return (real(0) if (((x_3110 // 3) == (x_3111 // 3)) and (x_3111 < x_3110)) else f_3125())
@table(4, 4)
def gDattu_3126T(i: Nat, j: Nat) -> Real:
 earlier = gDattu_3126T(i - 1, j) if 0 < i else real(0)
 return gDattu_3126(i, j)
def gDattu_3127(x_3108: Nat, x_3109: Nat) -> Real:
 return gDattu_3126T(gfi_2705(x_3108, x_3109), gfj_2708(x_3108, x_3109))
# Left out here: 16 repetitive lines, which define gDatpT_3141.

@table(4, 4)
def gDatpT_3141T(i: Nat, j: Nat) -> Real:
 earlier = gDatpT_3141T(i - 1, j) if 0 < i else real(0)
 return gDatpT_3141(i, j)
@table(4, 4)
def gDatqT_3145(x_3142: Nat, x_3143: Nat) -> Real:
 return sum((gDatfn_2772(x_3142, x_3143, x_3144) * gDatrb_3104(x_3144)) for x_3144 in range(4))
def gcv2_3164(x_3161: Real, x_3162: Real, x_3163: Real) -> Real:
 return (x_3163 / ((x_3161 * x_3163) - (x_3162 * x_3162)))
# Left out here: 8 repetitive lines, which define gDatvu_3167.

@table(4, 4)
def gDatvu_3167T(i: Nat, j: Nat) -> Real:
 earlier = gDatvu_3167T(i - 1, j) if 0 < i else real(0)
 return gDatvu_3167(i, j)
def gDatvu_3168(x_3152: Nat, x_3153: Nat) -> Real:
 return gDatvu_3167T(gfi_2705(x_3152, x_3153), gfj_2708(x_3152, x_3153))
# Left out here: 9 repetitive lines, which define gDateU_3179.

@table(4, 4)
def gDateU_3179T(i: Nat, j: Nat) -> Real:
 earlier = gDateU_3179T(i - 1, j) if 0 < i else real(0)
 return gDateU_3179(i, j)
def gDateU_3180(x_3148: Nat, x_3149: Nat) -> Real:
 return gDateU_3179T(gfi_2705(x_3148, x_3149), gfj_2708(x_3148, x_3149))
# Left out here: 98 repetitive lines, which define gDatvu_3196, gDatvu_3196T, gDatvu_3197, gDateU_3208, gDateU_3208T, gDateU_3209, gDatde0_3278.

@table(4, 4)
def gDatde0_3278T(i: Nat, j: Nat) -> Real:
 earlier = gDatde0_3278T(i - 1, j) if 0 < i else real(0)
 return gDatde0_3278(i, j)
@table(4, 4)
def gDatre_3279(x_3210: Nat, x_3211: Nat) -> Real:
 return (gDatde0_3278T(min(gok_2812(x_3210, x_3211), gok_2812(x_3210, x_3211)), max(gok_2812(x_3210, x_3211), gok_2812(x_3210, x_3211))) + gDatde0_3278T(min(gol_2815(x_3210, x_3211), gol_2815(x_3210, x_3211)), max(gol_2815(x_3210, x_3211), gol_2815(x_3210, x_3211))))
gla_3309 = (1000000001e-9 ** 2)
def gDateP_3313(x_3282: Nat, x_3283: Nat) -> Real:
 def f_3312() -> Real:
  def t_3293f() -> Nat:
   def t_3286f() -> Nat:
    t_3284 = dix(7, min(gok_2812(x_3282, x_3283), gok_2812(x_3282, x_3283)), max(gok_2812(x_3282, x_3283), gok_2812(x_3282, x_3283)), 0, 1)
    t_3285 = dix(7, min(gol_2815(x_3282, x_3283), gol_2815(x_3282, x_3283)), max(gol_2815(x_3282, x_3283), gol_2815(x_3282, x_3283)), 0, 1)
    return (t_3284 + t_3285)
   t_3286 = t_3286f()
   def t_3292f() -> Nat:
    def t_3290f() -> Nat:
     def t_3289f() -> Nat:
      t_3287 = dix(8, x_3282, x_3283, 0, 1)
      t_3288 = dix(8, x_3282, x_3283, 2, 1)
      return (t_3287 + t_3288)
     t_3289 = t_3289f()
     return (t_3289 + t_3289)
    t_3290 = t_3290f()
    t_3291 = dix(9, x_3282, x_3283, 0, 1)
    return (t_3290 + t_3291)
   t_3292 = t_3292f()
   return (t_3286 + t_3292)
  t_3293 = t_3293f()
  def t_3299f() -> Nat:
   t_3297 = dix(7, min(gok_2812(x_3282, x_3283), gok_2812(x_3282, x_3283)), max(gok_2812(x_3282, x_3283), gok_2812(x_3282, x_3283)), 0, 1)
   t_3298 = dix(7, min(gol_2815(x_3282, x_3283), gol_2815(x_3282, x_3283)), max(gol_2815(x_3282, x_3283), gol_2815(x_3282, x_3283)), 0, 1)
   return (t_3297 + t_3298)
  t_3299 = t_3299f()
  t_3300 = dix(7, min(gok_2812(x_3282, x_3283), gok_2812(x_3282, x_3283)), max(gok_2812(x_3282, x_3283), gok_2812(x_3282, x_3283)), 0, 1)
  def t_3304f() -> Nat:
   def t_3303f() -> Nat:
    t_3301 = dix(8, x_3282, x_3283, 0, 1)
    t_3302 = dix(8, x_3282, x_3283, 2, 1)
    return (t_3301 + t_3302)
   t_3303 = t_3303f()
   return (t_3303 + t_3303)
  t_3304 = t_3304f()
  def t_3307f() -> Nat:
   t_3305 = dix(8, x_3282, x_3283, 0, 1)
   t_3306 = dix(8, x_3282, x_3283, 2, 1)
   return (t_3305 + t_3306)
  t_3307 = t_3307f()
  t_3308 = dix(8, x_3282, x_3283, 0, 1)
  @table(t_3293, 3)
  def t_3310(x_3295: Nat, x_3296: Nat) -> Real:
   return (((gP1ms_19((dix(7, min(gok_2812(x_3282, x_3283), gok_2812(x_3282, x_3283)), max(gok_2812(x_3282, x_3283), gok_2812(x_3282, x_3283)), 0, 0) + x_3295)) if (x_3295 < t_3300) else gP1ms_19((dix(7, min(gol_2815(x_3282, x_3283), gol_2815(x_3282, x_3283)), max(gol_2815(x_3282, x_3283), gol_2815(x_3282, x_3283)), 0, 0) + (x_3295 - t_3300)))) if (x_3295 < t_3299) else ((-real(1)) * ((((((real(500000000) * (gP1ms_21((dix(8, x_3282, x_3283, 0, 0) + (x_3295 - t_3299))) if ((x_3295 - t_3299) < t_3308) else gP1ms_21((dix(8, x_3282, x_3283, 2, 0) + ((x_3295 - t_3299) - t_3308))))) / pi) * (1000000 … (3206 more characters)
  return sqrt(sum((((gms1_10(t_3310(x_3294, 0), t_3310(x_3294, 1), gsq1_23(t_3310(x_3294, 2))) * gms1_10(t_3310(x_3294, 0), t_3310(x_3294, 1), gsq1_23(t_3310(x_3294, 2)))) * gfc_467(gsq1_23(((t_3310(x_3294, 2) / t_3310(x_3294, 1)) - (t_3310(x_3294, 2) / t_3310(x_3294, 1)))), ((real(1) / t_3310(x_3294, 1)) + (real(1) / t_3310(x_3294, 1))))) + (real(2) * sum(((gms1_10(t_3310(x_3294, 0), t_3310(x_3294, 1), gsq1_23(t_3310(x_3294, 2))) * gms1_10(t_3310(x_3311, 0), t_3310(x_3311, 1), gsq1_23(t_3310(x_3311, 2)))) * gfc_467(gsq1_23(((t_3310(x_3294, 2) / t_3310(x_3294, 1)) - (t_3310(x_3311, 2) / t_3310(x_3311, 1)))), ((real(1) / t_3310(x_3294, 1)) + (real(1) / t_3310(x_3311, 1))))) for x_3311 in range(x_3294)))) for x_3294 in range(t_3293)))
 return (real(0) if (((x_3282 // 3) == (x_3283 // 3)) and (x_3283 < x_3282)) else f_3312())
@table(4, 4)
def gDateP_3313T(i: Nat, j: Nat) -> Real:
 earlier = gDateP_3313T(i - 1, j) if 0 < i else real(0)
 return gDateP_3313(i, j)
def gDateP_3314(x_3280: Nat, x_3281: Nat) -> Real:
 return gDateP_3313T(gfi_2705(x_3280, x_3281), gfj_2708(x_3280, x_3281))
# Left out here: 12 repetitive lines, which define gDatrn_3326.

@table(4, 4)
def gDatq1_3327(x_3146: Nat, x_3147: Nat) -> Real:
 return ((((real(14) * gDateU_3180(x_3146, x_3147)) + (real(8) * gDateU_3209(x_3146, x_3147))) + (gDatnu_2709(x_3146, x_3147) * (gDatre_3279(x_3146, x_3147) + gDateP_3314(x_3146, x_3147)))) + (gDatd0_2774(x_3146, x_3147) * (gDatrn_3326(x_3146, x_3147) + gDatre_3279(x_3146, x_3147))))
def gDatwG_3413(x_3330: Nat, x_3331: Nat) -> Real:
 def f_3412() -> Real:
  def t_3334f() -> Nat:
   t_3332 = dix(13, x_3330, 0, 0, 1)
   t_3333 = dix(13, x_3331, 0, 0, 1)
   return (t_3332 * t_3333)
  t_3334 = t_3334f()
  t_3336 = n_2616(x_3330, x_3331)
  t_3340 = dix(13, x_3331, 0, 0, 1)
  @table(t_3334, 6)
  def t_3341(x_3338: Nat, x_3339: Nat) -> Real:
   return (((gRawxx_84(x_3330, (x_3338 // t_3340)) * gP1ms_19((dix(13, x_3330, 0, 0, 0) + (x_3338 // t_3340)))) * (gRawxx_84(x_3331, (x_3338 % t_3340)) * gP1ms_19((dix(13, x_3331, 0, 0, 0) + (x_3338 % t_3340))))) if (x_3339 == 0) else (gP1ms_21((dix(13, x_3330, 0, 0, 0) + (x_3338 // t_3340))) if (x_3339 == 1) else (real(0) if (x_3339 == 2) else (gP1ms_21((dix(13, x_3331, 0, 0, 0) + (x_3338 % t_3340))) if (x_3339 == 3) else (gP1ms_25((dix(13, x_3330, 0, 0, 0) + (x_3338 // t_3340))) if (x_3339 == 4) else gP1ms_25((dix(13, x_3331, 0, 0, 0) + (x_3338 % t_3340))))))))
  @table(t_3336, 6)
  def t_3344(x_3342: Nat, x_3343: Nat) -> Real:
   return (gP2ms_2633(x_3330, x_3331, x_3342) if (x_3343 == 0) else (gP2ms_2646(x_3330, x_3331, x_3342) if (x_3343 == 1) else (gP2ms_2659(x_3330, x_3331, x_3342) if (x_3343 == 2) else (gP2ms_2672(x_3330, x_3331, x_3342) if (x_3343 == 3) else (gP2ms_2685(x_3330, x_3331, x_3342) if (x_3343 == 4) else gP2ms_2698(x_3330, x_3331, x_3342))))))
  def f_3354(x_3335: Nat) -> Real:
   def f_3353(x_3337: Nat) -> Real:
    x_3345 = (t_3341(x_3335, 1) + t_3344(x_3337, 1))
    x_3346 = (t_3341(x_3335, 2) + t_3344(x_3337, 2))
    x_3347 = (t_3341(x_3335, 3) + t_3344(x_3337, 3))
    x_3348 = (t_3341(x_3335, 4) + t_3344(x_3337, 4))
    x_3349 = (t_3341(x_3335, 5) + t_3344(x_3337, 5))
    x_3350 = ((x_3345 * x_3347) - (x_3346 * x_3346))
    x_3351 = (x_3347 + x_3346)
    x_3352 = (x_3345 + x_3346)
    return (gms2_2197((t_3341(x_3335, 0) * t_3344(x_3337, 0)), x_3345, x_3346, x_3347, x_3348, x_3349) * gfc_467(gsq1_23((((x_3351 * x_3348) - (x_3352 * x_3349)) / x_3350)), ((x_3351 + x_3352) / x_3350)))
   return sum(f_3353(x_3337) for x_3337 in range(t_3336))
  t_3355 = dix(0, x_3330, x_3331, 0, 3)
  def f_3411(x_3356: Nat) -> Real:
   def f_3373() -> Real:
    x_3357 = (gP2ms_2208((dix(0, x_3330, x_3331, 0, 2) + x_3356)) + gP2ms_2208((dix(0, x_3330, x_3331, 0, 2) + x_3356)))
    x_3358 = (gP2ms_2212((dix(0, x_3330, x_3331, 0, 2) + x_3356)) + gP2ms_2212((dix(0, x_3330, x_3331, 0, 2) + x_3356)))
    x_3359 = (gP2ms_2210((dix(0, x_3330, x_3331, 0, 2) + x_3356)) + gP2ms_2210((dix(0, x_3330, x_3331, 0, 2) + x_3356)))
    x_3360 = (gP2ms_2214((dix(0, x_3330, x_3331, 0, 2) + x_3356)) + gP2ms_2214((dix(0, x_3330, x_3331, 0, 2) + x_3356)))
    x_3361 = (gP2ms_2216((dix(0, x_3330, x_3331, 0, 2) + x_3356)) + gP2ms_2216((dix(0, x_3330, x_3331, 0, 2) + x_3356)))
    x_3362 = ((x_3357 * x_3359) - (x_3358 * x_3358))
    x_3363 = (x_3359 + x_3358)
    x_3364 = (x_3357 + x_3358)
    x_3365 = (gP2ms_2208((dix(0, x_3330, x_3331, 0, 2) + x_3356)) + gP2ms_2210((dix(0, x_3330, x_3331, 0, 2) + x_3356)))
    x_3366 = (gP2ms_2212((dix(0, x_3330, x_3331, 0, 2) + x_3356)) + gP2ms_2212((dix(0, x_3330, x_3331, 0, 2) + x_3356)))
    x_3367 = (gP2ms_2210((dix(0, x_3330, x_3331, 0, 2) + x_3356)) + gP2ms_2208((dix(0, x_3330, x_3331, 0, 2) + x_3356)))
    x_3368 = (gP2ms_2214((dix(0, x_3330, x_3331, 0, 2) + x_3356)) + gP2ms_2216((dix(0, x_3330, x_3331, 0, 2) + x_3356)))
    x_3369 = (gP2ms_2216((dix(0, x_3330, x_3331, 0, 2) + x_3356)) + gP2ms_2214((dix(0, x_3330, x_3331, 0, 2) + x_3356)))
    x_3370 = ((x_3365 * x_3367) - (x_3366 * x_3366))
    x_3371 = (x_3367 + x_3366)
    x_3372 = (x_3365 + x_3366)
    return ((gms2_2197((gP2ms_2206((dix(0, x_3330, x_3331, 0, 2) + x_3356)) * gP2ms_2206((dix(0, x_3330, x_3331, 0, 2) + x_3356))), x_3357, x_3358, x_3359, x_3360, x_3361) * gfc_467(gsq1_23((((x_3363 * x_3360) - (x_3364 * x_3361)) / x_3362)), ((x_3363 + x_3364) / x_3362))) - (gms2_2197((gP2ms_2206((dix(0, x_3330, x_3331, 0, 2) + x_3356)) * gP2ms_2206((dix(0, x_3330, x_3331, 0, 2) + x_3356))), x_3365, x_3366, x_3367, x_3368, x_3369) * gfc_467(gsq1_23((((x_3371 * x_3368) - (x_3372 * x_3369)) / x_3370)), ((x_3371 + x_3372) / x_3370))))
   def f_3382() -> Real:
    x_3374 = (gP2ms_2208((dix(0, x_3330, x_3331, 0, 2) + x_3356)) + gP2ms_2208((dix(0, x_3330, x_3331, 0, 2) + x_3356)))
    x_3375 = (gP2ms_2212((dix(0, x_3330, x_3331, 0, 2) + x_3356)) + gP2ms_2212((dix(0, x_3330, x_3331, 0, 2) + x_3356)))
    x_3376 = (gP2ms_2210((dix(0, x_3330, x_3331, 0, 2) + x_3356)) + gP2ms_2210((dix(0, x_3330, x_3331, 0, 2) + x_3356)))
    x_3377 = (gP2ms_2214((dix(0, x_3330, x_3331, 0, 2) + x_3356)) + gP2ms_2214((dix(0, x_3330, x_3331, 0, 2) + x_3356)))
    x_3378 = (gP2ms_2216((dix(0, x_3330, x_3331, 0, 2) + x_3356)) + gP2ms_2216((dix(0, x_3330, x_3331, 0, 2) + x_3356)))
    x_3379 = ((x_3374 * x_3376) - (x_3375 * x_3375))
    x_3380 = (x_3376 + x_3375)
    x_3381 = (x_3374 + x_3375)
    return (gms2_2197((gP2ms_2206((dix(0, x_3330, x_3331, 0, 2) + x_3356)) * gP2ms_2206((dix(0, x_3330, x_3331, 0, 2) + x_3356))), x_3374, x_3375, x_3376, x_3377, x_3378) * gfc_467(gsq1_23((((x_3380 * x_3377) - (x_3381 * x_3378)) / x_3379)), ((x_3380 + x_3381) / x_3379)))
   def f_3410(x_3383: Nat) -> Real:
    def f_3400() -> Real:
     x_3384 = (gP2ms_2208((dix(0, x_3330, x_3331, 0, 2) + x_3356)) + gP2ms_2208((dix(0, x_3330, x_3331, 0, 2) + x_3383)))
     … (14 more lines like those above)
     x_3399 = (x_3392 + x_3393)
     return ((gms2_2197((gP2ms_2206((dix(0, x_3330, x_3331, 0, 2) + x_3356)) * gP2ms_2206((dix(0, x_3330, x_3331, 0, 2) + x_3383))), x_3384, x_3385, x_3386, x_3387, x_3388) * gfc_467(gsq1_23((((x_3390 * x_3387) - (x_3391 * x_3388)) / x_3389)), ((x_3390 + x_3391) / x_3389))) - (gms2_2197((gP2ms_2206((dix(0, x_3330, x_3331, 0, 2) + x_3356)) * gP2ms_2206((dix(0, x_3330, x_3331, 0, 2) + x_3383))), x_3392, x_3393, x_3394, x_3395, x_3396) * gfc_467(gsq1_23((((x_3398 * x_3395) - (x_3399 * x_3396)) / x_3397)), ((x_3398 + x_3399) / x_3397))))
    def f_3409() -> Real:
     x_3401 = (gP2ms_2208((dix(0, x_3330, x_3331, 0, 2) + x_3356)) + gP2ms_2208((dix(0, x_3330, x_3331, 0, 2) + x_3383)))
     x_3402 = (gP2ms_2212((dix(0, x_3330, x_3331, 0, 2) + x_3356)) + gP2ms_2212((dix(0, x_3330, x_3331, 0, 2) + x_3383)))
     x_3403 = (gP2ms_2210((dix(0, x_3330, x_3331, 0, 2) + x_3356)) + gP2ms_2210((dix(0, x_3330, x_3331, 0, 2) + x_3383)))
     x_3404 = (gP2ms_2214((dix(0, x_3330, x_3331, 0, 2) + x_3356)) + gP2ms_2214((dix(0, x_3330, x_3331, 0, 2) + x_3383)))
     x_3405 = (gP2ms_2216((dix(0, x_3330, x_3331, 0, 2) + x_3356)) + gP2ms_2216((dix(0, x_3330, x_3331, 0, 2) + x_3383)))
     x_3406 = ((x_3401 * x_3403) - (x_3402 * x_3402))
     x_3407 = (x_3403 + x_3402)
     x_3408 = (x_3401 + x_3402)
     return (gms2_2197((gP2ms_2206((dix(0, x_3330, x_3331, 0, 2) + x_3356)) * gP2ms_2206((dix(0, x_3330, x_3331, 0, 2) + x_3383))), x_3401, x_3402, x_3403, x_3404, x_3405) * gfc_467(gsq1_23((((x_3407 * x_3404) - (x_3408 * x_3405)) / x_3406)), ((x_3407 + x_3408) / x_3406)))
    return (f_3400() if ((x_3330 // 3) == (x_3331 // 3)) else f_3409())
   return ((f_3373() if ((x_3330 // 3) == (x_3331 // 3)) else f_3382()) + (real(2) * sum(f_3410(x_3383) for x_3383 in range(x_3356))))
  return ((gDatwP_1960T(x_3330, x_3331) + (real(2) * sum(f_3354(x_3335) for x_3335 in range(t_3334)))) + (sum(f_3411(x_3356) for x_3356 in range(t_3355)) / gnij_1736(x_3330, x_3331)))
 return (f_3412() if (x_3330 < x_3331) else real(0))
@table(4, 4)
def gDatwG_3413T(i: Nat, j: Nat) -> Real:
 earlier = gDatwG_3413T(i - 1, j) if 0 < i else real(0)
 return gDatwG_3413(i, j)
# Left out here: 100 repetitive lines, which define gDatpW_3497.

@table(4, 4)
def gDatpW_3497T(i: Nat, j: Nat) -> Real:
 earlier = gDatpW_3497T(i - 1, j) if 0 < i else real(0)
 return gDatpW_3497(i, j)
# Left out here: 61 repetitive lines, which define gDatft_3562.

@table(4, 4, 4)
def gDatft_3562T(i: Nat, j: Nat, k: Nat) -> Real:
 earlier = gDatft_3562T(i - 1, j, k) if 0 < i else real(0)
 return gDatft_3562(i, j, k)
def gDatft_3563(x_3503: Nat, x_3504: Nat, x_3505: Nat) -> Real:
 return gDatft_3562T(gfi_2705(x_3503, x_3504), gfj_2708(x_3503, x_3504), x_3505)
@table(4, 4)
def gDatdT_3565(x_3500: Nat, x_3501: Nat) -> Real:
 return (sum((gDatft_3563(x_3501, x_3500, x_3502) ** 2) for x_3502 in range(4)) + (sum((sqrt(gDatt_2048(x_3564)) * gDatfn_2772(x_3500, x_3501, x_3564)) for x_3564 in range(4)) ** 2))
@table(4, 4)
def gDatc916_3566(x_3498: Nat, x_3499: Nat) -> Real:
 return sqrt(sqrt(((real(2) * gDatdT_3565(x_3498, x_3499)) * (gDatd0_2774(x_3498, x_3499) ** 2))))
@table(4, 4)
def gDatp0_3569(x_3567: Nat, x_3568: Nat) -> Real:
 return (((((gDateM_2921(x_3567, x_3568) + (gDateS_2935(x_3567, x_3568) * gDatnu_2709(x_3567, x_3568))) + (gDateM_2921(x_3568, x_3567) + (gDateS_2935(x_3568, x_3567) * gDatnu_2709(x_3568, x_3567)))) + gDatpY_3083T(x_3567, x_3568)) + (gDatwE_1959T(gok_2812(x_3567, x_3568), gol_2815(x_3567, x_3568)) * gDatnu_2709(x_3567, x_3568))) + ((abs(gDate_2816(x_3567, x_3568)) + gDatwE_1959T(gok_2812(x_3567, x_3568), gol_2815(x_3567, x_3568))) * gDatd0_2774(x_3567, x_3568)))
@table(4, 4)
def gDatp1_3572(x_3570: Nat, x_3571: Nat) -> Real:
 return (((((real(14) * gDateU_3180(x_3570, x_3571)) + (real(8) * gDateU_3209(x_3570, x_3571))) + (gDatnu_2709(x_3570, x_3571) * (gDatre_3279(x_3570, x_3571) + gDateP_3314(x_3570, x_3571)))) + (real(22) * gDatc916_3566(x_3570, x_3571))) + (gDatd0_2774(x_3570, x_3571) * (gDatrn_3326(x_3570, x_3571) + gDatre_3279(x_3570, x_3571))))
# Left out here: 232 repetitive lines, which define n_3594, gP1ms_3637, gP1ms_3651, gP1ms_3664, gP1ms_3677, gP1ms_3690, gP1ms_3703, gDatf1_3739.

@table(4, 4)
def gDatf1_3739T(i: Nat, j: Nat) -> Real:
 earlier = gDatf1_3739T(i - 1, j) if 0 < i else real(0)
 return gDatf1_3739(i, j)
@table(4, 4, 2)
def gDatf2_3767(x_3740: Nat, x_3741: Nat, x_3742: Nat) -> Real:
 def t_3745f() -> Nat:
  t_3743 = dix(13, x_3741, 0, 0, 1)
  t_3744 = dix(15, x_3740, x_3741, x_3742, 1)
  return (t_3743 + t_3744)
 t_3745 = t_3745f()
 t_3747 = dix(13, x_3741, 0, 0, 1)
 def t_3757f() -> Nat:
  def t_3751f() -> Nat:
   def f_3750() -> Nat:
    t_3749 = n_2325(x_3741, x_3740)
    return t_3749
   return (f_3750() if (x_3742 == 0) else 0)
  t_3751 = t_3751f()
  def t_3756f() -> Nat:
   def f_3755() -> Nat:
    def t_3754f() -> Nat:
     t_3752 = n_3594(x_3741, x_3740)
     t_3753 = n_2325(x_3741, x_3740)
     return (t_3752 + t_3753)
    t_3754 = t_3754f()
    return t_3754
   return (f_3755() if (x_3742 == 1) else 0)
  t_3756 = t_3756f()
  return (t_3751 + t_3756)
 t_3757 = t_3757f()
 def t_3763f() -> Nat:
  def f_3762() -> Nat:
   t_3761 = n_2325(x_3741, x_3740)
   return t_3761
  return (f_3762() if (x_3742 == 0) else 0)
 t_3763 = t_3763f()
 t_3764 = n_3594(x_3741, x_3740)
 @table(t_3757, 6)
 def t_3765(x_3759: Nat, x_3760: Nat) -> Real:
  return ((gP1ms_2346(x_3741, x_3740, x_3759) if (x_3759 < t_3763) else (gP1ms_3637(x_3741, x_3740, (x_3759 - t_3763)) if ((x_3759 - t_3763) < t_3764) else ((-real(1)) * gP1ms_2346(x_3741, x_3740, ((x_3759 - t_3763) - t_3764))))) if (x_3760 == 0) else ((gP1ms_2359(x_3741, x_3740, x_3759) if (x_3759 < t_3763) else (gP1ms_3651(x_3741, x_3740, (x_3759 - t_3763)) if ((x_3759 - t_3763) < t_3764) else gP1ms_2359(x_3741, x_3740, ((x_3759 - t_3763) - t_3764)))) if (x_3760 == 1) else ((gP1ms_2372(x_3741, x_3740, x_3759) if (x_3759 < t_3763) else (gP1ms_3664(x_3741, x_3740, (x_3759 - t_3763)) if ((x_3759 - t_3763) < t_3764) else gP1ms_2372(x_3741, x_3740, ((x_3759 - t_3763) - t_3764)))) if (x_3760 == 2) else ((gP1ms_2385(x_3741, x_3740, x_3759) if (x_3759 < t_3763) else (gP1ms_3677(x_3741, x_3740, (x_3759 - t_3763)) if ((x_3759 - t_3763) < t_3764) else gP1ms_2385(x_3741, x_3740, ((x_3759 - t_3763) - t_3764)))) if (x_3760 == 3) else ((gP1ms_2398(x_3741, x_3740, x_3759) if (x_3759 < t_3763) else (gP1ms_3690(x_3741, x_3740, (x_3759 - t_3763)) if ((x_3759 - t_3763) < t_3764) else gP1ms_2398(x_3741, x_3740, ((x_3759 - t_3763) - t_3764)))) if (x_3760 == 4) else (gP1ms_2411(x_3741, x_3740, x_3759) if (x_3759 < t_3763) else (gP1ms_3703(x_3741, x_3740, (x_3759 - t_3763)) if ((x_3759 - t_3763) < t_3764) else gP1ms_2411(x_3741, x_3740, ((x_3759 - t_3763) - t_3764)))))))))
 return (sqrt(sum((gms1_10((((gRawxx_84(x_3741, x_3746) * gP1ms_19((dix(13, x_3741, 0, 0, 0) + x_3746))) if (x_3746 < t_3747) else ((-real(1)) * gP1ms_19((dix(15, x_3740, x_3741, x_3742, 0) + (x_3746 - t_3747))))) * ((gRawxx_84(x_3741, x_3746) * gP1ms_19((dix(13, x_3741, 0, 0, 0) + x_3746))) if (x_3746 < t_3747) else ((-real(1)) * gP1ms_19((dix(15, x_3740, x_3741, x_3742, 0) + (x_3746 - t_3747)))))), ((gP1ms_21((dix(13, x_3741, 0, 0, 0) + x_3746)) if (x_3746 < t_3747) else gP1ms_21((dix(15, x_3740, x_3741, x_3742, 0) + (x_3746 - t_3747)))) + (gP1ms_21((dix(13, x_3741, 0, 0, 0) + x_3746)) if (x_3746 < t_3747) else gP1ms_21((dix(15, x_3740, x_3741, x_3742, 0) + (x_3746 - t_3747))))), gsq1_23(((gP1ms_25((dix(13, x_3741, 0, 0, 0) + x_3746)) if (x_3746 < t_3747) else gP1ms_25((dix(15, x_3740, x_3741, x_3742, 0) + (x_3746 - t_3747)))) + (gP1ms_25((dix(13, x_3741, 0, 0, 0) + x_3746)) if (x_3746 < t_3747) else gP1ms_25((dix(15, x_3740, x_3741, x_3742, 0) + (x_3746 - t_3747))))))) + (real(2) * sum(gms1_10((((gRawxx_84(x_3741, x_3746) * gP1ms_19((dix(13, x_3741, 0, 0, 0) + x_3746))) if (x_3746 < t_3747) else ((-real(1)) * gP1ms_19((dix(15, x_3740, x_3741, x_3742, 0) + (x_3746 - t_3747))))) * ((gRawxx_84(x_3741, x_3748) * gP1ms_19((dix(13, x_3741, 0, 0, 0) + x_3748))) if (x_3748 < t_3747) else ((-real(1)) * gP1ms_19((dix(15, x_3740, x_3741, x_3742, 0) + (x_3748 - t_3747)))))), ((gP1ms_21((dix(13, x_3741, 0, 0, 0) + x_3746)) if (x_3746 < t_3747) else gP1ms_21((dix(15, x_3740, x_3741, x_3742, 0) + (x_3746 - t_3747)))) + (gP1ms_21((dix(13, x_3741, 0, 0, 0) + x_3748)) if (x_3748 < t_3747) else gP1ms_21((dix(15, x_3740, x_3741, x_3742, 0) + (x_3748 - t_3747))))), gsq1_23(((gP1ms_25((dix(13, x_3741, 0, 0, 0) + x_3746)) if (x_3746 < t_3747) else gP1ms_25((dix(15, x_3740, x_3741, x_3742, 0) + (x_3746 - t_3747)))) + (gP1ms_25((dix(13, x_3741, 0, 0, 0) + x_3748)) if (x_3748 < t_3747) else gP1ms_25((dix(15, x_3740, x_3741, x_3742, 0) + (x_3748 - t_3747))))))) for x_3748 in range(x_3746)))) for x_3746 in range(t_3745))) * sqrt(sum((gms2_2197((t_3765(x_3758, 0) * t_3765(x_3758, 0)), (t_3765(x_3758, 1) + t_3765(x_3758, 1)), (t_3765(x_3758, 2) + t_3765(x_3758, 2)), (t_3765(x_3758, 3) + t_3765(x_3758, 3)), (t_3765(x_3758, 4) + t_3765(x_3758, 4)), (t_3765(x_3758, 5) + t_3765(x_3758, 5))) + (real(2) * sum(gms2_2197((t_3765(x_3758, 0) * t_3765(x_3766, 0)), (t_3765(x_3758, 1) + t_3765(x_3766, 1)), (t_3765(x_3758, 2) + t_3765(x_3766, 2)), (t_3765(x_3758, 3) + t_3765(x_3766, 3)), (t_3765(x_3758, 4) + t_3765(x_3766, 4)), (t_3765(x_3758, 5) + t_3765(x_3766, 5))) for x_3766 in range(x_3758)))) for x_3758 in range(t_3757))))
def gDatdu_3833(x_3822: Nat, x_3823: Nat) -> Real:
 def t_3826f() -> Nat:
  t_3824 = n_2616(x_3822, x_3823)
  t_3825 = dix(6, x_3822, x_3823, 0, 3)
  return (t_3824 + t_3825)
 t_3826 = t_3826f()
 t_3830 = n_2616(x_3822, x_3823)
 @table(t_3826, 6)
 def t_3831(x_3828: Nat, x_3829: Nat) -> Real:
  return ((gP2ms_2633(x_3822, x_3823, x_3828) if (x_3828 < t_3830) else ((-real(1)) * gP2ms_2206((dix(6, x_3822, x_3823, 0, 2) + (x_3828 - t_3830))))) if (x_3829 == 0) else ((gP2ms_2646(x_3822, x_3823, x_3828) if (x_3828 < t_3830) else gP2ms_2208((dix(6, x_3822, x_3823, 0, 2) + (x_3828 - t_3830)))) if (x_3829 == 1) else ((gP2ms_2659(x_3822, x_3823, x_3828) if (x_3828 < t_3830) else gP2ms_2212((dix(6, x_3822, x_3823, 0, 2) + (x_3828 - t_3830)))) if (x_3829 == 2) else ((gP2ms_2672(x_3822, x_3823, x_3828) if (x_3828 < t_3830) else gP2ms_2210((dix(6, x_3822, x_3823, 0, 2) + (x_3828 - t_3830)))) if (x_3829 == 3) else ((gP2ms_2685(x_3822, x_3823, x_3828) if (x_3828 < t_3830) else gP2ms_2214((dix(6, x_3822, x_3823, 0, 2) + (x_3828 - t_3830)))) if (x_3829 == 4) else (gP2ms_2698(x_3822, x_3823, x_3828) if (x_3828 < t_3830) else gP2ms_2216((dix(6, x_3822, x_3823, 0, 2) + (x_3828 - t_3830)))))))))
 return (gDatd0_2774(x_3822, x_3823) + sqrt(sum((gms2_2197((t_3831(x_3827, 0) * t_3831(x_3827, 0)), (t_3831(x_3827, 1) + t_3831(x_3827, 1)), (t_3831(x_3827, 2) + t_3831(x_3827, 2)), (t_3831(x_3827, 3) + t_3831(x_3827, 3)), (t_3831(x_3827, 4) + t_3831(x_3827, 4)), (t_3831(x_3827, 5) + t_3831(x_3827, 5))) + (real(2) * sum(gms2_2197((t_3831(x_3827, 0) * t_3831(x_3832, 0)), (t_3831(x_3827, 1) + t_3831(x_3832, 1)), (t_3831(x_3827, 2) + t_3831(x_3832, 2)), (t_3831(x_3827, 3) + t_3831(x_3832, 3)), (t_3831(x_3827, 4) + t_3831(x_3832, 4)), (t_3831(x_3827, 5) + t_3831(x_3832, 5))) for x_3832 in range(x_3827)))) for x_3827 in range(t_3826))))
@table(4, 4)
def gDatdu_3833T(i: Nat, j: Nat) -> Real:
 earlier = gDatdu_3833T(i - 1, j) if 0 < i else real(0)
 return gDatdu_3833(i, j)
def gDatf3_3834(x_3768: Nat, x_3769: Nat) -> Real:
 def t_3784f() -> Nat:
  def t_3782f() -> Nat:
   def t_3774f() -> Nat:
    def t_3772f() -> Nat:
     t_3770 = dix(8, gfi_2705(x_3769, x_3768), gfj_2708(x_3769, x_3768), 0, 1)
     t_3771 = dix(8, gfi_2705(x_3769, x_3768), gfj_2708(x_3769, x_3768), 2, 1)
     return (t_3770 + t_3771)
    t_3772 = t_3772f()
    t_3773 = dix(13, x_3769, 0, 0, 1)
    return (t_3772 * t_3773)
   t_3774 = t_3774f()
   def t_3781f() -> Nat:
    def t_3779f() -> Nat:
     def t_3777f() -> Nat:
      t_3775 = dix(0, x_3769, ((x_3769 + 1) % 4), 0, 1)
      t_3776 = dix(0, x_3769, ((x_3769 + 2) % 4), 0, 1)
      return (t_3775 + t_3776)
     t_3777 = t_3777f()
     t_3778 = dix(0, x_3769, ((x_3769 + 3) % 4), 0, 1)
     return (t_3777 + t_3778)
    t_3779 = t_3779f()
    t_3780 = dix(13, x_3769, 0, 0, 1)
    return (t_3779 + t_3780)
   t_3781 = t_3781f()
   return (t_3774 + t_3781)
  t_3782 = t_3782f()
  t_3783 = dix(14, x_3768, x_3769, 0, 1)
  return (t_3782 + t_3783)
 t_3784 = t_3784f()
 def t_3800f() -> Nat:
  def t_3792f() -> Nat:
   def t_3790f() -> Nat:
    t_3788 = dix(8, gfi_2705(x_3769, x_3768), gfj_2708(x_3769, x_3768), 0, 1)
    t_3789 = dix(8, gfi_2705(x_3769, x_3768), gfj_2708(x_3769, x_3768), 2, 1)
    return (t_3788 + t_3789)
   t_3790 = t_3790f()
   t_3791 = dix(13, x_3769, 0, 0, 1)
   return (t_3790 * t_3791)
  t_3792 = t_3792f()
  def t_3799f() -> Nat:
   def t_3797f() -> Nat:
    … (19 more lines like those above)
  t_3804 = dix(13, x_3769, 0, 0, 1)
  return (t_3803 * t_3804)
 t_3805 = t_3805f()
 t_3806 = dix(13, x_3769, 0, 0, 1)
 t_3807 = dix(8, gfi_2705(x_3769, x_3768), gfj_2708(x_3769, x_3768), 0, 1)
 … (14 more lines like those above)
 t_3816 = dix(0, x_3769, ((x_3769 + 1) % 4), 0, 1)
 @table(t_3784, 3)
 def t_3817(x_3786: Nat, x_3787: Nat) -> Real:
  return (((((gP1ms_19((dix(8, gfi_2705(x_3769, x_3768), gfj_2708(x_3769, x_3768), 0, 0) + (x_3786 // t_3806))) if ((x_3786 // t_3806) < t_3807) else gP1ms_19((dix(8, gfi_2705(x_3769, x_3768), gfj_2708(x_3769, x_3768), 2, 0) + ((x_3786 // t_3806) - t_3807)))) * (gRawxx_84(x_3769, (x_3786 % t_3806)) * gP1ms_19((dix(13, x_3769, 0, 0, 0) + (x_3786 % t_3806))))) if (x_3786 < t_3805) else ((-real(1)) * (((gP1ms_19((dix(0, x_3769, ((x_3769 + 1) % 4), 0, 0) + (x_3786 - t_3805))) if ((x_3786 - t_3805) < t_3816) else gP1ms_19((dix(0, x_3769, ((x_3769 + 2) % 4), 0, 0) + ((x_3786 - t_3805) - t_3816)))) if ((x_3786 - t_3805) < t_3815) else gP1ms_19((dix(0, x_3769, ((x_3769 + 3) % 4), 0, 0) + ((x_3786 - t_3805) - t_3815)))) if ((x_3786 - t_3805) < t_3812) else (dsc(9, x_3768, x_3769) * (gRawxx_84(x_3769, ((x_3786 - t_3805) - t_3812)) * gP1ms_19((dix(13, x_3769, 0, 0, 0) + ((x_3786 - t_3805) - t_3812)))))))) if (x_3786 < t_3800) else ((-real(1)) * gP1ms_19((dix(14, x_3768, x_3769, 0, 0) + (x_3786 - t_3800))))) if (x_3787 == 0) else (((((gP1ms_21((dix(8, gfi_2705(x_3769, x_3768), gfj_2708(x_3769, x_3768), 0, 0) + (x_3786 // t_3806))) if ((x_3786 // t_3806) < t_3807) else gP1ms_21((dix(8, gfi_2705(x_3769, x_3768), gfj_2708(x_3769, x_3768), 2, 0) + ((x_3786 // t_3806) - t_3807)))) + gP1ms_21((dix(13, x_3769, 0, 0, 0) + (x_3786 % t_3806)))) if (x_3786 < t_3805) else (((gP1ms_21((dix(0, x_3769, ((x_3769 + 1) % 4), 0, 0) + (x_3786 - t_3805))) if ((x_3786 - t_3805) < t_3816) else gP1ms_21((dix(0, x_3769, ((x_3769 + 2) % 4), 0, 0) + ((x_3786 - t_3805) - t_3816)))) if ((x_3786 - t_3805) < t_3815) else gP1ms_21((dix(0, x_3769, ((x_3769 + 3) % 4), 0, 0) + ((x_3786 - t_3805) - t_3815)))) if ((x_3786 - t_3805) < t_3812) else gP1ms_21((dix(13, x_3769, 0, 0, 0) + ((x_3786 - t_3805) - t_3812))))) if (x_3786 < t_3800) else gP1ms_21((dix(14, x_3768, x_3769, 0, 0) + (x_3786 - t_3800)))) if (x_3787 == 1) else ((((gP1ms_25((dix(8, gfi_2705(x_3769, x_3768), gfj_2708(x_3769, x_3768), 0, 0) + (x_3786 // t_3806))) if ((x_3786 // t_3806) < t_3807) else gP1ms_25((dix(8, gfi_2705(x_3769, x_3768), gfj_2708(x_3769, x_3768), 2, 0) + ((x_3786 // t_3806) - t_3807)))) + gP1ms_25((dix(13, x_3769, 0, 0, 0) + (x_3786 % t_3806)))) if (x_3786 < t_3805) else (((gP1ms_25((dix(0, x_3769, ((x_3769 + 1) % 4), 0, 0) + (x_3786 - t_3805))) if ((x_3786 - t_3805) < t_3816) else gP1ms_25((dix(0, x_3769, ((x_3769 + 2) % 4), 0, 0) + ((x_3786 - t_3805) - t_3816)))) if ((x_3786 - t_3805) < t_3815) else gP1ms_25((dix(0, x_3769, ((x_3769 + 3) % 4), 0, 0) + ((x_3786 - t_3805) - t_3815)))) if ((x_3786 - t_3805) < t_3812) else gP1ms_25((dix(13, x_3769, 0, 0, 0) + ((x_3786 - t_3805) - t_3812))))) if (x_3786 < t_3800) else gP1ms_25((dix(14, x_3768, x_3769, 0, 0) + (x_3786 - t_3800))))))
 t_3819 = dix(14, x_3768, x_3769, 0, 1)
 return ((sqrt(sum((gms1_10((t_3817(x_3785, 0) * t_3817(x_3785, 0)), (t_3817(x_3785, 1) + t_3817(x_3785, 1)), gsq1_23((t_3817(x_3785, 2) + t_3817(x_3785, 2)))) + (real(2) * sum(gms1_10((t_3817(x_3785, 0) * t_3817(x_3818, 0)), (t_3817(x_3785, 1) + t_3817(x_3818, 1)), gsq1_23((t_3817(x_3785, 2) + t_3817(x_3818, 2)))) for x_3818 in range(x_3785)))) for x_3785 in range(t_3784))) * (gDatnu_2709(x_3769, x_3768) + gDatd0_2774(x_3769, x_3768))) + (sqrt(sum((gms1_10((gP1ms_19((dix(14, x_3768, x_3769, 0, 0) + x_3820)) * gP1ms_19((dix(14, x_3768, x_3769, 0, 0) + x_3820))), (gP1ms_21((dix(14, x_3768, x_3769, 0, 0) + x_3820)) + gP1ms_21((dix(14, x_3768, x_3769, 0, 0) + x_3820))), gsq1_23((gP1ms_25((dix(14, x_3768, x_3769, 0, 0) + x_3820)) + gP1ms_25((dix(14, x_3768, x_3769, 0, 0) + x_3820))))) + (real(2) * sum(gms1_10((gP1ms_19((dix(14, x_3768, x_3769, 0, 0) + x_3820)) * gP1ms_19((dix(14, x_3768, x_3769, 0, 0) + x_3821))), (gP1ms_21((dix(14, x_3768, x_3769, 0, 0) + x_3820)) + gP1ms_21((dix(14, x_3768, x_3769, 0, 0) + x_3821))), gsq1_23((gP1ms_25((dix(14, x_3768, x_3769, 0, 0) + x_3820)) + gP1ms_25((dix(14, x_3768, x_3769, 0, 0) + x_3821))))) for x_3821 in range(x_3820)))) for x_3820 in range(t_3819))) * gDatdu_3833T(x_3769, x_3768)))
@table(4, 4)
def gDatf3_3834T(i: Nat, j: Nat) -> Real:
 earlier = gDatf3_3834T(i - 1, j) if 0 < i else real(0)
 return gDatf3_3834(i, j)
@table(4, 4)
def gDatf0_3835(x_3573: Nat, x_3574: Nat) -> Real:
 return (((((gDatf1_3739T(x_3573, x_3574) + gDatf2_3767(x_3573, x_3574, 0)) + gDatf2_3767(x_3573, x_3574, 1)) + gDatf3_3834T(x_3573, x_3574)) + (((sqrt(sqrt((real(2) * gDatt_2048(x_3574)))) * (gDatnu_2709(x_3574, x_3573) + gDatd0_2774(x_3574, x_3573))) * (gDatre_3279(x_3574, x_3573) + gDateP_3314(x_3574, x_3573))) + (abs(gDateS_2935(x_3574, x_3573)) * (gDatnu_2709(x_3574, x_3573) + gDatd0_2774(x_3574, x_3573))))) + (gDatrb_3104(x_3574) * ((gDatnu_2709(x_3574, x_3573) + gDatd0_2774(x_3574, x_3573)) + sqrt(((sqrt(gDattu_3127(x_3574, x_3573)) + sqrt(gDatdT_3565(x_3574, x_3573))) ** 2)))))
# Left out here: 20 repetitive lines, which define gDatd966_3850, gDatdw_3876.

@table(4, 4)
def gDatdw_3876T(i: Nat, j: Nat) -> Real:
 earlier = gDatdw_3876T(i - 1, j) if 0 < i else real(0)
 return gDatdw_3876(i, j)
@table(4, 4, 4)
def gDate0_3880(x_3836: Nat, x_3837: Nat, x_3838: Nat) -> Real:
 t_3839 = dix(11, x_3836, x_3837, x_3838, 3)
 def t_3855f() -> Nat:
  def t_3853f() -> Nat:
   t_3851 = dix(0, x_3838, x_3836, 0, 1)
   t_3852 = dix(13, x_3838, 0, 0, 1)
   return (t_3851 + t_3852)
  t_3853 = t_3853f()
  t_3854 = dix(10, x_3836, x_3837, x_3838, 1)
  return (t_3853 + t_3854)
 t_3855 = t_3855f()
 def t_3861f() -> Nat:
  t_3859 = dix(0, x_3838, x_3836, 0, 1)
  t_3860 = dix(13, x_3838, 0, 0, 1)
  return (t_3859 + t_3860)
 t_3861 = t_3861f()
 t_3862 = dix(0, x_3838, x_3836, 0, 1)
 @table(t_3855, 3)
 def t_3863(x_3857: Nat, x_3858: Nat) -> Real:
  return (((gP1ms_19((dix(0, x_3838, x_3836, 0, 0) + x_3857)) if (x_3857 < t_3862) else ((-real(1)) * (gDatoy_1968(x_3838, x_3838, x_3836) * (gRawxx_84(x_3838, (x_3857 - t_3862)) * gP1ms_19((dix(13, x_3838, 0, 0, 0) + (x_3857 - t_3862))))))) if (x_3857 < t_3861) else ((-real(1)) * gP1ms_19((dix(10, x_3836, x_3837, x_3838, 0) + (x_3857 - t_3861))))) if (x_3858 == 0) else (((gP1ms_21((dix(0, x_3838, x_3836, 0, 0) + x_3857)) if (x_3857 < t_3862) else gP1ms_21((dix(13, x_3838, 0, 0, 0) + (x_3857 - t_3862)))) if (x_3857 < t_3861) else gP1ms_21((dix(10, x_3836, x_3837, x_3838, 0) + (x_3857 - t_3861)))) if (x_3858 == 1) else ((gP1ms_25((dix(0, x_3838, x_3836, 0, 0) + x_3857)) if (x_3857 < t_3862) else gP1ms_25((dix(13, x_3838, 0, 0, 0) + (x_3857 - t_3862)))) if (x_3857 < t_3861) else gP1ms_25((dix(10, x_3836, x_3837, x_3838, 0) + (x_3857 - t_3861))))))
 t_3877 = dix(10, x_3836, x_3837, x_3838, 1)
 return (((sqrt(sum((gms2_2197((gP2ms_2206((dix(11, x_3836, x_3837, x_3838, 2) + x_3840)) * gP2ms_2206((dix(11, x_3836, x_3837, x_3838, 2) + x_3840))), (gP2ms_2208((dix(11, x_3836, x_3837, x_3838, 2) + x_3840)) + gP2ms_2208((dix(11, x_3836, x_3837, x_3838, 2) + x_3840))), (gP2ms_2212((dix(11, x_3836, x_3837, x_3838, 2) + x_3840)) + gP2ms_2212((dix(11, x_3836, x_3837, x_3838, 2) + x_3840))), (gP2ms_2210((dix(11, x_3836, x_3837, x_3838, 2) + x_3840)) + gP2ms_2210((dix(11, x_3836, x_3837, x_3838, 2) + x_3840))), (gP2ms_2214((dix(11, x_3836, x_3837, x_3838, 2) + x_3840)) + gP2ms_2214((dix(11, x_3836, x_3837, x_3838, 2) + x_3840))), (gP2ms_2216((dix(11, x_3836, x_3837, x_3838, 2) + x_3840)) + gP2ms_2216((dix(11, x_3836, x_3837, x_3838, 2) + x_3840)))) + (real(2) * sum(gms2_2197((gP2ms_2206((dix(11, x_3836, x_3837, x_3838, 2) + x_3840)) * gP2ms_2206((dix(11, x_3836, x_3837, x_3838, 2) + x_3841))), (gP2ms_2208((dix(11, x_3836, x_3837, x_3838, 2) + x_3840)) + gP2ms_2208((dix(11, x_3836, x_3837, x_3838, 2) + x_3841))), (gP2ms_2212((dix(11, x_3836, x_3837, x_3838, 2) + x_3840)) + gP2ms_2212((dix(11, x_3836, x_3837, x_3838, 2) + x_3841))), (gP2ms_2210((dix(11, x_3836, x_3837, x_3838, 2) + x_3840)) + gP2ms_2210((dix(11, x_3836, x_3837, x_3838, 2) + x_3841))), (gP2ms_2214((dix(11, x_3836, x_3837, x_3838, 2) + x_3840)) + gP2ms_2214((dix(11, x_3836, x_3837, x_3838, 2) + x_3841))), (gP2ms_2216((dix(11, x_3836, x_3837, x_3838, 2) + x_3840)) + gP2ms_2216((dix(11, x_3836, x_3837, x_3838, 2) + x_3841)))) for x_3841 in range(x_3840)))) for x_3840 in range(t_3839))) * gDatd966_3850(0, x_3838)) + ((gDatnu_2709(x_3836, x_3837) + gDatd0_2774(x_3836, x_3837)) * sqrt(sum((gms1_10((t_3863(x_3856, 0) * t_3863(x_3856, 0)), (t_3863(x_3856, 1) + t_3863(x_3856, 1)), gsq1_23((t_3863(x_3856, 2) + t_3863(x_3856, 2)))) + (real(2) * sum(gms1_10((t_3863(x_3856, 0) * t_3863(x_3864, 0)), (t_3863(x_3856, 1) + t_3863(x_3864, 1)), gsq1_23((t_3863(x_3856, 2) + t_3863(x_3864, 2)))) for x_3864 in range(x_3856)))) for x_3856 in range(t_3855))))) + (gDatdw_3876T(x_3836, x_3837) * sqrt(sum((gms1_10((gP1ms_19((dix(10, x_3836, x_3837, x_3838, 0) + x_3878)) * gP1ms_19((dix(10, x_3836, x_3837, x_3838, 0) + x_3878))), (gP1ms_21((dix(10, x_3836, x_3837, x_3838, 0) + x_3878)) + gP1ms_21((dix(10, x_3836, x_3837, x_3838, 0) + x_3878))), gsq1_23((gP1ms_25((dix(10, x_3836, x_3837, x_3838, 0) + x_3878)) + gP1ms_25((dix(10, x_3836, x_3837, x_3838, 0) + x_3878))))) + (real(2) * sum(gms1_10((gP1ms_19((dix(10, x_3836, x_3837, x_3838, 0) + x_3878)) * gP1ms_19((dix(10, x_3836, x_3837, x_3838, 0) + x_3879))), (gP1ms_21((dix(10, x_3836, x_3837, x_3838, 0) + x_3878)) + gP1ms_21((dix(10, x_3836, x_3837, x_3838, 0) + x_3879))), gsq1_23((gP1ms_25((dix(10, x_3836, x_3837, x_3838, 0) + x_3878)) + gP1ms_25((dix(10, x_3836, x_3837, x_3838, 0) + x_3879))))) for x_3879 in range(x_3878)))) for x_3878 in range(t_3877)))))
def gDateI_3997(x_3884: Nat, x_3885: Nat, x_3886: Nat, x_3887: Nat, x_3888: Nat, x_3889: Nat) -> Real:
 def t_3892f() -> Nat:
  t_3890 = dix((10 + x_3888), x_3884, x_3885, (x_3888 * x_3886), 3)
  t_3891 = dix((10 + x_3889), x_3884, x_3885, (x_3889 * x_3886), 3)
  return (t_3890 * t_3891)
 t_3892 = t_3892f()
 t_3899 = dix((10 + x_3889), x_3884, x_3885, (x_3889 * x_3886), 3)
 @table(t_3892, 6)
 def t_3900(x_3897: Nat, x_3898: Nat) -> Real:
  return ((gP2ms_2206((dix((10 + x_3888), x_3884, x_3885, (x_3888 * x_3886), 2) + (x_3897 // t_3899))) * gP2ms_2206((dix((10 + x_3889), x_3884, x_3885, (x_3889 * x_3886), 2) + (x_3897 % t_3899)))) if (x_3898 == 0) else ((gP2ms_2210((dix((10 + x_3888), x_3884, x_3885, (x_3888 * x_3886), 2) + (x_3897 // t_3899))) + gP2ms_2210((dix((10 + x_3889), x_3884, x_3885, (x_3889 * x_3886), 2) + (x_3897 % t_3899)))) if (x_3898 == 1) else ((gP2ms_2212((dix((10 + x_388… (the rest is unrolled code or a table)
@table(4, 4)
def gDatcU_4012(x_4010: Nat, x_4011: Nat) -> Real:
 return sqrt(sqrt(((real(2) * ((sqrt(gDattu_3127(x_4010, x_4011)) + sqrt(gDatdT_3565(x_4010, x_4011))) ** 2)) * ((gDatnu_2709(x_4010, x_4011) + gDatd0_2774(x_4010, x_4011)) ** 2))))
# Left out here: 4 repetitive lines, which define gDatc966_4019.

def gDateT_4021(x_3881: Nat, x_3882: Nat, x_3883: Nat) -> Real:
 def f_4020() -> Real:
  t_3998 = dix(10, x_3881, x_3882, 0, 3)
  t_4000 = dix(11, x_3881, x_3882, x_3883, 3)
  t_4002 = dix(4, x_3883, 0, 0, 1)
  t_4008 = dix(10, x_3881, x_3882, x_3883, 1)
  return (sqrt(((gDateI_3997(x_3881, x_3882, x_3883, 2, 0, 0) - (real(2) * ((sum(sum(gms2_2197((gP2ms_2206((dix(10, x_3881, x_3882, 0, 2) + x_3999)) * gP2ms_2206((dix(11, x_3881, x_3882, x_3883, 2) + x_4001))), (gP2ms_2208((dix(10, x_3881, x_3882, 0, 2) + x_3999)) + gP2ms_2208((dix(11, x_3881, x_3882, x_3883, 2) + x_4001))), (gP2ms_2212((dix(10, x_3881, x_3882, 0, 2) + x_3999)) + gP2ms_2212((dix(11, x_3881, x_3882, x_3883, 2) + x_4001))), (gP2ms_2210((dix(10, x_3881, x_3882, 0, 2) + x_3999)) + gP2ms_2210((dix(11, x_3881, x_3882, x_3883, 2) + x_4001))), (gP2ms_2214((dix(10, x_3881, x_3882, 0, 2 … (3060 more characters)
 return (f_4020() if ((x_3881 != x_3883) and (x_3882 != x_3883)) else real(0))
@table(4, 4, 4)
def gDateT_4021T(i: Nat, j: Nat, k: Nat) -> Real:
 earlier = gDateT_4021T(i - 1, j, k) if 0 < i else real(0)
 return gDateT_4021(i, j, k)
# Left out here: 19 repetitive lines, which define gDatxH_4041.

@table(4, 4, 4, 4)
def gDatxS_4051(x_4042: Nat, x_4043: Nat, x_4044: Nat, x_4045: Nat) -> Real:
 t_4046 = dix(8, x_4042, x_4043, x_4045, 3)
 t_4048 = dix(4, x_4044, 1, 0, 1)
 return (sum(((3e-9 / gnn_9(gP2ms_2208((dix(8, x_4042, x_4043, x_4045, 2) + x_4047)))) * sqrt(gms1_10((gms1_10(gP2ms_2206((dix(8, x_4042, x_4043, x_4045, 2) + x_4047)), gP2ms_2208((dix(8, x_4042, x_4043, x_4045, 2) + x_4047)), gsq1_23(gP2ms_2214((dix(8, x_4042, x_4043, x_4045, 2) + x_4047)))) * gms1_10(gP2ms_2206((dix(8, x_4042, x_4043, x_4045, 2) + x_4047)), gP2ms_2208((dix(8, x_4042, x_4043, x_4045, 2) + x_4047)), gsq1_23(gP2ms_2214((dix(8, x_4042, x_4043, x_4045, 2) + x_4047))))), ((((gP2ms_2208((dix(8, x_4042, x_4043, x_4045, 2) + x_4047)) * gP2ms_2210((dix(8, x_4042, x_4043, x_4045, 2) + x_4047))) - (gP2ms_2212((dix(8, x_4042, x_4043, x_4045, 2) + x_4047)) * gP2ms_2212((dix(8, x_4042, x_4043, x_4045, 2) + x_4047)))) / gP2ms_2208((dix(8, x_4042, x_4043, x_4045, 2) + x_4047))) + (((gP2ms_2208((dix(8, x_4042, x_4043, x_4045, 2) + x_4047)) * gP2ms_2210((dix(8, x_4042, x_4043, x_4045, 2) + x_4047))) - (gP2ms_2212((dix(8, x_4042, x_4043, x_4045, 2) + x_4047)) * gP2ms_2212((dix(8, x_4042, x_4043, x_4045, 2) + x_4047)))) / gP2ms_2208((dix(8, x_4042, x_4043, x_4045, 2) + x_4047)))), gsq1_23(((gP2ms_2216((dix(8, x_4042, x_4043, x_4045, 2) + x_4047)) - ((gP2ms_2212((dix(8, x_4042, x_4043, x_4045, 2) + x_4047)) * gP2ms_2214((dix(8, x_4042, x_4043, x_4045, 2) + x_4047))) / gP2ms_2208((dix(8, x_4042, x_4043, x_4045, 2) + x_4047)))) + (gP2ms_2216((dix(8, x_4042, x_4043, x_4045, 2) + x_4047)) - ((gP2ms_2212((dix(8, x_4042, x_4043, x_4045, 2) + x_4047)) * gP2ms_2214((dix(8, x_4042, x_4043, x_4045, 2) + x_4047))) / gP2ms_2208((dix(8, x_4042, x_4043, x_4045, 2) + x_4047))))))))) for x_4047 in range(t_4046)) * sqrt(sum((gms1_10((gP1ms_19((dix(4, x_4044, 1, 0, 0) + x_4049)) * gP1ms_19((dix(4, x_4044, 1, 0, 0) + x_4049))), (gP1ms_21((dix(4, x_4044, 1, 0, 0) + x_4049)) + gP1ms_21((dix(4, x_4044, 1, 0, 0) + x_4049))), gsq1_23((gP1ms_25((dix(4, x_4044, 1, 0, 0) + x_4049)) + gP1ms_25((dix(4, x_4044, 1, 0, 0) + x_4049))))) + (real(2) * sum(gms1_10((gP1ms_19((dix(4, x_4044, 1, 0, 0) + x_4049)) * gP1ms_19((dix(4, x_4044, 1, 0, 0) + x_4050))), (gP1ms_21((dix(4, x_4044, 1, 0, 0) + x_4049)) + gP1ms_21((dix(4, x_4044, 1, 0, 0) + x_4050))), gsq1_23((gP1ms_25((dix(4, x_4044, 1, 0, 0) + x_4049)) + gP1ms_25((dix(4, x_4044, 1, 0, 0) + x_4050))))) for x_4050 in range(x_4049)))) for x_4049 in range(t_4048))))
def gkX_4133(x_4090: Nat, x_4091: Nat, x_4092: Nat, x_4093: Nat, x_4094: Nat, x_4095: Nat, x_4096: Nat, x_4097: Nat, x_4098: Nat, x_4099: Nat, x_4100: Nat, x_4101: Nat, x_4102: Nat) -> Nat:
 x_4103 = gadf_1823(x_4094, x_4095)
 def f_4132() -> Nat:
  x_4104 = gnsh_1829(x_4093)
  x_4105 = (x_4093 * ((x_4104 * x_4104) * (x_4104 * x_4104)))
  x_4106 = grsq_1837(x_4105)
  x_4107 = gfmul_1827(gfmul_1827(x_4105, x_4106), x_4106)
  def f_4131() -> Nat:
   x_4108 = gfmul_1827((x_4103 * (x_4104 * x_4104)), x_4106)
   def f_4130() -> Nat:
    x_4109 = gnrm_1845(x_4091, x_4092, x_4104, x_4106)
    x_4110 = gfmul_1827(x_4109, x_4109)
    def f_4129() -> Nat:
     x_4111 = gnrm_1845(x_4091, x_4091, x_4104, x_4106)
     x_4112 = gnrm_1845(x_4092, x_4092, x_4104, x_4106)
     x_4113 = ((x_4111 + x_4111) + x_4111)
     x_4114 = ((x_4112 + x_4112) + x_4112)
     x_4115 = gadf_1823((gfmul_1827(x_4101, x_4112) + x_4113), (gfmul_1827(x_4102, x_4111) + x_4114))
     x_4116 = gfmul_1827((gfmul_1827(x_4101, x_4111) + gfmul_1827(x_4102, x_4112)), x_4108)
     x_4117 = gfmul_1827((x_4113 + x_4114), x_4108)
     x_4118 = (gadf_1823((x_4099 + x_4117), (x_4100 + x_4116)) if (x_4095 <= x_4094) else gadf_1823((x_4099 + x_4116), (x_4100 + x_4117)))
     x_4119 = (x_4098 + gfmul_1827(x_4115, x_4115))
     x_4120 = max(x_4119, (gfmul_1827(x_4118, x_4118) // 35))
     x_4121 = gnsh_1829(x_4120)
     x_4122 = (x_4120 * ((x_4121 * x_4121) * (x_4121 * x_4121)))
     x_4123 = grsq_1837(x_4122)
     x_4124 = gfmul_1827(gfmul_1827(x_4122, x_4123), x_4123)
     def f_4128() -> Nat:
      x_4125 = gfmul_1827((x_4118 * (x_4121 * x_4121)), x_4123)
      def f_4127() -> Nat:
       x_4126 = gnrm_1845(x_4096, x_4097, x_4121, x_4123)
       return gfmul_1827(x_4090, gfmul_1827(gfmul_1827(gfmul_1827(x_4110, x_4109), gtay_1859(0, x_4108)), gfmul_1827(x_4126, gtay_1859(1, x_4125))))
      return (f_4127() if (x_4125 < 1729382256910270464) else 9223372036854775808)
     return (f_4128() if ((x_4122 < 9223372036854775808) and ((x_4123 < 288230376151711744) and ((288230376151711616 <= x_4124) and (x_4124 <= 288230376151711872)))) else 9223372036854775808)
    return (f_4129() if ((x_4101 < 1729382256910270464) and (x_4102 < 1729382256910270464)) else 9223372036854775808)
   return (f_4130() if (x_4108 < 1729382256910270464) else 9223372036854775808)
  return (f_4131() if ((x_4105 < 9223372036854775808) and ((x_4106 < 288230376151711744) and ((288230376151711616 <= x_4107) and (x_4107 <= 288230376151711872)))) else 9223372036854775808)
 return (0 if (x_4093 < gfmul_1827((x_4103 // 35), x_4103)) else f_4132())
def gkXR_4170(x_4159: Real, x_4160: Real, x_4161: Real, x_4162: Real, x_4163: Real, x_4164: Real, x_4165: Real, x_4166: Real, x_4167: Real, x_4168: Real) -> Real:
 x_4169 = (x_4165 + ((((x_4167 * (x_4160 * x_4160)) - (x_4168 * (x_4159 * x_4159))) / sqrt(x_4161)) ** 2))
 return (gkR_1927(0, x_4159, x_4160, x_4161, (x_4162 ** 2)) * gkR_1927(2, x_4163, x_4164, x_4169, ((x_4166 - ((((x_4167 * (x_4159 * x_4159)) + (x_4168 * (x_4160 * x_4160))) / sqrt(x_4161)) * (x_4162 / sqrt(x_4161)))) ** 2)))
def gDatxq_4174(x_4052: Nat, x_4053: Nat, x_4054: Nat) -> Real:
 def f_4173() -> Real:
  def t_4057f() -> Nat:
   t_4055 = dix(4, x_4054, 0, 0, 1)
   t_4056 = dix(6, x_4052, x_4053, 0, 3)
   return (t_4055 * t_4056)
  t_4057 = t_4057f()
  t_4062 = dix(6, x_4052, x_4053, 0, 3)
  @table(t_4057, 6)
  def t_4063(x_4060: Nat, x_4061: Nat) -> Real:
   return ((gP1ms_19((dix(4, x_4054, 0, 0, 0) + (x_4060 // t_4062))) * gP2ms_2206((dix(6, x_4052, x_4053, 0, 2) + (x_4060 % t_4062)))) if (x_4061 == 0) else ((gP1ms_21((dix(4, x_4054, 0, 0, 0) + (x_4060 // t_4062))) + gP2ms_2208((dix(6, x_4052, x_4053, 0, 2) + (x_4060 % t_4062)))) if (x_4061 == 1) else (gP2ms_2212((dix(6, x_4052, x_4053, 0, 2) + (x_4060 % t_4062))) if (x_4061 == 2) else (gP2ms_2210((dix(6, x_4052, x_4053, 0, 2) + (x_4060 % t_4062))) if (x_4061 == 3) else ((gP1ms_25((dix(4, x_4054, 0, 0, 0) + (x_4060 // t_4062))) + gP2ms_2214((dix(6, x_4052, x_4053, 0, 2) + (x_4060 % t_4062)))) if (x_4061 == 4) else gP2ms_2216((dix(6, x_4052, x_4053, 0, 2) + (x_4060 % t_4062))))))))
  def t_4064(x_4059: Nat) -> Real:
   return ((gms1_10(gms1_10(t_4063(x_4059, 0), t_4063(x_4059, 1), gsq1_23(t_4063(x_4059, 4))), (((t_4063(x_4059, 1) * t_4063(x_4059, 3)) - (t_4063(x_4059, 2) * t_4063(x_4059, 2))) / t_4063(x_4059, 1)), gsq1_23((t_4063(x_4059, 5) - ((t_4063(x_4059, 2) * t_4063(x_4059, 4)) / t_4063(x_4059, 1))))) / (gqr_1752((real(1) / (((t_4063(x_4059, 1) * t_4063(x_4059, 3)) - (t_4063(x_4059, 2) * t_4063(x_4059, 2))) / t_4063(x_4059, 1)))) ** gpw_1754(0))) / gqr_1752((real(1) / t_4063(x_4059, 1))))
  def t_4066(x_4065: Nat) -> Real:
   return (real(1) / (((t_4063(x_4065, 1) * t_4063(x_4065, 3)) - (t_4063(x_4065, 2) * t_4063(x_4065, 2))) / t_4063(x_4065, 1)))
  def t_4070(x_4069: Nat) -> Real:
   return (((t_4063(x_4069, 5) - ((t_4063(x_4069, 2) * t_4063(x_4069, 4)) / t_4063(x_4069, 1))) / (((t_4063(x_4069, 1) * t_4063(x_4069, 3)) - (t_4063(x_4069, 2) * t_4063(x_4069, 2))) / t_4063(x_4069, 1))) + real(16))
  def t_4073(x_4072: Nat) -> Real:
   return (real(1) / t_4063(x_4072, 1))
  def t_4077(x_4076: Nat) -> Real:
   return (((((-t_4063(x_4076, 2)) / t_4063(x_4076, 1)) * ((t_4063(x_4076, 5) - ((t_4063(x_4076, 2) * t_4063(x_4076, 4)) / t_4063(x_4076, 1))) / (((t_4063(x_4076, 1) * t_4063(x_4076, 3)) - (t_4063(x_4076, 2) * t_4063(x_4076, 2))) / t_4063(x_4076, 1)))) + (t_4063(x_4076, 4) / t_4063(x_4076, 1))) + real(8))
  def t_4080(x_4079: Nat) -> Real:
   return ((((-t_4063(x_4079, 2)) / t_4063(x_4079, 1)) * (gqr_1752((real(1) / (((t_4063(x_4079, 1) * t_4063(x_4079, 3)) - (t_4063(x_4079, 2) * t_4063(x_4079, 2))) / t_4063(x_4079, 1)))) * gqr_1752((real(1) / (((t_4063(x_4079, 1) * t_4063(x_4079, 3)) - (t_4063(x_4079, 2) * t_4063(x_4079, 2))) / t_4063(x_4079, 1)))))) + real(3))
  t_4083 = sum(((((gout_1794(t_4066(x_4082)) + gout_1794(t_4070(x_4082))) + gout_1794(t_4073(x_4082))) + gout_1794(t_4077(x_4082))) + gout_1794(t_4080(x_4082))) for x_4082 in range(t_4057))
  t_4087 = (1e-30 + sum(abs(t_4064(x_4086)) for x_4086 in range(t_4057)))
  @table(t_4057)
  def t_4088(x_4085: Nat) -> Nat:
   return gfl_1785(((max((real(1) * t_4064(x_4085)), real(0)) / t_4087) * real(1)))
  @table(t_4057)
  def t_4135(x_4134: Nat) -> Nat:
   return gfl_1785(gqr_1752(t_4066(x_4134)))
  @table(t_4057)
  def t_4137(x_4136: Nat) -> Nat:
   return gfl_1785(t_4066(x_4136))
  @table(t_4057)
  def t_4139(x_4138: Nat) -> Nat:
   return gfl_1785(t_4070(x_4138))
  @table(t_4057)
  def t_4141(x_4140: Nat) -> Nat:
   return gfl_1785(gqr_1752(t_4073(x_4140)))
  @table(t_4057)
  def t_4143(x_4142: Nat) -> Nat:
   return gfl_1785(t_4073(x_4142))
  @table(t_4057)
  def t_4145(x_4144: Nat) -> Nat:
   return gfl_1785(t_4077(x_4144))
  @table(t_4057)
  def t_4147(x_4146: Nat) -> Nat:
   return gfl_1785(t_4080(x_4146))
  @table(t_4057)
  def t_4153(x_4152: Nat) -> Nat:
   return gfl_1785(((max(((-real(1)) * t_4064(x_4152)), real(0)) / t_4087) * real(1)))
  def f_4171(x_4058: Nat) -> Real:
   x_4067 = gfl_1785(gqr_1752(t_4066(x_4058)))
   x_4068 = gfl_1785(t_4066(x_4058))
   x_4071 = gfl_1785(t_4070(x_4058))
   x_4074 = gfl_1785(gqr_1752(t_4073(x_4058)))
   x_4075 = gfl_1785(t_4073(x_4058))
   x_4078 = gfl_1785(t_4077(x_4058))
   x_4081 = gfl_1785(t_4080(x_4058))
   def f_4149() -> Nat:
    def f_4148(x_4084: Nat) -> Nat:
     x_4089 = t_4088(x_4084)
     return (0 if (x_4089 == 0) else gkX_4133(x_4089, x_4067, t_4135(x_4084), (x_4068 + t_4137(x_4084)), x_4071, t_4139(x_4084), x_4074, t_4141(x_4084), (x_4075 + t_4143(x_4084)), x_4078, t_4145(x_4084), x_4081, t_4147(x_4084)))
    return sum(f_4148(x_4084) for x_4084 in range(t_4057))
   x_4150 = (f_4149() if (((t_4083 + ((((gout_1794(t_4066(x_4058)) + gout_1794(t_4070(x_4058))) + gout_1794(t_4073(x_4058))) + gout_1794(t_4077(x_4058))) + gout_1794(t_4080(x_4058)))) == 0) and (gep_1799((real(1000) * gep_1799(4e-18, abs(t_4066(x_4058)))), abs(t_4073(x_4058))) <= 1e-5)) else 9223372036854775808)
   def f_4156() -> Nat:
    def f_4155(x_4151: Nat) -> Nat:
     x_4154 = t_4153(x_4151)
     return (0 if (x_4154 == 0) else gkX_4133(x_4154, x_4067, t_4135(x_4151), (x_4068 + t_4137(x_4151)), x_4071, t_4139(x_4151), x_4074, t_4141(x_4151), (x_4075 + t_4143(x_4151)), x_4078, t_4145(x_4151), x_4081, t_4147(x_4151)))
    return sum(f_4155(x_4151) for x_4151 in range(t_4057))
   x_4157 = (f_4156() if (((t_4083 + ((((gout_1794(t_4066(x_4058)) + gout_1794(t_4070(x_4058))) + gout_1794(t_4073(x_4058))) + gout_1794(t_4077(x_4058))) + gout_1794(t_4080(x_4058)))) == 0) and (gep_1799((real(1000) * gep_1799(4e-18, abs(t_4066(x_4058)))), abs(t_4073(x_4058))) <= 1e-5)) else 0)
   return (t_4064(x_4058) * ((((gfx_1918(x_4150) - gfx_1918(x_4157)) * t_4087) / real(1)) if ((x_4150 < 9223372036854775808) and (x_4157 < 9223372036854775808)) else sum((t_4064(x_4158) * gkXR_4170(gqr_1752(t_4066(x_4058)), gqr_1752(t_4066(x_4158)), (t_4066(x_4058) + t_4066(x_4158)), (t_4070(x_4058) - t_4070(x_4158)), gqr_1752(t_4073(x_4058)), gqr_1752(t_4073(x_4158)), (t_4073(x_4058) + t_4073(x_4158)), (t_4077(x_4058) - t_4077(x_4158)), (t_4080(x_4058) - real(3)), (t_4080(x_4158) - real(3)))) for x_4158 in range(t_4057))))
  return (((gkC_1744(0) * gkC_1744(2)) * sum(f_4171(x_4058) for x_4058 in range(t_4057))) + ((gkC_1744(0) * gkC_1744(2)) * sum((abs(t_4064(x_4172)) * (t_4087 * (((real(16) * gep_1799((real(1000) * gep_1799(4e-18, abs(t_4066(x_4172)))), abs(t_4073(x_4172)))) if (gep_1799((real(1000) * gep_1799(4e-18, abs(t_4066(x_4172)))), abs(t_4073(x_4172))) <= 1e-5) else real(0)) + (((real(t_4057) * real(2)) * (7e-18 + (2e-18 * (real(1) + ((real(16) * gep_1799((real(1000) * gep_1799(4e-18, abs(t_4066(x_4172)))), abs(t_4073(x_4172)))) if (gep_1799((real(1000) * gep_1799(4e-18, abs(t_4066(x_4172)))), abs(t_4073(x_4172))) <= 1e-5) else real(0)))))) / real(1))))) for x_4172 in range(t_4057))))
 return (f_4173() if ((x_4052 // 3) == (x_4054 // 3)) else real(0))
@table(4, 4, 4)
def gDatxq_4174T(i: Nat, j: Nat, k: Nat) -> Real:
 earlier = gDatxq_4174T(i - 1, j, k) if 0 < i else real(0)
 return gDatxq_4174(i, j, k)
@table(4, 4, 4)
def gDatxr_4178(x_4175: Nat, x_4176: Nat, x_4177: Nat) -> Real:
 return ((gDatd966_3850(0, x_4177) * gDatcU_4012(x_4175, x_4176)) + (gDatc966_4019(x_4177) * gDatdu_3833T(x_4175, x_4176)))
def gP2ex0_4195(x_4189: Real, x_4190: Real, x_4191: Real, x_4192: Real, x_4193: Real, x_4194: Real) -> Real:
 return (gms1_10(x_4189, x_4190, gsq1_23(x_4191)) * gfc_467(gsq1_23(((x_4192 * (x_4191 / x_4190)) + x_4193)), (x_4194 + ((x_4192 * x_4192) / x_4190))))
@table(4, 4, 4)
def gDatxP_4230(x_4179: Nat, x_4180: Nat, x_4181: Nat) -> Real:
 def t_4184f() -> Nat:
  t_4182 = dix(4, x_4181, 0, 0, 1)
  t_4183 = dix(6, x_4179, x_4180, 0, 3)
  return (t_4182 * t_4183)
 t_4184 = t_4184f()
 def t_4187f() -> Nat:
  t_4186 = dix(8, x_4179, x_4180, x_4181, 3)
  return (t_4186 + t_4186)
 t_4187 = t_4187f()
 t_4199 = dix(6, x_4179, x_4180, 0, 3)
 @table(t_4184, 6)
 def t_4200(x_4197: Nat, x_4198: Nat) -> Real:
  return ((gP1ms_19((dix(4, x_4181, 0, 0, 0) + (x_4197 // t_4199))) * gP2ms_2206((dix(6, x_4179, x_4180, 0, 2) + (x_4197 % t_4199)))) if (x_4198 == 0) else ((gP1ms_21((dix(4, x_4181, 0, 0, 0) + (x_4197 // t_4199))) + gP2ms_2208((dix(6, x_4179, x_4180, 0, 2) + (x_4197 % t_4199)))) if (x_4198 == 1) else (gP2ms_2212((dix(6, x_4179, x_4180, 0, 2) + (x_4197 % t_4199))) if (x_4198 == 2) else (gP2ms_2210((dix(6, x_4179, x_4180, 0, 2) + (x_4197 % t_4199))) if (x_4198 == 3) else ((gP1ms_25((dix(4, x_4181, 0, 0, 0) + (x_4197 // t_4199))) + gP2ms_2214((dix(6, x_4179, x_4180, 0, 2) + (x_4197 % t_4199)))) if (x_4198 == 4) else gP2ms_2216((dix(6, x_4179, x_4180, 0, 2) + (x_4197 % t_4199))))))))
 @table(t_4184)
 def t_4201(x_4196: Nat) -> Real:
  return gms1_10(t_4200(x_4196, 0), t_4200(x_4196, 1), gsq1_23(t_4200(x_4196, 4)))
 t_4205 = dix(8, x_4179, x_4180, x_4181, 3)
 @table(t_4187, 6)
 def t_4206(x_4203: Nat, x_4204: Nat) -> Real:
  return ((((((real(500000000) * gP2ms_2208((dix(8, x_4179, x_4180, x_4181, 2) + x_4203))) / pi) * (1000000001e-9 ** 3)) * (gP2ms_2206((dix(8, x_4179, x_4180, x_4181, 2) + x_4203)) * exp(((real(1) - gla_3309) * ((gP2ms_2214((dix(8, x_4179, x_4180, x_4181, 2) + x_4203)) * gP2ms_2214((dix(8, x_4179, x_4180, x_4181, 2) + x_4203))) / gP2ms_2208((dix(8, x_4179, x_4180, x_4181, 2) + x_4203))))))) if (x_4203 < t_4205) else ((-real(1)) * (((real(500000000) * gP2ms_2208((dix(8, x_4179, x_4180, x_4181, 2) + (x_4203 - t_4205)))) / pi) * gP2ms_2206((dix(8, x_4179, x_4180, x_4181, 2) + (x_4203 - t_4205)))))) if (x_4204 == 0) else (((gla_3309 * gP2ms_2208((dix(8, x_4179, x_4180, x_4181, 2) + x_4203))) if (x_4203 < t_4205) else gP2ms_2208((dix(8, x_4179, x_4180, x_4181, 2) + (x_4203 - t_4205)))) if (x_4204 == 1) else (((gla_3309 * gP2ms_2212((dix(8, x_4179, x_4180, x_4181, 2) + x_4203))) if (x_4203 < t_4205) else gP2ms_2212((dix(8, x_4179, x_4180, x_4181, 2) + (x_4203 - t_4205)))) if (x_4204 == 2) else (((gP2ms_2210((dix(8, x_4179, x_4180, x_4181, 2) + x_4203)) + ((gla_3309 - real(1)) * ((gP2ms_2212((dix(8, x_4179, x_4180, x_4181, 2) + x_4203)) * gP2ms_2212((dix(8, x_4179, x_4180, x_4181, 2) + x_4203))) / gP2ms_2208((dix(8, x_4179, x_4180, x_4181, 2) + x_4203))))) if (x_4203 < t_4205) else gP2ms_2210((dix(8, x_4179, x_4180, x_4181, 2) + (x_4203 - t_4205)))) if (x_4204 == 3) else (((gla_3309 * gP2ms_2214((dix(8, x_4179, x_4180, x_4181, 2) + x_4203))) if (x_4203 < t_4205) else gP2ms_2214((dix(8, x_4179, x_4180, x_4181, 2) + (x_4203 - t_4205)))) if (x_4204 == 4) else ((gP2ms_2216((dix(8, x_4179, x_4180, x_4181, 2) + x_4203)) + ((gla_3309 - real(1)) * ((gP2ms_2212((dix(8, x_4179, x_4180, x_4181, 2) + x_4203)) * gP2ms_2214((dix(8, x_4179, x_4180, x_4181, 2) + x_4203))) / gP2ms_2208((dix(8, x_4179, x_4180, x_4181, 2) + x_4203))))) if (x_4203 < t_4205) else gP2ms_2216((dix(8, x_4179, x_4180, x_4181, 2) + (x_4203 - t_4205)))))))))
 @table(t_4187)
 def t_4207(x_4202: Nat) -> Real:
  return gms1_10(t_4206(x_4202, 0), t_4206(x_4202, 1), gsq1_23(t_4206(x_4202, 4)))
 @table(t_4184)
 def t_4209(x_4208: Nat) -> Real:
  return (((t_4200(x_4208, 1) * t_4200(x_4208, 3)) - (t_4200(x_4208, 2) * t_4200(x_4208, 2))) / t_4200(x_4208, 1))
 @table(t_4187)
 def t_4211(x_4210: Nat) -> Real:
  return (((t_4206(x_4210, 1) * t_4206(x_4210, 3)) - (t_4206(x_4210, 2) * t_4206(x_4210, 2))) / t_4206(x_4210, 1))
 @table(t_4184)
 def t_4213(x_4212: Nat) -> Real:
  return (t_4200(x_4212, 5) - ((t_4200(x_4212, 2) * t_4200(x_4212, 4)) / t_4200(x_4212, 1)))
 @table(t_4187)
 def t_4215(x_4214: Nat) -> Real:
  return (t_4206(x_4214, 5) - ((t_4206(x_4214, 2) * t_4206(x_4214, 4)) / t_4206(x_4214, 1)))
 @table(t_4184)
 def t_4217(x_4216: Nat) -> Real:
  return ((-t_4200(x_4216, 2)) / t_4200(x_4216, 1))
 @table(t_4187)
 def t_4219(x_4218: Nat) -> Real:
  return ((-t_4206(x_4218, 2)) / t_4206(x_4218, 1))
 @table(t_4184)
 def t_4221(x_4220: Nat) -> Real:
  return (t_4200(x_4220, 4) / t_4200(x_4220, 1))
 @table(t_4187)
 def t_4223(x_4222: Nat) -> Real:
  return (t_4206(x_4222, 4) / t_4206(x_4222, 1))
 @table(t_4184)
 def t_4225(x_4224: Nat) -> Real:
  return (real(1) / t_4200(x_4224, 1))
 @table(t_4187)
 def t_4227(x_4226: Nat) -> Real:
  return (real(1) / t_4206(x_4226, 1))
 return sqrt(((gDatxq_4174T(x_4179, x_4180, x_4181) - (real(2) * sum(sum(gP2ex0_4195((t_4201(x_4185) * t_4207(x_4188)), (t_4209(x_4185) + t_4211(x_4188)), (t_4213(x_4185) + t_4215(x_4188)), (t_4217(x_4185) - t_4219(x_4188)), (t_4221(x_4185) - t_4223(x_4188)), (t_4225(x_4185) + t_4227(x_4188))) for x_4188 in range(t_4187)) for x_4185 in range(t_4184)))) + sum((gP2ex0_4195((t_4207(x_4228) * t_4207(x_4228)), (t_4211(x_4228) + t_4211(x_4228)), (t_4215(x_4228) + t_4215(x_4228)), (t_4219(x_4228) - t_4219(x_4228)), (t_4223(x_4228) - t_4223(x_4228)), (t_4227(x_4228) + t_4227(x_4228))) + (real(2) * sum(gP2ex0_4195((t_4207(x_4228) * t_4207(x_4229)), (t_4211(x_4228) + t_4211(x_4229)), (t_4215(x_4228) + t_4215(x_4229)), (t_4219(x_4228) - t_4219(x_4229)), (t_4223(x_4228) - t_4223(x_4229)), (t_4227(x_4228) + t_4227(x_4229))) for x_4229 in range(x_4228)))) for x_4228 in range(t_4187))))
# Left out here: 40 repetitive lines, which define gDatdH_4255, gDatdv_4267.

@table(4, 4)
def gDatdS_4272(x_4268: Nat, x_4269: Nat) -> Real:
 t_4270 = dix(8, x_4268, x_4269, 1, 1)
 return sum((abs((gP1ms_19((dix(8, x_4268, x_4269, 1, 0) + x_4271)) * exp(((gP1ms_25((dix(8, x_4268, x_4269, 1, 0) + x_4271)) * gP1ms_25((dix(8, x_4268, x_4269, 1, 0) + x_4271))) / gP1ms_21((dix(8, x_4268, x_4269, 1, 0) + x_4271)))))) * 3e-9) for x_4271 in range(t_4270))
@table(4, 4, 2)
def gDatdP_4291(x_4273: Nat, x_4274: Nat, x_4275: Nat) -> Real:
 def t_4281f() -> Nat:
  def t_4278f() -> Nat:
   def f_4277() -> Nat:
    t_4276 = dix(7, min(x_4273, x_4274), max(x_4273, x_4274), 0, 1)
    return t_4276
   return (f_4277() if (x_4275 == 0) else 0)
  t_4278 = t_4278f()
  def t_4280f() -> Nat:
   t_4279 = dix(8, x_4273, x_4274, 1, 1)
   return (t_4279 + t_4279)
  t_4280 = t_4280f()
  return (t_4278 + t_4280)
 t_4281 = t_4281f()
 def t_4287f() -> Nat:
  def f_4286() -> Nat:
   t_4285 = dix(7, min(x_4273, x_4274), max(x_4273, x_4274), 0, 1)
   return t_4285
  return (f_4286() if (x_4275 == 0) else 0)
 t_4287 = t_4287f()
 t_4288 = dix(8, x_4273, x_4274, 1, 1)
 @table(t_4281, 3)
 def t_4289(x_4283: Nat, x_4284: Nat) -> Real:
  return ((gP1ms_19((dix(7, min(x_4273, x_4274), max(x_4273, x_4274), 0, 0) + x_4283)) if (x_4283 < t_4287) else ((-real(1)) * (((((real(500000000) * gP1ms_21((dix(8, x_4273, x_4274, 1, 0) + (x_4283 - t_4287)))) / pi) * (1000000001e-9 ** 3)) * (gP1ms_19((dix(8, x_4273, x_4274, 1, 0) + (x_4283 - t_4287))) * exp(((real(1) - gla_3309) * ((gP1ms_25((dix(8, x_4273, x_4274, 1, 0) + (x_4283 - t_4287))) * gP1ms_25((dix(8, x_4273, x_4274, 1, 0) + (x_4283 - t_4287)))) / gP1ms_21((dix(8, x_4273, x_4274, 1, 0) + (x_4283 - t_4287)))))))) if ((x_4283 - t_4287) < t_4288) else ((-real(1)) * (((real(500000000) * gP1ms_21((dix(8, x_4273, x_4274, 1, 0) + ((x_4283 - t_4287) - t_4288)))) / pi) * gP1ms_19((dix(8, x_4273, x_4274, 1, 0) + ((x_4283 - t_4287) - t_4288)))))))) if (x_4284 == 0) else ((gP1ms_21((dix(7, min(x_4273, x_4274), max(x_4273, x_4274), 0, 0) + x_4283)) if (x_4283 < t_4287) else ((gla_3309 * gP1ms_21((dix(8, x_4273, x_4274, 1, 0) + (x_4283 - t_4287)))) if ((x_4283 - t_4287) < t_4288) else gP1ms_21((dix(8, x_4273, x_4274, 1, 0) + ((x_4283 - t_4287) - t_4288))))) if (x_4284 == 1) else (gP1ms_25((dix(7, min(x_4273, x_4274), max(x_4273, x_4274), 0, 0) + x_4283)) if (x_4283 < t_4287) else ((gla_3309 * gP1ms_25((dix(8, x_4273, x_4274, 1, 0) + (x_4283 - t_4287)))) if ((x_4283 - t_4287) < t_4288) else gP1ms_25((dix(8, x_4273, x_4274, 1, 0) + ((x_4283 - t_4287) - t_4288)))))))
 return sqrt(sum((((gms1_10(t_4289(x_4282, 0), t_4289(x_4282, 1), gsq1_23(t_4289(x_4282, 2))) * gms1_10(t_4289(x_4282, 0), t_4289(x_4282, 1), gsq1_23(t_4289(x_4282, 2)))) * gfc_467(gsq1_23(((t_4289(x_4282, 2) / t_4289(x_4282, 1)) - (t_4289(x_4282, 2) / t_4289(x_4282, 1)))), ((real(1) / t_4289(x_4282, 1)) + (real(1) / t_4289(x_4282, 1))))) + (real(2) * sum(((gms1_10(t_4289(x_4282, 0), t_4289(x_4282, 1), gsq1_23(t_4289(x_4282, 2))) * gms1_10(t_4289(x_4290, 0), t_4289(x_4290, 1), gsq1_23(t_4289(x_4290, 2)))) * gfc_467(gsq1_23(((t_4289(x_4282, 2) / t_4289(x_4282, 1)) - (t_4289(x_4290, 2) / t_4289(x_4290, 1)))), ((real(1) / t_4289(x_4282, 1)) + (real(1) / t_4289(x_4290, 1))))) for x_4290 in range(x_4282)))) for x_4282 in range(t_4281)))
@table(4, 4)
def gDatdr_4297(x_4292: Nat, x_4293: Nat) -> Real:
 t_4294 = dix(7, min(x_4292, x_4293), max(x_4292, x_4293), 0, 1)
 return sqrt(sum((((gms1_10(gP1ms_19((dix(7, min(x_4292, x_4293), max(x_4292, x_4293), 0, 0) + x_4295)), gP1ms_21((dix(7, min(x_4292, x_4293), max(x_4292, x_4293), 0, 0) + x_4295)), gsq1_23(gP1ms_25((dix(7, min(x_4292, x_4293), max(x_4292, x_4293), 0, 0) + x_4295)))) * gms1_10(gP1ms_19((dix(7, min(x_4292, x_4293), max(x_4292, x_4293), 0, 0) + x_4295)), gP1ms_21((dix(7, min(x_4292, x_4293), max(x_4292, x_4293), 0, 0) + x_4295)), gsq1_23(gP1ms_25((dix(7, min(x_4292, x_4293), max(x_4292, x_4293), 0, 0) + x_4295))))) * gfc_467(gsq1_23(((gP1ms_25((dix(7, min(x_4292, x_4293), max(x_4292, x_4293), 0, 0) + x_4295)) / gP1ms_21((dix(7, min(x_4292, x_4293), max(x_4292, x_4293), 0, 0) + x_4295))) - (gP1ms_25((dix(7, min(x_4292, x_4293), max(x_4292, x_4293), 0, 0) + x_4295)) / gP1ms_21((dix(7, min(x_4292, x_4293), max(x_4292, x_4293), 0, 0) + x_4295))))), ((real(1) / gP1ms_21((dix(7, min(x_4292, x_4293), max(x_4292, x_4293), 0, 0) + x_4295))) + (real(1) / gP1ms_21((dix(7, min(x_4292, x_4293), max(x_4292, x_4293), 0, 0) + x_4295)))))) + (real(2) * sum(((gms1_10(gP1ms_19((dix(7, min(x_4292, x_4293), max(x_4292, x_4293), 0, 0) + x_4295)), gP1ms_21((dix(7, min(x_4292, x_4293), max(x_4292, x_4293), 0, 0) + x_4295)), gsq1_23(gP1ms_25((dix(7, min(x_4292, x_4293), max(x_4292, x_4293), 0, 0) + x_4295)))) * gms1_10(gP1ms_19((dix(7, min(x_4292, x_4293), max(x_4292, x_4293), 0, 0) + x_4296)), gP1ms_21((dix(7, min(x_4292, x_4293), max(x_4292, x_4293), 0, 0) + x_4296)), gsq1_23(gP1ms_25((dix(7, min(x_4292, x_4293), max(x_4292, x_4293), 0, 0) + x_4296))))) * gfc_467(gsq1_23(((gP1ms_25((dix(7, min(x_4292, x_4293), max(x_4292, x_4293), 0, 0) + x_4295)) / gP1ms_21((dix(7, min(x_4292, x_4293), max(x_4292, x_4293), 0, 0) + x_4295))) - (gP1ms_25((dix(7, min(x_4292, x_4293), max(x_4292, x_4293), 0, 0) + x_4296)) / gP1ms_21((dix(7, min(x_4292, x_4293), max(x_4292, x_4293), 0, 0) + x_4296))))), ((real(1) / gP1ms_21((dix(7, min(x_4292, x_4293), max(x_4292, x_4293), 0, 0) + x_4295))) + (real(1) / gP1ms_21((dix(7, min(x_4292, x_4293), max(x_4292, x_4293), 0, 0) + x_4296)))))) for x_4296 in range(x_4295)))) for x_4295 in range(t_4294)))
def gRobb_4300(x_1985: Nat, x_1986: Nat, x_1987: Nat, x_1988: Nat, x_1989: Nat) -> Real:
 def f_4299() -> Real:
  def f_2491() -> Real:
   def f_2490() -> Real:
    def t_2057(x_2019: Nat, x_2020: Nat, x_2021: Nat, x_2022: Real, x_2023: Real, x_2024: Real, x_2025: Real, x_2026: Real, x_2027: Real, x_2028: Real, x_2029: Real) -> Real:
     return gbnd0_2043(x_2022, x_2023, x_2024, x_2025, x_2026, x_2027, x_2028, x_2029, (real(1) / gRoG_1977(x_1986, x_1987, x_1988, x_1989, (x_2019 if (real(0) < gRoG_1977(x_1986, x_1987, x_1988, x_1989, x_2019)) else 0))), (real(0) if (gcf_1995(x_1986, x_1987, x_1988, x_1989, x_2020) == 3) else (abs(gDatt_2048(gorb_1998(x_2020, gcf_1995(x_1986, x_1987, x_1988, x_1989, x_2020)))) / gRoG_1977(x_1986, x_1987, x_1988, x_1989, (x_2019 if (real(0) < gRoG_1977(x_1986, x_1987, x_1988, x_1989, x_2019)) else 0)))), ((real(1) / gRokk_2056(x_1986, x_1987, x_1988, x_198… (the rest is unrolled code or a table)
def a_4301(x_1981: Nat, x_1982: Nat) -> Real:
 return sum(sum(((real(9) * (gRobb_4300(0, x_1983, x_1981, x_1982, x_1984) ** 2)) / dlam(x_1983, x_1981, x_1982, x_1984)) for x_1984 in range(4)) for x_1983 in range(4))
def a_4304(x_4302: Nat, x_4303: Nat) -> Real:
 return dsc(7, x_4302, x_4303)
gRawrest_4305 = ((((((((((((real(3) * dsc(5, gins_1700(0, 1, 0), 3)) + dsc(5, gins3_1704(3, 0, 1), 0)) - gDatE_1731) + (((real(3) * ((real(2) * (gDatd_1969(0, 3) - gDatwE_1959T(0, 3))) - gDatwP_1960T(0, 3))) - dsc(7, 0, 1)) if ((3 == 0) and ((0 == 0) and ((0 != 0) and (1 != 0)))) else real(0))) + (((-real(3)) * dsc(6, 0, 0)) if ((3 == 3) and ((0 == 0) and ((1 == 3) and (0 == 0)))) else real(0))) + (((((real(3) * dsc(5, gins_1700(3, 1, 0), 0)) + dsc(5, gins3_1704(0, 3, 1), 0)) - gDatE_1731) + (((real(3) * ((real(2) * (gDatd_1969(0, 3) - gDatwE_1959T(0, 3))) - gDatwP_1960T(0, 3))) - dsc(7, 3, 1)) if ((0 == 0) and ((0 == 0) and ((3 != 0) and (1 != 0)))) else real(0))) + (((-real(3)) * dsc(6, 0, 0)) if ((0 == 3) and ((3 == 0) and ((1 == 3) and (0 == 0)))) else real(0)))) + (((((real(3) * dsc(5, gins_1700(1, 0, 0), 3)) + dsc(5, gins3_1704(3, 1, 0), 0)) - gDatE_1731) + (((real(3) * ((real(2) * (gDatd_1969(0, 3) - gDatwE_1959T(0, 3))) - gDatwP_1960T(0, 3))) - dsc(7, 1, 0)) if ((3 == 0) and ((0 == 0) and ((1 != 0) and (0 != 0)))) else real(0))) + (((-real(3)) * dsc(6, 0, 0)) if ((3 == 3) and ((1 == 0) and ((0 == 3) and (0 == 0)))) else real(0)))) + (((((real(3) * dsc(5, gins_1700(1, 3, 0), 0)) + dsc(5, gins3_1704(0, 1, 3), 0)) - gDatE_1731) + (((real(3) * ((real(2) * (gDatd_1969(0, 3) - gDatwE_1959T(0, 3))) - gDatwP_1960T(0, 3))) - dsc(7, 1, 3)) if ((0 == 0) and ((0 == 0) and ((1 != 0) and (3 != 0)))) else real(0))) + (((-real(3)) * dsc(6, 0, 0)) if ((0 == 3) and ((1 == 0) and ((3 == 3) and (0 == 0)))) else real(0)))) + (((((real(3) * dsc(5, gins_1700(3, 0, 0), 1)) + dsc(5, gins3_1704(1, 3, 0), 0)) - gDatE_1731) + (((real(3) * ((real(2) * (gDatd_1969(0, 3) - gDatwE_1959T(0, 3))) - gDatwP_1960T(0, 3))) - dsc(7, 3, 0)) if ((1 == 0) and ((0 == 0) and ((3 != 0) and (0 != 0)))) else real(0))) + (((-real(3)) * dsc(6, 0, 0)) if ((1 == 3) and ((3 == 0) and ((0 == 3) and (0 == 0)))) else real(0)))) + (((((real(3) * dsc(5, gins_1700(0, 3, 0), 1)) + dsc(5, gins3_1704(1, 0, 3), 0)) - gDatE_1731) + (((real(3) * ((real(2) * (gDatd_1969(0, 3) - gDatwE_1959T(0, 3))) - gDatwP_1960T(0, 3))) - dsc(7, 0, 3)) if ((1 == 0) and ((0 == 0) and ((0 != 0) and (3 != 0)))) else real(0))) + (((-real(3)) * dsc(6, 0, 0)) if ((1 == 3) and ((0 == 0) and ((3 == 3) and (0 == 0)))) else real(0)))) / real(6)) - dsc(5, 3, 3))
a_4306 = gRawrest_4305
@table(a_87)
def gRawgg_4310(x_4309: Nat) -> Real:
 return ((gRawrest_4305 * 99999e-5) + dsc(8, 0, x_4309))
def a_4311(x_4308: Nat) -> Real:
 return gRawgg_4310(x_4308)
a_4312 = (-real(110))
a_4313 = dsc(5, 8, 0)
a_4315 = (-real(47))
def a_4317(x_4316: Nat) -> Real:
 return dsc(5, 8, x_4316)
n_4334 = dix(7, min(gok_2812(2, 3), gok_2812(2, 3)), max(gok_2812(2, 3), gok_2812(2, 3)), 0, 1)
n_4335 = dix(7, min(gol_2815(2, 3), gol_2815(2, 3)), max(gol_2815(2, 3), gol_2815(2, 3)), 0, 1)
n_4336 = (n_4334 + n_4335)
n_4337 = dix(7, min(3, 3), max(3, 3), 0, 1)
n_4338 = (n_4336 + n_4337)
a_4340 = n_4338
@table(a_4340, 3)
def gP1ms_4343(x_4341: Nat, x_4342: Nat) -> Real:
 return (((gP1ms_19((dix(7, min(gok_2812(2, 3), gok_2812(2, 3)), max(gok_2812(2, 3), gok_2812(2, 3)), 0, 0) + x_4341)) if (x_4341 < n_4334) else gP1ms_19((dix(7, min(gol_2815(2, 3), gol_2815(2, 3)), max(gol_2815(2, 3), gol_2815(2, 3)), 0, 0) + (x_4341 - n_4334)))) if (x_4341 < n_4336) else gP1ms_19((dix(7, min(3, 3), max(3, 3), 0, 0) + (x_4341 - n_4336)))) if (x_4342 == 0) else (((gP1ms_21((dix(7, min(gok_2812(2, 3), gok_2812(2, 3)), max(gok_2812(2, 3), gok_2812(2, 3)), 0, 0) + x_4341)) if (x_4341 < n_4334) else gP1ms_21((dix(7, min(gol_2815(2, 3), gol_2815(2, 3)), max(gol_2815(2, 3), gol_2815(2, 3)), 0, 0) + (x_4341 - n_4334)))) if (x_4341 < n_4336) else gP1ms_21((dix(7, min(3, 3), max(3, 3), 0, 0) + (x_4341 - n_4336)))) if (x_4342 == 1) else ((gP1ms_25((dix(7, min(gok_2812(2, 3), gok_2812(2, 3)), max(gok_2812(2, 3), gok_2812(2, 3)), 0, 0) + x_4341)) if (x_4341 < n_4334) else gP1ms_25((dix(7, min(gol_2815(2, 3), gol_2815(2, 3)), max(gol_2815(2, 3), gol_2815(2, 3)), 0, 0) + (x_4341 - n_4334)))) if (x_4341 < n_4336) else gP1ms_25((dix(7, min(3, 3), max(3, 3), 0, 0) + (x_4341 - n_4336))))))
gRawcc0_4344 = ((((((gDathk_1714(0) + gDathk_1714(1)) + gDathk_1714(3)) + (real(2) * gDatwP_1960T(0, 1))) + gDatwP_1960T(0, 3)) + gDatwP_1960T(1, 3)) - gDatE_1731)
@table(3, 3)
def gRawubm_4352(x_4324: Nat, x_4325: Nat) -> Real:
 def f_4351() -> Real:
  t_4332 = (n_90 * n_90)
  return (((((sum(sum((gms1_10(((gRawxn_154(x_4324, x_4326) * gP1ms_19((dix(11, 0, 0, 0, 0) + x_4326))) * (gRawxn_154(x_4325, x_4327) * gP1ms_19((dix(11, 0, 0, 0, 0) + x_4327)))), (gP1ms_21((dix(11, 0, 0, 0, 0) + x_4326)) + gP1ms_21((dix(11, 0, 0, 0, 0) + x_4327))), gsq1_23((gP1ms_25((dix(11, 0, 0, 0, 0) + x_4326)) + gP1ms_25((dix(11, 0, 0, 0, 0) + x_4327))))) * gtk_413(gP1ms_21((dix(11, 0, 0, 0, 0) + x_4326)), gP1ms_21((dix(11, 0, 0, 0, 0) + x_4327)), gsq1_23(((gP1ms_25((dix(11, 0, 0, 0, 0) + x_4326)) / gP1ms_21((dix(11, 0, 0, 0, 0) + x_4326))) - (gP1ms_25((dix(11, 0, 0, 0, 0) + x_4327)) / gP … (4147 more characters)
 return (f_4351() if (x_4325 <= x_4324) else real(0))
@table(3, 3)
def gRawubm_4353(x_4322: Nat, x_4323: Nat) -> Real:
 return gRawubm_4352(max(x_4322, x_4323), min(x_4322, x_4323))
def a_4354(x_4320: Nat, x_4321: Nat) -> Real:
 return (((-21e-1) if (x_4320 == x_4321) else real(0)) - gRawubm_4353(x_4320, x_4321))
a_4355 = ((-1764251884e-7) - (real(224) / real(3)))
a_4356 = gDatE_1731
# Left out here: 75 repetitive lines, which define gDatjv_4425.

@table(4, 4)
def gDatjv_4425T(i: Nat, j: Nat) -> Real:
 earlier = gDatjv_4425T(i - 1, j) if 0 < i else real(0)
 return gDatjv_4425(i, j)
def gDatjv_4426(x_4363: Nat, x_4364: Nat) -> Real:
 return gDatjv_4425T(gfi_2705(x_4363, x_4364), gfj_2708(x_4363, x_4364))
def gDatpv_4535(x_4361: Nat, x_4362: Nat) -> Real:
 def f_4534() -> Real:
  t_4428 = n_2616(x_4361, x_4362)
  t_4432 = dix(0, x_4361, x_4362, 0, 1)
  t_4434 = dix(13, x_4361, 0, 0, 1)
  t_4437 = dix(13, gok_2812(x_4361, x_4362), 0, 0, 1)
  t_4439 = dix(13, gol_2815(x_4361, x_4362), 0, 0, 1)
  def t_4443(x_4430: Nat, x_4431: Nat) -> Nat:
   def t_4442f() -> Nat:
    def t_4436f() -> Nat:
     t_4433 = (t_4432 if (x_4430 == 0) else 0)
     t_4435 = (t_4434 if (x_4430 == 1) else 0)
     return (t_4433 + t_4435)
    t_4436 = t_4436f()
    def t_4441f() -> Nat:
     t_4438 = (t_4437 if (x_4430 == 2) else 0)
     t_4440 = (t_4439 if (x_4430 == 3) else 0)
     return (t_4438 + t_4440)
    t_4441 = t_4441f()
    return (t_4436 + t_4441)
   t_4442 = t_4442f()
   return t_4442
  t_4447 = dix(13, x_4362, 0, 0, 1)
  t_4449 = dix(0, x_4362, x_4361, 0, 1)
  def t_4454f() -> Nat:
   def f_4453() -> Nat… (the rest is unrolled code or a table)
@table(4, 4)
def gDatpv_4535T(i: Nat, j: Nat) -> Real:
 earlier = gDatpv_4535T(i - 1, j) if 0 < i else real(0)
 return gDatpv_4535(i, j)
def gsg_4538(x_4537: Nat) -> Real:
 return (real(1) if (x_4537 < 3) else (-real(1)))
def gpr_4545(x_4543: Nat, x_4544: Nat) -> Nat:
 return (3 if (x_4544 == 3) else (((x_4544 + x_4543) % 3) if (x_4543 < 3) else (((x_4543 + 3) - x_4544) % 3)))
@table(4, 4, 4, 4)
def gDatov_4601(x_4592: Nat, x_4593: Nat, x_4594: Nat, x_4595: Nat) -> Real:
 def f_4600() -> Real:
  t_4596 = dix(6, x_4592, x_4593, 0, 3)
  t_4598 = dix(6, x_4594, x_4595, 0, 3)
  return sum(sum(gms2_2197((gP2ms_2206((dix(6, x_4592, x_4593, 0, 2) + x_4597)) * gP2ms_2206((dix(6, x_4594, x_4595, 0, 2) + x_4599))), (gP2ms_2208((dix(6, x_4592, x_4593, 0, 2) + x_4597)) + gP2ms_2208((dix(6, x_4594, x_4595, 0, 2) + x_4599))), (gP2ms_2212((dix(6, x_4592, x_4593, 0, 2) + x_4597)) + gP2ms_2212((dix(6, x_4594, x_4595, 0, 2) + x_4599))), (gP2ms_2210((dix(6, x_4592, x_4593, 0, 2) + x_4597)) + gP2ms_2210((dix(6, x_4594, x_4595, 0, 2) + x_4599))), (gP2ms_2214((dix(6, x_4592, x_4593, 0, 2) + x_4597)) + gP2ms_2214((dix(6, x_4594, x_4595, 0, 2) + x_4599))), (gP2ms_2216((dix(6, x_4592, x_4593, 0, 2) + x_4597)) + gP2ms_2216((dix(6, x_4594, x_4595, 0, 2) + x_4599)))) for x_4599 in range(t_4598)) for x_4597 in range(t_4596))
 return (f_4600() if (((x_4592 // 3) == (x_4594 // 3)) and ((x_4593 // 3) == (x_4595 // 3))) else real(0))
@table(4, 4, 4, 6)
def gDatEv_4701(x_4539: Nat, x_4540: Nat, x_4541: Nat, x_4542: Nat) -> Real:
 def f_4700() -> Real:
  def f_4602() -> Real:
   def t_4548f() -> Nat:
    t_4546 = dix(6, gpr_4545(x_4542, x_4539), gpr_4545(x_4542, x_4540), 0, 3)
    t_4547 = dix(6, x_4539, x_4540, 0, 3)
    return (t_4546 * t_4547)
   t_4548 = t_4548f()
   t_4555 = dix(6, x_4539, x_4540, 0, 3)
   @table(t_4548, 6)
   def t_4556(x_4553: Nat, x_4554: Nat) -> Real:
    return ((gP2ms_2206((dix(6, gpr_4545(x_4542, x_4539), gpr_4545(x_4542, x_4540), 0, 2) + (x_4553 // t_4555))) * gP2ms_2206((dix(6, x_4539, x_4540, 0, 2) + (x_4553 % t_4555)))) if (x_4554 == 0) else ((gP2ms_2210((dix(6, gpr_4545(x_4542, x_4539), gpr_4545(x_4542, x_4540), 0, 2) + (x_4553 // t_4555))) + gP2ms_2210((dix(6, x_4539, x_4540, 0, 2) + (x_4553 % t_4555)))) if (x_4554 == 1) else ((gP2ms_2212((dix(6, gpr_4545(x_4542, x_4539), gpr_4545(x_4… (the rest is unrolled code or a table)
gDat948v_4702 = sum(sum(sum(sum(((((gnij_1736(x_4357, x_4358) * gDatpv_4535T(x_4357, x_4358)) if ((x_4357 < x_4358) and (x_4359 < x_4360)) else real(0)) + sum((gsg_4538(x_4536) * gDatEv_4701(x_4357, x_4358, x_4359, x_4536)) for x_4536 in range(6))) if ((x_4357 != x_4358) and ((x_4357 != x_4359) and ((x_4357 != x_4360) and ((x_4358 != x_4359) and ((x_4358 != x_4360) and (x_4359 != x_4360)))))) else real(0)) for x_4360 in range(4)) for x_4359 in range(4)) for x_4358 in range(4)) for x_4357 in range(4))
# Left out here: 38 repetitive lines, which define gDatje_4740.

@table(4, 4)
def gDatje_4740T(i: Nat, j: Nat) -> Real:
 earlier = gDatje_4740T(i - 1, j) if 0 < i else real(0)
 return gDatje_4740(i, j)
def gDatje_4741(x_4709: Nat, x_4710: Nat) -> Real:
 return gDatje_4740T(gfi_2705(x_4709, x_4710), gfj_2708(x_4709, x_4710))
@table(4, 4)
def gDatpe_4742(x_4707: Nat, x_4708: Nat) -> Real:
 return ((((((sqrt(sqrt(((real(2) * gDattu_3127(x_4707, x_4708)) * (gDatnu_2709(x_4707, x_4708) ** 2)))) * gDatnu_2709(x_4707, x_4708)) * gDatre_3279(x_4707, x_4708)) + gDatje_4741(x_4707, x_4708)) + (((sqrt(sqrt(((real(2) * gDattu_3127(x_4708, x_4707)) * (gDatnu_2709(x_4708, x_4707) ** 2)))) * gDatnu_2709(x_4708, x_4707)) * gDatre_3279(x_4708, x_4707)) + gDatje_4741(x_4708, x_4707))) + (gDatwE_1959T(x_4707, x_4708) + (gDatwE_1959T(gok_2812(x_4707, x_4708), gol_2815(x_4707, x_4708)) * (gDatnu_2709(x_4707, x_4708) * gDatnu_2709(x_4707, x_4708))))) + (gbnd0_2043(gDatpH_2831T(x_4707, x_4708), (real(1) if ((x_4707 // 3) == (x_4708 // 3)) else dsc(1, x_4707, x_4708)), dmm(dsn(1, x_4707, x_4708), 2, 0), ((((gDateM_2921(x_4707, x_4708) + (gDateS_2935(x_4707, x_4708) * gDatnu_2709(x_4707, x_4708))) + (gDateM_2921(x_4708, x_4707) + (gDateS_2935(x_4708, x_4707) * gDatnu_2709(x_4708, x_4707)))) + gDatpY_3083T(x_4707, x_4708)) + (gDatwE_1959T(gok_2812(x_4707, x_4708), gol_2815(x_4707, x_4708)) * gDatnu_2709(x_4707, x_4708))), gDatpT_3141T(x_4707, x_4708), (((real(14) * gDateU_3180(x_4707, x_4708)) + (real(8) * gDateU_3209(x_4707, x_4708))) + (gDatnu_2709(x_4707, x_4708) * (gDatre_3279(x_4707, x_4708) + gDateP_3314(x_4707, x_4708)))), (((real(14) * gDateU_3180(x_4708, x_4707)) + (real(8) * gDateU_3209(x_4708, x_4707))) + (gDatnu_2709(x_4708, x_4707) * (gDatre_3279(x_4708, x_4707) + gDateP_3314(x_4708, x_4707)))), gDatpW_3497T(x_4707, x_4708), (gDatd0_2774(x_4707, x_4708) ** 2), gDatdT_3565(x_4707, x_4708), real(0), gDatdT_3565(x_4708, x_4707), real(0)) + gbnd0_2043(gDatpH_2831T(x_4707, x_4708), (real(1) if ((x_4707 // 3) == (x_4708 // 3)) else dsc(1, x_4707, x_4708)), dmm(dsn(1, x_4707, x_4708), 2, 0), gDatp0_3569(x_4707, x_4708), (gDatpT_3141T(x_4707, x_4708) + sqrt((gDatdT_3565(x_4707, x_4708) + gDatdT_3565(x_4708, x_4707)))), gDatp1_3572(x_4707, x_4708), gDatp1_3572(x_4708, x_4707), (gDatpW_3497T(x_4707, x_4708) + gDatc916_3566(x_4707, x_4708)), (gDatd0_2774(x_4707, x_4708) ** 2), gDatdT_3565(x_4707, x_4708), real(0), gDatdT_3565(x_4708, x_4707), real(0))))
def gDatnc_4749(x_4744: Nat, x_4745: Nat) -> Real:
 t_4746 = dix(6, x_4744, x_4745, 0, 3)
 return sqrt(sum((gms2_2197((gP2ms_2206((dix(6, x_4744, x_4745, 0, 2) + x_4747)) * gP2ms_2206((dix(6, x_4744, x_4745, 0, 2) + x_4747))), (gP2ms_2208((dix(6, x_4744, x_4745, 0, 2) + x_4747)) + gP2ms_2208((dix(6, x_4744, x_4745, 0, 2) + x_4747))), (gP2ms_2212((dix(6, x_4744, x_4745, 0, 2) + x_4747)) + gP2ms_2212((dix(6, x_4744, x_4745, 0, 2) + x_4747))), (gP2ms_2210((dix(6, x_4744, x_4745, 0, 2) + x_4747)) + gP2ms_2210((dix(6, x_4744, x_4745, 0, 2) + x_4747))), (gP2ms_2214((dix(6, x_4744, x_4745, 0, 2) + x_4747)) + gP2ms_2214((dix(6, x_4744, x_4745, 0, 2) + x_4747))), (gP2ms_2216((dix(6, x_4744, x_4745, 0, 2) + x_4747)) + gP2ms_2216((dix(6, x_4744, x_4745, 0, 2) + x_4747)))) + (real(2) * sum(gms2_2197((gP2ms_2206((dix(6, x_4744, x_4745, 0, 2) + x_4747)) * gP2ms_2206((dix(6, x_4744, x_4745, 0, 2) + x_4748))), (gP2ms_2208((dix(6, x_4744, x_4745, 0, 2) + x_4747)) + gP2ms_2208((dix(6, x_4744, x_4745, 0, 2) + x_4748))), (gP2ms_2212((dix(6, x_4744, x_4745, 0, 2) + x_4747)) + gP2ms_2212((dix(6, x_4744, x_4745, 0, 2) + x_4748))), (gP2ms_2210((dix(6, x_4744, x_4745, 0, 2) + x_4747)) + gP2ms_2210((dix(6, x_4744, x_4745, 0, 2) + x_4748))), (gP2ms_2214((dix(6, x_4744, x_4745, 0, 2) + x_4747)) + gP2ms_2214((dix(6, x_4744, x_4745, 0, 2) + x_4748))), (gP2ms_2216((dix(6, x_4744, x_4745, 0, 2) + x_4747)) + gP2ms_2216((dix(6, x_4744, x_4745, 0, 2) + x_4748)))) for x_4748 in range(x_4747)))) for x_4747 in range(t_4746)))
@table(4, 4)
def gDatnc_4749T(i: Nat, j: Nat) -> Real:
 earlier = gDatnc_4749T(i - 1, j) if 0 < i else real(0)
 return gDatnc_4749(i, j)
@table(4, 4, 4, 4)
def gDatEs_4754(x_4750: Nat, x_4751: Nat, x_4752: Nat, x_4753: Nat) -> Real:
 return (real(0) if (((x_4752 == x_4750) and (x_4753 == x_4751)) or ((x_4752 == x_4751) and (x_4753 == x_4750))) else (((real(1) / real(2)) * gbnd0_2043(gDatrH_2569(x_4750), real(0), dmm(dsn(0, x_4750, x_4750), 2, 0), real(0), gDatrT_2581(x_4750), gDatrN_2598(x_4750), real(0), real(0), real(1), gDatt_2048(x_4752), real(0), real(0), real(0))) + (gbnd0_2043(real(0), real(0), real(0), (gDatsY_2226T(x_4750, x_4751) + gDatwE_1959T(x_4750, x_4751)), real(0), real(0), real(0), gDatsW_2307T(x_4750, x_4751), real(1), gDatt_2048(x_4752), real(0), gDatt_2048(x_4753), real(0)) + abs(gDats1_2459(x_4750, x_4751, x_4752)))))
def gDatcc_4766(x_4759: Nat, x_4760: Nat) -> Real:
 t_4761 = dix(6, x_4759, x_4760, 0, 3)
 return sqrt(sqrt(((real(2) * sum(((gms2_2197((gP2ms_2206((dix(6, x_4759, x_4760, 0, 2) + x_4762)) * gP2ms_2206((dix(6, x_4759, x_4760, 0, 2) + x_4762))), (gP2ms_2208((dix(6, x_4759, x_4760, 0, 2) + x_4762)) + gP2ms_2208((dix(6, x_4759, x_4760, 0, 2) + x_4762))), (gP2ms_2212((dix(6, x_4759, x_4760, 0, 2) + x_4762)) + gP2ms_2212((dix(6, x_4759, x_4760, 0, 2) + x_4762))), (gP2ms_2210((dix(6, x_4759, x_4760, 0, 2) + x_4762)) + gP2ms_2210((dix(6, x_4759, x_4760, 0, 2) + x_4762))), (gP2ms_2214((dix(6, x_4759, x_4760, 0, 2) + x_4762)) + gP2ms_2214((dix(6, x_4759, x_4760, 0, 2) + x_4762))), (gP2ms_22 … (5612 more characters)
@table(4, 4)
def gDatcc_4766T(i: Nat, j: Nat) -> Real:
 earlier = gDatcc_4766T(i - 1, j) if 0 < i else real(0)
 return gDatcc_4766(i, j)
@table(4, 4, 4, 6)
def gDatEe_4816(x_4755: Nat, x_4756: Nat, x_4757: Nat, x_4758: Nat) -> Real:
 def f_4815() -> Real:
  def f_4786() -> Real:
   def t_4769f() -> Nat:
    t_4767 = dix(6, gpr_4545(x_4758, x_4755), gpr_4545(x_4758, x_4756), 0, 3)
    t_4768 = dix(6, x_4755, x_4756, 0, 3)
    return (t_4767 * t_4768)
   t_4769 = t_4769f()
   t_4776 = dix(6, x_4755, x_4756, 0, 3)
   @table(t_4769, 6)
   def t_4777(x_4774: Nat, x_4775: Nat) -> Real:
    return ((gP2ms_2206((dix(6, gpr_4545(x_4758, x_4755), gpr_4545(x_4758, x_4756), 0, 2) + (x_4774 // t_4776))) * gP2ms_2206((dix(6, x_4755, x_4756, 0, 2) + (x_4774 % t_4776)))) if (x_4775 == 0) else ((gP2ms_2210((dix(6, gpr_4545(x_4758, x_4755), gpr_4545(x_4758, x_4756), 0, 2) + (x_4774 // t_4776))) + gP2ms_2210((dix(6, x_4755, x_4756, 0, 2) + (x_4774 % t_4776)))) if (x_4775 == 1) else ((gP2ms_2212((dix(6, gpr_4545(x_4758, x_4755), gpr_4545(x_4758, x_4756), 0, 2) + (x_4774 // t_4776))) + gP2ms_2212((dix(6, x_4755, x_4756, 0, 2) + (x_4774 % t_4776)))) if (x_4775 == 2) else ((gP2ms_2208((dix(6, gpr_4545(x_4758, x_4755), gpr_4545(x_4758, x_4756), 0, 2) + (x_4774 // t_4776))) + gP2ms_2208((dix(6, x_4755, x_4756, 0, 2) + (x_4774 % t_4776)))) if (x_4775 == 3) else ((gP2ms_2216((dix(6, gpr_4545(x_4758, x_4755), gpr_4545(x_4758, x_4756), 0, 2) + (x_4774 // t_4776))) + gP2ms_2216((dix(6, x_4755, x_4756, 0, 2) + (x_4774 % t_4776)))) if (x_4775 == 4) else (gP2ms_2214((dix(6, gpr_4545(x_4758, x_4755), gpr_4545(x_4758, x_4756), 0, 2) + (x_4774 // t_4776))) + gP2ms_2214((dix(6, x_4755, x_4756, 0, 2) + (x_4774 % t_4776)))))))))
   @table(t_4769, 3)
   def t_4778(x_4772: Nat, x_4773: Nat) -> Real:
    return (gms1_10(t_4777(x_4772, 0), t_4777(x_4772, 1), gsq1_23(t_4777(x_4772, 4))) if (x_4773 == 0) else ((((t_4777(x_4772, 1) * t_4777(x_4772, 3)) - (t_4777(x_4772, 2) * t_4777(x_4772, 2))) / t_4777(x_4772, 1)) if (x_4773 == 1) else (t_4777(x_4772, 5) - ((t_4777(x_4772, 2) * t_4777(x_4772, 4)) / t_4777(x_4772, 1)))))
   @table(t_4769)
   def t_4779(x_4771: Nat) -> Real:
    return (gms1_10(t_4778(x_4771, 0), t_4778(x_4771, 1), gsq1_23(t_4778(x_4771, 2))) / (gqr_1752((real(1) / t_4778(x_4771, 1))) ** gpw_1754(2)))
   def t_4784f() -> Real:
    t_4780 = dix(7, min(gpr_4545(x_4758, x_4757), x_4757), max(gpr_4545(x_4758, x_4757), x_4757), 0, 1)
    @table(t_4780)
    def t_4783(x_4782: Nat) -> Real:
     return (gms1_10(gP1ms_19((dix(7, min(gpr_4545(x_4758, x_4757), x_4757), max(gpr_4545(x_4758, x_4757), x_4757), 0, 0) + x_4782)), gP1ms_21((dix(7, min(gpr_4545(x_4758, x_4757), x_4757), max(gpr_4545(x_4758, x_4757), x_4757), 0, 0) + x_4782)), gsq1_23(gP1ms_25((dix(7, min(gpr_4545(x_4758, x_4757), x_4757), max(gpr_4545(x_4758, x_4757), x_4757), 0, 0) + x_4782)))) / (gqr_1752((real(1) / gP1ms_21((dix(7, min(gpr_4545(x_4758, x_4757), x_4757), max(gpr_4545(x_4758, x_4757), x_4757), 0, 0) + x_4782)))) ** gpw_1754(2)))
    return (1e-30 + sum(abs(t_4783(x_4781)) for x_4781 in range(t_4780)))
   t_4784 = t_4784f()
   t_4785 = dix(7, min(gpr_4545(x_4758, x_4757), x_4757), max(gpr_4545(x_4758, x_4757), x_4757), 0, 1)
   return (((((gDatcU_4012(x_4755, x_4756) * (gDatnu_2709(gpr_4545(x_4758, x_4755), gpr_4545(x_4758, x_4756)) + gDatd0_2774(gpr_4545(x_4758, x_4755), gpr_4545(x_4758, x_4756)))) * gDatde0_3278T(min(gpr_4545(x_4758, x_4757), x_4757), max(gpr_4545(x_4758, x_4757), x_4757))) + (((gDatcU_4012(x_4755, x_4756) * gDatdu_3833T(gpr_4545(x_4758, x_4755), gpr_4545(x_4758, x_4756))) + (gDatcc_4766T(gpr_4545(x_4758, x_4755), gpr_4545(x_4758, x_4756)) * gDatdu_3833T(x_4755, x_4756))) * gDatdr_4297(gpr_4545(x_4758, x_4757), x_4757))) + (gkC_1744(2) * sum((abs(t_4779(x_4770)) * (t_4784 * ((gkK_1952(2) * gep_1799(4e-18, abs((real(1) / t_4778(x_4770, 1))))) + (((real(t_4785) * real(2)) * (7e-18 + (2e-18 * (gkB_1957(2) + (gkK_1952(2) * gep_1799(4e-18, abs((real(1) / t_4778(x_4770, 1))))))))) / gChsc_1811(2))))) for x_4770 in range(t_4769)))) + (abs(gDatoy_1968(gpr_4545(x_4758, x_4757), x_4757, x_4755)) * ((gDatdu_3833T(gpr_4545(x_4758, x_4755), gpr_4545(x_4758, x_4756)) * (gDatnu_2709(x_4755, x_4756) + gDatd0_2774(x_4755, x_4756))) + (gDatnc_4749T(gpr_4545(x_4758, x_4755), gpr_4545(x_4758, x_4756)) * gDatdu_3833T(x_4755, x_4756)))))
  def t_4789f() -> Nat:
   t_4787 = dix(4, gpr_4545(x_4758, x_4755), 0, 0, 1)
   t_4788 = dix(6, x_4755, x_4756, 0, 3)
   return (t_4787 * t_4788)
  t_4789 = t_4789f()
  t_4794 = dix(6, x_4755, x_4756, 0, 3)
  @table(t_4789, 6)
  def t_4795(x_4792: Nat, x_4793: Nat) -> Real:
   return ((gP1ms_19((dix(4, gpr_4545(x_4758, x_4755), 0, 0, 0) + (x_4792 // t_4794))) * gP2ms_2206((dix(6, x_4755, x_4756, 0, 2) + (x_4792 % t_4794)))) if (x_4793 == 0) else ((gP1ms_21((dix(4, gpr_4545(x_4758, x_4755), 0, 0, 0) + (x_4792 // t_4794))) + gP2ms_2208((dix(6, x_4755, x_4756, 0, 2) + (x_4792 % t_4794)))) if (x_4793 == 1) else (gP2ms_2212((dix(6, x_4755, x_4756, 0, 2) + (x_4792 % t_4794))) if (x_4793 == 2) else (gP2ms_2210((dix(6, x_4755, x_4756, 0, 2) + (x_4792 % t_4794))) if (x_4793 == 3) else ((gP1ms_25((dix(4, gpr_4545(x_4758, x_4755), 0, 0, 0) + (x_4792 // t_4794))) + gP2ms_2214((dix(6, x_4755, x_4756, 0, 2) + (x_4792 % t_4794)))) if (x_4793 == 4) else gP2ms_2216((dix(6, x_4755, x_4756, 0, 2) + (x_4792 % t_4794))))))))
  def t_4796(x_4791: Nat) -> Real:
   return ((gms1_10(gms1_10(t_4795(x_4791, 0), t_4795(x_4791, 1), gsq1_23(t_4795(x_4791, 4))), (((t_4795(x_4791, 1) * t_4795(x_4791, 3)) - (t_4795(x_4791, 2) * t_4795(x_4791, 2))) / t_4795(x_4791, 1)), gsq1_23((t_4795(x_4791, 5) - ((t_4795(x_4791, 2) * t_4795(x_4791, 4)) / t_4795(x_4791, 1))))) / (gqr_1752((real(1) / (((t_4795(x_4791, 1) * t_4795(x_4791, 3)) - (t_4795(x_4791, 2) * t_4795(x_4791, 2))) / t_4795(x_4791, 1)))) ** gpw_1754(0))) / gqr_1752((real(1) / t_4795(x_4791, 1))))
  def t_4807f() -> Real:
   def t_4799f() -> Nat:
    t_4797 = dix(4, x_4757, 0, 0, 1)
    t_4798 = dix(6, gpr_4545(x_4758, x_4757), gpr_4545(x_4758, x_4756), 0, 3)
    return (t_4797 * t_4798)
   t_4799 = t_4799f()
   t_4804 = dix(6, gpr_4545(x_4758, x_4757), gpr_4545(x_4758, x_4756), 0, 3)
   @table(t_4799, 6)
   def t_4805(x_4802: Nat, x_4803: Nat) -> Real:
    return ((gP1ms_19((dix(4, x_4757, 0, 0, 0) + (x_4802 // t_4804))) * gP2ms_2206((dix(6, gpr_4545(x_4758, x_4757), gpr_4545(x_4758, x_4756), 0, 2) + (x_4802 % t_4804)))) if (x_4803 == 0) else ((gP1ms_21((dix(4, x_4757, 0, 0, 0) + (x_4802 // t_4804))) + gP2ms_2208((dix(6, gpr_4545(x_4758, x_4757), gpr_4545(x_4758, x_4756), 0, 2) + (x_4802 % t_4804)))) if (x_4803 == 1) else (gP2ms_2212((dix(6, gpr_4545(x_4758, x_4757), gpr_4545(x_4758, x_4756), 0, 2) + (x_4802 % t_4804))) if (x_4803 == 2) else (gP2ms_2210((dix(6, gpr_4545(x_4758, x_4757), gpr_4545(x_4758, x_4756), 0, 2) + (x_4802 % t_4804))) if (x_4803 == 3) else ((gP1ms_25((dix(4, x_4757, 0, 0, 0) + (x_4802 // t_4804))) + gP2ms_2214((dix(6, gpr_4545(x_4758, x_4757), gpr_4545(x_4758, x_4756), 0, 2) + (x_4802 % t_4804)))) if (x_4803 == 4) else gP2ms_2216((dix(6, gpr_4545(x_4758, x_4757), gpr_4545(x_4758, x_4756), 0, 2) + (x_4802 % t_4804))))))))
   def t_4806(x_4801: Nat) -> Real:
    return ((gms1_10(gms1_10(t_4805(x_4801, 0), t_4805(x_4801, 1), gsq1_23(t_4805(x_4801, 4))), (((t_4805(x_4801, 1) * t_4805(x_4801, 3)) - (t_4805(x_4801, 2) * t_4805(x_4801, 2))) / t_4805(x_4801, 1)), gsq1_23((t_4805(x_4801, 5) - ((t_4805(x_4801, 2) * t_4805(x_4801, 4)) / t_4805(x_4801, 1))))) / (gqr_1752((real(1) / (((t_4805(x_4801, 1) * t_4805(x_4801, 3)) - (t_4805(x_4801, 2) * t_4805(x_4801, 2))) / t_4805(x_4801, 1)))) ** gpw_1754(0))) / gqr_1752((real(1) / t_4805(x_4801, 1))))
   return (1e-30 + sum(abs(t_4806(x_4800)) for x_4800 in range(t_4799)))
  t_4807 = t_4807f()
  def t_4809(x_4808: Nat) -> Real:
   return (real(1) / (((t_4795(x_4808, 1) * t_4795(x_4808, 3)) - (t_4795(x_4808, 2) * t_4795(x_4808, 2))) / t_4795(x_4808, 1)))
  def t_4811(x_4810: Nat) -> Real:
   return (real(1) / t_4795(x_4810, 1))
  def t_4814f() -> Nat:
   t_4812 = dix(4, x_4757, 0, 0, 1)
   t_4813 = dix(6, gpr_4545(x_4758, x_4757), gpr_4545(x_4758, x_4756), 0, 3)
   return (t_4812 * t_4813)
  t_4814 = t_4814f()
  return ((real(0) if (gpr_4545(x_4758, x_4757) == x_4757) else f_4786()) + (((gDatxr_4178(x_4755, x_4756, gpr_4545(x_4758, x_4755)) * (sqrt(gDatxq_4174T(gpr_4545(x_4758, x_4757), gpr_4545(x_4758, x_4756), x_4757)) + gDatxr_4178(gpr_4545(x_4758, x_4757), gpr_4545(x_4758, x_4756), x_4757))) + (sqrt(gDatxq_4174T(x_4755, x_4756, gpr_4545(x_4758, x_4755))) * gDatxr_4178(gpr_4545(x_4758, x_4757), gpr_4545(x_4758, x_4756), x_4757))) + ((gkC_1744(0) * gkC_1744(2)) * sum((abs(t_4796(x_4790)) * (t_4807 * (((real(16) * gep_1799((real(1000) * gep_1799(4e-18, abs(t_4809(x_4790)))), abs(t_4811(x_4790)))) if (gep_1799((real(1000) * gep_1799(4e-18, abs(t_4809(x_4790)))), abs(t_4811(x_4790))) <= 1e-5) else real(0)) + (((real(t_4814) * real(2)) * (7e-18 + (2e-18 * (real(1) + ((real(16) * gep_1799((real(1000) * gep_1799(4e-18, abs(t_4809(x_4790)))), abs(t_4811(x_4790)))) if (gep_1799((real(1000) * gep_1799(4e-18, abs(t_4809(x_4790)))), abs(t_4811(x_4790))) <= 1e-5) else real(0)))))) / real(1))))) for x_4790 in range(t_4789)))))
 return (f_4815() if ((x_4755 != x_4757) and ((x_4756 != x_4757) and (gpr_4545(x_4758, (((6 - x_4755) - x_4756) - x_4757)) == (((6 - x_4755) - x_4756) - x_4757)))) else real(0))
gDat948e_4817 = sum(sum(sum(sum(((((gnij_1736(x_4703, x_4704) * gDatpe_4742(x_4703, x_4704)) if ((x_4703 < x_4704) and (x_4705 < x_4706)) else real(0)) + sum((((abs(gDatov_4601(gpr_4545(x_4743, x_4705), gpr_4545(x_4743, x_4706), x_4705, x_4706)) + ((gDatdu_3833T(gpr_4545(x_4743, x_4705), gpr_4545(x_4743, x_4706)) * (gDatnu_2709(x_4705, x_4706) + gDatd0_2774(x_4705, x_4706))) + (gDatnc_4749T(gpr_4545(x_4743, x_4705), gpr_4545(x_4743, x_4706)) * gDatdu_3833T(x_4705, x_4706)))) * gDatEs_4754(x_4703, x_4704, gpr_4545(x_4743, x_4703), gpr_4545(x_4743, x_4704))) + gDatEe_4816(x_4703, x_4704, x_4705, x_4743)) for x_4743 in range(6))) if ((x_4703 != x_4704) and ((x_4703 != x_4705) and ((x_4703 != x_4706) and ((x_4704 != x_4705) and ((x_4704 != x_4706) and (x_4705 != x_4706)))))) else real(0)) for x_4706 in range(4)) for x_4705 in range(4)) for x_4704 in range(4)) for x_4703 in range(4))
@table(4, 4, 4, 4)
def gRob_4826(x_4822: Nat, x_4823: Nat, x_4824: Nat, x_4825: Nat) -> Real:
 return gRobb_4300(1, x_4822, x_4823, x_4824, x_4825)
@table(4)
def gDatlpc_4848(x_4833: Nat) -> Real:
 def t_4838f() -> Nat:
  def t_4836f() -> Nat:
   t_4834 = dix(0, x_4833, ((x_4833 + 1) % 4), 0, 1)
   t_4835 = dix(0, x_4833, ((x_4833 + 2) % 4), 0, 1)
   return (t_4834 + t_4835)
  t_4836 = t_4836f()
  t_4837 = dix(0, x_4833, ((x_4833 + 3) % 4), 0, 1)
  return (t_4836 + t_4837)
 t_4838 = t_4838f()
 def t_4844f() -> Nat:
  t_4842 = dix(0, x_4833, ((x_4833 + 1) % 4), 0, 1)
  t_4843 = dix(0, x_4833, ((x_4833 + 2) % 4), 0, 1)
  return (t_4842 + t_4843)
 t_4844 = t_4844f()
 t_4845 = dix(0, x_4833, ((x_4833 + 1) % 4), 0, 1)
 @table(t_4838, 3)
 def t_4846(x_4840: Nat, x_4841: Nat) -> Real:
  return (((gP1ms_19((dix(0, x_4833, ((x_4833 + 1) % 4), 0, 0) + x_4840)) if (x_4840 < t_4845) else gP1ms_19((dix(0, x_4833, ((x_4833 + 2) % 4), 0, 0) + (x_4840 - t_4845)))) if (x_4840 < t_4844) else gP1ms_19((dix(0, x_4833, ((x_4833 + 3) % 4), 0, 0) + (x_4840 - t_4844)))) if (x_4841 == 0) else (((gP1ms_21((dix(0, x_4833, ((x_4833 + 1) % 4), 0, 0) + x_4840)) if (x_4840 < t_4845) else gP1ms_21((dix(0, x_4833, ((x_4833 + 2) % 4), 0, 0) + (x_4840 - t_4845)))) if (x_4840 < t_4844) else gP1ms_21((dix(0, x_4833, ((x_4833 + 3) % 4), 0, 0) + (x_4840 - t_4844)))) if (x_4841 == 1) else ((gP1ms_25((dix(0, x_4833, ((x_4833 + 1) % 4), 0, 0) + x_4840)) if (x_4840 < t_4845) else gP1ms_25((dix(0, x_4833, ((x_4833 + 2) % 4), 0, 0) + (x_4840 - t_4845)))) if (x_4840 < t_4844) else gP1ms_25((dix(0, x_4833, ((x_4833 + 3) % 4), 0, 0) + (x_4840 - t_4844))))))
 return ((((gDatcU_4012(x_4833, 2) * real(1)) * gDatre_3279(x_4833, 2)) + (((gDatcU_4012(x_4833, 2) * gDatd966_3850(0, x_4833)) + (gDatc966_4019(x_4833) * gDatd0_2774(x_4833, 2))) * gDatrn_3326(x_4833, 2))) + (gbnd0_2043(gDatrH_2569(x_4833), real(0), dmm(dsn(0, x_4833, x_4833), 2, 0), real(0), gDatrT_2581(x_4833), gDatrN_2598(x_4833), real(0), real(0), ((gDatnu_2709(x_4833, 2) + gDatd0_2774(x_4833, 2)) ** 2), ((sqrt(gDattu_3127(x_4833, 2)) + sqrt(gDatdT_3565(x_4833, 2))) ** 2), real(0), real(0), real(0)) + ((sqrt(sqrt(((real(2) * gDatt_2048(x_4833)) * (real(1) ** 2)))) * gDatc916_3566(x_4833, 2)) + (sqrt(sum((gms1_10((t_4846(x_4839, 0) * t_4846(x_4839, 0)), (t_4846(x_4839, 1) + t_4846(x_4839, 1)), gsq1_23((t_4846(x_4839, 2) + t_4846(x_4839, 2)))) + (real(2) * sum(gms1_10((t_4846(x_4839, 0) * t_4846(x_4847, 0)), (t_4846(x_4839, 1) + t_4846(x_4847, 1)), gsq1_23((t_4846(x_4839, 2) + t_4846(x_4847, 2)))) for x_4847 in range(x_4839)))) for x_4839 in range(t_4838))) * gDatd0_2774(x_4833, 2)))))
gDatlc_4850 = sum(sum(sum(sum((((((abs((real(1) / real(6))) * real(0)) if (x_4829 == 2) else real(0)) + ((abs(gnij_1736(x_4829, x_4830)) * (gDatlpc_4848(((x_4829 + x_4830) - 2)) + (abs((-real(1))) * real(0)))) if (((x_4829 < x_4830) and (x_4831 < x_4832)) and ((x_4831 != 2) and (x_4832 != 2))) else real(0))) + sum((abs(gsg_4538(x_4849)) * ((((gDatcU_4012(x_4829, x_4830) * real(1)) * gDatde0_3278T(min(gpr_4545(x_4849, x_4831), x_4831), max(gpr_4545(x_4849, x_4831), x_4831))) + (((gDatcU_4012(x_4829, x_4830) * gDatd966_3850(0, gpr_4545(x_4849, x_4829))) + (gDatc966_4019(gpr_4545(x_4849, x_4829)) * gDatdu_3833T(x_4829, x_4830))) * gDatdr_4297(gpr_4545(x_4849, x_4831), x_4831))) if ((gpr_4545(x_4849, x_4830) == 2) and ((gpr_4545(x_4849, x_4832) == x_4832) and (gpr_4545(x_4849, x_4831) != x_4831))) else real(0))) for x_4849 in range(6))) if ((x_4829 != x_4830) and ((x_4829 != x_4831) and ((x_4829 != x_4832) and ((x_4830 != x_4831) and ((x_4830 != x_4832) and (x_4831 != x_4832)))))) else real(0)) for x_4832 in range(4)) for x_4831 in range(4)) for x_4830 in range(4)) for x_4829 in range(4))
@table(a_92)
def gRawlve_4937(x_4852: Nat) -> Real:
 def t_4898f() -> Real:
  t_4894 = (1 * n_46)
  @table(t_4894)
  def t_4897(x_4896: Nat) -> Real:
   return (gms1_10((gP1ms_19((dix(11, 0, 0, 0, 0) + x_4852)) * (gRawxx_84(2, (x_4896 % n_46)) * gP1ms_19((dix(13, 2, 0, 0, 0) + (x_4896 % n_46))))), (gP1ms_21((dix(11, 0, 0, 0, 0) + x_4852)) + gP1ms_21((dix(13, 2, 0, 0, 0) + (x_4896 % n_46)))), gsq1_23((gP1ms_25((dix(11, 0, 0, 0, 0) + x_4852)) + gP1ms_25((dix(13, 2, 0, 0, 0) + (x_4896 % n_46)))))) / (gqr_1752((real(1) / (gP1ms_21((dix(11, 0, 0, 0, 0) + x_4852)) + gP1ms_21((dix(13, 2, 0, 0, 0) + (x_4896 % n_46)))))) ** gpw_1754(2)))
  return (1e-30 + sum(abs(t_4897(x_4895)) for x_4895 in range(t_4894)))
 t_4898 = t_4898f()
 t_4899 = (1 * n_46)
 def f_4936(x_4853: Nat) -> Real:
  def f_4935(x_4854: Nat) -> Real:
   def t_4860f() -> Nat:
    def t_4858f() -> Nat:
     t_4857 = dix(4, ((x_4853 … (the rest is unrolled code or a table)
n_4953 = dix(0, 2, ((2 + 1) % 4), 0, 1)
n_4954 = dix(0, 2, ((2 + 2) % 4), 0, 1)
n_4955 = (n_4953 + n_4954)
n_4956 = dix(0, 2, ((2 + 3) % 4), 0, 1)
n_4957 = (n_4955 + n_4956)
a_4959 = n_4957
@table(a_4959, 3)
def gP1ms_4962(x_4960: Nat, x_4961: Nat) -> Real:
 return (((gP1ms_19((dix(0, 2, ((2 + 1) % 4), 0, 0) + x_4960)) if (x_4960 < n_4953) else gP1ms_19((dix(0, 2, ((2 + 2) % 4), 0, 0) + (x_4960 - n_4953)))) if (x_4960 < n_4955) else gP1ms_19((dix(0, 2, ((2 + 3) % 4), 0, 0) + (x_4960 - n_4955)))) if (x_4961 == 0) else (((gP1ms_21((dix(0, 2, ((2 + 1) % 4), 0, 0) + x_4960)) if (x_4960 < n_4953) else gP1ms_21((dix(0, 2, ((2 + 2) % 4), 0, 0) + (x_4960 - n_4953)))) if (x_4960 < n_4955) else gP1ms_21((dix(0, 2, ((2 + 3) % 4), 0, 0) + (x_4960 - n_4955)))) if (x_4961 == 1) else ((gP1ms_25((dix(0, 2, ((2 + 1) % 4), 0, 0) + x_4960)) if (x_4960 < n_4953) else gP1ms_25((dix(0, 2, ((2 + 2) % 4), 0, 0) + (x_4960 - n_4953)))) if (x_4960 < n_4955) else gP1ms_25((dix(0, 2, ((2 + 3) % 4), 0, 0) + (x_4960 - n_4955))))))
@table(a_92)
def gRawlvv_5338(x_4939: Nat) -> Real:
 def t_5071f() -> Nat:
  t_5069 = (1 * n_46)
  return sum((gout_1794((real(1) / (gP1ms_21((dix(11, 0, 0, 0, 0) + x_4939)) + gP1ms_21((dix(13, 2, 0, 0, 0) + (x_5070 % n_46)))))) + gout_1794((((gP1ms_25((dix(11, 0, 0, 0, 0) + x_4939)) + gP1ms_25((dix(13, 2, 0, 0, 0) + (x_5070 % n_46)))) / (gP1ms_21((dix(11, 0, 0, 0, 0) + x_4939)) + gP1ms_21((dix(13, 2, 0, 0, 0) + (x_5070 % n_46))))) + real(16)))) for x_5070 in range(t_5069))
 t_5071 = t_5071f()
 t_5072 = (1 * n_46)
 @table(t_5072)
 def t_5076(x_5075: Nat) -> Real:
  return (gms1_10((gP1ms_19((dix(11, 0, 0, 0, 0) + x_4939)) * (gRawxx_84(2, (x_5075 % n_46)) * gP1ms_19((dix(13, 2, 0, 0, 0) + (x_5075 % n_46))))), (gP1ms_21((dix(11, 0, 0, 0, 0) + x_4939)) + gP1ms_21((dix(13, 2, 0, 0, 0) + (x_5075 % n_46)))), gsq1_23((gP1ms_25((dix(11, 0, 0, 0, 0) + x_4939)) + gP1ms_25((dix(13, 2, 0, 0, 0) + (x… (the rest is unrolled code or a table)
@table(a_87)
def gRaw958_5339(x_4828: Nat) -> Real:
 return (gDatlc_4850 + (sum((abs(gRawxn_154(x_4828, x_4851)) * gRawlve_4937(x_4851)) for x_4851 in range(n_90)) + abs(sum((gRawxn_154(x_4828, x_4938) * gRawlvv_5338(x_4938)) for x_4938 in range(n_90)))))
gRawlower_5340 = (((gDatE_1731 + (gDat948v_4702 - gDat948e_4817)) - (real(6) * sum(sum(sum(sum((((((((gRob_4826(x_4818, x_4819, x_4820, x_4821) + gRob_4826(x_4819, x_4818, x_4820, x_4821)) + gRob_4826(x_4818, x_4820, x_4819, x_4821)) + gRob_4826(x_4819, x_4820, x_4818, x_4821)) + gRob_4826(x_4820, x_4818, x_4819, x_4821)) + gRob_4826(x_4820, x_4819, x_4818, x_4821)) / real(6)) ** 2) for x_4821 in range(4)) for x_4820 in range(4)) for x_4819 in range(4)) for x_4818 in range(4)))) - sum((real(0) if (x_4827 < 3) else ((gRaw958_5339(x_4827) ** 2) / gRawgg_4310(x_4827))) for x_4827 in range(dsn(8, 0, 0))))
a_5341 = gRawlower_5340
a_5342 = ((-1764250552e-7) - (real(224) / real(3)))
gRawupper_5344 = ((gDatE_1731 + (gDat948v_4702 + gDat948e_4817)) + sum(((gRaw958_5339(x_5343) ** 2) / real(2)) for x_5343 in range(3)))
a_5345 = gRawupper_5344
a_5346 = (-real(251))
assert ((all((real(0) < a_86(x_0)) for x_0 in range(4)) and (all((real(0) < a_156(x_88)) for x_88 in range(a_87)) and ((3 <= a_87) and (all((a_159(x_157) <= a_161(x_157)) for x_157 in range(2)) and (all(all(all(((real(0) < a_168(x_162, x_163, x_164)) and ((0 < a_172(x_162, x_163, x_164)) and ((a_176(x_162, x_163, x_164) == real(0)) and ((real(1) <= a_180(x_162, x_163, x_164)) and all((real(1) <= a_187(x_162, x_163, x_164, x_181)) for x_181 in range(6000)))))) for x_164 in range(4)) for x_163 in range(4)) for x_162 in range(4)) and psd(a_87, lambda x_188, x_189: a_194(x_188, x_189))))))) and (( … (3136 more characters)
```

## Proof

Comments that start with `-->` or `/->` are Lean's own output: what is new in the first goal and its hypotheses before the next tactic, apart from very long entries. In them, … is a subterm that hasn't changed since that goal or hypothesis was last shown.

```lean
open MeasureTheory Real
set_option maxHeartbeats 2000000
noncomputable section
namespace Q

section Core1
section forms
variable {W : Type*} [AddCommGroup W] [Module ℝ W]
abbrev BF (W : Type*) [AddCommGroup W] [Module ℝ W] := W →ₗ[ℝ] W →ₗ[ℝ] ℝ

structure PS (B : BF W) : Prop where
  symm : ∀ f g, B f g = B g f
  nn : ∀ f, 0 ≤ B f f

lemma cs_of {a b c : ℝ} (ha : 0 ≤ a) (h : ∀ t : ℝ, 0 ≤ a * (t * t) + 2 * b * t + c) : |b| ≤ √a * √c := by
  have := discrim_le_zero h
  rw [← Real.sqrt_mul ha]; apply Real.abs_le_sqrt; unfold discrim at this; nlinarith

lemma PS.cs {B : BF W} (h : PS B) (f g : W) : |B f g| ≤ √(B f f) * √(B g g) := by
  refine cs_of (h.nn f) fun t => ?_
  --> t : ℝ  ⊢ 0 ≤ (B f) f * (t * t) + 2 * (B f) g * t + (B g) g
  have := h.nn (t • f + g)
  --> this : 0 ≤ (B (t • f + g)) (t • f + g)
  simp [h.symm g f] at this; /-> this : 0 ≤ t * (t * (B f) f + (B f) g) + (t * (B f) g + (B g) g) -/ nlinarith

lemma PS.tri {B : BF W} (h : PS B) (f g : W) : √(B (f + g) (f + g)) ≤ √(B f f) + √(B g g) := by
  apply Real.sqrt_le_iff.2 ⟨by positivity, ?_⟩
  --> ⊢ (B (f + g)) (f + g) ≤ (√((B f) f) + √((B g) g)) ^ 2
  have := (abs_le.1 (h.cs f g)).2
  --> this : (B f) g ≤ √((B f) f) * √((B g) g)
  simp [h.symm g f]; /-> ⊢ (B f) f + (B f) g + ((B f) g + (B g) g) ≤ (√((B f) f) + √((B g) g)) ^ 2 -/ nlinarith [Real.sq_sqrt (h.nn f), Real.sq_sqrt (h.nn g)]

lemma PS.tri_sum {ι} {B : BF W} (h : PS B) (s : Finset ι) (f : ι → W) :
    √(B (∑ i ∈ s, f i) (∑ i ∈ s, f i)) ≤ ∑ i ∈ s, √(B (f i) (f i)) :=
  Finset.le_sum_of_subadditive (fun f => √(B f f)) (by simp) h.tri s f

lemma PS.add {B C : BF W} (h : PS B) (k : PS C) : PS (B + C) :=
  ⟨fun f g => by simp [h.symm f g, k.symm f g], fun f => add_nonneg (h.nn f) (k.nn f)⟩

lemma amgm {a b x γ : ℝ} (h : |x| ≤ √a * √b) (ha : 0 ≤ a) (hb : 0 ≤ b) (hγ : 0 < γ) : 2 * |x| ≤ γ * a + b / γ := by
  have h1 : γ * a + b / γ - 2 * (√a * √b) = (γ * √a - √b) ^ 2 / γ := by
    rw [sub_sq, mul_pow, Real.sq_sqrt ha, Real.sq_sqrt hb]; field_simp; /-> ⊢ γ ^ 2 * a + b - γ * 2 * √a * √b = γ * (γ * a - 2 * √a * √b) + b -/ ring
  have : 0 ≤ (γ * √a - √b) ^ 2 / γ := by positivity
  linarith
end forms

def FS {E : Type} (M : Submodule ℝ (E → ℝ)) : Type := M
namespace FS
variable {E : Type} {M : Submodule ℝ (E → ℝ)}
instance : AddCommGroup (FS M) := inferInstanceAs (AddCommGroup M)
instance : Module ℝ (FS M) := inferInstanceAs (Module ℝ M)
instance : FunLike (FS M) E ℝ := ⟨fun f => Subtype.val f, Subtype.val_injective⟩
def mk (f : E → ℝ) (h : f ∈ M) : FS M := ⟨f, h⟩
lemma pr (f : FS M) : ⇑f ∈ M := Subtype.property f
@[ext] lemma ext {f g : FS M} (h : ∀ x, f x = g x) : f = g := DFunLike.ext _ _ h
@[simp] lemma mk_apply (f : E → ℝ) (h : f ∈ M) (x) : mk f h x = f x := rfl
@[simp] lemma add_apply (f g : FS M) (x) : (f + g) x = f x + g x := rfl
@[simp] lemma sub_apply (f g : FS M) (x) : (f - g) x = f x - g x := rfl
@[simp] lemma neg_apply (f : FS M) (x) : (-f) x = -f x := rfl
@[simp] lemma zero_apply (x) : (0 : FS M) x = 0 := rfl
@[simp] lemma smul_apply (c : ℝ) (f : FS M) (x) : (c • f) x = c * f x := rfl
@[simp] lemma sum_apply {ι} (s : Finset ι) (f : ι → FS M) (x) : (∑ i ∈ s, f i) x = ∑ i ∈ s, f i x := by
  classical
  induction s using Finset.induction_on <;> simp [*]
end FS

class HS (E : Type) [NormedAddCommGroup E] [NormedSpace ℝ E] [MeasureSpace E] : Prop where
  fd : FiniteDimensional ℝ E
  bs : BorelSpace E
  ha : (volume : Measure E).IsAddHaarMeasure
attribute [instance 50] HS.fd HS.bs HS.ha

section core
variable {E F G : Type} [NormedAddCommGroup E] [NormedSpace ℝ E] [MeasureSpace E] [HS E]
  [NormedAddCommGroup F] [NormedSpace ℝ F] [MeasureSpace F] [HS F]
  [NormedAddCommGroup G] [NormedSpace ℝ G] [MeasureSpace G] [HS G]

instance : HS Space := ⟨inferInstance, inferInstance, inferInstance⟩
instance (n : ℕ) : HS (Fin n → Space) := ⟨inferInstance, inferInstance, Measure.pi.isAddHaarMeasure _⟩
instance : HS (E × F) := ⟨inferInstance, Prod.borelSpace, Measure.prod.instIsAddHaarMeasure _ _⟩

def Dec (f : E → ℝ) : Prop := Measurable f ∧ ∃ c > 0, ∃ C ≥ 0, ∀ x, |f x| ≤ C * exp (-c * ‖x‖)

lemma Dec.add {f g : E → ℝ} (hf : Dec f) (hg : Dec g) : Dec fun x => f x + g x := by
  obtain ⟨m, c, hc, C, hC, h⟩ := hf
  --> m : Measurable f;  c : ℝ;  hc : c > 0;  C : ℝ;  hC : C ≥ 0
  --> h : ∀ (x : E), |f x| ≤ C * rexp (-c * ‖x‖)
  obtain ⟨m', c', hc', C', hC', h'⟩ := hg
  --> m' : Measurable g;  c' : ℝ;  hc' : c' > 0;  C' : ℝ;  hC' : C' ≥ 0
  --> h' : ∀ (x : E), |g x| ≤ C' * rexp (-c' * ‖x‖)
  refine ⟨m.add m', min c c', lt_min hc hc', C + C', by positivity, fun x => ?_⟩
  --> x : E  ⊢ |(fun x => f x + g x) x| ≤ (C + C') * rexp (-min c c' * ‖x‖)
  refine (abs_add_le _ _).trans ((add_le_add (h x) (h' x)).trans ?_)
  --> ⊢ C * rexp (-c * ‖x‖) + C' * rexp (-c' * ‖x‖) ≤ (C + C') * rexp (-min c c' * ‖x‖)
  rw [add_mul]; /-> ⊢ C * rexp (-c * ‖x‖) + C' * rexp (-c' * ‖x‖) ≤ C * rexp (-min c c' * ‖x‖) + C' * rexp (-min c c' * ‖x‖) -/ gcongr <;> simp

lemma Dec.bdd {f : E → ℝ} (hf : Dec f) : ∃ C, ∀ x, |f x| ≤ C := by
  obtain ⟨m, c, hc, C, hC, h⟩ := hf
  --> m : Measurable f;  c : ℝ;  hc : c > 0;  C : ℝ;  hC : C ≥ 0
  --> h : ∀ (x : E), |f x| ≤ C * rexp (-c * ‖x‖)
  exact ⟨C, fun x => (h x).trans (mul_le_of_le_one_right hC (by simp; /-> x : E  ⊢ 0 ≤ c * ‖x‖ -/ positivity))⟩

def Pol (w : E → ℝ) : Prop := Measurable w ∧ ∀ c > 0, ∃ C ≥ 0, ∀ x, |w x| ≤ C * exp (c * ‖x‖)

lemma Pol.of_le {w : E → ℝ} (m : Measurable w) (A B : ℝ) (h : ∀ x, |w x| ≤ A + B * ‖x‖) : Pol w := by
  refine ⟨m, fun c hc => ⟨|A| + |B| / c, by positivity, fun x => (h x).trans ?_⟩⟩
  --> c : ℝ;  hc : c > 0;  x : E  ⊢ A + B * ‖x‖ ≤ (|A| + |B| / c) * rexp (c * ‖x‖)
  have h1 := Real.add_one_le_exp (c * ‖x‖)
  --> h1 : c * ‖x‖ + 1 ≤ rexp (c * ‖x‖)
  have h2 : 0 ≤ c * ‖x‖ := by positivity
  calc A + B * ‖x‖ ≤ |A| + |B| * ‖x‖ := by gcongr <;> exact le_abs_self _
    _ = |A| * 1 + |B| / c * (c * ‖x‖) := by field_simp
    _ ≤ _ := by rw [add_mul]; /-> ⊢ |A| * 1 + |B| / c * (c * ‖x‖) ≤ |A| * rexp (c * ‖x‖) + |B| / c * rexp (c * ‖x‖) -/ gcongr <;> linarith

lemma Pol.const (a : ℝ) : Pol fun _ : E => a := .of_le measurable_const |a| 0 (by simp)
lemma Pol.add {f g : E → ℝ} (hf : Pol f) (hg : Pol g) : Pol fun x => f x + g x := by
  refine ⟨hf.1.add hg.1, fun c hc => ?_⟩
  --> c : ℝ;  hc : c > 0  ⊢ ∃ C ≥ 0, ∀ (x : E), |(fun x => f x + g x) x| ≤ C * rexp (c * ‖x‖)
  obtain ⟨C, hC, h⟩ := hf.2 c hc
  --> C : ℝ;  hC : C ≥ 0;  h : ∀ (x : E), |f x| ≤ C * rexp (c * ‖x‖)
  obtain ⟨C', hC', h'⟩ := hg.2 c hc
  --> C' : ℝ;  hC' : C' ≥ 0;  h' : ∀ (x : E), |g x| ≤ C' * rexp (c * ‖x‖)
  exact ⟨C + C', by positivity, fun x => by linarith [abs_add_le (f x) (g x), h x, h' x]⟩
lemma Pol.mul {f g : E → ℝ} (hf : Pol f) (hg : Pol g) : Pol fun x => f x * g x := by
  refine ⟨hf.1.mul hg.1, fun c hc => ?_⟩
  --> c : ℝ;  hc : c > 0  ⊢ ∃ C ≥ 0, ∀ (x : E), |(fun x => f x * g x) x| ≤ C * rexp (c * ‖x‖)
  obtain ⟨C, hC, h⟩ := hf.2 (c / 2) (by positivity)
  --> C : ℝ;  hC : C ≥ 0;  h : ∀ (x : E), |f x| ≤ C * rexp (c / 2 * ‖x‖)
  obtain ⟨C', hC', h'⟩ := hg.2 (c / 2) (by positivity)
  --> C' : ℝ;  hC' : C' ≥ 0;  h' : ∀ (x : E), |g x| ≤ C' * rexp (c / 2 * ‖x‖)
  refine ⟨C * C', by positivity, fun x => ?_⟩
  --> x : E  ⊢ |(fun x => f x * g x) x| ≤ C * C' * rexp (c * ‖x‖)
  rw [abs_mul]; refine (mul_le_mul (h x) (h' x) (abs_nonneg _) (by positivity)).trans_eq ?_
  --> ⊢ C * rexp (c / 2 * ‖x‖) * (C' * rexp (c / 2 * ‖x‖)) = C * C' * rexp (c * ‖x‖)
  rw [mul_mul_mul_comm, ← Real.exp_add]; /-> ⊢ C * C' * rexp (c / 2 * ‖x‖ + c / 2 * ‖x‖) = C * C' * rexp (c * ‖x‖) -/ ring_nf
lemma Dec.pol {f : E → ℝ} (hf : Dec f) : Pol f := by
  obtain ⟨C, h⟩ := hf.bdd; /-> C : ℝ;  h : ∀ (x : E), |f x| ≤ C -/ exact .of_le hf.1 C 0 (by simpa)

lemma Pol.dec {w f : E → ℝ} (hw : Pol w) (hf : Dec f) : Dec fun x => w x * f x := by
  obtain ⟨m, c, hc, C', hC', h'⟩ := hf
  --> m : Measurable f;  c : ℝ;  hc : c > 0;  C' : ℝ;  hC' : C' ≥ 0
  --> h' : ∀ (x : E), |f x| ≤ C' * rexp (-c * ‖x‖)
  obtain ⟨C, hC, h⟩ := hw.2 (c / 2) (by positivity)
  --> C : ℝ;  hC : C ≥ 0;  h : ∀ (x : E), |w x| ≤ C * rexp (c / 2 * ‖x‖)
  refine ⟨hw.1.mul m, c / 2, by positivity, C * C', by positivity, fun x => ?_⟩
  --> x : E  ⊢ |(fun x => w x * f x) x| ≤ C * C' * rexp (-(c / 2) * ‖x‖)
  rw [abs_mul]; refine (mul_le_mul (h x) (h' x) (abs_nonneg _) (by positivity)).trans_eq ?_
  --> ⊢ C * rexp (c / 2 * ‖x‖) * (C' * rexp (-c * ‖x‖)) = C * C' * rexp (-(c / 2) * ‖x‖)
  rw [mul_mul_mul_comm, ← Real.exp_add]; /-> ⊢ C * C' * rexp (c / 2 * ‖x‖ + -c * ‖x‖) = C * C' * rexp (-(c / 2) * ‖x‖) -/ ring_nf

lemma Dec.mul {f g : E → ℝ} (hf : Dec f) (hg : Dec g) : Dec fun x => f x * g x := hf.pol.dec hg
lemma Dec.zero : Dec fun _ : E => (0 : ℝ) := ⟨measurable_const, 1, one_pos, 0, le_rfl, by simp⟩
lemma dec_exp {c : ℝ} (hc : 0 < c) : Dec fun x : E => exp (-c * ‖x‖) :=
  ⟨by fun_prop, c, hc, 1, zero_le_one, by simp⟩

lemma Dec.comp {f : F → ℝ} (hf : Dec f) {L : E → F} (m : Measurable L) {K : ℝ} (hK : 0 < K) (A : ℝ)
    (hL : ∀ x, ‖x‖ ≤ K * ‖L x‖ + A) : Dec fun x => f (L x) := by
  obtain ⟨mf, c, hc, C, hC, h⟩ := hf
  --> mf : Measurable f;  c : ℝ;  hc : c > 0;  C : ℝ;  hC : C ≥ 0
  --> h : ∀ (x : F), |f x| ≤ C * rexp (-c * ‖x‖)
  refine ⟨mf.comp m, c / K, by positivity, C * exp (c / K * A), by positivity, fun x => (h _).trans ?_⟩
  --> x : E  ⊢ C * rexp (-c * ‖L x‖) ≤ C * rexp (c / K * A) * rexp (-(c / K) * ‖x‖)
  rw [mul_assoc, ← Real.exp_add]; gcongr
  --> ⊢ -c * ‖L x‖ ≤ c / K * A + -(c / K) * ‖x‖
  have := mul_le_mul_of_nonneg_left (hL x) (div_pos hc hK).le
  --> this : c / K * ‖x‖ ≤ c / K * (K * ‖L x‖ + A)
  have e : c / K * (K * ‖L x‖ + A) = c * ‖L x‖ + c / K * A := by field_simp
  linarith

lemma Dec.comp_inj {f : F → ℝ} (hf : Dec f) (L : E →ₗ[ℝ] F) (hL : Function.Injective L) (a : F) :
    Dec fun x => f (L x + a) := by
  obtain ⟨K, hK, h⟩ := L.exists_antilipschitzWith (LinearMap.ker_eq_bot.2 hL)
  --> K : NNReal;  hK : K > 0;  h : AntilipschitzWith K ⇑L
  refine hf.comp (L.continuous_of_finiteDimensional.measurable.add_const a) (K := K) hK (K * ‖a‖) fun x => ?_
  --> x : E  ⊢ ‖x‖ ≤ ↑K * ‖L x + a‖ + ↑K * ‖a‖
  have := h.le_mul_dist x 0
  --> this : dist x 0 ≤ ↑K * dist (L x) (L 0)
  simp at this
  --> this : ‖x‖ ≤ ↑K * ‖L x‖
  refine this.trans ?_
  --> ⊢ ↑K * ‖L x‖ ≤ ↑K * ‖L x + a‖ + ↑K * ‖a‖
  rw [← mul_add]; gcongr; /-> ⊢ ‖L x‖ ≤ ‖L x + a‖ + ‖a‖ -/ simpa using norm_sub_le (L x + a) a

lemma Dec.ten {f : E → ℝ} {g : F → ℝ} (hf : Dec f) (hg : Dec g) : Dec fun x : E × F => f x.1 * g x.2 := by
  obtain ⟨m, c, hc, C, hC, h⟩ := hf
  --> m : Measurable f;  c : ℝ;  hc : c > 0;  C : ℝ;  hC : C ≥ 0
  --> h : ∀ (x : E), |f x| ≤ C * rexp (-c * ‖x‖)
  obtain ⟨m', c', hc', C', hC', h'⟩ := hg
  --> m' : Measurable g;  c' : ℝ;  hc' : c' > 0;  C' : ℝ;  hC' : C' ≥ 0
  --> h' : ∀ (x : F), |g x| ≤ C' * rexp (-c' * ‖x‖)
  refine ⟨(m.comp measurable_fst).mul (m'.comp measurable_snd), min c c', lt_min hc hc', C * C', by positivity, fun x => ?_⟩
  --> x : E × F  ⊢ |(fun x => f x.1 * g x.2) x| ≤ C * C' * rexp (-min c c' * ‖x‖)
  rw [abs_mul]; refine (mul_le_mul (h _) (h' _) (abs_nonneg _) (by positivity)).trans ?_
  --> ⊢ C * rexp (-c * ‖x.1‖) * (C' * rexp (-c' * ‖x.2‖)) ≤ C * C' * rexp (-min c c' * ‖x‖)
  rw [mul_mul_mul_comm, ← Real.exp_add]; gcongr
  --> ⊢ -c * ‖x.1‖ + -c' * ‖x.2‖ ≤ -min c c' * ‖x‖
  have : ‖x‖ ≤ ‖x.1‖ + ‖x.2‖ := max_le (by simp) (by simp)
  nlinarith [min_le_left c c', min_le_right c c', lt_min hc hc', norm_nonneg x.1, norm_nonneg x.2]

lemma Dec.split {f : E × F → ℝ} (hf : Dec f) :
    ∃ c > 0, ∃ C ≥ 0, ∀ x y, |f (x, y)| ≤ C * exp (-c * ‖x‖) * exp (-c * ‖y‖) := by
  obtain ⟨m, c, hc, C, hC, h⟩ := hf
  --> m : Measurable f;  c : ℝ;  hc : c > 0;  C : ℝ;  hC : C ≥ 0
  --> h : ∀ (x : E × F), |f x| ≤ C * rexp (-c * ‖x‖)
  refine ⟨c / 2, by positivity, C, hC, fun x y => (h _).trans ?_⟩
  --> x : E;  y : F  ⊢ C * rexp (-c * ‖(x, y)‖) ≤ C * rexp (-(c / 2) * ‖x‖) * rexp (-(c / 2) * ‖y‖)
  rw [mul_assoc, ← Real.exp_add]; gcongr
  --> ⊢ -c * ‖(x, y)‖ ≤ -(c / 2) * ‖x‖ + -(c / 2) * ‖y‖
  have h1 : ‖x‖ ≤ ‖(x, y)‖ := norm_fst_le (x, y)
  have h2 : ‖y‖ ≤ ‖(x, y)‖ := norm_snd_le (x, y)
  nlinarith

lemma Pol.pow {f : E → ℝ} (hf : Pol f) (n : ℕ) : Pol fun x => f x ^ n := …  -- left out, as it's much like another proof

lemma Dec.int {f : E → ℝ} (hf : Dec f) : Integrable f := by
  have p : Pol fun x : E => 1 + ‖x‖ := .of_le (by fun_prop) 1 1 fun x => by rw [abs_of_nonneg (by positivity)]; /-> x : E  ⊢ 1 + ‖x‖ ≤ 1 + 1 * ‖x‖ -/ simp
  obtain ⟨C, h⟩ := ((p.pow (Module.finrank ℝ E + 1)).dec hf).bdd
  --> C : ℝ;  h : ∀ (x : E), |(1 + ‖x‖) ^ (Module.finrank ℝ E + 1) * f x| ≤ C
  refine ((integrable_one_add_norm (r := (Module.finrank ℝ E + 1 : ℕ)) (by simp)).const_mul C).mono' hf.1.aestronglyMeasurable (.of_forall fun x => ?_)
  --> x : E  ⊢ ‖f x‖ ≤ C * (1 + ‖x‖) ^ (-↑(Module.finrank ℝ E + 1))
  have := h x
  --> this : |(1 + ‖x‖) ^ (Module.finrank ℝ E + 1) * f x| ≤ C
  rw [abs_mul, abs_of_nonneg (by positivity)] at this
  --> this : (1 + ‖x‖) ^ (Module.finrank ℝ E + 1) * |f x| ≤ C
  rw [Real.rpow_neg (by positivity), Real.rpow_natCast, ← div_eq_mul_inv, le_div_iff₀' (by positivity)]; /-> ⊢ (1 + ‖x‖) ^ (Module.finrank ℝ E + 1) * ‖f x‖ ≤ C -/ exact this

lemma Dec.fst {f : E × F → ℝ} (hf : Dec f) (y : F) : Dec fun x => f (x, y) :=
  hf.comp (measurable_id.prodMk measurable_const) one_pos 0 fun x => by simp
lemma Dec.snd {f : E × F → ℝ} (hf : Dec f) (x : E) : Dec fun y => f (x, y) :=
  hf.comp (measurable_const.prodMk measurable_id) one_pos 0 fun x => by simp

lemma Dec.marg {f : E × F → ℝ} (hf : Dec f) : Dec fun y => ∫ x, f (x, y) := by
  obtain ⟨c, hc, C, hC, h⟩ := hf.split
  --> c : ℝ;  hc : c > 0;  C : ℝ;  hC : C ≥ 0
  --> h : ∀ (x : E) (y : F), |f (x, y)| ≤ C * rexp (-c * ‖x‖) * rexp (-c * ‖y‖)
  refine ⟨hf.1.stronglyMeasurable.integral_prod_left'.measurable, c, hc, ∫ x : E, C * exp (-c * ‖x‖),
    integral_nonneg fun x => by positivity, fun y => ?_⟩
  --> y : F  ⊢ |(fun y => ∫ (x : E), f (x, y)) y| ≤ (∫ (x : E), C * rexp (-c * ‖x‖)) * rexp (-c * ‖y‖)
  rw [← integral_mul_const]
  --> ⊢ |(fun y => ∫ (x : E), f (x, y)) y| ≤ ∫ (a : E), C * rexp (-c * ‖a‖) * rexp (-c * ‖y‖)
  exact norm_integral_le_of_norm_le (((dec_exp hc).int.const_mul C).mul_const _) (.of_forall fun x => h x y) (f := fun x => f (x, y))

def Nice (f : E → ℝ) : Prop := Dec f ∧ ∀ v, ∃ g, Dec g ∧ ∀ x, HasLineDerivAt ℝ f (g x) x v

lemma hld_mul {f g : E → ℝ} {a b : ℝ} {x v : E} (h : HasLineDerivAt ℝ f a x v) (k : HasLineDerivAt ℝ g b x v) :
    HasLineDerivAt ℝ (fun x => f x * g x) (a * g x + f x * b) x v := by
  simpa [HasLineDerivAt] using HasDerivAt.fun_mul h k

lemma hld_comp {f : F → ℝ} {a : ℝ} {x v : E} {u : F} (L : E → F) (hL : ∀ t : ℝ, L (x + t • v) = L x + t • u)
    (h : HasLineDerivAt ℝ f a (L x) u) : HasLineDerivAt ℝ (fun x => f (L x)) a x v := by
  simpa [HasLineDerivAt, hL] using h

variable (E) in
def decSub : Submodule ℝ (E → ℝ) where
  carrier := {f | Dec f}
  add_mem' := Dec.add
  zero_mem' := Dec.zero
  smul_mem' c _ h := (Pol.const c).dec h

variable (E) in
def niceSub : Submodule ℝ (E → ℝ) where
  carrier := {f | Nice f}
  add_mem' h k := ⟨h.1.add k.1, fun v => by
    --> ⊢ ∃ g, Dec g ∧ ∀ (x : E), HasLineDerivAt ℝ (a✝ + b✝) (g x) x v
    obtain ⟨g, a, b⟩ := h.2 v; obtain ⟨g', a', b'⟩ := k.2 v
    --> g : E → ℝ;  a : Dec g;  b : ∀ (x : E), HasLineDerivAt ℝ a✝ (g x) x v;  g' : E → ℝ;  a' : Dec g'
    --> b' : ∀ (x : E), HasLineDerivAt ℝ b✝ (g' x) x v
    exact ⟨_, a.add a', fun x => HasDerivAt.add (b x) (b' x)⟩⟩
  zero_mem' := ⟨Dec.zero, fun v => ⟨_, Dec.zero, fun x => hasDerivAt_const _ _⟩⟩
  smul_mem' c _ h := ⟨(Pol.const c).dec h.1, fun v => by
    --> ⊢ ∃ g, Dec g ∧ ∀ (x : E), HasLineDerivAt ℝ (c • x✝) (g x) x v
    obtain ⟨g, a, b⟩ := h.2 v
    --> g : E → ℝ;  a : Dec g;  b : ∀ (x : E), HasLineDerivAt ℝ x✝ (g x) x v
    exact ⟨_, (Pol.const c).dec a, fun x => HasDerivAt.const_mul c (b x)⟩⟩

def Adm (w : E → ℝ) : Prop := Measurable w ∧ ∀ f, Dec f → Integrable fun x => w x * f x
lemma Pol.adm {w : E → ℝ} (h : Pol w) : Adm w := ⟨h.1, fun _ k => (h.dec k).int⟩

variable (E) in
def admSub : Submodule ℝ (E → ℝ) where
  carrier := {f | Adm f}
  add_mem' h k := ⟨h.1.add k.1, fun f d => ((h.2 f d).add (k.2 f d)).congr (.of_forall fun x => by simp [add_mul])⟩
  zero_mem' := (Pol.const 0).adm
  smul_mem' c _ h := ⟨h.1.const_mul c, fun f d => by simpa [mul_assoc] using (h.2 f d).const_mul c⟩

variable (E) in
abbrev DS := FS (decSub E)
variable (E) in
abbrev V := FS (niceSub E)
variable (E) in
abbrev Wt := FS (admSub E)

lemma ddec (f : DS E) : Dec f := f.pr
lemma vnice (f : V E) : Nice f := f.pr
lemma vdec (f : V E) : Dec f := f.pr.1
lemma wadm (w : Wt E) : Adm w := w.pr
lemma wint (w : Wt E) {f g : E → ℝ} (hf : Dec f) (hg : Dec g) : Integrable fun x => w x * (f x * g x) :=
  (wadm w).2 _ (hf.mul hg)

def io : V E →ₗ[ℝ] DS E := ⟨⟨fun f => .mk f (vdec f), fun _ _ => rfl⟩, fun _ _ => rfl⟩
@[simp] lemma io_apply (f : V E) (x) : io f x = f x := rfl

def D0 (v : E) (f : V E) : DS E := .mk ((vnice f).2 v).choose ((vnice f).2 v).choose_spec.1
lemma hD0 (v : E) (f : V E) (x) : HasLineDerivAt ℝ f (D0 v f x) x v := ((vnice f).2 v).choose_spec.2 x
def D (v : E) : V E →ₗ[ℝ] DS E where
  toFun := D0 v
  map_add' f g := FS.ext fun x => HasDerivAt.unique (hD0 v _ x) (HasDerivAt.add (hD0 v f x) (hD0 v g x))
  map_smul' c f := FS.ext fun x => HasDerivAt.unique (hD0 v _ x) (HasDerivAt.const_mul c (hD0 v f x))
lemma hD (v : E) (f : V E) (x) : HasLineDerivAt ℝ f (D v f x) x v := hD0 v f x
lemma D_eq {v x : E} {f : V E} {a : ℝ} (h : HasLineDerivAt ℝ f a x v) : D v f x = a := HasDerivAt.unique (hD v f x) h
@[simp] lemma D_zero (f : V E) (x : E) : D 0 f x = 0 := D_eq hasLineDerivAt_zero

def one : Wt E := .mk (fun _ => 1) (Pol.const 1).adm
@[simp] lemma one_apply (x : E) : one x = 1 := rfl

def BD (w : Wt E) : BF (DS E) := LinearMap.mk₂ ℝ (fun f g => ∫ x, w x * (f x * g x))
  (fun f f' g => by rw [← integral_add (wint w (ddec _) (ddec _)) (wint w (ddec _) (ddec _))]; congr 1; ext x; simp; /-> x : E  ⊢ w x * ((f x + f' x) * g x) = w x * (f x * g x) + w x * (f' x * g x) -/ ring)
  (fun c f g => by rw [← integral_smul]; congr 1; ext x; simp; /-> x : E  ⊢ w x * (c * f x * g x) = c * (w x * (f x * g x)) -/ ring)
  (fun f f' g => by rw [← integral_add (wint w (ddec _) (ddec _)) (wint w (ddec _) (ddec _))]; congr 1; ext x; simp; /-> x : E  ⊢ w x * (f x * (f' x + g x)) = w x * (f x * f' x) + w x * (f x * g x) -/ ring)
  (fun c f g => by rw [← integral_smul]; congr 1; ext x; simp; /-> x : E  ⊢ w x * (f x * (c * g x)) = c * (w x * (f x * g x)) -/ ring)
lemma BD_apply (w : Wt E) (f g) : BD w f g = ∫ x, w x * (f x * g x) := rfl
lemma BD_symm (w : Wt E) (f g) : BD w f g = BD w g f := by simp [BD_apply, mul_comm]
lemma BD_ps {w : Wt E} (h : ∀ x, 0 ≤ w x) : PS (BD w) :=
  ⟨BD_symm w, fun f => integral_nonneg fun x => mul_nonneg (h x) (mul_self_nonneg _)⟩

def B (w : Wt E) : BF (V E) := (BD w).compl₁₂ io io
def ip : BF (V E) := B one
def K (v : E) : BF (V E) := (BD one).compl₁₂ (D v) (D v)
lemma B_apply (w : Wt E) (f g) : B w f g = ∫ x, w x * (f x * g x) := rfl
lemma ip_apply (f g : V E) : ip f g = ∫ x, f x * g x := by simp [ip, B_apply]
lemma K_apply (v : E) (f g) : K v f g = ∫ x, D v f x * D v g x := by simp [K, BD_apply]
lemma B_symm (w : Wt E) (f g) : B w f g = B w g f := BD_symm _ _ _
lemma B_ps {w : Wt E} (h : ∀ x, 0 ≤ w x) : PS (B w) := ⟨B_symm w, fun f => (BD_ps h).nn _⟩
lemma ip_ps : PS (ip (E := E)) := B_ps (by simp)
lemma ip_symm (f g : V E) : ip f g = ip g f := B_symm _ _ _
lemma K_ps (v : E) : PS (K v) := ⟨fun _ _ => BD_symm _ _ _, fun f => (BD_ps (by simp)).nn _⟩
lemma B_add (w w' : Wt E) (f g) : B (w + w') f g = B w f g + B w' f g := by
  simp only [B_apply]; rw [← integral_add (wint w (vdec _) (vdec _)) (wint w' (vdec _) (vdec _))]; /-> ⊢ ∫ (x : E), (w + w') x * (f x * g x) = ∫ (a : E), w a * (f a * g a) + w' a * (f a * g a) -/ simp [add_mul]
lemma B_smul (c : ℝ) (w : Wt E) (f g) : B (c • w) f g = c * B w f g := by
  simp [B_apply, mul_assoc, integral_const_mul]

lemma ibp0 {f g : E → ℝ} {v : E} (hf : Integrable f) (hg : Integrable g) (h : ∀ x, HasLineDerivAt ℝ f (g x) x v) :
    ∫ x, g x = 0 := …  -- left out, as it's much like another proof

lemma Nice.comp_inj {f : F → ℝ} (hf : Nice f) (L : E →ₗ[ℝ] F) (hL : Function.Injective L) (a : F) :
    Nice fun x => f (L x + a) := ⟨hf.1.comp_inj L hL a, fun v => by
  --> ⊢ ∃ g, Dec g ∧ ∀ (x : E), HasLineDerivAt ℝ (fun x => f (L x + a)) (g x) x v
  obtain ⟨g, d, h⟩ := hf.2 (L v)
  --> g : F → ℝ;  d : Dec g;  h : ∀ (x : F), HasLineDerivAt ℝ f (g x) x (L v)
  exact ⟨_, d.comp_inj L hL a, fun x => hld_comp (fun x => L x + a) (fun t => by simp; abel) (h _)⟩⟩

def cmp (L : E →ₗ[ℝ] F) (hL : Function.Injective L) (a : F) : V F →ₗ[ℝ] V E :=
  ⟨⟨fun f => .mk _ ((vnice f).comp_inj L hL a), fun _ _ => rfl⟩, fun _ _ => rfl⟩
@[simp] lemma cmp_apply (L : E →ₗ[ℝ] F) (hL a f x) : cmp L hL a f x = f (L x + a) := rfl
lemma D_cmp (L : E →ₗ[ℝ] F) (hL a f v x) : D v (cmp L hL a f) x = D (L v) f (L x + a) :=
  D_eq (hld_comp (fun x => L x + a) (fun t => by simp; abel) (hD _ _ _))

def mulv : V E →ₗ[ℝ] V E →ₗ[ℝ] V E := LinearMap.mk₂ ℝ
  (fun f g => .mk (fun x => f x * g x) ⟨(vdec f).mul (vdec g), fun v =>
    ⟨_, ((ddec _).mul (vdec g)).add ((vdec f).mul (ddec _)), fun x => hld_mul (hD v f x) (hD v g x)⟩⟩)
  (fun _ _ _ => FS.ext fun x => add_mul _ _ _) (fun _ _ _ => FS.ext fun x => mul_assoc _ _ _)
  (fun _ _ _ => FS.ext fun x => mul_add _ _ _) (fun _ _ _ => FS.ext fun x => mul_left_comm _ _ _)
@[simp] lemma mulv_apply (f g : V E) (x) : mulv f g x = f x * g x := rfl

lemma hld_ten (f : V E) (g : V F) (v x : E × F) : HasLineDerivAt ℝ (fun x : E × F => f x.1 * g x.2)
    (D v.1 f x.1 * g x.2 + f x.1 * D v.2 g x.2) x v :=
  hld_mul (hld_comp Prod.fst (fun _ => rfl) (hD _ _ _)) (hld_comp Prod.snd (fun _ => rfl) (hD _ _ _))

def tp : V E →ₗ[ℝ] V F →ₗ[ℝ] V (E × F) := LinearMap.mk₂ ℝ
  (fun f g => .mk (fun x => f x.1 * g x.2) ⟨(vdec f).ten (vdec g), fun v =>
    ⟨_, ((ddec _).ten (vdec g)).add ((vdec f).ten (ddec _)), hld_ten f g v⟩⟩)
  (fun _ _ _ => FS.ext fun x => add_mul _ _ _) (fun _ _ _ => FS.ext fun x => mul_assoc _ _ _)
  (fun _ _ _ => FS.ext fun x => mul_add _ _ _) (fun _ _ _ => FS.ext fun x => mul_left_comm _ _ _)
@[simp] lemma tp_apply (f : V E) (g : V F) (x) : tp f g x = f x.1 * g x.2 := rfl

lemma Dec.pol_fst {f : E → ℝ} (hf : Dec f) : Pol fun x : E × F => f x.1 := by
  obtain ⟨C, h⟩ := hf.bdd; exact .of_le (hf.1.comp measurable_fst) C 0 (by simp [h])

def mul1 : V E →ₗ[ℝ] V (E × F) →ₗ[ℝ] V (E × F) := LinearMap.mk₂ ℝ
  (fun f g => .mk (fun x => f x.1 * g x) ⟨(vdec f).pol_fst.dec (vdec g), fun v =>
    ⟨_, ((ddec _).pol_fst.dec (vdec g)).add ((vdec f).pol_fst.dec (ddec _)), fun x =>
      hld_mul (hld_comp Prod.fst (fun _ => rfl) (hD v.1 f _)) (hD v g x)⟩⟩)
  (fun _ _ _ => FS.ext fun x => add_mul _ _ _) (fun _ _ _ => FS.ext fun x => mul_assoc _ _ _)
  (fun _ _ _ => FS.ext fun x => mul_add _ _ _) (fun _ _ _ => FS.ext fun x => mul_left_comm _ _ _)
@[simp] lemma mul1_apply (f : V E) (g : V (E × F)) (x) : mul1 f g x = f x.1 * g x := rfl

lemma hld_marg (f : V (E × F)) (v y : F) :
    HasLineDerivAt ℝ (fun y => ∫ x, f (x, y)) (∫ x, D (0, v) f (x, y)) y v := by
  obtain ⟨c, hc, C, hC, h⟩ := (ddec (D (0, v) f)).split
  --> c : ℝ;  hc : c > 0;  C : ℝ;  hC : C ≥ 0
  --> h : ∀ (x : E) (y : F), |((D (0, v)) f) (x, y)| ≤ C * rexp (-c * ‖x‖) * rexp (-c * ‖y‖)
  have := (hasDerivAt_integral_of_dominated_loc_of_deriv_le (μ := volume) (x₀ := (0 : ℝ)) (s := Set.univ)
    (F := fun t x => f (x, y + t • v)) (F' := fun t x => D (0, v) f (x, y + t • v)) (bound := fun x => C * exp (-c * ‖x‖))
    Filter.univ_mem (.of_forall fun t => ((vdec f).fst _).int.1) ((vdec f).fst _).int ((ddec _).fst _).int.1
    (.of_forall fun x t _ => (h _ _).trans (mul_le_of_le_one_right (by positivity) (by simp; /-> x : E;  t : ℝ;  x✝ : t ∈ Set.univ  ⊢ 0 ≤ c * ‖y + t • v‖ -/ positivity)))
    ((dec_exp hc).int.const_mul C) (.of_forall fun x t _ => ?_)).2
  --> this : HasDerivAt (fun n => ∫ (a : E), f (a, y + n • v)) (∫ (a : E), ((D (0, v)) f) (a, y + 0 • v)) 0
  · simpa [HasLineDerivAt] using this
  --> x : E;  t : ℝ;  x✝ : t ∈ Set.univ
  --> ⊢ HasDerivAt (fun x_1 => f (x, y + x_1 • v)) (((D (0, v)) f) (x, y + t • v)) t
  · have h1 := hD (0, v) f (x, y + t • v)
    --> h1 : HasLineDerivAt ℝ (⇑f) (((D (0, v)) f) (x, y + t • v)) (x, y + t • v) (0, v)
    unfold HasLineDerivAt at h1
    --> h1 : HasDerivAt (fun t_1 => f ((x, y + t • v) + t_1 • (0, v))) (((D (0, v)) f) (x, y + t • v)) 0
    rw [← sub_self t] at h1
    --> h1 : HasDerivAt (fun t_1 => f ((x, y + t • v) + t_1 • (0, v))) (((D (0, v)) f) (x, y + t • v)) (t - t)
    refine (HasDerivAt.comp_sub_const t t h1).congr_of_eventuallyEq (.of_forall fun s => ?_)
    --> s : ℝ  ⊢ (fun x_1 => f (x, y + x_1 • v)) s = (fun x_1 => f ((x, y + t • v) + (x_1 - t) • (0, v))) s
    simp [sub_smul]

def marg : V (E × F) →ₗ[ℝ] V F where
  toFun f := .mk (fun y => ∫ x, f (x, y)) ⟨(vdec f).marg, fun v => ⟨_, (ddec _).marg, hld_marg f v⟩⟩
  map_add' f g := FS.ext fun y => integral_add ((vdec f).fst y).int ((vdec g).fst y).int
  map_smul' c f := FS.ext fun y => integral_const_mul c _
lemma marg_apply (f : V (E × F)) (y) : marg f y = ∫ x, f (x, y) := rfl

structure Split (G E F : Type) [NormedAddCommGroup E] [NormedSpace ℝ E] [MeasureSpace E]
  [NormedAddCommGroup F] [NormedSpace ℝ F] [MeasureSpace F] [NormedAddCommGroup G] [NormedSpace ℝ G] [MeasureSpace G] where
  e : G ≃ₗ[ℝ] E × F
  mp : MeasurePreserving e

namespace Split
variable (s : Split G E F)
def id : Split (E × F) E F := ⟨.refl _ _, .id _⟩
def sw : Split G F E := ⟨s.e.trans (.prodComm _ _ _), Measure.measurePreserving_swap.comp s.mp⟩
@[simp] lemma id_e (x : E × F) : id.e x = x := rfl
@[simp] lemma id_symm (x : E × F) : id.e.symm x = x := rfl
@[simp] lemma sw_e (x) : s.sw.e x = ((s.e x).2, (s.e x).1) := rfl
@[simp] lemma sw_symm (x y) : s.sw.e.symm (x, y) = s.e.symm (y, x) := rfl
lemma emb : MeasurableEmbedding s.e := s.e.toContinuousLinearEquiv.toHomeomorph.measurableEmbedding
lemma int_eq (f : G → ℝ) : ∫ z, f z = ∫ p, f (s.e.symm p) := by
  rw [← s.mp.integral_comp s.emb]; /-> ⊢ ∫ (z : G), f z = ∫ (x : G), f (s.e.symm (s.e x)) -/ simp
lemma integrable {f : G → ℝ} : Integrable f ↔ Integrable fun p => f (s.e.symm p) := by
  rw [← s.mp.integrable_comp_emb s.emb]; /-> ⊢ Integrable f volume ↔ Integrable ((fun p => f (s.e.symm p)) ∘ ⇑s.e) volume -/ simp [Function.comp_def]
lemma fub {f : G → ℝ} (h : Integrable f) : ∫ z, f z = ∫ y, ∫ x, f (s.e.symm (x, y)) := by
  rw [s.int_eq]; /-> ⊢ ∫ (p : E × F), f (s.e.symm p) = ∫ (y : F) (x : E), f (s.e.symm (x, y)) -/ exact integral_prod_symm _ (s.integrable.1 h)
lemma fac {H : G → ℝ} (f : E → ℝ) (g : F → ℝ) (h : ∀ z, H z = f (s.e z).1 * g (s.e z).2) :
    ∫ z, H z = (∫ x, f x) * ∫ y, g y := by
  rw [s.int_eq]; simp only [h, LinearEquiv.apply_symm_apply]; /-> ⊢ ∫ (p : E × F), f p.1 * g p.2 = (∫ (x : E), f x) * ∫ (y : F), g y -/ exact integral_prod_mul f g

def ten : V E →ₗ[ℝ] V F →ₗ[ℝ] V G := tp.compr₂ (cmp s.e.toLinearMap s.e.injective 0)
@[simp] lemma ten_apply (f g z) : s.ten f g z = f (s.e z).1 * g (s.e z).2 := by simp [ten]
lemma D_ten (f g v z) : D v (s.ten f g) z = D (s.e v).1 f (s.e z).1 * g (s.e z).2 + f (s.e z).1 * D (s.e v).2 g (s.e z).2 := by
  simp only [ten, LinearMap.compr₂_apply, D_cmp, add_zero]; /-> ⊢ ((D (↑s.e v)) ((tp f) g)) (↑s.e z) = … -/ exact D_eq (hld_ten _ _ _ _)
lemma sw_ten (f g) : s.sw.ten g f = s.ten f g := by ext; /-> x✝ : G  ⊢ ((s.sw.ten g) f) x✝ = ((s.ten f) g) x✝ -/ simp [mul_comm]
def sl (y : F) : V G →ₗ[ℝ] V E :=
  cmp (s.e.symm.toLinearMap ∘ₗ .inl _ _ _) (s.e.symm.injective.comp LinearMap.inl_injective) (s.e.symm (0, y))
@[simp] lemma sl_apply (y f x) : s.sl y f x = f (s.e.symm (x, y)) := by simp [sl, ← map_add]
lemma D_sl (y f v x) : D v (s.sl y f) x = D (s.e.symm (v, 0)) f (s.e.symm (x, y)) := by simp [sl, D_cmp, ← map_add]
def con : V E →ₗ[ℝ] V G →ₗ[ℝ] V F := (mul1.compl₂ (cmp s.e.symm.toLinearMap s.e.symm.injective 0)).compr₂ marg
lemma con_apply (g f y) : s.con g f y = ∫ x, g x * f (s.e.symm (x, y)) := by simp [con, marg_apply]
lemma con_sl (g f y) : s.con g f y = ip g (s.sl y f) := by simp [con_apply, ip_apply]
lemma D_con (g f v y) : D v (s.con g f) y = ∫ x, g x * D (s.e.symm (0, v)) f (s.e.symm (x, y)) := by
  refine (D_eq (hld_marg _ v y)).trans ?_
  --> ⊢ ∫ (x : E), ((D (0, v)) (((mul1.compl₂ (cmp ↑s.e.symm ⋯ 0)) g) f)) (x, y) = …
  congr 1; ext x
  --> x : E
  --> ⊢ ((D (0, v)) (((mul1.compl₂ (cmp ↑s.e.symm ⋯ 0)) g) f)) (x, y) = g x * ((D (s.e.symm (0, v))) f) (s.e.symm (x, y))
  refine (D_eq (hld_mul (hld_comp Prod.fst (fun _ => rfl) (hD _ g _)) (hD _ _ _))).trans ?_
  --> ⊢ ((D (0, v).1) g) (x, y).1 * ((cmp ↑s.e.symm ⋯ 0) f) (x, y) + g (x, y).1 * ((D (0, v)) ((cmp ↑s.e.symm ⋯ 0) f)) (x, y) = …
  simp [D_cmp]
@[simp] lemma con_ten (g f h) : s.con g (s.ten f h) = ip g f • h := by
  ext y; /-> y : F  ⊢ ((s.con g) ((s.ten f) h)) y = ((ip g) f • h) y -/ simp [con_apply, ip_apply, ← mul_assoc, integral_mul_const]
@[simp] lemma sl_ten (y f h) : s.sl y (s.ten f h) = h y • f := by ext; /-> x✝ : E  ⊢ ((s.sl y) ((s.ten f) h)) x✝ = (h y • f) x✝ -/ simp [mul_comm]

lemma B_con (w : Wt G) (u : F → ℝ) (hw : ∀ x y, w (s.e.symm (x, y)) = u y) (f g h) :
    B w f (s.ten g h) = ∫ y, u y * (s.con g f y * h y) := by
  rw [B_apply, s.fub (wint w (vdec _) (vdec _))]; congr 1; ext y
  --> y : F
  --> ⊢ ∫ (x : E), w (s.e.symm (x, y)) * (f (s.e.symm (x, y)) * ((s.ten g) h) (s.e.symm (x, y))) = u y * (((s.con g) f) y * h y)
  rw [con_apply, ← integral_mul_const, ← integral_const_mul]; congr 1; ext x; simp only [hw, ten_apply, LinearEquiv.apply_symm_apply]; /-> x : E  ⊢ u y * (f (s.e.symm (x, y)) * (g x * h y)) = u y * (g x * f (s.e.symm (x, y)) * h y) -/ ring
lemma ip_con (f g h) : ip f (s.ten g h) = ip (s.con g f) h := s.B_con one one (by simp) f g h
lemma K_con {v : G} {u : F} (hv : s.e v = (0, u)) (f g h) : K v f (s.ten g h) = K u (s.con g f) h := by
  rw [K_apply, K_apply, s.fub ((ddec _).mul (ddec _)).int]; congr 1; ext y
  --> y : F
  --> ⊢ ∫ (x : E), ((D v) f) (s.e.symm (x, y)) * ((D v) ((s.ten g) h)) (s.e.symm (x, y)) = ((D u) ((s.con g) f)) y * ((D u) h) y
  rw [D_con, ← integral_mul_const, ← hv]; congr 1; ext x; rw [LinearEquiv.symm_apply_apply]; simp [D_ten, hv]; /-> x : E  ⊢ ((D v) f) (s.e.symm (x, y)) * (g x * ((D u) h) y) = g x * ((D v) f) (s.e.symm (x, y)) * ((D u) h) y -/ ring

lemma adm {w : E → ℝ} (hw : Adm w) : Adm fun z => w (s.e z).1 := by
  refine ⟨hw.1.comp s.mp.measurable.fst, fun f hf => s.integrable.2 ?_⟩
  --> f : G → ℝ;  hf : Dec f
  --> ⊢ Integrable (fun p => (fun z => w (s.e z).1) (s.e.symm p) * f (s.e.symm p)) volume
  have d := hf.comp_inj s.e.symm.toLinearMap s.e.symm.injective 0
  --> d : Dec fun x => f (↑s.e.symm x + 0)
  simp only [add_zero, LinearEquiv.coe_coe] at d
  --> d : Dec fun x => f (s.e.symm x)
  obtain ⟨c, hc, C, hC, h⟩ := d.split
  --> c : ℝ;  hc : c > 0;  C : ℝ;  hC : C ≥ 0
  --> h : ∀ (x : E) (y : F), |f (s.e.symm (x, y))| ≤ C * rexp (-c * ‖x‖) * rexp (-c * ‖y‖)
  simp only [LinearEquiv.apply_symm_apply]
  --> ⊢ Integrable (fun p => w p.1 * f (s.e.symm p)) volume
  refine (((hw.2 _ (dec_exp hc)).norm.const_mul C).mul_prod (dec_exp hc).int).mono'
    ((hw.1.comp measurable_fst).mul d.1).aestronglyMeasurable (.of_forall fun p => ?_)
  --> p : E × F  ⊢ ‖w p.1 * f (s.e.symm p)‖ ≤ C * ‖w p.1 * rexp (-c * ‖p.1‖)‖ * rexp (-c * ‖p.2‖)
  simp only [norm_mul, Real.norm_eq_abs, Real.abs_exp]
  --> ⊢ |w p.1| * |f (s.e.symm p)| ≤ C * (|w p.1| * rexp (-c * ‖p.1‖)) * rexp (-c * ‖p.2‖)
  nlinarith [mul_le_mul_of_nonneg_left (h p.1 p.2) (abs_nonneg (w p.1))]
def wt (w : Wt E) : Wt G := .mk _ (s.adm (wadm w))
@[simp] lemma wt_apply (w z) : s.wt w z = w (s.e z).1 := rfl

lemma con_le {b : BF (V G)} {b' : BF (V F)} (p : PS b) (h : ∀ f g k, b f (s.ten g k) = b' (s.con g f) k) (g f) :
    b' (s.con g f) (s.con g f) ≤ ip g g * b f f := by
  have h1 := p.cs f (s.ten g (s.con g f))
  --> h1 : |(b f) ((s.ten g) ((s.con g) f))| ≤ √((b f) f) * √((b ((s.ten g) ((s.con g) f))) ((s.ten g) ((s.con g) f)))
  rw [← Real.sqrt_mul (p.nn _)] at h1
  --> h1 : |(b f) ((s.ten g) ((s.con g) f))| ≤ √((b f) f * (b ((s.ten g) ((s.con g) f))) ((s.ten g) ((s.con g) f)))
  have h2 := (Real.le_sqrt (abs_nonneg _) (mul_nonneg (p.nn _) (p.nn _))).1 h1
  --> h2 : |(b f) ((s.ten g) ((s.con g) f))| ^ 2 ≤ (b f) f * (b ((s.ten g) ((s.con g) f))) ((s.ten g) ((s.con g) f))
  simp [h] at h2
  --> h2 : (b' ((s.con g) f)) ((s.con g) f) ^ 2 ≤ (b f) f * ((ip g) g * (b' ((s.con g) f)) ((s.con g) f))
  by_contra! h3
  --> h3 : (ip g) g * (b f) f < (b' ((s.con g) f)) ((s.con g) f)  ⊢ False
  nlinarith [mul_nonneg (ip_ps.nn g) (p.nn f)]
end Split

def HI (f : E → ℝ) (a : ℝ) : Prop := Integrable f ∧ ∫ x, f x = a
lemma HI.add {f g : E → ℝ} {a b} (h : HI f a) (k : HI g b) : HI (fun x => f x + g x) (a + b) :=
  ⟨h.1.add k.1, by rw [integral_add h.1 k.1, h.2, k.2]⟩
lemma HI.sub {f g : E → ℝ} {a b} (h : HI f a) (k : HI g b) : HI (fun x => f x - g x) (a - b) :=
  ⟨h.1.sub k.1, by rw [integral_sub h.1 k.1, h.2, k.2]⟩
lemma HI.mul {f : E → ℝ} {a} (h : HI f a) (c : ℝ) : HI (fun x => c * f x) (c * a) :=
  ⟨h.1.const_mul c, by rw [integral_const_mul, h.2]⟩
lemma HI.sum {ι} (t : Finset ι) {f : ι → E → ℝ} {a : ι → ℝ} (h : ∀ i, HI (f i) (a i)) : HI (fun x => ∑ i ∈ t, f i x) (∑ i ∈ t, a i) := …  -- left out, as it's much like another proof
lemma HI.le {f g : E → ℝ} {a b} (h : HI f a) (k : HI g b) (l : ∀ x, f x ≤ g x) : a ≤ b := by
  rw [← h.2, ← k.2]; exact integral_mono h.1 k.1 l
lemma HI.congr {f g : E → ℝ} {a b} (h : HI f a) (l : ∀ x, f x = g x) (e : a = b) : HI g b := by
  rwa [← e, ← funext l]

lemma Split.hiB (s : Split G E F) (w : Wt G) (u : F → Wt E) (hw : ∀ x y, w (s.e.symm (x, y)) = u y x) (f g) :
    HI (fun y => B (u y) (s.sl y f) (s.sl y g)) (B w f g) := by
  have h := wint w (vdec f) (vdec g)
  --> h : Integrable (fun x => w x * (f x * g x)) volume
  exact HI.congr ⟨(s.integrable.1 h).integral_prod_right, (s.fub h).symm⟩ (fun y => by simp [B_apply, hw]) rfl
lemma Split.hiip (s : Split G E F) (f g) : HI (fun y => ip (s.sl y f) (s.sl y g)) (ip f g) :=
  s.hiB one (fun _ => one) (by simp) f g
lemma Split.hiK (s : Split G E F) (v : E) (f g) : HI (fun y => K v (s.sl y f) (s.sl y g)) (K (s.e.symm (v, 0)) f g) := by
  have h := ((ddec (D (s.e.symm (v, 0)) f)).mul (ddec (D (s.e.symm (v, 0)) g))).int
  --> h : Integrable (fun x => ((D (s.e.symm (v, 0))) f) x * ((D (s.e.symm (v, 0))) g) x) volume
  exact HI.congr ⟨(s.integrable.1 h).integral_prod_right, (s.fub h).symm⟩ (fun y => by simp [K_apply, s.D_sl]) (K_apply _ _ _).symm

/-- `w` and `r` are reciprocal weights. -/
def Rec (w r : Wt E) : Prop := (∀ x, 0 ≤ w x) ∧ ∀ᵐ x, w x * r x = 1

lemma Rec.le {w r : Wt E} (h : Rec w r) (f g : V E) : 0 ≤ B w f f - 2 * ip f g + B r g g := by
  have i : ∀ (w : Wt E) (f g : V E), HI (fun x => w x * (f x * g x)) (B w f g) := fun w f g => ⟨wint w (vdec _) (vdec _), rfl⟩
  rw [ip, ← (((i w f f).sub ((i one f g).mul 2)).add (i r g g)).2]
  --> ⊢ 0 ≤ ∫ (x : E), (fun x => w x * (f x * f x) - 2 * (one x * (f x * g x)) + r x * (g x * g x)) x
  refine integral_nonneg_of_ae (h.2.mono fun x hx => ?_)
  --> x : E;  hx : w x * r x = 1
  --> ⊢ 0 x ≤ (fun x => w x * (f x * f x) - 2 * (one x * (f x * g x)) + r x * (g x * g x)) x
  have := mul_nonneg (h.1 x) (sq_nonneg (f x - r x * g x))
  --> this : 0 ≤ w x * (f x - r x * g x) ^ 2
  refine this.trans_eq ?_
  --> ⊢ w x * (f x - r x * g x) ^ 2 = (fun x => w x * (f x * f x) - 2 * (one x * (f x * g x)) + r x * (g x * g x)) x
  simp only [one_apply]; /-> ⊢ w x * (f x - r x * g x) ^ 2 = w x * (f x * f x) - 2 * (1 * (f x * g x)) + r x * (g x * g x) -/ linear_combination (r x * g x * g x - 2 * f x * g x) * hx

lemma Rec.cs {w r : Wt E} (h : Rec w r) (f u g : V E) :
    |B w f u - ip f g| ≤ √(B w f f) * √(B w u u - 2 * ip u g + B r g g) := by
  refine cs_of ((B_ps h.1).nn f) fun t => ?_
  --> t : ℝ
  --> ⊢ 0 ≤ ((B w) f) f * (t * t) + 2 * (((B w) f) u - (ip f) g) * t + (((B w) u) u - 2 * (ip u) g + ((B r) g) g)
  have := h.le (t • f + u) g
  --> this : 0 ≤ ((B w) (t • f + u)) (t • f + u) - 2 * (ip (t • f + u)) g + ((B r) g) g
  simp [B_symm w u f] at this; /-> this : 0 ≤ t * (t * ((B w) f) f + ((B w) f) u) + (t * ((B w) f) u + ((B w) u) u) - 2 * (t * (ip f) g + (ip u) g) + ((B r) g) g -/ nlinarith

lemma Rec.wt {w r : Wt E} (h : Rec w r) (s : Split G E F) : Rec (s.wt w) (s.wt r) :=
  ⟨fun _ => h.1 _, (Measure.quasiMeasurePreserving_fst.comp s.mp.quasiMeasurePreserving).ae h.2⟩

lemma mp_of (e : G ≃ₗ[ℝ] E) (A : Set E) (hA : MeasurableSet A) (h : volume (e ⁻¹' A) = volume A)
    (h0 : volume A ≠ 0) (h1 : volume A ≠ ⊤) : MeasurePreserving e := by
  have m : Measurable e := e.toContinuousLinearEquiv.continuous.measurable
  have : (Measure.map e (volume : Measure G)).IsAddHaarMeasure := e.toContinuousLinearEquiv.isAddHaarMeasure_map _
  have k := Measure.isAddLeftInvariant_eq_smul (Measure.map e (volume : Measure G)) (volume : Measure E)
  --> k : Measure.map (⇑e) volume = (Measure.map (⇑e) volume).addHaarScalarFactor volume • volume
  generalize Measure.addHaarScalarFactor (Measure.map e (volume : Measure G)) (volume : Measure E) = c at k
  --> c : NNReal;  k : Measure.map (⇑e) volume = c • volume
  rw [← Measure.map_apply m hA, k] at h
  --> h : (c • volume) A = volume A
  have : (c : ENNReal) = 1 := (ENNReal.mul_eq_right h0 h1).1 h
  exact ⟨m, by rw [k, ENNReal.coe_eq_one.1 this, one_smul]⟩
end core
end Core1

section Core2
abbrev X2 := Space × Space
abbrev X3 := X2 × Space
abbrev X4 := Fin 4 → Space
def ek (k : Fin 3) : Space := EuclideanSpace.single k 1
@[simp] lemma ek_apply (k j : Fin 3) : ek k j = if j = k then 1 else 0 := by simp [ek]
lemma nsq (x : Space) : ‖x‖ ^ 2 = x 0 ^ 2 + x 1 ^ 2 + x 2 ^ 2 := by
  simp [EuclideanSpace.norm_sq_eq, Fin.sum_univ_three]
lemma inn (x y : Space) : inner ℝ x y = x 0 * y 0 + x 1 * y 1 + x 2 * y 2 := by
  simp [PiLp.inner_apply, Fin.sum_univ_three, mul_comm]

section gen
variable {E F G : Type} [NormedAddCommGroup E] [NormedSpace ℝ E] [MeasureSpace E] [HS E]
  [NormedAddCommGroup F] [NormedSpace ℝ F] [MeasureSpace F] [HS F]
  [NormedAddCommGroup G] [NormedSpace ℝ G] [MeasureSpace G] [HS G]

def TT (v : Fin 3 → E) : BF (V E) := (1 / 2 : ℝ) • ∑ k, K (v k)
lemma TT_apply (v : Fin 3 → E) (f g) : TT v f g = 1 / 2 * ∑ k, K (v k) f g := by simp [TT]
lemma TT_ps (v : Fin 3 → E) : PS (TT v) :=
  ⟨fun f g => by simp only [TT_apply, (K_ps _).symm f g], fun f => by
    --> ⊢ 0 ≤ ((TT v) f) f
    rw [TT_apply]; /-> ⊢ 0 ≤ 1 / 2 * ∑ k, ((K (v k)) f) f -/ exact mul_nonneg (by norm_num) (Finset.sum_nonneg fun k _ => (K_ps _).nn f)⟩
def T0 : BF (V Space) := TT ek
def Split.T (s : Split G Space F) : BF (V G) := TT fun k => s.e.symm (ek k, 0)
lemma T0_ps : PS T0 := TT_ps _
lemma Split.T_ps (s : Split G Space F) : PS s.T := TT_ps _
lemma Split.hiT (s : Split G Space F) (f g) : HI (fun y => T0 (s.sl y f) (s.sl y g)) (s.T f g) := by
  simp only [T0, Split.T, TT_apply]; /-> ⊢ HI (fun y => 1 / 2 * ∑ k, ((K (ek k)) ((s.sl y) f)) ((s.sl y) g)) (1 / 2 * ∑ k, ((K (s.e.symm (ek k, 0))) f) g) -/ exact (HI.sum _ fun k => s.hiK _ f g).mul _

lemma B_cmp (L : E ≃ₗ[ℝ] F) (mp : MeasurePreserving L) (a : F) (w : Wt E) (u : Wt F) (h : ∀ x, w x = u (L x + a)) (f g) :
    B w (cmp L.toLinearMap L.injective a f) (cmp L.toLinearMap L.injective a g) = B u f g := by
  rw [B_apply, B_apply, ← integral_add_right_eq_self (μ := volume) _ a,
    ← mp.integral_comp L.toContinuousLinearEquiv.toHomeomorph.measurableEmbedding]; /-> ⊢ ∫ (x : E), w x * (((cmp ↑L ⋯ a) f) x * ((cmp ↑L ⋯ a) g) x) = ∫ (x : E), u (L x + a) * (f (L x + a) * g (L x + a)) -/ simp [h]
lemma K_cmp (L : E ≃ₗ[ℝ] F) (mp : MeasurePreserving L) (a : F) (v : E) (f g) :
    K v (cmp L.toLinearMap L.injective a f) (cmp L.toLinearMap L.injective a g) = K (L v) f g := by
  rw [K_apply, K_apply, ← integral_add_right_eq_self (μ := volume) _ a,
    ← mp.integral_comp L.toContinuousLinearEquiv.toHomeomorph.measurableEmbedding]; /-> ⊢ ∫ (x : E), ((D v) ((cmp ↑L ⋯ a) f)) x * ((D v) ((cmp ↑L ⋯ a) g)) x = ∫ (x : E), ((D (L v)) f) (L x + a) * ((D (L v)) g) (L x + a) -/ simp [D_cmp]

def II (w : Wt E) : V E →ₗ[ℝ] ℝ where
  toFun f := ∫ x, w x * f x
  map_add' f g := by rw [← integral_add ((wadm w).2 _ (vdec f)) ((wadm w).2 _ (vdec g))]; /-> ⊢ ∫ (x : E), w x * (f + g) x = ∫ (a : E), w a * f a + w a * g a -/ simp [mul_add]
  map_smul' c f := by simp [mul_left_comm _ c, integral_const_mul]
lemma II_apply (w : Wt E) (f) : II w f = ∫ x, w x * f x := rfl
lemma B_II (w : Wt E) (f g) : B w f g = II w (mulv f g) := rfl
lemma hiI (w : Wt E) (f : V E) : HI (fun x => w x * f x) (II w f) := ⟨(wadm w).2 _ (vdec f), rfl⟩

lemma Split.ip_ten (s : Split G E F) (f g f' g') : ip (s.ten f g) (s.ten f' g') = ip f f' * ip g g' := by
  simp [s.ip_con, ip_symm f']
lemma tp_eq (f : V E) (g : V F) : tp f g = Split.id.ten f g := by ext; /-> x✝ : E × F  ⊢ ((tp f) g) x✝ = ((Split.id.ten f) g) x✝ -/ simp
@[simp] lemma ip_tp (f f' : V E) (g g' : V F) : ip (tp f g) (tp f' g') = ip f f' * ip g g' := by
  simp only [tp_eq, Split.ip_ten]

def nr (f : V E) : ℝ := √(ip f f)
lemma nr_nn (f : V E) : 0 ≤ nr f := Real.sqrt_nonneg _
lemma nr_sq (f : V E) : nr f ^ 2 = ip f f := Real.sq_sqrt (ip_ps.nn f)
lemma ip_cs (f g : V E) : |ip f g| ≤ nr f * nr g := ip_ps.cs f g
lemma nr_add (f g : V E) : nr (f + g) ≤ nr f + nr g := ip_ps.tri f g
lemma nr_smul (c : ℝ) (f : V E) : nr (c • f) = |c| * nr f := by
  simp [nr, ← mul_assoc, Real.sqrt_mul (mul_self_nonneg c), Real.sqrt_mul_self_eq_abs]
@[simp] lemma nr_neg (f : V E) : nr (-f) = nr f := by simp [nr]
lemma nr_sub (f g : V E) : nr (f - g) ≤ nr f + nr g := by simpa [sub_eq_add_neg] using nr_add f (-g)

lemma coul_rep {d H : E → ℝ} (md : Measurable d) (mH : Measurable H) (hd : ∀ᵐ x, 0 < d x)
    (hi : Integrable fun x => (d x)⁻¹ * H x) :
    ∫ x, (d x)⁻¹ * H x = 2 / √π * ∫ t in Set.Ioi (0 : ℝ), ∫ x, exp (-d x ^ 2 * t ^ 2) * H x := by
  have e : ∀ x, 0 < d x → ∫ t in Set.Ioi (0 : ℝ), exp (-d x ^ 2 * t ^ 2) = √π / 2 * (d x)⁻¹ := fun x hx => by
    --> x : E;  hx : 0 < d x  ⊢ ∫ (t : ℝ) in Set.Ioi 0, rexp (-d x ^ 2 * t ^ 2) = √π / 2 * (d x)⁻¹
    rw [integral_gaussian_Ioi, Real.sqrt_div pi_pos.le, Real.sqrt_sq hx.le]; /-> ⊢ √π / d x / 2 = √π / 2 * (d x)⁻¹ -/ ring
  rw [← integral_integral_swap, ← integral_const_mul]
  --> ⊢ ∫ (x : E), (d x)⁻¹ * H x = ∫ (a : E), 2 / √π * ∫ (y : ℝ) in Set.Ioi 0, rexp (-d a ^ 2 * y ^ 2) * H a
  · refine integral_congr_ae (hd.mono fun x hx => ?_)
    --> x : E;  hx : 0 < d x
    --> ⊢ (fun x => (d x)⁻¹ * H x) x = (fun a => 2 / √π * ∫ (y : ℝ) in Set.Ioi 0, rexp (-d a ^ 2 * y ^ 2) * H a) x
    simp only [integral_mul_const, e x hx]; /-> ⊢ (d x)⁻¹ * H x = 2 / √π * (√π / 2 * (d x)⁻¹ * H x) -/ field_simp
  --> ⊢ Integrable (Function.uncurry fun x t => rexp (-d x ^ 2 * t ^ 2) * H x) (volume.prod (volume.restrict (Set.Ioi 0)))
  · refine (integrable_prod_iff (Measurable.aestronglyMeasurable (by fun_prop))).2 ⟨hd.mono fun x hx => ?_, ?_⟩
    --> x : E;  hx : 0 < d x
    --> ⊢ Integrable (fun y => Function.uncurry (fun x t => rexp (-d x ^ 2 * t ^ 2) * H x) (x, y)) (volume.restrict (Set.Ioi 0))
    · exact ((integrable_exp_neg_mul_sq (pow_pos hx 2)).mul_const (H x)).integrableOn
    --> ⊢ Integrable (fun x => ∫ (y : ℝ) in Set.Ioi 0, ‖Function.uncurry (fun x t => rexp (-d x ^ 2 * t ^ 2) * H x) (x, y)‖) volume
    · refine (hi.norm.const_mul (√π / 2)).congr (hd.mono fun x hx => ?_)
      --> x : E;  hx : 0 < d x  ⊢ (fun x => √π / 2 * ‖(d x)⁻¹ * H x‖) x = … x
      simp only [Function.uncurry_apply_pair, norm_mul, Real.norm_eq_abs, Real.abs_exp, integral_mul_const, e x hx,
        abs_of_pos (inv_pos.2 hx), mul_assoc]

lemma adm_inv : Adm fun x : Space => ‖x‖⁻¹ := …  -- left out, as it's proved elsewhere

lemma Adm.shift {w : E → ℝ} (h : Adm w) (a : E) : Adm fun x => w (x - a) :=
  ⟨h.1.comp (by fun_prop), fun f hf => by
    --> ⊢ Integrable (fun x => (fun x => w (x - a)) x * f x) volume
    simpa using (h.2 _ (hf.comp_inj .id Function.injective_id a)).comp_sub_right a⟩

def cw (a : Space) : Wt Space := .mk _ (adm_inv.shift a)
def rwt (a : Space) : Wt Space := .mk (fun x => ‖x - a‖)
  (Pol.adm (.of_le (by fun_prop) ‖a‖ 1 fun x => by simpa [add_comm] using norm_sub_le x a))
@[simp] lemma cw_apply (a x) : cw a x = ‖x - a‖⁻¹ := rfl
@[simp] lemma rwt_apply (a x) : rwt a x = ‖x - a‖ := rfl
lemma cw_rec (a) : Rec (cw a) (rwt a) :=
  ⟨by simp, (volume.ae_ne a).mono fun x hx => inv_mul_cancel₀ (by simpa [sub_eq_zero] using hx)⟩

lemma ibp1 {f g : Space → ℝ} (k : Fin 3) (hf : Integrable f) (hg : Integrable g)
    (h : ∀ x ≠ 0, HasLineDerivAt ℝ f (g x) x (ek k)) : ∫ x, g x = 0 := …  -- left out, as it's proved elsewhere

lemma hld_co (j : Fin 3) (x v : Space) : HasLineDerivAt ℝ (fun x : Space => x j) (v j) x v := by
  simpa [HasLineDerivAt] using ((hasDerivAt_id (0 : ℝ)).mul_const (v j))

lemma hld_norm (k : Fin 3) {x : Space} (hx : x ≠ 0) : HasLineDerivAt ℝ (fun x : Space => ‖x‖) (x k * ‖x‖⁻¹) x (ek k) := by
  have h := ((((hasDerivAt_id (0 : ℝ)).smul_const (ek k)).const_add x).norm_sq).sqrt (by simpa)
  --> h : HasDerivAt (fun y => √(‖x + id y • ek k‖ ^ 2)) (2 * inner ℝ (x + id 0 • ek k) (1 • ek k) / (2 * √(‖x + id 0 • ek k‖ ^ 2))) 0
  simp only [id, Real.sqrt_sq (norm_nonneg _)] at h
  --> h : HasDerivAt (fun y => ‖x + y • ek k‖) (2 * inner ℝ (x + 0 • ek k) (1 • ek k) / (2 * ‖x + 0 • ek k‖)) 0
  refine HasDerivAt.congr_deriv h ?_
  --> ⊢ 2 * inner ℝ (x + 0 • ek k) (1 • ek k) / (2 * ‖x + 0 • ek k‖) = x.ofLp k * ‖x‖⁻¹
  simp [ek, EuclideanSpace.inner_single_right]; /-> ⊢ 2 * x.ofLp k / (2 * ‖x‖) = x.ofLp k * ‖x‖⁻¹ -/ ring

lemma hld_unit (k : Fin 3) {x : Space} (hx : x ≠ 0) :
    HasLineDerivAt ℝ (fun x : Space => x k * ‖x‖⁻¹) (‖x‖⁻¹ * (1 - (x k * ‖x‖⁻¹) ^ 2)) x (ek k) := by
  refine HasDerivAt.congr_deriv (HasDerivAt.fun_mul (hld_co k x (ek k)) (HasDerivAt.fun_inv (hld_norm k hx) (by simpa))) ?_
  --> ⊢ (ek k).ofLp k * ‖x + 0 • ek k‖⁻¹ + (x + 0 • ek k).ofLp k * (-(x.ofLp k * ‖x‖⁻¹) / ‖x + 0 • ek k‖ ^ 2) = ‖x‖⁻¹ * (1 - (x.ofLp k * ‖x‖⁻¹) ^ 2)
  simp; /-> ⊢ ‖x‖⁻¹ + x.ofLp k * (-(x.ofLp k * ‖x‖⁻¹) / ‖x‖ ^ 2) = ‖x‖⁻¹ * (1 - (x.ofLp k * ‖x‖⁻¹) ^ 2) -/ ring

lemma pol_unit (k : Fin 3) : Pol fun x : Space => x k * ‖x‖⁻¹ :=
  .of_le (by fun_prop) 1 0 fun x => by
    --> ⊢ |x.ofLp k * ‖x‖⁻¹| ≤ 1 + 0 * ‖x‖
    simpa [abs_mul] using mul_inv_le_one_of_le₀ (PiLp.norm_apply_le x k) (norm_nonneg x)
lemma unit_sq {x : Space} (hx : x ≠ 0) : (x 0 * ‖x‖⁻¹) ^ 2 + (x 1 * ‖x‖⁻¹) ^ 2 + (x 2 * ‖x‖⁻¹) ^ 2 = 1 := by
  have : ‖x‖ ≠ 0 := by simpa
  field_simp; /-> ⊢ x.ofLp 0 ^ 2 + x.ofLp 1 ^ 2 + x.ofLp 2 ^ 2 = ‖x‖ ^ 2 -/ rw [nsq]

lemma hyd00 (f : V Space) (t : ℝ) : 0 ≤ 2 * T0 f f * (t * t) + 2 * B (cw 0) f f * t + ip f f := by
  have ff := (vdec f).mul (vdec f)
  --> ff : Dec fun x => f x * f x
  have h : ∀ k : Fin 3, HI (fun x : Space => ‖x‖⁻¹ * ((1 + -1 * (x k * ‖x‖⁻¹) ^ 2) * (f x * f x)) +
      x k * ‖x‖⁻¹ * (2 * (f x * D (ek k) f x))) 0 := fun k => by
    --> k : Fin 3
    --> ⊢ HI (fun x => ‖x‖⁻¹ * ((1 + -1 * (x.ofLp k * ‖x‖⁻¹) ^ 2) * (f x * f x)) + x.ofLp k * ‖x‖⁻¹ * (2 * (f x * ((D (ek k)) f) x))) 0
    have i := (adm_inv.2 _ (((Pol.const 1).add ((Pol.const (-1)).mul ((pol_unit k).pow 2))).dec ff)).add
      ((pol_unit k).dec ((Pol.const 2).dec ((vdec f).mul (ddec (D (ek k) f))))).int
    --> i : Integrable ((fun x => (fun x => ‖x‖⁻¹) x * ((1 + -1 * (x.ofLp k * ‖x‖⁻¹) ^ 2) * (f x * f x))) + fun x => x.ofLp k * ‖x‖⁻¹ * (2 * (f x * ((D (ek k)) f) x))) volume
    exact ⟨i, ibp1 k ((pol_unit k).dec ff).int i fun x hx =>
      HasDerivAt.congr_deriv (hld_mul (hld_unit k hx) (hld_mul (hD _ f x) (hD _ f x))) (by ring)⟩
  have h2 : ∀ k : Fin 3, HI (fun x => D (ek k) f x * D (ek k) f x) (K (ek k) f f) := fun k =>
    ⟨((ddec _).mul (ddec _)).int, (K_apply _ _ _).symm⟩
  have := (((((HI.sum .univ h2).mul (t * t)).add ((hiI (cw 0) (mulv f f)).mul (2 * t))).add (hiI one (mulv f f))).sub ((HI.sum .univ h).mul t)).2
  --> this : ∫ (x : Space), (fun x => t * t * ∑ i, ((D (ek i)) f) x * ((D (ek i)) f) x + 2 * t * ((cw 0) x * ((mulv f) f) x) + one x * ((mulv f) f) x - t * ∑ i, (‖x‖⁻¹ * ((1 + -1 * (x.ofLp i * ‖x‖⁻¹) ^ 2) * (f x * f x)) + x.ofLp i * ‖x‖⁻¹ * (2 * (f x * ((D (ek i)) f) x)))) x = t * t * ∑ i, ((K (ek i)) f) f + 2 * t * (II (cw 0)) ((mulv f) f) + (II one) ((mulv f) f) - t * ∑ i, 0
  refine ((integral_nonneg_of_ae ((volume.ae_ne 0).mono fun x hx => ?_)).trans_eq this).trans_eq ?_
  --> x : Space;  hx : x ≠ 0
  --> ⊢ 0 x ≤ t * t * ∑ i, ((D (ek i)) f) x * ((D (ek i)) f) x + 2 * t * ((cw 0) x * ((mulv f) f) x) + one x * ((mulv f) f) x - t * ∑ i, (‖x‖⁻¹ * ((1 + -1 * (x.ofLp i * ‖x‖⁻¹) ^ 2) * (f x * f x)) + x.ofLp i * ‖x‖⁻¹ * (2 * (f x * ((D (ek i)) f) x)))
  · have u := unit_sq hx
    --> u : (x.ofLp 0 * ‖x‖⁻¹) ^ 2 + (x.ofLp 1 * ‖x‖⁻¹) ^ 2 + (x.ofLp 2 * ‖x‖⁻¹) ^ 2 = 1
    have : 0 ≤ ∑ k, (t * D (ek k) f x - x k * ‖x‖⁻¹ * f x) ^ 2 := by positivity
    refine this.trans_eq ?_
    --> ⊢ ∑ k, (t * ((D (ek k)) f) x - x.ofLp k * ‖x‖⁻¹ * f x) ^ 2 = …
    simp only [Fin.sum_univ_three, cw_apply, sub_zero, mulv_apply, one_apply]
    linear_combination (f x * f x * (1 - t * ‖x‖⁻¹)) * u
  --> ⊢ t * t * ∑ i, ((K (ek i)) f) f + 2 * t * (II (cw 0)) ((mulv f) f) + (II one) ((mulv f) f) - t * ∑ i, 0 = …
  · simp only [T0, TT_apply, ip, B_II]; /-> ⊢ … = 2 * (1 / 2 * ∑ k, ((K (ek k)) f) f) * (t * t) + 2 * (II (cw 0)) ((mulv f) f) * t + (II one) ((mulv f) f) -/ ring

def shf (a : E) : V E →ₗ[ℝ] V E := cmp (LinearEquiv.refl ℝ E).toLinearMap (LinearEquiv.refl ℝ E).injective a
@[simp] lemma shf_apply (a : E) (f x) : shf a f x = f (x + a) := rfl
lemma shf_forms (a : Space) (f g) : T0 (shf a f) (shf a g) = T0 f g ∧ B (cw 0) (shf a f) (shf a g) = B (cw a) f g ∧
    ip (shf a f) (shf a g) = ip f g :=
  ⟨by simp only [T0, TT_apply, shf, K_cmp (LinearEquiv.refl ℝ Space) (.id _)]; /-> ⊢ 1 / 2 * ∑ x, ((K ((LinearEquiv.refl ℝ Space) (ek x))) f) g = 1 / 2 * ∑ k, ((K (ek k)) f) g -/ rfl,
    B_cmp (.refl ℝ Space) (.id _) _ _ _ (by simp) _ _, B_cmp (.refl ℝ Space) (.id _) _ _ _ (by simp) _ _⟩

lemma hyd01 (a) (f : V Space) (t : ℝ) : 0 ≤ 2 * T0 f f * (t * t) + 2 * B (cw a) f f * t + ip f f := by
  simpa only [shf_forms] using hyd00 (shf a f) t
lemma hyd0 (a) (f : V Space) : B (cw a) f f ≤ √(2 * T0 f f * ip f f) := by
  have := T0_ps.nn f
  --> this : 0 ≤ (T0 f) f
  rw [Real.sqrt_mul (by positivity)]; /-> ⊢ ((B (cw a)) f) f ≤ √(2 * (T0 f) f) * √((ip f) f) -/ exact (le_abs_self _).trans (cs_of (by positivity) (hyd01 a f))
lemma Split.hyd (s : Split G Space F) (w : Wt G) (a : F → Space) (hw : ∀ x y, w (s.e.symm (x, y)) = ‖x - a y‖⁻¹) (f) :
    B w f f ≤ √(2 * s.T f f * ip f f) := by
  have := s.T_ps.nn f
  --> this : 0 ≤ (s.T f) f
  rw [Real.sqrt_mul (by positivity)]; refine (le_abs_self _).trans (cs_of (by positivity) fun t => ?_)
  --> t : ℝ  ⊢ 0 ≤ 2 * (s.T f) f * (t * t) + 2 * ((B w) f) f * t + (ip f) f
  have := ((((s.hiT f f).mul (2 * (t * t))).add ((s.hiB w (fun y => cw (a y)) hw f f).mul (2 * t))).add (s.hiip f f)).2
  --> this : ∫ (x : F), (fun x => 2 * (t * t) * (T0 ((s.sl x) f)) ((s.sl x) f) + 2 * t * ((B (cw (a x))) ((s.sl x) f)) ((s.sl x) f) + (ip ((s.sl x) f)) ((s.sl x) f)) x = 2 * (t * t) * (s.T f) f + 2 * t * ((B w) f) f + (ip f) f
  refine ((integral_nonneg fun y => ?_).trans_eq this).trans_eq (by ring)
  --> y : F
  --> ⊢ 0 y ≤ 2 * (t * t) * (T0 ((s.sl y) f)) ((s.sl y) f) + 2 * t * ((B (cw (a y))) ((s.sl y) f)) ((s.sl y) f) + (ip ((s.sl y) f)) ((s.sl y) f)
  exact (hyd01 (a y) (s.sl y f) t).trans_eq (by ring)
end gen

abbrev s1 : Split X2 Space Space := .id
abbrev s2 : Split X2 Space Space := Split.id.sw
def sd : Split X2 Space Space := ⟨{
  toFun := fun p => (p.1 - p.2, p.2), invFun := fun p => (p.1 + p.2, p.2)
  map_add' := fun _ _ => Prod.ext (add_sub_add_comm _ _ _ _) rfl
  map_smul' := fun _ _ => Prod.ext (smul_sub _ _ _).symm rfl
  left_inv := fun _ => by simp, right_inv := fun _ => by simp }, measurePreserving_sub_prod _ _⟩
@[simp] lemma sd_e (p) : sd.e p = (p.1 - p.2, p.2) := rfl
def w12 : Wt X2 := sd.wt (cw 0)
def r12 : Wt X2 := sd.wt (rwt 0)
@[simp] lemma w12_apply (p) : w12 p = ‖p.1 - p.2‖⁻¹ := by simp [w12]
@[simp] lemma r12_apply (p) : r12 p = ‖p.1 - p.2‖ := by simp [r12]
lemma w12_rec : Rec w12 r12 := (cw_rec 0).wt _
lemma w12_ps : PS (B w12) := B_ps w12_rec.1
def sw : V X2 →ₗ[ℝ] V X2 := cmp s2.e.toLinearMap s2.e.injective 0
@[simp] lemma sw_apply (f p) : sw f p = f (p.2, p.1) := by simp [sw]
@[simp] lemma sw_sw (f) : sw (sw f) = f := by ext; simp
@[simp] lemma sw_tp (f g) : sw (tp f g) = tp g f := by ext; simp [mul_comm]
lemma B_sw (w u : Wt X2) (h : ∀ p, w p = u (p.2, p.1)) (f g) : B w (sw f) (sw g) = B u f g :=
  B_cmp _ s2.mp _ _ _ (by simpa using h) _ _
@[simp] lemma ip_sw (f g) : ip (sw f) (sw g) = ip f g := B_sw _ _ (by simp) _ _
@[simp] lemma w12_sw (f g) : B w12 (sw f) (sw g) = B w12 f g := B_sw _ _ (by simp [norm_sub_rev]) _ _
def T1 : BF (V X2) := s1.T
def T2 : BF (V X2) := s2.T
lemma T1_ps : PS T1 := TT_ps _
lemma T2_ps : PS T2 := TT_ps _
@[simp] lemma T1_sw (f g) : T1 (sw f) (sw g) = T2 f g := by
  simp only [T1, T2, Split.T, TT_apply, sw, K_cmp _ s2.mp]; /-> ⊢ 1 / 2 * ∑ x, ((K (s2.e (s1.e.symm (ek x, 0)))) f) g = 1 / 2 * ∑ k, ((K (s2.e.symm (ek k, 0))) f) g -/ rfl
@[simp] lemma T2_sw (f g) : T2 (sw f) (sw g) = T1 f g := by rw [← T1_sw]; /-> ⊢ (T1 (sw (sw f))) (sw (sw g)) = (T1 f) g -/ simp
def cn : V Space →ₗ[ℝ] V X2 →ₗ[ℝ] V Space := s1.con
lemma ip_cn (f g h) : ip f (tp g h) = ip (cn g f) h := by rw [tp_eq]; /-> ⊢ (ip f) ((Split.id.ten g) h) = (ip ((cn g) f)) h -/ exact s1.ip_con _ _ _
lemma T2_cn (f g h) : T2 f (tp g h) = T0 (cn g f) h := by
  simp only [T2, T0, Split.T, TT_apply, tp_eq]; congr 2; ext k; /-> k : Fin 3  ⊢ ((K (s2.e.symm (ek k, 0))) f) ((Split.id.ten g) h) = ((K (ek k)) ((cn g) f)) h -/ exact s1.K_con rfl _ _ _
@[simp] lemma cn_tp (f g h) : cn f (tp g h) = ip f g • h := by rw [tp_eq]; /-> ⊢ (cn f) ((Split.id.ten g) h) = (ip f) g • h -/ exact s1.con_ten _ _ _
@[simp] lemma T2_tp (f g f' g') : T2 (tp f g) (tp f' g') = ip f f' * T0 g g' := by simp [T2_cn, ip_symm f']
@[simp] lemma T1_tp (f g f' g') : T1 (tp f g) (tp f' g') = T0 f f' * ip g g' := by rw [← T2_sw, sw_tp, sw_tp, T2_tp, mul_comm]
lemma cn_le (g f) : ip (cn g f) (cn g f) ≤ ip g g * ip f f := s1.con_le ip_ps s1.ip_con g f
lemma cn_leT (g f) : T0 (cn g f) (cn g f) ≤ ip g g * T2 f f := s1.con_le T2_ps (fun f g h => by rw [← tp_eq]; exact T2_cn _ _ _) g f
lemma w12_le1 (f) : B w12 f f ≤ √(2 * T1 f f * ip f f) := s1.hyd _ (fun y => y) (by simp) f
lemma w12_le2 (f) : B w12 f f ≤ √(2 * T2 f f * ip f f) := by simpa using w12_le1 (sw f)
lemma cw_le1 (a f) : B (s1.wt (cw a)) f f ≤ √(2 * T1 f f * ip f f) := s1.hyd _ (fun _ => a) (by simp) f

def s3 : Split X3 X2 Space := ⟨{
  toFun := fun p => ((p.1.1, p.2), p.1.2), invFun := fun p => ((p.1.1, p.2), p.1.2)
  map_add' := fun _ _ => rfl, map_smul' := fun _ _ => rfl, left_inv := fun _ => rfl, right_inv := fun _ => rfl },
  (volume_preserving_prodAssoc.symm _).comp (((MeasurePreserving.id volume).prod Measure.measurePreserving_swap).comp volume_preserving_prodAssoc)⟩
@[simp] lemma s3_e (p) : s3.e p = ((p.1.1, p.2), p.1.2) := rfl
@[simp] lemma s3_symm (p) : s3.e.symm p = ((p.1.1, p.2), p.1.2) := rfl

def D1 (w : Wt X2) : BF (V Space) := tp.compr₂ (II w)
lemma D1_apply (w f g) : D1 w f g = ∫ p, w p * (f p.1 * g p.2) := rfl
lemma B_tp (w f g f' g') : B w (tp f g) (tp f' g') = D1 w (mulv f f') (mulv g g') := by
  simp [B_apply, D1_apply, mul_mul_mul_comm]
lemma D1_symm (f g) : D1 w12 f g = D1 w12 g f := by
  rw [D1_apply, D1_apply, s2.int_eq]; congr 1; ext ⟨x, y⟩; /-> x y : Space  ⊢ w12 (s2.e.symm (x, y)) * (f (s2.e.symm (x, y)).1 * g (s2.e.symm (x, y)).2) = w12 (x, y) * (g (x, y).1 * f (x, y).2) -/ simp [norm_sub_rev, mul_comm]
def den (f g : V X2) : V Space := marg (sw (mulv f g))
lemma den_apply (f g x) : den f g x = ip (s2.sl x f) (s2.sl x g) := by simp [den, marg_apply, ip_apply]
lemma B_den (w : Wt Space) (f g) : B (s1.wt w) f g = II w (den f g) := by
  rw [B_apply, s2.fub (wint _ (vdec _) (vdec _))]; /-> ⊢ ∫ (y : Space) (x : Space), (s1.wt w) (s2.e.symm (x, y)) * (f (s2.e.symm (x, y)) * g (s2.e.symm (x, y))) = (II w) (den f g) -/ simp [II_apply, den, marg_apply, integral_const_mul]
lemma dir_eq (w : Wt X2) (f g p q) : B (Split.id.wt w) (s3.ten f p) (s3.ten g q) = D1 w (den f g) (mulv p q) := by
  rw [B_apply, Split.id.sw.fub (wint _ (vdec _) (vdec _)), D1_apply]; congr 1; ext x
  --> x : X2
  --> ⊢ ∫ (x_1 : Space), (Split.id.wt w) (Split.id.sw.e.symm (x_1, x)) * (((s3.ten f) p) (Split.id.sw.e.symm (x_1, x)) * ((s3.ten g) q) (Split.id.sw.e.symm (x_1, x))) = w x * ((den f g) x.1 * ((mulv p) q) x.2)
  simp [den, marg_apply, integral_const_mul, mul_mul_mul_comm _ (p _), integral_mul_const]

lemma cw_bdd (f : V Space) : ∃ C, ∀ a, |II (cw a) f| ≤ C := by
  obtain ⟨C, h⟩ := (vdec f).bdd
  --> C : ℝ;  h : ∀ (x : Space), |f x| ≤ C
  have i := adm_inv.2 _ (dec_exp one_pos)
  --> i : Integrable (fun x => (fun x => ‖x‖⁻¹) x * rexp (-1 * ‖x‖)) volume
  refine ⟨(∫ x, |f x|) + C * exp 1 * ∫ x : Space, ‖x‖⁻¹ * exp (-1 * ‖x‖), fun a => ?_⟩
  --> a : Space
  --> ⊢ |(II (cw a)) f| ≤ (∫ (x : Space), |f x|) + C * rexp 1 * ∫ (x : Space), ‖x‖⁻¹ * rexp (-1 * ‖x‖)
  rw [← integral_sub_right_eq_self (μ := volume) (fun x : Space => ‖x‖⁻¹ * exp (-1 * ‖x‖)) a, ← integral_const_mul,
    ← integral_add (vdec f).int.abs ((i.comp_sub_right a).const_mul _)]
  --> ⊢ |(II (cw a)) f| ≤ ∫ (a_1 : Space), |f a_1| + C * rexp 1 * ((fun x => ‖x‖⁻¹) (a_1 - a) * rexp (-1 * ‖a_1 - a‖))
  refine norm_integral_le_of_norm_le (f := fun x => cw a x * f x) ((vdec f).int.abs.add ((i.comp_sub_right a).const_mul _)) (.of_forall fun x => ?_)
  --> x : Space  ⊢ ‖(cw a) x * f x‖ ≤ |f x| + C * rexp 1 * ((fun x => ‖x‖⁻¹) (x - a) * rexp (-1 * ‖x - a‖))
  have hC : 0 ≤ C := (abs_nonneg _).trans (h x)
  simp only [cw_apply, norm_mul, norm_inv, norm_norm]; rw [Real.norm_eq_abs]
  --> ⊢ ‖x - a‖⁻¹ * |f x| ≤ |f x| + C * rexp 1 * (‖x - a‖⁻¹ * rexp (-1 * ‖x - a‖))
  rcases le_total 1 ‖x - a‖ with k | k
  --> k : 1 ≤ ‖x - a‖
  · exact le_add_of_le_of_nonneg (mul_le_of_le_one_left (abs_nonneg _) (inv_le_one_of_one_le₀ k)) (by positivity)
  --> k : ‖x - a‖ ≤ 1
  · refine le_add_of_nonneg_of_le (abs_nonneg _) ?_
    --> ⊢ ‖x - a‖⁻¹ * |f x| ≤ C * rexp 1 * (‖x - a‖⁻¹ * rexp (-1 * ‖x - a‖))
    rw [mul_left_comm, mul_assoc C, ← Real.exp_add]; gcongr
    --> ⊢ |f x| ≤ C * rexp (1 + -1 * ‖x - a‖)
    exact (h x).trans (le_mul_of_one_le_right hC (Real.one_le_exp (by linarith)))

def Jw (f : V Space) : Wt Space := .mk (fun a => II (cw a) f) (Pol.adm (.of_le
  (StronglyMeasurable.integral_prod_left' (f := fun p : X2 => ‖p.1 - p.2‖⁻¹ * f p.1)
    (Measurable.stronglyMeasurable (by have := (vdec f).1; fun_prop))).measurable (cw_bdd f).choose 0
  (by simpa using (cw_bdd f).choose_spec)))
lemma Jw_apply (f a) : Jw f a = II (cw a) f := rfl
lemma D1_J (f g) : D1 w12 f g = II (Jw g) f := by
  refine (s2.fub (hiI w12 (tp f g)).1).trans ?_
  --> ⊢ ∫ (y : Space) (x : Space), w12 (s2.e.symm (x, y)) * ((tp f) g) (s2.e.symm (x, y)) = (II (Jw g)) f
  simp only [II_apply, Jw_apply, ← integral_mul_const]; congr 1; ext x; congr 1; ext y
  --> x y : Space  ⊢ w12 (s2.e.symm (y, x)) * ((tp f) g) (s2.e.symm (y, x)) = (cw x) y * g y * f x
  simp [norm_sub_rev x]; /-> ⊢ ‖y - x‖⁻¹ * (f x * g y) = ‖y - x‖⁻¹ * g y * f x -/ ring

lemma D1_le {ρ a b : V Space} {C : ℝ} (ha : ∀ x, 0 ≤ a x) (hb : ∀ x, 0 ≤ b x) (h : ∀ x, |ρ x| ≤ √(a x) * √(b x))
    (hC : ∀ x, II (cw x) b ≤ C) : D1 w12 ρ ρ ≤ C * II one a := by
  have h1 : 2 * D1 w12 ρ ρ ≤ D1 w12 a b + D1 w12 b a := by
    refine ((hiI w12 (tp ρ ρ)).mul 2).le ((hiI w12 (tp a b)).add (hiI w12 (tp b a))) fun ⟨x, y⟩ => ?_
    --> x✝ : X2;  x y : Space
    --> ⊢ 2 * (w12 (x, y) * ((tp ρ) ρ) (x, y)) ≤ w12 (x, y) * ((tp a) b) (x, y) + w12 (x, y) * ((tp b) a) (x, y)
    rw [mul_left_comm, ← mul_add]; refine mul_le_mul_of_nonneg_left ?_ (by simp)
    --> ⊢ 2 * ((tp ρ) ρ) (x, y) ≤ ((tp a) b) (x, y) + ((tp b) a) (x, y)
    have h1 := (le_abs_self _).trans ((abs_mul _ _).trans_le (mul_le_mul (h x) (h y) (abs_nonneg _) (by positivity)))
    --> h1 : ρ x * ρ y ≤ √(a x) * √(b x) * (√(a y) * √(b y))
    have h2 := sq_nonneg (√(a x) * √(b y) - √(b x) * √(a y))
    --> h2 : 0 ≤ (√(a x) * √(b y) - √(b x) * √(a y)) ^ 2
    simp only [sub_sq, mul_pow, Real.sq_sqrt (ha _), Real.sq_sqrt (hb _)] at h2
    --> h2 : 0 ≤ a x * b y - 2 * (√(a x) * √(b y)) * (√(b x) * √(a y)) + b x * a y
    simp only [tp_apply]; /-> ⊢ 2 * (ρ x * ρ y) ≤ a x * b y + b x * a y -/ linarith
  have h2 := (hiI (Jw b) a).le ((hiI one a).mul C) fun x => by simpa [Jw_apply] using mul_le_mul_of_nonneg_right (hC x) (ha x)
  --> h2 : (II (Jw b)) a ≤ C * (II one) a
  rw [D1_symm b, D1_J a] at h1; /-> h1 : 2 * ((D1 w12) ρ) ρ ≤ (II (Jw b)) a + (II (Jw b)) a -/ linarith

def cc (f : V Space) : ℝ := √(2 * T0 f f * ip f f)
lemma D1_mul_le (f g : V Space) : D1 w12 (mulv f g) (mulv f g) ≤ cc f * ip g g :=
  D1_le (a := mulv g g) (b := mulv f f) (fun _ => mul_self_nonneg _) (fun _ => mul_self_nonneg _)
    (fun x => by simp [Real.sqrt_mul_self_eq_abs, mul_comm]) fun x => hyd0 x f
lemma den_one (f g) : II one (den f g) = ip f g := (B_den one f g).symm
lemma D1_den_le (f g : V X2) : D1 w12 (den f g) (den f g) ≤ √(2 * T1 g g * ip g g) * ip f f := by
  rw [← den_one f]
  --> ⊢ ((D1 w12) (den f g)) (den f g) ≤ √(2 * (T1 g) g * (ip g) g) * (II one) (den f f)
  refine D1_le (b := den g g) (fun _ => ?_) (fun _ => ?_) (fun x => ?_) fun x => ?_
  --> x✝ : Space  ⊢ 0 ≤ (den f f) x✝
  · rw [den_apply]; /-> ⊢ 0 ≤ (ip ((s2.sl x✝) f)) ((s2.sl x✝) f) -/ exact ip_ps.nn _
  --> x✝ : Space  ⊢ 0 ≤ (den g g) x✝
  · rw [den_apply]; /-> ⊢ 0 ≤ (ip ((s2.sl x✝) g)) ((s2.sl x✝) g) -/ exact ip_ps.nn _
  --> x : Space  ⊢ |(den f g) x| ≤ √((den f f) x) * √((den g g) x)
  · simp only [den_apply]; /-> ⊢ |(ip ((s2.sl x) f)) ((s2.sl x) g)| ≤ √((ip ((s2.sl x) f)) ((s2.sl x) f)) * √((ip ((s2.sl x) g)) ((s2.sl x) g)) -/ exact ip_ps.cs _ _
  --> x : Space  ⊢ (II (cw x)) (den g g) ≤ √(2 * (T1 g) g * (ip g) g)
  · rw [← B_den]; /-> ⊢ ((B (s1.wt (cw x))) g) g ≤ √(2 * (T1 g) g * (ip g) g) -/ exact cw_le1 _ _

def chL : X3 →ₗ[ℝ] X2 × X2 := ⟨⟨fun p => ((p.1.1, p.2), (p.1.2, p.2)), fun _ _ => rfl⟩, fun _ _ => rfl⟩
lemma chL_inj : Function.Injective chL := Function.LeftInverse.injective (g := fun p => ((p.1.1, p.2.1), p.1.2)) fun _ => rfl
def D2 : BF (V X2) := tp.compr₂ (II (Split.id.wt w12) ∘ₗ cmp chL chL_inj 0)
lemma D2_hi0 (f g : V X2) : HI (fun p : X3 => w12 p.1 * (f (p.1.1, p.2) * g (p.1.2, p.2))) (D2 f g) :=
  (hiI (Split.id.wt w12) (cmp chL chL_inj 0 (tp f g))).congr (fun p => by rw [cmp_apply, add_zero]; rfl) rfl
lemma D2_hi (f g) : HI (fun y => D1 w12 (s1.sl y f) (s1.sl y g)) (D2 f g) :=
  HI.congr ⟨(D2_hi0 f g).1.integral_prod_right, (integral_prod_symm _ (D2_hi0 f g).1).symm⟩
    (fun y => by simp [D1_apply]) (D2_hi0 f g).2
lemma D2_le (φ f) : D2 (mul1 φ f) (mul1 φ f) ≤ cc φ * ip f f :=
  (D2_hi _ _).le ((s1.hiip f f).mul _) fun y => by
    --> ⊢ ((D1 w12) ((s1.sl y) ((mul1 φ) f))) ((s1.sl y) ((mul1 φ) f)) ≤ cc φ * (ip ((s1.sl y) f)) ((s1.sl y) f)
    rw [show s1.sl y (mul1 φ f) = mulv φ (s1.sl y f) by ext; simp]; /-> ⊢ ((D1 w12) ((mulv φ) ((s1.sl y) f))) ((mulv φ) ((s1.sl y) f)) ≤ cc φ * (ip ((s1.sl y) f)) ((s1.sl y) f) -/ exact D1_mul_le _ _
end Core2

section Four
section four
variable {E : Type} [NormedAddCommGroup E] [NormedSpace ℝ E] [MeasureSpace E] [HS E]

structure Pg (E : Type) [NormedAddCommGroup E] [NormedSpace ℝ E] [MeasureSpace E] where
  b : E → E → ℝ
  κ : ℝ
  hκ : 0 < κ
  cont : Continuous fun p : E × E => b p.1 p.2
  lin : ∀ k x v (t : ℝ), b k (x + t • v) = b k x + t * b k v
  nn : ∀ k, 0 ≤ b k k
  gs : ∀ ε > 0, Integrable (fun k => exp (-ε * b k k)) ∧
    ∃ g : E → ℝ, HI g κ ∧ (∀ x, 0 ≤ g x) ∧ ∀ x, ∫ k, exp (-ε * b k k) * cos (b k x) = g x

lemma int_cos {α : Type} [MeasurableSpace α] {μ : Measure α} {f g : α → ℝ} (hf : Integrable f μ) (hg : Measurable g) :
    Integrable (fun x => f x * cos (g x)) μ :=
  hf.mul_bdd (c := 1) hg.cos.aestronglyMeasurable (.of_forall fun x => abs_cos_le_one _)

namespace Pg
variable (P : Pg E)
@[fun_prop] lemma meas {α : Type} [MeasurableSpace α] {f g : α → E} (hf : Measurable f) (hg : Measurable g) :
    Measurable fun x => P.b (f x) (g x) := P.cont.measurable.comp (hf.prodMk hg)
lemma sub (k x y) : P.b k (x - y) = P.b k x - P.b k y := by simpa [sub_eq_add_neg] using P.lin k x y (-1)
def FT (k : E) (θ : ℝ) : DS E →ₗ[ℝ] ℝ where
  toFun f := ∫ x, f x * cos (P.b k x + θ)
  map_add' f g := by rw [← integral_add (int_cos (ddec f).int (by fun_prop)) (int_cos (ddec g).int (by fun_prop))]; /-> ⊢ ∫ (x : E), (f + g) x * cos (P.b k x + θ) = ∫ (a : E), f a * cos (P.b k a + θ) + g a * cos (P.b k a + θ) -/ simp [add_mul]
  map_smul' c f := by simp [mul_assoc, integral_const_mul]
lemma hiF (k θ) (f : DS E) : HI (fun x => f x * cos (P.b k x + θ)) (P.FT k θ f) := ⟨int_cos (ddec f).int (by fun_prop), rfl⟩
lemma FT_meas (θ) (f : DS E) : Measurable fun k => P.FT k θ f :=
  (StronglyMeasurable.integral_prod_left' (f := fun p : E × E => f p.1 * cos (P.b p.2 p.1 + θ))
    (Measurable.stronglyMeasurable (by have := (ddec f).1; fun_prop))).measurable
def Sp (f g : DS E) (k : E) : ℝ := P.FT k 0 f * P.FT k 0 g + P.FT k (π / 2) f * P.FT k (π / 2) g
lemma Sp_nn (f k) : 0 ≤ P.Sp f f k := add_nonneg (mul_self_nonneg _) (mul_self_nonneg _)
lemma Sp_meas (f g) : Measurable (P.Sp f g) := ((P.FT_meas _ f).mul (P.FT_meas _ g)).add ((P.FT_meas _ f).mul (P.FT_meas _ g))
lemma shift (k y) (f : DS E) : ∫ x, f x * cos (P.b k (x - y)) = P.FT k 0 f * cos (P.b k y + 0) + P.FT k (π / 2) f * cos (P.b k y + π / 2) :=
  ((((P.hiF k 0 f).mul (cos (P.b k y + 0))).add ((P.hiF k (π / 2) f).mul (cos (P.b k y + π / 2)))).congr
    (fun x => by simp [P.sub, cos_sub, cos_add_pi_div_two]; ring) (by ring)).2

lemma swap {α : Type} [NormedAddCommGroup α] [NormedSpace ℝ α] [MeasureSpace α] [HS α] {ρ : E → ℝ} {f : α → ℝ} {d : α → E}
    (hρ : Integrable ρ) (hf : Integrable f) (hd : Measurable d) :
    HI (fun k => ρ k * ∫ x, f x * cos (P.b k (d x))) (∫ x, f x * ∫ k, ρ k * cos (P.b k (d x))) := by
  have i : Integrable (Function.uncurry fun k x => ρ k * f x * cos (P.b k (d x))) (volume.prod volume) :=
    int_cos (hρ.mul_prod hf) (by fun_prop)
  refine HI.congr ⟨i.integral_prod_left, integral_integral_swap i⟩ (fun k => by simp [mul_assoc, integral_const_mul]) ?_
  --> ⊢ ∫ (y : α) (x : E), Function.uncurry (fun k x => ρ k * f x * cos (P.b k (d x))) (x, y) = ∫ (x : α), …
  congr 1; ext x; rw [← integral_const_mul]; congr 1; ext k; simp only [Function.uncurry_apply_pair]; /-> x : α;  k : E  ⊢ ρ k * f x * cos (P.b k (d x)) = f x * (ρ k * cos (P.b k (d x))) -/ ring

lemma bessel0 (f : DS E) {ε : ℝ} (hε : 0 < ε) : ∃ a ≤ P.κ * BD one f f, HI (fun k => exp (-ε * P.b k k) * P.Sp f f k) a := by
  obtain ⟨i, g, hg, g0, e⟩ := P.gs ε hε
  --> i : Integrable (fun k => rexp (-ε * P.b k k)) volume;  g : E → ℝ;  hg : HI g P.κ
  --> g0 : ∀ (x : E), 0 ≤ g x;  e : ∀ (x : E), ∫ (k : E), rexp (-ε * P.b k k) * cos (P.b k x) = g x
  refine ⟨∫ p : E × E, f p.1 * f p.2 * ∫ k, exp (-ε * P.b k k) * cos (P.b k (p.1 - p.2)), ?_, (P.swap i ((ddec f).ten (ddec f)).int (d := fun p : E × E => p.1 - p.2) (by fun_prop)).congr (fun k => ?_) rfl⟩
  --> ⊢ ∫ (p : E × E), f p.1 * f p.2 * ∫ (k : E), rexp (-ε * P.b k k) * cos (P.b k (p.1 - p.2)) ≤ P.κ * ((BD one) f) f
  · simp only [e]
    --> ⊢ ∫ (p : E × E), f p.1 * f p.2 * g (p.1 - p.2) ≤ P.κ * ((BD one) f) f
    have h1 : HI (fun p : E × E => g (p.1 - p.2) * (f p.2 * f p.2)) (P.κ * BD one f f) := by
      have i := (measurePreserving_sub_prod volume volume).integrable_comp_of_integrable (hg.1.mul_prod ((ddec f).mul (ddec f)).int)
      --> i : Integrable ((fun z => g z.1 * (f z.2 * f z.2)) ∘ fun z => (z.1 - z.2, z.2)) (volume.prod volume)
      refine ⟨i, (integral_prod_symm _ i).trans ?_⟩
      --> ⊢ ∫ (y : E) (x : E), ((fun z => g z.1 * (f z.2 * f z.2)) ∘ fun z => (z.1 - z.2, z.2)) (x, y) = P.κ * ((BD one) f) f
      simp [integral_mul_const, integral_sub_right_eq_self g, hg.2, integral_const_mul, BD_apply]
    have ev : ∀ x y, g (x - y) = g (y - x) := fun x y => by simp only [← e, P.sub, ← cos_neg (P.b _ x - _), neg_sub]
    have h2 : HI (fun p : E × E => g (p.1 - p.2) * (f p.1 * f p.1)) (P.κ * BD one f f) :=
      HI.congr ⟨h1.1.swap, (integral_prod_swap _).trans h1.2⟩ (fun p => by simp [ev p.1]) rfl
    have h3 := (h1.add h2).mul (1 / 2)
    --> h3 : HI (fun x => 1 / 2 * (g (x.1 - x.2) * (f x.2 * f x.2) + g (x.1 - x.2) * (f x.1 * f x.1))) (1 / 2 * (P.κ * ((BD one) f) f + P.κ * ((BD one) f) f))
    rw [show P.κ * BD one f f = 1 / 2 * (P.κ * BD one f f + P.κ * BD one f f) by ring, ← h3.2]
    --> ⊢ … ≤ ∫ (x : E × E), (fun x => 1 / 2 * (g (x.1 - x.2) * (f x.2 * f x.2) + g (x.1 - x.2) * (f x.1 * f x.1))) x
    refine (Real.le_norm_self _).trans (norm_integral_le_of_norm_le h3.1 (.of_forall fun p => ?_))
    --> p : E × E
    --> ⊢ ‖f p.1 * f p.2 * g (p.1 - p.2)‖ ≤ 1 / 2 * (g (p.1 - p.2) * (f p.2 * f p.2) + g (p.1 - p.2) * (f p.1 * f p.1))
    rw [Real.norm_eq_abs, abs_le]
    --> ⊢ -(1 / 2 * …) ≤ f p.1 * f p.2 * g (p.1 - p.2) ∧ f p.1 * f p.2 * g (p.1 - p.2) ≤ 1 / 2 * (g (p.1 - p.2) * (f p.2 * f p.2) + g (p.1 - p.2) * (f p.1 * f p.1))
    constructor <;> nlinarith [mul_nonneg (g0 (p.1 - p.2)) (sq_nonneg (f p.1 - f p.2)), mul_nonneg (g0 (p.1 - p.2)) (sq_nonneg (f p.1 + f p.2))]
  --> k : E
  --> ⊢ rexp (-ε * P.b k k) * ∫ (x : E × E), f x.1 * f x.2 * cos (P.b k (x.1 - x.2)) = rexp (-ε * P.b k k) * P.Sp f f k
  · congr 1
    --> ⊢ ∫ (x : E × E), f x.1 * f x.2 * cos (P.b k (x.1 - x.2)) = P.Sp f f k
    refine (integral_prod_symm _ (int_cos ((ddec f).ten (ddec f)).int (by fun_prop))).trans ?_
    --> ⊢ ∫ (y : E) (x : E), f (x, y).1 * f (x, y).2 * cos (P.b k ((x, y).1 - (x, y).2)) = P.Sp f f k
    refine ((((P.hiF k 0 f).mul (P.FT k 0 f)).add ((P.hiF k (π / 2) f).mul (P.FT k (π / 2) f))).congr (fun y => ?_) rfl).2
    --> y : E
    --> ⊢ (P.FT k 0) f * (f y * cos (P.b k y + 0)) + (P.FT k (π / 2)) f * (f y * cos (P.b k y + π / 2)) = ∫ (x : E), …
    simp only [mul_right_comm _ (f y), integral_mul_const, P.shift]; /-> ⊢ … = ((P.FT k 0) f * cos (P.b k y + 0) + (P.FT k (π / 2)) f * cos (P.b k y + π / 2)) * f y -/ ring

lemma bessel (f : DS E) : ∃ a ≤ P.κ * BD one f f, HI (P.Sp f f) a := by
  have nn : 0 ≤ P.κ * BD one f f := mul_nonneg P.hκ.le ((BD_ps (by simp)).nn f)
  have m := P.Sp_meas f f
  --> m : Measurable (P.Sp f f)
  have : ∫⁻ k, ENNReal.ofReal (P.Sp f f k) ≤ ENNReal.ofReal (P.κ * BD one f f) := by
    have h := lintegral_liminf_le (μ := volume) (u := Filter.atTop) (f := fun (n : ℕ) k => ENNReal.ofReal (exp (-(1 / ((n : ℝ) + 1)) * P.b k k) * P.Sp f f k)) (fun n => by fun_prop)
    --> h : ∫⁻ (a : E), Filter.liminf (fun i => ENNReal.ofReal (rexp (-(1 / (↑i + 1)) * P.b a a) * P.Sp f f a)) Filter.atTop ≤ Filter.liminf (fun i => ∫⁻ (a : E), ENNReal.ofReal (rexp (-(1 / (↑i + 1)) * P.b a a) * P.Sp f f a)) Filter.atTop
    refine le_trans (le_of_eq ?_) (h.trans (Filter.liminf_le_of_frequently_le' (.of_forall fun n => ?_)))
    --> ⊢ … = ∫⁻ (a : E), Filter.liminf (fun i => ENNReal.ofReal (rexp (-(1 / (↑i + 1)) * P.b a a) * P.Sp f f a)) Filter.atTop
    · congr 1; ext k; refine (ENNReal.tendsto_ofReal ?_).liminf_eq.symm
      --> k : E
      --> ⊢ Filter.Tendsto (fun i => rexp (-(1 / (↑i + 1)) * P.b k k) * P.Sp f f k) Filter.atTop (nhds (P.Sp f f k))
      simpa using (((tendsto_one_div_add_atTop_nhds_zero_nat (𝕜 := ℝ)).neg.mul_const (P.b k k)).rexp).mul_const (P.Sp f f k)
    --> n : ℕ  ⊢ ∫⁻ (a : E), ENNReal.ofReal (rexp (-(1 / (↑n + 1)) * P.b a a) * P.Sp f f a) ≤ …
    · obtain ⟨a, l, i, e⟩ := P.bessel0 f (ε := 1 / ((n : ℝ) + 1)) (by positivity)
      --> a : ℝ;  l : a ≤ P.κ * ((BD one) f) f
      --> i : Integrable (fun k => rexp (-(1 / (↑n + 1)) * P.b k k) * P.Sp f f k) volume
      --> e : ∫ (x : E), (fun k => rexp (-(1 / (↑n + 1)) * P.b k k) * P.Sp f f k) x = a
      rw [← ofReal_integral_eq_lintegral_ofReal i (.of_forall fun k => mul_nonneg (exp_pos _).le (P.Sp_nn _ _)), e]
      --> ⊢ ENNReal.ofReal a ≤ ENNReal.ofReal (P.κ * ((BD one) f) f)
      exact ENNReal.ofReal_le_ofReal l
  refine ⟨_, ?_, ⟨m.aestronglyMeasurable, (hasFiniteIntegral_iff_ofReal (.of_forall (P.Sp_nn f))).2 (this.trans_lt ENNReal.ofReal_lt_top)⟩, rfl⟩
  --> ⊢ ∫ (x : E), P.Sp f f x ≤ P.κ * ((BD one) f) f
  rw [integral_eq_lintegral_of_nonneg_ae (.of_forall (P.Sp_nn f)) m.aestronglyMeasurable]
  --> ⊢ (∫⁻ (a : E), ENNReal.ofReal (P.Sp f f a)).toReal ≤ P.κ * ((BD one) f) f
  exact ENNReal.toReal_le_of_le_ofReal nn this

lemma FT_D (k v θ) (f : V E) : P.FT k θ (D v f) = P.b k v * ∫ x, f x * sin (P.b k x + θ) := by
  have h := (P.hiF k θ (D v f)).sub ((P.hiF k (θ - π / 2) (io f)).mul (P.b k v))
  --> h : HI (fun x => ((D v) f) x * cos (P.b k x + θ) - P.b k v * ((io f) x * cos (P.b k x + (θ - π / 2)))) ((P.FT k θ) ((D v) f) - P.b k v * (P.FT k (θ - π / 2)) (io f))
  have := ibp0 (v := v) (P.hiF k θ (io f)).1 h.1 fun x => by
    --> x : E
    --> ⊢ HasLineDerivAt ℝ (fun x => (io f) x * cos (P.b k x + θ)) (((D v) f) x * cos (P.b k x + θ) - P.b k v * ((io f) x * cos (P.b k x + (θ - π / 2)))) x v
    have h2 : HasLineDerivAt ℝ (fun x => cos (P.b k x + θ)) (-sin (P.b k x + θ) * P.b k v) x v := by
      simpa [HasLineDerivAt, P.lin] using ((((hasDerivAt_id (0 : ℝ)).mul_const (P.b k v)).const_add (P.b k x)).add_const θ).cos
    refine HasDerivAt.congr_deriv (hld_mul (hD v f x) h2) ?_
    --> ⊢ ((D v) f) x * cos (P.b k x + θ) + f x * (-sin (P.b k x + θ) * P.b k v) = ((D v) f) x * cos (P.b k x + θ) - …
    simp [← add_sub_assoc, cos_sub_pi_div_two]; /-> ⊢ ((D v) f) x * cos (P.b k x + θ) + -(f x * (sin (P.b k x + θ) * P.b k v)) = ((D v) f) x * cos (P.b k x + θ) - P.b k v * (f x * sin (P.b k x + θ)) -/ ring
  --> this : ∫ (x : E), ((D v) f) x * cos (P.b k x + θ) - P.b k v * ((io f) x * cos (P.b k x + (θ - π / 2))) = 0
  rw [h.2, ← (P.hiF k _ (io f)).2] at this
  --> this : (P.FT k θ) ((D v) f) - P.b k v * ∫ (x : E), (fun x => (io f) x * cos (P.b k x + (θ - π / 2))) x = 0
  simp [← add_sub_assoc, cos_sub_pi_div_two] at this; /-> this : (P.FT k θ) ((D v) f) - P.b k v * ∫ (x : E), f x * sin (P.b k x + θ) = 0 -/ linarith

lemma Sp_D (k v) (f : V E) : P.Sp (D v f) (D v f) k = P.b k v ^ 2 * P.Sp (io f) (io f) k := by
  simp only [Sp, P.FT_D, ← (P.hiF k _ (io f)).2]
  --> ⊢ (P.b k v * ∫ (x : E), f x * sin (P.b k x + 0)) * (P.b k v * ∫ (x : E), f x * sin (P.b k x + 0)) + (P.b k v * ∫ (x : E), f x * sin (P.b k x + π / 2)) * (P.b k v * ∫ (x : E), f x * sin (P.b k x + π / 2)) = P.b k v ^ 2 * (((∫ (x : E), (io f) x * cos (P.b k x + 0)) * ∫ (x : E), (io f) x * cos (P.b k x + 0)) + (∫ (x : E), (io f) x * cos (P.b k x + π / 2)) * ∫ (x : E), (io f) x * cos (P.b k x + π / 2))
  simp [sin_add_pi_div_two, cos_add_pi_div_two, integral_neg]; /-> ⊢ (P.b k v * ∫ (x : E), f x * sin (P.b k x)) * (P.b k v * ∫ (x : E), f x * sin (P.b k x)) + (P.b k v * ∫ (x : E), f x * cos (P.b k x)) * (P.b k v * ∫ (x : E), f x * cos (P.b k x)) = P.b k v ^ 2 * (((∫ (x : E), f x * cos (P.b k x)) * ∫ (x : E), f x * cos (P.b k x)) + (∫ (a : E), f a * sin (P.b k a)) * ∫ (a : E), f a * sin (P.b k a)) -/ ring

/-- The form `T` dominates the multiplier `q`. -/
def Dom (q : E → ℝ) (T : BF (V E)) : Prop := ∀ f, ∃ a ≤ P.κ * T f f, HI (fun k => q k * P.Sp (io f) (io f) k) a
def qq (v : Fin 3 → E) (k : E) : ℝ := 1 / 2 * ∑ j, P.b k (v j) ^ 2
lemma dom_ip : P.Dom (fun _ => 1) ip := fun f => by simpa using! P.bessel (io f)
lemma dom_T (v : Fin 3 → E) : P.Dom (P.qq v) (TT v) := fun f => by
  --> ⊢ ∃ a ≤ P.κ * ((TT v) f) f, HI (fun k => P.qq v k * P.Sp (io f) (io f) k) a
  choose a l h using fun j => P.bessel (D (v j) f)
  --> a : Fin 3 → ℝ;  l : ∀ (j : Fin 3), a j ≤ P.κ * ((BD one) ((D (v j)) f)) ((D (v j)) f)
  --> h : ∀ (j : Fin 3), HI (P.Sp ((D (v j)) f) ((D (v j)) f)) (a j)
  refine ⟨_, ?_, ((HI.sum .univ h).mul (1 / 2)).congr (fun k => by simp [qq, P.Sp_D, Finset.sum_mul, mul_assoc]) rfl⟩
  --> ⊢ 1 / 2 * ∑ i, a i ≤ P.κ * ((TT v) f) f
  rw [TT_apply, mul_left_comm, Finset.mul_sum _ _ P.κ]; gcongr with j; /-> j : Fin 3;  a✝ : j ∈ Finset.univ  ⊢ a j ≤ P.κ * ((K (v j)) f) f -/ exact l j
variable {P} in
lemma Dom.add {q r : E → ℝ} {T U} (h : P.Dom q T) (k : P.Dom r U) {c : ℝ} (hc : 0 ≤ c) : P.Dom (fun x => q x + c * r x) (T + c • U) := fun f => by
  --> ⊢ ∃ a ≤ P.κ * ((T + c • U) f) f, HI (fun k => (fun x => q x + c * r x) k * P.Sp (io f) (io f) k) a
  obtain ⟨a, l, h⟩ := h f; obtain ⟨b, m, k⟩ := k f
  --> a : ℝ;  l : a ≤ P.κ * (T f) f;  h : HI (fun k => q k * P.Sp (io f) (io f) k) a;  b : ℝ
  --> m : b ≤ P.κ * (U f) f;  k : HI (fun k => r k * P.Sp (io f) (io f) k) b
  exact ⟨_, by simp; nlinarith, (h.add (k.mul c)).congr (fun x => by ring) rfl⟩

def Par (g : V E) : Prop := ∀ f : V E, HI (P.Sp (io f) (io g)) (P.κ * ip f g)
def Mul (m : E → ℝ) (f g : V E) : Prop := P.Par g ∧ ∀ k θ, P.FT k θ (io g) = m k * P.FT k θ (io f)
variable {P}
lemma Par.add {f g : V E} (h : P.Par f) (k : P.Par g) : P.Par (f + g) := fun u =>
  ((h u).add (k u)).congr (fun k => by simp [Sp]; ring) (by simp [mul_add])
lemma Par.smul {f : V E} (h : P.Par f) (c : ℝ) : P.Par (c • f) := fun u =>
  ((h u).mul c).congr (fun k => by simp [Sp]; ring) (by simp; /-> ⊢ c * (P.κ * (ip u) f) = P.κ * (c * (ip u) f) -/ ring)
lemma Mul.sum {m : E → ℝ} {f g : ℕ → V E} (h : ∀ i, P.Mul m (f i) (g i)) (n : ℕ) :
    P.Mul m (∑ i ∈ .range n, f i) (∑ i ∈ .range n, g i) := by
  refine ⟨Finset.sum_induction _ _ (fun _ _ => Par.add) (fun u => ?_) fun i _ => (h i).1, fun k θ => by simp [(h _).2, Finset.mul_sum]⟩
  --> u : V E  ⊢ HI (P.Sp (io u) (io 0)) (P.κ * (ip u) 0)
  simpa using (h 0).1.smul 0 u
lemma Mul.add {m n : E → ℝ} {f g g' : V E} (h : P.Mul m f g) (k : P.Mul n f g') : P.Mul (fun x => m x + n x) f (g + g') :=
  ⟨h.1.add k.1, fun x θ => by simp [h.2, k.2, add_mul]⟩
lemma Mul.smul {m : E → ℝ} {f g : V E} (h : P.Mul m f g) (c : ℝ) : P.Mul (fun x => c * m x) f (c • g) :=
  ⟨h.1.smul c, fun x θ => by simp [h.2, mul_assoc]⟩

lemma par_of {g : V E} {ρ : E → ℝ} {μ : E} (hρ : Integrable ρ) (h1 : ∀ k θ, P.FT k θ (io g) = ρ k * cos (P.b k μ + θ))
    (h2 : ∀ x, ∫ k, ρ k * cos (P.b k (x - μ)) = P.κ * g x) : P.Par g := fun f =>
  (P.swap hρ (ddec (io f)).int (d := fun x => x - μ) (by fun_prop)).congr (fun k => by simp only [P.shift, Sp, h1]; /-> ⊢ ρ k * ((P.FT k 0) (io f) * cos (P.b k μ + 0) + (P.FT k (π / 2)) (io f) * cos (P.b k μ + π / 2)) = (P.FT k 0) (io f) * (ρ k * cos (P.b k μ + 0)) + (P.FT k (π / 2)) (io f) * (ρ k * cos (P.b k μ + π / 2)) -/ ring)
    (by simp [h2, ip_apply, mul_left_comm _ P.κ, integral_const_mul])

lemma Mul.both {m : E → ℝ} {f g : V E} (h : P.Mul m f g) (c : ℝ) : P.Mul m (c • f) (c • g) :=
  ⟨h.1.smul c, fun x θ => by simp [h.2]; /-> ⊢ c * (m x * (P.FT x θ) (io f)) = m x * (c * (P.FT x θ) (io f)) -/ ring⟩

lemma heat_cs {q : E → ℝ} {m : ℕ → E → ℝ} {w : ℕ → ℝ} {J : ℕ} {T : BF (V E)} (d : P.Dom q T) (hq : ∀ k, 0 ≤ q k)
    (hm : ∀ k, 1 ≤ q k * ∑ j ∈ .range J, w j * m j k ^ 2)
    {r : V E} {g : ℕ → V E} (hr : P.Par r) (hg : ∀ j, P.Mul (m j) r (g j)) (f : V E) (t : ℝ) :
    0 ≤ T f f * (t * t) + 2 * ip f r * t + ∑ j ∈ .range J, w j * ip (g j) (g j) := by
  obtain ⟨a, l, h⟩ := d f
  --> a : ℝ;  l : a ≤ P.κ * (T f) f;  h : HI (fun k => q k * P.Sp (io f) (io f) k) a
  have hs : HI (fun k => (∑ j ∈ .range J, w j * m j k ^ 2) * P.Sp (io r) (io r) k) (P.κ * ∑ j ∈ .range J, w j * ip (g j) (g j)) :=
    (HI.sum (.range J) fun j => ((hg j).1 (g j)).mul (w j)).congr
      (fun k => by rw [Finset.sum_mul]; congr 1; ext j; simp only [Sp, (hg j).2]; ring) (by rw [Finset.mul_sum]; congr 1; ext j; /-> j : ℕ  ⊢ w j * (P.κ * (ip (g j)) (g j)) = P.κ * (w j * (ip (g j)) (g j)) -/ ring)
  have := (((h.mul (t * t)).add ((hr f).mul (2 * t))).add hs).2
  --> this : ∫ (x : E), (fun x => t * t * (q x * P.Sp (io f) (io f) x) + 2 * t * P.Sp (io f) (io r) x + (∑ j ∈ Finset.range J, w j * m j x ^ 2) * P.Sp (io r) (io r) x) x = t * t * a + 2 * t * (P.κ * (ip f) r) + P.κ * ∑ j ∈ Finset.range J, w j * (ip (g j)) (g j)
  have h0 := (integral_nonneg fun k => ?_).trans_eq this
  --> h0 : 0 ≤ t * t * a + 2 * t * (P.κ * (ip f) r) + P.κ * ∑ j ∈ Finset.range J, w j * (ip (g j)) (g j)
  · refine le_of_mul_le_mul_left ?_ P.hκ
    --> ⊢ P.κ * 0 ≤ P.κ * ((T f) f * (t * t) + 2 * (ip f) r * t + ∑ j ∈ Finset.range J, w j * (ip (g j)) (g j))
    nlinarith [mul_le_mul_of_nonneg_left l (mul_self_nonneg t)]
  --> k : E
  --> ⊢ 0 k ≤ t * t * (q k * P.Sp (io f) (io f) k) + 2 * t * P.Sp (io f) (io r) k + (∑ j ∈ Finset.range J, w j * m j k ^ 2) * P.Sp (io r) (io r) k
  · have hp : 0 < q k := (hq k).lt_of_ne fun e => by have := hm k; rw [← e] at this; /-> e : 0 = q k;  this : 1 ≤ 0 * ∑ j ∈ Finset.range J, w j * m j k ^ 2  ⊢ False -/ linarith
    refine le_of_mul_le_mul_left ?_ hp
    --> ⊢ q k * 0 k ≤ q k * (… + …)
    have := mul_nonneg (sub_nonneg.2 (hm k)) (P.Sp_nn (io r) k)
    --> this : 0 ≤ (q k * ∑ j ∈ Finset.range J, w j * m j k ^ 2 - 1) * P.Sp (io r) (io r) k
    simp only [Sp, Pi.zero_apply] at this ⊢
    --> this : 0 ≤ … * ((P.FT k 0) (io r) * (P.FT k 0) (io r) + (P.FT k (π / 2)) (io r) * (P.FT k (π / 2)) (io r))
    --> ⊢ q k * 0 ≤ q k * (t * t * (q k * ((P.FT k 0) (io f) * (P.FT k 0) (io f) + (P.FT k (π / 2)) (io f) * (P.FT k (π / 2)) (io f))) + 2 * t * ((P.FT k 0) (io f) * (P.FT k 0) (io r) + (P.FT k (π / 2)) (io f) * (P.FT k (π / 2)) (io r)) + … * ((P.FT k 0) (io r) * (P.FT k 0) (io r) + (P.FT k (π / 2)) (io r) * (P.FT k (π / 2)) (io r)))
    linarith [sq_nonneg (t * q k * P.FT k 0 (io f) + P.FT k 0 (io r)), sq_nonneg (t * q k * P.FT k (π / 2) (io f) + P.FT k (π / 2) (io r))]

lemma fd_cs {q m : E → ℝ} {T : BF (V E)} (d : P.Dom q T) (p : PS T) (hm : ∀ k, 0 ≤ m k ∧ m k ≤ q k)
    {u g : V E} (hg : P.Mul m u g) (f : V E) (t : ℝ) : 0 ≤ T f f * (t * t) + 2 * (T f u - ip f g) * t + (T u u - ip u g) := by
  obtain ⟨a, l, h⟩ := d (t • f + u)
  --> a : ℝ;  l : a ≤ P.κ * (T (t • f + u)) (t • f + u)
  --> h : HI (fun k => q k * P.Sp (io (t • f + u)) (io (t • f + u)) k) a
  have := (((hg.1 f).mul (2 * t)).add (hg.1 u)).le h fun k => by
    --> k : E
    --> ⊢ 2 * t * P.Sp (io f) (io g) k + P.Sp (io u) (io g) k ≤ q k * P.Sp (io (t • f + u)) (io (t • f + u)) k
    refine le_trans ?_ (mul_le_mul_of_nonneg_right (hm k).2 (P.Sp_nn _ k))
    --> ⊢ 2 * t * P.Sp (io f) (io g) k + P.Sp (io u) (io g) k ≤ m k * P.Sp (io (t • f + u)) (io (t • f + u)) k
    have := mul_nonneg (hm k).1 (P.Sp_nn (io (t • f)) k)
    --> this : 0 ≤ m k * P.Sp (io (t • f)) (io (t • f)) k
    simp [Sp, hg.2] at this ⊢; /-> this : 0 ≤ m k * (t * (P.FT k 0) (io f) * (t * (P.FT k 0) (io f)) + t * (P.FT k (π / 2)) (io f) * (t * (P.FT k (π / 2)) (io f)))  ⊢ (long) -/ linarith
  --> this : 2 * t * (P.κ * (ip f) g) + P.κ * (ip u) g ≤ a
  refine le_of_mul_le_mul_left ?_ P.hκ
  --> ⊢ P.κ * 0 ≤ P.κ * ((T f) f * (t * t) + 2 * ((T f) u - (ip f) g) * t + ((T u) u - (ip u) g))
  simp [p.symm u f] at l; /-> l : a ≤ P.κ * (t * (t * (T f) f + (T f) u) + (t * (T f) u + (T u) u)) -/ linarith
end Pg
end four

def ge (a : ℝ) (x : Space) : ℝ := exp (-a * ‖x‖ ^ 2)
def nn (a : ℝ) : ℝ := let t := π / a; t * √t
lemma nn_pos {a : ℝ} (h : 0 < a) : 0 < nn a := by simp only [nn]; positivity
lemma nn_mul {a b : ℝ} (ha : 0 < a) (hb : 0 < b) : nn a * nn b = π ^ 3 / (a * b * √(a * b)) := by
  simp only [nn, Real.sqrt_div pi_pos.le, Real.sqrt_mul ha.le]; field_simp; /-> ⊢ √π ^ 2 = π -/ exact Real.sq_sqrt pi_pos.le
lemma nn_inv {a : ℝ} (ha : 0 < a) : nn a * nn (1 / (4 * a)) = 8 * π ^ 3 := by
  rw [nn_mul ha (by positivity), show a * (1 / (4 * a)) = (1 / 2) ^ 2 by field_simp; ring, Real.sqrt_sq (by norm_num)]; /-> ⊢ π ^ 3 / ((1 / 2) ^ 2 * (1 / 2)) = 8 * π ^ 3 -/ ring
lemma ge_dec {a : ℝ} (ha : 0 < a) : Dec (ge a) :=
  ⟨by unfold ge; fun_prop, a, ha, exp a, (exp_pos _).le, fun x => by
    rw [ge, abs_exp, ← exp_add]; gcongr; nlinarith [mul_nonneg ha.le (sq_nonneg (‖x‖ - 1 / 2))]⟩
lemma ge_dec' {a : ℝ} (ha : 0 < a) (μ : Space) : Dec fun x => ge a (x - μ) := by
  simpa [sub_eq_add_neg] using (ge_dec ha).comp_inj .id Function.injective_id (-μ)

lemma ge_cos {a : ℝ} (ha : 0 < a) (k μ : Space) (θ : ℝ) :
    ∫ x, ge a (x - μ) * cos (inner ℝ k x + θ) = nn a * ge (1 / (4 * a)) k * cos (inner ℝ k μ + θ) := by
  rw [← integral_add_right_eq_self (μ := volume) _ μ]
  --> ⊢ ∫ (x : Space), ge a (x + μ - μ) * cos (inner ℝ k (x + μ) + θ) = …
  simp only [add_sub_cancel_right, inner_add_right, add_assoc]
  --> ⊢ ∫ (x : Space), ge a x * cos (inner ℝ k x + (inner ℝ k μ + θ)) = …
  generalize inner ℝ k μ + θ = φ
  --> φ : ℝ  ⊢ ∫ (x : Space), ge a x * cos (inner ℝ k x + φ) = nn a * ge (1 / (4 * a)) k * cos φ
  have h := GaussianFourier.integral_cexp_neg_mul_sq_norm_add (b := a) ha Complex.I k
  --> h : ∫ (v : Space), Complex.exp (-↑a * ↑‖v‖ ^ 2 + Complex.I * ↑(inner ℝ k v)) = (↑π / ↑a) ^ (↑(Module.finrank ℝ Space) / 2) * Complex.exp (Complex.I ^ 2 * ↑‖k‖ ^ 2 / (4 * ↑a))
  have i := (GaussianFourier.integrable_cexp_neg_mul_sq_norm_add (b := a) ha Complex.I k).mul_const (Complex.exp (φ * Complex.I))
  --> i : Integrable (fun x => Complex.exp (-↑a * ↑‖x‖ ^ 2 + Complex.I * ↑(inner ℝ k x)) * Complex.exp (↑φ * Complex.I)) volume
  have e := integral_re i
  --> e : ∫ (x : Space), RCLike.re (Complex.exp (-↑a * ↑‖x‖ ^ 2 + Complex.I * ↑(inner ℝ k x)) * Complex.exp (↑φ * Complex.I)) = RCLike.re (∫ (x : Space), Complex.exp (-↑a * ↑‖x‖ ^ 2 + Complex.I * ↑(inner ℝ k x)) * Complex.exp (↑φ * Complex.I))
  have hn : (π / a : ℂ) ^ (Module.finrank ℝ Space / 2 : ℂ) = (nn a : ℝ) := by
    simp only [nn]
    --> ⊢ (↑π / ↑a) ^ (↑(Module.finrank ℝ Space) / 2) = ↑(π / a * √(π / a))
    rw [Real.sqrt_eq_rpow, ← Real.rpow_one_add' (by positivity) (by norm_num), Complex.ofReal_cpow (by positivity)]; simp; /-> ⊢ (↑π / ↑a) ^ (3 / 2) = (↑π / ↑a) ^ (1 + 2⁻¹) -/ norm_num
  have hg : Complex.exp (Complex.I ^ 2 * (‖k‖ : ℂ) ^ 2 / (4 * a)) = (ge (1 / (4 * a)) k : ℝ) := by
    simp [ge]; /-> ⊢ Complex.exp (-↑‖k‖ ^ 2 / (4 * ↑a)) = Complex.exp (-((↑a)⁻¹ * 4⁻¹ * ↑‖k‖ ^ 2)) -/ ring_nf
  rw [integral_mul_const, h, hn, hg] at e
  --> e : … = RCLike.re (↑(nn a) * ↑(ge (1 / (4 * a)) k) * Complex.exp (↑φ * Complex.I))
  convert e using 1
  --> ⊢ … = ∫ (x : Space), RCLike.re (Complex.exp (-↑a * ↑‖x‖ ^ 2 + Complex.I * ↑(inner ℝ k x)) * Complex.exp (↑φ * Complex.I))
  · congr 1; ext x; rw [← Complex.exp_add]; /-> x : Space  ⊢ ge a x * cos (inner ℝ k x + φ) = RCLike.re (Complex.exp (-↑a * ↑‖x‖ ^ 2 + Complex.I * ↑(inner ℝ k x) + ↑φ * Complex.I)) -/ simp [Complex.exp_re, ge, ← Complex.ofReal_pow]
  --> ⊢ nn a * ge (1 / (4 * a)) k * cos φ = RCLike.re (↑(nn a) * ↑(ge (1 / (4 * a)) k) * Complex.exp (↑φ * Complex.I))
  · simp

lemma ge_int {a : ℝ} (ha : 0 < a) (μ : Space) : ∫ x, ge a (x - μ) = nn a := by simpa [ge] using ge_cos ha 0 μ 0
lemma ge_cos0 {a : ℝ} (ha : 0 < a) (x : Space) : ∫ k, ge a k * cos (inner ℝ k x) = nn a * ge (1 / (4 * a)) x := by
  simpa [real_inner_comm x] using ge_cos ha x 0 0
lemma ge_hi {a : ℝ} (ha : 0 < a) : HI (fun x => nn a * ge (1 / (4 * a)) x) (8 * π ^ 3) :=
  (HI.mul ⟨(ge_dec (by positivity)).int, by simpa only [sub_zero] using ge_int (a := 1 / (4 * a)) (by positivity) 0⟩ (nn a)).congr (fun _ => rfl) (nn_inv ha)

def pg1 : Pg Space where
  b k x := inner ℝ k x
  κ := 8 * π ^ 3
  hκ := by positivity
  cont := by fun_prop
  lin k x v t := by simp [inner_add_right, inner_smul_right]
  nn k := real_inner_self_nonneg
  gs ε hε := by
    --> ⊢ Integrable (fun k => rexp (-ε * inner ℝ k k)) volume ∧ ∃ g, HI g (8 * π ^ 3) ∧ (∀ (x : Space), 0 ≤ g x) ∧ ∀ (x : Space), ∫ (k : Space), rexp (-ε * inner ℝ k k) * cos (inner ℝ k x) = g x
    simp only [real_inner_self_eq_norm_sq]
    --> ⊢ Integrable (fun k => rexp (-ε * ‖k‖ ^ 2)) volume ∧ ∃ g, HI g (8 * π ^ 3) ∧ (∀ (x : Space), 0 ≤ g x) ∧ ∀ (x : Space), ∫ (k : Space), rexp (-ε * ‖k‖ ^ 2) * cos (inner ℝ k x) = g x
    exact ⟨(ge_dec hε).int, _, ge_hi hε, fun x => mul_nonneg (nn_pos hε).le (exp_pos _).le, ge_cos0 hε⟩

lemma ge2_dec {a e : ℝ} (ha : 0 < a) (he : 0 < e) (m : ℝ) (μ ν : Space) : Dec fun p : X2 => ge a (p.1 - (m • p.2 + μ)) * ge e (p.2 - ν) := by
  have := ((ge_dec' ha μ).ten (ge_dec' he ν)).comp_inj ((LinearMap.fst ℝ Space Space - m • LinearMap.snd ℝ _ _).prod (LinearMap.snd ℝ _ _))
    (Function.LeftInverse.injective (g := fun p => (p.1 + m • p.2, p.2)) fun p => by simp) 0
  --> this : Dec fun x => ge a ((((LinearMap.fst ℝ Space Space - m • LinearMap.snd ℝ Space Space).prod (LinearMap.snd ℝ Space Space)) x + 0).1 - μ) * ge e ((((LinearMap.fst ℝ Space Space - m • LinearMap.snd ℝ Space Space).prod (LinearMap.snd ℝ Space Space)) x + 0).2 - ν)
  simpa [sub_sub] using this

lemma ge2_cos {a e : ℝ} (ha : 0 < a) (he : 0 < e) (m : ℝ) (μ ν k l : Space) (θ : ℝ) :
    ∫ p : X2, ge a (p.1 - (m • p.2 + μ)) * ge e (p.2 - ν) * cos (inner ℝ k p.1 + inner ℝ l p.2 + θ) =
      nn a * nn e * (ge (1 / (4 * a)) k * ge (1 / (4 * e)) (l + m • k)) * cos (inner ℝ k (m • ν + μ) + inner ℝ l ν + θ) := by
  rw [s1.fub (int_cos (ge2_dec ha he m μ ν).int (by fun_prop))]
  --> ⊢ ∫ (y : Space) (x : Space), ge a ((s1.e.symm (x, y)).1 - (m • (s1.e.symm (x, y)).2 + μ)) * ge e ((s1.e.symm (x, y)).2 - ν) * cos (inner ℝ k (s1.e.symm (x, y)).1 + inner ℝ l (s1.e.symm (x, y)).2 + θ) = …
  have h : ∀ y, inner ℝ k (m • y + μ) + (inner ℝ l y + θ) = inner ℝ (l + m • k) y + (inner ℝ k μ + θ) := fun y => by
    --> y : Space  ⊢ inner ℝ k (m • y + μ) + (inner ℝ l y + θ) = inner ℝ (l + m • k) y + (inner ℝ k μ + θ)
    simp [inn]; /-> ⊢ k.ofLp 0 * (m * y.ofLp 0 + μ.ofLp 0) + k.ofLp 1 * (m * y.ofLp 1 + μ.ofLp 1) + k.ofLp 2 * (m * y.ofLp 2 + μ.ofLp 2) + (l.ofLp 0 * y.ofLp 0 + l.ofLp 1 * y.ofLp 1 + l.ofLp 2 * y.ofLp 2 + θ) = (l.ofLp 0 + m * k.ofLp 0) * y.ofLp 0 + (l.ofLp 1 + m * k.ofLp 1) * y.ofLp 1 + (l.ofLp 2 + m * k.ofLp 2) * y.ofLp 2 + (k.ofLp 0 * μ.ofLp 0 + k.ofLp 1 * μ.ofLp 1 + k.ofLp 2 * μ.ofLp 2 + θ) -/ ring
  simp only [Split.id_symm, mul_right_comm (ge a _) (ge e _), integral_mul_const, add_assoc, ge_cos ha, h]
  --> ⊢ ∫ (y : Space), nn a * ge (1 / (4 * a)) k * cos (inner ℝ (l + m • k) y + (inner ℝ k μ + θ)) * ge e (y - ν) = … * cos (inner ℝ (l + m • k) ν + (inner ℝ k μ + θ))
  simp only [mul_assoc, integral_const_mul, mul_comm (cos _), ge_cos he]; /-> ⊢ nn a * (ge (1 / (4 * a)) k * (nn e * (ge (1 / (4 * e)) (l + m • k) * …))) = nn a * (nn e * (ge (1 / (4 * a)) k * (ge (1 / (4 * e)) (l + m • k) * cos (inner ℝ (l + m • k) ν + (inner ℝ k μ + θ))))) -/ ring

def pg2 : Pg X2 where
  b k x := inner ℝ k.1 x.1 + inner ℝ k.2 x.2
  κ := 8 * π ^ 3 * (8 * π ^ 3)
  hκ := by positivity
  cont := by fun_prop
  lin k x v t := by simp [inner_add_right, inner_smul_right]; /-> ⊢ inner ℝ k.1 x.1 + t * inner ℝ k.1 v.1 + (inner ℝ k.2 x.2 + t * inner ℝ k.2 v.2) = inner ℝ k.1 x.1 + inner ℝ k.2 x.2 + t * (inner ℝ k.1 v.1 + inner ℝ k.2 v.2) -/ ring
  nn k := add_nonneg real_inner_self_nonneg real_inner_self_nonneg
  gs ε hε := by
    --> ⊢ Integrable (fun k => rexp (-ε * (inner ℝ k.1 k.1 + inner ℝ k.2 k.2))) volume ∧ ∃ g, HI g (8 * π ^ 3 * (8 * π ^ 3)) ∧ (∀ (x : X2), 0 ≤ g x) ∧ ∀ (x : X2), ∫ (k : X2), rexp (-ε * (inner ℝ k.1 k.1 + inner ℝ k.2 k.2)) * cos (inner ℝ k.1 x.1 + inner ℝ k.2 x.2) = g x
    simp only [real_inner_self_eq_norm_sq, mul_add, exp_add]
    --> ⊢ Integrable (fun k => rexp (-ε * ‖k.1‖ ^ 2) * rexp (-ε * ‖k.2‖ ^ 2)) volume ∧ ∃ g, HI g (8 * π ^ 3 * (8 * π ^ 3)) ∧ (∀ (x : X2), 0 ≤ g x) ∧ ∀ (x : X2), ∫ (k : X2), rexp (-ε * ‖k.1‖ ^ 2) * rexp (-ε * ‖k.2‖ ^ 2) * … = g x
    refine ⟨((ge_dec hε).ten (ge_dec hε)).int, _, ⟨(ge_hi hε).1.mul_prod (ge_hi hε).1, ?_⟩, fun x => ?_, fun x => ?_⟩
    --> ⊢ ∫ (x : X2), nn ε * ge (1 / (4 * ε)) x.1 * (nn ε * ge (1 / (4 * ε)) x.2) = 8 * π ^ 3 * (8 * π ^ 3)
    · exact (integral_prod_mul (fun x => nn ε * ge (1 / (4 * ε)) x) (fun x => nn ε * ge (1 / (4 * ε)) x)).trans (by rw [(ge_hi hε).2])
    --> x : X2  ⊢ 0 ≤ nn ε * ge (1 / (4 * ε)) x.1 * (nn ε * ge (1 / (4 * ε)) x.2)
    · have := nn_pos hε; unfold ge; /-> this : 0 < nn ε  ⊢ 0 ≤ nn ε * rexp (-(1 / (4 * ε)) * ‖x.1‖ ^ 2) * (nn ε * rexp (-(1 / (4 * ε)) * ‖x.2‖ ^ 2)) -/ positivity
    --> x : X2  ⊢ … = nn ε * ge (1 / (4 * ε)) x.1 * (nn ε * ge (1 / (4 * ε)) x.2)
    · have := ge2_cos hε hε 0 0 0 x.1 x.2 0
      --> this : ∫ (p : X2), ge ε (p.1 - (0 • p.2 + 0)) * ge ε (p.2 - 0) * cos (inner ℝ x.1 p.1 + inner ℝ x.2 p.2 + 0) = nn ε * nn ε * (ge (1 / (4 * ε)) x.1 * ge (1 / (4 * ε)) (x.2 + 0 • x.1)) * cos (inner ℝ x.1 (0 • 0 + 0) + inner ℝ x.2 0 + 0)
      simp only [zero_smul, add_zero, sub_zero, inner_zero_right, cos_zero, real_inner_comm _ x.1, real_inner_comm _ x.2] at this
      --> this : ∫ (p : X2), ge ε p.1 * ge ε p.2 * cos (inner ℝ p.1 x.1 + inner ℝ p.2 x.2) = nn ε * nn ε * (ge (1 / (4 * ε)) x.1 * ge (1 / (4 * ε)) x.2) * cos (inner ℝ 0 x.1 + inner ℝ 0 x.2)
      exact this.trans (by simp only [inner_zero_left, add_zero, cos_zero]; /-> ⊢ nn ε * nn ε * (ge (1 / (4 * ε)) x.1 * ge (1 / (4 * ε)) x.2) * 1 = … -/ ring)

lemma D1_ps : PS (D1 w12) := by
  refine ⟨D1_symm, fun f => ?_⟩
  --> f : V Space  ⊢ 0 ≤ ((D1 w12) f) f
  have i := (hiI w12 (tp f f)).1
  --> i : Integrable (fun x => w12 x * ((tp f) f) x) volume
  simp only [D1_apply, w12_apply, tp_apply] at i ⊢
  --> i : Integrable (fun x => ‖x.1 - x.2‖⁻¹ * (f x.1 * f x.2)) volume
  --> ⊢ 0 ≤ ∫ (p : X2), ‖p.1 - p.2‖⁻¹ * (f p.1 * f p.2)
  rw [coul_rep (by fun_prop) ((vdec f).ten (vdec f)).1 (w12_rec.2.mono fun p h => (norm_nonneg _).lt_of_ne fun e => by simp [← e] at h) i]
  --> ⊢ 0 ≤ 2 / √π * ∫ (t : ℝ) in Set.Ioi 0, ∫ (x : Space × Space), rexp (-‖x.1 - x.2‖ ^ 2 * t ^ 2) * (f x.1 * f x.2)
  refine mul_nonneg (by positivity) (setIntegral_nonneg measurableSet_Ioi fun t (ht : 0 < t) => ?_)
  --> t : ℝ;  ht : 0 < t  ⊢ 0 ≤ ∫ (x : Space × Space), rexp (-‖x.1 - x.2‖ ^ 2 * t ^ 2) * (f x.1 * f x.2)
  have ha : 0 < 1 / (4 * t ^ 2) := by positivity
  have := (pg1.swap (ge_dec ha).int ((vdec f).ten (vdec f)).int (d := fun p => p.1 - p.2) (by fun_prop)).2
  --> this : ∫ (x : Space), (fun k => ge (1 / (4 * t ^ 2)) k * ∫ (x : Space × Space), f x.1 * f x.2 * cos (pg1.b k (x.1 - x.2))) x = ∫ (x : Space × Space), f x.1 * f x.2 * ∫ (k : Space), ge (1 / (4 * t ^ 2)) k * cos (pg1.b k (x.1 - x.2))
  refine le_of_mul_le_mul_left ?_ (nn_pos ha)
  --> ⊢ nn (1 / (4 * t ^ 2)) * 0 ≤ nn (1 / (4 * t ^ 2)) * …
  rw [mul_zero, ← integral_const_mul]
  --> ⊢ 0 ≤ ∫ (a : Space × Space), nn (1 / (4 * t ^ 2)) * (rexp (-‖a.1 - a.2‖ ^ 2 * t ^ 2) * (f a.1 * f a.2))
  refine ((integral_nonneg fun k => mul_nonneg (exp_pos _).le ?_).trans_eq this).trans_eq ?_
  --> k : Space  ⊢ 0 ≤ ∫ (x : Space × Space), f x.1 * f x.2 * cos (pg1.b k (x.1 - x.2))
  · refine (pg1.Sp_nn (io f) k).trans_eq (Eq.symm ?_)
    --> ⊢ ∫ (x : Space × Space), f x.1 * f x.2 * cos (pg1.b k (x.1 - x.2)) = pg1.Sp (io f) (io f) k
    refine (integral_prod_symm _ (int_cos ((vdec f).ten (vdec f)).int (by fun_prop))).trans ?_
    --> ⊢ ∫ (y : Space) (x : Space), f (x, y).1 * f (x, y).2 * cos (pg1.b k ((x, y).1 - (x, y).2)) = pg1.Sp (io f) (io f) k
    refine ((((pg1.hiF k 0 (io f)).mul (pg1.FT k 0 (io f))).add ((pg1.hiF k (π / 2) (io f)).mul (pg1.FT k (π / 2) (io f)))).congr (fun y => ?_) rfl).2
    --> y : Space
    --> ⊢ (pg1.FT k 0) (io f) * ((io f) y * cos (pg1.b k y + 0)) + (pg1.FT k (π / 2)) (io f) * ((io f) y * cos (pg1.b k y + π / 2)) = ∫ (x : Space), …
    have := pg1.shift k y (io f)
    --> this : ∫ (x : Space), (io f) x * cos (pg1.b k (x - y)) = (pg1.FT k 0) (io f) * cos (pg1.b k y + 0) + (pg1.FT k (π / 2)) (io f) * cos (pg1.b k y + π / 2)
    simp only [io_apply] at this
    --> this : ∫ (x : Space), f x * cos (pg1.b k (x - y)) = …
    simp only [mul_right_comm _ (f y), integral_mul_const, this, io_apply]; /-> ⊢ (pg1.FT k 0) (io f) * (f y * cos (pg1.b k y + 0)) + (pg1.FT k (π / 2)) (io f) * (f y * cos (pg1.b k y + π / 2)) = ((pg1.FT k 0) (io f) * cos (pg1.b k y + 0) + (pg1.FT k (π / 2)) (io f) * cos (pg1.b k y + π / 2)) * f y -/ ring
  --> ⊢ ∫ (x : Space × Space), f x.1 * f x.2 * ∫ (k : Space), ge (1 / (4 * t ^ 2)) k * cos (pg1.b k (x.1 - x.2)) = …
  · congr 1; ext p; simp only [pg1, ge_cos0 ha]
    --> p : Space × Space
    --> ⊢ f p.1 * f p.2 * (nn (1 / (4 * t ^ 2)) * ge (1 / (4 * (1 / (4 * t ^ 2)))) (p.1 - p.2)) = nn (1 / (4 * t ^ 2)) * (rexp (-‖p.1 - p.2‖ ^ 2 * t ^ 2) * (f p.1 * f p.2))
    rw [show 1 / (4 * (1 / (4 * t ^ 2))) = t ^ 2 by field_simp, ge]; /-> ⊢ f p.1 * f p.2 * (nn (1 / (4 * t ^ 2)) * rexp (-t ^ 2 * ‖p.1 - p.2‖ ^ 2)) = … -/ ring_nf

lemma D2_ps : PS D2 := ⟨fun f g => by rw [← (D2_hi f g).2, ← (D2_hi g f).2]; /-> ⊢ ∫ (x : Space), (fun y => ((D1 w12) ((s1.sl y) f)) ((s1.sl y) g)) x = ∫ (x : Space), (fun y => ((D1 w12) ((s1.sl y) g)) ((s1.sl y) f)) x -/ simp only [D1_symm (s1.sl _ f)],
  fun f => (integral_nonneg fun y => D1_ps.nn _).trans_eq (D2_hi f f).2⟩
end Four

section Gauss
lemma hld_add {E : Type} [NormedAddCommGroup E] [NormedSpace ℝ E] {f g : E → ℝ} {a b : ℝ} {x v : E} (h : HasLineDerivAt ℝ f a x v) (k : HasLineDerivAt ℝ g b x v) :
    HasLineDerivAt ℝ (fun x => f x + g x) (a + b) x v := HasDerivAt.fun_add h k
lemma hld_const {E : Type} [NormedAddCommGroup E] [NormedSpace ℝ E] (c : ℝ) (x v : E) : HasLineDerivAt ℝ (fun _ => c) 0 x v := hasDerivAt_const (0 : ℝ) c
lemma hld_exp {E : Type} [NormedAddCommGroup E] [NormedSpace ℝ E] {f : E → ℝ} {x v : E} (a b : ℝ)
    (h : ∀ t : ℝ, f (x + t • v) = f x * exp (a * t + b * t ^ 2)) : HasLineDerivAt ℝ f (a * f x) x v := by
  simp only [HasLineDerivAt, h]
  --> ⊢ HasDerivAt (fun t => f x * rexp (a * t + b * t ^ 2)) (a * f x) 0
  refine HasDerivAt.congr_deriv ((((hasDerivAt_id (0 : ℝ)).const_mul a).fun_add ((hasDerivAt_pow 2 (0 : ℝ)).const_mul b)).exp.const_mul (f x)) ?_
  --> ⊢ f x * (rexp (a * id 0 + b * 0 ^ 2) * (a * 1 + b * (↑2 * 0 ^ (2 - 1)))) = a * f x
  simp [mul_comm]
lemma pol_lin {E : Type} [NormedAddCommGroup E] [NormedSpace ℝ E] [MeasureSpace E] [HS E] (L : E →L[ℝ] ℝ) : Pol L :=
  .of_le L.continuous.measurable 0 ‖L‖ fun x => by simpa using L.le_opNorm x
lemma pol_co (k : Fin 3) : Pol fun x : Space => x k := pol_lin (EuclideanSpace.proj k)

lemma ge_m2 {a : ℝ} (ha : 0 < a) (μ u v : Space) (α β γ : ℝ) :
    ∫ x, (γ + inner ℝ (α • x + u) (β • x + v)) * ge a (x - μ) = nn a * (γ + 3 * α * β / (2 * a) + inner ℝ (α • μ + u) (β • μ + v)) := by
  have st : ∀ (k : Fin 3) (p q : ℝ), HI (fun x : Space => (p + (p * x k + q) * (-2 * a * x k + 2 * a * μ k)) * ge a (x - μ)) 0 := fun k p q => by
    --> k : Fin 3;  p q : ℝ
    --> ⊢ HI (fun x => (p + (p * x.ofLp k + q) * (-2 * a * x.ofLp k + 2 * a * μ.ofLp k)) * ge a (x - μ)) 0
    have l : ∀ p q : ℝ, Pol fun x : Space => p * x k + q := fun p q => ((Pol.const p).mul (pol_co k)).add (.const q)
    have i := (((Pol.const p).add ((l p q).mul (l (-2 * a) (2 * a * μ k)))).dec (ge_dec' ha μ)).int
    --> i : Integrable (fun x => (p + (p * x.ofLp k + q) * (-2 * a * x.ofLp k + 2 * a * μ.ofLp k)) * ge a (x - μ)) volume
    refine ⟨i, ibp0 (v := ek k) ((l p q).dec (ge_dec' ha μ)).int i fun x => ?_⟩
    --> x : Space
    --> ⊢ HasLineDerivAt ℝ (fun x => (p * x.ofLp k + q) * ge a (x - μ)) (… * ge a (x - μ)) x (ek k)
    refine HasDerivAt.congr_deriv (hld_mul (hld_add (hld_mul (hld_const p x _) (hld_co k x (ek k))) (hld_const q x _))
      (hld_exp (f := fun x => ge a (x - μ)) (-2 * a * x k + 2 * a * μ k) (-a) fun t => ?_)) (by simp; /-> ⊢ p * ge a (x - μ) + (p * x.ofLp k + q) * ((-(2 * a * x.ofLp k) + 2 * a * μ.ofLp k) * ge a (x - μ)) = (p + (p * x.ofLp k + q) * (-(2 * a * x.ofLp k) + 2 * a * μ.ofLp k)) * ge a (x - μ) -/ ring)
    --> t : ℝ
    --> ⊢ ge a (x + t • ek k - μ) = ge a (x - μ) * rexp ((-2 * a * x.ofLp k + 2 * a * μ.ofLp k) * t + -a * t ^ 2)
    simp only [ge, ← exp_add, nsq]; congr 1; /-> ⊢ -a * ((x + t • ek k - μ).ofLp 0 ^ 2 + (x + t • ek k - μ).ofLp 1 ^ 2 + (x + t • ek k - μ).ofLp 2 ^ 2) = -a * ((x - μ).ofLp 0 ^ 2 + (x - μ).ofLp 1 ^ 2 + (x - μ).ofLp 2 ^ 2) + … -/ fin_cases k <;> simp <;> ring
  refine (((HI.sum .univ fun k => st k (-(α * β) / (2 * a)) (-(α * β * μ k + α * v k + β * u k) / (2 * a))).add
    (HI.mul ⟨(ge_dec' ha μ).int, ge_int ha μ⟩ (γ + 3 * α * β / (2 * a) + inner ℝ (α • μ + u) (β • μ + v)))).congr (fun x => ?_) (by simp; ring)).2
  --> x : Space
  --> ⊢ ∑ i, (-(α * β) / (2 * a) + (-(α * β) / (2 * a) * x.ofLp i + -(α * β * μ.ofLp i + α * v.ofLp i + β * u.ofLp i) / (2 * a)) * (-2 * a * x.ofLp i + 2 * a * μ.ofLp i)) * ge a (x - μ) + … * ge a (x - μ) = (γ + inner ℝ (α • x + u) (β • x + v)) * ge a (x - μ)
  simp only [Fin.sum_univ_three, inn, PiLp.add_apply, PiLp.smul_apply, smul_eq_mul]; field_simp; ring

lemma ge_mul {a e : ℝ} (h : a + e ≠ 0) (x μ ν : Space) :
    ge a (x - μ) * ge e (x - ν) = ge (a * e / (a + e)) (μ - ν) * ge (a + e) (x - (a + e)⁻¹ • (a • μ + e • ν)) := by
  simp only [ge, ← exp_add, nsq]; congr 1; simp; field_simp; ring

lemma subst_t {a : ℝ} (ha : 0 < a) {h : ℝ → ℝ} (hc : Continuous h) (h0 : ∀ t, t ^ 2 ≤ 1 → 0 ≤ h t) :
    ∫ τ in Set.Ioi (0 : ℝ), h (τ / √(τ ^ 2 + a)) * nn (τ ^ 2 + a) = nn a * √a * ∫ t in (0 : ℝ)..1, h t := by
  have d : ∀ τ : ℝ, HasDerivAt (fun τ => nn a * √a * ∫ t in (0 : ℝ)..τ / √(τ ^ 2 + a), h t) (h (τ / √(τ ^ 2 + a)) * nn (τ ^ 2 + a)) τ := fun τ => by
    --> τ : ℝ
    --> ⊢ HasDerivAt (fun τ => nn a * √a * ∫ (t : ℝ) in 0..τ / √(τ ^ 2 + a), h t) (h (τ / √(τ ^ 2 + a)) * nn (τ ^ 2 + a)) τ
    have p : 0 < τ ^ 2 + a := by positivity
    refine (((hc.integral_hasStrictDerivAt 0 _).hasDerivAt.comp τ
      ((hasDerivAt_id' τ).fun_div (((hasDerivAt_pow 2 τ).add_const a).sqrt p.ne') (by positivity))).const_mul (nn a * √a)).congr_deriv ?_
    --> ⊢ nn a * √a * (h (τ / √(τ ^ 2 + a)) * ((1 * √(τ ^ 2 + a) - τ * (↑2 * τ ^ (2 - 1) / (2 * √(τ ^ 2 + a)))) / √(τ ^ 2 + a) ^ 2)) = h (τ / √(τ ^ 2 + a)) * nn (τ ^ 2 + a)
    simp only [nn, Real.sqrt_div pi_pos.le]; generalize h _ = z; norm_num; field_simp; rw [Real.sq_sqrt p.le]; /-> z : ℝ  ⊢ z * (τ ^ 2 + a) * (τ ^ 2 + a - τ ^ 2) = a * z * (τ ^ 2 + a) -/ ring
  rw [integral_Ioi_of_hasDerivAt_of_nonneg' (fun τ _ => d τ) (l := nn a * √a * ∫ t in (0 : ℝ)..1, h t)]
  --> ⊢ (nn a * √a * ∫ (t : ℝ) in 0..1, h t) - nn a * √a * ∫ (t : ℝ) in 0..0 / √(0 ^ 2 + a), h t = nn a * √a * ∫ (t : ℝ) in 0..1, h t
  · simp
  --> ⊢ ∀ x ∈ Set.Ioi 0, 0 ≤ h (x / √(x ^ 2 + a)) * nn (x ^ 2 + a)
  · intro τ _; have p : 0 < τ ^ 2 + a := by positivity
    --> τ : ℝ;  a✝ : τ ∈ Set.Ioi 0  ⊢ 0 ≤ h (τ / √(τ ^ 2 + a)) * nn (τ ^ 2 + a)
    exact mul_nonneg (h0 _ (by rw [div_pow, Real.sq_sqrt p.le, div_le_one p]; linarith)) (nn_pos p).le
  --> ⊢ Filter.Tendsto (fun τ => nn a * √a * ∫ (t : ℝ) in 0..τ / √(τ ^ 2 + a), h t) Filter.atTop (nhds (nn a * √a * ∫ (t : ℝ) in 0..1, h t))
  · refine ((hc.integral_hasStrictDerivAt 0 1).hasDerivAt.continuousAt.tendsto.comp ?_).const_mul _
    --> ⊢ Filter.Tendsto (fun τ => τ / √(τ ^ 2 + a)) Filter.atTop (nhds 1)
    have := ((((tendsto_inv_atTop_zero (𝕜 := ℝ)).pow 2).const_mul a).const_add 1).sqrt.inv₀ (by simp)
    --> this : Filter.Tendsto (fun x => (√(1 + a * x⁻¹ ^ 2))⁻¹) Filter.atTop (nhds (√(1 + a * 0 ^ 2))⁻¹)
    refine Filter.Tendsto.congr' ?_ (by simpa using this)
    --> ⊢ (fun x => (√(1 + a * (x ^ 2)⁻¹))⁻¹) =ᶠ[Filter.atTop] fun τ => τ / √(τ ^ 2 + a)
    filter_upwards [Filter.eventually_gt_atTop 0] with τ hτ
    --> τ : ℝ;  hτ : 0 < τ  ⊢ (√(1 + a * (τ ^ 2)⁻¹))⁻¹ = τ / √(τ ^ 2 + a)
    rw [show 1 + a * (τ ^ 2)⁻¹ = (τ ^ 2 + a) / τ ^ 2 by field_simp, Real.sqrt_div (by positivity), Real.sqrt_sq hτ.le, inv_div]

def fc (dd s : ℝ) : ℝ := let x := dd / s; if x < 0.0001 then 2 / √(π * s) * Numerics.boys 0 x else Numerics.erf √x / √dd
def fr (dd s : ℝ) : ℝ := (dd + s / 2) * fc dd s + √(s / π) * exp (-(dd / s))
lemma fc_eq (dd : ℝ) {s : ℝ} (hs : 0 < s) : fc dd s = 2 / √(π * s) * ∫ t in (0 : ℝ)..1, exp (-(dd / s) * t ^ 2) := by
  simp only [fc]; split_ifs with h
  --> h : dd / s < 1e-4
  --> ⊢ 2 / √(π * s) * Numerics.boys 0 (dd / s) = 2 / √(π * s) * ∫ (t : ℝ) in 0..1, rexp (-(dd / s) * t ^ 2)
  · simp [Numerics.boys]
  --> h : ¬dd / s < 1e-4
  --> ⊢ Numerics.erf √(dd / s) / √dd = 2 / √(π * s) * ∫ (t : ℝ) in 0..1, rexp (-(dd / s) * t ^ 2)
  · have hx : 0 < dd / s := by linarith
    have hd : 0 < dd := (div_pos_iff_of_pos_right hs).1 hx
    have := intervalIntegral.mul_integral_comp_mul_left (a := 0) (b := 1) (c := √(dd / s)) (f := fun t => exp (-t ^ 2))
    --> this : √(dd / s) * ∫ (x : ℝ) in 0..1, rexp (-(√(dd / s) * x) ^ 2) = ∫ (x : ℝ) in √(dd / s) * 0..√(dd / s) * 1, rexp (-x ^ 2)
    simp only [mul_pow, Real.sq_sqrt hx.le, mul_zero, mul_one, ← neg_mul] at this
    --> this : √(dd / s) * ∫ (x : ℝ) in 0..1, rexp (-(dd / s) * x ^ 2) = ∫ (x : ℝ) in 0..√(dd / s), rexp (-x ^ 2)
    rw [Numerics.erf, ← this, Real.sqrt_div hd.le, Real.sqrt_mul pi_pos.le]
    --> ⊢ 2 / √π * (√dd / √s * ∫ (x : ℝ) in 0..1, rexp (-(dd / s) * x ^ 2)) / √dd = 2 / (√π * √s) * …
    generalize (∫ t in (0 : ℝ)..1, exp (-(dd / s) * t ^ 2)) = z; /-> z : ℝ  ⊢ 2 / √π * (√dd / √s * z) / √dd = 2 / (√π * √s) * z -/ field_simp

def Rad (w : Wt Space) (f : ℝ → ℝ → ℝ) : Prop := ∀ a > 0, ∀ μ, ∫ x, w x * ge a (x - μ) = nn a * f (‖μ‖ ^ 2) (1 / a)

lemma rad_aux {a : ℝ} (ha : 0 < a) (μ : Space) {γ β : ℝ} (hγ : 0 ≤ γ) (hβ : 0 ≤ β) :
    ∫ x : Space, ‖x‖⁻¹ * ((γ + β * ‖x‖ ^ 2) * ge a (x - μ)) = nn a * (2 / √(π * (1 / a)) *
      ∫ t in (0 : ℝ)..1, (γ + β * (3 / (2 * a) * (1 - t ^ 2) + ‖μ‖ ^ 2 * (1 - t ^ 2) ^ 2)) * exp (-(‖μ‖ ^ 2 / (1 / a)) * t ^ 2)) := by
  have d := ((Pol.const γ).add ((Pol.const β).mul ((Pol.of_le (w := fun x : Space => ‖x‖) (by fun_prop) 0 1 (by simp)).pow 2))).dec (ge_dec' ha μ)
  --> d : Dec fun x => (γ + β * ‖x‖ ^ 2) * ge a (x - μ)
  rw [coul_rep (by fun_prop) d.1 ((volume.ae_ne (0 : Space)).mono fun x => norm_pos_iff.2) (adm_inv.2 _ d)]
  --> ⊢ 2 / √π * ∫ (t : ℝ) in Set.Ioi 0, ∫ (x : Space), rexp (-‖x‖ ^ 2 * t ^ 2) * ((γ + β * ‖x‖ ^ 2) * ge a (x - μ)) = …
  have := subst_t ha (h := fun t => (γ + β * (3 / (2 * a) * (1 - t ^ 2) + ‖μ‖ ^ 2 * (1 - t ^ 2) ^ 2)) * exp (-(‖μ‖ ^ 2 / (1 / a)) * t ^ 2))
    (by fun_prop) fun t ht => by have := sub_nonneg.2 ht; /-> t : ℝ;  ht : t ^ 2 ≤ 1;  this : 0 ≤ 1 - t ^ 2  ⊢ 0 ≤ (γ + β * (3 / (2 * a) * (1 - t ^ 2) + ‖μ‖ ^ 2 * (1 - t ^ 2) ^ 2)) * rexp (-(‖μ‖ ^ 2 / (1 / a)) * t ^ 2) -/ positivity
  --> this : ∫ (τ : ℝ) in Set.Ioi 0, (γ + β * (3 / (2 * a) * (1 - (τ / √(τ ^ 2 + a)) ^ 2) + ‖μ‖ ^ 2 * (1 - (τ / √(τ ^ 2 + a)) ^ 2) ^ 2)) * rexp (-(‖μ‖ ^ 2 / (1 / a)) * (τ / √(τ ^ 2 + a)) ^ 2) * nn (τ ^ 2 + a) = nn a * √a * ∫ (t : ℝ) in 0..1, (γ + β * (3 / (2 * a) * (1 - t ^ 2) + ‖μ‖ ^ 2 * (1 - t ^ 2) ^ 2)) * rexp (-(‖μ‖ ^ 2 / (1 / a)) * t ^ 2)
  refine (congrArg (2 / √π * ·) (Eq.trans ?_ this)).trans ?_
  swap
  --> ⊢ 2 / √π * (nn a * √a * …) = nn a * (2 / √(π * (1 / a)) * ∫ (t : ℝ) in 0..1, (γ + β * (3 / (2 * a) * (1 - t ^ 2) + ‖μ‖ ^ 2 * (1 - t ^ 2) ^ 2)) * rexp (-(‖μ‖ ^ 2 / (1 / a)) * t ^ 2))
  · generalize (intervalIntegral _ _ _ _ : ℝ) = z; simp [Real.sqrt_mul pi_pos.le]; /-> z : ℝ  ⊢ 2 / √π * (nn a * √a * z) = nn a * (2 / (√π * (√a)⁻¹) * z) -/ field_simp
  --> ⊢ … = ∫ (τ : ℝ) in Set.Ioi 0, (γ + β * (3 / (2 * a) * (1 - (τ / √(τ ^ 2 + a)) ^ 2) + ‖μ‖ ^ 2 * (1 - (τ / √(τ ^ 2 + a)) ^ 2) ^ 2)) * rexp (-(‖μ‖ ^ 2 / (1 / a)) * (τ / √(τ ^ 2 + a)) ^ 2) * nn (τ ^ 2 + a)
  congr 1; ext τ
  --> τ : ℝ  ⊢ ∫ (x : Space), rexp (-‖x‖ ^ 2 * τ ^ 2) * ((γ + β * ‖x‖ ^ 2) * ge a (x - μ)) = …
  have p : 0 < τ ^ 2 + a := by positivity
  have e : ∀ x : Space, exp (-‖x‖ ^ 2 * τ ^ 2) * ((γ + β * ‖x‖ ^ 2) * ge a (x - μ)) =
      ge (τ ^ 2 * a / (τ ^ 2 + a)) (0 - μ) * ((γ + inner ℝ ((1 : ℝ) • x + 0) (β • x + 0)) * ge (τ ^ 2 + a) (x - (τ ^ 2 + a)⁻¹ • (τ ^ 2 • 0 + a • μ))) := fun x => by
    --> x : Space
    --> ⊢ … = ge (τ ^ 2 * a / (τ ^ 2 + a)) (0 - μ) * ((γ + inner ℝ (1 • x + 0) (β • x + 0)) * ge (τ ^ 2 + a) (x - (τ ^ 2 + a)⁻¹ • (τ ^ 2 • 0 + a • μ)))
    rw [mul_left_comm, mul_left_comm (ge _ _), ← ge_mul p.ne']; /-> ⊢ (γ + β * ‖x‖ ^ 2) * (rexp (-‖x‖ ^ 2 * τ ^ 2) * ge a (x - μ)) = … * (ge (τ ^ 2) (x - 0) * ge a (x - μ)) -/ simp [ge, inner_smul_right, mul_comm]
  simp only [e, integral_const_mul, ge_m2 p, div_pow, Real.sq_sqrt p.le]
  --> ⊢ ge (τ ^ 2 * a / (τ ^ 2 + a)) (0 - μ) * (nn (τ ^ 2 + a) * (γ + 3 * 1 * β / (2 * (τ ^ 2 + a)) + inner ℝ (1 • (τ ^ 2 + a)⁻¹ • (τ ^ 2 • 0 + a • μ) + 0) (β • (τ ^ 2 + a)⁻¹ • (τ ^ 2 • 0 + a • μ) + 0))) = (γ + β * (3 / (2 * a) * (1 - τ ^ 2 / (τ ^ 2 + a)) + ‖μ‖ ^ 2 * (1 - τ ^ 2 / (τ ^ 2 + a)) ^ 2)) * rexp (-(‖μ‖ ^ 2 / (1 / a)) * (τ ^ 2 / (τ ^ 2 + a))) * nn (τ ^ 2 + a)
  rw [show ge (τ ^ 2 * a / (τ ^ 2 + a)) (0 - μ) = exp (-(‖μ‖ ^ 2 / (1 / a)) * (τ ^ 2 / (τ ^ 2 + a))) by simp [ge]; /-> ⊢ τ ^ 2 * a / (τ ^ 2 + a) * ‖μ‖ ^ 2 = ‖μ‖ ^ 2 * a * (τ ^ 2 / (τ ^ 2 + a)) -/ ring]
  --> ⊢ … * (nn (τ ^ 2 + a) * (γ + 3 * 1 * β / (2 * (τ ^ 2 + a)) + inner ℝ (1 • (τ ^ 2 + a)⁻¹ • (τ ^ 2 • 0 + a • μ) + 0) (β • (τ ^ 2 + a)⁻¹ • (τ ^ 2 • 0 + a • μ) + 0))) = (γ + β * (3 / (2 * a) * (1 - τ ^ 2 / (τ ^ 2 + a)) + ‖μ‖ ^ 2 * (1 - τ ^ 2 / (τ ^ 2 + a)) ^ 2)) * rexp (-(‖μ‖ ^ 2 / (1 / a)) * (τ ^ 2 / (τ ^ 2 + a))) * nn (τ ^ 2 + a)
  generalize exp _ = z
  --> z : ℝ  ⊢ z * … = … * z * nn (τ ^ 2 + a)
  simp only [smul_zero, zero_add, add_zero, one_smul, inner_smul_right, inner_smul_left, real_inner_self_eq_norm_sq, conj_trivial]; field_simp; /-> ⊢ z * a * nn (τ ^ 2 + a) * ((τ ^ 2 + a) * ((τ ^ 2 + a) * γ * 2 + 3 * β) + a ^ 2 * β * 2 * ‖μ‖ ^ 2) = z * nn (τ ^ 2 + a) * (a * (τ ^ 2 + a) ^ 2 * γ * 2 + β * (τ ^ 2 + a - τ ^ 2) * ((τ ^ 2 + a) * 3 + a * 2 * ‖μ‖ ^ 2 * (τ ^ 2 + a - τ ^ 2))) -/ ring

lemma rad_c : Rad (cw 0) fc := fun a ha μ => by
  --> ⊢ ∫ (x : Space), (cw 0) x * ge a (x - μ) = nn a * fc (‖μ‖ ^ 2) (1 / a)
  rw [fc_eq _ (by positivity)]; /-> ⊢ … = nn a * (2 / √(π * (1 / a)) * ∫ (t : ℝ) in 0..1, rexp (-(‖μ‖ ^ 2 / (1 / a)) * t ^ 2)) -/ simpa using rad_aux ha μ zero_le_one le_rfl

lemma rad_r : Rad (rwt 0) fr := fun a ha μ => by
  --> ⊢ ∫ (x : Space), (rwt 0) x * ge a (x - μ) = nn a * fr (‖μ‖ ^ 2) (1 / a)
  refine Eq.trans ?_ ((rad_aux ha μ le_rfl zero_le_one).trans ?_)
  --> ⊢ ∫ (x : Space), (rwt 0) x * ge a (x - μ) = ∫ (x : Space), ‖x‖⁻¹ * ((0 + 1 * ‖x‖ ^ 2) * ge a (x - μ))
  · congr 1; ext x; by_cases h : ‖x‖ = 0 <;> simp [h]; /-> x : Space;  h : ¬‖x‖ = 0  ⊢ ‖x‖ * ge a (x - μ) = ‖x‖⁻¹ * (‖x‖ ^ 2 * ge a (x - μ)) -/ field_simp
  --> ⊢ nn a * (2 / √(π * (1 / a)) * ∫ (t : ℝ) in 0..1, (0 + 1 * (3 / (2 * a) * (1 - t ^ 2) + ‖μ‖ ^ 2 * (1 - t ^ 2) ^ 2)) * rexp (-(‖μ‖ ^ 2 / (1 / a)) * t ^ 2)) = nn a * fr (‖μ‖ ^ 2) (1 / a)
  have hs : 0 < 1 / a := by positivity
  rw [fr, fc_eq _ hs, show 3 / (2 * a) = 3 / 2 * (1 / a) by ring]
  --> ⊢ nn a * (2 / √(π * (1 / a)) * ∫ (t : ℝ) in 0..1, (0 + 1 * (3 / 2 * (1 / a) * (1 - t ^ 2) + ‖μ‖ ^ 2 * (1 - t ^ 2) ^ 2)) * rexp (-(‖μ‖ ^ 2 / (1 / a)) * t ^ 2)) = nn a * ((‖μ‖ ^ 2 + 1 / a / 2) * (2 / √(π * (1 / a)) * ∫ (t : ℝ) in 0..1, rexp (-(‖μ‖ ^ 2 / (1 / a)) * t ^ 2)) + √(1 / a / π) * rexp (-(‖μ‖ ^ 2 / (1 / a))))
  generalize 1 / a = s at *; generalize ‖μ‖ ^ 2 = d; congr 1
  --> s : ℝ;  hs : 0 < s;  d : ℝ
  --> ⊢ 2 / √(π * s) * ∫ (t : ℝ) in 0..1, (0 + 1 * (3 / 2 * s * (1 - t ^ 2) + d * (1 - t ^ 2) ^ 2)) * rexp (-(d / s) * t ^ 2) = (d + s / 2) * (2 / √(π * s) * ∫ (t : ℝ) in 0..1, rexp (-(d / s) * t ^ 2)) + √(s / π) * rexp (-(d / s))
  have k := intervalIntegral.integral_eq_sub_of_hasDerivAt (a := 0) (b := 1) (f := fun t => s * (t - t ^ 3 / 2) * exp (-(d / s) * t ^ 2))
    (f' := fun t => (0 + 1 * (3 / 2 * s * (1 - t ^ 2) + d * (1 - t ^ 2) ^ 2)) * exp (-(d / s) * t ^ 2) - (d + s / 2) * exp (-(d / s) * t ^ 2))
    (fun t _ => ((((hasDerivAt_id' t).fun_sub ((hasDerivAt_pow 3 t).div_const 2)).const_mul s).fun_mul ((hasDerivAt_pow 2 t).const_mul (-(d / s))).exp).congr_deriv
      (by generalize exp _ = z; norm_num; field_simp; ring)) (Continuous.intervalIntegrable (by fun_prop) _ _)
  --> k : ∫ (y : ℝ) in 0..1, (0 + 1 * (3 / 2 * s * (1 - y ^ 2) + d * (1 - y ^ 2) ^ 2)) * rexp (-(d / s) * y ^ 2) - (d + s / 2) * rexp (-(d / s) * y ^ 2) = s * (1 - 1 ^ 3 / 2) * rexp (-(d / s) * 1 ^ 2) - s * (0 - 0 ^ 3 / 2) * rexp (-(d / s) * 0 ^ 2)
  rw [intervalIntegral.integral_sub (Continuous.intervalIntegrable (by fun_prop) _ _) (Continuous.intervalIntegrable (by fun_prop) _ _),
    intervalIntegral.integral_const_mul, sub_eq_iff_eq_add] at k
  --> k : ∫ (x : ℝ) in 0..1, (0 + 1 * (3 / 2 * s * (1 - x ^ 2) + d * (1 - x ^ 2) ^ 2)) * rexp (-(d / s) * x ^ 2) = … + (d + s / 2) * ∫ (x : ℝ) in 0..1, rexp (-(d / s) * x ^ 2)
  rw [k, Real.sqrt_mul pi_pos.le, Real.sqrt_div hs.le]
  --> ⊢ 2 / (√π * √s) * (s * (1 - 1 ^ 3 / 2) * rexp (-(d / s) * 1 ^ 2) - s * (0 - 0 ^ 3 / 2) * rexp (-(d / s) * 0 ^ 2) + (d + s / 2) * ∫ (x : ℝ) in 0..1, rexp (-(d / s) * x ^ 2)) = (d + s / 2) * (2 / (√π * √s) * …) + √s / √π * rexp (-(d / s))
  generalize (intervalIntegral _ _ _ _ : ℝ) = z; norm_num; field_simp; rw [Real.sq_sqrt hs.le]; /-> z : ℝ  ⊢ s * rexp (-(d / s)) + (2 * d + s) * z = (2 * d + s) * z + s * rexp (-(d / s)) -/ ring

section rad
variable {w : Wt Space} {f : ℝ → ℝ → ℝ} (R : Rad w f) {a e : ℝ} (ha : 0 < a) (he : 0 < e)
include R ha
lemma Rad.sh (μ z : Space) : ∫ x, w (x - z) * ge a (x - μ) = nn a * f (‖μ - z‖ ^ 2) (1 / a) := by
  rw [← R a ha, ← integral_add_right_eq_self (μ := volume) _ z]; /-> ⊢ ∫ (x : Space), w (x + z - z) * ge a (x + z - μ) = ∫ (x : Space), w x * ge a (x - (μ - z)) -/ simp [sub_sub_eq_add_sub]
include he
lemma Rad.smear (m : ℝ) (μ ν : Space) :
    ∫ y, f (‖m • y + μ‖ ^ 2) (1 / a) * ge e (y - ν) = nn e * f (‖m • ν + μ‖ ^ 2) (1 / a + m ^ 2 / e) := by
  have i := (wadm (s1.wt w)).2 _ (ge2_dec ha he m μ ν)
  --> i : Integrable (fun x => (s1.wt w) x * (ge a (x.1 - (m • x.2 + μ)) * ge e (x.2 - ν))) volume
  have h := (s1.fub i).symm.trans (s2.fub i)
  --> h : ∫ (y : Space) (x : Space), (s1.wt w) (s1.e.symm (x, y)) * (ge a ((s1.e.symm (x, y)).1 - (m • (s1.e.symm (x, y)).2 + μ)) * ge e ((s1.e.symm (x, y)).2 - ν)) = ∫ (y : Space) (x : Space), (s1.wt w) (s2.e.symm (x, y)) * (ge a ((s2.e.symm (x, y)).1 - (m • (s2.e.symm (x, y)).2 + μ)) * ge e ((s2.e.symm (x, y)).2 - ν))
  have p : 0 < e + a * m ^ 2 := by positivity
  have k : ∀ x y, ge a (x - (m • y + μ)) * ge e (y - ν) = ge (a * e / (e + a * m ^ 2)) (x - (m • ν + μ)) *
      ge (e + a * m ^ 2) (y - (ν + (a * m / (e + a * m ^ 2)) • (x - (m • ν + μ)))) := fun x y => by
    --> x y : Space
    --> ⊢ ge a (x - (m • y + μ)) * ge e (y - ν) = ge (a * e / (e + a * m ^ 2)) (x - (m • ν + μ)) * ge (e + a * m ^ 2) (y - (ν + (a * m / (e + a * m ^ 2)) • (x - (m • ν + μ))))
    simp only [ge, ← exp_add, nsq]; congr 1; simp; field_simp; ring
  conv_lhs at h => simp only [Split.id_symm, Split.wt_apply, Split.id_e, ← mul_assoc, integral_mul_const, R a ha]
  --> h : ∫ (y : Space), nn a * f (‖m • y + μ‖ ^ 2) (1 / a) * ge e (y - ν) = …
  conv_rhs at h => simp only [Split.sw_symm, Split.id_symm, Split.wt_apply, Split.id_e, k]
  --> h : … = ∫ (y : Space) (x : Space), w y * (ge (a * e / (e + a * m ^ 2)) (y - (m • ν + μ)) * ge (e + a * m ^ 2) (x - (ν + (a * m / (e + a * m ^ 2)) • (y - (m • ν + μ)))))
  simp only [mul_assoc, integral_const_mul, ge_int p] at h
  --> h : nn a * ∫ (a_1 : Space), f (‖m • a_1 + μ‖ ^ 2) (1 / a) * ge e (a_1 - ν) = ∫ (y : Space), w y * (… * nn (e + a * m ^ 2))
  simp only [← mul_assoc (w _), integral_mul_const, R (a * e / (e + a * m ^ 2)) (by positivity)] at h
  --> h : … = nn (a * e / (e + a * m ^ 2)) * f (‖m • ν + μ‖ ^ 2) (1 / (a * e / (e + a * m ^ 2))) * nn (e + a * m ^ 2)
  refine mul_left_cancel₀ (nn_pos ha).ne' (h.trans ?_)
  --> ⊢ nn (a * e / (e + a * m ^ 2)) * f (‖m • ν + μ‖ ^ 2) (1 / (a * e / (e + a * m ^ 2))) * nn (e + a * m ^ 2) = nn a * (nn e * …)
  rw [mul_right_comm, ← mul_assoc, nn_mul (by positivity) p, nn_mul ha he, div_mul_cancel₀ _ p.ne']; congr 2; /-> ⊢ 1 / (a * e / (e + a * m ^ 2)) = 1 / a + m ^ 2 / e -/ field_simp
lemma Rad.two (m l : ℝ) (μ ν z : Space) (W : Wt X2) (hW : ∀ x y, W (x, y) = w (x - (l • y + z))) :
    ∫ p, W p * (ge a (p.1 - (m • p.2 + μ)) * ge e (p.2 - ν)) = nn a * nn e * f (‖(m - l) • ν + (μ - z)‖ ^ 2) (1 / a + (m - l) ^ 2 / e) := by
  rw [s1.fub ((wadm W).2 _ (ge2_dec ha he m μ ν)), mul_assoc, ← R.smear ha he, ← integral_const_mul]
  --> ⊢ ∫ (y : Space) (x : Space), W (s1.e.symm (x, y)) * (ge a ((s1.e.symm (x, y)).1 - (m • (s1.e.symm (x, y)).2 + μ)) * ge e ((s1.e.symm (x, y)).2 - ν)) = ∫ (a_1 : Space), nn a * (f (‖(m - l) • a_1 + (μ - z)‖ ^ 2) (1 / a) * ge e (a_1 - ν))
  simp only [Split.id_symm, hW, ← mul_assoc, integral_mul_const, R.sh ha, sub_smul, add_sub_add_comm]
end rad

/-- A one-particle Gaussian with any centre. -/
structure P3 where
  c : ℝ
  a : ℝ
  x : ℝ
  y : ℝ
  z : ℝ
  ha : 0 < a
structure P1 where
  c : ℝ
  a : ℝ
  z : ℝ
  ha : 0 < a
structure P2 where
  c : ℝ
  a : ℝ
  b : ℝ
  e : ℝ
  p : ℝ
  q : ℝ
  ha : 0 < a
  hd : 0 < a * e - b * b

lemma hld_ge (a : ℝ) (μ x v : Space) : HasLineDerivAt ℝ (fun x => ge a (x - μ)) ((-2 * a * inner ℝ v x + 2 * a * inner ℝ v μ) * ge a (x - μ)) x v :=
  hld_exp (f := fun x => ge a (x - μ)) _ (-a * ‖v‖ ^ 2) fun t => by simp only [ge, ← exp_add, nsq, inn]; congr 1; simp; ring
def gv {a : ℝ} (ha : 0 < a) (μ : Space) : V Space := .mk (fun x => ge a (x - μ)) ⟨ge_dec' ha μ, fun v =>
  ⟨_, (((Pol.const (-2 * a)).mul (pol_lin (innerSL ℝ v))).add (.const (2 * a * inner ℝ v μ))).dec (ge_dec' ha μ), fun x => hld_ge a μ x v⟩⟩
@[simp] lemma gv_apply {a : ℝ} (ha : 0 < a) (μ x) : gv ha μ x = ge a (x - μ) := rfl

lemma gv_T {a e : ℝ} (ha : 0 < a) (he : 0 < e) (μ ν : Space) :
    T0 (gv ha μ) (gv he ν) = ip (gv ha μ) (gv he ν) * (a * e / (a + e) * (3 - 2 * (a * e / (a + e)) * ‖μ - ν‖ ^ 2)) := by
  have p := add_pos ha he
  --> p : 0 < a + e
  have d : ∀ {a} (ha : 0 < a) μ v x, D v (gv ha μ) x = _ := fun {a} ha μ v x => D_eq (hld_ge a μ x v)
  --> d : ∀ {a : ℝ} (ha : 0 < a) (μ v x : Space), ((D v) (gv ha μ)) x = (-2 * a * inner ℝ v x + 2 * a * inner ℝ v μ) * ge a (x - μ)
  simp only [T0, TT_apply, K_apply]
  --> ⊢ 1 / 2 * ∑ x, ∫ (x_1 : Space), ((D (ek x)) (gv ha μ)) x_1 * ((D (ek x)) (gv he ν)) x_1 = …
  rw [← integral_finset_sum _ fun k _ => ((ddec _).mul (ddec _)).int]
  --> ⊢ 1 / 2 * ∫ (a_1 : Space), ∑ i, ((D (ek i)) (gv ha μ)) a_1 * ((D (ek i)) (gv he ν)) a_1 = …
  have k : ∀ x, ∑ k, D (ek k) (gv ha μ) x * D (ek k) (gv he ν) x = ge (a * e / (a + e)) (μ - ν) *
      ((0 + inner ℝ ((2 * a) • x + (-2 * a) • μ) ((2 * e) • x + (-2 * e) • ν)) * ge (a + e) (x - (a + e)⁻¹ • (a • μ + e • ν))) := fun x => by
    --> x : Space
    --> ⊢ ∑ k, ((D (ek k)) (gv ha μ)) x * ((D (ek k)) (gv he ν)) x = ge (a * e / (a + e)) (μ - ν) * ((0 + inner ℝ ((2 * a) • x + (-2 * a) • μ) ((2 * e) • x + (-2 * e) • ν)) * ge (a + e) (x - (a + e)⁻¹ • (a • μ + e • ν)))
    rw [mul_left_comm, ← ge_mul p.ne']; simp only [d, inn, Fin.sum_univ_three]; simp; ring
  simp only [k, ip_apply, gv_apply, ge_mul p.ne', integral_const_mul, ge_m2 p, ge_int p]
  --> ⊢ 1 / 2 * (ge (a * e / (a + e)) (μ - ν) * (nn (a + e) * (0 + 3 * (2 * a) * (2 * e) / (2 * (a + e)) + inner ℝ ((2 * a) • (a + e)⁻¹ • (a • μ + e • ν) + (-2 * a) • μ) ((2 * e) • (a + e)⁻¹ • (a • μ + e • ν) + (-2 * e) • ν)))) = ge (a * e / (a + e)) (μ - ν) * nn (a + e) * …
  simp only [inn, nsq, PiLp.add_apply, PiLp.sub_apply, PiLp.smul_apply, smul_eq_mul]; field_simp; ring

def ms1 (c a bb : ℝ) : ℝ := c * exp (bb / a) * nn a
def zv (z : ℝ) : Space := !₂[0, 0, z]
@[simp] lemma zv0 (z) : zv z 0 = 0 := rfl
@[simp] lemma zv1 (z) : zv z 1 = 0 := rfl
@[simp] lemma zv2 (z) : zv z 2 = z := rfl
def sq3 (x y z : ℝ) : ℝ := x * x + y * y + z * z
def sq1 (z : ℝ) : ℝ := z * z
def tk (a e dd : ℝ) : ℝ := let m := a * e / (a + e); m * (3 - 2 * m * dd)

namespace P3
variable (g h : P3)
def μ : Space := !₂[g.x / g.a, g.y / g.a, g.z / g.a]
def ev : V Space := (g.c * exp (sq3 g.x g.y g.z / g.a)) • gv g.ha g.μ
lemma ev_apply (r) : g.ev r = g.c * exp (-g.a * ‖r‖ ^ 2 + 2 * (g.x * r 0 + g.y * r 1 + g.z * r 2)) := by
  have := g.ha
  --> this : 0 < g.a
  simp only [ev, FS.smul_apply, gv_apply, ge, mul_assoc, ← exp_add, nsq]; congr 2; simp [μ, sq3]; field_simp; /-> ⊢ g.x ^ 2 + g.y ^ 2 + g.z ^ 2 + -((g.a * r.ofLp 0 - g.x) ^ 2 + (g.a * r.ofLp 1 - g.y) ^ 2 + (g.a * r.ofLp 2 - g.z) ^ 2) = g.a * (-(g.a * (r.ofLp 0 ^ 2 + r.ofLp 1 ^ 2 + r.ofLp 2 ^ 2)) + …) -/ ring
def ms : ℝ := ms1 g.c g.a (sq3 g.x g.y g.z)
def mul : P3 := ⟨g.c * h.c, g.a + h.a, g.x + h.x, g.y + h.y, g.z + h.z, add_pos g.ha h.ha⟩
lemma ev_mul : (g.mul h).ev = mulv g.ev h.ev := by
  ext r; simp only [mulv_apply, ev_apply, mul]; rw [mul_mul_mul_comm, ← exp_add]; /-> r : Space  ⊢ g.c * h.c * rexp (-(g.a + h.a) * ‖r‖ ^ 2 + 2 * ((g.x + h.x) * r.ofLp 0 + (g.y + h.y) * r.ofLp 1 + (g.z + h.z) * r.ofLp 2)) = g.c * h.c * rexp (-g.a * ‖r‖ ^ 2 + 2 * (g.x * r.ofLp 0 + g.y * r.ofLp 1 + g.z * r.ofLp 2) + (-h.a * ‖r‖ ^ 2 + 2 * (h.x * r.ofLp 0 + h.y * r.ofLp 1 + h.z * r.ofLp 2))) -/ ring_nf
lemma ms_eq : g.ms = II one g.ev := by simp [ev, II_apply, ge_int g.ha, ms, ms1, -FS.smul_apply]
def rad (f : ℝ → ℝ → ℝ) (z : ℝ) : ℝ := g.ms * f (sq3 (g.x / g.a) (g.y / g.a) (g.z / g.a - z)) (1 / g.a)
lemma rad_eq {w f} (R : Rad w f) (z : ℝ) (W : Wt Space) (hW : ∀ x, W x = w (x - zv z)) : g.rad f z = II W g.ev := by
  rw [ev, map_smul, II_apply]; simp only [hW, gv_apply, R.sh g.ha, nsq]; /-> ⊢ g.rad f z = (g.c * rexp (sq3 g.x g.y g.z / g.a)) • (nn g.a * f ((g.μ - zv z).ofLp 0 ^ 2 + (g.μ - zv z).ofLp 1 ^ 2 + (g.μ - zv z).ofLp 2 ^ 2) (1 / g.a)) -/ simp [rad, ms, ms1, μ, sq3, sq, mul_assoc]
def dd : ℝ := sq3 (g.x / g.a - h.x / h.a) (g.y / g.a - h.y / h.a) (g.z / g.a - h.z / h.a)
lemma dd_eq : g.dd h = ‖g.μ - h.μ‖ ^ 2 := by rw [nsq]; /-> ⊢ g.dd h = (g.μ - h.μ).ofLp 0 ^ 2 + (g.μ - h.μ).ofLp 1 ^ 2 + (g.μ - h.μ).ofLp 2 ^ 2 -/ simp [dd, μ, sq3, sq]
def ov : ℝ := (g.mul h).ms
lemma ov_eq : g.ov h = ip g.ev h.ev := by rw [ov, ms_eq, ev_mul]; /-> ⊢ (II one) ((mulv g.ev) h.ev) = (ip g.ev) h.ev -/ rfl
def kin : ℝ := g.ov h * tk g.a h.a (g.dd h)
lemma kin_eq : g.kin h = T0 g.ev h.ev := by simp [kin, ov_eq, ev, gv_T, dd_eq, tk, mul_assoc]
def two (f : ℝ → ℝ → ℝ) : ℝ := g.ms * h.ms * f (g.dd h) (1 / g.a + 1 / h.a)
lemma two_eq {w f} (R : Rad w f) : g.two h f = D1 (sd.wt w) g.ev h.ev := by
  have := R.two g.ha h.ha 0 1 g.μ h.μ 0 (sd.wt w) (by simp)
  --> this : ∫ (p : X2), (sd.wt w) p * (ge g.a (p.1 - (0 • p.2 + g.μ)) * ge h.a (p.2 - h.μ)) = nn g.a * nn h.a * f (‖(0 - 1) • h.μ + (g.μ - 0)‖ ^ 2) (1 / g.a + (0 - 1) ^ 2 / h.a)
  simp only [zero_smul, zero_add] at this
  --> this : ∫ (p : X2), (sd.wt w) p * (ge g.a (p.1 - g.μ) * ge h.a (p.2 - h.μ)) = …
  simp only [ev, map_smul, LinearMap.smul_apply]; rw [D1_apply]; simp only [gv_apply, this]
  --> ⊢ g.two h f = (h.c * rexp (sq3 h.x h.y h.z / h.a)) • (g.c * rexp (sq3 g.x g.y g.z / g.a)) • (nn g.a * nn h.a * f (‖(0 - 1) • h.μ + (g.μ - 0)‖ ^ 2) (1 / g.a + (0 - 1) ^ 2 / h.a))
  simp [two, dd_eq, ms, ms1, neg_add_eq_sub]; /-> ⊢ g.c * rexp (sq3 g.x g.y g.z / g.a) * nn g.a * (h.c * rexp (sq3 h.x h.y h.z / h.a) * nn h.a) * f (‖g.μ - h.μ‖ ^ 2) (g.a⁻¹ + h.a⁻¹) = h.c * rexp (sq3 h.x h.y h.z / h.a) * (g.c * rexp (sq3 g.x g.y g.z / g.a) * (nn g.a * nn h.a * f (‖g.μ - h.μ‖ ^ 2) (g.a⁻¹ + h.a⁻¹))) -/ ring
lemma ft (k θ) : pg1.FT k θ (io g.ev) = g.ms * ge (1 / (4 * g.a)) k * cos (pg1.b k g.μ + θ) := by
  rw [ev, map_smul, map_smul, ← (pg1.hiF _ _ _).2]; simp only [pg1, io_apply, gv_apply, ge_cos g.ha, ms, ms1, smul_eq_mul]; /-> ⊢ g.c * rexp (sq3 g.x g.y g.z / g.a) * (nn g.a * ge (1 / (4 * g.a)) k * cos (inner ℝ k g.μ + θ)) = g.c * rexp (sq3 g.x g.y g.z / g.a) * nn g.a * ge (1 / (4 * g.a)) k * cos (inner ℝ k g.μ + θ) -/ ring
lemma par : pg1.Par g.ev := by
  have := g.ha
  --> this : 0 < g.a
  have p : 0 < 1 / (4 * g.a) := by positivity
  refine Pg.par_of ((ge_dec p).int.const_mul g.ms) g.ft fun x => ?_
  --> x : Space  ⊢ ∫ (k : Space), g.ms * ge (1 / (4 * g.a)) k * cos (pg1.b k (x - g.μ)) = pg1.κ * g.ev x
  simp only [pg1, mul_assoc g.ms, integral_const_mul, ge_cos0 p, ← nn_inv g.ha]
  --> ⊢ g.ms * (nn (1 / (4 * g.a)) * ge (1 / (4 * (1 / (4 * g.a)))) (x - g.μ)) = nn g.a * nn (1 / (4 * g.a)) * g.ev x
  rw [show 1 / (4 * (1 / (4 * g.a))) = g.a by field_simp]; simp only [ev, FS.smul_apply, gv_apply, ms, ms1]; /-> ⊢ g.c * rexp (sq3 g.x g.y g.z / g.a) * nn g.a * (nn (1 / (4 * g.a)) * ge g.a (x - g.μ)) = nn g.a * nn (1 / (4 * g.a)) * (g.c * rexp (sq3 g.x g.y g.z / g.a) * ge g.a (x - g.μ)) -/ ring
def heat (t : ℝ) : P3 := ⟨g.ms / ms1 1 (g.a / (1 + 2 * |t| * g.a)) (sq3 (g.x / (1 + 2 * |t| * g.a)) (g.y / (1 + 2 * |t| * g.a)) (g.z / (1 + 2 * |t| * g.a))),
  g.a / (1 + 2 * |t| * g.a), g.x / (1 + 2 * |t| * g.a), g.y / (1 + 2 * |t| * g.a), g.z / (1 + 2 * |t| * g.a), by have := g.ha; /-> this : 0 < g.a  ⊢ 0 < g.a / (1 + 2 * |t| * g.a) -/ positivity⟩
lemma heat_mul (t : ℝ) : pg1.Mul (fun k => exp (-|t| * pg1.qq ek k)) g.ev (g.heat t).ev := by
  have := g.ha
  --> this : 0 < g.a
  refine ⟨par _, fun k θ => ?_⟩
  --> k : Space;  θ : ℝ
  --> ⊢ (pg1.FT k θ) (io (g.heat t).ev) = (fun k => rexp (-|t| * pg1.qq ek k)) k * (pg1.FT k θ) (io g.ev)
  have e1 : (g.heat t).μ = g.μ := by simp only [μ, heat, div_div_div_cancel_right₀ (by positivity : 1 + 2 * |t| * g.a ≠ 0)]
  have e2 : (g.heat t).ms = g.ms := by
    have := nn_pos (g.heat t).ha
    --> this : 0 < nn (g.heat t).a
    rw [ms]; simp only [heat, ms1] at this ⊢; generalize nn _ = z at *; /-> z : ℝ;  this : 0 < z  ⊢ g.ms / (1 * rexp (sq3 (g.x / (1 + 2 * |t| * g.a)) (g.y / (1 + 2 * |t| * g.a)) (g.z / (1 + 2 * |t| * g.a)) / (g.a / (1 + 2 * |t| * g.a))) * z) * rexp (sq3 (g.x / (1 + 2 * |t| * g.a)) (g.y / (1 + 2 * |t| * g.a)) (g.z / (1 + 2 * |t| * g.a)) / (g.a / (1 + 2 * |t| * g.a))) * z = g.ms -/ rw [one_mul, mul_assoc, div_mul_cancel₀ _ (by positivity)]
  rw [ft, ft, e1, e2, ← mul_assoc, mul_left_comm _ g.ms]; congr 2
  --> ⊢ ge (1 / (4 * (g.heat t).a)) k = (fun k => rexp (-|t| * pg1.qq ek k)) k * ge (1 / (4 * g.a)) k
  simp only [ge, ← exp_add, nsq, Pg.qq, pg1, inn, heat, Fin.sum_univ_three]; congr 1; simp; field_simp; /-> ⊢ -(2 * (1 + 2 * |t| * g.a) * (k.ofLp 0 ^ 2 + k.ofLp 1 ^ 2 + k.ofLp 2 ^ 2)) = (k.ofLp 0 ^ 2 + k.ofLp 1 ^ 2 + k.ofLp 2 ^ 2) * (-(|t| * g.a * 4) + -2) -/ ring
end P3

namespace P1
variable (g h : P1)
def up : P3 := ⟨g.c, g.a, 0, 0, g.z, g.ha⟩
def ev : V Space := g.up.ev
lemma ev_apply (r) : g.ev r = g.c * exp (-g.a * ‖r‖ ^ 2 + 2 * (g.z * r 2)) := by simp [ev, P3.ev_apply, up]
def ms : ℝ := ms1 g.c g.a (sq1 g.z)
lemma ms_up : g.up.ms = g.ms := by simp [ms, P3.ms, up, sq3, sq1]
def mul : P1 := ⟨g.c * h.c, g.a + h.a, g.z + h.z, add_pos g.ha h.ha⟩
lemma ev_mul : (g.mul h).ev = mulv g.ev h.ev := by simp only [ev, ← P3.ev_mul]; /-> ⊢ (g.mul h).up.ev = (g.up.mul h.up).ev -/ simp [mul, up, P3.mul]
def sc (t : ℝ) (g : P1) : P1 := ⟨t * g.c, g.a, g.z, g.ha⟩
lemma ev_sc (t) : (g.sc t).ev = t • g.ev := by ext; /-> x✝ : Space  ⊢ (sc t g).ev x✝ = (t • g.ev) x✝ -/ simp [ev_apply, sc, mul_assoc]
def ov : ℝ := (g.mul h).ms
lemma ov_eq : g.ov h = ip g.ev h.ev := by rw [ov, ← ms_up, P3.ms_eq, ← ev, ev_mul]; rfl
def kin : ℝ := g.ov h * tk g.a h.a (sq1 (g.z / g.a - h.z / h.a))
lemma kin_eq : g.kin h = T0 g.ev h.ev := by
  rw [kin, ov_eq, ev, ev, ← P3.kin_eq, P3.kin, P3.ov_eq]; /-> ⊢ (ip g.up.ev) h.up.ev * tk g.a h.a (sq1 (g.z / g.a - h.z / h.a)) = (ip g.up.ev) h.up.ev * tk g.up.a h.up.a (g.up.dd h.up) -/ simp [P3.dd, up, sq1, sq3]
def rad (f : ℝ → ℝ → ℝ) (z : ℝ) (g h : P1) : ℝ := (g.mul h).ms * f (sq1 ((g.z + h.z) / (g.a + h.a) - z)) (1 / (g.a + h.a))
lemma rad_eq {w f} (R : Rad w f) (z : ℝ) (W : Wt Space) (hW : ∀ x, W x = w (x - zv z)) : rad f z g h = B W g.ev h.ev := by
  rw [B_II, ← ev_mul, ev, ← P3.rad_eq _ R z W hW, P3.rad, ms_up]; /-> ⊢ rad f z g h = (g.mul h).ms * f (sq3 ((g.mul h).up.x / (g.mul h).up.a) ((g.mul h).up.y / (g.mul h).up.a) ((g.mul h).up.z / (g.mul h).up.a - z)) (1 / (g.mul h).up.a) -/ simp [rad, up, mul, sq1, sq3]
def two : ℝ := g.ms * h.ms * fc (sq1 (g.z / g.a - h.z / h.a)) (1 / g.a + 1 / h.a)
lemma two_eq : g.two h = D1 w12 g.ev h.ev := by
  rw [w12, ev, ev, ← P3.two_eq _ _ rad_c, P3.two, ms_up, ms_up]; /-> ⊢ g.two h = g.ms * h.ms * fc (g.up.dd h.up) (1 / g.up.a + 1 / h.up.a) -/ simp [two, up, P3.dd, sq1, sq3]
end P1

def pi3 : ℝ := π ^ 3
def ms2 (c a b e p q : ℝ) : ℝ :=
  let d := a * e - b * b; let t := b * q
  c * pi3 * exp ((p * (e * p - t - t) + a * q * q) / d) / (d * √d)
def mu2 (a b e p q : ℝ) : ℝ := (e * p - b * q) / (a * e - b * b)
def cv2 (a b e : ℝ) : ℝ := e / (a * e - b * b)

namespace P2
variable (g h : P2)
lemma he : 0 < g.e := by have := g.ha; have := g.hd; by_contra! k; /-> this✝ : 0 < g.a;  this : 0 < g.a * g.e - g.b * g.b;  k : g.e ≤ 0  ⊢ False -/ nlinarith [mul_self_nonneg g.b]
def f (r : X2) : ℝ := g.c * exp (-g.a * ‖r.1‖ ^ 2 - 2 * g.b * inner ℝ r.1 r.2 - g.e * ‖r.2‖ ^ 2 + 2 * (g.p * r.1 2 + g.q * r.2 2))
def det : ℝ := g.a * g.e - g.b * g.b
lemma det_pos : 0 < g.det := g.hd
lemma e_eq : g.e = (g.det + g.b * g.b) / g.a := by have := g.ha; simp only [det]; field_simp; /-> this : 0 < g.a  ⊢ g.e * g.a = g.e * g.a - g.b ^ 2 + g.b ^ 2 -/ ring
def m1 : ℝ := mu2 g.a g.b g.e g.p g.q
def m2 : ℝ := mu2 g.e g.b g.a g.q g.p
lemma m1_eq : g.m1 = (g.e * g.p - g.b * g.q) / g.det := rfl
lemma m2_eq : g.m2 = (g.a * g.q - g.b * g.p) / g.det := by rw [m2, mu2, mul_comm g.e]; /-> ⊢ (g.a * g.q - g.b * g.p) / (g.a * g.e - g.b * g.b) = (g.a * g.q - g.b * g.p) / g.det -/ rfl
lemma p_eq : g.p = g.a * g.m1 + g.b * g.m2 := by have := g.det_pos; rw [m1_eq, m2_eq]; field_simp; rw [det]; /-> this : 0 < g.det  ⊢ g.p * (g.a * g.e - g.b * g.b) = g.a * (g.p * g.e - g.b * g.q) + g.b * (g.a * g.q - g.p * g.b) -/ ring
lemma q_eq : g.q = g.b * g.m1 + g.e * g.m2 := by have := g.det_pos; rw [m1_eq, m2_eq]; field_simp; rw [det]; /-> this : 0 < g.det  ⊢ g.q * (g.a * g.e - g.b * g.b) = g.b * (g.e * g.p - g.q * g.b) + g.e * (g.q * g.a - g.b * g.p) -/ ring
def am : ℝ := g.c * exp (g.p * g.m1 + g.q * g.m2)
lemma hs : 0 < g.det / g.a := div_pos g.hd g.ha
lemma f_eq (r) : g.f r = g.am * (ge g.a (r.1 - ((-g.b / g.a) • r.2 + zv (g.p / g.a))) * ge (g.det / g.a) (r.2 - zv g.m2)) := by
  have := g.ha
  --> this : 0 < g.a
  simp only [f, am, ge, mul_assoc, ← exp_add, nsq, inn]; congr 2; rw [g.p_eq, g.q_eq, g.e_eq]; simp; field_simp; ring
lemma f_dec : Dec g.f := by rw [funext g.f_eq]; /-> ⊢ Dec fun x => g.am * (ge g.a (x.1 - ((-g.b / g.a) • x.2 + zv (g.p / g.a))) * ge (g.det / g.a) (x.2 - zv g.m2)) -/ exact (Pol.const _).dec (ge2_dec g.ha g.hs _ _ _)
def ev : V X2 := .mk g.f ⟨g.f_dec, fun v => ⟨_, (((pol_lin ((innerSL ℝ ((-2 * g.a) • v.1 + (-2 * g.b) • v.2)).comp (.fst ℝ Space Space))).add
  (pol_lin ((innerSL ℝ ((-2 * g.b) • v.1 + (-2 * g.e) • v.2)).comp (.snd ℝ Space Space)))).add (.const (2 * (g.p * v.1 2 + g.q * v.2 2)))).dec g.f_dec,
  fun x => hld_exp _ (-g.a * ‖v.1‖ ^ 2 - 2 * g.b * inner ℝ v.1 v.2 - g.e * ‖v.2‖ ^ 2) fun t => by
    --> ⊢ g.f (x + t • v) = g.f x * rexp ((((innerSL ℝ) ((-2 * g.a) • v.1 + (-2 * g.b) • v.2) ∘SL ContinuousLinearMap.fst ℝ Space Space) x + ((innerSL ℝ) ((-2 * g.b) • v.1 + (-2 * g.e) • v.2) ∘SL ContinuousLinearMap.snd ℝ Space Space) x + 2 * (g.p * v.1.ofLp 2 + g.q * v.2.ofLp 2)) * t + (-g.a * ‖v.1‖ ^ 2 - 2 * g.b * inner ℝ v.1 v.2 - g.e * ‖v.2‖ ^ 2) * t ^ 2)
    simp only [f, mul_assoc, ← exp_add, ContinuousLinearMap.comp_apply, innerSL_apply_apply, nsq, inn]; congr 2; simp; ring⟩⟩
lemma ev_apply (r) : g.ev r = g.f r := rfl
def ms : ℝ := ms2 g.c g.a g.b g.e g.p g.q
lemma ms_am : g.ms = g.am * (nn g.a * nn (g.det / g.a)) := by
  rw [nn_mul g.ha g.hs, mul_div_cancel₀ _ g.ha.ne', am, m1_eq, m2_eq]; simp only [ms, ms2, pi3]; rw [← det]; /-> ⊢ g.c * π ^ 3 * rexp ((g.p * (g.e * g.p - g.b * g.q - g.b * g.q) + g.a * g.q * g.q) / g.det) / (g.det * √g.det) = g.c * rexp (g.p * ((g.e * g.p - g.b * g.q) / g.det) + g.q * ((g.a * g.q - g.b * g.p) / g.det)) * (π ^ 3 / (g.det * √g.det)) -/ ring_nf
def mul : P2 := ⟨g.c * h.c, g.a + h.a, g.b + h.b, g.e + h.e, g.p + h.p, g.q + h.q, add_pos g.ha h.ha, by
  --> ⊢ 0 < (g.a + h.a) * (g.e + h.e) - (g.b + h.b) * (g.b + h.b)
  have := g.ha; have := h.ha; have := g.det_pos; have := h.det_pos
  --> this✝² : 0 < g.a;  this✝¹ : 0 < h.a;  this✝ : 0 < g.det;  this : 0 < h.det
  have : (g.a + h.a) * (g.e + h.e) - (g.b + h.b) * (g.b + h.b) = (g.a + h.a) * (g.det / g.a + h.det / h.a) + (g.a * h.b - h.a * g.b) ^ 2 / (g.a * h.a) := by
    rw [g.e_eq, h.e_eq]; field_simp; /-> ⊢ (g.a + h.a) * (h.a * (g.det + g.b ^ 2) + g.a * (h.det + h.b ^ 2)) - g.a * h.a * (g.b + h.b) ^ 2 = (g.a + h.a) * (h.a * g.det + g.a * h.det) + (g.a * h.b - h.a * g.b) ^ 2 -/ ring
  rw [this]; /-> ⊢ 0 < (g.a + h.a) * (g.det / g.a + h.det / h.a) + (g.a * h.b - h.a * g.b) ^ 2 / (g.a * h.a) -/ positivity⟩
lemma ev_mul : (g.mul h).ev = mulv g.ev h.ev := by
  ext r; simp only [mulv_apply, ev_apply, f, mul]; rw [mul_mul_mul_comm, ← exp_add]; /-> r : X2  ⊢ g.c * h.c * rexp (-(g.a + h.a) * ‖r.1‖ ^ 2 - 2 * (g.b + h.b) * inner ℝ r.1 r.2 - (g.e + h.e) * ‖r.2‖ ^ 2 + 2 * ((g.p + h.p) * r.1.ofLp 2 + (g.q + h.q) * r.2.ofLp 2)) = g.c * h.c * rexp (-g.a * ‖r.1‖ ^ 2 - 2 * g.b * inner ℝ r.1 r.2 - g.e * ‖r.2‖ ^ 2 + 2 * (g.p * r.1.ofLp 2 + g.q * r.2.ofLp 2) + (-h.a * ‖r.1‖ ^ 2 - 2 * h.b * inner ℝ r.1 r.2 - h.e * ‖r.2‖ ^ 2 + 2 * (h.p * r.1.ofLp 2 + h.q * r.2.ofLp 2))) -/ ring_nf
def swp : P2 := ⟨g.c, g.e, g.b, g.a, g.q, g.p, g.he, by rw [mul_comm]; /-> ⊢ 0 < g.a * g.e - g.b * g.b -/ exact g.hd⟩
lemma ev_swp : g.swp.ev = sw g.ev := by ext r; simp only [sw_apply, ev_apply, f, swp, real_inner_comm r.1]; /-> r : X2  ⊢ g.c * rexp (-g.e * ‖r.1‖ ^ 2 - 2 * g.b * inner ℝ r.1 r.2 - g.a * ‖r.2‖ ^ 2 + 2 * (g.q * r.1.ofLp 2 + g.p * r.2.ofLp 2)) = g.c * rexp (-g.a * ‖r.2‖ ^ 2 - 2 * g.b * inner ℝ r.1 r.2 - g.e * ‖r.1‖ ^ 2 + 2 * (g.p * r.2.ofLp 2 + g.q * r.1.ofLp 2)) -/ ring_nf
def sc (t : ℝ) (g : P2) : P2 := ⟨t * g.c, g.a, g.b, g.e, g.p, g.q, g.ha, g.hd⟩
lemma ev_sc (t) : (g.sc t).ev = t • g.ev := by ext; /-> x✝ : X2  ⊢ (sc t g).ev x✝ = (t • g.ev) x✝ -/ simp [ev_apply, f, sc, mul_assoc]
def ten (g h : P1) : P2 := ⟨g.c * h.c, g.a, 0, h.a, g.z, h.z, g.ha, by simpa using mul_pos g.ha h.ha⟩
lemma ev_ten (g h : P1) : (ten g h).ev = tp g.ev h.ev := by
  ext r; simp only [tp_apply, ev_apply, P1.ev_apply, f, ten]; rw [mul_mul_mul_comm, ← exp_add]; /-> r : X2  ⊢ g.c * h.c * rexp (-g.a * ‖r.1‖ ^ 2 - 2 * 0 * inner ℝ r.1 r.2 - h.a * ‖r.2‖ ^ 2 + 2 * (g.z * r.1.ofLp 2 + h.z * r.2.ofLp 2)) = g.c * h.c * rexp (-g.a * ‖r.1‖ ^ 2 + 2 * (g.z * r.1.ofLp 2) + (-h.a * ‖r.2‖ ^ 2 + 2 * (h.z * r.2.ofLp 2))) -/ ring_nf
def ml1 (h : P1) (g : P2) : P2 := ⟨h.c * g.c, h.a + g.a, g.b, g.e, h.z + g.p, g.q, add_pos h.ha g.ha, by nlinarith [g.hd, mul_pos h.ha g.he]⟩
lemma ev_ml1 (h : P1) (g : P2) : (ml1 h g).ev = mul1 h.ev g.ev := by
  ext r; simp only [mul1_apply, ev_apply, P1.ev_apply, f, ml1]; rw [mul_mul_mul_comm, ← exp_add]; /-> r : X2  ⊢ h.c * g.c * rexp (-(h.a + g.a) * ‖r.1‖ ^ 2 - 2 * g.b * inner ℝ r.1 r.2 - g.e * ‖r.2‖ ^ 2 + 2 * ((h.z + g.p) * r.1.ofLp 2 + g.q * r.2.ofLp 2)) = h.c * g.c * rexp (-h.a * ‖r.1‖ ^ 2 + 2 * (h.z * r.1.ofLp 2) + (-g.a * ‖r.1‖ ^ 2 - 2 * g.b * inner ℝ r.1 r.2 - g.e * ‖r.2‖ ^ 2 + 2 * (g.p * r.1.ofLp 2 + g.q * r.2.ofLp 2))) -/ ring_nf
lemma sl_ev (y) : s1.sl y g.ev = (g.am * ge (g.det / g.a) (y - zv g.m2)) • gv g.ha ((-g.b / g.a) • y + zv (g.p / g.a)) := by
  ext x; simp [ev_apply, f_eq]; /-> x : Space  ⊢ g.am * (ge g.a (x - ((-g.b / g.a) • y + zv (g.p / g.a))) * ge (g.det / g.a) (y - zv g.m2)) = g.am * ge (g.det / g.a) (y - zv g.m2) * ge g.a (x - ((-g.b / g.a) • y + zv (g.p / g.a))) -/ ring
def mg : P1 := ⟨ms1 g.c g.a (sq1 g.p), g.det / g.a, g.q - g.b * g.p / g.a, g.hs⟩
lemma mg_apply (y) : g.mg.ev y = g.am * ge (g.det / g.a) (y - zv g.m2) * nn g.a := by
  have := g.ha
  --> this : 0 < g.a
  simp only [P1.ev_apply, mg, ms1, am, ge, sq1]; rw [mul_right_comm _ (nn _)]; congr 1
  --> ⊢ g.c * rexp (g.p * g.p / g.a) * rexp (-(g.det / g.a) * ‖y‖ ^ 2 + 2 * ((g.q - g.b * g.p / g.a) * y.ofLp 2)) = g.c * rexp (g.p * g.m1 + g.q * g.m2) * rexp (-(g.det / g.a) * ‖y - zv g.m2‖ ^ 2)
  simp only [mul_assoc, ← exp_add, nsq]; congr 2; rw [g.p_eq, g.q_eq, g.e_eq]; simp; field_simp; /-> ⊢ (g.a * g.m1 + g.b * g.m2) ^ 2 + (-(g.det * (y.ofLp 0 ^ 2 + y.ofLp 1 ^ 2 + y.ofLp 2 ^ 2)) + y.ofLp 2 * 2 * (g.a * g.m1 * g.b + g.m2 * (g.det + g.b ^ 2) - g.b * (g.a * g.m1 + g.b * g.m2))) = g.a * g.m1 * (g.a * g.m1 + g.b * g.m2) + g.m2 * (g.a * g.m1 * g.b + g.m2 * (g.det + g.b ^ 2)) + -(g.det * (y.ofLp 0 ^ 2 + y.ofLp 1 ^ 2 + (y.ofLp 2 - g.m2) ^ 2)) -/ ring
lemma ev_mg : g.mg.ev = marg g.ev := by
  ext y; simp only [marg_apply, ev_apply, f_eq, integral_const_mul, integral_mul_const, ge_int g.ha, mg_apply]; /-> y : Space  ⊢ g.am * ge (g.det / g.a) (y - zv g.m2) * nn g.a = g.am * (nn g.a * ge (g.det / g.a) (y - zv g.m2)) -/ ring
lemma ft (k θ) : pg2.FT k θ (io g.ev) = g.ms * (ge (1 / (4 * g.a)) k.1 * ge (1 / (4 * (g.det / g.a))) (k.2 + (-g.b / g.a) • k.1)) *
    cos (pg2.b k (zv g.m1, zv g.m2) + θ) := by
  have := g.ha
  --> this : 0 < g.a
  rw [← (pg2.hiF _ _ _).2]; simp only [pg2, io_apply, ev_apply, f_eq, mul_assoc g.am, integral_const_mul, ge2_cos g.ha g.hs, ms_am]
  --> ⊢ g.am * (nn g.a * nn (g.det / g.a) * … * cos (inner ℝ k.1 ((-g.b / g.a) • zv g.m2 + zv (g.p / g.a)) + inner ℝ k.2 (zv g.m2) + θ)) = g.am * (nn g.a * nn (g.det / g.a) * (ge (1 / (4 * g.a)) k.1 * ge (1 / (4 * (g.det / g.a))) (k.2 + (-g.b / g.a) • k.1)) * cos (inner ℝ k.1 (zv g.m1) + inner ℝ k.2 (zv g.m2) + θ))
  congr 6; ext j; rw [g.p_eq]; fin_cases j <;> simp; field_simp; /-> ⊢ -(g.b * g.m2) + (g.a * g.m1 + g.b * g.m2) = g.a * g.m1 -/ ring
lemma ms_eq : g.ms = II one g.ev := by
  have := g.ft 0 0
  --> this : (pg2.FT 0 0) (io g.ev) = g.ms * (ge (1 / (4 * g.a)) 0.1 * ge (1 / (4 * (g.det / g.a))) (0.2 + (-g.b / g.a) • 0.1)) * cos (pg2.b 0 (zv g.m1, zv g.m2) + 0)
  rw [← (pg2.hiF _ _ _).2] at this; /-> this : ∫ (x : X2), (fun x => (io g.ev) x * cos (pg2.b 0 x + 0)) x = … -/ simpa [pg2, ge, II_apply] using this.symm
def ov : ℝ := (g.mul h).ms
lemma ov_eq : g.ov h = ip g.ev h.ev := by rw [ov, ms_eq, ev_mul]; rfl
lemma par : pg2.Par g.ev := by
  have := g.ha; have := g.det_pos
  --> this✝ : 0 < g.a;  this : 0 < g.det
  have p : 0 < 1 / (4 * g.a) := by positivity
  have q : 0 < 1 / (4 * (g.det / g.a)) := by positivity
  refine Pg.par_of (Integrable.const_mul ?_ g.ms) g.ft fun x => ?_
  --> ⊢ Integrable (fun k => ge (1 / (4 * g.a)) k.1 * ge (1 / (4 * (g.det / g.a))) (k.2 + (-g.b / g.a) • k.1)) volume
  · refine (ge2_dec q p (g.b / g.a) 0 0).int.swap.congr (.of_forall fun k => ?_)
    --> k : Space × Space
    --> ⊢ ((fun p => ge (1 / (4 * (g.det / g.a))) (p.1 - ((g.b / g.a) • p.2 + 0)) * ge (1 / (4 * g.a)) (p.2 - 0)) ∘ Prod.swap) k = … k
    simp [mul_comm, neg_div, sub_eq_add_neg]
  --> x : X2
  --> ⊢ ∫ (k : X2), g.ms * (ge (1 / (4 * g.a)) k.1 * ge (1 / (4 * (g.det / g.a))) (k.2 + (-g.b / g.a) • k.1)) * cos (pg2.b k (x - (zv g.m1, zv g.m2))) = pg2.κ * g.ev x
  have e := ge2_cos q p (g.b / g.a) 0 0 (x.2 - zv g.m2) (x.1 - zv g.m1) 0
  simp only [mul_assoc g.ms, integral_const_mul]
  --> ⊢ g.ms * ∫ (a : X2), ge (1 / (4 * g.a)) a.1 * ge (1 / (4 * (g.det / g.a))) (a.2 + (-g.b / g.a) • a.1) * cos (pg2.b a (x - (zv g.m1, zv g.m2))) = pg2.κ * g.ev x
  rw [s2.int_eq]; refine (congrArg (g.ms * ·) (Eq.trans ?_ e)).trans ?_
  swap
  --> ⊢ g.ms * (nn (1 / (4 * (g.det / g.a))) * nn (1 / (4 * g.a)) * (ge (1 / (4 * (1 / (4 * (g.det / g.a))))) (x.2 - zv g.m2) * ge (1 / (4 * (1 / (4 * g.a)))) (x.1 - zv g.m1 + (g.b / g.a) • (x.2 - zv g.m2))) * cos (inner ℝ (x.2 - zv g.m2) ((g.b / g.a) • 0 + 0) + inner ℝ (x.1 - zv g.m1) 0 + 0)) = pg2.κ * g.ev x
  · rw [show 1 / (4 * (1 / (4 * g.a))) = g.a by field_simp, show 1 / (4 * (1 / (4 * (g.det / g.a)))) = g.det / g.a by field_simp,
      ms_am, ev_apply, f_eq, show pg2.κ = _ * _ from congrArg₂ _ (nn_inv g.ha).symm (nn_inv g.hs).symm,
      show x.1 - zv g.m1 + (g.b / g.a) • (x.2 - zv g.m2) = x.1 - ((-g.b / g.a) • x.2 + zv (g.p / g.a)) by
        ext j; rw [g.p_eq]; /-> j : Fin 3  ⊢ (x.1 - zv g.m1 + (g.b / g.a) • (x.2 - zv g.m2)).ofLp j = (x.1 - ((-g.b / g.a) • x.2 + zv ((g.a * g.m1 + g.b * g.m2) / g.a))).ofLp j -/ fin_cases j <;> simp <;> field_simp <;> ring]
    --> ⊢ g.am * (nn g.a * nn (g.det / g.a)) * (… * (ge (g.det / g.a) (x.2 - zv g.m2) * ge g.a (x.1 - ((-g.b / g.a) • x.2 + zv (g.p / g.a)))) * …) = nn g.a * nn (1 / (4 * g.a)) * (nn (g.det / g.a) * nn (1 / (4 * (g.det / g.a)))) * (g.am * (ge g.a (x.1 - ((-g.b / g.a) • x.2 + zv (g.p / g.a))) * ge (g.det / g.a) (x.2 - zv g.m2)))
    simp; /-> ⊢ g.am * (nn g.a * nn (g.det / g.a)) * (nn (g.a / g.det * 4⁻¹) * nn (g.a⁻¹ * 4⁻¹) * …) = nn g.a * nn (g.a⁻¹ * 4⁻¹) * (nn (g.det / g.a) * nn (g.a / g.det * 4⁻¹)) * … -/ ring
  --> ⊢ ∫ (p : Space × Space), ge (1 / (4 * g.a)) (s2.e.symm p).1 * ge (1 / (4 * (g.det / g.a))) ((s2.e.symm p).2 + (-g.b / g.a) • (s2.e.symm p).1) * cos (pg2.b (s2.e.symm p) (x - (zv g.m1, zv g.m2))) = ∫ (p : X2), ge (1 / (4 * (g.det / g.a))) (p.1 - ((g.b / g.a) • p.2 + 0)) * ge (1 / (4 * g.a)) (p.2 - 0) * cos (inner ℝ (x.2 - zv g.m2) p.1 + inner ℝ (x.1 - zv g.m1) p.2 + 0)
  · congr 1; ext ⟨k, l⟩; simp only [Split.sw_symm, Split.id_symm, pg2, Prod.fst_sub, Prod.snd_sub, real_inner_comm l, real_inner_comm k]
    --> k l : Space
    --> ⊢ ge (1 / (4 * g.a)) l * ge (1 / (4 * (g.det / g.a))) (k + (-g.b / g.a) • l) * cos (inner ℝ l (x.1 - zv g.m1) + inner ℝ k (x.2 - zv g.m2)) = ge (1 / (4 * (g.det / g.a))) (k - ((g.b / g.a) • l + 0)) * ge (1 / (4 * g.a)) (l - 0) * cos (inner ℝ k (x.2 - zv g.m2) + inner ℝ l (x.1 - zv g.m1) + 0)
    simp [mul_comm, neg_div, sub_eq_add_neg, add_comm (inner ℝ k _)]

lemma rad_eq {w f} (R : Rad w f) (l z : ℝ) (W : Wt X2) (hW : ∀ x y, W (x, y) = w (x - (l • y + zv z))) :
    II W g.ev = g.ms * f (sq1 (g.m1 - l * g.m2 - z)) ((g.e + 2 * l * g.b + l * l * g.a) / g.det) := by
  have := g.ha; have := g.det_pos
  --> this✝ : 0 < g.a;  this : 0 < g.det
  simp only [II_apply, ev_apply, f_eq, mul_left_comm _ g.am, integral_const_mul, R.two g.ha g.hs _ l _ _ _ W hW, ms_am, mul_assoc g.am]
  --> ⊢ g.am * (nn g.a * nn (g.det / g.a) * f (‖(-g.b / g.a - l) • zv g.m2 + (zv (g.p / g.a) - zv z)‖ ^ 2) (1 / g.a + (-g.b / g.a - l) ^ 2 / (g.det / g.a))) = g.am * (nn g.a * nn (g.det / g.a) * …)
  congr 3
  --> ⊢ ‖(-g.b / g.a - l) • zv g.m2 + (zv (g.p / g.a) - zv z)‖ ^ 2 = sq1 (g.m1 - l * g.m2 - z)
  · rw [nsq, g.p_eq, sq1]; simp; field_simp; /-> ⊢ ((-g.b - g.a * l) * g.m2 + (g.a * g.m1 + g.b * g.m2 - g.a * z)) ^ 2 = g.a ^ 2 * (g.m1 - l * g.m2 - z) ^ 2 -/ ring
  --> ⊢ 1 / g.a + (-g.b / g.a - l) ^ 2 / (g.det / g.a) = (g.e + 2 * l * g.b + l * l * g.a) / g.det
  · rw [g.e_eq]; field_simp; /-> ⊢ g.det + (-g.b - g.a * l) ^ 2 = g.det + g.b ^ 2 + g.a * g.b * l * 2 + g.a ^ 2 * l ^ 2 -/ ring
def rad (f : ℝ → ℝ → ℝ) (z : ℝ) (g h : P2) : ℝ := (g.mul h).ms * f (sq1 ((g.mul h).m1 - z)) (cv2 (g.a + h.a) (g.b + h.b) (g.e + h.e))
lemma rad1_eq {w f} (R : Rad w f) (z : ℝ) (W : Wt Space) (hW : ∀ x, W x = w (x - zv z)) : rad f z g h = B (s1.wt W) g.ev h.ev := by
  rw [B_II, ← ev_mul, rad_eq _ R 0 z _ (by simp [hW])]; simp only [zero_mul, mul_zero, sub_zero, add_zero]; /-> ⊢ rad f z g h = (g.mul h).ms * f (sq1 ((g.mul h).m1 - z)) ((g.mul h).e / (g.mul h).det) -/ rfl
def rel0 (f : ℝ → ℝ → ℝ) (a b e p q : ℝ) : ℝ :=
  let d := a * e - b * b; let u := e + b; let v := a + b; f (sq1 ((u * p - v * q) / d)) ((u + v) / d)
def rel (f : ℝ → ℝ → ℝ) (g h : P2) : ℝ :=
  let a := g.a + h.a; let b := g.b + h.b; let e := g.e + h.e; let p := g.p + h.p; let q := g.q + h.q
  ms2 (g.c * h.c) a b e p q * rel0 f a b e p q
lemma rel_eq {w f} (R : Rad w f) : rel f g h = B (sd.wt w) g.ev h.ev := by
  rw [B_II, ← ev_mul, rad_eq _ R 1 0 _ (by simp [show zv 0 = 0 by ext j; /-> j : Fin 3  ⊢ (zv 0).ofLp j = WithLp.ofLp 0 j -/ fin_cases j <;> rfl])]
  --> ⊢ rel f g h = (g.mul h).ms * f (sq1 ((g.mul h).m1 - 1 * (g.mul h).m2 - 0)) (((g.mul h).e + 2 * 1 * (g.mul h).b + 1 * 1 * (g.mul h).a) / (g.mul h).det)
  show (g.mul h).ms * rel0 f (g.mul h).a (g.mul h).b (g.mul h).e (g.mul h).p (g.mul h).q = _
  --> ⊢ (g.mul h).ms * rel0 f (g.mul h).a (g.mul h).b (g.mul h).e (g.mul h).p (g.mul h).q = …
  simp only [rel0, m1_eq, m2_eq, det]; congr 2
  --> ⊢ sq1 ((((g.mul h).e + (g.mul h).b) * (g.mul h).p - ((g.mul h).a + (g.mul h).b) * (g.mul h).q) / ((g.mul h).a * (g.mul h).e - (g.mul h).b * (g.mul h).b)) = sq1 (((g.mul h).e * (g.mul h).p - (g.mul h).b * (g.mul h).q) / ((g.mul h).a * (g.mul h).e - (g.mul h).b * (g.mul h).b) - 1 * (((g.mul h).a * (g.mul h).q - (g.mul h).b * (g.mul h).p) / ((g.mul h).a * (g.mul h).e - (g.mul h).b * (g.mul h).b)) - 0)
  · congr 1; /-> ⊢ (((g.mul h).e + (g.mul h).b) * (g.mul h).p - ((g.mul h).a + (g.mul h).b) * (g.mul h).q) / ((g.mul h).a * (g.mul h).e - (g.mul h).b * (g.mul h).b) = ((g.mul h).e * (g.mul h).p - (g.mul h).b * (g.mul h).q) / ((g.mul h).a * (g.mul h).e - (g.mul h).b * (g.mul h).b) - 1 * (((g.mul h).a * (g.mul h).q - (g.mul h).b * (g.mul h).p) / ((g.mul h).a * (g.mul h).e - (g.mul h).b * (g.mul h).b)) - 0 -/ ring
  --> ⊢ ((g.mul h).e + (g.mul h).b + ((g.mul h).a + (g.mul h).b)) / ((g.mul h).a * (g.mul h).e - (g.mul h).b * (g.mul h).b) = … / ((g.mul h).a * (g.mul h).e - (g.mul h).b * (g.mul h).b)
  · ring

lemma mg_mul (y) : g.mg.ev y * h.mg.ev y = (g.mg.mul h.mg).ms / nn (g.mg.a + h.mg.a) * ge (g.mg.a + h.mg.a) (y - zv ((g.mg.z + h.mg.z) / (g.mg.a + h.mg.a))) := by
  rw [← mulv_apply, ← P1.ev_mul]
  --> ⊢ (g.mg.mul h.mg).ev y = …
  simp [P1.ev, P3.ev, P1.up, P1.mul, P1.ms, ms1, P3.μ, zv, sq3, sq1, (nn_pos (add_pos g.mg.ha h.mg.ha)).ne']

def ex0 (c a z m t s : ℝ) : ℝ := ms1 c a (sq1 z) * fc (sq1 (m * (z / a) + t)) (s + m * m / a)
structure PX where
  c : ℝ
  a : ℝ
  z : ℝ
  m : ℝ
  t : ℝ
  s : ℝ
def px : PX := ⟨g.mg.c, g.mg.a, g.mg.z, -g.b / g.a, g.p / g.a, 1 / g.a⟩
def ex (g h : PX) : ℝ := ex0 (g.c * h.c) (g.a + h.a) (g.z + h.z) (g.m - h.m) (g.t - h.t) (g.s + h.s)
lemma ex_eq : ex g.px h.px = D2 g.ev h.ev := by
  have := g.ha; have := h.ha
  --> this✝ : 0 < g.a;  this : 0 < h.a
  have p := add_pos g.mg.ha h.mg.ha
  --> p : 0 < g.mg.a + h.mg.a
  have k : ∀ y, D1 w12 (s1.sl y g.ev) (s1.sl y h.ev) = fc (‖(g.px.m - h.px.m) • y + zv (g.px.t - h.px.t)‖ ^ 2) (1 / (1 / (g.px.s + h.px.s))) * (g.mg.ev y * h.mg.ev y) := fun y => by
    --> y : Space
    --> ⊢ ((D1 w12) ((s1.sl y) g.ev)) ((s1.sl y) h.ev) = fc (‖(g.px.m - h.px.m) • y + zv (g.px.t - h.px.t)‖ ^ 2) (1 / (1 / (g.px.s + h.px.s))) * (g.mg.ev y * h.mg.ev y)
    have := fun μ ν => rad_c.two g.ha h.ha 0 1 μ ν 0 w12 (by simp)
    --> this : ∀ (μ ν : Space), ∫ (p : X2), w12 p * (ge g.a (p.1 - (0 • p.2 + μ)) * ge h.a (p.2 - ν)) = nn g.a * nn h.a * fc (‖(0 - 1) • ν + (μ - 0)‖ ^ 2) (1 / g.a + (0 - 1) ^ 2 / h.a)
    simp only [zero_smul, zero_add] at this
    --> this : ∀ (μ ν : Space), ∫ (p : X2), w12 p * (ge g.a (p.1 - μ) * ge h.a (p.2 - ν)) = …
    simp only [sl_ev, map_smul, LinearMap.smul_apply]; rw [D1_apply]; simp only [gv_apply, this, mg_apply, px, smul_eq_mul, nsq]
    simp; ring_nf
  rw [← (D2_hi _ _).2]; simp only [k, mg_mul, mul_left_comm (fc _ _), integral_const_mul]
  --> ⊢ ex g.px h.px = (g.mg.mul h.mg).ms / nn (g.mg.a + h.mg.a) * ∫ (a : Space), fc (‖(g.px.m - h.px.m) • a + zv (g.px.t - h.px.t)‖ ^ 2) (1 / (1 / (g.px.s + h.px.s))) * ge (g.mg.a + h.mg.a) (a - zv ((g.mg.z + h.mg.z) / (g.mg.a + h.mg.a)))
  rw [rad_c.smear (by simp only [px]; positivity) p, ← mul_assoc, div_mul_cancel₀ _ (nn_pos p).ne', nsq]
  --> ⊢ ex g.px h.px = (g.mg.mul h.mg).ms * fc (((g.px.m - h.px.m) • … + zv (g.px.t - h.px.t)).ofLp 0 ^ 2 + ((g.px.m - h.px.m) • zv ((g.mg.z + h.mg.z) / (g.mg.a + h.mg.a)) + zv (g.px.t - h.px.t)).ofLp 1 ^ 2 + ((g.px.m - h.px.m) • zv ((g.mg.z + h.mg.z) / (g.mg.a + h.mg.a)) + zv (g.px.t - h.px.t)).ofLp 2 ^ 2) (1 / (1 / (g.px.s + h.px.s)) + (g.px.m - h.px.m) ^ 2 / (g.mg.a + h.mg.a))
  simp only [ex, ex0]; congr 2
  --> ⊢ sq1 ((g.px.m - h.px.m) * ((g.px.z + h.px.z) / (g.px.a + h.px.a)) + (g.px.t - h.px.t)) = … + …
  · simp [sq1, sq, px]
  --> ⊢ g.px.s + h.px.s + (g.px.m - h.px.m) * (g.px.m - h.px.m) / (g.px.a + h.px.a) = 1 / (1 / (g.px.s + h.px.s)) + …
  · simp [sq, px]

def kin0 (a e m t a2 z2 : ℝ) : ℝ := tk a e (sq1 (m * z2 + t) + 3 * m * m / (2 * a2))
def kin : ℝ := g.ov h * kin0 g.a h.a (h.b / h.a - g.b / g.a) (g.p / g.a - h.p / h.a) ((g.mul h).det / (g.mul h).a) (g.mul h).m2
lemma kin_eq : g.kin h = T1 g.ev h.ev := by
  set G := g.mul h; set m := h.b / h.a - g.b / g.a; set t := g.p / g.a - h.p / h.a; set r := g.a * h.a / (g.a + h.a)
  have k : ∀ y, T0 (s1.sl y g.ev) (s1.sl y h.ev) = G.am * nn G.a *
      ((3 * r + inner ℝ (m • y + zv t) ((-2 * r * r * m) • y + zv (-2 * r * r * t))) * ge (G.det / G.a) (y - zv G.m2)) := fun y => by
    --> y : Space
    --> ⊢ (T0 ((s1.sl y) g.ev)) ((s1.sl y) h.ev) = G.am * nn G.a * ((3 * r + inner ℝ (m • y + zv t) ((-2 * r * r * m) • y + zv (-2 * r * r * t))) * ge (G.det / G.a) (y - zv G.m2))
    have e : ip (s1.sl y g.ev) (s1.sl y h.ev) = G.mg.ev y := by simp [G, ev_mg, ev_mul, marg_apply, ip_apply]
    rw [mg_apply] at e
    --> e : (ip ((s1.sl y) g.ev)) ((s1.sl y) h.ev) = G.am * ge (G.det / G.a) (y - zv G.m2) * nn G.a
    simp only [sl_ev, map_smul, LinearMap.smul_apply, gv_T, smul_eq_mul, ← mul_assoc] at e ⊢
    --> e : h.am * ge (h.det / h.a) (y - zv h.m2) * g.am * ge (g.det / g.a) (y - zv g.m2) * (ip (gv ⋯ ((-g.b / g.a) • y + zv (g.p / g.a)))) (gv ⋯ ((-h.b / h.a) • y + zv (h.p / h.a))) = …
    --> ⊢ h.am * ge (h.det / h.a) (y - zv h.m2) * g.am * ge (g.det / g.a) (y - zv g.m2) * (ip (gv ⋯ ((-g.b / g.a) • y + zv (g.p / g.a)))) (gv ⋯ ((-h.b / h.a) • y + zv (h.p / h.a))) * (g.a * h.a / (g.a + h.a)) * (3 - 2 * (g.a * h.a / (g.a + h.a)) * ‖(-g.b / g.a) • y + zv (g.p / g.a) - ((-h.b / h.a) • y + zv (h.p / h.a))‖ ^ 2) = G.am * nn G.a * … * ge (G.det / G.a) (y - zv G.m2)
    rw [e]; simp only [nsq, inn, m, t, r]; simp; ring
  rw [T1, ← (s1.hiT _ _).2]; simp only [k, integral_const_mul, ge_m2 G.hs]
  --> ⊢ g.kin h = G.am * nn G.a * (nn (G.det / G.a) * (3 * r + 3 * m * (-2 * r * r * m) / (2 * (G.det / G.a)) + inner ℝ (m • zv G.m2 + zv t) ((-2 * r * r * m) • zv G.m2 + zv (-2 * r * r * t))))
  show G.ms * (r * (3 - 2 * r * (sq1 (m * G.m2 + t) + 3 * m * m / (2 * (G.det / G.a))))) = _
  --> ⊢ G.ms * (r * (3 - 2 * r * (sq1 (m * G.m2 + t) + 3 * m * m / (2 * (G.det / G.a))))) = …
  simp only [ms_am, inn, sq1]; simp; /-> ⊢ G.am * (nn G.a * nn (G.det / G.a)) * (r * (3 - 2 * r * ((m * G.m2 + t) * (m * G.m2 + t) + 3 * m * m / (2 * (G.det / G.a))))) = G.am * nn G.a * (nn (G.det / G.a) * (3 * r + -(3 * m * (2 * r * r * m)) / (2 * (G.det / G.a)) + (m * G.m2 + t) * (-(2 * r * r * m * G.m2) + -(2 * r * r * t)))) -/ ring

def hdd (s t a b e : ℝ) : ℝ := 1 + 2 * |s| * a + 2 * |t| * e + 4 * |s| * |t| * (a * e - b * b)
lemma hdd_pos (s t) : 0 < hdd s t g.a g.b g.e := by have := g.ha; have := g.he; have := g.hd; unfold hdd; /-> this✝¹ : 0 < g.a;  this✝ : 0 < g.e;  this : 0 < g.a * g.e - g.b * g.b  ⊢ 0 < 1 + 2 * |s| * g.a + 2 * |t| * g.e + 4 * |s| * |t| * (g.a * g.e - g.b * g.b) -/ positivity
def ofc (m a b e u v : ℝ) : ℝ := m / ms2 1 a b e (a * u + b * v) (b * u + e * v)
def of (m a b e u v : ℝ) (ha : 0 < a) (hd : 0 < a * e - b * b) : P2 := ⟨ofc m a b e u v, a, b, e, a * u + b * v, b * u + e * v, ha, hd⟩
lemma of_ms (m a b e u v ha hd) : (of m a b e u v ha hd).ms = m := by
  simp only [ms, of, ofc, ms2, pi3]; generalize a * e - b * b = d at *
  --> d : ℝ;  hd : 0 < d
  --> ⊢ m / (1 * π ^ 3 * rexp (((a * u + b * v) * (e * (a * u + b * v) - b * (b * u + e * v) - b * (b * u + e * v)) + a * (b * u + e * v) * (b * u + e * v)) / d) / (d * √d)) * π ^ 3 * rexp (((a * u + b * v) * (e * (a * u + b * v) - b * (b * u + e * v) - b * (b * u + e * v)) + a * (b * u + e * v) * (b * u + e * v)) / d) / (d * √d) = m
  generalize hz : exp _ = z; have : 0 < z := hz ▸ exp_pos _; /-> z : ℝ;  hz : rexp (((a * u + b * v) * (e * (a * u + b * v) - b * (b * u + e * v) - b * (b * u + e * v)) + a * (b * u + e * v) * (b * u + e * v)) / d) = z  ⊢ m / (1 * π ^ 3 * z / (d * √d)) * π ^ 3 * z / (d * √d) = m -/ field_simp
lemma of_m1 (m a b e u v ha hd) : (of m a b e u v ha hd).m1 = u := by rw [m1_eq, div_eq_iff (det_pos _).ne']; simp only [of, det]; /-> ⊢ e * (a * u + b * v) - b * (b * u + e * v) = u * (a * e - b * b) -/ ring
lemma of_m2 (m a b e u v ha hd) : (of m a b e u v ha hd).m2 = v := by rw [m2_eq, div_eq_iff (det_pos _).ne']; simp only [of, det]; /-> ⊢ a * (b * u + e * v) - b * (a * u + b * v) = v * (a * e - b * b) -/ ring
lemma heat_det (s t : ℝ) : (g.a + 2 * |t| * g.det) / hdd s t g.a g.b g.e * ((g.e + 2 * |s| * g.det) / hdd s t g.a g.b g.e) -
    g.b / hdd s t g.a g.b g.e * (g.b / hdd s t g.a g.b g.e) = g.det / hdd s t g.a g.b g.e := by
  have := g.hdd_pos s t; field_simp; simp only [hdd, det]; /-> this : 0 < hdd s t g.a g.b g.e  ⊢ (g.a + 2 * |t| * (g.a * g.e - g.b * g.b)) * (g.e + 2 * (g.a * g.e - g.b * g.b) * |s|) - g.b ^ 2 = (g.a * g.e - g.b * g.b) * (1 + 2 * |s| * g.a + 2 * |t| * g.e + 4 * |s| * |t| * (g.a * g.e - g.b * g.b)) -/ ring
def heat (s t : ℝ) (g : P2) : P2 := of g.ms ((g.a + 2 * |t| * g.det) / hdd s t g.a g.b g.e) (g.b / hdd s t g.a g.b g.e)
  ((g.e + 2 * |s| * g.det) / hdd s t g.a g.b g.e) g.m1 g.m2 (by have := g.ha; have := g.det_pos; have := g.hdd_pos s t; /-> this✝¹ : 0 < g.a;  this✝ : 0 < g.det;  this : 0 < hdd s t g.a g.b g.e  ⊢ 0 < (g.a + 2 * |t| * g.det) / hdd s t g.a g.b g.e -/ positivity)
  (by rw [heat_det]; /-> ⊢ 0 < g.det / hdd s t g.a g.b g.e -/ exact div_pos g.det_pos (g.hdd_pos s t))
lemma ft' (k θ) : pg2.FT k θ (io g.ev) = exp (-(g.e * ‖k.1‖ ^ 2 - 2 * g.b * inner ℝ k.1 k.2 + g.a * ‖k.2‖ ^ 2) / (4 * g.det)) *
    (g.ms * cos (pg2.b k (zv g.m1, zv g.m2) + θ)) := by
  have := g.ha; have := g.det_pos
  --> this✝ : 0 < g.a;  this : 0 < g.det
  rw [ft, mul_comm g.ms, mul_assoc _ g.ms]; congr 1
  --> ⊢ ge (1 / (4 * g.a)) k.1 * ge (1 / (4 * (g.det / g.a))) (k.2 + (-g.b / g.a) • k.1) = …
  simp only [ge, ← exp_add, nsq, inn]; congr 1; rw [g.e_eq]; simp; field_simp; ring
end P2

def q1 (k : X2) : ℝ := pg2.qq (fun j => s1.e.symm (ek j, 0)) k
def q2 (k : X2) : ℝ := pg2.qq (fun j => s2.e.symm (ek j, 0)) k
lemma q1_eq (k) : q1 k = ‖k.1‖ ^ 2 / 2 := by simp only [q1, Pg.qq, pg2, inn, nsq, Fin.sum_univ_three]; simp; /-> ⊢ 2⁻¹ * (k.1.ofLp 0 ^ 2 + k.1.ofLp 1 ^ 2 + k.1.ofLp 2 ^ 2) = (k.1.ofLp 0 ^ 2 + k.1.ofLp 1 ^ 2 + k.1.ofLp 2 ^ 2) / 2 -/ ring
lemma q2_eq (k) : q2 k = ‖k.2‖ ^ 2 / 2 := by simp only [q2, Pg.qq, pg2, inn, nsq, Fin.sum_univ_three]; simp; ring
lemma P2.heat_mul (s t : ℝ) (g : P2) : pg2.Mul (fun k => exp (-(|s| * q1 k + |t| * q2 k))) g.ev (g.heat s t).ev := by
  have := g.det_pos; have := g.hdd_pos s t
  --> this✝ : 0 < g.det;  this : 0 < hdd s t g.a g.b g.e
  refine ⟨par _, fun k θ => ?_⟩
  --> k : X2;  θ : ℝ
  --> ⊢ (pg2.FT k θ) (io (heat s t g).ev) = (fun k => rexp (-(|s| * q1 k + |t| * q2 k))) k * (pg2.FT k θ) (io g.ev)
  rw [ft', ft', show (g.heat s t).det = _ from g.heat_det s t]
  --> ⊢ rexp (-((heat s t g).e * ‖k.1‖ ^ 2 - 2 * (heat s t g).b * inner ℝ k.1 k.2 + (heat s t g).a * ‖k.2‖ ^ 2) / (4 * (g.det / hdd s t g.a g.b g.e))) * ((heat s t g).ms * cos (pg2.b k (zv (heat s t g).m1, zv (heat s t g).m2) + θ)) = … * (rexp (-(g.e * ‖k.1‖ ^ 2 - 2 * g.b * inner ℝ k.1 k.2 + g.a * ‖k.2‖ ^ 2) / (4 * g.det)) * (g.ms * cos (pg2.b k (zv g.m1, zv g.m2) + θ)))
  simp only [heat, of_ms, of_m1, of_m2]; rw [← mul_assoc (exp _) (exp _), ← exp_add]; congr 2
  simp only [of, q1_eq, q2_eq]; field_simp; /-> ⊢ -(2 * ((g.e + 2 * |s| * g.det) * ‖k.1‖ ^ 2 - 2 * g.b * inner ℝ k.1 k.2 + (g.a + 2 * g.det * |t|) * ‖k.2‖ ^ 2)) = -(g.det * 4 * (|s| * ‖k.1‖ ^ 2 + |t| * ‖k.2‖ ^ 2)) + -(2 * …) -/ ring
end Gauss

section Hydro
section abs
variable {W : Type*} [AddCommGroup W] [Module ℝ W]
lemma proj_ex {M : BF W} (h : PS M) (P : Submodule ℝ W) (hP : P.FG) : ∀ f, ∃ s ∈ P, ∀ p ∈ P, M (f - s) p = 0 := by
  classical
  obtain ⟨t, rfl⟩ := hP
  --> t : Finset W  ⊢ ∀ (f : W), ∃ s ∈ Submodule.span ℝ ↑t, ∀ p ∈ Submodule.span ℝ ↑t, (M (f - s)) p = 0
  induction t using Finset.induction_on with
  --> ⊢ ∀ (f : W), ∃ s ∈ Submodule.span ℝ ↑∅, ∀ p ∈ Submodule.span ℝ ↑∅, (M (f - s)) p = 0
  | empty => simp
  | insert a t _ ih =>
    --> a : W;  a✝ : a ∉ t
    --> ih : ∀ (f : W), ∃ s ∈ Submodule.span ℝ ↑t, ∀ p ∈ Submodule.span ℝ ↑t, (M (f - s)) p = 0
    --> ⊢ ∀ (f : W), ∃ s ∈ Submodule.span ℝ ↑(insert a t), ∀ p ∈ Submodule.span ℝ ↑(insert a t), (M (f - s)) p = 0
    intro f
    --> f : W
    obtain ⟨s, hs, e⟩ := ih f; obtain ⟨u, hu, k⟩ := ih a
    --> s : W;  hs : s ∈ Submodule.span ℝ ↑t;  e : ∀ p ∈ Submodule.span ℝ ↑t, (M (f - s)) p = 0;  u : W
    --> hu : u ∈ Submodule.span ℝ ↑t;  k : ∀ p ∈ Submodule.span ℝ ↑t, (M (a - u)) p = 0
    simp only [Finset.coe_insert, Submodule.mem_span_insert]
    --> ⊢ ∃ s, (∃ a_1, ∃ z ∈ Submodule.span ℝ ↑t, s = a_1 • a + z) ∧ ∀ (p : W), (∃ a_1, ∃ z ∈ Submodule.span ℝ ↑t, p = a_1 • a + z) → (M (f - s)) p = 0
    set c := M (f - s) (a - u) / M (a - u) (a - u)
    have hc : M (f - s) (a - u) = c * M (a - u) (a - u) := by
      by_cases z : M (a - u) (a - u) = 0
      --> z : (M (a - u)) (a - u) = 0
      · have := h.cs (f - s) (a - u); rw [z] at this ⊢; /-> this : |(M (f - s)) (a - u)| ≤ √((M (f - s)) (f - s)) * √0  ⊢ (M (f - s)) (a - u) = c * 0 -/ simpa only [Real.sqrt_zero, mul_zero, abs_nonpos_iff] using this
      --> z : ¬(M (a - u)) (a - u) = 0
      · exact (div_mul_cancel₀ _ z).symm
    refine ⟨_, ⟨c, s - c • u, sub_mem hs (Submodule.smul_mem _ _ hu), rfl⟩, ?_⟩
    --> ⊢ ∀ (p : W), (∃ a_1, ∃ z ∈ Submodule.span ℝ ↑t, p = a_1 • a + z) → (M (f - (c • a + (s - c • u)))) p = 0
    rintro _ ⟨b, z, hz, rfl⟩
    --> b : ℝ;  z : W;  hz : z ∈ Submodule.span ℝ ↑t  ⊢ (M (f - (c • a + (s - c • u)))) (b • a + z) = 0
    have e1 := e u hu; have e2 := e z hz; have k1 := k u hu; have k2 := k z hz
    --> e1 : (M (f - s)) u = 0;  e2 : (M (f - s)) z = 0;  k1 : (M (a - u)) u = 0;  k2 : (M (a - u)) z = 0
    simp only [map_sub, map_add, map_smul, LinearMap.sub_apply, LinearMap.add_apply, LinearMap.smul_apply, smul_eq_mul] at *
    --> ih : ∀ (f : W), ∃ s ∈ Submodule.span ℝ ↑t, ∀ p ∈ Submodule.span ℝ ↑t, (M f) p - (M s) p = 0
    --> e : ∀ p ∈ Submodule.span ℝ ↑t, (M f) p - (M s) p = 0
    --> k : ∀ p ∈ Submodule.span ℝ ↑t, (M a) p - (M u) p = 0
    --> hc : (M f) a - (M s) a - ((M f) u - (M s) u) = c * ((M a) a - (M u) a - ((M a) u - (M u) u))
    --> e1 : (M f) u - (M s) u = 0;  e2 : (M f) z - (M s) z = 0;  k1 : (M a) u - (M u) u = 0
    --> k2 : (M a) z - (M u) z = 0
    --> ⊢ b * ((M f) a - (c * (M a) a + ((M s) a - c * (M u) a))) + ((M f) z - (c * (M a) z + ((M s) z - c * (M u) z))) = 0
    linear_combination b * hc + b * e1 + e2 - b * c * k1 - c * k2

def fil (H : ℕ → Submodule ℝ W) : ℕ → Submodule ℝ W
  | 0 => ⊥
  | n + 1 => fil H n ⊔ H n

lemma ladder {E M : BF W} (hE : PS E) (hM : PS M) (H : ℕ → Submodule ℝ W) (fg : ∀ n, (H n).FG) {κ : ℝ} (hκ : 0 < κ)
    (h : ∀ d, ∀ p ∈ H d, ∃ q ∈ fil H d, ∀ g, E g p = κ * (d + 1) * M g p + M g q) (d : ℕ) :
    ∀ (n : ℕ) (f : W), (∀ p ∈ fil H n, M f p = 0) → ∀ p ∈ fil H (n + d), κ * (n + 1) * (M f f - M (f - p) (f - p)) ≤ E f f := by
  have fg' : ∀ n, (fil H n).FG := fun n => by induction n with
    --> ⊢ (fil H 0).FG
    | zero => exact Submodule.fg_bot
    --> n : ℕ;  ih : (fil H n).FG  ⊢ (fil H (n + 1)).FG
    | succ n ih => exact ih.sup (fg n)
  have h' : ∀ d : ℕ, ∀ p ∈ fil H (d + 1), ∃ q ∈ fil H d, ∀ g, E g p = κ * (d + 1) * M g p + M g q := fun d => by
    --> ⊢ ∀ p ∈ fil H (d + 1), ∃ q ∈ fil H d, ∀ (g : W), (E g) p = κ * (↑d + 1) * (M g) p + (M g) q
    induction d with
    --> ⊢ ∀ p ∈ fil H (0 + 1), ∃ q ∈ fil H 0, ∀ (g : W), (E g) p = κ * (↑0 + 1) * (M g) p + (M g) q
    | zero => simpa only [fil, bot_sup_eq] using h 0
    | succ d ih =>
      --> ih : ∀ p ∈ fil H (d + 1), ∃ q ∈ fil H d, ∀ (g : W), (E g) p = κ * (↑d + 1) * (M g) p + (M g) q
      --> ⊢ ∀ p ∈ fil H (d + 1 + 1), ∃ q ∈ fil H (d + 1), ∀ (g : W), (E g) p = κ * (↑(d + 1) + 1) * (M g) p + (M g) q
      intro p hp; obtain ⟨a, ha, b, hb, rfl⟩ := Submodule.mem_sup.1 hp
      --> a : W;  ha : a ∈ fil H (d + 1);  b : W;  hb : b ∈ H (d + 1);  hp : a + b ∈ fil H (d + 1 + 1)
      --> ⊢ ∃ q ∈ fil H (d + 1), ∀ (g : W), (E g) (a + b) = κ * (↑(d + 1) + 1) * (M g) (a + b) + (M g) q
      obtain ⟨q, hq, e⟩ := ih a ha; obtain ⟨r, hr, k⟩ := h _ b hb
      --> q : W;  hq : q ∈ fil H d;  e : ∀ (g : W), (E g) a = κ * (↑d + 1) * (M g) a + (M g) q;  r : W
      --> hr : r ∈ fil H (d + 1);  k : ∀ (g : W), (E g) b = κ * (↑(d + 1) + 1) * (M g) b + (M g) r
      exact ⟨q + r - κ • a, sub_mem (add_mem (Submodule.mem_sup_left hq) hr) (Submodule.smul_mem _ _ ha), fun g => by simp [e, k]; /-> g : W  ⊢ κ * (↑d + 1) * (M g) a + (M g) q + (κ * (↑d + 1 + 1) * (M g) b + (M g) r) = κ * (↑d + 1 + 1) * ((M g) a + (M g) b) + ((M g) q + (M g) r - κ * (M g) a) -/ ring⟩
  induction d with
  | zero =>
    --> ⊢ ∀ (n : ℕ) (f : W), (∀ p ∈ fil H n, (M f) p = 0) → ∀ p ∈ fil H (n + 0), …
    intro n f hf p hp
    --> n : ℕ;  f : W;  hf : ∀ p ∈ fil H n, (M f) p = 0;  p : W;  hp : p ∈ fil H (n + 0)
    refine le_trans (mul_nonpos_of_nonneg_of_nonpos (by positivity) ?_) (hE.nn f)
    --> ⊢ (M f) f - (M (f - p)) (f - p) ≤ 0
    simp [hM.symm p f, hf p hp, hM.nn]
  | succ d ih =>
    --> ih : ∀ (n : ℕ) (f : W), (∀ p ∈ fil H n, (M f) p = 0) → ∀ p ∈ fil H (n + d), κ * (↑n + 1) * ((M f) f - (M (f - p)) (f - p)) ≤ (E f) f
    --> ⊢ ∀ (n : ℕ) (f : W), (∀ p ∈ fil H n, (M f) p = 0) → ∀ p ∈ fil H (n + (d + 1)), …
    intro n f hf p hp
    --> n : ℕ;  f : W;  hf : ∀ p ∈ fil H n, (M f) p = 0;  p : W;  hp : p ∈ fil H (n + (d + 1))
    obtain ⟨s, hs, o⟩ := proj_ex hM _ (fg' (n + 1)) f
    --> s : W;  hs : s ∈ fil H (n + 1);  o : ∀ p ∈ fil H (n + 1), (M (f - s)) p = 0
    obtain ⟨u, rfl⟩ : ∃ u, f = u + s := ⟨f - s, by simp⟩
    --> ⊢ κ * (↑n + 1) * ((M (u + s)) (u + s) - (M (u + s - p)) (u + s - p)) ≤ (E (u + s)) (u + s)
    rw [add_sub_cancel_right] at o
    --> o : ∀ p ∈ fil H (n + 1), (M u) p = 0
    obtain ⟨q, hq, e⟩ := h' n s hs
    --> q : W;  hq : q ∈ fil H n;  e : ∀ (g : W), (E g) s = κ * (↑n + 1) * (M g) s + (M g) q
    have mono : Monotone (fil H) := monotone_nat_of_le_succ fun n => le_sup_left
    have i := ih (n + 1) u o (p - s) (sub_mem (mono (by omega) hp) (mono (by omega) hs))
    --> i : κ * (↑(n + 1) + 1) * ((M u) u - (M (u - (p - s))) (u - (p - s))) ≤ (E u) u
    rw [sub_sub_eq_add_sub] at i; generalize M (u + s - p) (u + s - p) = z at *
    --> z : ℝ;  i : κ * (↑(n + 1) + 1) * ((M u) u - z) ≤ (E u) u
    --> ⊢ κ * (↑n + 1) * ((M (u + s)) (u + s) - z) ≤ (E (u + s)) (u + s)
    have o1 := o s hs; have o2 := o q (Submodule.mem_sup_left hq); have o3 := hf q hq
    --> o1 : (M u) s = 0;  o2 : (M u) q = 0;  o3 : (M (u + s)) q = 0
    simp only [map_add, LinearMap.add_apply, o2, zero_add] at o3
    --> o3 : (M s) q = 0
    simp only [map_add, LinearMap.add_apply, hE.symm s u, hM.symm s u, e, o1, o2, o3]
    --> ⊢ κ * (↑n + 1) * ((M u) u + 0 + (0 + (M s) s) - z) ≤ (E u) u + (κ * (↑n + 1) * 0 + 0) + (κ * (↑n + 1) * 0 + 0 + (κ * (↑n + 1) * (M s) s + 0))
    push_cast at i
    --> i : κ * (↑n + 1 + 1) * ((M u) u - z) ≤ (E u) u
    have : 0 ≤ κ * (n + 1) := by positivity
    rcases le_total 0 (M u u - z) with l | l <;> nlinarith [hE.nn u]

lemma lehmann {ι : Type} [Fintype ι] (A : BF W) (sy : ∀ f g, A f g = A g f) (U : Submodule ℝ W) (ℓ : W →ₗ[ℝ] ι → ℝ)
    (h : ∀ f ∈ U, ℓ f = 0 → 0 ≤ A f f) {n : ℕ} (hn : Fintype.card ι = n) (s : ℕ → W) (hs : ∀ i, s i ∈ U) {ε : ℝ} (hε : 0 < ε)
    (neg : Numerics.psd n fun i j => -A (s i) (s j) - if i = j then ε else 0) (f : W) (hf : f ∈ U) (o : ∀ i < n, A f (s i) = 0) : 0 ≤ A f f := by
  let L := Fintype.linearCombination ℝ fun i : Fin n => s i
  have mem : ∀ x, L x ∈ U := fun x => by rw [Fintype.linearCombination_apply]; /-> x : Fin n → ℝ  ⊢ ∑ i, x i • s ↑i ∈ U -/ exact Submodule.sum_mem _ fun i _ => Submodule.smul_mem _ _ (hs _)
  have ng : ∀ x, A (L x) (L x) ≤ -ε * ∑ i, x i ^ 2 := fun x => by
    --> x : Fin n → ℝ  ⊢ (A (L x)) (L x) ≤ -ε * ∑ i, x i ^ 2
    have := neg fun i => if h : i < n then x ⟨i, h⟩ else 0
    --> this : 0 ≤ ∑ i ∈ Finset.range n, ∑ j ∈ Finset.range n, (if h : i < n then x ⟨i, h⟩ else 0) * (fun i j => -(A (s i)) (s j) - if i = j then ε else 0) i j * if h : j < n then x ⟨j, h⟩ else 0
    simp only [Finset.sum_range, Fin.is_lt, dif_pos, Fin.val_inj, Fin.eta] at this
    --> this : 0 ≤ ∑ x_1, ∑ x_2, x x_1 * (-(A (s ↑x_1)) (s ↑x_2) - if x_1 = x_2 then ε else 0) * x x_2
    rw [← sub_nonneg]; refine this.trans_eq ?_
    --> ⊢ ∑ x_1, ∑ x_2, x x_1 * (-(A (s ↑x_1)) (s ↑x_2) - if x_1 = x_2 then ε else 0) * x x_2 = -ε * ∑ i, x i ^ 2 - (A (L x)) (L x)
    simp only [L, Fintype.linearCombination_apply, map_sum, map_smul, LinearMap.sum_apply, LinearMap.smul_apply, smul_eq_mul, Finset.mul_sum, ← Finset.sum_sub_distrib]
    --> ⊢ … = ∑ x_1, (-ε * x x_1 ^ 2 - ∑ i, x x_1 * (x i * (A (s ↑i)) (s ↑x_1)))
    congr 1; ext i
    --> i : Fin n
    --> ⊢ ∑ x_1, x i * (-(A (s ↑i)) (s ↑x_1) - if i = x_1 then ε else 0) * x x_1 = -ε * x i ^ 2 - ∑ i_1, x i * (x i_1 * (A (s ↑i_1)) (s ↑i))
    simp [mul_sub, sub_mul, sy _ (s i), mul_right_comm _ (A _ _), ← mul_assoc]; /-> ⊢ -∑ x_1, x i * x x_1 * (A (s ↑i)) (s ↑x_1) - x i * ε * x i = -(ε * x i ^ 2) - ∑ x_1, x i * x x_1 * (A (s ↑i)) (s ↑x_1) -/ ring
  have inj : Function.Injective (ℓ ∘ₗ L) := (injective_iff_map_eq_zero _).2 fun x hx => by
    --> x : Fin n → ℝ;  hx : (ℓ ∘ₗ L) x = 0  ⊢ x = 0
    have := (h _ (mem x) hx).trans (ng x)
    --> this : 0 ≤ -ε * ∑ i, x i ^ 2
    ext i
    --> i : Fin n  ⊢ x i = 0 i
    have k := Finset.single_le_sum (fun i _ => sq_nonneg (x i)) (Finset.mem_univ i)
    --> k : x i ^ 2 ≤ ∑ x_1, x x_1 ^ 2
    exact pow_eq_zero_iff (n := 2) (by norm_num) |>.1 (le_antisymm (by nlinarith) (sq_nonneg _))
  obtain ⟨x, hx⟩ := (LinearMap.injective_iff_surjective_of_finrank_eq_finrank (by simp [hn])).1 inj (ℓ f)
  --> x : Fin n → ℝ;  hx : (ℓ ∘ₗ L) x = ℓ f
  have := h (f - L x) (sub_mem hf (mem x)) (by rw [map_sub, ← hx]; /-> ⊢ (ℓ ∘ₗ L) x - ℓ (L x) = 0 -/ exact sub_self _)
  --> this : 0 ≤ (A (f - L x)) (f - L x)
  have z : A f (L x) = 0 := by simp [L, Fintype.linearCombination_apply, o]
  simp only [map_sub, LinearMap.sub_apply, sy _ f, z] at this
  --> this : 0 ≤ (A f) f - 0 - (0 - (A (L x)) (L x))
  have p : 0 ≤ ε * ∑ i, x i ^ 2 := by positivity
  linarith [ng x]
end abs

lemma pol_norm : Pol fun x : Space => ‖x‖ := .of_le (by fun_prop) 0 1 (by simp)
def co (x : Space) : Fin 4 → ℝ := ![x 0, x 1, x 2, ‖x‖]
abbrev Py := MvPolynomial (Fin 4) ℝ
open MvPolynomial in
lemma pol_ev (p : Py) : Pol fun x => eval (co x) p := by
  induction p using MvPolynomial.induction_on with
  --> a : ℝ  ⊢ Pol fun x => (eval (co x)) (C a)
  | C a => simpa using Pol.const a
  --> p q : MvPolynomial (Fin 4) ℝ;  a : Pol fun x => (eval (co x)) p;  b : Pol fun x => (eval (co x)) q
  --> ⊢ Pol fun x => (eval (co x)) (p + q)
  | add p q a b => simpa using a.add b
  | mul_X p i a =>
    --> p : MvPolynomial (Fin 4) ℝ;  i : Fin 4;  a : Pol fun x => (eval (co x)) p
    --> ⊢ Pol fun x => (eval (co x)) (p * X i)
    have k : ∀ j, Pol fun x : Space => x j := fun j => .of_le (by fun_prop) 0 1 fun x => by simpa using PiLp.norm_apply_le x j
    simp only [map_mul, eval_X]; refine a.mul ?_
    --> ⊢ Pol fun x => co x i
    fin_cases i; /-> ⊢ Pol fun x => co x ((fun i => i) ⟨0, ⋯⟩) -/ exacts [k 0, k 1, k 2, pol_norm]

lemma moment_zero {h : Space → ℝ} {δ : ℝ} (hδ : 0 < δ) (m : Measurable h) (i : ∀ w, Pol w → Integrable fun x => w x * exp (δ * ‖x‖) * h x)
    (z : ∀ (ξ : Space) (n : ℕ), ∫ x, inner ℝ x ξ ^ n * h x = 0) : h =ᵐ[volume] 0 := by
  have i0 : Integrable h := (i _ (.const 1)).mono m.aestronglyMeasurable (.of_forall fun x => by
    --> x : Space  ⊢ ‖h x‖ ≤ ‖1 * rexp (δ * ‖x‖) * h x‖
    simp only [one_mul, norm_mul, Real.norm_eq_abs, abs_exp]; /-> ⊢ |h x| ≤ rexp (δ * ‖x‖) * |h x| -/ exact le_mul_of_one_le_left (abs_nonneg _) (one_le_exp (by positivity)))
  have key : ∀ ξ : Space, ‖ξ‖ ≤ δ → ∀ j n : ℕ, ∫ x, ((inner ℝ x ξ ^ n * h x : ℝ) : ℂ) * Complex.exp ((j * inner ℝ x ξ : ℝ) * Complex.I) = 0 := fun ξ hξ j => by
    --> ξ : Space;  hξ : ‖ξ‖ ≤ δ;  j : ℕ
    --> ⊢ ∀ (n : ℕ), ∫ (x : Space), ↑(inner ℝ x ξ ^ n * h x) * Complex.exp (↑(↑j * inner ℝ x ξ) * Complex.I) = 0
    induction j with
    --> ⊢ ∀ (n : ℕ), ∫ (x : Space), ↑(inner ℝ x ξ ^ n * h x) * Complex.exp (↑(↑0 * inner ℝ x ξ) * Complex.I) = 0
    | zero => intro n; /-> n : ℕ -/ simp only [Nat.cast_zero, zero_mul, Complex.ofReal_zero, Complex.exp_zero, mul_one, integral_complex_ofReal, z]
    | succ j ih =>
      --> ih : ∀ (n : ℕ), ∫ (x : Space), ↑(inner ℝ x ξ ^ n * h x) * Complex.exp (↑(↑j * inner ℝ x ξ) * Complex.I) = 0
      --> ⊢ ∀ (n : ℕ), ∫ (x : Space), ↑(inner ℝ x ξ ^ n * h x) * Complex.exp (↑(↑(j + 1) * inner ℝ x ξ) * Complex.I) = 0
      intro n
      --> n : ℕ
      have b : ∀ x : Space, |inner ℝ x ξ| ≤ δ * ‖x‖ := fun x => (abs_real_inner_le_norm _ _).trans (by rw [mul_comm]; /-> x : Space  ⊢ ‖ξ‖ * ‖x‖ ≤ δ * ‖x‖ -/ gcongr)
      have ex : ∀ t : ℝ, HasSum (fun k : ℕ => t ^ k / k.factorial) (exp t) := fun t => by rw [Real.exp_eq_exp_ℝ]; /-> t : ℝ  ⊢ HasSum (fun k => t ^ k / ↑k.factorial) (NormedSpace.exp t) -/ exact NormedSpace.expSeries_div_hasSum_exp t
      refine HasSum.unique (hasSum_integral_of_dominated_convergence (μ := volume)
        (F := fun (k : ℕ) x => Complex.I ^ k / k.factorial * (((inner ℝ x ξ ^ (n + k) * h x : ℝ) : ℂ) * Complex.exp ((j * inner ℝ x ξ : ℝ) * Complex.I)))
        (fun k x => (δ * ‖x‖) ^ n * ((δ * ‖x‖) ^ k / k.factorial) * |h x|) (fun k => Measurable.aestronglyMeasurable (by fun_prop))
        (fun k => .of_forall fun x => ?_) (.of_forall fun x => (((ex _).mul_left _).mul_right _).summable) ?_ (.of_forall fun x => ?_)) ?_
      --> k : ℕ;  x : Space
      --> ⊢ ‖Complex.I ^ k / ↑k.factorial * (↑(inner ℝ x ξ ^ (n + k) * h x) * Complex.exp (↑(↑j * inner ℝ x ξ) * Complex.I))‖ ≤ (δ * ‖x‖) ^ n * ((δ * ‖x‖) ^ k / ↑k.factorial) * |h x|
      · simp only [norm_mul, Complex.norm_exp_ofReal_mul_I, Complex.norm_real, norm_div, norm_pow, Complex.norm_I, one_pow, Complex.norm_natCast, Real.norm_eq_abs]
        --> ⊢ 1 / ↑k.factorial * (|inner ℝ x ξ| ^ (n + k) * |h x| * 1) ≤ …
        calc _ ≤ 1 / k.factorial * ((δ * ‖x‖) ^ (n + k) * |h x| * 1) := by gcongr; /-> ⊢ |inner ℝ x ξ| ≤ δ * ‖x‖ -/ exact b x
          _ = _ := by ring
      --> ⊢ Integrable (fun a => ∑' (n_1 : ℕ), (δ * ‖a‖) ^ n * ((δ * ‖a‖) ^ n_1 / ↑n_1.factorial) * |h a|) volume
      · refine (i _ (((Pol.const δ).mul pol_norm).pow n)).abs.congr (.of_forall fun x => ?_)
        --> x : Space  ⊢ (fun a => |(δ * ‖a‖) ^ n * rexp (δ * ‖a‖) * h a|) x = … x
        beta_reduce; /-> ⊢ |(δ * ‖x‖) ^ n * rexp (δ * ‖x‖) * h x| = ∑' (n_1 : ℕ), (δ * ‖x‖) ^ n * ((δ * ‖x‖) ^ n_1 / ↑n_1.factorial) * |h x| -/ rw [(((ex _).mul_left _).mul_right _).tsum_eq, abs_mul, abs_of_nonneg (by positivity)]
      --> x : Space
      --> ⊢ HasSum (fun n_1 => Complex.I ^ n_1 / ↑n_1.factorial * (↑(inner ℝ x ξ ^ (n + n_1) * h x) * Complex.exp (↑(↑j * inner ℝ x ξ) * Complex.I))) (↑(inner ℝ x ξ ^ n * h x) * …)
      · have := (NormedSpace.expSeries_div_hasSum_exp ((inner ℝ x ξ : ℝ) * Complex.I)).mul_right (((inner ℝ x ξ ^ n * h x : ℝ) : ℂ) * Complex.exp ((j * inner ℝ x ξ : ℝ) * Complex.I))
        --> this : HasSum (fun i => (↑(inner ℝ x ξ) * Complex.I) ^ i / ↑i.factorial * (↑(inner ℝ x ξ ^ n * h x) * Complex.exp (↑(↑j * inner ℝ x ξ) * Complex.I))) (NormedSpace.exp (↑(inner ℝ x ξ) * Complex.I) * (↑(inner ℝ x ξ ^ n * h x) * Complex.exp (↑(↑j * inner ℝ x ξ) * Complex.I)))
        rw [← Complex.exp_eq_exp_ℂ] at this
        --> this : HasSum … (Complex.exp (↑(inner ℝ x ξ) * Complex.I) * …)
        refine (congrArg₂ (fun f (a : ℂ) => HasSum f a) ?_ ?_).mp this
        --> ⊢ (fun i => (↑(inner ℝ x ξ) * Complex.I) ^ i / ↑i.factorial * (↑(inner ℝ x ξ ^ n * h x) * …)) = fun n_1 => Complex.I ^ n_1 / ↑n_1.factorial * (↑(inner ℝ x ξ ^ (n + n_1) * h x) * Complex.exp (↑(↑j * inner ℝ x ξ) * Complex.I))
        · ext k; push_cast; /-> k : ℕ  ⊢ (↑(inner ℝ x ξ) * Complex.I) ^ k / ↑k.factorial * (↑(inner ℝ x ξ) ^ n * ↑(h x) * Complex.exp (↑j * ↑(inner ℝ x ξ) * Complex.I)) = Complex.I ^ k / ↑k.factorial * (↑(inner ℝ x ξ) ^ (n + k) * ↑(h x) * Complex.exp (↑j * ↑(inner ℝ x ξ) * Complex.I)) -/ ring
        --> ⊢ Complex.exp (↑(inner ℝ x ξ) * Complex.I) * (↑(inner ℝ x ξ ^ n * h x) * …) = ↑(inner ℝ x ξ ^ n * h x) * …
        · push_cast; simp only [add_mul, Complex.exp_add]; /-> ⊢ … * (↑(inner ℝ x ξ) ^ n * ↑(h x) * Complex.exp (↑j * ↑(inner ℝ x ξ) * Complex.I)) = ↑(inner ℝ x ξ) ^ n * ↑(h x) * (Complex.exp (↑j * ↑(inner ℝ x ξ) * Complex.I) * Complex.exp (1 * ↑(inner ℝ x ξ) * Complex.I)) -/ ring_nf
      --> ⊢ HasSum (fun n_1 => ∫ (a : Space), Complex.I ^ n_1 / ↑n_1.factorial * (↑(inner ℝ a ξ ^ (n + n_1) * h a) * Complex.exp (↑(↑j * inner ℝ a ξ) * Complex.I))) 0
      · simp only [integral_const_mul, ih, mul_zero]; /-> ⊢ HasSum (fun n => 0) 0 -/ exact hasSum_zero
  have ft : ∀ ξ : Space, ∫ x, (h x : ℂ) * Complex.exp ((inner ℝ x ξ : ℝ) * Complex.I) = 0 := fun ξ => by
    --> ξ : Space  ⊢ ∫ (x : Space), ↑(h x) * Complex.exp (↑(inner ℝ x ξ) * Complex.I) = 0
    obtain ⟨j, hj⟩ := exists_nat_gt (‖ξ‖ / δ)
    --> j : ℕ;  hj : ‖ξ‖ / δ < ↑j
    have j0 : (0 : ℝ) < j := lt_of_le_of_lt (by positivity) hj
    have := key ((j : ℝ)⁻¹ • ξ) (by rw [norm_smul, norm_inv, Real.norm_natCast, inv_mul_le_iff₀ j0]; exact ((div_lt_iff₀ hδ).1 hj).le) j 0
    --> this : ∫ (x : Space), ↑(inner ℝ x ((↑j)⁻¹ • ξ) ^ 0 * h x) * Complex.exp (↑(↑j * inner ℝ x ((↑j)⁻¹ • ξ)) * Complex.I) = 0
    simpa only [pow_zero, one_mul, inner_smul_right, mul_inv_cancel_left₀ j0.ne'] using this
  have f1 := isFiniteMeasure_withDensity_ofReal i0.2
  --> f1 : IsFiniteMeasure (volume.withDensity fun x => ENNReal.ofReal (h x))
  have f2 := isFiniteMeasure_withDensity_ofReal i0.neg.2
  --> f2 : IsFiniteMeasure (volume.withDensity fun x => ENNReal.ofReal ((-h) x))
  have ii : ∀ {h : Space → ℝ}, Integrable h → ∀ ξ, Integrable fun x => (max (h x) 0) • Complex.exp ((inner ℝ x ξ : ℝ) * Complex.I) := fun i ξ =>
    i.pos_part.smul_bdd 1 (Measurable.aestronglyMeasurable (by fun_prop)) (.of_forall fun x => (Complex.norm_exp_ofReal_mul_I _).le)
  have e : volume.withDensity (fun x => ENNReal.ofReal (h x)) = volume.withDensity fun x => ENNReal.ofReal ((-h) x) := by
    refine Measure.ext_of_charFun (funext fun ξ => ?_)
    --> ξ : Space  ⊢ charFun … ξ = charFun (volume.withDensity fun x => ENNReal.ofReal ((-h) x)) ξ
    rw [charFun_apply, charFun_apply, integral_withDensity_eq_integral_toReal_smul m.ennreal_ofReal (by simp),
      integral_withDensity_eq_integral_toReal_smul (by fun_prop) (by simp)]
    --> ⊢ ∫ (x : Space), (ENNReal.ofReal (h x)).toReal • Complex.exp (↑(inner ℝ x ξ) * Complex.I) ∂volume = ∫ (x : Space), (ENNReal.ofReal ((-h) x)).toReal • Complex.exp (↑(inner ℝ x ξ) * Complex.I)
    simp only [ENNReal.toReal_ofReal']
    --> ⊢ ∫ (x : Space), max (h x) 0 • … ∂volume = ∫ (x : Space), max ((-h) x) 0 • …
    rw [← sub_eq_zero, ← integral_sub (ii i0 ξ) (ii i0.neg ξ), ← ft ξ]
    --> ⊢ ∫ (a : Space), max (h a) 0 • Complex.exp (↑(inner ℝ a ξ) * Complex.I) - max ((-h) a) 0 • Complex.exp (↑(inner ℝ a ξ) * Complex.I) ∂volume = ∫ (x : Space), ↑(h x) * …
    simp only [← sub_smul, Pi.neg_apply, max_zero_sub_max_neg_zero_eq_self]; /-> ⊢ ∫ (a : Space), h a • … ∂volume = … -/ rfl
  filter_upwards [(withDensity_eq_iff_of_sigmaFinite (by fun_prop) (by fun_prop)).1 e] with x hx
  --> x : Space;  hx : ENNReal.ofReal (h x) = ENNReal.ofReal ((-h) x)  ⊢ h x = 0 x
  have := congrArg ENNReal.toReal hx
  --> this : (ENNReal.ofReal (h x)).toReal = (ENNReal.ofReal ((-h) x)).toReal
  simp only [ENNReal.toReal_ofReal', Pi.neg_apply] at this
  --> this : max (h x) 0 = max (-h x) 0
  rwa [← sub_eq_zero, max_zero_sub_max_neg_zero_eq_self] at this

section hy
open MvPolynomial
variable {κ : ℝ} (hκ : 0 < κ)
def Fp : Py →ₗ[ℝ] DS Space where
  toFun p := .mk _ ((pol_ev p).dec (dec_exp hκ))
  map_add' p q := FS.ext fun x => by show (_ : ℝ) * (_ : ℝ) = (_ : ℝ) * (_ : ℝ) + (_ : ℝ) * (_ : ℝ); /-> ⊢ (eval (co x)) (p + q) * rexp (-κ * ‖x‖) = (eval (co x)) p * rexp (-κ * ‖x‖) + (eval (co x)) q * rexp (-κ * ‖x‖) -/ rw [map_add, add_mul]
  map_smul' c p := FS.ext fun x => by show _ * _ = c * (_ * _); /-> ⊢ (eval (co x)) (c • p) * rexp (-κ * ‖x‖) = c * ((eval (co x)) p * rexp (-κ * ‖x‖)) -/ rw [smul_eval, mul_assoc]
lemma Fp_apply (p x) : Fp hκ p x = eval (co x) p * exp (-κ * ‖x‖) := rfl

lemma Fp_dense (f : DS Space) {ε : ℝ} (hε : 0 < ε) : ∃ p, BD (cw 0) (f - Fp hκ p) (f - Fp hκ p) < ε := by
  have sq : ∀ (x : Space) (a b : ℝ), √‖x‖⁻¹ * a * (√‖x‖⁻¹ * b) = cw 0 x * (a * b) := fun x a b => by
    --> x : Space;  a b : ℝ  ⊢ √‖x‖⁻¹ * a * (√‖x‖⁻¹ * b) = (cw 0) x * (a * b)
    rw [mul_mul_mul_comm, Real.mul_self_sqrt (by positivity)]; /-> ⊢ ‖x‖⁻¹ * (a * b) = (cw 0) x * (a * b) -/ simp
  have ml : ∀ {g : Space → ℝ}, Dec g → MemLp (fun x => √‖x‖⁻¹ * g x) 2 := fun {g} d =>
    (memLp_two_iff_integrable_sq (Measurable.aestronglyMeasurable (by have := d.1; fun_prop))).2 (by simpa only [pow_two, sq] using wint (cw 0) d d)
  let Φ : DS Space →ₗ[ℝ] Lp ℝ 2 (volume : Measure Space) := {
    toFun := fun g => (ml (ddec g)).toLp
    map_add' := fun f g => by rw [← MemLp.toLp_add]; congr 1; ext; /-> g : DS Space;  x✝ : Space  ⊢ √‖x✝‖⁻¹ * (f + g) x✝ = ((fun x => √‖x‖⁻¹ * f x) + fun x => √‖x‖⁻¹ * g x) x✝ -/ simp [mul_add]
    map_smul' := fun c f => by rw [← MemLp.toLp_const_smul]; congr 1; ext; simp; ring }
  have top : (LinearMap.range (Φ ∘ₗ Fp hκ)).topologicalClosure = ⊤ := by
    rw [Submodule.topologicalClosure_eq_top_iff, Submodule.eq_bot_iff]
    --> ⊢ ∀ x ∈ (Φ ∘ₗ Fp hκ).rangeᗮ, x = 0
    intro u hu
    --> u : ↥(Lp ℝ 2 volume);  hu : u ∈ (Φ ∘ₗ Fp hκ).rangeᗮ  ⊢ u = 0
    have mu := (Lp.stronglyMeasurable u).measurable
    --> mu : Measurable ↑↑u
    have := moment_zero (h := fun x => √‖x‖⁻¹ * exp (-κ * ‖x‖) * u x) (half_pos hκ) (by fun_prop)
      (fun w hw => ((ml (hw.dec (dec_exp (half_pos hκ)))).integrable_mul (Lp.memLp u)).congr (.of_forall fun x => by
        --> w : Space → ℝ;  hw : Pol w;  x : Space
        --> ⊢ ((fun x => √‖x‖⁻¹ * (w x * rexp (-(κ / 2) * ‖x‖))) * ↑↑u) x = (fun x => w x * rexp (κ / 2 * ‖x‖) * (√‖x‖⁻¹ * rexp (-κ * ‖x‖) * ↑↑u x)) x
        simp only [Pi.mul_apply]; rw [show -(κ / 2) * ‖x‖ = κ / 2 * ‖x‖ + -κ * ‖x‖ by ring, exp_add]; /-> ⊢ √‖x‖⁻¹ * (w x * (rexp (κ / 2 * ‖x‖) * rexp (-κ * ‖x‖))) * ↑↑u x = … -/ ring))
      fun ξ n => by
        --> ξ : Space;  n : ℕ  ⊢ ∫ (x : Space), inner ℝ x ξ ^ n * (√‖x‖⁻¹ * rexp (-κ * ‖x‖) * ↑↑u x) = 0
        rw [← hu _ ⟨(C (ξ 0) * X 0 + C (ξ 1) * X 1 + C (ξ 2) * X 2) ^ n, rfl⟩, L2.inner_def]
        --> ⊢ … = ∫ (a : Space), inner ℝ (↑↑((Φ ∘ₗ Fp hκ) ((C (ξ.ofLp 0) * X 0 + C (ξ.ofLp 1) * X 1 + C (ξ.ofLp 2) * X 2) ^ n)) a) (↑↑u a)
        refine integral_congr_ae ((ml (ddec (Fp hκ ((C (ξ 0) * X 0 + C (ξ 1) * X 1 + C (ξ 2) * X 2) ^ n)))).coeFn_toLp.mono fun x hx => ?_)
        --> x : Space
        --> hx : ↑↑(MemLp.toLp (fun x => √‖x‖⁻¹ * ((Fp hκ) ((C (ξ.ofLp 0) * X 0 + C (ξ.ofLp 1) * X 1 + C (ξ.ofLp 2) * X 2) ^ n)) x) ⋯) x = (fun x => √‖x‖⁻¹ * ((Fp hκ) ((C (ξ.ofLp 0) * X 0 + C (ξ.ofLp 1) * X 1 + C (ξ.ofLp 2) * X 2) ^ n)) x) x
        --> ⊢ (fun x => …) x = (fun a => …) x
        refine Eq.trans ?_ (congrArg (inner ℝ · (u x)) hx.symm)
        --> ⊢ … = inner ℝ ((fun x => √‖x‖⁻¹ * ((Fp hκ) …) x) x) (↑↑u x)
        simp [Fp_apply, inn, co]; /-> ⊢ (x.ofLp 0 * ξ.ofLp 0 + x.ofLp 1 * ξ.ofLp 1 + x.ofLp 2 * ξ.ofLp 2) ^ n * ((√‖x‖)⁻¹ * rexp (-(κ * ‖x‖)) * ↑↑u x) = ↑↑u x * ((√‖x‖)⁻¹ * ((ξ.ofLp 0 * x.ofLp 0 + ξ.ofLp 1 * x.ofLp 1 + ξ.ofLp 2 * x.ofLp 2) ^ n * rexp (-(κ * ‖x‖)))) -/ ring
    --> this : (fun x => √‖x‖⁻¹ * rexp (-κ * ‖x‖) * ↑↑u x) =ᵐ[volume] 0
    refine Lp.eq_zero_iff_ae_eq_zero.2 ?_
    --> ⊢ ↑↑u =ᵐ[volume] 0
    filter_upwards [this, volume.ae_ne 0] with x a b; /-> x : Space;  a : √‖x‖⁻¹ * rexp (-κ * ‖x‖) * ↑↑u x = 0 x;  b : x ≠ 0  ⊢ ↑↑u x = 0 x -/ simpa [b] using a
  have mem : Φ f ∈ closure (LinearMap.range (Φ ∘ₗ Fp hκ) : Set _) := by rw [← Submodule.topologicalClosure_coe, top]; /-> ⊢ Φ f ∈ ↑⊤ -/ trivial
  --> mem : Φ f ∈ closure ↑(Φ ∘ₗ Fp hκ).range
  obtain ⟨_, ⟨p, rfl⟩, d⟩ := Metric.mem_closure_iff.1 mem _ (Real.sqrt_pos.2 hε)
  --> p : Py;  d : dist (Φ f) ((Φ ∘ₗ Fp hκ) p) < √ε
  rw [dist_eq_norm, LinearMap.comp_apply, ← map_sub, Real.lt_sqrt (norm_nonneg _), ← real_inner_self_eq_norm_sq, L2.inner_def] at d
  --> d : ∫ (a : Space), inner ℝ (↑↑(Φ (f - (Fp hκ) p)) a) (↑↑(Φ (f - (Fp hκ) p)) a) < ε
  refine ⟨p, lt_of_eq_of_lt (integral_congr_ae ((ml (ddec (f - Fp hκ p))).coeFn_toLp.mono fun x hx => ?_)) d⟩
  --> x : Space
  --> hx : ↑↑(MemLp.toLp (fun x => √‖x‖⁻¹ * (f - (Fp hκ) p) x) ⋯) x = (fun x => √‖x‖⁻¹ * (f - (Fp hκ) p) x) x
  --> ⊢ (fun x => (cw 0) x * ((f - (Fp hκ) p) x * (f - (Fp hκ) p) x)) x = inner ℝ (↑↑(Φ (f - (Fp hκ) p)) x) (↑↑(Φ (f - (Fp hκ) p)) x)
  exact (sq _ _ _).symm.trans (congrArg (fun t => inner ℝ t t) hx.symm)

def dr (κ : ℝ) : Py →ₗ[ℝ] Py := (pderiv 3).toLinearMap - κ • LinearMap.id
def un (k : Fin 3) : DS Space →ₗ[ℝ] DS Space where
  toFun f := .mk _ ((pol_unit k).dec (ddec f))
  map_add' p q := FS.ext fun x => mul_add _ _ _
  map_smul' c p := FS.ext fun x => mul_left_comm _ _ _
def Gp (k : Fin 3) : Py →ₗ[ℝ] DS Space := Fp hκ ∘ₗ (pderiv k.castSucc).toLinearMap + un k ∘ₗ Fp hκ ∘ₗ dr κ
lemma Gp_apply (k p x) : Gp hκ k p x = Fp hκ (pderiv k.castSucc p) x + x k * ‖x‖⁻¹ * Fp hκ (dr κ p) x := rfl

lemma hld_Fp (k : Fin 3) (p : Py) {x : Space} (hx : x ≠ 0) : HasLineDerivAt ℝ (Fp hκ p) (Gp hκ k p x) x (ek k) := by
  have : HasLineDerivAt ℝ (fun x => eval (co x) p) (eval (co x) (pderiv k.castSucc p) + x k * ‖x‖⁻¹ * eval (co x) (pderiv 3 p)) x (ek k) := by
    induction p using MvPolynomial.induction_on with
    --> a : ℝ
    --> ⊢ HasLineDerivAt ℝ (fun x => (eval (co x)) (C a)) ((eval (co x)) ((pderiv k.castSucc) (C a)) + x.ofLp k * ‖x‖⁻¹ * (eval (co x)) ((pderiv 3) (C a))) x (ek k)
    | C a => simpa [HasLineDerivAt] using hasDerivAt_const (0 : ℝ) a
    --> p q : MvPolynomial (Fin 4) ℝ
    --> a : HasLineDerivAt ℝ (fun x => (eval (co x)) p) ((eval (co x)) ((pderiv k.castSucc) p) + x.ofLp k * ‖x‖⁻¹ * (eval (co x)) ((pderiv 3) p)) x (ek k)
    --> b : HasLineDerivAt ℝ (fun x => (eval (co x)) q) ((eval (co x)) ((pderiv k.castSucc) q) + x.ofLp k * ‖x‖⁻¹ * (eval (co x)) ((pderiv 3) q)) x (ek k)
    --> ⊢ HasLineDerivAt ℝ (fun x => (eval (co x)) (p + q)) ((eval (co x)) ((pderiv k.castSucc) (p + q)) + x.ofLp k * ‖x‖⁻¹ * (eval (co x)) ((pderiv 3) (p + q))) x (ek k)
    | add p q a b => simp only [map_add]; /-> ⊢ HasLineDerivAt ℝ (fun x => (eval (co x)) p + (eval (co x)) q) ((eval (co x)) ((pderiv k.castSucc) p) + (eval (co x)) ((pderiv k.castSucc) q) + x.ofLp k * ‖x‖⁻¹ * ((eval (co x)) ((pderiv 3) p) + (eval (co x)) ((pderiv 3) q))) x (ek k) -/ exact (HasDerivAt.fun_add a b).congr_deriv (by ring)
    | mul_X p i a =>
      --> p : MvPolynomial (Fin 4) ℝ;  i : Fin 4
      --> a : HasLineDerivAt ℝ (fun x => (eval (co x)) p) ((eval (co x)) ((pderiv k.castSucc) p) + x.ofLp k * ‖x‖⁻¹ * (eval (co x)) ((pderiv 3) p)) x (ek k)
      --> ⊢ HasLineDerivAt ℝ (fun x => (eval (co x)) (p * X i)) ((eval (co x)) ((pderiv k.castSucc) (p * X i)) + x.ofLp k * ‖x‖⁻¹ * (eval (co x)) ((pderiv 3) (p * X i))) x (ek k)
      have : HasLineDerivAt ℝ (fun x => co x i) (![ek k 0, ek k 1, ek k 2, x k * ‖x‖⁻¹] i) x (ek k) := by
        fin_cases i; /-> ⊢ HasLineDerivAt ℝ (fun x => co x ((fun i => i) ⟨0, ⋯⟩)) (… ((fun i => i) ⟨0, ⋯⟩)) x (ek k) -/ exacts [hld_co 0 x _, hld_co 1 x _, hld_co 2 x _, hld_norm k hx]
      simp only [map_mul, eval_X]; refine HasDerivAt.congr_deriv (hld_mul a this) ?_
      --> ⊢ ((eval (co x)) ((pderiv k.castSucc) p) + x.ofLp k * ‖x‖⁻¹ * (eval (co x)) ((pderiv 3) p)) * co x i + (eval (co x)) p * ![(ek k).ofLp 0, (ek k).ofLp 1, (ek k).ofLp 2, x.ofLp k * ‖x‖⁻¹] i = … + …
      fin_cases i <;> fin_cases k <;> simp <;> ring
  refine HasDerivAt.congr_deriv (hld_mul (g := fun x => exp (-κ * ‖x‖)) this (HasDerivAt.const_mul (-κ) (hld_norm k hx)).exp) ?_
  --> ⊢ ((eval (co x)) ((pderiv k.castSucc) p) + x.ofLp k * ‖x‖⁻¹ * (eval (co x)) ((pderiv 3) p)) * rexp (-κ * ‖x‖) + (eval (co x)) p * (rexp (-κ * (fun x => ‖x‖) (x + 0 • ek k)) * (-κ * (x.ofLp k * ‖x‖⁻¹))) = ((Gp hκ k) p) x
  simp [Gp_apply, Fp_apply, dr]; /-> ⊢ … * rexp (-(κ * ‖x‖)) + -((eval (co x)) p * (rexp (-(κ * ‖x‖)) * (κ * (x.ofLp k * ‖x‖⁻¹)))) = (eval (co x)) ((pderiv k.castSucc) p) * rexp (-(κ * ‖x‖)) + x.ofLp k * ‖x‖⁻¹ * ((eval (co x)) ((pderiv 3) p) * rexp (-(κ * ‖x‖)) - κ * ((eval (co x)) p * rexp (-(κ * ‖x‖)))) -/ ring

def Rp (p : Py) : Py := ∑ i, X 3 * pderiv i (pderiv i p) +
  ∑ k : Fin 3, (X k.castSucc * pderiv 3 (pderiv k.castSucc p) + X k.castSucc * pderiv k.castSucc (pderiv 3 p)) + (pderiv 3 p + pderiv 3 p)

lemma weak {d : ℕ} {p : Py} (hp : p.IsHomogeneous d) (g : DS Space) (g' : Fin 3 → DS Space)
    (hg : ∀ k, ∀ x ≠ 0, HasLineDerivAt ℝ g (g' k x) x (ek k)) :
    1 / 2 * ∑ k, BD one (g' k) (Gp hκ k p) + κ ^ 2 / 2 * BD one g (Fp hκ p) =
      κ * (d + 1) * BD (cw 0) g (Fp hκ p) - 1 / 2 * BD (cw 0) g (Fp hκ (Rp p)) := by
  have i : ∀ (w : Wt Space) (f g : DS Space), HI (fun x => w x * (f x * g x)) (BD w f g) := fun w f g => ⟨wint w (ddec _) (ddec _), rfl⟩
  have h : ∀ k : Fin 3, HI (fun x => one x * (g' k x * Gp hκ k p x) + one x * (g x * (Gp hκ k (pderiv k.castSucc p) + un k (Gp hκ k (dr κ p))) x) +
      cw 0 x * (g x * (Fp hκ (dr κ p) - un k (un k (Fp hκ (dr κ p)))) x)) 0 := fun k => by
    --> k : Fin 3
    --> ⊢ HI (fun x => one x * ((g' k) x * ((Gp hκ k) p) x) + one x * (g x * ((Gp hκ k) ((pderiv k.castSucc) p) + (un k) ((Gp hκ k) ((dr κ) p))) x) + (cw 0) x * (g x * ((Fp hκ) ((dr κ) p) - (un k) ((un k) ((Fp hκ) ((dr κ) p)))) x)) 0
    refine (fun j => ⟨j, ibp1 k ((ddec g).mul (ddec (Gp hκ k p))).int j fun x hx => ?_⟩) (((i _ _ _).add (i _ _ _)).add (i _ _ _)).1
    --> j : Integrable (fun x => one x * ((g' k) x * ((Gp hκ k) p) x) + one x * (g x * ((Gp hκ k) ((pderiv k.castSucc) p) + (un k) ((Gp hκ k) ((dr κ) p))) x) + (cw 0) x * (g x * ((Fp hκ) ((dr κ) p) - (un k) ((un k) ((Fp hκ) ((dr κ) p)))) x)) volume
    --> x : Space;  hx : x ≠ 0  ⊢ HasLineDerivAt ℝ (fun x => g x * ((Gp hκ k) p) x) (… + …) x (ek k)
    refine HasDerivAt.congr_deriv (hld_mul (g := Gp hκ k p) (hg k x hx) (HasDerivAt.fun_add (hld_Fp hκ k (pderiv k.castSucc p) hx) (hld_mul (hld_unit k hx) (hld_Fp hκ k (dr κ p) hx)))) ?_
    --> ⊢ (g' k) x * ((Gp hκ k) p) x + g x * (((Gp hκ k) ((pderiv k.castSucc) p)) x + (‖x‖⁻¹ * (1 - (x.ofLp k * ‖x‖⁻¹) ^ 2) * ((Fp hκ ∘ₗ dr κ) p) x + x.ofLp k * ‖x‖⁻¹ * ((Gp hκ k) ((dr κ) p)) x)) = … + …
    simp [show ∀ f, un k f x = x k * ‖x‖⁻¹ * f x from fun _ => rfl]; /-> ⊢ (g' k) x * ((Gp hκ k) p) x + g x * (… + (… * ((Fp hκ) ((dr κ) p)) x + …)) = (g' k) x * ((Gp hκ k) p) x + g x * (((Gp hκ k) ((pderiv k.castSucc) p)) x + x.ofLp k * ‖x‖⁻¹ * ((Gp hκ k) ((dr κ) p)) x) + ‖x‖⁻¹ * (g x * (((Fp hκ) ((dr κ) p)) x - x.ofLp k * ‖x‖⁻¹ * (x.ofLp k * ‖x‖⁻¹ * ((Fp hκ) ((dr κ) p)) x))) -/ ring
  have := (((((HI.sum .univ fun k => i one (g' k) (Gp hκ k p)).add ((i one g (Fp hκ p)).mul (κ ^ 2))).sub
    ((i (cw 0) g (Fp hκ p)).mul (2 * κ * (d + 1)))).add (i (cw 0) g (Fp hκ (Rp p)))).sub (HI.sum .univ h)).2
  rw [integral_eq_zero_of_ae] at this
  --> this : 0 = ∑ i, ((BD one) (g' i)) ((Gp hκ i) p) + κ ^ 2 * ((BD one) g) ((Fp hκ) p) - 2 * κ * (↑d + 1) * ((BD (cw 0)) g) ((Fp hκ) p) + ((BD (cw 0)) g) ((Fp hκ) (Rp p)) - ∑ i, 0
  · simp only [Finset.sum_const_zero] at this; /-> this : 0 = ∑ i, ((BD one) (g' i)) ((Gp hκ i) p) + κ ^ 2 * ((BD one) g) ((Fp hκ) p) - 2 * κ * (↑d + 1) * ((BD (cw 0)) g) ((Fp hκ) p) + ((BD (cw 0)) g) ((Fp hκ) (Rp p)) - 0 -/ linarith
  --> ⊢ (fun x => ∑ i, one x * ((g' i) x * ((Gp hκ i) p) x) + κ ^ 2 * (one x * (g x * ((Fp hκ) p) x)) - 2 * κ * (↑d + 1) * ((cw 0) x * (g x * ((Fp hκ) p) x)) + (cw 0) x * (g x * ((Fp hκ) (Rp p)) x) - ∑ i, (one x * ((g' i) x * ((Gp hκ i) p) x) + one x * (g x * ((Gp hκ i) ((pderiv i.castSucc) p) + (un i) ((Gp hκ i) ((dr κ) p))) x) + (cw 0) x * (g x * ((Fp hκ) ((dr κ) p) - (un i) ((un i) ((Fp hκ) ((dr κ) p)))) x))) =ᵐ[volume] 0
  filter_upwards [volume.ae_ne 0] with x hx
  --> x : Space;  hx : x ≠ 0
  --> ⊢ ∑ i, one x * ((g' i) x * ((Gp hκ i) p) x) + κ ^ 2 * (one x * (g x * ((Fp hκ) p) x)) - 2 * κ * (↑d + 1) * ((cw 0) x * (g x * ((Fp hκ) p) x)) + (cw 0) x * (g x * ((Fp hκ) (Rp p)) x) - ∑ i, (one x * ((g' i) x * ((Gp hκ i) p) x) + one x * (g x * ((Gp hκ i) ((pderiv i.castSucc) p) + (un i) ((Gp hκ i) ((dr κ) p))) x) + (cw 0) x * (g x * ((Fp hκ) ((dr κ) p) - (un i) ((un i) ((Fp hκ) ((dr κ) p)))) x)) = 0 x
  have u := unit_sq hx
  --> u : (x.ofLp 0 * ‖x‖⁻¹) ^ 2 + (x.ofLp 1 * ‖x‖⁻¹) ^ 2 + (x.ofLp 2 * ‖x‖⁻¹) ^ 2 = 1
  have v : ‖x‖⁻¹ * ‖x‖ = 1 := inv_mul_cancel₀ (by simpa)
  have eu := congrArg (eval (co x)) hp.sum_X_mul_pderiv
  --> eu : (eval (co x)) (∑ i, X i * (pderiv i) p) = (eval (co x)) (d • p)
  have c : co x 0 = x 0 ∧ co x 1 = x 1 ∧ co x 2 = x 2 ∧ co x 3 = ‖x‖ := ⟨rfl, rfl, rfl, rfl⟩
  simp [Fin.sum_univ_four, c] at eu
  --> eu : x.ofLp 0 * (eval (co x)) ((pderiv 0) p) + x.ofLp 1 * (eval (co x)) ((pderiv 1) p) + x.ofLp 2 * (eval (co x)) ((pderiv 2) p) + ‖x‖ * (eval (co x)) ((pderiv 3) p) = ↑d * (eval (co x)) p
  simp [Fin.sum_univ_three, Fin.sum_univ_four, show ∀ k f, un k f x = x k * ‖x‖⁻¹ * f x from fun _ _ => rfl, Gp_apply, Fp_apply, Rp, dr, c]
  generalize exp _ = z; generalize ‖x‖⁻¹ = t at *
  --> z t : ℝ;  u : (x.ofLp 0 * t) ^ 2 + (x.ofLp 1 * t) ^ 2 + (x.ofLp 2 * t) ^ 2 = 1;  v : t * ‖x‖ = 1
  --> ⊢ (long)
  linear_combination (g x * z) * (2 * κ * t * eu
    + (eval (co x) (pderiv 0 (pderiv 0 p)) + eval (co x) (pderiv 1 (pderiv 1 p)) + eval (co x) (pderiv 2 (pderiv 2 p)) + eval (co x) (pderiv 3 (pderiv 3 p)) - 2 * κ * eval (co x) (pderiv 3 p)) * v
    + (t * (eval (co x) (pderiv 3 p) - κ * eval (co x) p) - (eval (co x) (pderiv 3 (pderiv 3 p)) - 2 * κ * eval (co x) (pderiv 3 p) + κ ^ 2 * eval (co x) p)) * u)

lemma hom0 {p : Py} (h : p.IsHomogeneous 0) : ∃ a, p = C a :=
  ⟨_, totalDegree_eq_zero_iff_eq_C.1 (Nat.le_zero.1 h.totalDegree_le)⟩

lemma hyd_poly (n : ℕ) (f : V Space) (o : ∀ d < n, ∀ p : Py, p.IsHomogeneous d → BD (cw 0) (io f) (Fp hκ p) = 0) :
    κ * (n + 1) * B (cw 0) f f ≤ T0 f f + κ ^ 2 / 2 * ip f f := by
  let v := (io (E := Space)).coprod (Fp hκ)
  let g := fun k => (D (ek k)).coprod (Gp hκ k)
  let M := (BD (cw 0)).compl₁₂ v v
  let E := (1 / 2 : ℝ) • ∑ k, (BD one).compl₁₂ (g k) (g k) + (κ ^ 2 / 2) • (BD one).compl₁₂ v v
  have hE : ∀ a b, E a b = 1 / 2 * ∑ k, BD one (g k a) (g k b) + κ ^ 2 / 2 * BD one (v a) (v b) := by simp [E]
  have p1 : PS (BD (one (E := Space))) := BD_ps (by simp)
  let H := fun d => (homogeneousSubmodule (Fin 4) ℝ d).map (LinearMap.inr ℝ (V Space) Py)
  have lad := ladder (E := E) (M := M) ⟨fun a b => by simp only [hE, BD_symm _ (g _ a), BD_symm _ (v a)], fun a => by
      --> a : V Space × Py  ⊢ 0 ≤ (E a) a
      rw [hE]; have := p1.nn (v a); have := Finset.sum_nonneg (s := .univ) fun k _ => p1.nn (g k a); /-> this✝ : 0 ≤ ((BD one) (v a)) (v a);  this : 0 ≤ ∑ i, ((BD one) ((g i) a)) ((g i) a)  ⊢ 0 ≤ 1 / 2 * ∑ k, ((BD one) ((g k) a)) ((g k) a) + κ ^ 2 / 2 * ((BD one) (v a)) (v a) -/ positivity⟩
    ⟨fun _ _ => BD_symm _ _ _, fun a => (BD_ps (by simp)).nn _⟩ H (fun d => (homogeneousSubmodule_fg _ _ _).map _) hκ (by
      --> ⊢ ∀ (d : ℕ), ∀ p ∈ H d, ∃ q ∈ fil H d, ∀ (g : V Space × Py), (E g) p = κ * (↑d + 1) * (M g) p + (M g) q
      rintro d _ ⟨p, hp, rfl⟩
      --> d : ℕ;  p : Py;  hp : p ∈ ↑(homogeneousSubmodule (Fin 4) ℝ d)
      --> ⊢ ∃ q ∈ fil H d, ∀ (g : V Space × Py), (E g) ((LinearMap.inr ℝ (V Space) Py) p) = κ * (↑d + 1) * (M g) ((LinearMap.inr ℝ (V Space) Py) p) + (M g) q
      replace hp : p.IsHomogeneous d := hp
      refine ⟨(-1 / 2 : ℝ) • (0, Rp p), Submodule.smul_mem _ _ ?_, fun a => ?_⟩
      --> ⊢ (0, Rp p) ∈ fil H d
      · rcases d with _ | d
        --> hp : IsHomogeneous p 0  ⊢ (0, Rp p) ∈ fil H 0
        · obtain ⟨a, rfl⟩ := hom0 hp; /-> a : ℝ;  hp : (C a).IsHomogeneous 0  ⊢ (0, Rp (C a)) ∈ fil H 0 -/ simp [Rp, fil]
        --> hp : IsHomogeneous p (d + 1)  ⊢ (0, Rp p) ∈ fil H (d + 1)
        have k : ∀ i j l, (X i * pderiv j (pderiv l p)).IsHomogeneous d := fun i j l => by
          --> i j l : Fin 4  ⊢ (X i * (pderiv j) ((pderiv l) p)).IsHomogeneous d
          have q : (pderiv l p).IsHomogeneous d := hp.pderiv
          rcases d with _ | d
          --> hp : IsHomogeneous p (0 + 1);  q : ((pderiv l) p).IsHomogeneous 0
          --> ⊢ (X i * (pderiv j) ((pderiv l) p)).IsHomogeneous 0
          · obtain ⟨a, e⟩ := hom0 q; /-> a : ℝ;  e : (pderiv l) p = C a -/ simp [e, isHomogeneous_zero]
          --> hp : IsHomogeneous p (d + 1 + 1);  q : ((pderiv l) p).IsHomogeneous (d + 1)
          --> ⊢ (X i * (pderiv j) ((pderiv l) p)).IsHomogeneous (d + 1)
          · rw [add_comm]; /-> ⊢ (X i * (pderiv j) ((pderiv l) p)).IsHomogeneous (1 + d) -/ exact (isHomogeneous_X ℝ i).mul q.pderiv
        exact Submodule.mem_sup_right ⟨Rp p, ((IsHomogeneous.sum _ _ _ fun _ _ => k _ _ _).add
          (IsHomogeneous.sum _ _ _ fun _ _ => (k _ _ _).add (k _ _ _))).add (hp.pderiv.add hp.pderiv), rfl⟩
      --> a : V Space × Py
      --> ⊢ (E a) ((LinearMap.inr ℝ (V Space) Py) p) = κ * (↑d + 1) * (M a) ((LinearMap.inr ℝ (V Space) Py) p) + (M a) ((-1 / 2) • (0, Rp p))
      · have := weak hκ hp (v a) (fun k => g k a) fun k x hx => HasDerivAt.fun_add (hD _ a.1 x) (hld_Fp hκ k a.2 hx)
        --> this : 1 / 2 * ∑ k, ((BD one) ((g k) a)) ((Gp hκ k) p) + κ ^ 2 / 2 * ((BD one) (v a)) ((Fp hκ) p) = κ * (↑d + 1) * ((BD (cw 0)) (v a)) ((Fp hκ) p) - 1 / 2 * ((BD (cw 0)) (v a)) ((Fp hκ) (Rp p))
        have e1 : ∀ p, v (0, p) = Fp hκ p := by simp [v]
        have e2 : ∀ k p, g k (0, p) = Gp hκ k p := by simp [g]
        simp only [hE, M, LinearMap.compl₁₂_apply, map_smul, LinearMap.inr_apply, e1, e2, smul_eq_mul]; /-> ⊢ 1 / 2 * ∑ x, ((BD one) ((g x) a)) ((Gp hκ x) p) + κ ^ 2 / 2 * ((BD one) (v a)) ((Fp hκ) p) = κ * (↑d + 1) * ((BD (cw 0)) (v a)) ((Fp hκ) p) + -1 / 2 * ((BD (cw 0)) (v a)) ((Fp hκ) (Rp p)) -/ linarith)
  --> lad : ∀ (d n : ℕ) (f : V Space × Py), (∀ p ∈ fil H n, (M f) p = 0) → ∀ p ∈ fil H (n + d), κ * (↑n + 1) * ((M f) f - (M (f - p)) (f - p)) ≤ (E f) f
  have pos : 0 < κ * (n + 1) := by positivity
  refine le_of_forall_pos_le_add fun ε hε => ?_
  --> ε : ℝ;  hε : 0 < ε  ⊢ κ * (↑n + 1) * ((B (cw 0)) f) f ≤ (T0 f) f + κ ^ 2 / 2 * (ip f) f + ε
  obtain ⟨p, hp⟩ := Fp_dense hκ (io f) (div_pos hε pos)
  --> p : Py;  hp : ((BD (cw 0)) (io f - (Fp hκ) p)) (io f - (Fp hκ) p) < ε / (κ * (↑n + 1))
  have mono : Monotone (fil H) := monotone_nat_of_le_succ fun n => le_sup_left
  have := lad (p.totalDegree + 1) n (f, 0) ?_ (LinearMap.inr ℝ _ _ p) ?_
  --> this : κ * (↑n + 1) * ((M (f, 0)) (f, 0) - (M ((f, 0) - (LinearMap.inr ℝ (V Space) Py) p)) ((f, 0) - (LinearMap.inr ℝ (V Space) Py) p)) ≤ (E (f, 0)) (f, 0)
  · rw [lt_div_iff₀' pos] at hp
    --> hp : κ * (↑n + 1) * ((BD (cw 0)) (io f - (Fp hκ) p)) (io f - (Fp hκ) p) < ε
    have e1 : v (f, 0) = io f := by simp [v]
    have e2 : v ((f, 0) - LinearMap.inr ℝ _ _ p) = io f - Fp hκ p := by rw [map_sub, e1]; /-> ⊢ io f - v ((LinearMap.inr ℝ (V Space) Py) p) = io f - (Fp hκ) p -/ simp [v]
    --> e2 : v ((f, 0) - (LinearMap.inr ℝ (V Space) Py) p) = io f - (Fp hκ) p
    have e3 : ∀ k, g k (f, 0) = D (ek k) f := by simp [g]
    simp only [hE, M, LinearMap.compl₁₂_apply, e1, e2, e3] at this
    --> this : κ * (↑n + 1) * (((BD (cw 0)) (io f)) (io f) - ((BD (cw 0)) (io f - (Fp hκ) p)) (io f - (Fp hκ) p)) ≤ 1 / 2 * ∑ x, ((BD one) ((D (ek x)) f)) ((D (ek x)) f) + κ ^ 2 / 2 * ((BD one) (io f)) (io f)
    simp only [T0, TT_apply, K, ip, B, LinearMap.compl₁₂_apply]; /-> ⊢ κ * (↑n + 1) * ((BD (cw 0)) (io f)) (io f) ≤ 1 / 2 * ∑ k, ((BD one) ((D (ek k)) f)) ((D (ek k)) f) + κ ^ 2 / 2 * ((BD one) (io f)) (io f) + ε -/ linarith
  --> ⊢ ∀ p ∈ fil H n, (M (f, 0)) p = 0
  · suffices ∀ m ≤ n, fil H m ≤ LinearMap.ker (M (f, 0)) from this n le_rfl
    intro m; induction m with
    --> ⊢ 0 ≤ n → fil H 0 ≤ (M (f, 0)).ker
    | zero => exact fun _ => bot_le
    --> m : ℕ;  ih : m ≤ n → fil H m ≤ (M (f, 0)).ker  ⊢ m + 1 ≤ n → fil H (m + 1) ≤ (M (f, 0)).ker
    | succ m ih => exact fun l => sup_le (ih (by omega)) (by rintro _ ⟨p, hp, rfl⟩; /-> hp✝ : ((BD (cw 0)) (io f - (Fp hκ) p✝)) (io f - (Fp hκ) p✝) < ε / (κ * (↑n + 1));  l : m + 1 ≤ n;  hp : p ∈ ↑(homogeneousSubmodule (Fin 4) ℝ m)  ⊢ (LinearMap.inr ℝ (V Space) Py) p ∈ (M (f, 0)).ker -/ simpa [M, v] using o m l p hp)
  --> ⊢ (LinearMap.inr ℝ (V Space) Py) p ∈ fil H (n + (totalDegree p + 1))
  · rw [congrArg (LinearMap.inr ℝ (V Space) Py) (sum_homogeneousComponent p).symm, map_sum]
    --> ⊢ ∑ x ∈ Finset.range (totalDegree p + 1), (LinearMap.inr ℝ (V Space) Py) ((homogeneousComponent x) p) ∈ fil H (n + (totalDegree p + 1))
    exact Submodule.sum_mem _ fun d hd => mono (show d + 1 ≤ _ by have := Finset.mem_range.1 hd; /-> this : d < totalDegree p + 1 -/ omega)
      (Submodule.mem_sup_right ⟨_, homogeneousComponent_isHomogeneous d p, rfl⟩)
end hy

def ze (x : Space) : ℂ := ⟨x 0, x 1⟩
def Yf (ω : ℂ) (p c m : ℕ) (x : Space) : ℝ := (ω * ze x ^ p).re * (x 2 ^ c * ‖x‖ ^ m)
lemma pol_Y (ω p c m) : Pol (Yf ω p c m) := by
  have k : ∀ j, Pol fun x : Space => x j := fun j => .of_le (by fun_prop) 0 1 fun x => by simpa using PiLp.norm_apply_le x j
  refine Pol.mul ?_ (((k 2).pow c).mul (pol_norm.pow m))
  --> ⊢ Pol fun x => (ω * ze x ^ p).re
  induction p generalizing ω with
  --> ⊢ Pol fun x => (ω * ze x ^ 0).re
  | zero => simpa using Pol.const ω.re
  --> ih : ∀ (ω : ℂ), Pol fun x => (ω * ze x ^ p).re  ⊢ Pol fun x => (ω * ze x ^ (p + 1)).re
  | succ p ih => convert ((ih ω).mul (k 0)).add ((ih (Complex.I * ω)).mul (k 1)) using 2 with x; rw [pow_succ]; generalize ze x ^ p = z; simp [ze]; /-> x : Space;  z : ℂ  ⊢ ω.re * (z.re * x.ofLp 0 - z.im * x.ofLp 1) - ω.im * (z.re * x.ofLp 1 + z.im * x.ofLp 0) = (ω.re * z.re - ω.im * z.im) * x.ofLp 0 + (-(ω.im * z.re) - ω.re * z.im) * x.ofLp 1 -/ ring

open MvPolynomial in
lemma Y_span {h : Space → ℝ} {n : ℕ} (z : ∀ ω p c m, p + c + m < n → HI (fun x => h x * Yf ω p c m x) 0) (d : ℕ) :
    ∀ q : Py, q.IsHomogeneous d → ∀ ω p c m, d + p + c + m < n → HI (fun x => h x * (eval (co x) q * Yf ω p c m x)) 0 := by
  induction d with
  --> ⊢ ∀ (q : Py), IsHomogeneous q 0 → ∀ (ω : ℂ) (p c m : ℕ), 0 + p + c + m < n → …
  | zero => intro q hq ω p c m l; obtain ⟨a, rfl⟩ := hom0 hq; /-> ω : ℂ;  p c m : ℕ;  l : 0 + p + c + m < n;  a : ℝ;  hq : (C a).IsHomogeneous 0  ⊢ HI (fun x => h x * ((eval (co x)) (C a) * Yf ω p c m x)) 0 -/ exact ((z ω p c m (by omega)).mul a).congr (fun x => by simp; ring) (by simp)
  | succ d ih =>
    --> ih : ∀ (q : Py), IsHomogeneous q d → ∀ (ω : ℂ) (p c m : ℕ), d + p + c + m < n → HI (fun x => h x * ((eval (co x)) q * Yf ω p c m x)) 0
    --> ⊢ ∀ (q : Py), IsHomogeneous q (d + 1) → ∀ (ω : ℂ) (p c m : ℕ), d + 1 + p + c + m < n → …
    intro q hq ω p c m l
    --> q : Py;  hq : IsHomogeneous q (d + 1);  ω : ℂ;  p c m : ℕ;  l : d + 1 + p + c + m < n
    have lin : ∀ (r : Py), r.IsHomogeneous d → ∀ ν : ℂ, HI (fun x => h x * (eval (co x) r * ((ν * ze x).re * Yf ω p c m x))) 0 := fun r hr ν => by
      --> r : Py;  hr : IsHomogeneous r d;  ν : ℂ
      --> ⊢ HI (fun x => h x * ((eval (co x)) r * ((ν * ze x).re * Yf ω p c m x))) 0
      rcases p with _ | p
      --> l : d + 1 + 0 + c + m < n  ⊢ HI (fun x => h x * ((eval (co x)) r * ((ν * ze x).re * Yf ω 0 c m x))) 0
      · exact (ih r hr (ω.re * ν) 1 c m (by omega)).congr (fun x => by congr 2; simp [Yf]; ring) rfl
      --> l : d + 1 + (p + 1) + c + m < n
      --> ⊢ HI (fun x => h x * ((eval (co x)) r * ((ν * ze x).re * Yf ω (p + 1) c m x))) 0
      refine ((((ih r hr (ν * ω) (p + 2) c m (by omega)).add (ih r hr (starRingEnd ℂ ν * ω) p c (m + 2) (by omega))).sub
        (ih r hr (starRingEnd ℂ ν * ω) p (c + 2) m (by omega))).mul (1 / 2)).congr (fun x => ?_) (by simp)
      --> x : Space
      --> ⊢ 1 / 2 * (h x * ((eval (co x)) r * Yf (ν * ω) (p + 2) c m x) + h x * ((eval (co x)) r * Yf ((starRingEnd ℂ) ν * ω) p c (m + 2) x) - h x * ((eval (co x)) r * Yf ((starRingEnd ℂ) ν * ω) p (c + 2) m x)) = …
      simp only [Yf, pow_add, nsq]; generalize ze x ^ p = w; simp [ze, sq]; /-> w : ℂ  ⊢ (long) -/ ring
    have k : ∀ i, (pderiv i q).IsHomogeneous d := fun i => hq.pderiv
    refine (((((lin _ (k 0) 1).add (lin _ (k 1) (-Complex.I))).add (ih _ (k 2) ω p (c + 1) m (by omega))).add
      (ih _ (k 3) ω p c (m + 1) (by omega))).mul (d + 1 : ℝ)⁻¹).congr (fun x => ?_) (by simp)
    --> x : Space
    --> ⊢ (↑d + 1)⁻¹ * (h x * ((eval (co x)) ((pderiv 0) q) * ((1 * ze x).re * Yf ω p c m x)) + h x * ((eval (co x)) ((pderiv 1) q) * ((-Complex.I * ze x).re * Yf ω p c m x)) + h x * ((eval (co x)) ((pderiv 2) q) * Yf ω p (c + 1) m x) + h x * ((eval (co x)) ((pderiv 3) q) * Yf ω p c (m + 1) x)) = …
    have eu := congrArg (eval (co x)) hq.sum_X_mul_pderiv
    --> eu : (eval (co x)) (∑ i, X i * (pderiv i) q) = (eval (co x)) ((d + 1) • q)
    have e : co x 0 = x 0 ∧ co x 1 = x 1 ∧ co x 2 = x 2 ∧ co x 3 = ‖x‖ := ⟨rfl, rfl, rfl, rfl⟩
    simp [Fin.sum_univ_four, e] at eu
    --> eu : x.ofLp 0 * (eval (co x)) ((pderiv 0) q) + x.ofLp 1 * (eval (co x)) ((pderiv 1) q) + x.ofLp 2 * (eval (co x)) ((pderiv 2) q) + ‖x‖ * (eval (co x)) ((pderiv 3) q) = (↑d + 1) * (eval (co x)) q
    rw [inv_mul_eq_iff_eq_mul₀ (by positivity), show (1 * ze x).re = x 0 by simp [ze], show (-Complex.I * ze x).re = x 1 by simp [ze]]
    --> ⊢ h x * ((eval (co x)) ((pderiv 0) q) * (x.ofLp 0 * Yf ω p c m x)) + h x * ((eval (co x)) ((pderiv 1) q) * (x.ofLp 1 * Yf ω p c m x)) + … + … = (↑d + 1) * (h x * ((eval (co x)) q * Yf ω p c m x))
    linear_combination (norm := (simp only [Yf]; ring)) h x * Yf ω p c m x * eu

def rotL (θ : ℝ) : Space ≃ₗᵢ[ℝ] Space := LinearIsometry.toLinearIsometryEquiv {
  toFun := rotateAboutZ θ
  map_add' := fun x y => by ext j; fin_cases j <;> simp [rotateAboutZ] <;> ring
  map_smul' := fun c x => by ext j; fin_cases j <;> simp [rotateAboutZ] <;> ring
  norm_map' := fun x => by
    rw [← sq_eq_sq₀ (norm_nonneg _) (norm_nonneg _), nsq, nsq]; simp [rotateAboutZ]
    linear_combination (x 0 ^ 2 + x 1 ^ 2) * sin_sq_add_cos_sq θ } rfl
lemma rotL_apply (θ x) : rotL θ x = rotateAboutZ θ x := rfl

def axSub (s : ℕ) : Submodule ℝ (V Space) where
  carrier := {f | s = 0 → ∀ θ x, f (rotateAboutZ θ x) = f x}
  add_mem' a b := fun h θ x => by simp [a h θ x, b h θ x]
  zero_mem' := fun _ _ _ => rfl
  smul_mem' c f a := fun h θ x => by simp [a h θ x]

def hcnt (s n : ℕ) : ℕ := ∑ b ∈ .range 2, ∑ p ∈ .range n, ∑ c ∈ .range n, ∑ m ∈ .range n, if p + c + m < n ∧ b ≤ p ∧ p ≤ s * p then 1 else 0
def hidx (s n : ℕ) : Finset (ℕ × ℕ × ℕ × ℕ) := (Finset.range 2 ×ˢ Finset.range n ×ˢ Finset.range n ×ˢ Finset.range n).filter
  fun t => t.2.1 + t.2.2.1 + t.2.2.2 < n ∧ t.1 ≤ t.2.1 ∧ t.2.1 ≤ s * t.2.1
lemma hidx_card (s n) : Fintype.card (hidx s n) = hcnt s n := by
  rw [Fintype.card_coe, hidx, Finset.card_filter]; /-> ⊢ (∑ i ∈ Finset.range 2 ×ˢ Finset.range n ×ˢ Finset.range n ×ˢ Finset.range n, if i.2.1 + i.2.2.1 + i.2.2.2 < n ∧ i.1 ≤ i.2.1 ∧ i.2.1 ≤ s * i.2.1 then 1 else 0) = hcnt s n -/ simp only [Finset.sum_product, hcnt]

theorem hcount {κ : ℝ} (hκ : 0 < κ) (s n : ℕ) (a : Space) (a0 : a 0 = 0) (a1 : a 1 = 0) : ∃ ℓ : V Space →ₗ[ℝ] hidx s n → ℝ,
    ∀ f ∈ axSub s, ℓ f = 0 → κ * (n + 1) * B (cw a) f f ≤ T0 f f + κ ^ 2 / 2 * ip f f := by
  let Y := fun ω p c m => (FS.mk _ ((pol_Y ω p c m).dec (dec_exp hκ)) : DS Space)
  refine ⟨LinearMap.pi fun t => BD (cw 0) (Y (Complex.I ^ t.1.1) t.1.2.1 t.1.2.2.1 t.1.2.2.2) ∘ₗ io ∘ₗ shf a, fun f hf z => ?_⟩
  --> f : V Space;  hf : f ∈ axSub s
  --> z : (LinearMap.pi fun t => (BD (cw 0)) (Y (Complex.I ^ (↑t).1) (↑t).2.1 (↑t).2.2.1 (↑t).2.2.2) ∘ₗ io ∘ₗ shf a) f = 0
  have := hyd_poly hκ n (shf a f); simp only [shf_forms] at this
  --> this : (∀ d < n, ∀ (p : Py), MvPolynomial.IsHomogeneous p d → ((BD (cw 0)) (io ((shf a) f))) ((Fp hκ) p) = 0) → κ * (↑n + 1) * ((B (cw a)) f) f ≤ (T0 f) f + κ ^ 2 / 2 * (ip f) f
  refine this fun d hd q hq => ?_
  --> d : ℕ;  hd : d < n;  q : Py;  hq : MvPolynomial.IsHomogeneous q d
  --> ⊢ ((BD (cw 0)) (io ((shf a) f))) ((Fp hκ) q) = 0
  have hi : ∀ ω p c m, HI (fun x => (‖x‖⁻¹ * exp (-κ * ‖x‖) * f (x + a)) * Yf ω p c m x) (BD (cw 0) (Y ω p c m) (io (shf a f))) := fun ω p c m =>
    HI.congr ⟨wint (cw 0) (ddec (Y ω p c m)) (ddec (io (shf a f))), rfl⟩ (fun x => by
      --> ω : ℂ;  p c m : ℕ;  x : Space
      --> ⊢ (cw 0) x * ((Y ω p c m) x * (io ((shf a) f)) x) = ‖x‖⁻¹ * rexp (-κ * ‖x‖) * f (x + a) * Yf ω p c m x
      rw [show Y ω p c m x = Yf ω p c m x * exp (-κ * ‖x‖) from rfl]; simp; ring) rfl
  refine ((Y_span (n := n) (h := fun x => ‖x‖⁻¹ * exp (-κ * ‖x‖) * f (x + a)) (fun ω p c m l => ?_) d q hq 1 0 0 0 hd).congr (fun x => by simp [Yf, Fp_apply]; ring) rfl).2
  --> ω : ℂ;  p c m : ℕ;  l : p + c + m < n
  --> ⊢ HI (fun x => ‖x‖⁻¹ * rexp (-κ * ‖x‖) * f (x + a) * Yf ω p c m x) 0
  by_cases hs : p ≤ s * p
  --> hs : p ≤ s * p
  · have k : ∀ b < 2, b ≤ p → HI _ 0 := fun b b2 bp => (hi (Complex.I ^ b) p c m).congr (fun _ => rfl)
      (congrFun z ⟨(b, p, c, m), by simp only [hidx, Finset.mem_filter, Finset.mem_product, Finset.mem_range]; /-> b : ℕ;  b2 : b < 2;  bp : b ≤ p  ⊢ (b < 2 ∧ p < n ∧ c < n ∧ m < n) ∧ p + c + m < n ∧ b ≤ p ∧ p ≤ s * p -/ omega⟩)
    --> k : ∀ b < 2, b ≤ p → HI (fun x => ‖x‖⁻¹ * rexp (-κ * ‖x‖) * f (x + a) * Yf (Complex.I ^ b) p c m x) 0
    rcases p with _ | p
    --> l : 0 + c + m < n;  hs : 0 ≤ s * 0
    --> k : ∀ b < 2, b ≤ 0 → HI (fun x => ‖x‖⁻¹ * rexp (-κ * ‖x‖) * f (x + a) * Yf (Complex.I ^ b) 0 c m x) 0
    --> ⊢ HI (fun x => ‖x‖⁻¹ * rexp (-κ * ‖x‖) * f (x + a) * Yf ω 0 c m x) 0
    · exact ((k 0 (by simp) le_rfl).mul ω.re).congr (fun x => by simp [Yf]; ring) (by simp)
    --> l : p + 1 + c + m < n;  hs : p + 1 ≤ s * (p + 1)
    --> k : ∀ b < 2, b ≤ p + 1 → HI (fun x => ‖x‖⁻¹ * rexp (-κ * ‖x‖) * f (x + a) * Yf (Complex.I ^ b) (p + 1) c m x) 0
    --> ⊢ HI (fun x => ‖x‖⁻¹ * rexp (-κ * ‖x‖) * f (x + a) * Yf ω (p + 1) c m x) 0
    · exact (((k 0 (by simp) (by simp)).mul ω.re).add ((k 1 (by simp) (by simp)).mul ω.im)).congr (fun x => by simp [Yf]; ring) (by simp)
  --> hs : ¬p ≤ s * p
  have s0 : s = 0 := by by_contra h; /-> h : ¬s = 0  ⊢ False -/ exact hs (Nat.le_mul_of_pos_left _ (by omega))
  have p0 : (p : ℂ) ≠ 0 := by norm_cast; rintro rfl; /-> l : 0 + c + m < n;  hs : ¬0 ≤ s * 0  ⊢ False -/ simp at hs
  refine ⟨(hi ω p c m).1, ?_⟩
  --> ⊢ ∫ (x : Space), (fun x => ‖x‖⁻¹ * rexp (-κ * ‖x‖) * f (x + a) * Yf ω p c m x) x = 0
  rw [← CharZero.eq_neg_self_iff, ← integral_neg, ← (rotL (π / p)).measurePreserving.integral_comp (rotL _).toHomeomorph.measurableEmbedding]
  --> ⊢ ∫ (x : Space), ‖(rotL (π / ↑p)) x‖⁻¹ * rexp (-κ * ‖(rotL (π / ↑p)) x‖) * f ((rotL (π / ↑p)) x + a) * Yf ω p c m ((rotL (π / ↑p)) x) ∂volume = ∫ (a_1 : Space), -(‖a_1‖⁻¹ * rexp (-κ * ‖a_1‖) * f (a_1 + a) * Yf ω p c m a_1)
  congr 1; ext x
  --> x : Space  ⊢ … = -(‖x‖⁻¹ * rexp (-κ * ‖x‖) * f (x + a) * Yf ω p c m x)
  have e1 : f (rotL (π / p) x + a) = f (x + a) := by
    rw [← hf s0 (π / p) (x + a)]; congr 1; ext j; /-> j : Fin 3  ⊢ ((rotL (π / ↑p)) x + a).ofLp j = (rotateAboutZ (π / ↑p) (x + a)).ofLp j -/ fin_cases j <;> simp [rotL_apply, rotateAboutZ, a0, a1]
  have e2 : ∀ θ : ℝ, ze (rotL θ x) = Complex.exp (θ * Complex.I) * ze x := fun θ => by
    --> θ : ℝ  ⊢ ze ((rotL θ) x) = Complex.exp (↑θ * Complex.I) * ze x
    apply Complex.ext <;> simp [ze, rotL_apply, rotateAboutZ, add_comm]
  simp only [Yf, e1, e2, LinearIsometryEquiv.norm_map, mul_pow, ← Complex.exp_nat_mul]
  --> ⊢ ‖x‖⁻¹ * rexp (-κ * ‖x‖) * f (x + a) * ((ω * (Complex.exp (↑p * (↑(π / ↑p) * Complex.I)) * ze x ^ p)).re * (((rotL (π / ↑p)) x).ofLp 2 ^ c * ‖x‖ ^ m)) = -(‖x‖⁻¹ * rexp (-κ * ‖x‖) * f (x + a) * ((ω * ze x ^ p).re * (x.ofLp 2 ^ c * ‖x‖ ^ m)))
  rw [show p * (((π / p : ℝ) : ℂ) * Complex.I) = π * Complex.I by push_cast; field_simp, Complex.exp_pi_mul_I]
  --> ⊢ ‖x‖⁻¹ * rexp (-κ * ‖x‖) * f (x + a) * ((ω * (-1 * ze x ^ p)).re * …) = …
  simp [rotL_apply, rotateAboutZ]; /-> ⊢ ‖x‖⁻¹ * rexp (-(κ * ‖x‖)) * f (x + a) * ((ω.im * (ze x ^ p).im - ω.re * (ze x ^ p).re) * (x.ofLp 2 ^ c * ‖x‖ ^ m)) = -(‖x‖⁻¹ * rexp (-(κ * ‖x‖)) * f (x + a) * ((ω.re * (ze x ^ p).re - ω.im * (ze x ^ p).im) * (x.ofLp 2 ^ c * ‖x‖ ^ m))) -/ ring
end Hydro

section Mix
@[simp] def tab0 (x : ℝ) : ℝ := x
@[simp] def tab1 (n : ℕ) (f : ℕ → ℝ) (i : ℕ) : ℝ := f i
@[simp] def tab2 (n m : ℕ) (f : ℕ → ℕ → ℝ) (i j : ℕ) : ℝ := f i j
@[simp] def tab3 (n m l : ℕ) (f : ℕ → ℕ → ℕ → ℝ) (i j k : ℕ) : ℝ := f i j k
@[simp] def tab4 (n m l o : ℕ) (f : ℕ → ℕ → ℕ → ℕ → ℝ) (i j k t : ℕ) : ℝ := f i j k t
@[simp] def tabN (n : ℕ) (f : ℕ → ℕ) (i : ℕ) : ℕ := f i

@[simp] def fn1 (f : ℕ → ℝ) (i : ℕ) : ℝ := f i
@[simp] def fn2 (f : ℕ → ℕ → ℝ) (i j : ℕ) : ℝ := f i j
@[simp] def fn3 (f : ℕ → ℕ → ℕ → ℝ) (i j k : ℕ) : ℝ := f i j k
@[simp] def fnA {α : Type} (f : α) : α := f
/-- Tables that are filled in order, so that the loops inside them run in parallel. -/
def t2 (f : ℕ → ℕ → ℝ) (i j : ℕ) : ℝ := f i j
def t3 (f : ℕ → ℕ → ℕ → ℝ) (i j k : ℕ) : ℝ := f i j k
@[simp] lemma t2_eq (f i j) : t2 f i j = f i j := rfl
@[simp] lemma t3_eq (f i j k) : t3 f i j k = f i j k := rfl

structure Mix (α : Type) where
  n : ℕ
  p : ℕ → α

class Pr (α : Type) where
  sel : (c : Prop) → [Decidable c] → α → α → α
  sel_eq : ∀ (c : Prop) [Decidable c] x y, sel c x y = if c then x else y
  tab : ℕ → (ℕ → α) → ℕ → α
  tab_eq : ∀ n f i, tab n f i = f i
  sc : ℝ → α → α

instance : Pr P1 where
  sel c _ x y := ⟨if c then x.c else y.c, if c then x.a else y.a, if c then x.z else y.z, by split_ifs; /-> h✝ : c  ⊢ 0 < x.a -/ exacts [x.ha, y.ha]⟩
  sel_eq c _ x y := by by_cases h : c <;> simp [h]
  tab n f i := (fun t : ℕ → ℕ → ℝ => fun (h : t i 0 = (f i).c ∧ t i 1 = (f i).a ∧ t i 2 = (f i).z) => ⟨t i 0, t i 1, t i 2, by simpa only [h] using (f i).ha⟩)
    (tab2 n 3 fun i k => if k = 0 then (f i).c else if k = 1 then (f i).a else (f i).z) ⟨rfl, rfl, rfl⟩
  tab_eq _ _ _ := rfl
  sc := P1.sc
instance : Pr P3 where
  sel c _ x y := ⟨if c then x.c else y.c, if c then x.a else y.a, if c then x.x else y.x, if c then x.y else y.y, if c then x.z else y.z, by split_ifs; exacts [x.ha, y.ha]⟩
  sel_eq c _ x y := by by_cases h : c <;> simp [h]
  tab n f i := (fun t : ℕ → ℕ → ℝ => fun (h : t i 0 = (f i).c ∧ t i 1 = (f i).a ∧ t i 2 = (f i).x ∧ t i 3 = (f i).y ∧ t i 4 = (f i).z) => ⟨t i 0, t i 1, t i 2, t i 3, t i 4, by simpa only [h] using (f i).ha⟩)
    (tab2 n 5 fun i k => if k = 0 then (f i).c else if k = 1 then (f i).a else if k = 2 then (f i).x else if k = 3 then (f i).y else (f i).z) ⟨rfl, rfl, rfl, rfl, rfl⟩
  tab_eq _ _ _ := rfl
  sc t g := ⟨t * g.c, g.a, g.x, g.y, g.z, g.ha⟩
instance : Pr P2 where
  sel c _ x y := ⟨if c then x.c else y.c, if c then x.a else y.a, if c then x.b else y.b, if c then x.e else y.e, if c then x.p else y.p, if c then x.q else y.q,
    by split_ifs; exacts [x.ha, y.ha], by split_ifs; /-> h✝ : c  ⊢ 0 < x.a * x.e - x.b * x.b -/ exacts [x.hd, y.hd]⟩
  sel_eq c _ x y := by by_cases h : c <;> simp [h]
  tab n f i := (fun t : ℕ → ℕ → ℝ => fun (h : t i 0 = (f i).c ∧ t i 1 = (f i).a ∧ t i 2 = (f i).b ∧ t i 3 = (f i).e ∧ t i 4 = (f i).p ∧ t i 5 = (f i).q) => ⟨t i 0, t i 1, t i 2, t i 3, t i 4, t i 5, by simpa only [h] using (f i).ha, by simpa only [h] using (f i).hd⟩)
    (tab2 n 6 fun i k => if k = 0 then (f i).c else if k = 1 then (f i).a else if k = 2 then (f i).b else if k = 3 then (f i).e else if k = 4 then (f i).p else (f i).q) ⟨rfl, rfl, rfl, rfl, rfl, rfl⟩
  tab_eq _ _ _ := rfl
  sc := P2.sc

class Ev (α : Type) [Pr α] (W : outParam Type) [AddCommGroup W] [Module ℝ W] where
  ev : α → W
  ev_sc : ∀ t g, ev (Pr.sc t g) = t • ev g
instance : Ev P1 (V Space) := ⟨P1.ev, fun t g => g.ev_sc t⟩
instance : Ev P2 (V X2) := ⟨P2.ev, fun t g => g.ev_sc t⟩
instance : Ev P3 (V Space) := ⟨P3.ev, fun t g => by ext; /-> x✝ : Space  ⊢ (Pr.sc t g).ev x✝ = (t • g.ev) x✝ -/ simp [P3.ev_apply, Pr.sc, mul_assoc]⟩

section mix
variable {α β γ W W' W'' : Type} [Pr α] [Pr β] [Pr γ] [AddCommGroup W] [Module ℝ W] [AddCommGroup W'] [Module ℝ W']
  [AddCommGroup W''] [Module ℝ W''] [Ev α W] [Ev β W'] [Ev γ W'']
def ev (A : Mix α) : W := ∑ i ∈ .range A.n, Ev.ev (A.p i)
def cat (A B : Mix α) : Mix α := ⟨A.n + B.n, fun i => Pr.sel (i < A.n) (A.p i) (B.p (i - A.n))⟩
def mmap (f : α → β) (A : Mix α) : Mix β := ⟨A.n, fun i => f (Pr.tab A.n A.p i)⟩
def msc (t : ℝ) (A : Mix α) : Mix α := ⟨A.n, fun i => Pr.sc t (A.p i)⟩
def msub (A B : Mix α) : Mix α := cat A (msc (-1) B)
def mif (c : Prop) [Decidable c] (A : Mix α) : Mix α := ⟨if c then A.n else 0, A.p⟩
def mprod (f : α → β → γ) (A : Mix α) (B : Mix β) : Mix γ := ⟨A.n * B.n, fun i => f (A.p (i / B.n)) (B.p (i % B.n))⟩
def dsum (k : α → β → ℝ) (A : Mix α) (B : Mix β) : ℝ := ∑ i ∈ .range A.n, ∑ j ∈ .range B.n, k (Pr.tab A.n A.p i) (Pr.tab B.n B.p j)
def tri (n : ℕ) (k : ℕ → ℕ → ℝ) : ℝ := ∑ i ∈ .range n, (k i i + 2 * ∑ j ∈ .range i, k i j)
def qsum (k : α → α → ℝ) (A : Mix α) : ℝ := tri A.n fun i j => k (Pr.tab A.n A.p i) (Pr.tab A.n A.p j)

@[simp] lemma ev_cat (A B : Mix α) : ev (cat A B) = ev A + ev B := by
  simp only [ev, cat, Finset.sum_range_add, Pr.sel_eq]; congr 1
  --> ⊢ ∑ x ∈ Finset.range A.n, Ev.ev (if x < A.n then A.p x else B.p (x - A.n)) = ∑ i ∈ Finset.range A.n, Ev.ev (A.p i)
  · exact Finset.sum_congr rfl fun i hi => by rw [if_pos (Finset.mem_range.1 hi)]
  --> ⊢ ∑ x ∈ Finset.range B.n, Ev.ev (if A.n + x < A.n then A.p (A.n + x) else B.p (A.n + x - A.n)) = ∑ i ∈ Finset.range B.n, Ev.ev (B.p i)
  · simp
@[simp] lemma ev_msc (t) (A : Mix α) : ev (msc t A) = t • ev A := by simp [ev, msc, Ev.ev_sc, Finset.smul_sum]
@[simp] lemma ev_msub (A B : Mix α) : ev (msub A B) = ev A - ev B := by simp [msub, sub_eq_add_neg]
@[simp] lemma ev_mif (c : Prop) [Decidable c] (A : Mix α) : ev (mif c A) = if c then ev A else 0 := by by_cases h : c <;> simp [ev, mif, h]
lemma ev_mmap {f : α → β} (L : W →ₗ[ℝ] W') (h : ∀ g, Ev.ev (f g) = L (Ev.ev g)) (A) : ev (mmap f A) = L (ev A) := by simp [ev, mmap, h, Pr.tab_eq]
lemma sum_divmod {M : Type} [AddCommMonoid M] (f : ℕ → ℕ → M) (n m : ℕ) : ∑ i ∈ .range (n * m), f (i / m) (i % m) = ∑ i ∈ .range n, ∑ j ∈ .range m, f i j := by
  induction n with
  | zero => simp
  | succ n ih =>
    rw [Nat.succ_mul, Finset.sum_range_add, ih, Finset.sum_range_succ]; congr 1
    refine Finset.sum_congr rfl fun j hj => ?_
    have := Finset.mem_range.1 hj
    rw [mul_comm, Nat.mul_add_div (by omega), Nat.mul_add_mod, Nat.div_eq_of_lt this, Nat.mod_eq_of_lt this, add_zero]
lemma ev_mprod {f : α → β → γ} (L : W →ₗ[ℝ] W' →ₗ[ℝ] W'') (h : ∀ g k, Ev.ev (f g k) = L (Ev.ev g) (Ev.ev k)) (A B) :
    ev (mprod f A B) = L (ev A) (ev B) := by
  simp only [ev, mprod, h, Pr.tab_eq]; rw [sum_divmod fun i j => L (Ev.ev (A.p i)) (Ev.ev (B.p j)), Finset.sum_comm]; /-> ⊢ ∑ y ∈ Finset.range B.n, ∑ x ∈ Finset.range A.n, (L (Ev.ev (A.p x))) (Ev.ev (B.p y)) = (L (∑ i ∈ Finset.range A.n, Ev.ev (A.p i))) (∑ i ∈ Finset.range B.n, Ev.ev (B.p i)) -/ simp
lemma dsum_eq {k : α → β → ℝ} (L : W →ₗ[ℝ] W' →ₗ[ℝ] ℝ) (h : ∀ g f, k g f = L (Ev.ev g) (Ev.ev f)) (A B) : dsum k A B = L (ev A) (ev B) := by
  simp only [ev, dsum, h, Pr.tab_eq]; rw [Finset.sum_comm]; simp
lemma tri_eq {k : ℕ → ℕ → ℝ} (h : ∀ i j, k i j = k j i) (n) : tri n k = ∑ i ∈ .range n, ∑ j ∈ .range n, k i j := by
  unfold tri
  --> ⊢ ∑ i ∈ Finset.range n, (k i i + 2 * ∑ j ∈ Finset.range i, k i j) = …
  induction n with
  --> ⊢ ∑ i ∈ Finset.range 0, … = ∑ i ∈ Finset.range 0, ∑ j ∈ Finset.range 0, k i j
  | zero => simp
  --> ih : ∑ i ∈ Finset.range n, (k i i + 2 * ∑ j ∈ Finset.range i, k i j) = ∑ i ∈ Finset.range n, ∑ j ∈ Finset.range n, k i j
  --> ⊢ ∑ i ∈ Finset.range (n + 1), … = ∑ i ∈ Finset.range (n + 1), ∑ j ∈ Finset.range (n + 1), k i j
  | succ n ih => rw [Finset.sum_range_succ, ih]; simp only [Finset.sum_range_succ, Finset.sum_add_distrib, h _ n]; /-> ⊢ ∑ i ∈ Finset.range n, ∑ j ∈ Finset.range n, k i j + (k n n + 2 * ∑ j ∈ Finset.range n, k n j) = ∑ i ∈ Finset.range n, ∑ j ∈ Finset.range n, k i j + ∑ j ∈ Finset.range n, k n j + (∑ j ∈ Finset.range n, k n j + k n n) -/ ring
lemma qsum_eq {k : α → α → ℝ} (L : BF W) (s : ∀ f g, L f g = L g f) (h : ∀ g f, k g f = L (Ev.ev g) (Ev.ev f)) (A) : qsum k A = L (ev A) (ev A) := by
  rw [← dsum_eq L h, qsum, tri_eq fun i j => by rw [h, h, s]]; /-> ⊢ ∑ i ∈ Finset.range A.n, ∑ j ∈ Finset.range A.n, k (Pr.tab A.n A.p i) (Pr.tab A.n A.p j) = dsum k A A -/ rfl
end mix

def mmul (A B : Mix P1) : Mix P1 := mprod P1.mul A B
def mmul3 (A B : Mix P3) : Mix P3 := mprod P3.mul A B
def mten (A B : Mix P1) : Mix P2 := mprod P2.ten A B
def mml1 (A : Mix P1) (B : Mix P2) : Mix P2 := mprod P2.ml1 A B
def msw (A : Mix P2) : Mix P2 := ⟨A.n, fun i => (A.p i).swp⟩
def mup (A : Mix P1) : Mix P3 := ⟨A.n, fun i => (A.p i).up⟩
def mcn (A : Mix P1) (B : Mix P2) : Mix P1 := mmap P2.mg (mml1 A B)
def mden (A B : Mix P2) : Mix P1 := mmap P2.mg (msw (mprod P2.mul A B))
@[simp] lemma ev_mmul (A B) : ev (mmul A B) = mulv (ev A) (ev B) := ev_mprod _ P1.ev_mul _ _
@[simp] lemma ev_mmul3 (A B) : ev (mmul3 A B) = mulv (ev A) (ev B) := ev_mprod _ P3.ev_mul _ _
@[simp] lemma ev_mten (A B) : ev (mten A B) = tp (ev A) (ev B) := ev_mprod _ P2.ev_ten _ _
@[simp] lemma ev_mml1 (A B) : ev (mml1 A B) = mul1 (ev A) (ev B) := ev_mprod _ P2.ev_ml1 _ _
@[simp] lemma ev_msw (A) : ev (msw A) = sw (ev A) := ev_mmap _ P2.ev_swp A
@[simp] lemma ev_mup (A) : ev (mup A) = ev A := rfl
@[simp] lemma ev_mcn (A B) : ev (mcn A B) = cn (ev A) (ev B) := by
  rw [mcn, ev_mmap marg P2.ev_mg]; ext; /-> x✝ : Space  ⊢ (marg (ev (mml1 A B))) x✝ = ((cn (ev A)) (ev B)) x✝ -/ simp [marg_apply, cn, Split.con_apply]
@[simp] lemma ev_mden (A B) : ev (mden A B) = den (ev A) (ev B) := by rw [mden, ev_mmap marg P2.ev_mg, ev_msw, ev_mprod mulv P2.ev_mul]; /-> ⊢ marg (sw ((mulv (ev A)) (ev B))) = den (ev A) (ev B) -/ rfl

@[simp] lemma d_ov1 (A B) : dsum P1.ov A B = ip (ev A) (ev B) := dsum_eq _ P1.ov_eq _ _
@[simp] lemma d_ov2 (A B) : dsum P2.ov A B = ip (ev A) (ev B) := dsum_eq _ P2.ov_eq _ _
@[simp] lemma d_ov3 (A B) : dsum P3.ov A B = ip (ev A) (ev B) := dsum_eq _ P3.ov_eq _ _
@[simp] lemma q_ov1 (A) : qsum P1.ov A = ip (ev A) (ev A) := qsum_eq _ ip_symm P1.ov_eq _
@[simp] lemma q_ov2 (A) : qsum P2.ov A = ip (ev A) (ev A) := qsum_eq _ ip_symm P2.ov_eq _
@[simp] lemma q_ov3 (A) : qsum P3.ov A = ip (ev A) (ev A) := qsum_eq _ ip_symm P3.ov_eq _
@[simp] lemma d_kin1 (A B) : dsum P1.kin A B = T0 (ev A) (ev B) := dsum_eq _ P1.kin_eq _ _
@[simp] lemma d_kin3 (A B) : dsum P3.kin A B = T0 (ev A) (ev B) := dsum_eq _ P3.kin_eq _ _
@[simp] lemma d_kin2 (A B) : dsum P2.kin A B = T1 (ev A) (ev B) := dsum_eq _ P2.kin_eq _ _
@[simp] lemma q_kin1 (A) : qsum P1.kin A = T0 (ev A) (ev A) := qsum_eq _ T0_ps.symm P1.kin_eq _
@[simp] lemma q_kin2 (A) : qsum P2.kin A = T1 (ev A) (ev A) := qsum_eq _ T1_ps.symm P2.kin_eq _
@[simp] lemma d_two (A B) : dsum P1.two A B = D1 w12 (ev A) (ev B) := dsum_eq _ P1.two_eq _ _
@[simp] lemma q_two (A) : qsum P1.two A = D1 w12 (ev A) (ev A) := qsum_eq _ D1_symm P1.two_eq _
@[simp] lemma d_two3 (A B : Mix P3) : dsum (fun g h => g.two h fr) A B = D1 r12 (ev A) (ev B) := dsum_eq _ (fun g h => P3.two_eq g h rad_r) _ _
@[simp] lemma d_c1 (z A C) : dsum (P1.rad fc z) A C = B (cw (zv z)) (ev A) (ev C) := dsum_eq _ (fun g h => P1.rad_eq g h rad_c z _ (by simp)) _ _
@[simp] lemma q_r1 (z A) : qsum (P1.rad fr z) A = B (rwt (zv z)) (ev A) (ev A) := qsum_eq _ (B_symm _) (fun g h => P1.rad_eq g h rad_r z _ (by simp)) _
@[simp] lemma d_c3 (z) (A C : Mix P3) : dsum (fun g h => (g.mul h).rad fc z) A C = B (cw (zv z)) (ev A) (ev C) :=
  dsum_eq _ (fun g h => (P3.rad_eq _ rad_c z (cw (zv z)) (by simp)).trans (by rw [P3.ev_mul]; rfl)) _ _
@[simp] lemma d_r3 (z) (A C : Mix P3) : dsum (fun g h => (g.mul h).rad fr z) A C = B (rwt (zv z)) (ev A) (ev C) :=
  dsum_eq _ (fun g h => (P3.rad_eq _ rad_r z (rwt (zv z)) (by simp)).trans (by rw [P3.ev_mul]; rfl)) _ _
@[simp] lemma d_c2 (z A C) : dsum (P2.rad fc z) A C = B (s1.wt (cw (zv z))) (ev A) (ev C) := dsum_eq _ (fun g h => P2.rad1_eq g h rad_c z _ (by simp)) _ _
@[simp] lemma q_c2 (z A) : qsum (P2.rad fc z) A = B (s1.wt (cw (zv z))) (ev A) (ev A) := qsum_eq _ (B_symm _) (fun g h => P2.rad1_eq g h rad_c z _ (by simp)) _
@[simp] lemma q_r2 (z A) : qsum (P2.rad fr z) A = B (s1.wt (rwt (zv z))) (ev A) (ev A) := qsum_eq _ (B_symm _) (fun g h => P2.rad1_eq g h rad_r z _ (by simp)) _
@[simp] lemma d_w (A C) : dsum (P2.rel fc) A C = B w12 (ev A) (ev C) := dsum_eq _ (fun g h => P2.rel_eq g h rad_c) _ _
def tabX (A : Mix P2) (i : ℕ) : P2.PX :=
  let f := fun i => (Pr.tab A.n A.p i).px
  ⟨tab1 A.n (fun i => (f i).c) i, tab1 A.n (fun i => (f i).a) i, tab1 A.n (fun i => (f i).z) i, tab1 A.n (fun i => (f i).m) i, tab1 A.n (fun i => (f i).t) i, tab1 A.n (fun i => (f i).s) i⟩
def xsum (A C : Mix P2) : ℝ := ∑ i ∈ .range A.n, ∑ j ∈ .range C.n, P2.ex (tabX A i) (tabX C j)
def xsq (A : Mix P2) : ℝ := tri A.n fun i j => P2.ex (tabX A i) (tabX A j)
@[simp] lemma xsum_eq (A C) : xsum A C = D2 (ev A) (ev C) := dsum_eq (k := fun g h : P2 => P2.ex g.px h.px) D2 P2.ex_eq A C
@[simp] lemma xsq_eq (A) : xsq A = D2 (ev A) (ev A) := qsum_eq (k := fun g h : P2 => P2.ex g.px h.px) D2 D2_ps.symm P2.ex_eq A

structure Maj where
  J : ℕ
  w : ℕ → ℝ
  t : ℕ → ℝ
  c : ℝ
namespace Maj
variable (M : Maj)
def m (x : ℝ) : ℝ := ∑ j ∈ .range M.J, |M.w j| * exp (-(|M.t j| * x))
def x (n : ℕ) : ℝ := M.c * (1.004 ^ n - 1)
def ok : Prop := 0 < M.c ∧ 0 < M.J ∧ M.t 0 = 0 ∧ 1 ≤ (M.x 6000 + M.c) * |M.w 0| ∧ ∀ n : ℕ, n < 6000 → 1 ≤ (M.x n + M.c) * M.m (M.x (n + 1))
lemma le (h : M.ok) {x : ℝ} (hx : 0 ≤ x) : 1 ≤ (x + M.c) * M.m x := by
  obtain ⟨c, J, t, l, k⟩ := h
  --> c : 0 < M.c;  J : 0 < M.J;  t : M.t 0 = 0;  l : 1 ≤ (M.x 6000 + M.c) * |M.w 0|
  --> k : ∀ n < 6000, 1 ≤ (M.x n + M.c) * M.m (M.x (n + 1))
  have m0 : ∀ x, 0 ≤ M.m x := fun x => by unfold m; /-> hx : 0 ≤ x✝  ⊢ 0 ≤ ∑ j ∈ Finset.range M.J, |M.w j| * rexp (-(|M.t j| * x)) -/ positivity
  have : ∀ n ≤ 6000, M.x n ≤ x ∨ 1 ≤ (x + M.c) * M.m x := fun n => by
    --> n : ℕ  ⊢ n ≤ 6000 → M.x n ≤ x ∨ 1 ≤ (x + M.c) * M.m x
    induction n with
    --> ⊢ 0 ≤ 6000 → M.x 0 ≤ x ∨ 1 ≤ (x + M.c) * M.m x
    | zero => simp [Maj.x, hx]
    | succ n ih =>
      --> ih : n ≤ 6000 → M.x n ≤ x ∨ 1 ≤ (x + M.c) * M.m x
      --> ⊢ n + 1 ≤ 6000 → M.x (n + 1) ≤ x ∨ 1 ≤ (x + M.c) * M.m x
      refine fun l => (ih (by omega)).elim (fun a => (le_total _ _).imp id fun b => (k n l).trans (mul_le_mul (by linarith) ?_ (m0 _) (by linarith))) .inr
      --> l : n + 1 ≤ 6000;  a : M.x n ≤ x;  b : x ≤ M.x (n + 1)  ⊢ M.m (M.x (n + 1)) ≤ M.m x
      unfold m; /-> ⊢ ∑ j ∈ Finset.range M.J, |M.w j| * rexp (-(|M.t j| * M.x (n + 1))) ≤ ∑ j ∈ Finset.range M.J, |M.w j| * rexp (-(|M.t j| * x)) -/ gcongr
  refine (this _ le_rfl).elim (fun a => l.trans (mul_le_mul (by linarith) ?_ (abs_nonneg _) (by linarith))) id
  --> a : M.x 6000 ≤ x  ⊢ |M.w 0| ≤ M.m x
  refine le_trans (by simp [t]) (Finset.single_le_sum (f := fun j => |M.w j| * exp (-(|M.t j| * x))) (fun j _ => by positivity) (Finset.mem_range.2 J))
end Maj

section heat
variable {E α : Type} [NormedAddCommGroup E] [NormedSpace ℝ E] [MeasureSpace E] [HS E] [Pr α] [Ev α (V E)]
/-- `g` is the evolution of `f` under the heat flow with symbol `q`. -/
def Flow (P : Pg E) (q : E → ℝ) (f : V E) (g : ℝ → V E) : Prop := P.Par f ∧ ∀ t, P.Mul (fun k => exp (-(|t| * q k))) f (g t)
variable {P : Pg E} {q : E → ℝ} {T : BF (V E)} {u : V E} {g : ℝ → V E}
lemma Flow.sum {f : ℕ → V E} {g : ℕ → ℝ → V E} (h : ∀ i, Flow P q (f i) (g i)) (c : ℕ → ℝ) (n : ℕ) :
    Flow P q (∑ i ∈ .range n, c i • f i) fun t => ∑ i ∈ .range n, c i • g i t :=
  ⟨(Pg.Mul.sum (m := fun _ => 1) (f := fun i => c i • f i) (fun i => ⟨(h i).1.smul _, fun _ _ => (one_mul _).symm⟩) n).1,
    fun t => Pg.Mul.sum (fun i => ((h i).2 t).both _) n⟩
lemma Flow.mix {ht : ℝ → α → α} (h : ∀ g, Flow P q (Ev.ev g) fun t => Ev.ev (ht t g)) (A : Mix α) : Flow P q (ev A) fun t => ev (mmap (ht t) A) := by
  simpa only [one_smul, ev, mmap, Pr.tab_eq] using Flow.sum (fun i => h (A.p i)) (fun _ => 1) A.n
lemma Flow.heat (h : Flow P q u g) (d : P.Dom q T) (hq : ∀ k, 0 ≤ q k) {M : Maj} (ok : M.ok) (f : V E) (t : ℝ) :
    0 ≤ (T f f + M.c * ip f f) * (t * t) + 2 * ip f u * t + ∑ j ∈ .range M.J, |M.w j| * ip (g (M.t j / 2)) (g (M.t j / 2)) := by
  refine Pg.heat_cs (d.add P.dom_ip ok.1.le) (fun k => by linarith [hq k, ok.1]) (fun k => (M.le ok (hq k)).trans_eq ?_) h.1 (fun j => h.2 (M.t j / 2)) f t
  --> k : E
  --> ⊢ (q k + M.c) * M.m (q k) = (q k + M.c * 1) * ∑ j ∈ Finset.range M.J, |M.w j| * rexp (-(|M.t j / 2| * q k)) ^ 2
  simp only [mul_one, Maj.m, sq, ← exp_add, abs_div, abs_two]; /-> ⊢ (q k + M.c) * ∑ j ∈ Finset.range M.J, |M.w j| * rexp (-(|M.t j| * q k)) = (q k + M.c) * ∑ x ∈ Finset.range M.J, |M.w x| * rexp (-(|M.t x| / 2 * q k) + -(|M.t x| / 2 * q k)) -/ ring_nf
lemma Flow.fd (h : Flow P q u g) (d : P.Dom q T) (hq : ∀ k, 0 ≤ q k) (p : PS T) {s : ℝ} (hs : 0 < s) (f : V E) (t : ℝ) :
    0 ≤ T f f * (t * t) + 2 * (T f u - ip f (s⁻¹ • u + -s⁻¹ • g s)) * t + (T u u - ip u (s⁻¹ • u + -s⁻¹ • g s)) := by
  refine Pg.fd_cs d p (fun k => ?_) ((Pg.Mul.smul (m := fun _ => 1) ⟨h.1, fun _ _ => (one_mul _).symm⟩ s⁻¹).add ((h.2 s).smul (-s⁻¹))) f t
  --> k : E  ⊢ 0 ≤ s⁻¹ * 1 + -s⁻¹ * rexp (-(|s| * q k)) ∧ s⁻¹ * 1 + -s⁻¹ * rexp (-(|s| * q k)) ≤ q k
  have := hq k
  --> this : 0 ≤ q k
  rw [abs_of_pos hs, neg_mul, ← sub_eq_add_neg, ← mul_sub, inv_mul_le_iff₀ hs]
  --> ⊢ 0 ≤ s⁻¹ * (1 - rexp (-(s * q k))) ∧ 1 - rexp (-(s * q k)) ≤ s * q k
  exact ⟨mul_nonneg (by positivity) (by simp; positivity), by linarith [add_one_le_exp (-(s * q k))]⟩
end heat

lemma qq_nn (k) : 0 ≤ pg1.qq ek k := by unfold Pg.qq; /-> ⊢ 0 ≤ 1 / 2 * ∑ j, pg1.b k (ek j) ^ 2 -/ positivity
lemma flow3 (A : Mix P3) : Flow pg1 (pg1.qq ek) (ev A) fun t => ev (mmap (fun g => g.heat t) A) :=
  Flow.mix (ht := fun t (g : P3) => g.heat t) (fun g => ⟨g.par, fun t => by simpa only [neg_mul] using! g.heat_mul t⟩) A
lemma flow2 (β : ℝ) (A : Mix P2) : Flow pg2 (fun k => q1 k + |β| * q2 k) (ev A) fun t => ev (mmap (P2.heat t (t * β)) A) :=
  Flow.mix (ht := fun t => P2.heat t (t * β)) (fun g => ⟨g.par, fun t => by simpa only [abs_mul, mul_add, mul_assoc] using! g.heat_mul t (t * β)⟩) A
lemma dom2 (β : ℝ) : pg2.Dom (fun k => q1 k + |β| * q2 k) (T1 + |β| • T2) := (pg2.dom_T _).add (pg2.dom_T _) (abs_nonneg β)
lemma q12_nn (β : ℝ) (k) : 0 ≤ q1 k + |β| * q2 k := by rw [q1_eq, q2_eq]; /-> ⊢ 0 ≤ ‖k.1‖ ^ 2 / 2 + |β| * (‖k.2‖ ^ 2 / 2) -/ positivity
def fd3 (s : ℝ) (A : Mix P3) : Mix P3 := cat (msc (1 / s) A) (msc (-(1 / s)) (mmap (fun g => g.heat s) A))

def zA : ℝ := -0.545
def zB : ℝ := 0.955
def VA : BF (V Space) := B (cw (zv zA))
def VB : BF (V Space) := B (cw (zv zB))
def h0 : BF (V Space) := T0 + (-14 : ℝ) • VA + (-8 : ℝ) • VB
lemma h0_apply (f g) : h0 f g = T0 f g - 14 * VA f g - 8 * VB f g := by simp [h0]; /-> ⊢ (T0 f) g + -(14 * (VA f) g) + -(8 * (VB f) g) = (T0 f) g - 14 * (VA f) g - 8 * (VB f) g -/ ring
lemma h0_symm (f g) : h0 f g = h0 g f := by simp only [h0_apply, VA, VB, B_symm _ f, T0_ps.symm f]
end Mix

section OneBody
def lc (n : ℕ) (e : ℕ → V Space) (x : ℕ → ℝ) : V Space := ∑ p ∈ .range n, x p • e p
def gr (n m : ℕ) (M x y : ℕ → ℕ → ℝ) : ℕ → ℕ → ℝ :=
  fn2 fun i j => ∑ p ∈ .range n, x i p * tab2 m n (fun j p => ∑ q ∈ .range n, M p q * y j q) j p
lemma quad_lc (F : BF (V Space)) (n e e' x y) : ∑ p ∈ .range n, ∑ q ∈ .range n, x p * F (e p) (e' q) * y q = F (lc n e x) (lc n e' y) := by
  rw [Finset.sum_comm]; simp only [lc, map_sum, map_smul, LinearMap.sum_apply, LinearMap.smul_apply, smul_eq_mul, Finset.mul_sum]
  --> ⊢ ∑ y_1 ∈ Finset.range n, ∑ x_1 ∈ Finset.range n, x x_1 * (F (e x_1)) (e' y_1) * y y_1 = ∑ x_1 ∈ Finset.range n, ∑ i ∈ Finset.range n, y x_1 * (x i * (F (e i)) (e' x_1))
  congr 1; ext; congr 1; ext; /-> ⊢ x x✝ * (F (e x✝)) (e' x✝¹) * y x✝¹ = y x✝¹ * (x x✝ * (F (e x✝)) (e' x✝¹)) -/ ring
lemma gr_eq {M : ℕ → ℕ → ℝ} (F : BF (V Space)) {e e' : ℕ → V Space} (h : ∀ p q, M p q = F (e p) (e' q)) (n m x y i j) :
    gr n m M x y i j = F (lc n e (x i)) (lc n e' (y j)) := by
  rw [← quad_lc]; /-> ⊢ gr n m M x y i j = ∑ p ∈ Finset.range n, ∑ q ∈ Finset.range n, x i p * (F (e p)) (e' q) * y j q -/ simp only [gr, fn2, tab2, h, Finset.mul_sum, mul_assoc]
def sy (n : ℕ) (f : ℕ → ℕ → ℝ) : ℕ → ℕ → ℝ :=
  tab2 n n fun p q => tab2 n n (fun p q => if q ≤ p then f p q else 0) (max p q) (min p q)
lemma sy_eq {f g : ℕ → ℕ → ℝ} (h : ∀ p q, f p q = g p q) (s : ∀ p q, g p q = g q p) (n p q) : sy n f p q = g p q := by
  rcases le_total p q with l | l <;> simp [sy, l, h, s p q]

structure Bas where
  n : ℕ
  b : ℕ → Mix P3
  h : ℝ
  M : Maj
  len : ℕ
namespace Bas
variable (b : Bas)
def e (p : ℕ) : V Space := ev (b.b p)
def S := sy b.n fun p q => dsum P3.ov (b.b p) (b.b q)
def T := sy b.n fun p q => dsum P3.kin (b.b p) (b.b q)
def C (f : ℝ → ℝ → ℝ) (z : ℝ) := sy b.n fun p q => dsum (fun g h => (g.mul h).rad f z) (b.b p) (b.b q)
def b2 (p : ℕ) : Mix P3 := cat (msc (if p < b.n then 1 else 1 / b.h) (b.b (p % b.n))) (mif (b.n ≤ p) (msc (-(1 / b.h)) (mmap (fun g => g.heat b.h) (b.b (p % b.n)))))
def F := tab2 b.n b.n fun p q => dsum P3.ov (b.b p) (fd3 b.h (b.b q))
def ht (j p : ℕ) : Mix P3 := mmap (fun g => g.heat (b.M.t j / 2)) (b.b2 p)
def sz := tabN (b.n + b.n) fun p => (b.b2 p).n
def hc (k : P3 → ℝ) := tab3 b.M.J (b.n + b.n) b.len fun j p i => if i < b.sz p then k (((b.b2 p).p i).heat (b.M.t j / 2)) else 1
def hp (j p i : ℕ) : P3 := ⟨b.hc (·.c) j p i, b.hc (·.a) j p i, b.hc (·.x) j p i, b.hc (·.y) j p i, b.hc (·.z) j p i, by unfold hc tab3; beta_reduce; split_ifs; /-> h✝ : i < b.sz p  ⊢ 0 < (((b.b2 p).p i).heat (b.M.t j / 2)).a -/ exacts [P3.ha _, one_pos]⟩
def ho (j p q : ℕ) : ℝ := ∑ i ∈ .range (b.sz p), ∑ k ∈ .range (b.sz q), P3.ov (b.hp j p i) (b.hp j q k)
@[simp] lemma ho_eq (j p q) : b.ho j p q = ip (ev (b.ht j p)) (ev (b.ht j q)) := by
  have : ∀ p, ∀ i ∈ Finset.range (b.sz p), b.hp j p i = Pr.tab (b.ht j p).n (b.ht j p).p i := fun p i h => by simp only [hp, hc, tab3, if_pos (Finset.mem_range.1 h)]; /-> i : ℕ;  h : i ∈ Finset.range (b.sz p)  ⊢ { c := (((b.b2 p).p i).heat (b.M.t j / 2)).c, a := (((b.b2 p).p i).heat (b.M.t j / 2)).a, x := (((b.b2 p).p i).heat (b.M.t j / 2)).x, y := (((b.b2 p).p i).heat (b.M.t j / 2)).y, z := (((b.b2 p).p i).heat (b.M.t j / 2)).z, ha := ⋯ } = Pr.tab (b.ht j p).n (b.ht j p).p i -/ rfl
  rw [← d_ov3]; /-> ⊢ b.ho j p q = dsum P3.ov (b.ht j p) (b.ht j q) -/ exact Finset.sum_congr rfl fun i hi => Finset.sum_congr rfl fun k hk => by rw [this p i hi, this q k hk]
def H := sy (b.n + b.n) fun p q => ∑ j ∈ .range b.M.J, |b.M.w j| * b.ho j p q
lemma S_eq (p q) : b.S p q = ip (b.e p) (b.e q) := sy_eq (g := fun p q => ip (b.e p) (b.e q)) (fun _ _ => d_ov3 _ _) (fun _ _ => ip_symm _ _) _ _ _
lemma T_eq (p q) : b.T p q = T0 (b.e p) (b.e q) := sy_eq (g := fun p q => T0 (b.e p) (b.e q)) (fun _ _ => d_kin3 _ _) (fun _ _ => T0_ps.symm _ _) _ _ _
lemma C_eq (z p q) : b.C fc z p q = B (cw (zv z)) (b.e p) (b.e q) := sy_eq (g := fun p q => B (cw (zv z)) (b.e p) (b.e q)) (fun _ _ => d_c3 _ _ _) (fun _ _ => B_symm _ _ _) _ _ _
lemma R_eq (z p q) : b.C fr z p q = B (rwt (zv z)) (b.e p) (b.e q) := sy_eq (g := fun p q => B (rwt (zv z)) (b.e p) (b.e q)) (fun _ _ => d_r3 _ _ _) (fun _ _ => B_symm _ _ _) _ _ _
end Bas

structure Cert where
  b : Bas
  s : ℕ
  nt : ℕ
  nv : ℕ
  nA : ℕ
  nB : ℕ
  kA : ℝ
  kB : ℝ
  κ : ℝ
  μ : ℝ
  d : ℕ → ℝ
  al : ℕ → ℝ
  v : ℕ → ℕ → ℝ
  t : ℕ → ℕ → ℝ
  gA : ℕ → ℕ → ℝ
  gB : ℕ → ℕ → ℝ
  C : ℕ → ℕ → ℝ
  np : ℕ
  y : ℕ → ℕ → ℝ
  θ : ℝ

def dfl (n : ℕ) (u : ℕ → V Space) : V Space →ₗ[ℝ] V Space := LinearMap.id - ∑ i ∈ .range n, (ip (u i)).smulRight (u i)
lemma dfl_apply (n u f) : dfl n u f = f - ∑ i ∈ .range n, ip (u i) f • u i := by simp [dfl]

namespace Cert
variable (c : Cert)
def m : ℕ := c.nv + hcnt c.s c.nA + hcnt c.s c.nB
def g (M x y : ℕ → ℕ → ℝ) := gr c.b.n c.m M x y
def gt (x : ℕ → ℕ → ℝ) := tab2 c.m c.m fun i j => c.g c.b.S x c.t i j
def w (x y z : ℝ) : ℕ → ℝ := fun i => if i < c.nv then x else if i < c.nv + hcnt c.s c.nA then y else z
def wS := c.w 1 (c.kA ^ 2 / 2) (c.kB ^ 2 / 2)
def wT := c.w 0 1 1
def wA := c.w 0 (c.kA * (c.nA + 1)) 0
def wB := c.w 0 0 (c.kB * (c.nB + 1))
def θA := (14 * (1 - c.θ) + c.al 0) / (c.kA * (c.nA + 1))
def θB := (8 * (1 - c.θ) + c.al 1) / (c.kB * (c.nB + 1))
def Lt := tab2 c.m c.b.n fun j p => c.t j p - ∑ i ∈ .range c.nt, c.gt c.v i j * c.v i p
def o (x y : ℝ) (w : ℕ → ℝ) := tab2 c.m c.b.n fun j p => x * c.t j p + y * c.Lt j p - ∑ i ∈ .range c.m, c.C j i * w i * c.v i p
def oT := c.o 1 (-(c.κ + c.θ)) c.wT
def oA := c.o 14 (-14 * c.θ) c.wA
def oB := c.o 8 (-8 * c.θ) c.wB
def Yt := tab2 c.m c.b.n fun j p => ∑ l ∈ .range c.np, -c.gt c.y l j * c.y l p
def oH := tab2 c.m (c.b.n + c.b.n) fun j p => if p < c.b.n then c.o 0 (-c.μ) c.wS j p - c.gA j p - c.gB j p - c.Yt j p else c.oT j (p - c.b.n)
def err (z : ℝ) (x y : ℕ → ℕ → ℝ) (i j : ℕ) := c.g (c.b.C fc z) x x i j - 2 * c.g c.b.S x y i j + c.g (c.b.C fr z) y y i j
def hyd (z k : ℝ) (n off : ℕ) : Prop := Numerics.psd (hcnt c.s n) fun i j =>
  -(c.g c.b.T c.v c.v (off + i) (off + j) + k ^ 2 / 2 * c.g c.b.S c.v c.v (off + i) (off + j) - k * (n + 1) * c.g (c.b.C fc z) c.v c.v (off + i) (off + j)) - if i = j then 0.000001 else 0
def main (i j : ℕ) : ℝ := c.g c.b.T c.t c.t i j - 14 * c.g (c.b.C fc zA) c.t c.t i j - 8 * c.g (c.b.C fc zB) c.t c.t i j
  + ∑ l ∈ .range c.nv, c.d l * (c.gt c.v l i * c.gt c.v l j) - c.κ * c.g c.b.T c.Lt c.Lt i j - c.μ * c.g c.b.S c.Lt c.Lt i j
  - 1 / c.al 0 * c.err zA c.oA c.gA i j - 1 / c.al 1 * c.err zB c.oB c.gB i j - 1 / c.al 2 * gr (c.b.n + c.b.n) c.m c.b.H c.oH c.oH i j
  - 1 / c.al 3 * (c.g c.b.T c.oT c.oT i j - c.g c.b.F c.oT c.oT i j) - c.g c.b.S c.Yt c.t i j
  - c.θ * (c.g c.b.T c.Lt c.Lt i j - 14 * c.g (c.b.C fc zA) c.Lt c.Lt i j - 8 * c.g (c.b.C fc zB) c.Lt c.Lt i j)
def ok : Prop := c.b.M.ok ∧ 0 < c.b.h ∧ 0 < c.kA ∧ 0 < c.kB ∧ c.nt ≤ c.nv ∧ (∀ i : ℕ, i < 4 → 0 < c.al i) ∧
  c.θ ≤ 1 ∧ c.κ + c.θ + c.θA + c.θB + c.al 2 + c.al 3 ≤ 1 ∧ c.μ + c.θA * (c.kA ^ 2 / 2) + c.θB * (c.kB ^ 2 / 2) + c.al 2 * c.b.M.c ≤ 0 ∧
  c.hyd zA c.kA c.nA c.nv ∧ c.hyd zB c.kB c.nB (c.nv + hcnt c.s c.nA) ∧
  (Numerics.psd c.m fun i j => c.wS i * c.g c.b.S c.v c.t i j + c.wT i * c.g c.b.T c.v c.t i j - c.wA i * c.g (c.b.C fc zA) c.v c.t i j
    - c.wB i * c.g (c.b.C fc zB) c.v c.t i j - if i = j then 0.5 else 0) ∧ Numerics.psd c.m c.main
def vec (x : ℕ → ℝ) : V Space := lc c.b.n c.b.e x
def u (i : ℕ) : V Space := c.vec (c.v i)
lemma gS (x y i j) : c.g c.b.S x y i j = ip (c.vec (x i)) (c.vec (y j)) := gr_eq _ c.b.S_eq ..
lemma gt_eq (x i j) : c.gt x i j = ip (c.vec (x i)) (c.vec (c.t j)) := c.gS ..
lemma gT (x y i j) : c.g c.b.T x y i j = T0 (c.vec (x i)) (c.vec (y j)) := gr_eq _ c.b.T_eq ..
lemma gC (z x y i j) : c.g (c.b.C fc z) x y i j = B (cw (zv z)) (c.vec (x i)) (c.vec (y j)) := gr_eq _ (c.b.C_eq z) ..
lemma gR (z x y i j) : c.g (c.b.C fr z) x y i j = B (rwt (zv z)) (c.vec (x i)) (c.vec (y j)) := gr_eq _ (c.b.R_eq z) ..

lemma hyd_le (hb : ∀ p, c.b.e p ∈ axSub c.s) {z k : ℝ} {n off : ℕ} (hk : 0 < k) (h : c.hyd z k n off) (f) (hf : f ∈ axSub c.s)
    (o : ∀ i < hcnt c.s n, k ^ 2 / 2 * ip (c.u (off + i)) f + T0 (c.u (off + i)) f - k * (n + 1) * B (cw (zv z)) (c.u (off + i)) f = 0) :
    k * (n + 1) * B (cw (zv z)) f f ≤ T0 f f + k ^ 2 / 2 * ip f f := by
  obtain ⟨ℓ, hl⟩ := hcount hk c.s n (zv z) rfl rfl
  --> ℓ : V Space →ₗ[ℝ] ↥(hidx c.s n) → ℝ
  --> hl : ∀ f ∈ axSub c.s, ℓ f = 0 → k * (↑n + 1) * ((B (cw (zv z))) f) f ≤ (T0 f) f + k ^ 2 / 2 * (ip f) f
  have e : ∀ f g, (T0 + (k ^ 2 / 2) • ip + (-(k * (n + 1))) • B (cw (zv z)) : BF (V Space)) f g = T0 f g + k ^ 2 / 2 * ip f g - k * (n + 1) * B (cw (zv z)) f g := fun f g => by
    --> hf : f✝ ∈ axSub c.s
    --> o : ∀ i < hcnt c.s n, k ^ 2 / 2 * (ip (c.u (off + i))) f✝ + (T0 (c.u (off + i))) f✝ - k * (↑n + 1) * ((B (cw (zv z))) (c.u (off + i))) f✝ = 0
    --> g : V Space
    --> ⊢ ((T0 + (k ^ 2 / 2) • ip + -(k * (↑n + 1)) • B (cw (zv z))) f) g = (T0 f) g + k ^ 2 / 2 * (ip f) g - k * (↑n + 1) * ((B (cw (zv z))) f) g
    simp only [LinearMap.add_apply, LinearMap.smul_apply, smul_eq_mul]; /-> ⊢ (T0 f) g + k ^ 2 / 2 * (ip f) g + -(k * (↑n + 1)) * ((B (cw (zv z))) f) g = … -/ ring
  have := lehmann (T0 + (k ^ 2 / 2) • ip + (-(k * (n + 1))) • B (cw (zv z))) (fun f g => by simp only [e, ip_symm f, B_symm _ f, T0_ps.symm f])
    (axSub c.s) ℓ (fun f a b => by rw [e]; linarith [hl f a b]) (hidx_card _ _) (fun i => c.u (off + i))
    (fun i => Submodule.sum_mem _ fun p _ => Submodule.smul_mem _ _ (hb p)) (ε := 0.000001) (by norm_num)
    (by simpa only [hyd, e, gS, gT, gC, u] using h) f hf fun i hi => by rw [e, ip_symm, B_symm, T0_ps.symm]; /-> i : ℕ;  hi : i < hcnt c.s n  ⊢ (T0 (c.u (off + i))) f + k ^ 2 / 2 * (ip (c.u (off + i))) f - k * (↑n + 1) * ((B (cw (zv z))) (c.u (off + i))) f = 0 -/ linarith [o i hi]
  --> this : 0 ≤ ((T0 + (k ^ 2 / 2) • ip + -(k * (↑n + 1)) • B (cw (zv z))) f) f
  rw [e] at this; /-> this : 0 ≤ (T0 f) f + k ^ 2 / 2 * (ip f) f - k * (↑n + 1) * ((B (cw (zv z))) f) f -/ linarith

theorem sound (ok : c.ok) (hb : ∀ p, c.b.e p ∈ axSub c.s) (f) (hf : f ∈ axSub c.s) :
    c.κ * T0 (dfl c.nt c.u f) (dfl c.nt c.u f) + c.θ * h0 (dfl c.nt c.u f) (dfl c.nt c.u f) + c.μ * ip (dfl c.nt c.u f) (dfl c.nt c.u f) ≤
      h0 f f + ∑ l ∈ .range c.np, ip (c.vec (c.y l)) f * ip (c.vec (c.y l)) f + ∑ l ∈ .range c.nv, c.d l * (ip (c.u l) f * ip (c.u l) f) := by
  obtain ⟨mj, hh, kA, kB, nt, al, o0, o1, o2, hA, hB, inv, mn⟩ := ok
  --> mj : c.b.M.ok;  hh : 0 < c.b.h;  kA : 0 < c.kA;  kB : 0 < c.kB;  nt : c.nt ≤ c.nv
  --> al : ∀ i < 4, 0 < c.al i;  o0 : c.θ ≤ 1;  o1 : c.κ + c.θ + c.θA + c.θB + c.al 2 + c.al 3 ≤ 1
  --> o2 : c.μ + c.θA * (c.kA ^ 2 / 2) + c.θB * (c.kB ^ 2 / 2) + c.al 2 * c.b.M.c ≤ 0
  --> hA : c.hyd zA c.kA c.nA c.nv;  hB : c.hyd zB c.kB c.nB (c.nv + hcnt c.s c.nA)
  --> inv : Numerics.psd c.m fun i j => c.wS i * c.g c.b.S c.v c.t i j + c.wT i * c.g c.b.T c.v c.t i j - c.wA i * c.g (c.b.C fc zA) c.v c.t i j - c.wB i * c.g (c.b.C fc zB) c.v c.t i j - if i = j then 0.5 else 0
  --> mn : Numerics.psd c.m c.main
  replace o0 := sub_nonneg.2 o0
  --> o0 : 0 ≤ 1 - c.θ
  let ℓ : ℕ → V Space →ₗ[ℝ] ℝ := fun i => c.wS i • ip (c.u i) + c.wT i • T0 (c.u i) - c.wA i • VA (c.u i) - c.wB i • VB (c.u i)
  have hℓ : ∀ i f, ℓ i f = c.wS i * ip (c.u i) f + c.wT i * T0 (c.u i) f - c.wA i * B (cw (zv zA)) (c.u i) f - c.wB i * B (cw (zv zB)) (c.u i) f := fun _ _ => rfl
  obtain ⟨x, hx⟩ : ∃ x : ℕ → ℝ, ∀ i < c.m, ℓ i (lc c.m (fun j => c.vec (c.t j)) x) = ℓ i f := by
    let A : Matrix (Fin c.m) (Fin c.m) ℝ := fun i j => ℓ i (c.vec (c.t j))
    have inj : Function.Injective A.mulVecLin := (injective_iff_map_eq_zero _).2 fun x hx => by
      --> x : Fin c.m → ℝ;  hx : A.mulVecLin x = 0  ⊢ x = 0
      have := inv fun i => if h : i < c.m then x ⟨i, h⟩ else 0
      --> this : 0 ≤ ∑ i ∈ Finset.range c.m, ∑ j ∈ Finset.range c.m, (if h : i < c.m then x ⟨i, h⟩ else 0) * (fun i j => c.wS i * c.g c.b.S c.v c.t i j + c.wT i * c.g c.b.T c.v c.t i j - c.wA i * c.g (c.b.C fc zA) c.v c.t i j - c.wB i * c.g (c.b.C fc zB) c.v c.t i j - if i = j then 0.5 else 0) i j * if h : j < c.m then x ⟨j, h⟩ else 0
      simp only [gS, gT, gC, show ∀ i, c.vec (c.v i) = c.u i from fun _ => rfl, ← hℓ, Finset.sum_range, Fin.is_lt, dif_pos, Fin.val_inj, Fin.eta] at this
      --> this : 0 ≤ ∑ x_1, ∑ x_2, x x_1 * ((ℓ ↑x_1) (c.vec (c.t ↑x_2)) - if x_1 = x_2 then 0.5 else 0) * x x_2
      have z : ∀ i : Fin c.m, ∑ j : Fin c.m, ℓ i (c.vec (c.t j)) * x j = 0 := congrFun hx
      simp only [mul_assoc, ← Finset.mul_sum, sub_mul, Finset.sum_sub_distrib, z, ite_mul, zero_mul, Finset.sum_ite_eq, Finset.mem_univ, if_true] at this
      --> this : 0 ≤ ∑ x_1, x x_1 * (0 - 0.5 * x x_1)
      ext i
      --> i : Fin c.m  ⊢ x i = 0 i
      have := (Finset.sum_eq_zero_iff_of_nonpos fun i _ => by nlinarith [mul_self_nonneg (x i)]).1 (le_antisymm (Finset.sum_nonpos fun i _ => by nlinarith [mul_self_nonneg (x i)]) this) i (Finset.mem_univ i)
      --> this : x i * (0 - 0.5 * x i) = 0
      exact mul_self_eq_zero.1 (by linarith)
    obtain ⟨x, hx⟩ := LinearMap.surjective_of_injective inj fun i => ℓ i f
    --> x : Fin c.m → ℝ;  hx : A.mulVecLin x = fun i => (ℓ ↑i) f
    refine ⟨fun i => if h : i < c.m then x ⟨i, h⟩ else 0, fun i hi => Eq.trans ?_ (congrFun hx ⟨i, hi⟩)⟩
    --> i : ℕ;  hi : i < c.m
    --> ⊢ (ℓ i) (lc c.m (fun j => c.vec (c.t j)) fun i => if h : i < c.m then x ⟨i, h⟩ else 0) = A.mulVecLin x ⟨i, hi⟩
    simp only [lc, map_sum, map_smul, Finset.sum_range, Fin.is_lt, dif_pos]; /-> ⊢ ∑ x_1, x ⟨↑x_1, ⋯⟩ • (ℓ i) (c.vec (c.t ↑x_1)) = A.mulVecLin x ⟨i, hi⟩ -/ exact Finset.sum_congr rfl fun _ _ => mul_comm _ _
  let X : (ℕ → ℕ → ℝ) → V Space := fun y => lc c.m (fun j => c.vec (y j)) x
  obtain ⟨g, rfl⟩ : ∃ g, f = g + X c.t := ⟨f - X c.t, by simp⟩
  have z : ∀ i < c.m, ℓ i g = 0 := fun i hi => by have := hx i hi; rw [map_add] at this; simp only [X] at this; /-> i : ℕ;  hi : i < c.m;  this : (ℓ i) (lc c.m (fun j => c.vec (c.t j)) x) = (ℓ i) g + (ℓ i) (lc c.m (fun j => c.vec (c.t j)) x)  ⊢ (ℓ i) g = 0 -/ linarith
  have hg : g ∈ axSub c.s := (Submodule.add_mem_iff_left _ (Submodule.sum_mem _ fun j _ => Submodule.smul_mem _ _
    (Submodule.sum_mem _ fun p _ => Submodule.smul_mem _ _ (hb p)))).1 hf
  have z0 : ∀ i < c.nv, ip (c.u i) g = 0 := fun i hi => by simpa [hℓ, wS, wT, wA, wB, w, hi] using z i (by unfold m; /-> i : ℕ;  hi : i < c.nv  ⊢ i < c.nv + hcnt c.s c.nA + hcnt c.s c.nB -/ omega)
  have iA := c.hyd_le hb kA hA g hg fun i hi => by simpa [hℓ, wS, wT, wA, wB, w, hi] using z (c.nv + i) (by unfold m; /-> i : ℕ;  hi : i < hcnt c.s c.nA  ⊢ c.nv + i < c.nv + hcnt c.s c.nA + hcnt c.s c.nB -/ omega)
  --> iA : c.kA * (↑c.nA + 1) * ((B (cw (zv zA))) g) g ≤ (T0 g) g + c.kA ^ 2 / 2 * (ip g) g  ⊢ (long)
  have iB := c.hyd_le hb kB hB g hg fun i hi => by simpa [hℓ, wS, wT, wA, wB, w, show ¬c.nv + hcnt c.s c.nA + i < c.nv by omega] using z (c.nv + hcnt c.s c.nA + i) (by unfold m; /-> i : ℕ;  hi : i < hcnt c.s c.nB  ⊢ c.nv + hcnt c.s c.nA + i < c.nv + hcnt c.s c.nA + hcnt c.s c.nB -/ omega)
  --> iB : c.kB * (↑c.nB + 1) * ((B (cw (zv zB))) g) g ≤ (T0 g) g + c.kB ^ 2 / 2 * (ip g) g  ⊢ (long)
  have vs : ∀ n (a : ℕ → ℝ), c.vec (fun p => ∑ i ∈ .range n, a i * c.v i p) = ∑ i ∈ .range n, a i • c.u i := fun n a => by
    --> n : ℕ;  a : ℕ → ℝ
    --> ⊢ (c.vec fun p => ∑ i ∈ Finset.range n, a i * c.v i p) = ∑ i ∈ Finset.range n, a i • c.u i
    simp only [u, vec, lc, Finset.sum_smul, Finset.smul_sum, mul_smul]; /-> ⊢ ∑ x ∈ Finset.range c.b.n, ∑ x_1 ∈ Finset.range n, a x_1 • c.v x_1 x • c.b.e x = ∑ i ∈ Finset.range n, ∑ x ∈ Finset.range c.b.n, a i • c.v i x • c.b.e x -/ exact Finset.sum_comm
  have vsub : ∀ a b : ℕ → ℝ, c.vec (fun p => a p - b p) = c.vec a - c.vec b := fun a b => by simp [vec, lc, sub_smul]
  have eL : dfl c.nt c.u (g + X c.t) = g + X c.Lt := by
    rw [map_add]; refine congrArg₂ (fun a b : V Space => a + b) ?_ ?_
    --> ⊢ (dfl c.nt c.u) g = g
    · rw [dfl_apply, Finset.sum_eq_zero fun i hi => by rw [z0 i ((Finset.mem_range.1 hi).trans_le nt), zero_smul], sub_zero]
    --> ⊢ (dfl c.nt c.u) (X c.t) = X c.Lt
    simp only [X, lc, map_sum, map_smul]; refine Finset.sum_congr rfl fun j _ => ?_
    --> j : ℕ;  x✝ : j ∈ Finset.range c.m  ⊢ x j • (dfl c.nt c.u) (c.vec (c.t j)) = x j • c.vec (c.Lt j)
    unfold Lt tab2; rw [vsub, vs, dfl_apply]; /-> ⊢ x j • (c.vec (c.t j) - ∑ i ∈ Finset.range c.nt, (ip (c.u i)) (c.vec (c.t j)) • c.u i) = x j • (c.vec (c.t j) - ∑ i ∈ Finset.range c.nt, c.gt c.v i j • c.u i) -/ simp only [gt_eq, u]
  let y : ℕ → ℝ := fun i => ∑ j ∈ .range c.m, x j * c.C j i
  have eo : ∀ a b w, X (c.o a b w) = a • X c.t + b • X c.Lt - ∑ i ∈ .range c.m, (y i * w i) • c.u i := fun a b w => by
    --> a b : ℝ;  w : ℕ → ℝ
    --> ⊢ X (c.o a b w) = a • X c.t + b • X c.Lt - ∑ i ∈ Finset.range c.m, (y i * w i) • c.u i
    have : ∀ j, c.vec (c.o a b w j) = a • c.vec (c.t j) + b • c.vec (c.Lt j) - ∑ i ∈ .range c.m, (c.C j i * w i) • c.u i := fun j => by
      --> j : ℕ
      --> ⊢ c.vec (c.o a b w j) = a • c.vec (c.t j) + b • c.vec (c.Lt j) - ∑ i ∈ Finset.range c.m, (c.C j i * w i) • c.u i
      unfold o tab2; rw [vsub, vs]; /-> ⊢ (c.vec fun j_1 => a * c.t j j_1 + b * c.Lt j j_1) - … = a • c.vec (c.t j) + b • c.vec (c.Lt j) - ∑ i ∈ Finset.range c.m, (c.C j i * w i) • c.u i -/ simp [vec, lc, add_smul, mul_smul, Finset.smul_sum, Finset.sum_add_distrib]
    simp only [X, lc, this, y, smul_sub, smul_add, Finset.sum_sub_distrib, Finset.sum_add_distrib, Finset.smul_sum, Finset.sum_mul, Finset.sum_smul, smul_smul, mul_assoc, mul_comm a, mul_comm b]
    --> ⊢ ∑ x_1 ∈ Finset.range c.m, (x x_1 * a) • c.vec (c.t x_1) + ∑ x_1 ∈ Finset.range c.m, (x x_1 * b) • c.vec (c.Lt x_1) - ∑ x_1 ∈ Finset.range c.m, ∑ x_2 ∈ Finset.range c.m, (x x_1 * (c.C x_1 x_2 * w x_2)) • c.u x_2 = ∑ x_1 ∈ Finset.range c.m, (x x_1 * a) • c.vec (c.t x_1) + ∑ x_1 ∈ Finset.range c.m, (x x_1 * b) • c.vec (c.Lt x_1) - ∑ x_1 ∈ Finset.range c.m, ∑ i ∈ Finset.range c.m, (x i * (c.C i x_1 * w x_1)) • c.u x_1
    rw [Finset.sum_comm]
  have res : T0 g (X c.oT) - B (cw (zv zA)) g (X c.oA) - B (cw (zv zB)) g (X c.oB) + ip g (X (c.o 0 (-c.μ) c.wS)) =
      h0 g (X c.t) - c.κ * T0 g (X c.Lt) - c.θ * h0 g (X c.Lt) - c.μ * ip g (X c.Lt) := by
    have : ∑ i ∈ .range c.m, y i * ℓ i g = 0 := Finset.sum_eq_zero fun i hi => by rw [z i (Finset.mem_range.1 hi), mul_zero]
    simp only [hℓ, ip_symm _ g, B_symm _ _ g, T0_ps.symm _ g, mul_add, mul_sub, Finset.sum_add_distrib, Finset.sum_sub_distrib, ← mul_assoc] at this
    --> this : ∑ x ∈ Finset.range c.m, y x * c.wS x * (ip g) (c.u x) + ∑ x ∈ Finset.range c.m, y x * c.wT x * (T0 g) (c.u x) - ∑ x ∈ Finset.range c.m, y x * c.wA x * ((B (cw (zv zA))) g) (c.u x) - ∑ x ∈ Finset.range c.m, y x * c.wB x * ((B (cw (zv zB))) g) (c.u x) = 0
    simp only [oT, oA, oB, eo, map_add, map_sub, map_smul, map_sum, smul_eq_mul, h0_apply, VA, VB]; linarith
  let XF := lc c.m (fun j => lc c.b.n (fun p => ev (fd3 c.b.h (c.b.b p))) (c.oT j)) x
  let XH := fun l => lc c.m (fun j => lc (c.b.n + c.b.n) (fun p => ev (c.b.ht l p)) (c.oH j)) x
  have iF : ∀ t : ℝ, 0 ≤ T0 g g * (t * t) + 2 * (T0 g (X c.oT) - ip g XF) * t + (T0 (X c.oT) (X c.oT) - ip (X c.oT) XF) := fun t => by
    --> t : ℝ
    --> ⊢ 0 ≤ (T0 g) g * (t * t) + 2 * ((T0 g) (X c.oT) - (ip g) XF) * t + ((T0 (X c.oT)) (X c.oT) - (ip (X c.oT)) XF)
    have := (Flow.sum (fun j => Flow.sum (fun p => flow3 (c.b.b p)) (c.oT j) c.b.n) x c.m).fd (pg1.dom_T ek) qq_nn T0_ps hh g t
    rw [show (c.b.h⁻¹ • _ + -c.b.h⁻¹ • _ : V Space) = XF from ?_] at this; exact this
    --> ⊢ c.b.h⁻¹ • ∑ i ∈ Finset.range c.m, x i • ∑ i_1 ∈ Finset.range c.b.n, c.oT i i_1 • ev (c.b.b i_1) + -c.b.h⁻¹ • ∑ i ∈ Finset.range c.m, x i • ∑ i_1 ∈ Finset.range c.b.n, c.oT i i_1 • ev (mmap (fun g => g.heat c.b.h) (c.b.b i_1)) = XF
    simp only [XF, lc, fd3, ev_cat, ev_msc, one_div, smul_add, Finset.sum_add_distrib, Finset.smul_sum, smul_comm c.b.h⁻¹, smul_comm (-c.b.h⁻¹)]
  have iH : ∀ t : ℝ, 0 ≤ (T0 g g + c.b.M.c * ip g g) * (t * t) + 2 * ip g (X (c.o 0 (-c.μ) c.wS) - X c.gA - X c.gB - X c.Yt + XF) * t +
      ∑ l ∈ .range c.b.M.J, |c.b.M.w l| * ip (XH l) (XH l) := fun t => by
    --> t : ℝ
    --> ⊢ 0 ≤ ((T0 g) g + c.b.M.c * (ip g) g) * (t * t) + 2 * (ip g) (X (c.o 0 (-c.μ) c.wS) - X c.gA - X c.gB - X c.Yt + XF) * t + ∑ l ∈ Finset.range c.b.M.J, |c.b.M.w l| * (ip (XH l)) (XH l)
    have := (Flow.sum (fun j => Flow.sum (fun p => flow3 (c.b.b2 p)) (c.oH j) (c.b.n + c.b.n)) x c.m).heat (pg1.dom_T ek) qq_nn mj g t
    rw [show X (c.o 0 (-c.μ) c.wS) - X c.gA - X c.gB - X c.Yt + XF = ∑ j ∈ .range c.m, x j • ∑ p ∈ .range (c.b.n + c.b.n), c.oH j p • ev (c.b.b2 p) from ?_]; /-> ⊢ 0 ≤ … + 2 * (ip g) (∑ j ∈ Finset.range c.m, x j • ∑ p ∈ Finset.range (c.b.n + c.b.n), c.oH j p • ev (c.b.b2 p)) * t + … -/ exact this
    --> ⊢ … + XF = ∑ j ∈ Finset.range c.m, x j • ∑ p ∈ Finset.range (c.b.n + c.b.n), c.oH j p • ev (c.b.b2 p)
    simp only [X, XF, lc, ← Finset.sum_sub_distrib, ← Finset.sum_add_distrib, ← smul_sub, ← smul_add, ← vsub]
    --> ⊢ ∑ x_1 ∈ Finset.range c.m, x x_1 • ((c.vec fun p => c.o 0 (-c.μ) c.wS x_1 p - c.gA x_1 p - c.gB x_1 p - c.Yt x_1 p) + ∑ x ∈ Finset.range c.b.n, c.oT x_1 x • ev (fd3 c.b.h (c.b.b x))) = …
    refine Finset.sum_congr rfl fun j _ => ?_
    --> j : ℕ;  x✝ : j ∈ Finset.range c.m
    --> ⊢ x j • ((c.vec fun p => c.o 0 (-c.μ) c.wS j p - c.gA j p - c.gB j p - c.Yt j p) + ∑ x ∈ Finset.range c.b.n, c.oT j x • ev (fd3 c.b.h (c.b.b x))) = …
    rw [Finset.sum_range_add]; unfold vec lc
    --> ⊢ x j • (∑ p ∈ Finset.range c.b.n, (fun p => …) p • c.b.e p + …) = x j • (∑ x ∈ Finset.range c.b.n, c.oH j x • ev (c.b.b2 x) + ∑ x ∈ Finset.range c.b.n, c.oH j (c.b.n + x) • ev (c.b.b2 (c.b.n + x)))
    have cg : ∀ {a b a' b' : V Space}, a = a' → b = b' → x j • (a + b) = x j • (a' + b') := fun p q => by rw [p, q]
    refine cg ?_ ?_ <;> refine Finset.sum_congr rfl fun p hp => ?_ <;> have l := Finset.mem_range.1 hp <;>
      simp [oH, Bas.b2, l, Nat.mod_eq_of_lt l, not_le.2 l, Bas.e, fd3]
  have iY : -ip (X c.Yt) (X c.t) - 2 * ip g (X c.Yt) ≤ ∑ l ∈ .range c.np, ip (c.vec (c.y l)) (g + X c.t) * ip (c.vec (c.y l)) (g + X c.t) := by
    have e : ∀ j, c.vec (c.Yt j) = ∑ l ∈ .range c.np, -ip (c.vec (c.y l)) (c.vec (c.t j)) • c.vec (c.y l) := fun j => by
      --> j : ℕ
      --> ⊢ c.vec (c.Yt j) = ∑ l ∈ Finset.range c.np, -(ip (c.vec (c.y l))) (c.vec (c.t j)) • c.vec (c.y l)
      simp only [← gt_eq]; simp only [Yt, tab2, vec, lc, Finset.sum_smul, Finset.smul_sum, mul_smul]; /-> ⊢ ∑ p ∈ Finset.range c.b.n, ∑ x ∈ Finset.range c.np, -c.gt c.y x j • c.y x p • c.b.e p = ∑ x ∈ Finset.range c.np, ∑ x_1 ∈ Finset.range c.b.n, -c.gt c.y x j • c.y x x_1 • c.b.e x_1 -/ exact Finset.sum_comm
    have e' : X c.Yt = ∑ l ∈ .range c.np, -ip (c.vec (c.y l)) (X c.t) • c.vec (c.y l) := by
      simp only [X, lc, e, map_sum, map_smul, smul_eq_mul, ← Finset.sum_neg_distrib, Finset.sum_smul, Finset.smul_sum, smul_smul, mul_neg]; /-> ⊢ ∑ x_1 ∈ Finset.range c.m, ∑ x_2 ∈ Finset.range c.np, -(x x_1 * (ip (c.vec (c.y x_2))) (c.vec (c.t x_1))) • c.vec (c.y x_2) = ∑ x_1 ∈ Finset.range c.np, ∑ i ∈ Finset.range c.m, -(x i * (ip (c.vec (c.y x_1))) (c.vec (c.t i))) • c.vec (c.y x_1) -/ exact Finset.sum_comm
    rw [ip_symm g, e']; generalize X c.t = w
    --> w : V Space
    --> ⊢ -(ip (∑ l ∈ Finset.range c.np, -(ip (c.vec (c.y l))) w • c.vec (c.y l))) w - 2 * (ip (∑ l ∈ Finset.range c.np, -(ip (c.vec (c.y l))) w • c.vec (c.y l))) g ≤ ∑ l ∈ Finset.range c.np, (ip (c.vec (c.y l))) (g + w) * (ip (c.vec (c.y l))) (g + w)
    simp only [map_sum, map_smul, map_add, LinearMap.sum_apply, LinearMap.smul_apply, smul_eq_mul, Finset.mul_sum, ← Finset.sum_neg_distrib, ← Finset.sum_sub_distrib]
    --> ⊢ ∑ x ∈ Finset.range c.np, (-(-(ip (c.vec (c.y x))) w * (ip (c.vec (c.y x))) w) - 2 * (-(ip (c.vec (c.y x))) w * (ip (c.vec (c.y x))) g)) ≤ ∑ x ∈ Finset.range c.np, ((ip (c.vec (c.y x))) g + (ip (c.vec (c.y x))) w) * ((ip (c.vec (c.y x))) g + (ip (c.vec (c.y x))) w)
    exact Finset.sum_le_sum fun l _ => by linarith only [mul_self_nonneg (ip (c.vec (c.y l)) g)]
  have iM := mn x
  have gF : ∀ i j, c.g c.b.F c.oT c.oT i j = ip (c.vec (c.oT i)) (lc c.b.n (fun p => ev (fd3 c.b.h (c.b.b p))) (c.oT j)) := fun i j => by
    --> i j : ℕ
    --> ⊢ c.g c.b.F c.oT c.oT i j = (ip (c.vec (c.oT i))) (lc c.b.n (fun p => ev (fd3 c.b.h (c.b.b p))) (c.oT j))
    unfold Cert.g vec; /-> ⊢ gr c.b.n c.m c.b.F c.oT c.oT i j = (ip (lc c.b.n c.b.e (c.oT i))) … -/ exact gr_eq (M := c.b.F) ip (e := c.b.e) (e' := fun p => ev (fd3 c.b.h (c.b.b p))) (fun _ _ => by simp only [Bas.F, tab2, d_ov3, Bas.e]) ..
  have gH : ∀ i j, gr (c.b.n + c.b.n) c.m c.b.H c.oH c.oH i j = ∑ l ∈ .range c.b.M.J, |c.b.M.w l| *
      ip (lc (c.b.n + c.b.n) (fun p => ev (c.b.ht l p)) (c.oH i)) (lc (c.b.n + c.b.n) (fun p => ev (c.b.ht l p)) (c.oH j)) := fun i j => by
    --> i j : ℕ
    --> ⊢ gr (c.b.n + c.b.n) c.m c.b.H c.oH c.oH i j = ∑ l ∈ Finset.range c.b.M.J, |c.b.M.w l| * (ip (lc (c.b.n + c.b.n) (fun p => ev (c.b.ht l p)) (c.oH i))) (lc (c.b.n + c.b.n) (fun p => ev (c.b.ht l p)) (c.oH j))
    have : ∀ p q, c.b.H p q = ∑ l ∈ .range c.b.M.J, |c.b.M.w l| * ip (ev (c.b.ht l p)) (ev (c.b.ht l q)) :=
      sy_eq (by simp) (fun p q => by simp only [ip_symm (ev (c.b.ht _ p))]) _
    simp only [← quad_lc, gr, fn2, tab2, this, Finset.mul_sum, Finset.sum_mul, Finset.sum_comm (t := Finset.range c.b.M.J) (s := Finset.range (c.b.n + c.b.n))]
    --> ⊢ ∑ y ∈ Finset.range c.b.M.J, ∑ x ∈ Finset.range (c.b.n + c.b.n), ∑ i_1 ∈ Finset.range (c.b.n + c.b.n), c.oH i x * (|c.b.M.w y| * (ip (ev (c.b.ht y x))) (ev (c.b.ht y i_1)) * c.oH j i_1) = ∑ x ∈ Finset.range c.b.M.J, ∑ x_1 ∈ Finset.range (c.b.n + c.b.n), ∑ i_1 ∈ Finset.range (c.b.n + c.b.n), |c.b.M.w x| * (c.oH i x_1 * (ip (ev (c.b.ht x x_1))) (ev (c.b.ht x i_1)) * c.oH j i_1)
    congr 1; ext; congr 1; ext; congr 1; ext; /-> ⊢ c.oH i x✝¹ * (|c.b.M.w x✝²| * (ip (ev (c.b.ht x✝² x✝¹))) (ev (c.b.ht x✝² x✝)) * c.oH j x✝) = |c.b.M.w x✝²| * (c.oH i x✝¹ * (ip (ev (c.b.ht x✝² x✝¹))) (ev (c.b.ht x✝² x✝)) * c.oH j x✝) -/ ring
  let q : (ℕ → ℕ → ℝ) → ℝ := fun A => ∑ i ∈ .range c.m, ∑ j ∈ .range c.m, x i * A i j * x j
  have q1 : ∀ A C : ℕ → ℕ → ℝ, q (fun i j => A i j + C i j) = q A + q C := by simp [q, mul_add, add_mul, Finset.sum_add_distrib]
  have q2 : ∀ A C : ℕ → ℕ → ℝ, q (fun i j => A i j - C i j) = q A - q C := by simp [q, mul_sub, sub_mul]
  have q3 : ∀ (a : ℝ) (A : ℕ → ℕ → ℝ), q (fun i j => a * A i j) = a * q A := fun a A => by simp [q, Finset.mul_sum, mul_left_comm _ a, mul_assoc]
  have q4 : ∀ n (A : ℕ → ℕ → ℕ → ℝ), q (fun i j => ∑ l ∈ .range n, A l i j) = ∑ l ∈ .range n, q (A l) := fun n A => by
    --> n : ℕ;  A : ℕ → ℕ → ℕ → ℝ
    --> ⊢ (q fun i j => ∑ l ∈ Finset.range n, A l i j) = ∑ l ∈ Finset.range n, q (A l)
    induction n with
    --> ⊢ (q fun i j => ∑ l ∈ Finset.range 0, A l i j) = ∑ l ∈ Finset.range 0, q (A l)
    | zero => simp [q]
    --> ih : (q fun i j => ∑ l ∈ Finset.range n, A l i j) = ∑ l ∈ Finset.range n, q (A l)
    --> ⊢ (q fun i j => ∑ l ∈ Finset.range (n + 1), A l i j) = ∑ l ∈ Finset.range (n + 1), q (A l)
    | succ n ih => simp only [Finset.sum_range_succ, q1, ih]
  have q5 : ∀ (F : BF (V Space)) (a b : ℕ → V Space), q (fun i j => F (a i) (b j)) = F (lc c.m a x) (lc c.m b x) := fun F a b => by simp only [q, quad_lc]
  have q6 : ∀ (v : V Space) (a : ℕ → V Space), q (fun i j => ip v (a i) * ip v (a j)) = ip v (lc c.m a x) * ip v (lc c.m a x) :=
    fun v a => by simpa only [LinearMap.compl₁₂_apply, LinearMap.mul_apply'] using q5 ((LinearMap.mul ℝ ℝ).compl₁₂ (ip v) (ip v)) a a
  change 0 ≤ q (fun i j => c.main i j) at iM
  simp only [main, err, gF, gH, gt_eq, gS, gT, gC, gR, q1, q2, q3, q4, q5, q6] at iM
  have e0 : ∑ l ∈ .range c.nv, c.d l * (ip (c.u l) (g + X c.t) * ip (c.u l) (g + X c.t)) = ∑ l ∈ .range c.nv, c.d l * (ip (c.vec (c.v l)) (X c.t) * ip (c.vec (c.v l)) (X c.t)) :=
    Finset.sum_congr rfl fun l hl => by rw [map_add, z0 l (Finset.mem_range.1 hl), zero_add, u]
  have am : ∀ {a b e s : ℝ}, 0 < s → (∀ t : ℝ, 0 ≤ a * (t * t) + 2 * b * t + e) → 0 ≤ s * a + 2 * b + 1 / s * e := fun {a b e s} hs h =>
    (div_nonneg (h s) hs.le).trans_eq (by field_simp)
  have bz : ∀ z {s : ℝ} (u k : V Space), 0 < s → 0 ≤ s * B (cw z) g g + 2 * (ip g k - B (cw z) g u) + 1 / s * (B (cw z) u u - 2 * ip u k + B (rwt z) k k) := fun z s u k hs =>
    am hs fun t => by have := (cw_rec z).le (-t • g + u) k; simp [B_symm _ u g] at this; /-> z : Space;  s : ℝ;  u k : V Space;  hs : 0 < s;  t : ℝ;  this : 0 ≤ -(t * (-(t * ((B (cw z)) g) g) + ((B (cw z)) g) u)) + (-(t * ((B (cw z)) g) u) + ((B (cw z)) u) u) - 2 * (-(t * (ip g) k) + (ip u) k) + ((B (rwt z)) k) k  ⊢ 0 ≤ ((B (cw z)) g) g * (t * t) + 2 * ((ip g) k - ((B (cw z)) g) u) * t + (((B (cw z)) u) u - 2 * (ip u) k + ((B (rwt z)) k) k) -/ linarith
  have a0 := al 0 (by simp); have a1 := al 1 (by simp)
  --> a0 : 0 < c.al 0;  a1 : 0 < c.al 1  ⊢ (long)
  have j1 := bz (zv zA) (X c.oA) (X c.gA) a0
  --> j1 : 0 ≤ c.al 0 * ((B (cw (zv zA))) g) g + 2 * ((ip g) (X c.gA) - ((B (cw (zv zA))) g) (X c.oA)) + 1 / c.al 0 * (((B (cw (zv zA))) (X c.oA)) (X c.oA) - 2 * (ip (X c.oA)) (X c.gA) + ((B (rwt (zv zA))) (X c.gA)) (X c.gA))
  --> ⊢ (long)
  have j2 := bz (zv zB) (X c.oB) (X c.gB) a1
  --> j2 : 0 ≤ c.al 1 * ((B (cw (zv zB))) g) g + 2 * ((ip g) (X c.gB) - ((B (cw (zv zB))) g) (X c.oB)) + 1 / c.al 1 * (((B (cw (zv zB))) (X c.oB)) (X c.oB) - 2 * (ip (X c.oB)) (X c.gB) + ((B (rwt (zv zB))) (X c.gB)) (X c.gB))
  --> ⊢ (long)
  have j3 := am (al 2 (by simp)) iH
  --> j3 : 0 ≤ c.al 2 * ((T0 g) g + c.b.M.c * (ip g) g) + 2 * (ip g) (X (c.o 0 (-c.μ) c.wS) - X c.gA - X c.gB - X c.Yt + XF) + 1 / c.al 2 * ∑ l ∈ Finset.range c.b.M.J, |c.b.M.w l| * (ip (XH l)) (XH l)
  --> ⊢ (long)
  have j4 := am (al 3 (by simp)) iF
  --> j4 : 0 ≤ c.al 3 * (T0 g) g + 2 * ((T0 g) (X c.oT) - (ip g) XF) + 1 / c.al 3 * ((T0 (X c.oT)) (X c.oT) - (ip (X c.oT)) XF)
  --> ⊢ (long)
  have j5 := mul_le_mul_of_nonneg_left iA (show 0 ≤ c.θA by unfold θA; /-> ⊢ 0 ≤ (14 * (1 - c.θ) + c.al 0) / (c.kA * (↑c.nA + 1)) -/ positivity)
  --> j5 : c.θA * (c.kA * (↑c.nA + 1) * ((B (cw (zv zA))) g) g) ≤ c.θA * ((T0 g) g + c.kA ^ 2 / 2 * (ip g) g)
  --> ⊢ (long)
  have j6 := mul_le_mul_of_nonneg_left iB (show 0 ≤ c.θB by unfold θB; /-> ⊢ 0 ≤ (8 * (1 - c.θ) + c.al 1) / (c.kB * (↑c.nB + 1)) -/ positivity)
  --> j6 : c.θB * (c.kB * (↑c.nB + 1) * ((B (cw (zv zB))) g) g) ≤ c.θB * ((T0 g) g + c.kB ^ 2 / 2 * (ip g) g)
  --> ⊢ (long)
  rw [← mul_assoc, show c.θA * _ = _ from div_mul_cancel₀ _ (by positivity)] at j5
  --> j5 : (14 * (1 - c.θ) + c.al 0) * ((B (cw (zv zA))) g) g ≤ c.θA * ((T0 g) g + c.kA ^ 2 / 2 * (ip g) g)
  --> ⊢ (long)
  rw [← mul_assoc, show c.θB * _ = _ from div_mul_cancel₀ _ (by positivity)] at j6
  --> j6 : (8 * (1 - c.θ) + c.al 1) * ((B (cw (zv zB))) g) g ≤ c.θB * ((T0 g) g + c.kB ^ 2 / 2 * (ip g) g)
  --> ⊢ (long)
  have j7 := mul_le_mul_of_nonneg_right o1 (T0_ps.nn g)
  --> j7 : (c.κ + c.θ + c.θA + c.θB + c.al 2 + c.al 3) * (T0 g) g ≤ 1 * (T0 g) g  ⊢ (long)
  have j8 := mul_le_mul_of_nonneg_right o2 (ip_ps.nn g)
  --> j8 : (c.μ + c.θA * (c.kA ^ 2 / 2) + c.θB * (c.kB ^ 2 / 2) + c.al 2 * c.b.M.c) * (ip g) g ≤ 0 * (ip g) g
  --> ⊢ (long)
  rw [eL, e0]; generalize ∑ l ∈ .range c.np, ip (c.vec (c.y l)) (g + X c.t) * ip (c.vec (c.y l)) (g + X c.t) = w at iY
  --> w : ℝ;  iY : -(ip (X c.Yt)) (X c.t) - 2 * (ip g) (X c.Yt) ≤ w
  --> ⊢ c.κ * (T0 (g + X c.Lt)) (g + X c.Lt) + c.θ * (h0 (g + X c.Lt)) (g + X c.Lt) + c.μ * (ip (g + X c.Lt)) (g + X c.Lt) ≤ (h0 (g + X c.t)) (g + X c.t) + w + ∑ l ∈ Finset.range c.nv, c.d l * ((ip (c.vec (c.v l))) (X c.t) * (ip (c.vec (c.v l))) (X c.t))
  simp only [map_add, map_sub, LinearMap.add_apply, h0_symm (X _) g, ip_symm (X _) g, T0_ps.symm (X _) g] at j3 ⊢
  --> j3 : 0 ≤ … + 2 * ((ip g) (X (c.o 0 (-c.μ) c.wS)) - (ip g) (X c.gA) - (ip g) (X c.gB) - (ip g) (X c.Yt) + (ip g) XF) + …
  --> ⊢ c.κ * ((T0 g) g + (T0 g) (X c.Lt) + ((T0 g) (X c.Lt) + (T0 (X c.Lt)) (X c.Lt))) + c.θ * ((h0 g) g + (h0 g) (X c.Lt) + ((h0 g) (X c.Lt) + (h0 (X c.Lt)) (X c.Lt))) + c.μ * ((ip g) g + (ip g) (X c.Lt) + ((ip g) (X c.Lt) + (ip (X c.Lt)) (X c.Lt))) ≤ (h0 g) g + (h0 g) (X c.t) + ((h0 g) (X c.t) + (h0 (X c.t)) (X c.t)) + w + …
  simp only [h0_apply, VA, VB, X, XF, XH] at j1 j2 j3 j4 res iY ⊢
  --> j4 : 0 ≤ c.al 3 * (T0 g) g + 2 * ((T0 g) (lc c.m (fun j => c.vec (c.oT j)) x) - (ip g) (lc c.m (fun j => lc c.b.n (fun p => ev (fd3 c.b.h (c.b.b p))) (c.oT j)) x)) + 1 / c.al 3 * ((T0 (lc c.m (fun j => c.vec (c.oT j)) x)) (lc c.m (fun j => c.vec (c.oT j)) x) - (ip (lc c.m (fun j => c.vec (c.oT j)) x)) (lc c.m (fun j => lc c.b.n (fun p => ev (fd3 c.b.h (c.b.b p))) (c.oT j)) x))
  --> iY : -(ip (lc c.m (fun j => c.vec (c.Yt j)) x)) (lc c.m (fun j => c.vec (c.t j)) x) - 2 * (ip g) (lc c.m (fun j => c.vec (c.Yt j)) x) ≤ w
  --> ⊢ (long)
  linarith
end Cert
end OneBody

section Many
abbrev Dist (i j k l : Fin 4) : Prop := i ≠ j ∧ i ≠ k ∧ i ≠ l ∧ j ≠ k ∧ j ≠ l ∧ k ≠ l
abbrev V4 := V X4
abbrev V1 := V Space
abbrev V2 := V X2
variable {i j k l : Fin 4}
lemma Dist.ij (h : Dist i j k l) : Dist j i k l := by revert i j k l; /-> ⊢ ∀ {i j k l : Fin 4}, Dist i j k l → Dist j i k l -/ decide
lemma Dist.kl (h : Dist i j k l) : Dist i j l k := by revert i j k l; /-> ⊢ ∀ {i j k l : Fin 4}, Dist i j k l → Dist i j l k -/ decide
lemma Dist.jk (h : Dist i j k l) : Dist i k j l := by revert i j k l; /-> ⊢ ∀ {i j k l : Fin 4}, Dist i j k l → Dist i k j l -/ decide
lemma Dist.fl (h : Dist i j k l) : Dist k l i j := by revert i j k l; /-> ⊢ ∀ {i j k l : Fin 4}, Dist i j k l → Dist k l i j -/ decide
lemma Dist.all (h : Dist i j k l) (m) : m = i ∨ m = j ∨ m = k ∨ m = l := by revert i j k l m; /-> ⊢ ∀ {i j k l : Fin 4}, Dist i j k l → ∀ (m : Fin 4), m = i ∨ m = j ∨ m = k ∨ m = l -/ decide
lemma Dist.ne (h : Dist i j k l) : Dist i j k l ∧ Dist l k j i := by revert i j k l; /-> ⊢ ∀ {i j k l : Fin 4}, Dist i j k l → Dist i j k l ∧ Dist l k j i -/ decide
lemma dist_ex (h : i ≠ j) : ∃ k l, Dist i j k l := by revert i j; /-> ⊢ ∀ {i j : Fin 4}, i ≠ j → ∃ k l, Dist i j k l -/ decide
lemma Dist.sum (h : Dist i j k l) (f : Fin 4 → ℝ) : ∑ m, f m = f i + f j + f k + f l := by
  rw [show Finset.univ = {i, j, k, l} by ext m; simpa using h.all m]; simp [h, add_assoc]

def sp1 (i : Fin 4) : Split X4 Space (Fin 3 → Space) := ⟨{
  toFun := fun x => (x i, Fin.removeNth i x), invFun := fun p => Fin.insertNth i p.1 p.2
  map_add' := fun _ _ => rfl, map_smul' := fun _ _ => rfl, left_inv := fun _ => by simp, right_inv := fun _ => by simp },
  volume_preserving_piFinSuccAbove (fun _ => Space) i⟩
@[simp] lemma sp1_e (i x) : (sp1 i).e x = (x i, Fin.removeNth i x) := rfl
@[simp] lemma sp1_symm (i y z) : (sp1 i).e.symm (y, z) = Fin.insertNth i y z := rfl

def e22 (h : Dist i j k l) : X4 ≃ₗ[ℝ] X2 × X2 where
  toFun x := ((x i, x j), (x k, x l))
  invFun p m := if m = i then p.1.1 else if m = j then p.1.2 else if m = k then p.2.1 else p.2.2
  map_add' _ _ := rfl
  map_smul' _ _ := rfl
  left_inv x := by funext m; /-> m : Fin 4  ⊢ (fun p m => if m = i then p.1.1 else if m = j then p.1.2 else if m = k then p.2.1 else p.2.2) ((fun x => ((x i, x j), x k, x l)) x) m = x m -/ rcases h.all m with rfl | rfl | rfl | rfl <;> simp [h.ne]
  right_inv p := by simp [h.ne]
def sp2 (h : Dist i j k l) : Split X4 X2 X2 := ⟨e22 h, by
  --> ⊢ MeasurePreserving (⇑(e22 h)) volume volume
  let A := Metric.ball (0 : Space) 1
  have m : MeasurableSet A := measurableSet_ball
  have a0 : volume A ≠ 0 := (Metric.measure_ball_pos _ _ one_pos).ne'
  have a1 : volume A ≠ ⊤ := measure_ball_lt_top.ne
  have v : volume ((A ×ˢ A) ×ˢ (A ×ˢ A)) = volume A ^ 4 := by simp only [Measure.volume_eq_prod, Measure.prod_prod]; /-> ⊢ volume A * volume A * (volume A * volume A) = volume A ^ 4 -/ ring
  refine mp_of _ _ ((m.prod m).prod (m.prod m)) ?_ (v ▸ pow_ne_zero _ a0) (v ▸ ENNReal.pow_ne_top a1)
  --> ⊢ volume (⇑(e22 h) ⁻¹' (A ×ˢ A) ×ˢ A ×ˢ A) = volume ((A ×ˢ A) ×ˢ A ×ˢ A)
  rw [v, show e22 h ⁻¹' ((A ×ˢ A) ×ˢ (A ×ˢ A)) = Set.univ.pi fun _ => A from ?_, volume_pi_pi]; /-> ⊢ ∏ i, volume A = volume A ^ 4 -/ simp
  --> ⊢ ⇑(e22 h) ⁻¹' (A ×ˢ A) ×ˢ A ×ˢ A = Set.univ.pi fun x => A
  ext x; /-> x : X4  ⊢ x ∈ ⇑(e22 h) ⁻¹' (A ×ˢ A) ×ˢ A ×ˢ A ↔ x ∈ Set.univ.pi fun x => A -/ exact ⟨fun a m _ => by rcases h.all m with rfl | rfl | rfl | rfl; exacts [a.1.1, a.1.2, a.2.1, a.2.2], fun a => ⟨⟨a _ trivial, a _ trivial⟩, a _ trivial, a _ trivial⟩⟩⟩
@[simp] lemma sp2_e (h : Dist i j k l) (x) : (sp2 h).e x = ((x i, x j), (x k, x l)) := rfl
lemma sp2_symm (h : Dist i j k l) (p m) : (sp2 h).e.symm p m = if m = i then p.1.1 else if m = j then p.1.2 else if m = k then p.2.1 else p.2.2 := rfl

def tm (i j k l : Fin 4) : V2 →ₗ[ℝ] V2 →ₗ[ℝ] V4 := if h : Dist i j k l then (sp2 h).ten else 0
def ct (i j k l : Fin 4) : V2 →ₗ[ℝ] V4 →ₗ[ℝ] V2 := if h : Dist i j k l then (sp2 h.fl).con else 0
lemma tm_apply (h : Dist i j k l) (G H x) : tm i j k l G H x = G (x i, x j) * H (x k, x l) := by rw [tm, dif_pos h]; /-> ⊢ (((sp2 h).ten G) H) x = G (x i, x j) * H (x k, x l) -/ simp
lemma tm_fl (h : Dist i j k l) (G H) : tm i j k l G H = tm k l i j H G := by ext; /-> x✝ : X4  ⊢ (((tm i j k l) G) H) x✝ = (((tm k l i j) H) G) x✝ -/ simp [tm_apply h, tm_apply h.fl, mul_comm]
lemma tm_ij (h : Dist i j k l) (G H) : tm i j k l G H = tm j i k l (sw G) H := by ext; /-> x✝ : X4  ⊢ (((tm i j k l) G) H) x✝ = (((tm j i k l) (sw G)) H) x✝ -/ simp [tm_apply h, tm_apply h.ij]
lemma tm_kl (h : Dist i j k l) (G H) : tm i j k l G H = tm i j l k G (sw H) := by ext; /-> x✝ : X4  ⊢ (((tm i j k l) G) H) x✝ = (((tm i j l k) G) (sw H)) x✝ -/ simp [tm_apply h, tm_apply h.kl]
lemma tm_eq (h : Dist i j k l) (G H) : tm i j k l G H = (sp2 h.fl).ten H G := by rw [tm_fl h, tm, dif_pos h.fl]
lemma ct_eq (h : Dist i j k l) : ct i j k l = (sp2 h.fl).con := dif_pos h
lemma ct_tm (h : Dist i j k l) (G H H') : ct i j k l H' (tm i j k l G H) = ip H' H • G := by rw [tm_eq h, ct_eq h, Split.con_ten]

def Ti (i : Fin 4) : BF V4 := TT fun k => Pi.single i (ek k)
lemma Ti_eq (i) : (sp1 i).T = Ti i := by simp [Split.T, Ti]
lemma Ti_ps (i) : PS (Ti i) := TT_ps _
def w1 (i : Fin 4) (w : Wt Space) : Wt X4 := (sp1 i).wt w
@[simp] lemma w1_apply (i w x) : w1 i w x = w (x i) := rfl
def ww (i j : Fin 4) : Wt X4 := .mk (fun x => ‖x i - x j‖⁻¹) (by
  --> ⊢ (fun x => ‖x i - x j‖⁻¹) ∈ admSub X4
  by_cases h : i = j
  --> h : i = j
  · simpa [h] using! (Pol.const (E := X4) 0).adm
  --> h : ¬i = j
  · obtain ⟨k, l, h⟩ := dist_ex h; /-> h : Dist i j k l -/ simpa using! (sp2 h).adm (wadm w12))
@[simp] lemma ww_apply (i j x) : ww i j x = ‖x i - x j‖⁻¹ := rfl
def WW (i j : Fin 4) : BF V4 := B (ww i j)
lemma WW_comm (i j) : WW i j = WW j i := congrArg B (FS.ext fun x => by simp [norm_sub_rev])
lemma WW_ps (i j) : PS (WW i j) := B_ps (by simp)
def hh (i : Fin 4) : BF V4 := Ti i + (-14 : ℝ) • B (w1 i (cw (zv zA))) + (-8 : ℝ) • B (w1 i (cw (zv zB)))
lemma hh_apply (i F G) : hh i F G = Ti i F G + -14 * B (w1 i (cw (zv zA))) F G + -8 * B (w1 i (cw (zv zB))) F G := rfl
def h1 : BF V2 := T1 + (-14 : ℝ) • B (s1.wt (cw (zv zA))) + (-8 : ℝ) • B (s1.wt (cw (zv zB)))
lemma h1_apply (F G) : h1 F G = T1 F G + -14 * B (s1.wt (cw (zv zA))) F G + -8 * B (s1.wt (cw (zv zB))) F G := rfl
def HH (E : ℝ) : BF V4 := hh 0 + hh 1 + hh 2 + hh 3 + WW 0 1 + WW 0 2 + WW 0 3 + WW 1 2 + WW 1 3 + WW 2 3 + (-E) • ip
lemma HH_apply (E F G) : HH E F G = hh 0 F G + hh 1 F G + hh 2 F G + hh 3 F G + WW 0 1 F G + WW 0 2 F G + WW 0 3 F G + WW 1 2 F G + WW 1 3 F G + WW 2 3 F G + -E * ip F G := rfl
lemma HH_symm (E F G) : HH E F G = HH E G F := by simp only [HH_apply, hh_apply, WW, B_symm _ F, (Ti_ps _).symm F, ip_symm F]
lemma HH_dist (h : Dist i j k l) (E F G) : HH E F G = hh i F G + hh j F G + hh k F G + hh l F G + WW i j F G + WW i k F G + WW i l F G + WW j k F G + WW j l F G + WW k l F G + -E * ip F G := by
  have a : ∀ {i j k l}, Dist i j k l → _ := fun {i j k l} h => (show ∑ a, (hh a F G + (∑ b, WW a b F G - WW a a F G) / 2) =
    hh i F G + hh j F G + hh k F G + hh l F G + WW i j F G + WW i k F G + WW i l F G + WW j k F G + WW j l F G + WW k l F G by
      simp only [h.sum, WW_comm j i, WW_comm k i, WW_comm l i, WW_comm k j, WW_comm l j, WW_comm l k]; ring)
  --> a : ∀ {i j k l : Fin 4}, Dist i j k l → ∑ a, (((hh a) F) G + (∑ b, ((WW a b) F) G - ((WW a a) F) G) / 2) = ((hh i) F) G + ((hh j) F) G + ((hh k) F) G + ((hh l) F) G + ((WW i j) F) G + ((WW i k) F) G + ((WW i l) F) G + ((WW j k) F) G + ((WW j l) F) G + ((WW k l) F) G
  rw [HH_apply, ← a h, ← a (by decide)]

lemma B_tm (h : Dist i j k l) (w : Wt X4) (u : Wt X2) (e : ∀ x, w x = u (x i, x j)) (F G H) : B w F (tm i j k l G H) = B u (ct i j k l H F) G := by
  rw [tm_eq h, ct_eq h]; /-> ⊢ ((B w) F) (((sp2 ⋯).ten H) G) = ((B u) (((sp2 ⋯).con H) F)) G -/ exact Split.B_con _ w u (fun x y => by simp [e, sp2_symm, h.ne]) _ _ _
lemma ip_tm (h : Dist i j k l) (F G H) : ip F (tm i j k l G H) = ip (ct i j k l H F) G := B_tm h _ _ (by simp) _ _ _
lemma ip_tt (h : Dist i j k l) (G H G' H') : ip (tm i j k l G H) (tm i j k l G' H') = ip G G' * ip H H' := by
  rw [tm, dif_pos h, Split.ip_ten]
lemma WW_tm (h : Dist i j k l) (F G H) : WW i j F (tm i j k l G H) = B w12 (ct i j k l H F) G := B_tm h _ _ (by simp) _ _ _
lemma w1_tm (h : Dist i j k l) (w F G H) : B (w1 i w) F (tm i j k l G H) = B (s1.wt w) (ct i j k l H F) G := B_tm h _ _ (by simp) _ _ _
lemma Ti_tm (h : Dist i j k l) (F G H) : Ti i F (tm i j k l G H) = T1 (ct i j k l H F) G := by
  simp only [tm_eq h, ct_eq h, Ti, T1, Split.T, TT_apply]; congr 2; ext n; /-> n : Fin 3  ⊢ ((K (Pi.single i (ek n))) F) (((sp2 ⋯).ten H) G) = ((K (s1.e.symm (ek n, 0))) (((sp2 ⋯).con H) F)) G -/ exact Split.K_con _ (by simp [h.ne]) _ _ _
lemma hh_tm (h : Dist i j k l) (F G H) : hh i F (tm i j k l G H) = h1 (ct i j k l H F) G := by simp only [hh_apply, h1_apply, Ti_tm h, w1_tm h]
lemma ct_ij (h : Dist i j k l) (H F) : ct j i k l H F = sw (ct i j k l H F) := by
  ext y; simp only [sw_apply, ct_eq h, ct_eq h.ij, Split.con_apply]; congr 1; ext x; congr 2; funext m
  --> y x : X2;  m : Fin 4  ⊢ (sp2 ⋯).e.symm (x, y) m = (sp2 ⋯).e.symm (x, y.2, y.1) m
  rcases h.all m with rfl | rfl | rfl | rfl <;> simp [sp2_symm, h.ne]
lemma ct_kl (h : Dist i j k l) (H F) : ct i j l k (sw H) F = ct i j k l H F := by
  ext y; simp only [ct_eq h, ct_eq h.kl, Split.con_sl]; rw [← ip_sw, sw_sw]; congr 1; ext x; simp only [sw_apply, Split.sl_apply]; congr 1; funext m
  --> y x : X2;  m : Fin 4  ⊢ (sp2 ⋯).e.symm ((x.2, x.1), y) m = (sp2 ⋯).e.symm (x, y) m
  rcases h.all m with rfl | rfl | rfl | rfl <;> simp [sp2_symm, h.ne]
lemma ct_le (h : Dist i j k l) (H F) : ip (ct i j k l H F) (ct i j k l H F) ≤ ip H H * ip F F := by
  rw [ct_eq h]; /-> ⊢ (ip (((sp2 ⋯).con H) F)) (((sp2 ⋯).con H) F) ≤ (ip H) H * (ip F) F -/ exact Split.con_le _ ip_ps (Split.ip_con _) _ _
lemma ct_le1 (h : Dist i j k l) (H F) : T1 (ct i j k l H F) (ct i j k l H F) ≤ ip H H * Ti i F F := by
  rw [ct_eq h]; /-> ⊢ (T1 (((sp2 ⋯).con H) F)) (((sp2 ⋯).con H) F) ≤ (ip H) H * ((Ti i) F) F -/ exact Split.con_le _ (Ti_ps i) (fun _ _ _ => by rw [← tm_eq h, ← ct_eq h, Ti_tm h]) _ _
lemma ct_le2 (h : Dist i j k l) (H F) : T2 (ct i j k l H F) (ct i j k l H F) ≤ ip H H * Ti j F F := by
  simpa [ct_ij h] using ct_le1 h.ij H F
lemma WW_le (h : i ≠ j) (F) : WW i j F F ≤ √(2 * Ti i F F * ip F F) := by
  obtain ⟨m, rfl⟩ := Fin.exists_succAbove_eq h.symm
  --> m : Fin 3;  h : i ≠ i.succAbove m  ⊢ ((WW i (i.succAbove m)) F) F ≤ √(2 * ((Ti i) F) F * (ip F) F)
  rw [← Ti_eq]; /-> ⊢ ((WW i (i.succAbove m)) F) F ≤ √(2 * ((sp1 i).T F) F * (ip F) F) -/ exact (sp1 i).hyd _ (fun y => y m) (by simp) F

def RR (i : Fin 4) (f g : V1) : V4 →ₗ[ℝ] V4 := (sp1 i).ten f ∘ₗ (sp1 i).con g
abbrev PP (i : Fin 4) (f : V1) := RR i f f
lemma RR_apply (i f g F x) : RR i f g F x = f (x i) * ∫ y, g y * F (Function.update x i y) := by simp [RR, Split.con_apply]
@[simp] lemma RR_zero (i g F) : RR i 0 g F = 0 := by simp [RR]
lemma RR_RR (i f g f' g' F) : RR i f g (RR i f' g' F) = ip g f' • RR i f g' F := by simp [RR]
lemma RR_i (h : Dist i j k l) (f g G H) : RR i f g (tm i j k l G H) = tm i j k l (tp f (cn g G)) H := by
  ext x; /-> x : X4  ⊢ ((RR i f g) (((tm i j k l) G) H)) x = (((tm i j k l) ((tp f) ((cn g) G))) H) x -/ simp [RR_apply, tm_apply h, h.ne, cn, Split.con_apply, ← mul_assoc, integral_mul_const]
lemma RR_j (h : Dist i j k l) (f g G H) : RR j f g (tm i j k l G H) = tm i j k l (tp (cn g (sw G)) f) H := by rw [tm_ij h, RR_i h.ij, tm_ij h, sw_tp]
lemma RR_k (h : Dist i j k l) (f g G H) : RR k f g (tm i j k l G H) = tm i j k l G (tp f (cn g H)) := by rw [tm_fl h, RR_i h.fl, tm_fl h]
lemma RR_l (h : Dist i j k l) (f g G H) : RR l f g (tm i j k l G H) = tm i j k l G (tp (cn g (sw H)) f) := by rw [tm_fl h, RR_j h.fl, tm_fl h]
lemma sl_RR (h : Dist i j k l) (f g F y) : (sp2 h).sl y (RR i f g F) = tp f (cn g ((sp2 h).sl y F)) := by
  ext x; simp only [Split.sl_apply, RR_apply, tp_apply, cn, Split.con_apply, sp2_symm, if_true]; congr 2; ext t; congr 2; funext m
  --> x : X2;  t : Space;  m : Fin 4
  --> ⊢ Function.update ((sp2 h).e.symm (x, y)) i t m = (sp2 h).e.symm (s1.e.symm (t, x.2), y) m
  by_cases e : m = i <;> simp [sp2_symm, e]
lemma ct_PP (h : Dist i j k l) (f H F) : ct i j k l H (PP k f F) = ct i j k l (tp f (cn f H)) F := by
  ext y; simp only [ct_eq h, Split.con_sl, sl_RR]; /-> y : X2  ⊢ (ip H) ((tp f) ((cn f) (((sp2 ⋯).sl y) F))) = (ip ((tp f) ((cn f) H))) (((sp2 ⋯).sl y) F) -/ rw [ip_cn, ip_symm (tp _ _), ip_cn, ip_symm]
lemma PP_PP (h : Dist i j k l) (f g F) : PP l g (PP k f F) = tm i j k l (ct i j k l (tp f g) F) (tp f g) := by
  ext x; rw [tm_apply h, ct_eq h, Split.con_sl, ip_symm, ip_cn, ip_symm]
  --> x : X4
  --> ⊢ ((PP l g) ((PP k f) F)) x = (ip g) ((cn f) (((sp2 ⋯).sl (x i, x j)) F)) * ((tp f) g) (x k, x l)
  simp only [RR_apply, ip_apply, cn, Split.con_apply, Split.sl_apply, tp_apply, Function.update_of_ne h.2.2.2.2.2, mul_left_comm _ (f (x k)), integral_const_mul]
  --> ⊢ f (x k) * (g (x l) * ∫ (a : Space), g a * ∫ (y : Space), f y * F (Function.update (Function.update x l a) k y)) = f (x k) * ((∫ (x_1 : Space), g x_1 * ∫ (x_2 : Space), f x_2 * F ((sp2 ⋯).e.symm (s1.e.symm (x_2, x_1), x i, x j))) * g (x l))
  rw [mul_comm (g _)]; congr 3; ext y; congr 2; ext z; congr 2; funext m
  --> y z : Space;  m : Fin 4
  --> ⊢ Function.update (Function.update x l y) k z m = (sp2 ⋯).e.symm (s1.e.symm (z, y), x i, x j) m
  rcases h.all m with rfl | rfl | rfl | rfl <;> simp [sp2_symm, h.ne]
lemma PP_comm (h : i ≠ j) (f g F) : PP i f (PP j g F) = PP j g (PP i f F) := by
  obtain ⟨k, l, h⟩ := dist_ex h
  --> k l : Fin 4;  h : Dist i j k l
  rw [PP_PP h.fl, PP_PP h.fl.kl, tm_kl h.fl, ← ct_kl h.fl, sw_tp]

def Ind (i : Fin 4) (b : BF V4) : Prop := ∀ f F G, b (PP i f F) G = b F (PP i f G)
lemma ind_B (w : Wt X4) (h : ∀ x y, w (Function.update x i y) = w x) : Ind i (B w) := fun f F G => by
  --> ⊢ ((B w) ((PP i f) F)) G = ((B w) F) ((PP i f) G)
  have := (sp1 i).B_con w (fun y => w (Fin.insertNth i 0 y)) (fun x y => by rw [← h _ 0]; /-> x : Space;  y : Fin 3 → Space  ⊢ w (Function.update ((sp1 i).e.symm (x, y)) i 0) = w (i.insertNth 0 y) -/ simp)
  --> this : ∀ (f : V X4) (g : V Space) (h : V (Fin 3 → Space)), ((B w) f) (((sp1 i).ten g) h) = ∫ (y : Fin 3 → Space), w (i.insertNth 0 y) * ((((sp1 i).con g) f) y * h y)
  rw [B_symm]; /-> ⊢ ((B w) G) ((PP i f) F) = ((B w) F) ((PP i f) G) -/ simp only [RR, LinearMap.comp_apply, this, mul_comm]
lemma ind_ip (i) : Ind i ip := ind_B _ (by simp)
lemma ind_w1 (h : j ≠ i) (w) : Ind i (B (w1 j w)) := ind_B _ (by simp [h])
lemma ind_WW (h : j ≠ i) (h' : k ≠ i) : Ind i (WW j k) := ind_B _ (by simp [h, h'])
lemma ind_hh (h : j ≠ i) : Ind i (hh j) := fun f F G => by
  --> ⊢ ((hh j) ((PP i f) F)) G = ((hh j) F) ((PP i f) G)
  simp only [hh_apply, ind_w1 h _ f, Ti, TT_apply]; congr 4; ext n
  --> n : Fin 3  ⊢ ((K (Pi.single j (ek n))) ((PP i f) F)) G = ((K (Pi.single j (ek n))) F) ((PP i f) G)
  have := (sp1 i).K_con (v := Pi.single j (ek n)) (u := Fin.removeNth i (Pi.single j (ek n) : X4)) (by simp [h.symm])
  --> this : ∀ (f : V X4) (g : V Space) (h : V (Fin 3 → Space)), ((K (Pi.single j (ek n))) f) (((sp1 i).ten g) h) = ((K (i.removeNth (Pi.single j (ek n)))) (((sp1 i).con g) f)) h
  rw [(K_ps _).symm]; simp only [RR, LinearMap.comp_apply, this]; /-> ⊢ ((K (i.removeNth (Pi.single j (ek n)))) (((sp1 i).con f) G)) (((sp1 i).con f) F) = ((K (i.removeNth (Pi.single j (ek n)))) (((sp1 i).con f) F)) (((sp1 i).con f) G) -/ exact (K_ps _).symm _ _
lemma Ti_PP (i) {f : V1} (h : ip f f = 1) (F) : Ti i (PP i f F) (PP i f F) = T0 f f * ip (PP i f F) (PP i f F) := by
  rw [← Ti_eq, ← ((sp1 i).hiT _ _).2, ← (((sp1 i).hiip _ _).mul _).2]; congr 1; ext y; simp [RR, h]; /-> y : Fin 3 → Space  ⊢ (((sp1 i).con f) F) y * ((((sp1 i).con f) F) y * (T0 f) f) = (T0 f) f * ((((sp1 i).con f) F) y * (((sp1 i).con f) F) y) -/ ring

def sxL (i j : Fin 4) : X4 ≃ₗ[ℝ] X4 := LinearEquiv.funCongrLeft ℝ Space (Equiv.swap i j)
lemma sxL_apply (i j x) : sxL i j x = x ∘ Equiv.swap i j := rfl
lemma sxL_mp (i j) : MeasurePreserving (sxL i j) := volume_preserving_arrowCongr' (Equiv.swap i j) (.refl Space) (.id _)
def sx (i j : Fin 4) : V4 →ₗ[ℝ] V4 := cmp (sxL i j).toLinearMap (sxL i j).injective 0
@[simp] lemma sx_apply (i j F x) : sx i j F x = F (x ∘ Equiv.swap i j) := by simp [sx, sxL_apply]
@[simp] lemma sx_sx (i j F) : sx i j (sx i j F) = F := by ext; /-> x✝ : X4  ⊢ ((sx i j) ((sx i j) F)) x✝ = F x✝ -/ simp [Function.comp_def]
@[simp] lemma ip_sx (i j F G) : ip (sx i j F) (sx i j G) = ip F G := B_cmp _ (sxL_mp i j) _ _ _ (by simp) _ _
lemma w1_sx (i j k w F G) : B (w1 k w) (sx i j F) (sx i j G) = B (w1 (Equiv.swap i j k) w) F G := B_cmp _ (sxL_mp i j) _ _ _ (by simp [sxL_apply]) _ _
lemma WW_sx (i j k l F G) : WW k l (sx i j F) (sx i j G) = WW (Equiv.swap i j k) (Equiv.swap i j l) F G := B_cmp _ (sxL_mp i j) _ _ _ (by simp [sxL_apply]) _ _
lemma Ti_sx (i j k F G) : Ti k (sx i j F) (sx i j G) = Ti (Equiv.swap i j k) F G := by
  simp only [Ti, TT_apply, sx, K_cmp _ (sxL_mp i j), sxL_apply, Pi.single_comp_equiv, Equiv.symm_swap]
lemma hh_sx (i j k F G) : hh k (sx i j F) (sx i j G) = hh (Equiv.swap i j k) F G := by simp only [hh_apply, Ti_sx, w1_sx]
@[simp] lemma HH_sx (E i j F G) : HH E (sx i j F) (sx i j G) = HH E F G := by
  rw [HH_apply]; simp only [hh_sx, WW_sx, ip_sx]; exact (HH_dist (by simp [Dist]) E F G).symm
lemma sx_RR (i j k f g F) : sx i j (RR k f g F) = RR (Equiv.swap i j k) f g (sx i j F) := by
  ext x; /-> x : X4  ⊢ ((sx i j) ((RR k f g) F)) x = ((RR ((Equiv.swap i j) k) f g) ((sx i j) F)) x -/ simp [RR_apply, Function.update_comp_equiv]

def Anti (F : V4) : Prop := ∀ i j, i ≠ j → i ≠ 3 → j ≠ 3 → sx i j F = -F
lemma neg_self {F : V4} (h : F = -F) : F = 0 := by ext x; have := DFunLike.congr_fun h x; simp at this ⊢; /-> x : X4;  this : F x = -F x  ⊢ F x = 0 -/ linarith
lemma pauli (h : i ≠ j) {F} (a : sx i j F = -F) (f) : PP i f (PP j f F) = 0 := by
  obtain ⟨k, l, d⟩ := dist_ex h
  --> k l : Fin 4;  d : Dist i j k l
  have e : sx i j (PP i f (PP j f F)) = PP i f (PP j f F) := by
    rw [PP_PP d.fl.kl]; ext x; /-> x : X4  ⊢ ((sx i j) (((tm k l j i) (((ct k l j i) ((tp f) f)) F)) ((tp f) f))) x = (((tm k l j i) (((ct k l j i) ((tp f) f)) F)) ((tp f) f)) x -/ simp [tm_apply d.fl.kl, Equiv.swap_apply_def, d.ne, mul_comm]
  refine neg_self (e.symm.trans ?_)
  --> ⊢ (sx i j) ((PP i f) ((PP j f) F)) = -(PP i f) ((PP j f) F)
  simp only [sx_RR, a, map_neg, Equiv.swap_apply_left, Equiv.swap_apply_right, PP_comm h]

def YY : V4 →ₗ[ℝ] V4 := LinearMap.id - sx 0 1 - sx 1 2 + sx 0 1 ∘ₗ sx 1 2 + sx 1 2 ∘ₗ sx 0 1 - sx 0 1 ∘ₗ sx 1 2 ∘ₗ sx 0 1
lemma YY_def (F) : YY F = F - sx 0 1 F - sx 1 2 F + sx 0 1 (sx 1 2 F) + sx 1 2 (sx 0 1 F) - sx 0 1 (sx 1 2 (sx 0 1 F)) := rfl
lemma vec4 (x : X4) : ∃ a b c d, x = ![a, b, c, d] := ⟨x 0, x 1, x 2, x 3, by funext m; /-> m : Fin 4  ⊢ x m = ![x 0, x 1, x 2, x 3] m -/ fin_cases m <;> rfl⟩
lemma comp4 (x : X4) (σ : Fin 4 → Fin 4) : x ∘ σ = ![x (σ 0), x (σ 1), x (σ 2), x (σ 3)] := by funext m; /-> m : Fin 4  ⊢ (x ∘ σ) m = ![x (σ 0), x (σ 1), x (σ 2), x (σ 3)] m -/ fin_cases m <;> rfl
lemma YY_apply (F a b c d) : YY F ![a, b, c, d] = F ![a, b, c, d] - F ![b, a, c, d] - F ![a, c, b, d] + F ![b, c, a, d] + F ![c, a, b, d] - F ![c, b, a, d] := by
  simp [YY_def, comp4, Equiv.swap_apply_def]
lemma anti_YY (F) : Anti (YY F) := fun i j h a b => by
  --> ⊢ (sx i j) (YY F) = -YY F
  ext x; obtain ⟨p, q, r, s, rfl⟩ := vec4 x
  --> p q r s : Space  ⊢ ((sx i j) (YY F)) ![p, q, r, s] = (-YY F) ![p, q, r, s]
  fin_cases i <;> fin_cases j <;> first | contradiction | (simp [comp4, Equiv.swap_apply_def, YY_apply]; ring)
lemma Anti.add {F G} (a : Anti F) (b : Anti G) : Anti (F + G) := fun i j h x y => by rw [map_add, a i j h x y, b i j h x y, neg_add]
lemma Anti.smul {F} (a : Anti F) (c : ℝ) : Anti (c • F) := fun i j h x y => by rw [map_smul, a i j h x y, smul_neg]
lemma Anti.sub {F G} (a : Anti F) (b : Anti G) : Anti (F - G) := by simpa [sub_eq_add_neg] using a.add (b.smul (-1))
lemma Anti.s01 {F} (a : Anti F) : sx 0 1 F = -F := a 0 1 (by decide) (by decide) (by decide)
lemma Anti.s12 {F} (a : Anti F) : sx 1 2 F = -F := a 1 2 (by decide) (by decide) (by decide)
lemma Anti.s02 {F} (a : Anti F) : sx 0 2 F = -F := a 0 2 (by decide) (by decide) (by decide)
lemma Anti.YY {F} (a : Anti F) {b : BF V4} (h : ∀ i j F G, b (sx i j F) (sx i j G) = b F G) (G) : b F (YY G) = 6 * b F G := by
  have e1 : ∀ G, b F (sx 0 1 G) = -b F G := fun G => by rw [← h 0 1, a.s01]; /-> ⊢ (b (-F)) ((sx 0 1) ((sx 0 1) G)) = -(b F) G -/ simp
  have e2 : ∀ G, b F (sx 1 2 G) = -b F G := fun G => by rw [← h 1 2, a.s12]; /-> ⊢ (b (-F)) ((sx 1 2) ((sx 1 2) G)) = -(b F) G -/ simp
  simp only [YY_def, map_add, map_sub, e1, e2]; /-> ⊢ (b F) G - -(b F) G - -(b F) G + - -(b F) G + - -(b F) G - - - -(b F) G = 6 * (b F) G -/ ring

def p4 (f : Fin 4 → V1) : V4 := tm 0 1 2 3 (tp (f 0) (f 1)) (tp (f 2) (f 3))
lemma d0123 : Dist 0 1 2 3 := by decide
lemma p4_apply (f x) : p4 f x = ∏ m, f m (x m) := by simp [p4, tm_apply d0123, Fin.prod_univ_four, mul_assoc]
lemma p4_eq (h : Dist i j k l) (f) : p4 f = tm i j k l (tp (f i) (f j)) (tp (f k) (f l)) := by
  ext x; rw [p4_apply, tm_apply h, show Finset.univ = {i, j, k, l} by ext m; simpa using h.all m]; /-> x : X4  ⊢ ∏ m ∈ {i, j, k, l}, (f m) (x m) = ((tp (f i)) (f j)) (x i, x j) * ((tp (f k)) (f l)) (x k, x l) -/ simp [h, mul_assoc]

lemma B_tp1 (w : Wt Space) (G f g) : B (s1.wt w) G (tp f g) = B w (cn g (sw G)) f := by
  rw [← B_sw (s2.wt w) (s1.wt w) (by simp), sw_tp, tp_eq]; /-> ⊢ ((B (s2.wt w)) (sw G)) ((Split.id.ten g) f) = ((B w) ((cn g) (sw G))) f -/ exact s1.B_con _ w (by simp) _ _ _
lemma ip_tp1 (G f g) : ip G (tp f g) = ip (cn g (sw G)) f := by rw [← ip_sw, sw_tp, ip_cn]
lemma h1_tp (G f g) : h1 G (tp f g) = h0 (cn g (sw G)) f := by
  rw [h1_apply, h0_apply, ← T2_sw, sw_tp, T2_cn]; simp only [B_tp1, VA, VB]; /-> ⊢ (T0 ((cn g) (sw G))) f + -14 * ((B (cw (zv zA))) ((cn g) (sw G))) f + -8 * ((B (cw (zv zB))) ((cn g) (sw G))) f = (T0 ((cn g) (sw G))) f - 14 * ((B (cw (zv zA))) ((cn g) (sw G))) f - 8 * ((B (cw (zv zB))) ((cn g) (sw G))) f -/ ring

abbrev same (i j : ℕ) : Prop := i / 3 = j / 3
structure Orb where
  φ : ℕ → V1
  on : ∀ i < 4, ∀ j < 4, same i j → ip (φ i) (φ j) = if i = j then 1 else 0
def cf (a b c d i : ℕ) : ℕ := if i = 0 then a else if i = 1 then b else if i = 2 then c else d

namespace Orb
variable (O : Orb)
lemma n1 (i : Fin 4) : ip (O.φ i) (O.φ i) = 1 := by simpa using O.on i i.2 i i.2 rfl
def o (i : Fin 4) (m : ℕ) : V1 := if i = 3 then (if m = 0 then O.φ 3 else 0) else O.φ m
def pj (i : Fin 4) (m : ℕ) : V4 →ₗ[ℝ] V4 := if m < 3 then PP i (O.o i m) else LinearMap.id - PP i (O.o i 0) - PP i (O.o i 1) - PP i (O.o i 2)
lemma pj_lt {m} (h : m < 3) (i) : O.pj i m = PP i (O.o i m) := if_pos h
lemma pj_3 (i F) : O.pj i 3 F = F - PP i (O.o i 0) F - PP i (O.o i 1) F - PP i (O.o i 2) F := rfl
lemma pj_sum (i F) : ∑ m ∈ .range 4, O.pj i m F = F := by simp [Finset.sum_range_succ, pj]
lemma PP_o {m n} (hm : m < 3) (hn : n < 3) (i F) : PP i (O.o i m) (PP i (O.o i n) F) = if m = n then PP i (O.o i m) F else 0 := by
  rw [RR_RR]; unfold o; by_cases h : i = 3
  --> h : i = 3
  --> ⊢ (ip (if i = 3 then if m = 0 then O.φ 3 else 0 else O.φ m)) (if i = 3 then if n = 0 then O.φ 3 else 0 else O.φ n) • (RR i (if i = 3 then if m = 0 then O.φ 3 else 0 else O.φ m) (if i = 3 then if n = 0 then O.φ 3 else 0 else O.φ n)) F = if m = n then (PP i (if i = 3 then if m = 0 then O.φ 3 else 0 else O.φ m)) F else 0
  · interval_cases m <;> interval_cases n <;> simp [h, O.on]
  --> h : ¬i = 3
  --> ⊢ (ip (if i = 3 then if m = 0 then O.φ 3 else 0 else O.φ m)) (if i = 3 then if n = 0 then O.φ 3 else 0 else O.φ n) • (RR i (if i = 3 then if m = 0 then O.φ 3 else 0 else O.φ m) (if i = 3 then if n = 0 then O.φ 3 else 0 else O.φ n)) F = if m = n then (PP i (if i = 3 then if m = 0 then O.φ 3 else 0 else O.φ m)) F else 0
  · simp only [if_neg h]; rw [O.on m (by omega) n (by omega) (by omega)]; /-> ⊢ (if m = n then 1 else 0) • (RR i (O.φ m) (O.φ n)) F = if m = n then (PP i (O.φ m)) F else 0 -/ split_ifs with e <;> simp [e]
lemma pj_pj {m n} (hm : m < 4) (hn : n < 4) (i F) : O.pj i m (O.pj i n F) = if m = n then O.pj i m F else 0 := by
  interval_cases m <;> interval_cases n <;> simp [pj, O.PP_o]
lemma pj_PP (h : i ≠ j) (m f F) : O.pj i m (PP j f F) = PP j f (O.pj i m F) := by
  unfold pj; /-> ⊢ (if m < 3 then PP i (O.o i m) else LinearMap.id - PP i (O.o i 0) - PP i (O.o i 1) - PP i (O.o i 2)) ((PP j f) F) = (PP j f) ((if m < 3 then PP i (O.o i m) else LinearMap.id - PP i (O.o i 0) - PP i (O.o i 1) - PP i (O.o i 2)) F) -/ split_ifs <;> simp only [LinearMap.sub_apply, LinearMap.id_apply, map_sub, PP_comm h]
lemma pj_comm (h : i ≠ j) (m n F) : O.pj i m (O.pj j n F) = O.pj j n (O.pj i m F) := by
  rw [pj.eq_1 O j]; /-> ⊢ (O.pj i m) ((if n < 3 then PP j (O.o j n) else LinearMap.id - PP j (O.o j 0) - PP j (O.o j 1) - PP j (O.o j 2)) F) = (if n < 3 then PP j (O.o j n) else LinearMap.id - PP j (O.o j 0) - PP j (O.o j 1) - PP j (O.o j 2)) ((O.pj i m) F) -/ split_ifs <;> simp only [LinearMap.sub_apply, LinearMap.id_apply, map_sub, O.pj_PP h]
lemma pj_ord (h : j < i) (m n F) : O.pj i m (O.pj j n F) = O.pj j n (O.pj i m F) := O.pj_comm h.ne' m n F
lemma ind {b} (h : Ind i b) (m F G) : b (O.pj i m F) G = b F (O.pj i m G) := by
  unfold pj; /-> ⊢ (b ((if m < 3 then PP i (O.o i m) else LinearMap.id - PP i (O.o i 0) - PP i (O.o i 1) - PP i (O.o i 2)) F)) G = (b F) ((if m < 3 then PP i (O.o i m) else LinearMap.id - PP i (O.o i 0) - PP i (O.o i 1) - PP i (O.o i 2)) G) -/ split_ifs <;> simp only [LinearMap.sub_apply, LinearMap.id_apply, map_sub, h _]
lemma ind_sum {b} (h : Ind i b) (F) : b F F = ∑ m ∈ .range 4, b (O.pj i m F) (O.pj i m F) := by
  nth_rw 2 [← O.pj_sum i F]; rw [map_sum]; refine Finset.sum_congr rfl fun m hm => ?_
  --> m : ℕ;  hm : m ∈ Finset.range 4  ⊢ (b F) ((O.pj i m) F) = (b ((O.pj i m) F)) ((O.pj i m) F)
  rw [O.ind h, O.pj_pj (Finset.mem_range.1 hm) (Finset.mem_range.1 hm), if_pos rfl]
lemma sx_pj (a : i ≠ 3) (b : j ≠ 3) (k m F) : sx i j (O.pj k m F) = O.pj (Equiv.swap i j k) m (sx i j F) := by
  have : O.o (Equiv.swap i j k) = O.o k := by
    funext m; /-> ⊢ O.o ((Equiv.swap i j) k) m = O.o k m -/ simp only [o, show Equiv.swap i j k = 3 ↔ k = 3 by revert i j k; /-> ⊢ ∀ {i j : Fin 4}, i ≠ 3 → j ≠ 3 → ∀ (k : Fin 4), (Equiv.swap i j) k = 3 ↔ k = 3 -/ decide]
  unfold pj; /-> ⊢ (sx i j) ((if m < 3 then PP k (O.o k m) else LinearMap.id - PP k (O.o k 0) - PP k (O.o k 1) - PP k (O.o k 2)) F) = (if m < 3 then PP ((Equiv.swap i j) k) (O.o ((Equiv.swap i j) k) m) else LinearMap.id - PP ((Equiv.swap i j) k) (O.o ((Equiv.swap i j) k) 0) - PP ((Equiv.swap i j) k) (O.o ((Equiv.swap i j) k) 1) - PP ((Equiv.swap i j) k) (O.o ((Equiv.swap i j) k) 2)) ((sx i j) F) -/ split_ifs <;> simp only [LinearMap.sub_apply, LinearMap.id_apply, map_sub, sx_RR, this]
def Pj (a b c d : ℕ) : V4 →ₗ[ℝ] V4 := O.pj 0 a ∘ₗ O.pj 1 b ∘ₗ O.pj 2 c ∘ₗ O.pj 3 d
lemma Pj_def (a b c d F) : O.Pj a b c d F = O.pj 0 a (O.pj 1 b (O.pj 2 c (O.pj 3 d F))) := rfl
lemma Pj_01 (a b c d F) : O.Pj a b c d (sx 0 1 F) = sx 0 1 (O.Pj b a c d F) := by
  simp [Pj_def, O.sx_pj, Equiv.swap_apply_def, O.pj_ord]
lemma Pj_12 (a b c d F) : O.Pj a b c d (sx 1 2 F) = sx 1 2 (O.Pj a c b d F) := by
  simp [Pj_def, O.sx_pj, Equiv.swap_apply_def, O.pj_ord]
/-- Each particle of `F` is in the orbital, or outside the orbitals, as `c` says. -/
def Cf (c : ℕ → ℕ) (F : V4) : Prop := ∀ i : Fin 4, c i < 4 ∧ O.pj i (c i) F = F
lemma Pj_cf {a b c d} (ha : a < 4) (hb : b < 4) (hc : c < 4) (hd : d < 4) (F) : O.Cf (cf a b c d) (O.Pj a b c d F) := fun i => by
  --> ⊢ cf a b c d ↑i < 4 ∧ (O.pj i (cf a b c d ↑i)) ((O.Pj a b c d) F) = (O.Pj a b c d) F
  fin_cases i <;> simp [cf, Pj_def, O.pj_ord, O.pj_ord (show (0 : Fin 4) < 1 by decide), O.pj_pj, *]
variable {O} in
lemma Cf.pj {c F} (h : O.Cf c F) (i : Fin 4) {m} (hm : m < 4) : O.pj i m F = if m = c i then F else 0 := by
  nth_rw 1 [← (h i).2]; rw [O.pj_pj hm (h i).1]; split_ifs with e; /-> e : m = c ↑i  ⊢ (O.pj i m) F = F -/ exacts [e ▸ (h i).2, rfl]
lemma pj_own (i : Fin 4) : O.pj i (i % 3) = PP i (O.φ i) := by fin_cases i <;> simp [pj, o]
end Orb

def S4 (f : ℕ → ℕ → ℕ → ℕ → ℝ) : ℝ := ∑ a ∈ .range 4, ∑ b ∈ .range 4, ∑ c ∈ .range 4, ∑ d ∈ .range 4, f a b c d
lemma S4_01 (f : ℕ → ℕ → ℕ → ℕ → ℝ) : S4 (fun a b c d => f b a c d) = S4 f := Finset.sum_comm
lemma S4_12 (f : ℕ → ℕ → ℕ → ℕ → ℝ) : S4 (fun a b c d => f a c b d) = S4 f := Finset.sum_congr rfl fun _ _ => Finset.sum_comm
lemma S4_add (f g : ℕ → ℕ → ℕ → ℕ → ℝ) : S4 (fun a b c d => f a b c d + g a b c d) = S4 f + S4 g := by simp only [S4, Finset.sum_add_distrib]
lemma S4_mul (t : ℝ) (f : ℕ → ℕ → ℕ → ℕ → ℝ) : S4 (fun a b c d => t * f a b c d) = t * S4 f := by simp only [S4, Finset.mul_sum]
lemma S4_le {f g : ℕ → ℕ → ℕ → ℕ → ℝ} (h : ∀ a < 4, ∀ b < 4, ∀ c < 4, ∀ d < 4, f a b c d ≤ g a b c d) : S4 f ≤ S4 g := by
  unfold S4; gcongr with a ha b hb c hc d hd; simp only [Finset.mem_range] at *; /-> a b c d : ℕ;  ha : a < 4;  hb : b < 4;  hc : c < 4;  hd : d < 4  ⊢ f a b c d ≤ g a b c d -/ exact h a ha b hb c hc d hd
lemma S4_abs {f g : ℕ → ℕ → ℕ → ℕ → ℝ} (h : ∀ a < 4, ∀ b < 4, ∀ c < 4, ∀ d < 4, |f a b c d| ≤ g a b c d) : |S4 f| ≤ S4 g := by
  refine abs_le.2 ⟨?_, S4_le fun a ha b hb c hc d hd => (abs_le.1 (h a ha b hb c hc d hd)).2⟩
  --> ⊢ -S4 g ≤ S4 f
  rw [← neg_one_mul, ← S4_mul]; /-> ⊢ (S4 fun a b c d => -1 * g a b c d) ≤ S4 f -/ exact S4_le fun a ha b hb c hc d hd => by linarith [(abs_le.1 (h a ha b hb c hc d hd)).1]
lemma Orb.S4_Pj (O : Orb) (ℓ : V4 →ₗ[ℝ] ℝ) (F) : S4 (fun a b c d => ℓ (O.Pj a b c d F)) = ℓ F := by
  simp only [S4, Orb.Pj_def, ← map_sum, O.pj_sum]

/-- The coefficients of a bound on a functional of two-particle functions. -/
structure Co where
  h : ℝ
  β : ℝ
  c : ℝ
  a0 : ℝ
  aT : ℝ
  a1 : ℝ
  a2 : ℝ
  aw : ℝ
def Co.f (c : Co) (ω s t : ℝ) : ℝ := c.h * √(s + |c.β| * t + |c.c| * ω) + c.a0 * √ω + c.aT * √(s + t) + c.a1 * √√(2 * s * ω) + c.a2 * √√(2 * t * ω)
  + c.aw * √√(min (2 * s * ω) (2 * t * ω))
def Co.g (c : Co) (G : V2) : ℝ := c.f (ip G G) (T1 G G) (T2 G G)
def bnd0 (h β c a0 aT a1 a2 aw n t1 s1 t2 s2 : ℝ) : ℝ :=
  |h| * √(max (t1 + |β| * t2 + |c| * n) (max s1 (|β| * s2))) + |a0| * √n + |aT| * √(max (t1 + t2) (max s1 s2)) + |a1| * √√(n * (2 * t1 + s1 / 2)) + |a2| * √√(n * (2 * t2 + s2 / 2))
  + |aw| * √√(min (min (n * (2 * t1 + s1 / 2)) (n * (2 * t2 + s2 / 2))) (n * (2 * (t1 + t2) + max s1 s2 / 2) / 2))
def Co.b (c : Co) := bnd0 c.h c.β c.c c.a0 c.aT c.a1 c.a2 c.aw
lemma Co.b_nn (c : Co) (n t1 s1 t2 s2) : 0 ≤ c.b n t1 s1 t2 s2 := by unfold b bnd0; /-> ⊢ 0 ≤ |c.h| * √(max (t1 + |c.β| * t2 + |c.c| * n) (max s1 (|c.β| * s2))) + |c.a0| * √n + |c.aT| * √(max (t1 + t2) (max s1 s2)) + |c.a1| * √√(n * (2 * t1 + s1 / 2)) + |c.a2| * √√(n * (2 * t2 + s2 / 2)) + |c.aw| * √√(min (min (n * (2 * t1 + s1 / 2)) (n * (2 * t2 + s2 / 2))) (n * (2 * (t1 + t2) + max s1 s2 / 2) / 2)) -/ positivity
lemma Co.le (c : Co) {ω s t n t1 s1 t2 s2 N x y z : ℝ} (hω : 0 ≤ ω) (hN : 0 ≤ N) (hn : 0 ≤ n) (ht1 : 0 ≤ t1) (hs1 : 0 ≤ s1) (ht2 : 0 ≤ t2) (hs2 : 0 ≤ s2)
    (hx : 0 ≤ x) (hy : 0 ≤ y) (hz : 0 ≤ z) (h : x + y + z ≤ N ^ 2) (h0 : ω ≤ n * x) (h1 : s ≤ t1 * x + s1 * y) (h2 : t ≤ t2 * x + s2 * z) :
    c.f ω s t ≤ c.b n t1 s1 t2 s2 * N := by
  have r : ∀ a {u v : ℝ}, u ≤ v * N ^ 2 → a * √u ≤ |a| * √v * N := fun a u v l => by
    --> a u v : ℝ;  l : u ≤ v * N ^ 2  ⊢ a * √u ≤ |a| * √v * N
    rw [mul_assoc]; refine mul_le_mul (le_abs_self _) ((Real.sqrt_le_sqrt l).trans_eq ?_) (by positivity) (by positivity)
    --> ⊢ √(v * N ^ 2) = √v * N
    rw [Real.sqrt_mul' _ (by positivity), Real.sqrt_sq hN]
  have r2 : ∀ {u v : ℝ}, u ≤ v * (N ^ 2) ^ 2 → √u ≤ √v * N ^ 2 := fun l => (Real.sqrt_le_sqrt l).trans_eq (by rw [Real.sqrt_mul' _ (by positivity), Real.sqrt_sq (by positivity)])
  have m : ∀ a b e : ℝ, 0 ≤ b → a * x + b * y + e * z ≤ max a (max b e) * N ^ 2 := fun a b e hb =>
    calc _ ≤ max a (max b e) * x + max a (max b e) * y + max a (max b e) * z := by gcongr <;> simp
      _ ≤ _ := by rw [← mul_add, ← mul_add]; /-> ⊢ max a (max b e) * (x + y + z) ≤ max a (max b e) * N ^ 2 -/ gcongr
  have q : ∀ {u a b w : ℝ}, 0 ≤ a → 0 ≤ b → 0 ≤ w → x + w ≤ N ^ 2 → u ≤ a * x + b * w → 2 * u * ω ≤ n * (2 * a + b / 2) * (N ^ 2) ^ 2 := fun {u a b w} ha hb hw l k =>
    calc _ ≤ 2 * (a * x + b * w) * (n * x) := by gcongr
      _ ≤ n * (2 * a + b / 2) * (x + w) ^ 2 := by
        have : 0 ≤ n * (2 * a * (2 * x * w + w ^ 2) + b / 2 * (x - w) ^ 2) := by positivity
        linarith
      _ ≤ _ := by gcongr
  have q1 := q ht1 hs1 hy (by linarith) h1
  --> q1 : 2 * s * ω ≤ n * (2 * t1 + s1 / 2) * (N ^ 2) ^ 2
  have q2 := q ht2 hs2 hz (by linarith) h2
  --> q2 : 2 * t * ω ≤ n * (2 * t2 + s2 / 2) * (N ^ 2) ^ 2
  have q3 := q (u := s + t) (b := max s1 s2) (add_nonneg ht1 ht2) (by positivity) (add_nonneg hy hz) (by linarith)
    (by linarith [mul_le_mul_of_nonneg_right (le_max_left s1 s2) hy, mul_le_mul_of_nonneg_right (le_max_right s1 s2) hz])
  --> q3 : 2 * (s + t) * ω ≤ n * (2 * (t1 + t2) + max s1 s2 / 2) * (N ^ 2) ^ 2
  unfold f b bnd0; simp only [add_mul _ _ N]
  refine add_le_add (add_le_add (add_le_add (add_le_add (add_le_add (r _ (le_trans ?_ (m _ _ _ hs1))) (r _ ?_)) (r _ (le_trans ?_ (m _ _ _ hs1)))) (r _ (r2 q1))) (r _ (r2 q2))) (r _ (r2 ?_))
  --> ⊢ s + |c.β| * t + |c.c| * ω ≤ (t1 + |c.β| * t2 + |c.c| * n) * x + s1 * y + |c.β| * s2 * z
  · linarith [mul_le_mul_of_nonneg_left h2 (abs_nonneg c.β), mul_le_mul_of_nonneg_left h0 (abs_nonneg c.c)]
  --> ⊢ ω ≤ n * N ^ 2
  · exact h0.trans (by gcongr; /-> ⊢ x ≤ N ^ 2 -/ linarith)
  --> ⊢ s + t ≤ (t1 + t2) * x + s1 * y + s2 * z
  · linarith
  --> ⊢ min (2 * s * ω) (2 * t * ω) ≤ min (min (n * (2 * t1 + s1 / 2)) (n * (2 * t2 + s2 / 2))) (n * (2 * (t1 + t2) + max s1 s2 / 2) / 2) * (N ^ 2) ^ 2
  · rw [min_mul_of_nonneg _ _ (by positivity), min_mul_of_nonneg _ _ (by positivity)]
    --> ⊢ min (2 * s * ω) (2 * t * ω) ≤ min (min (n * (2 * t1 + s1 / 2) * (N ^ 2) ^ 2) (n * (2 * t2 + s2 / 2) * (N ^ 2) ^ 2)) (n * (2 * (t1 + t2) + max s1 s2 / 2) / 2 * (N ^ 2) ^ 2)
    exact le_min (min_le_min q1 q2) (by linarith [min_le_left (2 * s * ω) (2 * t * ω), min_le_right (2 * s * ω) (2 * t * ω)])
end Many

section Fine
variable {i j k l : Fin 4}
def asy (i j : ℕ) : V2 →ₗ[ℝ] V2 := if same i j then (1 / 2 : ℝ) • (LinearMap.id - sw) else LinearMap.id
lemma asy_apply (i j : ℕ) (G) : asy i j G = if same i j then (1 / 2 : ℝ) • (G - sw G) else G := by unfold asy; /-> ⊢ (if same i j then (1 / 2) • (LinearMap.id - sw) else LinearMap.id) G = … -/ split_ifs <;> rfl
def nij (i j : ℕ) : ℝ := if same i j then 2 else 1
def Sd (f : ℕ → ℕ → ℕ → ℕ → ℝ) : ℝ := S4 fun i j k l => if i ≠ j ∧ i ≠ k ∧ i ≠ l ∧ j ≠ k ∧ j ≠ l ∧ k ≠ l then f i j k l else 0
def SF (f : Fin 4 → Fin 4 → Fin 4 → Fin 4 → ℝ) : ℝ := ∑ i, ∑ j, ∑ k, ∑ l, if Dist i j k l then f i j k l else 0
lemma Sd_eq (f) : Sd f = SF fun i j k l => f i j k l := by simp only [Sd, S4, SF, Finset.sum_range, Dist, ne_eq, Fin.val_inj]
lemma SF_congr {f g : Fin 4 → Fin 4 → Fin 4 → Fin 4 → ℝ} (h : ∀ i j k l, Dist i j k l → f i j k l = g i j k l) : SF f = SF g := by
  iterate 4 refine Finset.sum_congr rfl fun _ _ => ?_
  --> x✝⁷ : Fin 4;  x✝⁶ : x✝⁷ ∈ Finset.univ;  x✝⁵ : Fin 4;  x✝⁴ : x✝⁵ ∈ Finset.univ;  x✝³ : Fin 4
  --> x✝² : x✝³ ∈ Finset.univ;  x✝¹ : Fin 4;  x✝ : x✝¹ ∈ Finset.univ
  --> ⊢ (if Dist x✝⁷ x✝⁵ x✝³ x✝¹ then f x✝⁷ x✝⁵ x✝³ x✝¹ else 0) = if Dist x✝⁷ x✝⁵ x✝³ x✝¹ then g x✝⁷ x✝⁵ x✝³ x✝¹ else 0
  split_ifs with d; /-> d : Dist x✝⁷ x✝⁵ x✝³ x✝¹  ⊢ f x✝⁷ x✝⁵ x✝³ x✝¹ = g x✝⁷ x✝⁵ x✝³ x✝¹ -/ exacts [h _ _ _ _ d, rfl]
lemma SF_abs {f g : Fin 4 → Fin 4 → Fin 4 → Fin 4 → ℝ} (h : ∀ i j k l, Dist i j k l → |f i j k l| ≤ g i j k l) : |SF f| ≤ SF g := by
  iterate 4 refine (Finset.abs_sum_le_sum_abs _ _).trans (Finset.sum_le_sum fun _ _ => ?_)
  --> x✝⁷ : Fin 4;  x✝⁶ : x✝⁷ ∈ Finset.univ;  x✝⁵ : Fin 4;  x✝⁴ : x✝⁵ ∈ Finset.univ;  x✝³ : Fin 4
  --> x✝² : x✝³ ∈ Finset.univ;  x✝¹ : Fin 4;  x✝ : x✝¹ ∈ Finset.univ
  --> ⊢ |if Dist x✝⁷ x✝⁵ x✝³ x✝¹ then f x✝⁷ x✝⁵ x✝³ x✝¹ else 0| ≤ if Dist x✝⁷ x✝⁵ x✝³ x✝¹ then g x✝⁷ x✝⁵ x✝³ x✝¹ else 0
  split_ifs with d; /-> d : Dist x✝⁷ x✝⁵ x✝³ x✝¹  ⊢ |f x✝⁷ x✝⁵ x✝³ x✝¹| ≤ g x✝⁷ x✝⁵ x✝³ x✝¹ -/ exacts [h _ _ _ _ d, by simp]
lemma SF_mul (t : ℝ) (f) : t * SF f = SF fun i j k l => t * f i j k l := by simp only [SF, Finset.mul_sum, mul_ite, mul_zero]
lemma SF_add (f g) : SF f + SF g = SF fun i j k l => f i j k l + g i j k l := by simp only [SF, ← Finset.sum_add_distrib, ite_add_ite, add_zero]
lemma SF_sub (f g) : SF f - SF g = SF fun i j k l => f i j k l - g i j k l := by simp only [SF, ← Finset.sum_sub_distrib, ite_sub_ite, sub_zero]
lemma SF_sum (f : Fin 6 → Fin 4 → Fin 4 → Fin 4 → Fin 4 → ℝ) : ∑ s, SF (f s) = SF fun i j k l => ∑ s, f s i j k l := by simp only [Fin.sum_univ_six, SF_add]
lemma SF_pairs (f) : SF f = (fun g : Fin 4 → Fin 4 → Fin 4 → Fin 4 → ℝ => g 0 1 2 3 + g 0 2 1 3 + g 0 3 1 2 + g 1 2 0 3 + g 1 3 0 2 + g 2 3 0 1)
    fun i j k l => f i j k l + f j i k l + f i j l k + f j i l k := by simp [SF, Fin.sum_univ_four, Dist]; ring

def JJ (ρ : V1) : BF V2 := B (s1.wt (Jw ρ))
lemma JJ_eq (ρ F G) : JJ ρ F G = D1 w12 (den F G) ρ := by rw [JJ, B_den, D1_J]
def KK (ρ : V1) (e : ℝ) : BF V2 := h1 + JJ ρ + (h1 + JJ ρ).compl₁₂ sw sw + B w12 + (-e) • ip
lemma KK_apply (ρ e F G) : KK ρ e F G = h1 F G + JJ ρ F G + (h1 (sw F) (sw G) + JJ ρ (sw F) (sw G)) + B w12 F G + -e * ip F G := rfl
lemma den_tp (f g U) : den (tp f g) U = mulv f (cn g (sw U)) := by
  ext x; /-> x : Space  ⊢ (den ((tp f) g) U) x = ((mulv f) ((cn g) (sw U))) x -/ simp [den_apply, ip_apply, cn, Split.con_apply, mul_assoc, integral_const_mul]

lemma WW_fac (h : Dist i j k l) {F G : V4} (H : X2 → Space → ℝ) (q q' : V1) (e : ∀ x, F x * G x = H (x i, x k) (x j) * (q (x l) * q' (x l))) :
    WW i k F G = (∫ p, w12 p * ∫ y, H p y) * ip q q' := by
  rw [WW, B_apply, (sp2 h.jk.fl).fub (wint _ (vdec _) (vdec _)), ← integral_mul_const]; congr 1; ext p
  --> p : X2
  --> ⊢ ∫ (x : X2), (ww i k) ((sp2 ⋯).e.symm (x, p)) * (F ((sp2 ⋯).e.symm (x, p)) * G ((sp2 ⋯).e.symm (x, p))) = (w12 p * ∫ (y : Space), H p y) * (ip q) q'
  rw [mul_assoc, ip_apply, ← integral_prod_mul, ← integral_const_mul]; simp [e, sp2_symm, h.ne]; /-> ⊢ ∫ (x : X2), ‖p.1 - p.2‖⁻¹ * (H p x.1 * (q x.2 * q' x.2)) = ∫ (a : Space × Space), ‖p.1 - p.2‖⁻¹ * (H p a.1 * (q a.2 * q' a.2)) ∂volume.prod volume -/ rfl
lemma WW_dir (h : Dist i j k l) (G U p q p' q') : WW i k (tm i j k l G (tp p q)) (tm i j k l U (tp p' q')) = JJ (mulv p p') G U * ip q q' := by
  rw [WW_fac h (fun r y => G (r.1, y) * U (r.1, y) * (p r.2 * p' r.2)) q q' fun x => by simp only [tm_apply h, tp_apply]; ring, JJ_eq, D1_apply]
  --> ⊢ (∫ (p_1 : X2), w12 p_1 * ∫ (y : Space), G (p_1.1, y) * U (p_1.1, y) * (p p_1.2 * p' p_1.2)) * (ip q) q' = (∫ (p_1 : X2), w12 p_1 * ((den G U) p_1.1 * ((mulv p) p') p_1.2)) * (ip q) q'
  simp [den, marg_apply, integral_mul_const]
lemma WW_exc (h : Dist i j k l) (G U p q p' q') : WW i k (tm k j i l G (tp p q)) (tm i j k l U (tp p' q')) = D2 (mul1 p U) (mul1 p' G) * ip q q' := by
  rw [WW_fac h (fun r y => mul1 p U (r.1, y) * mul1 p' G (r.2, y)) q q' fun x => by simp only [tm_apply h, tm_apply h.ij.jk.ij, tp_apply, mul1_apply]; /-> x : X4  ⊢ G (x k, x j) * (p (x i) * q (x l)) * (U (x i, x j) * (p' (x k) * q' (x l))) = p (x i) * U (x i, x j) * (p' (x k) * G (x k, x j)) * (q (x l) * q' (x l)) -/ ring,
    ← (D2_hi0 _ _).2, Split.id.sw.fub (D2_hi0 _ _).1]
  --> ⊢ (∫ (p_1 : X2), w12 p_1 * ∫ (y : Space), ((mul1 p) U) (p_1.1, y) * ((mul1 p') G) (p_1.2, y)) * (ip q) q' = (∫ (y : X2) (x : Space), w12 (Split.id.sw.e.symm (x, y)).1 * (((mul1 p) U) ((Split.id.sw.e.symm (x, y)).1.1, (Split.id.sw.e.symm (x, y)).2) * ((mul1 p') G) ((Split.id.sw.e.symm (x, y)).1.2, (Split.id.sw.e.symm (x, y)).2))) * (ip q) q'
  simp only [Split.sw_symm, Split.id_symm, integral_const_mul]

structure Tr extends Orb where
  y : ℕ → ℕ → V1
  z : ℕ → ℕ → ℕ → V1

/-- A family of pair functions that is orthogonal to the orbitals `f`. -/
def Perp (f : Fin 4 → V1) (U : Fin 4 → Fin 4 → V2) : Prop :=
  (∀ i j, i ≠ j → sw (U i j) = U j i) ∧ ∀ i j m : Fin 4, i ≠ j → same i m → cn (f m) (U i j) = 0
def Dd (f : Fin 4 → V1) (U : Fin 4 → Fin 4 → V2) (i j k l : Fin 4) : V4 := tm i j k l (U i j) (tp (f k) (f l))
def Ds (f : Fin 4 → V1) (U : Fin 4 → Fin 4 → V2) : V4 := Dd f U 0 1 2 3 + Dd f U 0 2 1 3 + Dd f U 0 3 1 2 + Dd f U 1 2 0 3 + Dd f U 1 3 0 2 + Dd f U 2 3 0 1
lemma Dd_ij (h : Dist i j k l) {U} (s : ∀ i j, i ≠ j → sw (U i j) = U j i) (f) : Dd f U j i k l = Dd f U i j k l := by rw [Dd, Dd, tm_ij h, s _ _ h.1]
lemma Dd_kl (h : Dist i j k l) (f U) : Dd f U i j l k = Dd f U i j k l := by rw [Dd, Dd, tm_kl h, sw_tp]
lemma Ds_eq (h : Dist i j k l) {U} (s : ∀ i j, i ≠ j → sw (U i j) = U j i) (f) :
    Ds f U = Dd f U i j k l + Dd f U k l i j + Dd f U k j i l + Dd f U k i j l + Dd f U l i j k + Dd f U l j i k := by
  have a : ∀ i j k l : Fin 4, i < j ∧ Dist i j k l → Dd f U j i k l = Dd f U i j k l := fun _ _ _ _ d => Dd_ij d.2 s f
  have b : ∀ i j k l : Fin 4, k < l ∧ Dist i j k l → Dd f U i j l k = Dd f U i j k l := fun _ _ _ _ d => Dd_kl d.2 f U
  have c : ∀ i : Fin 4, i = 0 ∨ i = 1 ∨ i = 2 ∨ i = 3 := by decide
  unfold Ds; generalize Dd f U = D at *
  --> D : Fin 4 → Fin 4 → Fin 4 → Fin 4 → V4
  --> a : ∀ (i j k l : Fin 4), i < j ∧ Dist i j k l → D j i k l = D i j k l
  --> b : ∀ (i j k l : Fin 4), k < l ∧ Dist i j k l → D i j l k = D i j k l
  --> ⊢ D 0 1 2 3 + D 0 2 1 3 + D 0 3 1 2 + D 1 2 0 3 + D 1 3 0 2 + D 2 3 0 1 = D i j k l + D k l i j + D k j i l + D k i j l + D l i j k + D l j i k
  rcases c i with rfl | rfl | rfl | rfl <;> rcases c j with rfl | rfl | rfl | rfl <;> (try exact absurd rfl h.1) <;>
    rcases c k with rfl | rfl | rfl | rfl <;> rcases c l with rfl | rfl | rfl | rfl <;>
    first | exact absurd h (by decide) | (simp (disch := decide) only [a, b]; abel)

def pr (s i : ℕ) : ℕ := if i = 3 then 3 else if s < 3 then (i + s) % 3 else (s + 3 - i) % 3
def sg (s : ℕ) : ℝ := if s < 3 then 1 else -1
def ps (s : Fin 6) (i : Fin 4) : Fin 4 := ⟨pr s i, by revert s i; /-> ⊢ ∀ (s : Fin 6) (i : Fin 4), pr ↑s ↑i < 4 -/ decide⟩
@[simp] lemma ps_val (s i) : (ps s i : ℕ) = pr s i := rfl
lemma ps_eq : ps = ![![0, 1, 2, 3], ![1, 2, 0, 3], ![2, 0, 1, 3], ![0, 2, 1, 3], ![1, 0, 2, 3], ![2, 1, 0, 3]] := by decide
lemma ps_ne (s) (h : i ≠ j) : ps s i ≠ ps s j := by revert s i j; /-> ⊢ ∀ {i j : Fin 4} (s : Fin 6), i ≠ j → ps s i ≠ ps s j -/ decide
lemma ps_same (s i) : same (ps s i) i := by revert s i; /-> ⊢ ∀ (s : Fin 6) (i : Fin 4), same ↑(ps s i) ↑i -/ decide
lemma YY_p4 (f) : YY (p4 f) = ∑ s : Fin 6, sg s • p4 fun i => f (ps s i) := by
  ext x; obtain ⟨p, q, r, s, rfl⟩ := vec4 x
  --> p q r s : Space  ⊢ (YY (p4 f)) ![p, q, r, s] = (∑ s, sg ↑s • p4 fun i => f (ps s i)) ![p, q, r, s]
  simp [YY_apply, p4_apply, Fin.sum_univ_six, Fin.prod_univ_four, ps_eq, sg]; ring
lemma YY_Ds (f) {U} (h : ∀ i j, i ≠ j → sw (U i j) = U j i) : YY (Ds f U) = ∑ s : Fin 6, sg s • Ds (fun i => f (ps s i)) fun i j => U (ps s i) (ps s j) := by
  have a : ∀ i j : Fin 4, i < j → U j i = sw (U i j) := fun i j l => (h i j l.ne).symm
  ext x; obtain ⟨p, q, r, s, rfl⟩ := vec4 x
  --> p q r s : Space  ⊢ (YY (Ds f U)) ![p, q, r, s] = (∑ s, …) ![p, q, r, s]
  rw [YY_apply]; simp (disch := decide) only [Ds, Dd, FS.add_apply, FS.sum_apply, FS.smul_apply, tm_apply]
  simp [Fin.sum_univ_six, ps_eq, sg, a]; ring
lemma ps_fix (h : Dist i j k l) (X : Fin 4 → Fin 4 → ℝ) :
    ∑ s : Fin 6, sg s * (if pr s k = k ∧ pr s l = l then X (ps s i) (ps s j) else 0) = X i j - if same i j then X j i else 0 := by
  have c : ∀ i : Fin 4, i = 0 ∨ i = 1 ∨ i = 2 ∨ i = 3 := by decide
  rw [Fin.sum_univ_six]
  rcases c i with rfl | rfl | rfl | rfl <;> rcases c j with rfl | rfl | rfl | rfl <;> (try exact absurd rfl h.1) <;>
    rcases c k with rfl | rfl | rfl | rfl <;> rcases c l with rfl | rfl | rfl | rfl <;>
    first | exact absurd h (by decide) | simp [ps_eq, pr, sg, same, sub_eq_add_neg]

namespace Tr
variable (X : Tr)
def f : Fin 4 → V1 := fun i => X.φ i
def ys (i : ℕ) : V1 := X.y i ((i + 1) % 4) + X.y i ((i + 2) % 4) + X.y i ((i + 3) % 4)
def ε (i : ℕ) : ℝ := h0 (X.φ i) (X.φ i) + ip (X.φ i) (X.ys i)
def E : ℝ := X.ε 0 + X.ε 1 + X.ε 2 + X.ε 3
def r (i : ℕ) : V1 →ₗ[ℝ] ℝ := h0.flip (X.φ i) - X.ε i • ip.flip (X.φ i) + ip.flip (X.ys i)
lemma r_apply (i g) : X.r i g = h0 g (X.φ i) - X.ε i * ip g (X.φ i) + ip g (X.ys i) := rfl
lemma r_self (i) : X.r i (X.φ i) = 0 ∨ 4 ≤ i := (Nat.lt_or_ge i 4).imp (fun h => by simp [r_apply, ε, X.on i h i h]) id
def Φ (i j : ℕ) : V2 := asy i j (tp (X.φ i) (X.φ j))
def Y0 (i j : ℕ) : V2 := asy i j (tp (X.y i j) (X.φ j) + tp (X.φ i) (X.y j i))
def Z (i j m : ℕ) : V2 := if same i m then asy i j (tp (X.φ m) (X.z i j m)) else 0
def d (i j : ℕ) : ℝ := nij i j * (B w12 (X.Φ i j) (X.Φ i j) - ip (X.Φ i j) (X.Y0 i j))
def σ (i j : ℕ) : V2 →ₗ[ℝ] ℝ := (B w12).flip (X.Φ i j) - ip.flip (X.Y0 i j) - X.d i j • ip.flip (X.Φ i j)
lemma σ_apply (i j G) : X.σ i j G = B w12 G (X.Φ i j) - ip G (X.Y0 i j) - X.d i j * ip G (X.Φ i j) := rfl
def oy (m k i : ℕ) : ℝ := ip (X.φ m) (X.y k i)
def e (i j k l : ℕ) : ℝ := X.ε i + X.ε j + X.oy k k i + X.oy k k j + X.oy l l i + X.oy l l j - X.d k l
def n (k : ℕ) : V1 := mulv (X.φ k) (X.φ k)
def ρ (i j k l : ℕ) (U : V2) : V2 →ₗ[ℝ] ℝ := (KK (X.n k + X.n l) (X.e i j k l)).flip U + (B w12).flip (X.Φ i j) - ip.flip (X.Y0 i j + X.Z i j k + X.Z i j l)
lemma ρ_apply (i j k l U G) : X.ρ i j k l U G = KK (X.n k + X.n l) (X.e i j k l) G U + B w12 G (X.Φ i j) - ip G (X.Y0 i j + X.Z i j k + X.Z i j l) := rfl
variable (U : Fin 4 → Fin 4 → V2)
def T (i j k l : Fin 4) : V4 →ₗ[ℝ] ℝ := (WW i k).flip (Dd X.f U i j k l) - (B (w1 i (Jw (X.n k)))).flip (Dd X.f U i j k l)
  + X.oy k k i • ip.flip (Dd X.f U i j k l) - ip.flip (tm i j k l (U i j) (tp (X.y k i) (X.φ l)))
lemma T_apply (i j k l F) : X.T U i j k l F = WW i k F (Dd X.f U i j k l) - B (w1 i (Jw (X.n k))) F (Dd X.f U i j k l)
  + X.oy k k i * ip F (Dd X.f U i j k l) - ip F (tm i j k l (U i j) (tp (X.y k i) (X.φ l))) := rfl
def R (i j : ℕ) : V2 →ₗ[ℝ] ℝ := X.r i ∘ₗ cn (X.φ j) ∘ₗ sw
lemma R_apply (i j G) : X.R i j G = X.r i (cn (X.φ j) (sw G)) := rfl
def term (F : V4) (i j k l : Fin 4) : ℝ := 1 / 6 * X.R i j (ct i j k l (tp (X.φ k) (X.φ l)) F) + 1 / 2 * X.R i j (ct i j k l (U k l) F)
  + (if (i : ℕ) < j ∧ (k : ℕ) < l then X.ρ i j k l (U i j) (ct i j k l (tp (X.φ k) (X.φ l)) F) + X.σ i j (ct i j k l (U k l) F) else 0) + X.T U i j k l F
def Res : V4 →ₗ[ℝ] ℝ where
  toFun F := SF (X.term U F)
  map_add' F G := by rw [SF_add]; refine SF_congr fun i j k l _ => ?_; simp only [term, map_add]; /-> x✝ : Dist i j k l  ⊢ (long) -/ split_ifs <;> ring
  map_smul' c F := by rw [RingHom.id_apply, smul_eq_mul, SF_mul]; refine SF_congr fun i j k l _ => ?_; simp only [term, map_smul, smul_eq_mul]; split_ifs <;> ring
lemma Res_apply (F) : X.Res U F = SF (X.term U F) := rfl
def Ψ : V4 := p4 X.f + Ds X.f U
variable {U}

lemma ys_eq (h : Dist i j k l) (g) : ip g (X.ys i) = ip g (X.y i j) + ip g (X.y i k) + ip g (X.y i l) := by
  have a := h.sum fun m => ip g (X.y i m)
  --> a : ∑ m, (ip g) (X.y ↑i ↑m) = (ip g) (X.y ↑i ↑i) + (ip g) (X.y ↑i ↑j) + (ip g) (X.y ↑i ↑k) + (ip g) (X.y ↑i ↑l)
  have b := (show Dist i (i + 1) (i + 2) (i + 3) by clear h a; revert i; decide).sum fun m => ip g (X.y i m)
  --> b : ∑ m, (ip g) (X.y ↑i ↑m) = (ip g) (X.y ↑i ↑i) + (ip g) (X.y ↑i ↑(i + 1)) + (ip g) (X.y ↑i ↑(i + 2)) + (ip g) (X.y ↑i ↑(i + 3))
  simp only [ys, map_add]; simp [Fin.val_add] at b; /-> b : ∑ m, (ip g) (X.y ↑i ↑m) = (ip g) (X.y ↑i ↑i) + (ip g) (X.y (↑i) ((↑i + 1) % 4)) + (ip g) (X.y (↑i) ((↑i + 2) % 4)) + (ip g) (X.y (↑i) ((↑i + 3) % 4))  ⊢ (ip g) (X.y (↑i) ((↑i + 1) % 4)) + (ip g) (X.y (↑i) ((↑i + 2) % 4)) + (ip g) (X.y (↑i) ((↑i + 3) % 4)) = … -/ linarith

lemma R_ct (h : Dist i j k l) (H F) : X.R i j (ct i j k l H F) = hh i F (tm i j k l (tp (X.φ i) (X.φ j)) H) - X.ε i * ip F (tm i j k l (tp (X.φ i) (X.φ j)) H)
    + (ip F (tm i j k l (tp (X.y i j) (X.φ j)) H) + ip F (tm i j k l (tp (X.y i k) (X.φ j)) H) + ip F (tm i j k l (tp (X.y i l) (X.φ j)) H)) := by
  simp only [R_apply, r_apply, X.ys_eq h, hh_tm h, ip_tm h, h1_tp, ip_tp1]

lemma asy_ct (h : Dist i j k l) {F} (a : Anti F) (H) {b : BF V2} (s : ∀ F G, b (sw F) (sw G) = b F G) (G) : b (ct i j k l H F) (asy i j G) = b (ct i j k l H F) G := by
  rw [asy_apply]; split_ifs with e; swap; /-> e : ¬same ↑i ↑j  ⊢ (b (((ct i j k l) H) F)) G = (b (((ct i j k l) H) F)) G -/ rfl
  --> e : same ↑i ↑j  ⊢ (b (((ct i j k l) H) F)) ((1 / 2) • (G - sw G)) = (b (((ct i j k l) H) F)) G
  have n := h.1
  --> n : i ≠ j
  have : sw (ct i j k l H F) = -ct i j k l H F := by
    rw [← map_neg, ← a i j n (by omega) (by omega)]
    --> ⊢ sw (((ct i j k l) H) F) = ((ct i j k l) H) ((sx i j) F)
    ext y; simp only [sw_apply, ct_eq h, Split.con_apply, sx_apply]; congr 1; ext x; congr 2; funext m
    --> y x : X2;  m : Fin 4
    --> ⊢ (sp2 ⋯).e.symm (x, y.2, y.1) m = ((sp2 ⋯).e.symm (x, y) ∘ ⇑(Equiv.swap i j)) m
    rcases h.all m with rfl | rfl | rfl | rfl <;> simp [sp2_symm, h.ne, Equiv.swap_apply_def]
  rw [map_smul, map_sub, ← s _ (sw G), this]; simp; /-> ⊢ 2⁻¹ * ((b (((ct i j k l) H) F)) G + (b (((ct i j k l) H) F)) G) = (b (((ct i j k l) H) F)) G -/ ring

theorem master (s : ∀ i j, i ≠ j → sw (U i j) = U j i) {F} (a : Anti F) : HH X.E F (X.Ψ U) = X.Res U F := by
  have tt : ∀ {i j k l}, Dist i j k l → ∀ p q H, tm j i k l (tp q p) H = tm i j k l (tp p q) H := fun h p q H => by rw [tm_ij h, sw_tp]
  have tk : ∀ {i j k l}, Dist i j k l → ∀ p q G, tm i j l k G (tp q p) = tm i j k l G (tp p q) := fun h p q H => by rw [tm_kl h, sw_tp]
  let A : Fin 4 → Fin 4 → ℝ := fun i j => ip F (p4 (Function.update X.f i (X.y i j)))
  have eA : ∀ {i j k l}, Dist i j k l → ∀ m : Fin 4, ip F (tm i j k l (tp (X.y i m) (X.φ j)) (tp (X.φ k) (X.φ l))) = A i m := fun h m => by
    --> i✝ j✝ k✝ l✝ : Fin 4;  h : Dist i✝ j✝ k✝ l✝;  m : Fin 4
    --> ⊢ (ip F) (((tm i✝ j✝ k✝ l✝) ((tp (X.y ↑i✝ ↑m)) (X.φ ↑j✝))) ((tp (X.φ ↑k✝)) (X.φ ↑l✝))) = A i✝ m
    simp only [A]; rw [p4_eq h]; /-> ⊢ … = (ip F) (((tm i✝ j✝ k✝ l✝) ((tp (Function.update X.f i✝ (X.y ↑i✝ ↑m) i✝)) (Function.update X.f i✝ (X.y ↑i✝ ↑m) j✝))) ((tp (Function.update X.f i✝ (X.y ↑i✝ ↑m) k✝)) (Function.update X.f i✝ (X.y ↑i✝ ↑m) l✝))) -/ simp [h.ne, f]
  have e0 : ∀ {i j k l}, Dist i j k l → tm i j k l (tp (X.φ i) (X.φ j)) (tp (X.φ k) (X.φ l)) = p4 X.f := fun h => (p4_eq h X.f).symm
  have e1 : ∀ i j k l, Dist i j k l → X.R i j (ct i j k l (tp (X.φ k) (X.φ l)) F) = hh i F (p4 X.f) - X.ε i * ip F (p4 X.f) + (A i j + A i k + A i l) := fun i j k l h => by
    --> i j k l : Fin 4;  h : Dist i j k l
    --> ⊢ (X.R ↑i ↑j) (((ct i j k l) ((tp (X.φ ↑k)) (X.φ ↑l))) F) = ((hh i) F) (p4 X.f) - X.ε ↑i * (ip F) (p4 X.f) + (A i j + A i k + A i l)
    simp only [X.R_ct h, eA h, e0 h]
  have nul : ∀ {i j k l}, Dist i j k l → ip (ct i j k l (tp (X.φ k) (X.φ l)) F) (X.Z i j k) = 0 := fun {i j k l} h => by
    --> i j k l : Fin 4;  h : Dist i j k l
    --> ⊢ (ip (((ct i j k l) ((tp (X.φ ↑k)) (X.φ ↑l))) F)) (X.Z ↑i ↑j ↑k) = 0
    unfold Z; split_ifs with e; swap; /-> e : ¬same ↑i ↑k  ⊢ (ip (((ct i j k l) ((tp (X.φ ↑k)) (X.φ ↑l))) F)) 0 = 0 -/ simp
    --> e : same ↑i ↑k
    --> ⊢ (ip (((ct i j k l) ((tp (X.φ ↑k)) (X.φ ↑l))) F)) ((asy ↑i ↑j) ((tp (X.φ ↑k)) (X.z ↑i ↑j ↑k))) = 0
    have n := h.2.1
    --> n : i ≠ k
    rw [asy_ct h a _ ip_sw, ← ip_tm h, ← CharZero.eq_neg_self_iff, ← LinearMap.neg_apply, ← map_neg, ← a i k n (by omega) (by omega), ← ip_sx i k]
    --> ⊢ (ip ((sx i k) F)) ((sx i k) (((tm i j k l) ((tp (X.φ ↑k)) (X.z ↑i ↑j ↑k))) ((tp (X.φ ↑k)) (X.φ ↑l)))) = (ip ((sx i k) F)) (((tm i j k l) ((tp (X.φ ↑k)) (X.z ↑i ↑j ↑k))) ((tp (X.φ ↑k)) (X.φ ↑l)))
    refine congrArg _ (FS.ext fun x => ?_); simp [tm_apply h, Equiv.swap_apply_def, h.ne]; /-> x : X4  ⊢ (X.φ ↑k) (x k) * (X.z ↑i ↑j ↑k) (x j) * ((X.φ ↑k) (x i) * (X.φ ↑l) (x l)) = (X.φ ↑k) (x i) * (X.z ↑i ↑j ↑k) (x j) * ((X.φ ↑k) (x k) * (X.φ ↑l) (x l)) -/ ring
  have e2 : ∀ i j k l, Dist i j k l → HH X.E F (Dd X.f U i j k l) + WW i j F (p4 X.f) - A i j - A j i =
      X.ρ i j k l (U i j) (ct i j k l (tp (X.φ k) (X.φ l)) F) + X.σ k l (ct k l i j (U i j) F) + X.T U i j k l F + X.T U j i k l F + X.T U i j l k F + X.T U j i l k F
      + (X.R k l (ct k l i j (U i j) F) + X.R l k (ct l k i j (U i j) F) + X.R k l (ct k l j i (U j i) F) + X.R l k (ct l k j i (U j i) F)) / 2 := fun i j k l h => by
    --> i j k l : Fin 4;  h : Dist i j k l  ⊢ (long)
    have hE := h.sum fun m => X.ε m
    --> hE : ∑ m, X.ε ↑m = X.ε ↑i + X.ε ↑j + X.ε ↑k + X.ε ↑l  ⊢ (long)
    rw [Fin.sum_univ_four] at hE
    --> hE : X.ε ↑0 + X.ε ↑1 + X.ε ↑2 + X.ε ↑3 = X.ε ↑i + X.ε ↑j + X.ε ↑k + X.ε ↑l  ⊢ (long)
    have n2 := nul h.kl; rw [← sw_tp, ct_kl h] at n2
    --> n2 : (ip (((ct i j k l) ((tp (X.φ ↑k)) (X.φ ↑l))) F)) (X.Z ↑i ↑j ↑l) = 0  ⊢ (long)
    have jj : ∀ ρ σ G H, JJ (ρ + σ) G H = B (s1.wt (Jw ρ)) G H + B (s1.wt (Jw σ)) G H := fun ρ σ G H => by rw [← JJ, ← JJ]; /-> ρ σ : V1;  G H : V2  ⊢ ((JJ (ρ + σ)) G) H = ((JJ ρ) G) H + ((JJ σ) G) H -/ simp only [JJ_eq, map_add]
    have dd : ∀ H, tm j i k l (U j i) H = tm i j k l (U i j) H := fun H => by rw [tm_ij h, s _ _ h.1]
    have hρ : X.ρ i j k l (U i j) (ct i j k l (tp (X.φ k) (X.φ l)) F) = _ := X.ρ_apply ..
    --> hρ : (X.ρ (↑i) (↑j) (↑k) (↑l) (U i j)) (((ct i j k l) ((tp (X.φ ↑k)) (X.φ ↑l))) F) = ((KK (X.n ↑k + X.n ↑l) (X.e ↑i ↑j ↑k ↑l)) (((ct i j k l) ((tp (X.φ ↑k)) (X.φ ↑l))) F)) (U i j) + ((B w12) (((ct i j k l) ((tp (X.φ ↑k)) (X.φ ↑l))) F)) (X.Φ ↑i ↑j) - (ip (((ct i j k l) ((tp (X.φ ↑k)) (X.φ ↑l))) F)) (X.Y0 ↑i ↑j + X.Z ↑i ↑j ↑k + X.Z ↑i ↑j ↑l)
    --> ⊢ (long)
    simp only [map_add, nul h, n2, Φ, Y0, asy_ct h a _ ip_sw, asy_ct h a _ w12_sw, KK_apply, jj, ← ct_ij h, s _ _ h.1] at hρ
    simp only [← hh_tm h, ← hh_tm h.ij, ← w1_tm h, ← w1_tm h.ij, ← WW_tm h, ← ip_tm h, dd, e0 h, eA h] at hρ
    rw [← tt h, eA h.ij] at hρ
    have hσ : X.σ k l (ct k l i j (U i j) F) = _ := X.σ_apply ..
    --> hσ : (X.σ ↑k ↑l) (((ct k l i j) (U i j)) F) = ((B w12) (((ct k l i j) (U i j)) F)) (X.Φ ↑k ↑l) - (ip (((ct k l i j) (U i j)) F)) (X.Y0 ↑k ↑l) - X.d ↑k ↑l * (ip (((ct k l i j) (U i j)) F)) (X.Φ ↑k ↑l)
    --> ⊢ (long)
    simp only [Φ, Y0, asy_ct h.fl a _ ip_sw, asy_ct h.fl a _ w12_sw] at hσ
    --> hσ : … = … ((tp (X.φ ↑k)) (X.φ ↑l)) - (ip (((ct k l i j) (U i j)) F)) ((tp (X.y ↑k ↑l)) (X.φ ↑l) + (tp (X.φ ↑k)) (X.y ↑l ↑k)) - X.d ↑k ↑l * (ip (((ct k l i j) (U i j)) F)) ((tp (X.φ ↑k)) (X.φ ↑l))
    --> ⊢ (long)
    rw [map_add] at hσ; simp only [← WW_tm h.fl, ← ip_tm h.fl, ← tm_fl h] at hσ
    --> hσ : … = ((WW k l) F) (((tm i j k l) (U i j)) ((tp (X.φ ↑k)) (X.φ ↑l))) - ((ip F) (((tm i j k l) (U i j)) ((tp (X.y ↑k ↑l)) (X.φ ↑l))) + (ip F) (((tm i j k l) (U i j)) ((tp (X.φ ↑k)) (X.y ↑l ↑k)))) - X.d ↑k ↑l * (ip F) (((tm i j k l) (U i j)) ((tp (X.φ ↑k)) (X.φ ↑l)))
    --> ⊢ (long)
    rw [hρ, hσ, HH_dist h, show X.E = _ from hE]
    simp only [T_apply, Dd_kl h, Dd_kl h.ij, Dd_ij h s, tk h, tk h.ij, dd]
    rw [← s _ _ h.1, ct_kl h.fl, ct_kl h.kl.fl, X.R_ct h.fl, X.R_ct h.kl.fl]
    simp only [← tm_fl h, ← tm_fl h.kl, tk h, Dd, f, Tr.e]; ring
  rw [Res_apply, SF_pairs]; simp (disch := decide) only [term, e1, if_pos, if_neg]
  simp only [Ψ, Ds, map_add, HH_apply _ _ (p4 _)]
  have hE : X.E * ip F (p4 X.f) = (X.ε (0 : Fin 4) + X.ε (1 : Fin 4) + X.ε (2 : Fin 4) + X.ε (3 : Fin 4)) * ip F (p4 X.f) := rfl
  linear_combination e2 0 1 2 3 (by decide) + e2 0 2 1 3 (by decide) + e2 0 3 1 2 (by decide) + e2 1 2 0 3 (by decide) + e2 1 3 0 2 (by decide) + e2 2 3 0 1 (by decide) - hE

def Td (i k : ℕ) (U G : V2) (p : V1) : ℝ :=
  JJ (mulv p (X.φ k)) G U - ip p (X.φ k) * (JJ (X.n k) G U - X.oy k k i * ip G U) - ip p (X.y k i) * ip G U
lemma T_dir (h : Dist i j k l) (G p q) : X.T U i j k l (tm i j k l G (tp p q)) = ip q (X.φ l) * X.Td i k (U i j) G p := by
  simp only [T_apply, Dd, f, WW_dir h, ip_tt h, w1_tm h, ct_tm h, ip_tp, Td, JJ, map_smul, LinearMap.smul_apply, smul_eq_mul, ip_symm (X.φ _)]; ring
lemma Td_o (i : ℕ) {k m : Fin 4} (s : same m k) (U G) : X.Td i k U G (X.φ m) = if (m : ℕ) = k then 0 else JJ (mulv (X.φ m) (X.φ k)) G U - X.oy m k i * ip G U := by
  rw [Td, X.on m m.2 k k.2 s]; /-> ⊢ … - (if ↑m = ↑k then 1 else 0) * (((JJ (X.n ↑k)) G) U - X.oy (↑k) (↑k) i * (ip G) U) - (ip (X.φ ↑m)) (X.y (↑k) i) * (ip G) U = if ↑m = ↑k then 0 else ((JJ ((mulv (X.φ ↑m)) (X.φ ↑k))) G) U - X.oy (↑m) (↑k) i * (ip G) U -/ split_ifs with e <;> simp [e, n, oy]
lemma T_j (h : Dist i j k l) {p} (z : cn p (sw (U i j)) = 0) (F) : X.T U i j k l (PP j p F) = 0 := by
  simp [T_apply, ind_WW h.1 h.2.2.2.1.symm p, ind_w1 h.1 _ p, ind_ip j p, Dd, RR_j h, z]
lemma T_l (h : Dist i j k l) (F) : X.T U i j k l (PP l (X.φ l) F) = X.T U i j k l F := by
  simp [T_apply, ind_WW h.2.2.1 h.2.2.2.2.2 _, ind_w1 h.2.2.1 _ _, ind_ip l _, Dd, RR_l h, f, X.n1]
lemma T_k (h : Dist i j k l) {F} (z : PP k (X.φ k) F = 0) :
    X.T U i j k l F = WW i k F (Dd X.f U i j k l) - ip F (tm i j k l (U i j) (tp (X.y k i) (X.φ l))) := by
  have : ∀ {b}, Ind k b → b F (Dd X.f U i j k l) = 0 := fun a => by simpa [z, Dd, RR_k h, f, X.n1] using (a (X.φ k) F (Dd X.f U i j k l)).symm
  simp [T_apply, this (ind_ip k), this (ind_w1 h.2.1 _)]
lemma T_exc (h : Dist i j k l) {G p} (n : ip p p = 1) (z : cn p (U i j) = 0) (q) (y : PP k (X.φ k) (tm k j i l G (tp p q)) = 0) :
    X.T U i j k l (tm k j i l G (tp p q)) = ip q (X.φ l) * D2 (mul1 p (U i j)) (mul1 (X.φ k) G) := by
  have := ind_ip i p (tm k j i l G (tp p q)) (tm i j k l (U i j) (tp (X.y k i) (X.φ l)))
  --> this : (ip ((PP i p) (((tm k j i l) G) ((tp p) q)))) (((tm i j k l) (U i j)) ((tp (X.y ↑k ↑i)) (X.φ ↑l))) = (ip (((tm k j i l) G) ((tp p) q))) ((PP i p) (((tm i j k l) (U i j)) ((tp (X.y ↑k ↑i)) (X.φ ↑l))))
  simp [RR_i h, RR_k h.ij.jk.ij, z, n] at this
  --> this : (ip (((tm k j i l) G) ((tp p) q))) (((tm i j k l) (U i j)) ((tp (X.y ↑k ↑i)) (X.φ ↑l))) = 0
  rw [X.T_k h y, this, Dd, WW_exc h]; /-> ⊢ (D2 ((mul1 p) (U i j))) ((mul1 (X.f k)) G) * (ip q) (X.f l) - 0 = … -/ simp [f, mul_comm]

lemma term_p4 (h : Dist i j k l) (g : Fin 4 → V1) (z : ip (U k l) (tp (g k) (g l)) = 0) : X.term U (p4 g) i j k l =
    ip (g k) (X.φ k) * ip (g l) (X.φ l) * (1 / 6 * X.R i j (tp (g i) (g j)) + if (i : ℕ) < j ∧ (k : ℕ) < l then X.ρ i j k l (U i j) (tp (g i) (g j)) else 0)
    + ip (g l) (X.φ l) * X.Td i k (U i j) (tp (g i) (g j)) (g k) := by
  simp only [term, p4_eq h, ct_tm h, X.T_dir h, z, ip_tp, map_smul, smul_eq_mul, ip_symm (X.φ _)]; split_ifs <;> ring

lemma term_Ds (h : Dist i j k l) {g : Fin 4 → V1} {U'} (n : ∀ i, ip (g i) (g i) = 1) (a : Perp g U) (b : Perp X.f U') : X.term U (Ds g U') i j k l =
    ip (g k) (X.φ k) * ip (g l) (X.φ l) * (if (i : ℕ) < j ∧ (k : ℕ) < l then X.ρ i j k l (U i j) (U' i j) else 0)
    + ip (U k l) (U' k l) * (1 / 2 * X.R i j (tp (g i) (g j)) + if (i : ℕ) < j ∧ (k : ℕ) < l then X.σ i j (tp (g i) (g j)) else 0)
    + ip (g l) (X.φ l) * (X.Td i k (U i j) (U' i j) (g k) + D2 (mul1 (g i) (U i j)) (mul1 (X.φ k) (U' k j))) := by
  have z1 : ∀ {i j k l}, Dist i j k l → PP i (X.φ i) (Dd g U' i j k l) = 0 := fun {i j k l} h => by
    --> h✝ : Dist i✝ j✝ k✝ l✝  ⊢ (PP i (X.φ ↑i)) (Dd g U' i j k l) = 0
    rw [Dd, RR_i h, show cn (X.φ i) _ = 0 from b.2 i j i h.1 rfl]; /-> ⊢ ((tm i j k l) ((tp (X.φ ↑i)) 0)) ((tp (g k)) (g l)) = 0 -/ simp
  have z2 : ∀ {i j k l}, Dist i j k l → PP k (g k) (Dd g U' i j k l) = Dd g U' i j k l := fun h => by simp [Dd, RR_k h, n]
  have z3 : ∀ {i j k l}, Dist i j k l → PP l (g l) (Dd g U' i j k l) = Dd g U' i j k l := fun h => by simp [Dd, RR_l h, n]
  have c1 : ∀ {i j k l F}, Dist i j k l → PP k (X.φ k) F = 0 → ct i j k l (tp (X.φ k) (X.φ l)) F = 0 := fun {i j k l F} h z => by
    --> h✝ : Dist i✝ j✝ k✝ l✝;  F : V4;  z : (PP k (X.φ ↑k)) F = 0
    --> ⊢ ((ct i j k l) ((tp (X.φ ↑k)) (X.φ ↑l))) F = 0
    simpa [z, X.n1] using (ct_PP h (X.φ k) (tp (X.φ k) (X.φ l)) F).symm
  have c2 : ∀ {F}, PP l (X.φ l) F = 0 → ct i j k l (tp (X.φ k) (X.φ l)) F = 0 := fun z => by rw [← ct_kl h, sw_tp, c1 h.kl z]
  have c3 : ∀ {i j k l F}, Dist i j k l → PP k (g k) F = F → ct i j k l (U k l) F = 0 := fun {i j k l F} h z => by
    --> h✝ : Dist i✝ j✝ k✝ l✝
    --> c2 : ∀ {F : V4}, (PP l✝ (X.φ ↑l✝)) F = 0 → ((ct i✝ j✝ k✝ l✝) ((tp (X.φ ↑k✝)) (X.φ ↑l✝))) F = 0
    --> F : V4;  z : (PP k (g k)) F = F  ⊢ ((ct i j k l) (U k l)) F = 0
    rw [← z, ct_PP h, a.2 k l k h.fl.1 rfl]; /-> ⊢ ((ct i j k l) ((tp (g k)) 0)) F = 0 -/ simp
  have c4 : ∀ {F}, PP l (g l) F = F → ct i j k l (U k l) F = 0 := fun z => by rw [← ct_kl h, a.1 _ _ h.fl.1, c3 h.kl z]
  have d1 : Dist k j i l := h.ij.jk.ij
  have d2 : Dist k i j l := h.jk.ij
  have d3 : Dist l i j k := h.kl.jk.ij
  have d4 : Dist l j i k := d3.jk
  have t1 : ∀ {F}, PP l (X.φ l) F = 0 → X.T U i j k l F = 0 := fun z => by rw [← X.T_l h, z, map_zero]
  have t2 : X.T U i j k l (Dd g U' k i j l) = 0 := by rw [← z2 d2, X.T_j h (by rw [a.1 _ _ h.1, a.2 _ _ _ h.ij.1 rfl])]
  have t3 : X.T U i j k l (Dd g U' k l i j) = 0 := by rw [← Dd_ij h.fl b.1, t1 (z1 h.fl.ij)]
  have t4 : X.T U i j k l (Dd g U' k j i l) = _ := X.T_exc h (n i) (a.2 i j i h.1 rfl) _ (z1 d1)
  --> t4 : (X.T U i j k l) (Dd g U' k j i l) = (ip (g l)) (X.φ ↑l) * (D2 ((mul1 (g i)) (U i j))) ((mul1 (X.φ ↑k)) (U' k j))
  simp only [term, Ds_eq h b.1, map_add, c1 h (z1 h.fl), c1 h (z1 d1), c1 h (z1 d2), c2 (z1 d3), c2 (z1 d4), c4 (z3 d1), c4 (z3 d2), c3 h (z3 d3), c3 h (z3 d4),
    t1 (z1 d3), t1 (z1 d4), t2, t3, t4, map_zero, add_zero]
  simp only [Dd, tm_fl h.fl, ct_tm h, X.T_dir h, ip_tp, ip_cn (U k l), a.2 k l k h.fl.1 rfl, map_smul, smul_eq_mul, ip_symm (X.φ _), map_zero, LinearMap.zero_apply,
    X.R_apply _ _ (U' i j), b.1 _ _ h.1, show cn (X.φ j) _ = 0 from b.2 j i j h.ij.1 rfl]
  split_ifs <;> ring

lemma on_ps (s) (i : Fin 4) : ip (X.φ (pr (s : Fin 6) i)) (X.φ i) = if pr s i = i then 1 else 0 := X.on _ (ps s i).2 _ i.2 (ps_same s i)
lemma Td_perp (i k : ℕ) {U : V2} {q} (z : cn q (sw U) = 0) (g p) : X.Td i k U (tp g q) p = 0 := by
  simp [Td, JJ_eq, den_tp, z, ip_symm _ U, ip_tp1]
lemma nasy (i j : ℕ) (ℓ : V2 →ₗ[ℝ] ℝ) (G) : ℓ G - (if same i j then ℓ (sw G) else 0) = nij i j * ℓ (asy i j G) := by
  rw [asy_apply, nij]; /-> ⊢ … = (if same i j then 2 else 1) * ℓ (if same i j then (1 / 2) • (G - sw G) else G) -/ split_ifs <;> simp

def en (U : Fin 4 → Fin 4 → V2) (i j k l : Fin 4) (s : Fin 6) : ℝ :=
  ip (U k l) (U (ps s k) (ps s l)) * (1 / 2 * X.R i j (tp (X.φ (pr s i)) (X.φ (pr s j))) + if (i : ℕ) < j ∧ (k : ℕ) < l then X.σ i j (tp (X.φ (pr s i)) (X.φ (pr s j))) else 0)
  + if pr s l = l then (if pr s k = k then 0 else JJ (mulv (X.φ (pr s k)) (X.φ k)) (U (ps s i) (ps s j)) (U i j) - X.oy (pr s k) k i * ip (U (ps s i) (ps s j)) (U i j))
    + D2 (mul1 (X.φ (pr s i)) (U i j)) (mul1 (X.φ k) (U (ps s k) (ps s j))) else 0

theorem energy (a : Perp X.f U) (b : ∀ i j : Fin 4, i ≠ j → asy i j (U i j) = U i j) : X.Res U (YY (X.Ψ U)) = SF fun i j k l =>
    (if (i : ℕ) < j ∧ (k : ℕ) < l then nij i j * X.ρ i j k l (U i j) (X.Φ i j + U i j) else 0) + ∑ s : Fin 6, sg s * X.en U i j k l s := by
  simp only [Ψ, map_add YY, YY_p4, YY_Ds _ a.1, map_add (X.Res U), map_sum, map_smul, smul_eq_mul]
  --> ⊢ ∑ x, sg ↑x * (X.Res U) (p4 fun i => X.f (ps x i)) + ∑ x, sg ↑x * (X.Res U) (Ds (fun i => X.f (ps x i)) fun i j => U (ps x i) (ps x j)) = …
  simp only [Res_apply, SF_mul, SF_sum, SF_add]
  --> ⊢ (SF fun i j k l => ∑ s, sg ↑s * X.term U (p4 fun i => X.f (ps s i)) i j k l + ∑ s, sg ↑s * X.term U (Ds (fun i => X.f (ps s i)) fun i j => U (ps s i) (ps s j)) i j k l) = …
  refine SF_congr fun i j k l h => ?_
  --> i j k l : Fin 4;  h : Dist i j k l
  --> ⊢ ∑ s, sg ↑s * X.term U (p4 fun i => X.f (ps s i)) i j k l + ∑ s, sg ↑s * X.term U (Ds (fun i => X.f (ps s i)) fun i j => U (ps s i) (ps s j)) i j k l = (if ↑i < ↑j ∧ ↑k < ↑l then nij ↑i ↑j * (X.ρ (↑i) (↑j) (↑k) (↑l) (U i j)) (X.Φ ↑i ↑j + U i j) else 0) + ∑ s, sg ↑s * X.en U i j k l s
  have e := ps_fix h fun a b => X.ρ i j k l (U i j) (tp (X.φ a) (X.φ b) + U a b)
  --> e : (∑ s, sg ↑s * if pr ↑s ↑k = ↑k ∧ pr ↑s ↑l = ↑l then (X.ρ (↑i) (↑j) (↑k) (↑l) (U i j)) ((tp (X.φ ↑(ps s i))) (X.φ ↑(ps s j)) + U (ps s i) (ps s j)) else 0) = (X.ρ (↑i) (↑j) (↑k) (↑l) (U i j)) ((tp (X.φ ↑i)) (X.φ ↑j) + U i j) - if same ↑i ↑j then (X.ρ (↑i) (↑j) (↑k) (↑l) (U i j)) ((tp (X.φ ↑j)) (X.φ ↑i) + U j i) else 0
  rw [← a.1 _ _ h.1, ← sw_tp (X.φ i), ← map_add, nasy, map_add (asy _ _), b _ _ h.1, ← Φ] at e
  --> e : … = nij ↑i ↑j * (X.ρ (↑i) (↑j) (↑k) (↑l) (U i j)) (X.Φ ↑i ↑j + U i j)
  have ite_sum : ∀ (p : Prop) [Decidable p] (g : Fin 6 → ℝ), (if p then ∑ s, g s else 0) = ∑ s, if p then g s else 0 := by simp
  rw [← e, ite_sum, ← Finset.sum_add_distrib, ← Finset.sum_add_distrib]
  --> ⊢ ∑ x, (sg ↑x * X.term U (p4 fun i => X.f (ps x i)) i j k l + sg ↑x * X.term U (Ds (fun i => X.f (ps x i)) fun i j => U (ps x i) (ps x j)) i j k l) = ∑ x, ((if ↑i < ↑j ∧ ↑k < ↑l then sg ↑x * if pr ↑x ↑k = ↑k ∧ pr ↑x ↑l = ↑l then (X.ρ (↑i) (↑j) (↑k) (↑l) (U i j)) ((tp (X.φ ↑(ps x i))) (X.φ ↑(ps x j)) + U (ps x i) (ps x j)) else 0 else 0) + sg ↑x * X.en U i j k l x)
  refine Finset.sum_congr rfl fun s _ => ?_
  --> s : Fin 6;  x✝ : s ∈ Finset.univ
  --> ⊢ sg ↑s * X.term U (p4 fun i => X.f (ps s i)) i j k l + sg ↑s * X.term U (Ds (fun i => X.f (ps s i)) fun i j => U (ps s i) (ps s j)) i j k l = (if ↑i < ↑j ∧ ↑k < ↑l then sg ↑s * if pr ↑s ↑k = ↑k ∧ pr ↑s ↑l = ↑l then (X.ρ (↑i) (↑j) (↑k) (↑l) (U i j)) ((tp (X.φ ↑(ps s i))) (X.φ ↑(ps s j)) + U (ps s i) (ps s j)) else 0 else 0) + sg ↑s * X.en U i j k l s
  have p1 : Perp (fun i => X.f (ps s i)) U := ⟨a.1, fun i j m n e => a.2 i j _ n (e.trans (ps_same s m).symm)⟩
  rw [X.term_p4 h _ (by rw [ip_cn, p1.2 k l k h.fl.1 rfl]; simp), X.term_Ds h (g := fun i => X.f (ps s i)) (fun i => X.n1 _) p1
    ⟨fun i j n => a.1 _ _ (ps_ne s n), fun i j m n e => a.2 _ _ m (ps_ne s n) ((ps_same s i).trans e)⟩,
    X.Td_perp _ _ (by rw [a.1 _ _ h.1]; /-> ⊢ (cn (X.f (ps s j))) (U j i) = 0 -/ exact p1.2 j i j h.ij.1 rfl)]
  have r0 : pr s k = k → pr s l = l → X.R i j (tp (X.φ (pr s i)) (X.φ (pr s j))) = 0 := fun x y => by
    --> x : pr ↑s ↑k = ↑k;  y : pr ↑s ↑l = ↑l  ⊢ (X.R ↑i ↑j) ((tp (X.φ (pr ↑s ↑i))) (X.φ (pr ↑s ↑j))) = 0
    rw [R_apply, sw_tp, cn_tp, ip_symm, on_ps]; split_ifs with z; swap; /-> z : ¬pr ↑s ↑j = ↑j  ⊢ (X.r ↑i) (0 • X.φ (pr ↑s ↑i)) = 0 -/ simp
    --> z : pr ↑s ↑j = ↑j  ⊢ (X.r ↑i) (1 • X.φ (pr ↑s ↑i)) = 0
    rw [show pr s i = i by clear * - h x y z; revert i j k l s; decide, one_smul]; /-> ⊢ (X.r ↑i) (X.φ ↑i) = 0 -/ exact (X.r_self i).resolve_right (by omega)
  simp only [f, X.Td_o i (ps_same s k)]; simp only [ps_val, on_ps, en, map_add]
  by_cases x : pr s k = k <;> by_cases y : pr s l = l <;> by_cases z : (i : ℕ) < j ∧ (k : ℕ) < l <;> simp only [x, y, z, r0, if_true, if_false, and_self, and_false, false_and] <;> ring

def nf (g : V1) (i : ℕ) : V1 := if i = 2 then g else X.φ i
def Det (g : V1) : V4 := YY (p4 fun i => X.nf g i)
theorem low (a : Perp X.f U) {g : V1} (o : ∀ m < 3, ip g (X.φ m) = 0) : X.Res U (X.Det g) = SF fun i j k l =>
    (if (i : ℕ) = 2 then X.r 2 g / 6 else 0) + (if ((i : ℕ) < j ∧ (k : ℕ) < l) ∧ (k : ℕ) ≠ 2 ∧ (l : ℕ) ≠ 2 then nij i j * X.ρ i j k l (U i j) (asy i j (tp (X.nf g i) (X.nf g j))) else 0)
    + ∑ s : Fin 6, sg s * if pr s j = 2 ∧ pr s l = l ∧ pr s k ≠ k then JJ (mulv (X.φ (pr s k)) (X.φ k)) (tp (X.φ (pr s i)) g) (U i j) else 0 := by
  simp only [Det, YY_p4, map_sum, map_smul, smul_eq_mul]; simp only [Res_apply, SF_mul, SF_sum]
  --> ⊢ (SF fun i j k l => ∑ s, sg ↑s * X.term U (p4 fun i => X.nf g ↑(ps s i)) i j k l) = …
  refine SF_congr fun i j k l h => ?_
  --> i j k l : Fin 4;  h : Dist i j k l
  --> ⊢ ∑ s, sg ↑s * X.term U (p4 fun i => X.nf g ↑(ps s i)) i j k l = ((if ↑i = 2 then (X.r 2) g / 6 else 0) + if (↑i < ↑j ∧ ↑k < ↑l) ∧ ↑k ≠ 2 ∧ ↑l ≠ 2 then nij ↑i ↑j * (X.ρ (↑i) (↑j) (↑k) (↑l) (U i j)) ((asy ↑i ↑j) ((tp (X.nf g ↑i)) (X.nf g ↑j))) else 0) + ∑ s, sg ↑s * if pr ↑s ↑j = 2 ∧ pr ↑s ↑l = ↑l ∧ pr ↑s ↑k ≠ ↑k then ((JJ ((mulv (X.φ (pr ↑s ↑k))) (X.φ ↑k))) ((tp (X.φ (pr ↑s ↑i))) g)) (U i j) else 0
  have on : ∀ (s : Fin 6) (i : Fin 4), ip (X.nf g (pr s i)) (X.φ i) = if pr s i = i ∧ (i : ℕ) ≠ 2 then 1 else 0 := fun s i => by
    --> h : Dist i✝ j k l;  s : Fin 6
    --> ⊢ (ip (X.nf g (pr ↑s ↑i))) (X.φ ↑i) = if pr ↑s ↑i = ↑i ∧ ↑i ≠ 2 then 1 else 0
    have : same (pr s i) i := ps_same s i
    unfold nf; by_cases e : pr s i = 2
    --> e : pr ↑s ↑i = 2
    --> ⊢ (ip (if pr ↑s ↑i = 2 then g else X.φ (pr ↑s ↑i))) (X.φ ↑i) = if pr ↑s ↑i = ↑i ∧ ↑i ≠ 2 then 1 else 0
    · rw [if_pos e, o i (by omega), if_neg (by omega)]
    --> e : ¬pr ↑s ↑i = 2
    --> ⊢ (ip (if pr ↑s ↑i = 2 then g else X.φ (pr ↑s ↑i))) (X.φ ↑i) = if pr ↑s ↑i = ↑i ∧ ↑i ≠ 2 then 1 else 0
    · rw [if_neg e, on_ps]; /-> ⊢ (if pr ↑s ↑i = ↑i then 1 else 0) = if pr ↑s ↑i = ↑i ∧ ↑i ≠ 2 then 1 else 0 -/ exact if_congr (by omega) rfl rfl
  let ℓ : V2 →ₗ[ℝ] ℝ := if (k : ℕ) ≠ 2 ∧ (l : ℕ) ≠ 2 then (1 / 6 : ℝ) • X.R i j + if (i : ℕ) < j ∧ (k : ℕ) < l then X.ρ i j k l (U i j) else 0 else 0
  have e := ps_fix h fun a b => ℓ (tp (X.nf g a) (X.nf g b))
  --> e : (∑ s, sg ↑s * if pr ↑s ↑k = ↑k ∧ pr ↑s ↑l = ↑l then ℓ ((tp (X.nf g ↑(ps s i))) (X.nf g ↑(ps s j))) else 0) = ℓ ((tp (X.nf g ↑i)) (X.nf g ↑j)) - if same ↑i ↑j then ℓ ((tp (X.nf g ↑j)) (X.nf g ↑i)) else 0
  refine Eq.trans ?_ (congrArg (· + _) (e.trans ?_))
  --> ⊢ … = (∑ s, sg ↑s * if pr ↑s ↑k = ↑k ∧ pr ↑s ↑l = ↑l then ℓ ((tp (X.nf g ↑(ps s i))) (X.nf g ↑(ps s j))) else 0) + …
  · rw [← Finset.sum_add_distrib]; refine Finset.sum_congr rfl fun s _ => ?_
    --> s : Fin 6;  x✝ : s ∈ Finset.univ  ⊢ … = (sg ↑s * …) + …
    have ne : ∀ {a b : Fin 4}, a ≠ b → pr s a ≠ pr s b := fun n e => ps_ne s n (Fin.ext e)
    have z : ∀ {a' b : Fin 4}, a' ≠ b → pr s a' ≠ 2 → cn (X.nf g (pr s a')) (U a' b) = 0 := fun {a' b} n e => by
      --> a' b : Fin 4;  n : a' ≠ b;  e : pr ↑s ↑a' ≠ 2  ⊢ (cn (X.nf g (pr ↑s ↑a'))) (U a' b) = 0
      rw [nf, if_neg e]; /-> ⊢ (cn (X.φ (pr ↑s ↑a'))) (U a' b) = 0 -/ exact a.2 _ _ (ps s a') n (ps_same _ _).symm
    rw [X.term_p4 h, ← mul_add]
    · simp only [ps_val, on]; refine congrArg _ (congrArg₂ (· + ·) ?_ ?_)
      --> ⊢ ((if pr ↑s ↑k = ↑k ∧ ↑k ≠ 2 then 1 else 0) * if pr ↑s ↑l = ↑l ∧ ↑l ≠ 2 then 1 else 0) * (1 / 6 * (X.R ↑i ↑j) ((tp (X.nf g (pr ↑s ↑i))) (X.nf g (pr ↑s ↑j))) + if ↑i < ↑j ∧ ↑k < ↑l then (X.ρ (↑i) (↑j) (↑k) (↑l) (U i j)) ((tp (X.nf g (pr ↑s ↑i))) (X.nf g (pr ↑s ↑j))) else 0) = if pr ↑s ↑k = ↑k ∧ pr ↑s ↑l = ↑l then ℓ ((tp (X.nf g (pr ↑s ↑i))) (X.nf g (pr ↑s ↑j))) else 0
      · simp only [ℓ]; /-> ⊢ … = if pr ↑s ↑k = ↑k ∧ pr ↑s ↑l = ↑l then (if ↑k ≠ 2 ∧ ↑l ≠ 2 then (1 / 6) • X.R ↑i ↑j + if ↑i < ↑j ∧ ↑k < ↑l then X.ρ (↑i) (↑j) (↑k) (↑l) (U i j) else 0 else 0) … else 0 -/ split_ifs <;> first | omega | simp
      --> ⊢ (if pr ↑s ↑l = ↑l ∧ ↑l ≠ 2 then 1 else 0) * X.Td (↑i) (↑k) (U i j) ((tp (X.nf g (pr ↑s ↑i))) (X.nf g (pr ↑s ↑j))) (X.nf g (pr ↑s ↑k)) = …
      · by_cases e : pr s j = 2
        --> e : pr ↑s ↑j = 2
        · have x := ne h.1; have y := ne h.2.2.2.1; have w := ne h.2.2.2.2.1
          --> x : pr ↑s ↑i ≠ pr ↑s ↑j;  y : pr ↑s ↑j ≠ pr ↑s ↑k;  w : pr ↑s ↑j ≠ pr ↑s ↑l
          have t := X.Td_o i (ps_same s k) (U i j); simp only [ps_val] at t
          --> t : ∀ (G : V2), X.Td (↑i) (↑k) (U i j) G (X.φ (pr ↑s ↑k)) = if pr ↑s ↑k = ↑k then 0 else ((JJ ((mulv (X.φ (pr ↑s ↑k))) (X.φ ↑k))) G) (U i j) - X.oy (pr ↑s ↑k) ↑k ↑i * (ip G) (U i j)
          have z' := z h.1 (e ▸ x); rw [nf, if_neg (by omega)] at z'
          --> z' : (cn (X.φ (pr ↑s ↑i))) (U i j) = 0
          rw [nf, if_neg (show ¬pr s i = 2 by omega), nf, if_pos e, nf, if_neg (show ¬pr s k = 2 by omega), t, ip_symm, ip_cn, z']
          --> ⊢ (… * if pr ↑s ↑k = ↑k then 0 else … - X.oy (pr ↑s ↑k) ↑k ↑i * (ip 0) g) = if pr ↑s ↑j = 2 ∧ pr ↑s ↑l = ↑l ∧ pr ↑s ↑k ≠ ↑k then ((JJ ((mulv (X.φ (pr ↑s ↑k))) (X.φ ↑k))) ((tp (X.φ (pr ↑s ↑i))) g)) (U i j) else 0
          by_cases u : pr s l = l <;> by_cases v : pr s k = k <;> simp [u, v, e]; /-> u : pr ↑s ↑l = ↑l;  v : ¬pr ↑s ↑k = ↑k  ⊢ ↑l = 2 → 0 = ((JJ ((mulv (X.φ (pr ↑s ↑k))) (X.φ ↑k))) ((tp (X.φ (pr ↑s ↑i))) g)) (U i j) -/ omega
        --> e : ¬pr ↑s ↑j = 2
        · rw [X.Td_perp _ _ (by rw [a.1 _ _ h.1]; exact z h.ij.1 e)]; /-> ⊢ (if pr ↑s ↑l = ↑l ∧ ↑l ≠ 2 then 1 else 0) * 0 = if pr ↑s ↑j = 2 ∧ pr ↑s ↑l = ↑l ∧ pr ↑s ↑k ≠ ↑k then ((JJ ((mulv (X.φ (pr ↑s ↑k))) (X.φ ↑k))) ((tp (X.φ (pr ↑s ↑i))) g)) (U i j) else 0 -/ simp [e]
    --> ⊢ (ip (U k l)) ((tp (X.nf g ↑(ps s k))) (X.nf g ↑(ps s l))) = 0
    · by_cases e : pr s k = 2
      --> e : pr ↑s ↑k = 2
      · rw [ip_tp1, a.1 _ _ h.fl.1, ps_val, z h.fl.ij.1 (e ▸ ne h.fl.ij.1)]; /-> ⊢ (ip 0) (X.nf g ↑(ps s k)) = 0 -/ simp
      --> e : ¬pr ↑s ↑k = 2
      · rw [ip_cn, ps_val, z h.fl.1 e]; /-> ⊢ (ip 0) (X.nf g ↑(ps s l)) = 0 -/ simp
  --> ⊢ (ℓ ((tp (X.nf g ↑i)) (X.nf g ↑j)) - if same ↑i ↑j then ℓ ((tp (X.nf g ↑j)) (X.nf g ↑i)) else 0) = … + …
  · have n := nasy i j (X.ρ i j k l (U i j)) (tp (X.nf g i) (X.nf g j)); rw [sw_tp] at n
    --> n : ((X.ρ (↑i) (↑j) (↑k) (↑l) (U i j)) ((tp (X.nf g ↑i)) (X.nf g ↑j)) - if same ↑i ↑j then (X.ρ (↑i) (↑j) (↑k) (↑l) (U i j)) ((tp (X.nf g ↑j)) (X.nf g ↑i)) else 0) = nij ↑i ↑j * (X.ρ (↑i) (↑j) (↑k) (↑l) (U i j)) ((asy ↑i ↑j) ((tp (X.nf g ↑i)) (X.nf g ↑j)))
    have hn : (i : ℕ) ≠ j ∧ (i : ℕ) ≠ k ∧ (i : ℕ) ≠ l ∧ (j : ℕ) ≠ k ∧ (j : ℕ) ≠ l ∧ (k : ℕ) ≠ l := by simpa only [ne_eq, Fin.val_inj] using h
    by_cases u : (k : ℕ) ≠ 2 ∧ (l : ℕ) ≠ 2; swap
    --> u : ¬(↑k ≠ 2 ∧ ↑l ≠ 2)
    · simp only [ℓ, u, and_false, if_false, if_neg (show ¬(i : ℕ) = 2 by omega)]; /-> ⊢ (0 ((tp (X.nf g ↑i)) (X.nf g ↑j)) - if same ↑i ↑j then 0 ((tp (X.nf g ↑j)) (X.nf g ↑i)) else 0) = 0 + 0 -/ simp
    --> u : ↑k ≠ 2 ∧ ↑l ≠ 2
    have r : X.R i j (tp (X.nf g i) (X.nf g j)) - (if same i j then X.R i j (tp (X.nf g j) (X.nf g i)) else 0) = if (i : ℕ) = 2 then X.r 2 g else 0 := by
      simp only [R_apply, sw_tp, cn_tp, map_smul, smul_eq_mul, ip_symm (X.φ _), nf]
      --> ⊢ ((ip (if ↑j = 2 then g else X.φ ↑j)) (X.φ ↑j) * (X.r ↑i) (if ↑i = 2 then g else X.φ ↑i) - if same ↑i ↑j then (ip (if ↑i = 2 then g else X.φ ↑i)) (X.φ ↑j) * (X.r ↑i) (if ↑j = 2 then g else X.φ ↑j) else 0) = if ↑i = 2 then (X.r 2) g else 0
      by_cases e : (i : ℕ) = 2
      --> e : ↑i = 2
      · simp only [if_pos e, if_neg (show ¬(j : ℕ) = 2 by omega), X.n1]; split_ifs with w
        --> w : same ↑i ↑j  ⊢ 1 * (X.r ↑i) g - (ip g) (X.φ ↑j) * (X.r ↑i) (X.φ ↑j) = (X.r 2) g
        · rw [o j (by omega), e]; /-> ⊢ 1 * (X.r 2) g - 0 * (X.r 2) (X.φ ↑j) = (X.r 2) g -/ simp
        --> w : ¬same ↑i ↑j  ⊢ 1 * (X.r ↑i) g - 0 = (X.r 2) g
        · rw [e]; /-> ⊢ 1 * (X.r 2) g - 0 = (X.r 2) g -/ simp
      --> e : ¬↑i = 2
      · simp only [if_neg e, if_pos (show (j : ℕ) = 2 by omega), o j (by omega)]; split_ifs with w
        --> w : same ↑i ↑j  ⊢ 0 * (X.r ↑i) (X.φ ↑i) - (ip (X.φ ↑i)) (X.φ ↑j) * (X.r ↑i) g = 0
        · rw [X.on i i.2 j j.2 w, if_neg hn.1]; /-> ⊢ 0 * (X.r ↑i) (X.φ ↑i) - 0 * (X.r ↑i) g = 0 -/ simp
        --> w : ¬same ↑i ↑j  ⊢ 0 * (X.r ↑i) (X.φ ↑i) - 0 = 0
        · simp
    rw [← n]; simp only [ℓ, eq_true u, if_true, and_true]
    split_ifs at r ⊢ <;> simp only [LinearMap.add_apply, LinearMap.smul_apply, LinearMap.zero_apply, smul_eq_mul] <;> linarith
end Tr
end Fine

section Bound
variable {i j k l : Fin 4}
structure Nums where
  t : ℕ → ℝ
  cr : ℕ → Co
  cp : ℕ → ℕ → Co
  cs : ℕ → ℕ → Co
  ch : ℕ → ℕ → Co
  s1 : ℕ → ℕ → ℕ → ℝ
  s2 : ℕ → ℕ → ℕ → ℝ
  nU : ℕ → ℕ → ℝ
  cU : ℕ → ℕ → ℝ
  dk : ℕ → ℕ → ℝ
  oy : ℕ → ℕ → ℕ → ℝ
  xU : ℕ → ℕ → ℕ → ℝ
  eT : ℕ → ℕ → ℕ → ℝ
  e0 : ℕ → ℕ → ℕ → ℝ
  cx : ℕ → ℕ → ℕ → ℕ → Co
  cd : ℕ → ℕ → ℕ → ℕ → Co
  cq : ℕ → ℕ → Co
  c1 : ℕ → ℕ → Co

def Co.dv (c : Co) (m n : ℝ) : Co := ⟨c.h, c.β / n, c.c / m, 0, 0, 0, 0, 0⟩
def m1 (f : V1) : ℝ := √(D1 w12 f f)
def m2 (f : V2) : ℝ := √(D2 f f)
structure Nums.Valid (N : Nums) (X : Tr) (U : Fin 4 → Fin 4 → V2) : Prop where
  perp : Perp X.f U
  t : ∀ m < 4, T0 (X.φ m) (X.φ m) ≤ N.t m
  r : ∀ i < 4, ∀ g, |X.r i g| ≤ (N.cr i).f (ip g g) (T0 g g) 0
  p : ∀ i j k l, Dist i j k l → (i : ℕ) < j ∧ (k : ℕ) < l → ∀ G, |X.ρ i j k l (U i j) G| ≤ (N.cp i j).g G
  s : ∀ i j : Fin 4, (i : ℕ) < j → ∃ g, (∀ G, |X.σ i j G - ip G g| ≤ (N.cs i j).g G ∧ |ip G g| ≤ ((N.ch i j).dv 1 1).g G) ∧
    ∀ m < 4, (same i m → nr (cn (X.φ m) g) ≤ N.s1 i j m) ∧ (same j m → nr (cn (X.φ m) (sw g)) ≤ N.s2 i j m)
  nU : ∀ i j : Fin 4, i ≠ j → nr (U i j) ≤ N.nU i j
  cU : ∀ i j : Fin 4, i ≠ j → √√(2 * T1 (U i j) (U i j) * ip (U i j) (U i j)) ≤ N.cU i j
  dk : ∀ m < 4, ∀ k < 4, same m k → m ≠ k → m1 (mulv (X.φ m) (X.φ k)) ≤ N.dk m k
  oy : ∀ m k i, X.oy m k i = N.oy m k i
  xU : ∀ i j : Fin 4, i ≠ j → ∀ m < 4, same i m → m2 (mul1 (X.φ m) (U i j)) ≤ N.xU i j m
  e : ∀ i j k l, Dist i j k l → ∀ F, PP k (X.φ k) F = 0 →
    |WW i k F (Dd X.f U i j k l) - ip F (tm i j k l (U i j) (tp (X.y k i) (X.φ l)))| ≤ N.eT i j k * √(WW i k F F) + N.e0 i j k * nr F
  x : ∀ i j k l, Dist i j k l → ∀ m < 4, same i m → ∀ G, |D2 (mul1 (X.φ m) (U i j)) (mul1 (X.φ k) G)| ≤ (N.cx i j k m).g G
  d : ∀ i j k : Fin 4, ∀ m, same m k ∧ m ≠ k ∧ (i : ℕ) ≠ k ∧ (j : ℕ) ≠ k → ∀ G, |JJ (mulv (X.φ m) (X.φ k)) G (U i j) - X.oy m k i * ip G (U i j)| ≤ (N.cd i j k m).g G
  q : ∀ i j k l, Dist i j k l → (i : ℕ) < j ∧ (k : ℕ) < l → ∀ G, (∀ m < 4, same i m → cn (X.φ m) G = 0) → (∀ m < 4, same j m → cn (X.φ m) (sw G) = 0) →
    |X.ρ i j k l (U i j) G| ≤ (N.cq i j).g G
  p1 : ∀ i j k l, Dist i j k l → (i : ℕ) < j ∧ (k : ℕ) < l → ∀ m : ℕ, m = i ∨ m = j → ∀ g,
    (same j m → |X.ρ i j k l (U i j) (tp g (X.φ m))| ≤ (N.c1 (i + j - m) m).f (ip g g) (T0 g g) 0) ∧ (same i m → |X.ρ i j k l (U i j) (tp (X.φ m) g)| ≤ (N.c1 (i + j - m) m).f (ip g g) (T0 g g) 0)

def orb (i m : ℕ) : ℕ := if i = 3 then 3 else m
/-- A configuration, with sixteen norms that the energy dominates. -/
structure Cfg where
  c : ℕ → ℕ
  G : ℕ → ℝ
  k : ℕ → ℕ → ℕ → ℝ
def Cfg.g (C : Cfg) := C.G 0
def Cfg.m (C : Cfg) (j : ℕ) : ℝ := if C.c 0 = 3 ∧ C.c 1 = 3 ∧ C.c 2 = 3 then 3 else if j = 3 ∧ (C.c 0 = 3 ∧ C.c 1 = 3 ∨ C.c 0 = 3 ∧ C.c 2 = 3 ∨ C.c 1 = 3 ∧ C.c 2 = 3) then 2 else 1
def min4 (f : ℕ → ℝ) : ℝ := min (min (f 0) (f 1)) (min (f 2) (f 3))
lemma le_min4 {f : ℕ → ℝ} {x w : ℝ} (h : ∀ s, x ≤ f s * w) : x ≤ min4 f * w := min_rec' (x ≤ · * w) (min_rec' (x ≤ · * w) (h 0) (h 1)) (min_rec' (x ≤ · * w) (h 2) (h 3))
namespace Nums
variable (N : Nums) (C : Cfg)
def tt (s i : ℕ) : ℝ := if C.c i = 3 then 0 else |N.t (orb i (C.c i))| / C.G s
def _root_.Q.Cfg.ss (s i j : ℕ) : ℝ := if C.c i = 3 then 1 / C.k s i j else 0
def pb0 := fnA fun (s i j : ℕ) (h β c a0 aT a1 a2 aw : ℝ) => bnd0 h β c a0 aT a1 a2 aw (1 / C.G s) (N.tt C s i) (C.ss s i j) (N.tt C s j) (C.ss s j i)
def pb1 := fnA fun (i j : ℕ) (h β c a0 aT a1 a2 aw : ℝ) => min4 fun s => min4 fun t => N.pb0 C (4 * s + t) i j h β c a0 aT a1 a2 aw
def pb2 := fnA fun (i j : ℕ) (h β c a0 aT a1 a2 aw : ℝ) => N.pb1 C i j h β c 0 0 0 0 0 + N.pb1 C i j 0 0 0 a0 0 0 0 0 + N.pb1 C i j 0 0 0 0 aT 0 0 0
  + N.pb1 C i j 0 0 0 0 0 a1 0 0 + N.pb1 C i j 0 0 0 0 0 0 a2 0 + N.pb1 C i j 0 0 0 0 0 0 0 aw
def pb (co : Co) (i j : ℕ) : ℝ := N.pb2 C i j co.h co.β co.c co.a0 co.aT co.a1 co.a2 co.aw
def bp (i j : ℕ) : ℝ :=
  if C.c i = 3 ∧ C.c j = 3 then N.pb C (N.cq i j) i j
  else if C.c j < 3 ∧ (orb j (C.c j) = i ∨ orb j (C.c j) = j) then min (N.pb C (N.cp i j) i j) (N.pb C (N.c1 (i + j - orb j (C.c j)) (orb j (C.c j))) i j)
  else if C.c i < 3 ∧ (orb i (C.c i) = i ∨ orb i (C.c i) = j) then min (N.pb C (N.cp i j) i j) (N.pb C (N.c1 (i + j - orb i (C.c i)) (orb i (C.c i))) j i)
  else N.pb C (N.cp i j) i j
def bs (i j : ℕ) : ℝ :=
  if C.c i < 3 ∧ C.c j < 3 ∧ (orb i (C.c i) = i ∧ orb j (C.c j) = j ∨ orb i (C.c i) = j ∧ orb j (C.c j) = i) then 0 else
  N.pb C (N.cs i j) i j + if C.c i < 3 then N.s1 i j (orb i (C.c i)) * √(1 / C.g) else if C.c j < 3 then N.s2 i j (orb j (C.c j)) * √(1 / C.g) else N.pb C ((N.ch i j).dv (C.m j) (if j = 3 then C.m j else 1)) i j
def bT (i j k : ℕ) : ℝ :=
  if C.c k = 3 then
    (if C.c i < 3 then min (N.pb C ⟨0, 0, 0, N.e0 i j k, 0, 0, 0, |N.eT i j k|⟩ i k) (N.pb C (N.cx i j k (orb i (C.c i))) k j) else N.pb C ⟨0, 0, 0, N.e0 i j k, 0, 0, 0, |N.eT i j k|⟩ i k)
  else if orb k (C.c k) = k then 0 else min (N.pb C (N.cd i j k (orb k (C.c k))) i j) <|
    N.dk (orb k (C.c k)) k * (if C.c i < 3 then N.xU i j (orb i (C.c i)) * √(1 / C.g) else min (N.cU i j * √(1 / C.g)) (N.pb C ⟨0, 0, 0, 0, 0, N.nU i j, 0, 0⟩ i j))
    + |N.oy (orb k (C.c k)) k i| * (N.nU i j * √(1 / C.g))
def bt (i j k l : ℕ) : ℝ :=
  1 / 6 * (if C.c k = k % 3 ∧ C.c l = l % 3 then (if C.c j = j % 3 then N.pb C (N.cr i) i j else 0) else 0)
  + 1 / 2 * (if C.c k = 3 ∧ C.c l = 3 then (if C.c j = j % 3 then N.pb C (N.cr i) i j else 0) * N.nU k l else 0)
  + (if i < j ∧ k < l then (if C.c k = k % 3 ∧ C.c l = l % 3 then N.bp C i j else 0) + (if C.c k = 3 ∧ C.c l = 3 then N.bs C i j * N.nU k l else 0) else 0)
  + if C.c j = 3 ∧ C.c l = l % 3 then N.bT C i j k else 0
end Nums
def Cfg.y (C : Cfg) (F : V4) (s : ℕ) (i j : Fin 4) : ℝ := if C.c i = 3 then C.k s i j * Ti i F F else 0

lemma nr_tp (f g : V1) : nr (tp f g) = nr f * nr g := by rw [nr, ip_tp, Real.sqrt_mul (ip_ps.nn f)]; /-> ⊢ √((ip f) f) * √((ip g) g) = nr f * nr g -/ rfl
@[simp] lemma nr_sw (f) : nr (sw f) = nr f := by rw [nr, ip_sw]; /-> ⊢ √((ip f) f) = nr f -/ rfl
lemma Orb.nr1 (O : Orb) {m} (h : m < 4) : nr (O.φ m) = 1 := by simp [nr, O.on m h m h]
lemma den_comm (F G) : den F G = den G F := by ext; simp only [den_apply]; /-> x✝ : Space  ⊢ (ip ((s2.sl x✝) F)) ((s2.sl x✝) G) = (ip ((s2.sl x✝) G)) ((s2.sl x✝) F) -/ exact ip_symm _ _
lemma m1_den (F G) : m1 (den F G) ≤ √√(2 * T1 G G * ip G G) * nr F :=
  (Real.sqrt_le_sqrt (D1_den_le F G)).trans_eq (Real.sqrt_mul (Real.sqrt_nonneg _) _)
lemma D2_tp (A f g) : D2 A (tp f g) = D1 w12 (cn g (sw A)) f := by
  rw [← (D2_hi0 _ _).2, Split.id.sw.fub (D2_hi0 _ _).1, D1_apply]; congr 1; ext p
  --> p : X2
  --> ⊢ ∫ (x : Space), w12 (Split.id.sw.e.symm (x, p)).1 * (A ((Split.id.sw.e.symm (x, p)).1.1, (Split.id.sw.e.symm (x, p)).2) * ((tp f) g) ((Split.id.sw.e.symm (x, p)).1.2, (Split.id.sw.e.symm (x, p)).2)) = w12 p * (((cn g) (sw A)) p.1 * f p.2)
  simp only [cn, Split.con_apply, ← integral_mul_const, ← integral_const_mul]; congr 1; ext y; simp; ring_nf; /-> y : Space  ⊢ True ∨ p.1 - p.2 = 0 -/ simp
lemma m1_cn (A g) : m1 (cn g (sw A)) ≤ m2 A * nr g := by
  have := (le_abs_self _).trans (D2_ps.cs A (tp (cn g (sw A)) g))
  --> this : (D2 A) ((tp ((cn g) (sw A))) g) ≤ √((D2 A) A) * √((D2 ((tp ((cn g) (sw A))) g)) ((tp ((cn g) (sw A))) g))
  simp only [D2_tp, sw_tp, cn_tp, map_smul, LinearMap.smul_apply, smul_eq_mul, Real.sqrt_mul (ip_ps.nn g)] at this
  --> this : ((D1 w12) ((cn g) (sw A))) ((cn g) (sw A)) ≤ √((D2 A) A) * (√((ip g) g) * √(((D1 w12) ((cn g) (sw A))) ((cn g) (sw A))))
  nth_rw 1 [← Real.mul_self_sqrt (D1_ps.nn _)] at this
  --> this : … * √(((D1 w12) ((cn g) (sw A))) ((cn g) (sw A))) ≤ √((D2 A) A) * (√((ip g) g) * √(((D1 w12) ((cn g) (sw A))) ((cn g) (sw A))))
  rcases (Real.sqrt_nonneg (D1 w12 (cn g (sw A)) (cn g (sw A)))).eq_or_lt with e | e
  --> e : 0 = √(((D1 w12) ((cn g) (sw A))) ((cn g) (sw A)))
  · rw [m1, ← e]; unfold m2 nr; /-> ⊢ 0 ≤ √((D2 A) A) * √((ip g) g) -/ positivity
  --> e : 0 < √(((D1 w12) ((cn g) (sw A))) ((cn g) (sw A)))
  · exact le_of_mul_le_mul_right (by rwa [mul_assoc]) e
lemma sw_asy {i j : ℕ} (h : same i j) (G) : sw (asy i j G) = -asy i j G := by rw [asy_apply, if_pos h]; /-> ⊢ sw ((1 / 2) • (G - sw G)) = -((1 / 2) • (G - sw G)) -/ simp [← smul_neg]
lemma asy_asy (i j G) : asy i j (asy i j G) = asy i j G := by
  rw [asy_apply i j (asy i j G)]; split_ifs with h; swap; /-> h : ¬same i j  ⊢ (asy i j) G = (asy i j) G -/ rfl
  --> h : same i j  ⊢ (1 / 2) • ((asy i j) G - sw ((asy i j) G)) = (asy i j) G
  rw [sw_asy h]; /-> ⊢ (1 / 2) • ((asy i j) G - -(asy i j) G) = (asy i j) G -/ module
lemma asy_adj (i j) {b : BF V2} (s : ∀ F G, b (sw F) (sw G) = b F G) (F G) : b (asy i j F) G = b F (asy i j G) := by
  simp only [asy_apply]; /-> ⊢ (b (if same i j then (1 / 2) • (F - sw F) else F)) G = (b F) (if same i j then (1 / 2) • (G - sw G) else G) -/ split_ifs <;> simp [← s (sw F) G]
lemma Tr.σ_diag (X : Tr) (h : i ≠ j) : X.σ i j (tp (X.φ i) (X.φ j)) = 0 ∧ (same i j → X.σ i j (tp (X.φ j) (X.φ i)) = 0) := by
  have a : ∀ G, X.σ i j (asy i j G) = X.σ i j G := fun G => by simp only [σ_apply, Φ, Y0, asy_adj _ _ ip_sw, asy_adj _ _ w12_sw, asy_asy]
  have n : nij i j * ip (X.Φ i j) (X.Φ i j) = 1 := by
    rw [Φ, asy_adj _ _ ip_sw, asy_asy, asy_apply, nij]; split_ifs with e
    --> e : same ↑i ↑j
    --> ⊢ 2 * (ip ((tp (X.φ ↑i)) (X.φ ↑j))) ((1 / 2) • ((tp (X.φ ↑i)) (X.φ ↑j) - sw ((tp (X.φ ↑i)) (X.φ ↑j)))) = 1
    · simp [X.n1, X.on i i.2 j j.2 e, Fin.val_inj, h]
    --> e : ¬same ↑i ↑j  ⊢ 1 * (ip ((tp (X.φ ↑i)) (X.φ ↑j))) ((tp (X.φ ↑i)) (X.φ ↑j)) = 1
    · simp [X.n1]
  have z : X.σ i j (X.Φ i j) = 0 := by rw [σ_apply, d]; /-> ⊢ ((B w12) (X.Φ ↑i ↑j)) (X.Φ ↑i ↑j) - (ip (X.Φ ↑i ↑j)) (X.Y0 ↑i ↑j) - nij ↑i ↑j * (((B w12) (X.Φ ↑i ↑j)) (X.Φ ↑i ↑j) - (ip (X.Φ ↑i ↑j)) (X.Y0 ↑i ↑j)) * (ip (X.Φ ↑i ↑j)) (X.Φ ↑i ↑j) = 0 -/ linear_combination (-(B w12 (X.Φ i j) (X.Φ i j) - ip (X.Φ i j) (X.Y0 i j))) * n
  refine ⟨(a _).symm.trans z, fun e => ?_⟩
  --> e : same ↑i ↑j  ⊢ (X.σ ↑i ↑j) ((tp (X.φ ↑j)) (X.φ ↑i)) = 0
  rw [← a, show asy i j (tp (X.φ j) (X.φ i)) = -X.Φ i j by simp [Φ, asy_apply, if_pos e, ← smul_neg], map_neg, z, neg_zero]

lemma ip_asy (i j G) : ip (asy i j G) (asy i j G) ≤ ip G G := by
  rw [asy_apply]; split_ifs; swap; /-> h✝ : ¬same i j  ⊢ (ip G) G ≤ (ip G) G -/ rfl
  --> h✝ : same i j  ⊢ (ip ((1 / 2) • (G - sw G))) ((1 / 2) • (G - sw G)) ≤ (ip G) G
  have := ip_ps.nn (G + sw G); simp at this ⊢; /-> this : 0 ≤ (ip G) G + (ip G) (sw G) + ((ip (sw G)) G + (ip G) G)  ⊢ 2⁻¹ * (2⁻¹ * ((ip G) G - (ip G) (sw G) - ((ip (sw G)) G - (ip G) G))) ≤ (ip G) G -/ linarith
/-- A form that does not see the three electrons other than `j`. -/
structure Sees (i j k l : Fin 4) (b : BF V4) : Prop where
  p : PS b
  s : ∀ u v, u ≠ j → v ≠ j → ∀ F G, b (sx u v F) (sx u v G) = b F G
  x : ∀ u, u = k ∨ u = l → ∀ G H, 0 ≤ b (tm i j k l G H) (sx i u (tm i j k l G H))
lemma swap_nn (h : Dist i j k l) {b : BF V4} {b2 : BF V2} {b1 : BF V1} (h4 : ∀ {k l} (h : Dist i j k l) F F', HI (fun y => b2 ((sp2 h).sl y F) ((sp2 h).sl y F')) (b F F'))
    (h2 : ∀ G G', HI (fun x => b1 (s2.sl x G) (s2.sl x G')) (b2 G G')) (h1 : ∀ G f g, b2 G (tp f g) = b1 (cn f G) g) (p : PS b1) (u) (e : u = k ∨ u = l) (G H) :
    0 ≤ b (tm i j k l G H) (sx i u (tm i j k l G H)) := by
  suffices key : ∀ {k l}, Dist i j k l → ∀ H, 0 ≤ b (tm i j k l G H) (sx i k (tm i j k l G H)) by
    --> key : ∀ {k l : Fin 4}, Dist i j k l → ∀ (H : V2), 0 ≤ (b (((tm i j k l) G) H)) ((sx i k) (((tm i j k l) G) H))
    rcases e with rfl | rfl; /-> h : Dist i j u l  ⊢ 0 ≤ (b (((tm i j u l) G) H)) ((sx i u) (((tm i j u l) G) H)) -/ exacts [key h H, tm_kl h G H ▸ key h.kl _]
  intro k l h H
  --> h✝ : Dist i j k✝ l✝;  e : u = k✝ ∨ u = l✝
  rw [← (h4 h _ _).2, s1.fub (h4 h _ _).1]; refine integral_nonneg fun z => (p.nn (cn (s1.sl z H) G)).trans_eq ?_
  --> z : Space
  --> ⊢ (b1 ((cn ((s1.sl z) H)) G)) ((cn ((s1.sl z) H)) G) = ∫ (x : Space), (b2 (((sp2 h).sl (s1.e.symm (x, z))) (((tm i j k l) G) H))) (((sp2 h).sl (s1.e.symm (x, z))) ((sx i k) (((tm i j k l) G) H)))
  rw [← h1, ← (h2 _ _).2]; refine integral_congr_ae (.of_forall fun x => ?_); beta_reduce
  --> x : Space  ⊢ (b1 ((s2.sl x) G)) ((s2.sl x) ((tp ((s1.sl z) H)) ((cn ((s1.sl z) H)) G))) = …
  rw [show (sp2 h).sl (s1.e.symm (x, z)) (tm i j k l G H) = H (x, z) • G by ext; /-> x✝ : X2  ⊢ (((sp2 h).sl (s1.e.symm (x, z))) (((tm i j k l) G) H)) x✝ = (H (x, z) • G) x✝ -/ simp [tm_apply h, sp2_symm, h.ne, mul_comm],
    show (sp2 h).sl (s1.e.symm (x, z)) (sx i k (tm i j k l G H)) = tp (s1.sl z H) (s2.sl x G) by ext; /-> x✝ : X2  ⊢ (((sp2 h).sl (s1.e.symm (x, z))) ((sx i k) (((tm i j k l) G) H))) x✝ = ((tp ((s1.sl z) H)) ((s2.sl x) G)) x✝ -/ simp [tm_apply h, sp2_symm, h.ne, mul_comm, Equiv.swap_apply_def],
    show s2.sl x (tp (s1.sl z H) (cn (s1.sl z H) G)) = H (x, z) • cn (s1.sl z H) G by ext; simp, h1]
  --> ⊢ (b1 ((s2.sl x) G)) (H (x, z) • (cn ((s1.sl z) H)) G) = (b1 ((cn ((s1.sl z) H)) (H (x, z) • G))) ((s2.sl x) G)
  simp [p.symm (s2.sl x G)]
lemma sees_ip (h : Dist i j k l) : Sees i j k l ip := ⟨ip_ps, fun u v _ _ => ip_sx u v, swap_nn h (fun h => (sp2 h).hiip) s2.hiip ip_cn ip_ps⟩
lemma sees_T (h : Dist i j k l) : Sees i j k l (Ti j) := ⟨Ti_ps j, fun u v a b _ _ => by rw [Ti_sx, Equiv.swap_apply_of_ne_of_ne a.symm b.symm],
  swap_nn (b2 := T2) h (fun h F F' => by
    --> ⊢ HI (fun y => (T2 (((sp2 h).sl y) F)) (((sp2 h).sl y) F')) (((Ti j) F) F')
    simp only [Ti, T2, Split.T, TT_apply]; refine (HI.sum _ fun n => ((sp2 h).hiK _ F F').congr (fun _ => rfl) ?_).mul _
    --> n : Fin 3  ⊢ ((K ((sp2 h).e.symm (s2.e.symm (ek n, 0), 0))) F) F' = ((K (Pi.single j (ek n))) F) F'
    refine congrArg (K · F F') (funext fun m => ?_); rcases h.all m with rfl | rfl | rfl | rfl <;> simp [sp2_symm, h.ne]) s2.hiT T2_cn T0_ps⟩
lemma Sees.neg {b} (S : Sees i j k l b) {u v F} (x : u ≠ j) (y : v ≠ j) (a : sx u v F = -F) (P) : b F (sx u v P) = -b F P := by rw [← S.s u v x y, a]; /-> ⊢ (b (-F)) ((sx u v) ((sx u v) P)) = -(b F) P -/ simp
lemma Sees.av {b} (S : Sees i 3 k l b) (h : Dist i 3 k l) {F} (a : Anti F) (G H) (t : ℝ) :
    0 ≤ b F F * (t * t) + 6 * b F (tm i 3 k l G H) * t + 3 * b (tm i 3 k l G (asy 0 1 H)) (tm i 3 k l G (asy 0 1 H)) := by
  have ⟨i3, ik, il, k3, l3, kl⟩ := h
  --> i3 : i ≠ 3;  ik : i ≠ k;  il : i ≠ l;  k3 : 3 ≠ k;  l3 : 3 ≠ l;  kl : k ≠ l
  have w : ∀ H, sx k l (tm i 3 k l G H) = tm i 3 k l G (sw H) := fun H => by ext; /-> x✝ : X4  ⊢ ((sx k l) (((tm i 3 k l) G) H)) x✝ = (((tm i 3 k l) G) (sw H)) x✝ -/ simp [tm_apply h, Equiv.swap_apply_def, h.ne]
  have e : b F (tm i 3 k l G (asy 0 1 H)) = b F (tm i 3 k l G H) := by simp [asy_apply, same, ← w, S.neg k3.symm l3.symm (a k l kl k3.symm l3.symm)]; /-> ⊢ 2⁻¹ * ((b F) (((tm i 3 k l) G) H) + (b F) (((tm i 3 k l) G) H)) = (b F) (((tm i 3 k l) G) H) -/ ring
  have n := w (asy 0 1 H); rw [sw_asy (i := 0) (j := 1) rfl, map_neg] at n
  --> n : (sx k l) (((tm i 3 k l) G) ((asy 0 1) H)) = -((tm i 3 k l) G) ((asy 0 1) H)
  have x := S.x k (.inl rfl) G (asy 0 1 H); have y := S.x l (.inr rfl) G (asy 0 1 H)
  --> x : 0 ≤ (b (((tm i 3 k l) G) ((asy 0 1) H))) ((sx i k) (((tm i 3 k l) G) ((asy 0 1) H)))
  --> y : 0 ≤ (b (((tm i 3 k l) G) ((asy 0 1) H))) ((sx i l) (((tm i 3 k l) G) ((asy 0 1) H)))
  rw [← e]; generalize tm i 3 k l G (asy 0 1 H) = P at n x y
  --> P : V4;  n : (sx k l) P = -P;  x : 0 ≤ (b P) ((sx i k) P);  y : 0 ≤ (b P) ((sx i l) P)
  --> ⊢ 0 ≤ (b F) F * (t * t) + 6 * (b F) P * t + 3 * (b P) P
  have c : b (sx i k P) (sx i l P) = -b P (sx i l P) := by
    rw [← S.s i k i3 k3.symm, sx_sx, ← map_neg, ← map_neg, ← n]; congr 1; ext x; simp only [sx_apply]; congr 1; funext m
    --> x : X4;  m : Fin 4
    --> ⊢ ((x ∘ ⇑(Equiv.swap i k)) ∘ ⇑(Equiv.swap i l)) m = ((x ∘ ⇑(Equiv.swap i l)) ∘ ⇑(Equiv.swap k l)) m
    rcases h.all m with rfl | rfl | rfl | rfl <;> simp [Equiv.swap_apply_def, h.ne]
  have := S.p.nn (t • F + (P - sx i k P - sx i l P))
  --> this : 0 ≤ (b (t • F + (P - (sx i k) P - (sx i l) P))) (t • F + (P - (sx i k) P - (sx i l) P))
  simp only [map_add, map_sub, map_smul, LinearMap.add_apply, LinearMap.sub_apply, LinearMap.smul_apply, smul_eq_mul, S.p.symm (sx _ _ _) F, S.p.symm P F, S.p.symm (sx _ _ _) P, S.p.symm (sx i l P) (sx i k P), c,
    S.s i k i3 k3.symm, S.s i l i3 l3.symm, S.neg i3 k3.symm (a i k ik i3 k3.symm), S.neg i3 l3.symm (a i l il i3 l3.symm)] at this
  --> this : 0 ≤ t * (t * (b F) F + ((b F) P - -(b F) P - -(b F) P)) + (t * (b F) P + ((b P) P - (b P) ((sx i k) P) - (b P) ((sx i l) P)) - (t * -(b F) P + ((b P) ((sx i k) P) - (b P) P - -(b P) ((sx i l) P))) - (t * -(b F) P + ((b P) ((sx i l) P) - -(b P) ((sx i l) P) - (b P) P)))
  linarith
lemma av_fin {A c w : ℝ} (a : 0 ≤ A) (w0 : 0 ≤ w) (h : ∀ t : ℝ, 0 ≤ A * (t * t) + 2 * c * t + c * w) : c ≤ w * A := by
  have := discrim_le_zero h; rw [discrim] at this; by_contra! l; /-> this : (2 * c) ^ 2 - 4 * A * (c * w) ≤ 0;  l : w * A < c  ⊢ False -/ nlinarith [mul_nonneg w0 a]
def Cfg.Anti (C : Cfg) (F : V4) : Prop := ∀ u v : Fin 4, u ≠ v → u ≠ 3 → v ≠ 3 → C.c u = 3 → C.c v = 3 → sx u v F = -F
lemma Cfg.Anti.all {C : Cfg} {F} (a : C.Anti F) (y : C.c 0 = 3 ∧ C.c 1 = 3 ∧ C.c 2 = 3) : Q.Anti F := by
  have : ∀ u : Fin 4, u ≠ 3 → C.c u = 3 := fun u _ => by rcases (by omega : u = 0 ∨ u = 1 ∨ u = 2) with rfl | rfl | rfl; /-> x✝ : 0 ≠ 3  ⊢ C.c ↑0 = 3 -/ exacts [y.1, y.2.1, y.2.2]
  exact fun u v n p q => a u v n p q (this u p) (this v q)
lemma Sees.le {b} (S : Sees i 3 k l b) (h : Dist i 3 k l) {C : Cfg} {F} (a : C.Anti F) (q : C.c i = 3) {b2 : BF V2} (p : PS b2) (e : ∀ F G H, b F (tm i 3 k l G H) = b2 (ct i 3 k l H F) G) (H) :
    C.m 3 * b2 (ct i 3 k l H F) (ct i 3 k l H F) ≤ ip H H * b F F := by
  refine av_fin (S.p.nn _) (ip_ps.nn _) fun t => ?_
  --> t : ℝ
  --> ⊢ 0 ≤ (b F) F * (t * t) + 2 * (C.m 3 * …) * t + C.m 3 * (b2 (((ct i 3 k l) H) F)) (((ct i 3 k l) H) F) * (ip H) H
  have e1 := e F (ct i 3 k l H F) H; generalize ct i 3 k l H F = G at e1 ⊢
  --> G : V2;  e1 : (b F) (((tm i 3 k l) G) H) = (b2 G) G
  --> ⊢ 0 ≤ (b F) F * (t * t) + 2 * (C.m 3 * (b2 G) G) * t + C.m 3 * (b2 G) G * (ip H) H
  have e2 : ∀ H, b (tm i 3 k l G H) (tm i 3 k l G H) = ip H H * b2 G G := fun H => by simp [e, ct_tm h]
  unfold Cfg.m; split_ifs with y z
  --> y : C.c 0 = 3 ∧ C.c 1 = 3 ∧ C.c 2 = 3
  --> ⊢ 0 ≤ (b F) F * (t * t) + 2 * (3 * (b2 G) G) * t + 3 * (b2 G) G * (ip H) H
  · have := S.av h (a.all y) G H t; rw [e1, e2] at this; /-> this : 0 ≤ (b F) F * (t * t) + 6 * (b2 G) G * t + 3 * ((ip ((asy 0 1) H)) ((asy 0 1) H) * (b2 G) G) -/ linarith [mul_le_mul_of_nonneg_right (ip_asy 0 1 H) (p.nn G)]
  --> y : ¬(C.c 0 = 3 ∧ C.c 1 = 3 ∧ C.c 2 = 3)
  --> z : 3 = 3 ∧ (C.c 0 = 3 ∧ C.c 1 = 3 ∨ C.c 0 = 3 ∧ C.c 2 = 3 ∨ C.c 1 = 3 ∧ C.c 2 = 3)
  --> ⊢ 0 ≤ (b F) F * (t * t) + 2 * (2 * (b2 G) G) * t + 2 * (b2 G) G * (ip H) H
  · obtain ⟨u, n, u3, c⟩ : ∃ u : Fin 4, i ≠ u ∧ u ≠ 3 ∧ C.c u = 3 := by
      by_contra! f; have f0 := f 0; have f1 := f 1; have f2 := f 2; simp at f0 f1 f2; clear * - f0 f1 f2 z; /-> f0 : ¬i = 0 → ¬C.c 0 = 3;  f1 : ¬i = 1 → ¬C.c 1 = 3;  f2 : ¬i = 2 → ¬C.c 2 = 3  ⊢ False -/ omega
    have x := S.x u (by clear * - h n u3; omega) G H; replace e2 := e2 H; generalize tm i 3 k l G H = P at x e1 e2
    --> P : V4;  x : 0 ≤ (b P) ((sx i u) P);  e1 : (b F) P = (b2 G) G;  e2 : (b P) P = (ip H) H * (b2 G) G
    have := S.p.nn (t • F + (P - sx i u P))
    --> this : 0 ≤ (b (t • F + (P - (sx i u) P))) (t • F + (P - (sx i u) P))
    simp [S.p.symm (sx _ _ _) F, S.p.symm P F, S.p.symm (sx _ _ _) P, S.s i u h.1 u3, S.neg h.1 u3 (a i u n h.1 u3 q c), e1, e2] at this; /-> this : 0 ≤ t * (t * (b F) F + ((b2 G) G + (b2 G) G)) + (t * (b2 G) G + ((ip H) H * (b2 G) G - (b P) ((sx i u) P)) - (-(t * (b2 G) G) + ((b P) ((sx i u) P) - (ip H) H * (b2 G) G))) -/ linarith
  --> y : ¬(C.c 0 = 3 ∧ C.c 1 = 3 ∧ C.c 2 = 3)
  --> z : ¬(3 = 3 ∧ (C.c 0 = 3 ∧ C.c 1 = 3 ∨ C.c 0 = 3 ∧ C.c 2 = 3 ∨ C.c 1 = 3 ∧ C.c 2 = 3))
  --> ⊢ 0 ≤ (b F) F * (t * t) + 2 * (1 * (b2 G) G) * t + 1 * (b2 G) G * (ip H) H
  · replace e2 := e2 H; generalize tm i 3 k l G H = P at e1 e2
    --> P : V4;  e1 : (b F) P = (b2 G) G;  e2 : (b P) P = (ip H) H * (b2 G) G
    have := S.p.nn (t • F + P); simp [S.p.symm P F, e1, e2] at this; /-> this : 0 ≤ t * (t * (b F) F + (b2 G) G) + (t * (b2 G) G + (ip H) H * (b2 G) G) -/ linarith
lemma ct_av (h : Dist i j k l) (o : (i : ℕ) < j ∧ (k : ℕ) < l) {C : Cfg} {F} (a : C.Anti F) (q : C.c i = 3) (H) : C.m j * ip (ct i j k l H F) (ct i j k l H F) ≤ ip H H * ip F F ∧
    (if (j : ℕ) = 3 then C.m j else 1) * T2 (ct i j k l H F) (ct i j k l H F) ≤ ip H H * Ti j F F := by
  split_ifs with e
  --> e : ↑j = 3  ⊢ … ∧ C.m ↑j * … ≤ (ip H) H * ((Ti j) F) F
  · obtain rfl : j = 3 := Fin.ext e
    --> ⊢ C.m ↑3 * (ip (((ct i 3 k l) H) F)) (((ct i 3 k l) H) F) ≤ (ip H) H * (ip F) F ∧ C.m ↑3 * (T2 (((ct i 3 k l) H) F)) (((ct i 3 k l) H) F) ≤ (ip H) H * ((Ti 3) F) F
    exact ⟨(sees_ip h).le h a q ip_ps (ip_tm h) H, (sees_T h).le h a q T2_ps (fun F G H => by rw [tm_ij h, Ti_tm h.ij, ct_ij h, T1_sw]) H⟩
  --> e : ¬↑j = 3  ⊢ … ∧ 1 * … ≤ (ip H) H * ((Ti j) F) F
  refine ⟨?_, by simpa using ct_le2 h H F⟩
  --> ⊢ C.m ↑j * (ip (((ct i j k l) H) F)) (((ct i j k l) H) F) ≤ (ip H) H * (ip F) F
  simp only [Cfg.m, e, false_and, if_false]; split_ifs with y; swap; /-> y : ¬(C.c 0 = 3 ∧ C.c 1 = 3 ∧ C.c 2 = 3)  ⊢ 1 * (ip (((ct i j k l) H) F)) (((ct i j k l) H) F) ≤ (ip H) H * (ip F) F -/ simpa using ct_le h H F
  --> y : C.c 0 = 3 ∧ C.c 1 = 3 ∧ C.c 2 = 3
  --> ⊢ 3 * (ip (((ct i j k l) H) F)) (((ct i j k l) H) F) ≤ (ip H) H * (ip F) F
  obtain rfl : l = 3 := by clear * - h o e; omega
  --> ⊢ 3 * (ip (((ct i j k 3) H) F)) (((ct i j k 3) H) F) ≤ (ip H) H * (ip F) F
  refine av_fin (ip_ps.nn _) (ip_ps.nn _) fun t => ?_
  --> t : ℝ
  --> ⊢ 0 ≤ (ip F) F * (t * t) + 2 * (3 * …) * t + 3 * (ip (((ct i j k 3) H) F)) (((ct i j k 3) H) F) * (ip H) H
  have := (sees_ip h.fl).av h.fl (a.all y) H (ct i j k 3 H F) t
  --> this : 0 ≤ (ip F) F * (t * t) + 6 * (ip F) (((tm k 3 i j) H) (((ct i j k 3) H) F)) * t + 3 * (ip (((tm k 3 i j) H) ((asy 0 1) (((ct i j k 3) H) F)))) (((tm k 3 i j) H) ((asy 0 1) (((ct i j k 3) H) F)))
  rw [ip_tt h.fl, ← tm_fl h, ip_tm h] at this; /-> this : 0 ≤ (ip F) F * (t * t) + 6 * (ip (((ct i j k 3) H) F)) (((ct i j k 3) H) F) * t + 3 * ((ip H) H * (ip ((asy 0 1) (((ct i j k 3) H) F))) ((asy 0 1) (((ct i j k 3) H) F))) -/ linarith [mul_le_mul_of_nonneg_left (ip_asy 0 1 (ct i j k 3 H F)) (ip_ps.nn H)]

theorem Nums.Valid.bound {N : Nums} {X : Tr} {U} (v : N.Valid X U) (C : Cfg) {F} (hc : X.Cf C.c F) (ha : C.Anti F) (h3 : C.c 3 = 0 ∨ C.c 3 = 3)
    (hG : ∀ s, 0 < C.G s) (hk : ∀ s, ∀ i < 4, ∀ j < 4, C.c i = 3 → 0 < C.k s i j) {n : ℝ} (n0 : 0 ≤ n) (hn : ∀ s i j, i ≠ j → C.G s * ip F F + C.y F s i j + C.y F s j i ≤ n ^ 2) :
    |X.Res U F| ≤ Sd (N.bt C) * n ∧ ∀ H, |X.σ 0 3 (ct 0 3 1 2 H F)| ≤ n * (N.bs C 0 3 * nr H) := by
  have occ : ∀ i : Fin 4, C.c i < 3 → orb i (C.c i) < 4 ∧ same i (orb i (C.c i)) ∧ PP i (X.φ (orb i (C.c i))) F = F := fun i l => by
    --> i : Fin 4;  l : C.c ↑i < 3
    --> ⊢ orb (↑i) (C.c ↑i) < 4 ∧ same (↑i) (orb (↑i) (C.c ↑i)) ∧ (PP i (X.φ (orb (↑i) (C.c ↑i)))) F = F
    refine ⟨by unfold orb; split_ifs <;> omega, by unfold orb; split_ifs <;> omega, Eq.trans ?_ (hc i).2⟩
    --> ⊢ (PP i (X.φ (orb (↑i) (C.c ↑i)))) F = (X.pj i (C.c ↑i)) F
    rw [X.pj_lt l]; by_cases e : i = 3
    --> e : i = 3  ⊢ (PP i (X.φ (orb (↑i) (C.c ↑i)))) F = (PP i (X.o i (C.c ↑i))) F
    · subst e; /-> l : C.c ↑3 < 3  ⊢ (PP 3 (X.φ (orb (↑3) (C.c ↑3)))) F = (PP 3 (X.o 3 (C.c ↑3))) F -/ simp [orb, Orb.o, h3.resolve_right l.ne]
    --> e : ¬i = 3  ⊢ (PP i (X.φ (orb (↑i) (C.c ↑i)))) F = (PP i (X.o i (C.c ↑i))) F
    · simp [orb, Orb.o, e, show ¬(i : ℕ) = 3 by omega]
  have own : ∀ i : Fin 4, PP i (X.φ i) F = if C.c i = i % 3 then F else 0 := fun i => by rw [← X.pj_own, hc.pj i (by omega)]; /-> i : Fin 4  ⊢ (if ↑i % 3 = C.c ↑i then F else 0) = if C.c ↑i = ↑i % 3 then F else 0 -/ simp only [eq_comm]
  have lt : ∀ {i : Fin 4}, ¬C.c i = 3 → C.c i < 3 := fun {i} e => by have := (hc i).1; /-> i : Fin 4;  e : ¬C.c ↑i = 3;  this : C.c ↑i < 4  ⊢ C.c ↑i < 3 -/ omega
  have pf0 : ∀ (u : ℕ) (co : Co) {i j : Fin 4} {ω s t w : ℝ}, i ≠ j → 0 ≤ w → 0 ≤ ω → ω ≤ w ^ 2 * ip F F → s ≤ w ^ 2 * Ti i F F → t ≤ w ^ 2 * Ti j F F →
      co.f ω s t ≤ co.b (1 / C.G u) (N.tt C u i) (C.ss u i j) (N.tt C u j) (C.ss u j i) * (w * n) := by
    intro u co i j ω s t w ne w0 o0 l0 l1 l2
    --> u : ℕ;  co : Co;  i j : Fin 4;  ω s t w : ℝ;  ne : i ≠ j;  w0 : 0 ≤ w;  o0 : 0 ≤ ω
    --> l0 : ω ≤ w ^ 2 * (ip F) F;  l1 : s ≤ w ^ 2 * ((Ti i) F) F;  l2 : t ≤ w ^ 2 * ((Ti j) F) F
    have hg := hG u; replace hk := hk u
    --> hg : 0 < C.G u;  hk : ∀ i < 4, ∀ j < 4, C.c i = 3 → 0 < C.k u i j
    have y0 : ∀ i j, 0 ≤ C.y F u i j := fun i j => by unfold Cfg.y; split_ifs with e; /-> ne : i✝ ≠ j✝;  l1 : s ≤ w ^ 2 * ((Ti i✝) F) F;  l2 : t ≤ w ^ 2 * ((Ti j✝) F) F;  e : C.c ↑i = 3  ⊢ 0 ≤ C.k u ↑i ↑j * ((Ti i) F) F -/ exacts [mul_nonneg (hk i i.2 j j.2 e).le ((Ti_ps i).nn F), le_rfl]
    have x0 : 0 ≤ C.G u * ip F F := mul_nonneg hg.le (ip_ps.nn F)
    have ti : ∀ i j : Fin 4, Ti i F F ≤ N.tt C u i * (C.G u * ip F F) + C.ss u i j * C.y F u i j := fun i j => by
      --> ne : i✝ ≠ j✝;  l1 : s ≤ w ^ 2 * ((Ti i✝) F) F;  l2 : t ≤ w ^ 2 * ((Ti j✝) F) F
      --> ⊢ ((Ti i) F) F ≤ N.tt C u ↑i * (C.G u * (ip F) F) + C.ss u ↑i ↑j * C.y F u i j
      simp only [Nums.tt, Cfg.ss, Cfg.y]; split_ifs with e
      --> e : C.c ↑i = 3
      --> ⊢ ((Ti i) F) F ≤ 0 * (C.G u * (ip F) F) + 1 / C.k u ↑i ↑j * (C.k u ↑i ↑j * ((Ti i) F) F)
      · have := hk i i.2 j j.2 e; apply le_of_eq; field_simp; /-> this : 0 < C.k u ↑i ↑j  ⊢ ((Ti i) F) F = 0 * C.G u * (ip F) F + ((Ti i) F) F -/ ring
      --> e : ¬C.c ↑i = 3  ⊢ ((Ti i) F) F ≤ |N.t (orb (↑i) (C.c ↑i))| / C.G u * (C.G u * (ip F) F) + 0 * 0
      obtain ⟨a, -, b⟩ := occ i (lt e)
      --> a : orb (↑i) (C.c ↑i) < 4;  b : (PP i (X.φ (orb (↑i) (C.c ↑i)))) F = F
      have := Ti_PP i (X.n1 ⟨_, a⟩) F; simp only [b] at this
      --> this : ((Ti i) F) F = (T0 (X.φ (orb (↑i) (C.c ↑i)))) (X.φ (orb (↑i) (C.c ↑i))) * (ip F) F
      rw [this]; refine (mul_le_mul_of_nonneg_right ((v.t _ a).trans (le_abs_self _)) (ip_ps.nn F)).trans_eq ?_; field_simp; /-> ⊢ |N.t (orb (↑i) (C.c ↑i))| * (ip F) F = |N.t (orb (↑i) (C.c ↑i))| * (ip F) F + 0 ^ 2 -/ ring
    have a : ∀ i, 0 ≤ N.tt C u i := fun i => by unfold Nums.tt; /-> ne : i✝ ≠ j;  l1 : s ≤ w ^ 2 * ((Ti i✝) F) F;  i : ℕ  ⊢ 0 ≤ if C.c i = 3 then 0 else |N.t (orb i (C.c i))| / C.G u -/ positivity
    have b : ∀ i j : Fin 4, 0 ≤ C.ss u i j := fun i j => by unfold Cfg.ss; split_ifs with e; /-> ne : i✝ ≠ j✝;  l1 : s ≤ w ^ 2 * ((Ti i✝) F) F;  l2 : t ≤ w ^ 2 * ((Ti j✝) F) F;  e : C.c ↑i = 3  ⊢ 0 ≤ 1 / C.k u ↑i ↑j -/ exacts [(one_div_pos.2 (hk i i.2 j j.2 e)).le, le_rfl]
    have w2 := sq_nonneg w
    --> w2 : 0 ≤ w ^ 2
    refine co.le (x := w ^ 2 * (C.G u * ip F F)) (y := w ^ 2 * C.y F u i j) (z := w ^ 2 * C.y F u j i) o0 (by positivity) (by positivity) (a _) (b _ _) (a _) (b _ _) (by positivity)
      (mul_nonneg w2 (y0 _ _)) (mul_nonneg w2 (y0 _ _)) ?_ (l0.trans_eq (by field_simp)) (by linarith [mul_le_mul_of_nonneg_left (ti i j) w2]) (by linarith [mul_le_mul_of_nonneg_left (ti j i) w2])
    --> ⊢ w ^ 2 * (C.G u * (ip F) F) + w ^ 2 * C.y F u i j + w ^ 2 * C.y F u j i ≤ (w * n) ^ 2
    linarith [mul_le_mul_of_nonneg_left (hn u i j ne) w2]
  have pf : ∀ (co : Co) {i j : Fin 4} {ω s t w : ℝ}, i ≠ j → 0 ≤ w → 0 ≤ ω → ω ≤ w ^ 2 * ip F F → s ≤ w ^ 2 * Ti i F F → t ≤ w ^ 2 * Ti j F F → co.f ω s t ≤ N.pb C co i j * (w * n) := by
    intro co i j ω s t w ne w0 o0 l0 l1 l2
    --> co : Co;  i j : Fin 4;  ω s t w : ℝ;  ne : i ≠ j;  w0 : 0 ≤ w;  o0 : 0 ≤ ω;  l0 : ω ≤ w ^ 2 * (ip F) F
    --> l1 : s ≤ w ^ 2 * ((Ti i) F) F;  l2 : t ≤ w ^ 2 * ((Ti j) F) F
    have p : ∀ h β c a0 aT a1 a2 aw, Co.f ⟨h, β, c, a0, aT, a1, a2, aw⟩ ω s t ≤ N.pb1 C i j h β c a0 aT a1 a2 aw * (w * n) := fun h β c a0 aT a1 a2 aw =>
      le_min4 (f := fun s => min4 fun t => N.pb0 C (4 * s + t) i j h β c a0 aT a1 a2 aw) fun x => le_min4 (f := fun t => N.pb0 C (4 * x + t) i j h β c a0 aT a1 a2 aw) fun y => by
        --> h β c a0 aT a1 a2 aw : ℝ;  x y : ℕ
        --> ⊢ { h := h, β := β, c := c, a0 := a0, aT := aT, a1 := a1, a2 := a2, aw := aw }.f ω s t ≤ N.pb0 C (4 * x + y) (↑i) (↑j) h β c a0 aT a1 a2 aw * (w * n)
        simpa only [Nums.pb0, fnA, Co.b] using pf0 (4 * x + y) ⟨h, β, c, a0, aT, a1, a2, aw⟩ ne w0 o0 l0 l1 l2
    simp only [Nums.pb, Nums.pb2, fnA, add_mul]
    --> ⊢ co.f ω s t ≤ N.pb1 C (↑i) (↑j) co.h co.β co.c 0 0 0 0 0 * (w * n) + N.pb1 C (↑i) (↑j) 0 0 0 co.a0 0 0 0 0 * (w * n) + N.pb1 C (↑i) (↑j) 0 0 0 0 co.aT 0 0 0 * (w * n) + N.pb1 C (↑i) (↑j) 0 0 0 0 0 co.a1 0 0 * (w * n) + N.pb1 C (↑i) (↑j) 0 0 0 0 0 0 co.a2 0 * (w * n) + N.pb1 C (↑i) (↑j) 0 0 0 0 0 0 0 co.aw * (w * n)
    refine le_of_eq_of_le ?_ (add_le_add (add_le_add (add_le_add (add_le_add (add_le_add (p ..) (p ..)) (p ..)) (p ..)) (p ..)) (p ..)); simp only [Co.f]; ring
  have nF : nr F ≤ √(1 / C.g) * n := by
    simpa [Co.f, Co.b, bnd0, nr, Cfg.g] using pf0 0 ⟨0, 0, 0, 1, 0, 0, 0, 0⟩ (i := 0) (j := 1) (by decide) zero_le_one (ip_ps.nn F) (by simp) le_rfl le_rfl
  have sq : ∀ {H : V2} {w}, nr H ≤ w → ip H H ≤ w ^ 2 := fun l => by rw [← nr_sq]; gcongr; /-> H✝ : V2;  l : nr H✝ ≤ w✝  ⊢ 0 ≤ nr H✝ -/ exact nr_nn _
  have pc : ∀ (co : Co) {i j k l H w}, Dist i j k l → nr H ≤ w → co.g (ct i j k l H F) ≤ N.pb C co i j * (w * n) := fun co i j k l H w h e =>
    pf co h.1 ((nr_nn _).trans e) (ip_ps.nn _) ((ct_le h _ _).trans (mul_le_mul_of_nonneg_right (sq e) (ip_ps.nn _)))
      ((ct_le1 h _ _).trans (mul_le_mul_of_nonneg_right (sq e) ((Ti_ps _).nn _))) ((ct_le2 h _ _).trans (mul_le_mul_of_nonneg_right (sq e) ((Ti_ps _).nn _)))
  have nc : ∀ {i j k l H w}, Dist i j k l → nr H ≤ w → nr (ct i j k l H F) ≤ √(1 / C.g) * (w * n) := fun h e =>
    ((Real.sqrt_le_sqrt (ct_le h _ _)).trans_eq (Real.sqrt_mul (ip_ps.nn _) _)).trans ((mul_le_mul e nF (nr_nn _) ((nr_nn _).trans e)).trans_eq (by ring))
  have u1 : ∀ {a b}, a < 4 → b < 4 → nr (tp (X.φ a) (X.φ b)) ≤ 1 := fun a b => by simp [nr_tp, X.nr1 a, X.nr1 b]
  have p1 : ∀ (co : Co) {i j k l H w m}, Dist i j k l → nr H ≤ w → m < 4 → ∀ g, g = cn (X.φ m) (sw (ct i j k l H F)) → co.f (ip g g) (T0 g g) 0 ≤ N.pb C co i j * (w * n) := by
    rintro co i j k l H w m h e hm _ rfl
    --> co : Co;  i j k l : Fin 4;  H : V X2;  w : ℝ;  m : ℕ;  h : Dist i j k l;  e : nr H ≤ w;  hm : m < 4
    --> ⊢ co.f ((ip ((cn (X.φ m)) (sw (((ct i j k l) H) F)))) ((cn (X.φ m)) (sw (((ct i j k l) H) F)))) ((T0 ((cn (X.φ m)) (sw (((ct i j k l) H) F)))) ((cn (X.φ m)) (sw (((ct i j k l) H) F)))) 0 ≤ N.pb C co ↑i ↑j * (w * n)
    refine pf _ h.1 ((nr_nn _).trans e) (ip_ps.nn _) ((cn_le _ _).trans ?_) ((cn_leT _ _).trans ?_) (mul_nonneg (sq_nonneg _) ((Ti_ps _).nn _))
    --> ⊢ (ip (X.φ m)) (X.φ m) * (ip (sw (((ct i j k l) H) F))) (sw (((ct i j k l) H) F)) ≤ w ^ 2 * (ip F) F
    · rw [X.n1 ⟨m, hm⟩, one_mul, ip_sw]; /-> ⊢ (ip (((ct i j k l) H) F)) (((ct i j k l) H) F) ≤ w ^ 2 * (ip F) F -/ exact (ct_le h _ _).trans (mul_le_mul_of_nonneg_right (sq e) (ip_ps.nn _))
    --> ⊢ (ip (X.φ m)) (X.φ m) * (T2 (sw (((ct i j k l) H) F))) (sw (((ct i j k l) H) F)) ≤ w ^ 2 * ((Ti i) F) F
    · rw [X.n1 ⟨m, hm⟩, one_mul, T2_sw]; /-> ⊢ (T1 (((ct i j k l) H) F)) (((ct i j k l) H) F) ≤ w ^ 2 * ((Ti i) F) F -/ exact (ct_le1 h _ _).trans (mul_le_mul_of_nonneg_right (sq e) ((Ti_ps _).nn _))
  have pR : ∀ {i j k l H w}, Dist i j k l → nr H ≤ w → |X.R i j (ct i j k l H F)| ≤ (if C.c j = j % 3 then N.pb C (N.cr i) i j else 0) * (w * n) := fun {i j k l H w} h e => by
    --> i j k l : Fin 4;  H : V X2;  w : ℝ;  h : Dist i j k l;  e : nr H ≤ w
    --> ⊢ |(X.R ↑i ↑j) (((ct i j k l) H) F)| ≤ (if C.c ↑j = ↑j % 3 then N.pb C (N.cr ↑i) ↑i ↑j else 0) * (w * n)
    split_ifs with o
    --> o : C.c ↑j = ↑j % 3  ⊢ |(X.R ↑i ↑j) (((ct i j k l) H) F)| ≤ N.pb C (N.cr ↑i) ↑i ↑j * (w * n)
    · exact (v.r i i.2 _).trans (p1 _ h e j.2 _ rfl)
    --> o : ¬C.c ↑j = ↑j % 3  ⊢ |(X.R ↑i ↑j) (((ct i j k l) H) F)| ≤ 0 * (w * n)
    have : ∀ {b}, Ind j b → ∀ p, b F (tm i j k l (tp p (X.φ j)) H) = 0 := fun a p => by simpa [own, o, RR_j h, X.n1] using (a (X.φ j) F (tm i j k l (tp p (X.φ j)) H)).symm
    simp [X.R_ct h, this (ind_ip j), this (ind_hh h.1)]
  have z1 : ∀ {i j k l}, Dist i j k l → ¬C.c k = k % 3 → ct i j k l (tp (X.φ k) (X.φ l)) F = 0 := fun {i j k l} h z => by
    --> i j k l : Fin 4;  h : Dist i j k l;  z : ¬C.c ↑k = ↑k % 3
    --> ⊢ ((ct i j k l) ((tp (X.φ ↑k)) (X.φ ↑l))) F = 0
    simpa [own, z, X.n1] using (ct_PP h (X.φ k) (tp (X.φ k) (X.φ l)) F).symm
  have pp : ∀ {i j : Fin 4} {m}, i ≠ j → m < 4 → same i m → cn (X.φ m) (U i j) = 0 := fun h a b => v.perp.2 _ _ ⟨_, a⟩ h b
  have z2 : ∀ {i j k l}, Dist i j k l → ¬C.c k = 3 → ct i j k l (U k l) F = 0 := fun {i j k l} h z => by
    --> i j k l : Fin 4;  h : Dist i j k l;  z : ¬C.c ↑k = 3  ⊢ ((ct i j k l) (U k l)) F = 0
    obtain ⟨a, b, e⟩ := occ k (lt z); rw [← e, ct_PP h, pp h.fl.1 a b]; /-> a : orb (↑k) (C.c ↑k) < 4;  b : same (↑k) (orb (↑k) (C.c ↑k));  e : (PP k (X.φ (orb (↑k) (C.c ↑k)))) F = F  ⊢ ((ct i j k l) ((tp (X.φ (orb (↑k) (C.c ↑k)))) 0)) F = 0 -/ simp
  have add : ∀ {a b c d : ℝ}, |a| ≤ n * c → |b| ≤ n * d → |a + b| ≤ n * (c + d) := fun p q => (abs_add_le _ _).trans (by linarith)
  have pS : ∀ {i j k l H w}, Dist i j k l → (i : ℕ) < j ∧ (k : ℕ) < l → nr H ≤ w → |X.σ i j (ct i j k l H F)| ≤ n * (N.bs C i j * w) := fun {i j k l H w} h od nU => by
    --> i j k l : Fin 4;  H : V X2;  w : ℝ;  h : Dist i j k l;  od : ↑i < ↑j ∧ ↑k < ↑l;  nU : nr H ≤ w
    --> ⊢ |(X.σ ↑i ↑j) (((ct i j k l) H) F)| ≤ n * (N.bs C ↑i ↑j * w)
    unfold Nums.bs; split
    --> h✝ : C.c ↑i < 3 ∧ C.c ↑j < 3 ∧ (orb (↑i) (C.c ↑i) = ↑i ∧ orb (↑j) (C.c ↑j) = ↑j ∨ orb (↑i) (C.c ↑i) = ↑j ∧ orb (↑j) (C.c ↑j) = ↑i)
    --> ⊢ |(X.σ ↑i ↑j) (((ct i j k l) H) F)| ≤ n * (0 * w)
    · rename_i o; obtain ⟨a, b, e⟩ := o
      --> a : C.c ↑i < 3;  b : C.c ↑j < 3
      --> e : orb (↑i) (C.c ↑i) = ↑i ∧ orb (↑j) (C.c ↑j) = ↑j ∨ orb (↑i) (C.c ↑i) = ↑j ∧ orb (↑j) (C.c ↑j) = ↑i
      obtain ⟨-, s, a⟩ := occ i a; obtain ⟨-, -, b⟩ := occ j b
      --> s : same (↑i) (orb (↑i) (C.c ↑i));  a : (PP i (X.φ (orb (↑i) (C.c ↑i)))) F = F
      --> b : (PP j (X.φ (orb (↑j) (C.c ↑j)))) F = F
      rw [← b, ← a, PP_PP h.fl, tm_fl h.fl, ct_tm h, map_smul]
      --> ⊢ |(ip H) (((ct k l i j) ((tp (X.φ (orb (↑i) (C.c ↑i)))) (X.φ (orb (↑j) (C.c ↑j))))) F) • (X.σ ↑i ↑j) ((tp (X.φ (orb (↑i) (C.c ↑i)))) (X.φ (orb (↑j) (C.c ↑j))))| ≤ n * (0 * w)
      rcases e with ⟨e, f⟩ | ⟨e, f⟩ <;> rw [e] at s <;> rw [e, f]
      --> s : same ↑i ↑i;  e : orb (↑i) (C.c ↑i) = ↑i;  f : orb (↑j) (C.c ↑j) = ↑j
      --> ⊢ |(ip H) (((ct k l i j) ((tp (X.φ ↑i)) (X.φ ↑j))) F) • (X.σ ↑i ↑j) ((tp (X.φ ↑i)) (X.φ ↑j))| ≤ n * (0 * w)
      · simp [(X.σ_diag h.1).1]
      --> s : same ↑i ↑j;  e : orb (↑i) (C.c ↑i) = ↑j;  f : orb (↑j) (C.c ↑j) = ↑i
      --> ⊢ |(ip H) (((ct k l i j) ((tp (X.φ ↑j)) (X.φ ↑i))) F) • (X.σ ↑i ↑j) ((tp (X.φ ↑j)) (X.φ ↑i))| ≤ n * (0 * w)
      · simp [(X.σ_diag h.1).2 s]
    --> h✝ : ¬(C.c ↑i < 3 ∧ C.c ↑j < 3 ∧ (orb (↑i) (C.c ↑i) = ↑i ∧ orb (↑j) (C.c ↑j) = ↑j ∨ orb (↑i) (C.c ↑i) = ↑j ∧ orb (↑j) (C.c ↑j) = ↑i))
    --> ⊢ |(X.σ ↑i ↑j) (((ct i j k l) H) F)| ≤ n * ((N.pb C (N.cs ↑i ↑j) ↑i ↑j + if C.c ↑i < 3 then N.s1 (↑i) (↑j) (orb (↑i) (C.c ↑i)) * √(1 / C.g) else if C.c ↑j < 3 then N.s2 (↑i) (↑j) (orb (↑j) (C.c ↑j)) * √(1 / C.g) else N.pb C ((N.ch ↑i ↑j).dv (C.m ↑j) (if ↑j = 3 then C.m ↑j else 1)) ↑i ↑j) * w)
    obtain ⟨g, a, b⟩ := v.s i j od.1
    --> g : V X2
    --> a : ∀ (G : V2), |(X.σ ↑i ↑j) G - (ip G) g| ≤ (N.cs ↑i ↑j).g G ∧ |(ip G) g| ≤ ((N.ch ↑i ↑j).dv 1 1).g G
    --> b : ∀ m < 4, (same (↑i) m → nr ((cn (X.φ m)) g) ≤ N.s1 (↑i) (↑j) m) ∧ (same (↑j) m → nr ((cn (X.φ m)) (sw g)) ≤ N.s2 (↑i) (↑j) m)
    rw [← sub_add_cancel (X.σ _ _ _) (ip (ct i j k l H F) g), add_mul]
    --> ⊢ |(X.σ ↑i ↑j) (((ct i j k l) H) F) - (ip (((ct i j k l) H) F)) g + (ip (((ct i j k l) H) F)) g| ≤ n * (N.pb C (N.cs ↑i ↑j) ↑i ↑j * w + (if C.c ↑i < 3 then … else …) * w)
    refine add ((a _).1.trans ((pc _ h nU).trans_eq (by ring))) ?_
    --> ⊢ |(ip (((ct i j k l) H) F)) g| ≤ n * (… * w)
    have key : ∀ {g' : V2} {s : ℝ}, nr g' ≤ s → |ip (ct i j k l H F) g'| ≤ n * (s * √(1 / C.g) * w) := fun l =>
      (ip_cs _ _).trans ((mul_le_mul (nc h nU) l (nr_nn _) ((nr_nn _).trans (nc h nU))).trans_eq (by ring))
    generalize hz : (if (j : ℕ) = 3 then C.m j else 1) = z
    --> z : ℝ;  hz : (if ↑j = 3 then C.m ↑j else 1) = z
    --> ⊢ |(ip (((ct i j k l) H) F)) g| ≤ n * ((if C.c ↑i < 3 then … else if C.c ↑j < 3 then … else N.pb C ((N.ch ↑i ↑j).dv (C.m ↑j) z) ↑i ↑j) * w)
    split_ifs with p q
    --> p : C.c ↑i < 3
    --> ⊢ |(ip (((ct i j k l) H) F)) g| ≤ n * (N.s1 (↑i) (↑j) (orb (↑i) (C.c ↑i)) * √(1 / C.g) * w)
    · obtain ⟨m, s, e⟩ := occ i p
      --> m : orb (↑i) (C.c ↑i) < 4;  s : same (↑i) (orb (↑i) (C.c ↑i))
      --> e : (PP i (X.φ (orb (↑i) (C.c ↑i)))) F = F
      rw [← ip_tm h, ← e, ind_ip i, RR_i h, ip_tm h]; /-> ⊢ |(ip (((ct i j k l) H) F)) ((tp (X.φ (orb (↑i) (C.c ↑i)))) ((cn (X.φ (orb (↑i) (C.c ↑i)))) g))| ≤ … -/ exact key (by rw [nr_tp, X.nr1 m, one_mul]; /-> ⊢ nr ((cn (X.φ (orb (↑i) (C.c ↑i)))) g) ≤ N.s1 (↑i) (↑j) (orb (↑i) (C.c ↑i)) -/ exact (b _ m).1 s)
    --> p : ¬C.c ↑i < 3;  q : C.c ↑j < 3
    --> ⊢ |(ip (((ct i j k l) H) F)) g| ≤ n * (N.s2 (↑i) (↑j) (orb (↑j) (C.c ↑j)) * √(1 / C.g) * w)
    · obtain ⟨m, s, e⟩ := occ j q
      --> m : orb (↑j) (C.c ↑j) < 4;  s : same (↑j) (orb (↑j) (C.c ↑j))
      --> e : (PP j (X.φ (orb (↑j) (C.c ↑j)))) F = F
      rw [← ip_tm h, ← e, ind_ip j, RR_j h, ip_tm h]; /-> ⊢ |(ip (((ct i j k l) H) F)) ((tp ((cn (X.φ (orb (↑j) (C.c ↑j)))) (sw g))) (X.φ (orb (↑j) (C.c ↑j))))| ≤ … -/ exact key (by rw [nr_tp, X.nr1 m, mul_one]; /-> ⊢ nr ((cn (X.φ (orb (↑j) (C.c ↑j)))) (sw g)) ≤ N.s2 (↑i) (↑j) (orb (↑j) (C.c ↑j)) -/ exact (b _ m).2 s)
    --> p : ¬C.c ↑i < 3;  q : ¬C.c ↑j < 3
    --> ⊢ |(ip (((ct i j k l) H) F)) g| ≤ n * (N.pb C ((N.ch ↑i ↑j).dv (C.m ↑j) z) ↑i ↑j * w)
    · have m : 0 < C.m j := by unfold Cfg.m; /-> ⊢ 0 < if C.c 0 = 3 ∧ C.c 1 = 3 ∧ C.c 2 = 3 then 3 else if ↑j = 3 ∧ (C.c 0 = 3 ∧ C.c 1 = 3 ∨ C.c 0 = 3 ∧ C.c 2 = 3 ∨ C.c 1 = 3 ∧ C.c 2 = 3) then 2 else 1 -/ positivity
      have m' : 0 < if (j : ℕ) = 3 then C.m j else 1 := by positivity
      obtain ⟨x, y⟩ := ct_av h od ha (not_imp_comm.1 lt p) H
      --> x : C.m ↑j * (ip (((ct i j k l) H) F)) (((ct i j k l) H) F) ≤ (ip H) H * (ip F) F
      --> y : (if ↑j = 3 then C.m ↑j else 1) * (T2 (((ct i j k l) H) F)) (((ct i j k l) H) F) ≤ (ip H) H * ((Ti j) F) F
      rw [hz] at m' y
      --> m' : 0 < z;  y : z * (T2 (((ct i j k l) H) F)) (((ct i j k l) H) F) ≤ (ip H) H * ((Ti j) F) F
      refine (a _).2.trans (le_of_eq_of_le ?_ ((pf ((N.ch i j).dv (C.m j) z) h.1 ((nr_nn _).trans nU) (mul_nonneg m.le (ip_ps.nn _)) (x.trans (mul_le_mul_of_nonneg_right (sq nU) (ip_ps.nn _)))
        ((ct_le1 h H F).trans (mul_le_mul_of_nonneg_right (sq nU) ((Ti_ps _).nn _))) (y.trans (mul_le_mul_of_nonneg_right (sq nU) ((Ti_ps _).nn _)))).trans_eq (by ring)))
      --> ⊢ ((N.ch ↑i ↑j).dv 1 1).g (((ct i j k l) H) F) = ((N.ch ↑i ↑j).dv (C.m ↑j) z).f (C.m ↑j * (ip (((ct i j k l) H) F)) (((ct i j k l) H) F)) ((T1 (((ct i j k l) H) F)) (((ct i j k l) H) F)) (z * (T2 (((ct i j k l) H) F)) (((ct i j k l) H) F))
      simp only [Co.g, Co.f, Co.dv, zero_mul, add_zero, div_one, abs_div, abs_of_pos m, abs_of_pos m', ← mul_assoc, div_mul_cancel₀ _ m.ne', div_mul_cancel₀ _ m'.ne']
  refine ⟨?_, fun H => pS (i := 0) (j := 3) (by decide) (by decide) le_rfl⟩
  --> ⊢ |(X.Res U) F| ≤ Sd (N.bt C) * n
  rw [X.Res_apply, Sd_eq, mul_comm, SF_mul]; refine SF_abs fun i j k l h => ?_
  --> i j k l : Fin 4;  h : Dist i j k l  ⊢ |X.term U F i j k l| ≤ n * N.bt C ↑i ↑j ↑k ↑l
  have y1 : ¬(C.c k = k % 3 ∧ C.c l = l % 3) → ct i j k l (tp (X.φ k) (X.φ l)) F = 0 := fun z =>
    (not_and_or.1 z).elim (z1 h) fun z => by rw [← ct_kl h, sw_tp, z1 h.kl z]
  have y2 : ¬(C.c k = 3 ∧ C.c l = 3) → ct i j k l (U k l) F = 0 := fun z =>
    (not_and_or.1 z).elim (z2 h) fun z => by rw [← ct_kl h, v.perp.1 _ _ h.fl.1, z2 h.kl z]
  have mul : ∀ {a c : ℝ} (t : ℝ), 0 ≤ t → |a| ≤ n * c → |t * a| ≤ n * (t * c) := fun t p q => by rw [abs_mul, abs_of_nonneg p, mul_left_comm]; /-> t : ℝ;  p : 0 ≤ t;  q : |a✝| ≤ n * c✝  ⊢ t * |a✝| ≤ t * (n * c✝) -/ gcongr
  have nU := v.nU k l h.fl.1
  --> nU : nr (U k l) ≤ N.nU ↑k ↑l
  refine add (add (add (mul _ (by norm_num) ?_) (mul _ (by norm_num) ?_)) ?_) ?_
  --> ⊢ |(X.R ↑i ↑j) (((ct i j k l) ((tp (X.φ ↑k)) (X.φ ↑l))) F)| ≤ n * if C.c ↑k = ↑k % 3 ∧ C.c ↑l = ↑l % 3 then if C.c ↑j = ↑j % 3 then N.pb C (N.cr ↑i) ↑i ↑j else 0 else 0
  · by_cases o : C.c k = k % 3 ∧ C.c l = l % 3
    --> o : C.c ↑k = ↑k % 3 ∧ C.c ↑l = ↑l % 3
    · rw [if_pos o]; /-> ⊢ |(X.R ↑i ↑j) (((ct i j k l) ((tp (X.φ ↑k)) (X.φ ↑l))) F)| ≤ n * if C.c ↑j = ↑j % 3 then N.pb C (N.cr ↑i) ↑i ↑j else 0 -/ exact (pR h (u1 k.2 l.2)).trans_eq (by ring)
    --> o : ¬(C.c ↑k = ↑k % 3 ∧ C.c ↑l = ↑l % 3)
    · simp [if_neg o, y1 o]
  --> ⊢ |(X.R ↑i ↑j) (((ct i j k l) (U k l)) F)| ≤ n * if C.c ↑k = 3 ∧ C.c ↑l = 3 then (if C.c ↑j = ↑j % 3 then N.pb C (N.cr ↑i) ↑i ↑j else 0) * N.nU ↑k ↑l else 0
  · by_cases o : C.c k = 3 ∧ C.c l = 3
    --> o : C.c ↑k = 3 ∧ C.c ↑l = 3
    · rw [if_pos o]; /-> ⊢ … ≤ n * (… * N.nU ↑k ↑l) -/ exact (pR h nU).trans_eq (by ring)
    --> o : ¬(C.c ↑k = 3 ∧ C.c ↑l = 3)
    · simp [if_neg o, y2 o]
  --> ⊢ |if ↑i < ↑j ∧ ↑k < ↑l then (X.ρ (↑i) (↑j) (↑k) (↑l) (U i j)) (((ct i j k l) ((tp (X.φ ↑k)) (X.φ ↑l))) F) + (X.σ ↑i ↑j) (((ct i j k l) (U k l)) F) else 0| ≤ n * if ↑i < ↑j ∧ ↑k < ↑l then (if C.c ↑k = ↑k % 3 ∧ C.c ↑l = ↑l % 3 then N.bp C ↑i ↑j else 0) + if C.c ↑k = 3 ∧ C.c ↑l = 3 then N.bs C ↑i ↑j * N.nU ↑k ↑l else 0 else 0
  · by_cases od : (i : ℕ) < j ∧ (k : ℕ) < l; swap; rw [if_neg od, if_neg od]; /-> od : ¬(↑i < ↑j ∧ ↑k < ↑l)  ⊢ |0| ≤ n * 0 -/ simp
    --> od : ↑i < ↑j ∧ ↑k < ↑l
    rw [if_pos od, if_pos od]; refine add ?_ ?_
    --> ⊢ |…| ≤ n * if C.c ↑k = ↑k % 3 ∧ C.c ↑l = ↑l % 3 then N.bp C ↑i ↑j else 0
    · split_ifs with o; swap; /-> o : ¬(C.c ↑k = ↑k % 3 ∧ C.c ↑l = ↑l % 3)  ⊢ |(X.ρ (↑i) (↑j) (↑k) (↑l) (U i j)) (((ct i j k l) ((tp (X.φ ↑k)) (X.φ ↑l))) F)| ≤ n * 0 -/ simp [y1 o]
      --> o : C.c ↑k = ↑k % 3 ∧ C.c ↑l = ↑l % 3
      --> ⊢ |(X.ρ (↑i) (↑j) (↑k) (↑l) (U i j)) (((ct i j k l) ((tp (X.φ ↑k)) (X.φ ↑l))) F)| ≤ n * N.bp C ↑i ↑j
      have gen := (v.p i j k l h od _).trans (pc _ h (u1 k.2 l.2))
      --> gen : |(X.ρ (↑i) (↑j) (↑k) (↑l) (U i j)) (((ct i j k l) ((tp (X.φ ↑k)) (X.φ ↑l))) F)| ≤ N.pb C (N.cp ↑i ↑j) ↑i ↑j * (1 * n)
      have key : ∀ {i j}, Dist i j k l → ∀ f, ct i j k l (tp (X.φ k) (X.φ l)) (PP i f F) = tp f (cn f (ct i j k l (tp (X.φ k) (X.φ l)) F)) := fun h f => by
        --> h : Dist i✝ j✝ k l;  f : V1
        --> ⊢ ((ct i✝ j✝ k l) ((tp (X.φ ↑k)) (X.φ ↑l))) ((PP i✝ f) F) = (tp f) ((cn f) (((ct i✝ j✝ k l) ((tp (X.φ ↑k)) (X.φ ↑l))) F))
        have eF := PP_PP h (X.φ k) (X.φ l) F; rw [own k, if_pos o.1, own l, if_pos o.2] at eF
        --> eF : F = ((tm i✝ j✝ k l) (((ct i✝ j✝ k l) ((tp (X.φ ↑k)) (X.φ ↑l))) F)) ((tp (X.φ ↑k)) (X.φ ↑l))
        nth_rw 1 [eF]; /-> ⊢ … ((PP i✝ f) (((tm i✝ j✝ k l) …) ((tp (X.φ ↑k)) (X.φ ↑l)))) = (tp f) ((cn f) (((ct i✝ j✝ k l) ((tp (X.φ ↑k)) (X.φ ↑l))) F)) -/ simp [RR_i h, ct_tm h, X.n1]
      have qq : ∀ {i j}, Dist i j k l → C.c i = 3 → ∀ m < 4, same i m → cn (X.φ m) (ct i j k l (tp (X.φ k) (X.φ l)) F) = 0 := fun {i j} h e m hm s => by
        --> h✝ : Dist i✝ j✝ k l
        --> y1 : ¬(C.c ↑k = ↑k % 3 ∧ C.c ↑l = ↑l % 3) → ((ct i✝ j✝ k l) ((tp (X.φ ↑k)) (X.φ ↑l))) F = 0
        --> y2 : ¬(C.c ↑k = 3 ∧ C.c ↑l = 3) → ((ct i✝ j✝ k l) (U k l)) F = 0;  od : ↑i✝ < ↑j✝ ∧ ↑k < ↑l
        --> gen : |(X.ρ (↑i✝) (↑j✝) (↑k) (↑l) (U i✝ j✝)) (((ct i✝ j✝ k l) ((tp (X.φ ↑k)) (X.φ ↑l))) F)| ≤ N.pb C (N.cp ↑i✝ ↑j✝) ↑i✝ ↑j✝ * (1 * n)
        --> e : C.c ↑i = 3;  m : ℕ;  hm : m < 4;  s : same (↑i) m
        --> ⊢ (cn (X.φ m)) (((ct i j k l) ((tp (X.φ ↑k)) (X.φ ↑l))) F) = 0
        have z := hc.pj i (m := m % 3) (by omega); rw [if_neg (by omega), X.pj_lt (by omega)] at z
        --> z : (PP i (X.o i (m % 3))) F = 0
        rw [show X.o i (m % 3) = X.φ m by unfold Orb.o; split_ifs <;> first | omega | exact congrArg X.φ (by omega)] at z
        --> z : (PP i (X.φ m)) F = 0
        simpa [z, X.on m hm m hm] using (congrArg (cn (X.φ m)) (key h (X.φ m))).symm
      have a := fun co {m} hm => p1 co (m := m) h (u1 k.2 l.2) hm _ rfl; have b := fun co {m} hm => p1 co (m := m) h.ij (u1 k.2 l.2) hm _ rfl
      --> a : ∀ (co : Co) {m : ℕ}, m < 4 → co.f ((ip ((cn (X.φ m)) (sw (((ct i j k l) ((tp (X.φ ↑k)) (X.φ ↑l))) F)))) ((cn (X.φ m)) (sw (((ct i j k l) ((tp (X.φ ↑k)) (X.φ ↑l))) F)))) ((T0 ((cn (X.φ m)) (sw (((ct i j k l) ((tp (X.φ ↑k)) (X.φ ↑l))) F)))) ((cn (X.φ m)) (sw (((ct i j k l) ((tp (X.φ ↑k)) (X.φ ↑l))) F)))) 0 ≤ N.pb C co ↑i ↑j * (1 * n)
      --> b : ∀ (co : Co) {m : ℕ}, m < 4 → co.f ((ip ((cn (X.φ m)) (sw (((ct j i k l) ((tp (X.φ ↑k)) (X.φ ↑l))) F)))) ((cn (X.φ m)) (sw (((ct j i k l) ((tp (X.φ ↑k)) (X.φ ↑l))) F)))) ((T0 ((cn (X.φ m)) (sw (((ct j i k l) ((tp (X.φ ↑k)) (X.φ ↑l))) F)))) ((cn (X.φ m)) (sw (((ct j i k l) ((tp (X.φ ↑k)) (X.φ ↑l))) F)))) 0 ≤ N.pb C co ↑j ↑i * (1 * n)
      simp only [one_mul, mul_one, mul_comm _ n, ct_ij h, sw_sw] at gen a b
      --> gen : … ≤ n * N.pb C (N.cp ↑i ↑j) ↑i ↑j;  a : ∀ (co : Co) {m : ℕ}, m < 4 → … ≤ n * N.pb C co ↑i ↑j
      --> b : ∀ (co : Co) {m : ℕ}, m < 4 → co.f ((ip ((cn (X.φ m)) (((ct i j k l) ((tp (X.φ ↑k)) (X.φ ↑l))) F))) ((cn (X.φ m)) (((ct i j k l) ((tp (X.φ ↑k)) (X.φ ↑l))) F))) ((T0 ((cn (X.φ m)) (((ct i j k l) ((tp (X.φ ↑k)) (X.φ ↑l))) F))) ((cn (X.φ m)) (((ct i j k l) ((tp (X.φ ↑k)) (X.φ ↑l))) F))) 0 ≤ n * N.pb C co ↑j ↑i
      unfold Nums.bp; split_ifs with x y z
      --> x : C.c ↑i = 3 ∧ C.c ↑j = 3  ⊢ … ≤ n * N.pb C (N.cq ↑i ↑j) ↑i ↑j
      · exact (v.q i j k l h od _ (qq h x.1) (ct_ij h .. ▸ qq h.ij x.2)).trans ((pc _ h (u1 k.2 l.2)).trans_eq (by ring))
      --> x : ¬(C.c ↑i = 3 ∧ C.c ↑j = 3);  y : C.c ↑j < 3 ∧ (orb (↑j) (C.c ↑j) = ↑i ∨ orb (↑j) (C.c ↑j) = ↑j)
      --> ⊢ … ≤ n * min (N.pb C (N.cp ↑i ↑j) ↑i ↑j) (N.pb C (N.c1 (↑i + ↑j - orb (↑j) (C.c ↑j)) (orb (↑j) (C.c ↑j))) ↑i ↑j)
      · obtain ⟨m, s, e⟩ := occ j y.1
        --> m : orb (↑j) (C.c ↑j) < 4;  s : same (↑j) (orb (↑j) (C.c ↑j))
        --> e : (PP j (X.φ (orb (↑j) (C.c ↑j)))) F = F
        have u := congrArg sw (key h.ij (X.φ (orb j (C.c j)))); rw [e, ct_ij h, sw_sw, sw_tp] at u
        --> u : ((ct i j k l) ((tp (X.φ ↑k)) (X.φ ↑l))) F = (tp ((cn (X.φ (orb (↑j) (C.c ↑j)))) (sw (((ct i j k l) ((tp (X.φ ↑k)) (X.φ ↑l))) F)))) (X.φ (orb (↑j) (C.c ↑j)))
        rw [mul_min_of_nonneg _ _ n0]; /-> ⊢ … ≤ min (n * N.pb C (N.cp ↑i ↑j) ↑i ↑j) (n * N.pb C … ↑i ↑j) -/ exact le_min gen (u ▸ ((v.p1 i j k l h od _ y.2 _).1 s).trans (a _ m))
      --> x : ¬(C.c ↑i = 3 ∧ C.c ↑j = 3);  y : ¬(C.c ↑j < 3 ∧ (orb (↑j) (C.c ↑j) = ↑i ∨ orb (↑j) (C.c ↑j) = ↑j))
      --> z : C.c ↑i < 3 ∧ (orb (↑i) (C.c ↑i) = ↑i ∨ orb (↑i) (C.c ↑i) = ↑j)
      --> ⊢ … ≤ n * min (N.pb C (N.cp ↑i ↑j) ↑i ↑j) (N.pb C (N.c1 (↑i + ↑j - orb (↑i) (C.c ↑i)) (orb (↑i) (C.c ↑i))) ↑j ↑i)
      · obtain ⟨m, s, e⟩ := occ i z.1
        --> m : orb (↑i) (C.c ↑i) < 4;  s : same (↑i) (orb (↑i) (C.c ↑i))
        --> e : (PP i (X.φ (orb (↑i) (C.c ↑i)))) F = F
        have u := key h (X.φ (orb i (C.c i))); rw [e] at u
        --> u : ((ct i j k l) ((tp (X.φ ↑k)) (X.φ ↑l))) F = (tp (X.φ (orb (↑i) (C.c ↑i)))) ((cn (X.φ (orb (↑i) (C.c ↑i)))) (((ct i j k l) ((tp (X.φ ↑k)) (X.φ ↑l))) F))
        rw [mul_min_of_nonneg _ _ n0]; /-> ⊢ … ≤ min (n * N.pb C (N.cp ↑i ↑j) ↑i ↑j) (n * N.pb C … ↑j ↑i) -/ exact le_min gen (u ▸ ((v.p1 i j k l h od _ z.2 _).2 s).trans (b _ m))
      --> x : ¬(C.c ↑i = 3 ∧ C.c ↑j = 3);  y : ¬(C.c ↑j < 3 ∧ (orb (↑j) (C.c ↑j) = ↑i ∨ orb (↑j) (C.c ↑j) = ↑j))
      --> z : ¬(C.c ↑i < 3 ∧ (orb (↑i) (C.c ↑i) = ↑i ∨ orb (↑i) (C.c ↑i) = ↑j))
      --> ⊢ … ≤ n * N.pb C (N.cp ↑i ↑j) ↑i ↑j
      · exact gen
    --> ⊢ |(X.σ ↑i ↑j) (((ct i j k l) (U k l)) F)| ≤ n * if C.c ↑k = 3 ∧ C.c ↑l = 3 then N.bs C ↑i ↑j * N.nU ↑k ↑l else 0
    split_ifs with o; swap; /-> o : ¬(C.c ↑k = 3 ∧ C.c ↑l = 3)  ⊢ |(X.σ ↑i ↑j) (((ct i j k l) (U k l)) F)| ≤ n * 0 -/ simp [y2 o]
    --> o : C.c ↑k = 3 ∧ C.c ↑l = 3
    --> ⊢ |(X.σ ↑i ↑j) (((ct i j k l) (U k l)) F)| ≤ n * (N.bs C ↑i ↑j * N.nU ↑k ↑l)
    exact pS h od nU
  --> ⊢ |(X.T U i j k l) F| ≤ n * if C.c ↑j = 3 ∧ C.c ↑l = ↑l % 3 then N.bT C ↑i ↑j ↑k else 0
  by_cases oj : C.c j = 3; swap
  --> oj : ¬C.c ↑j = 3
  · obtain ⟨m, s, e⟩ := occ j (lt oj)
    --> m : orb (↑j) (C.c ↑j) < 4;  s : same (↑j) (orb (↑j) (C.c ↑j))
    --> e : (PP j (X.φ (orb (↑j) (C.c ↑j)))) F = F
    rw [← e, X.T_j h (by rw [v.perp.1 _ _ h.1, pp h.ij.1 m s])]; /-> ⊢ |0| ≤ n * if C.c ↑j = 3 ∧ C.c ↑l = ↑l % 3 then N.bT C ↑i ↑j ↑k else 0 -/ simp [oj]
  --> oj : C.c ↑j = 3
  by_cases ol : C.c l = l % 3; swap; rw [← X.T_l h, own]; /-> ol : ¬C.c ↑l = ↑l % 3  ⊢ |(X.T U i j k l) (if C.c ↑l = ↑l % 3 then F else 0)| ≤ … -/ simp [ol]
  --> ol : C.c ↑l = ↑l % 3
  have el : PP l (X.φ l) F = F := by rw [own, if_pos ol]
  rw [if_pos ⟨oj, ol⟩, Nums.bT]
  have nU := v.nU i j h.1
  --> nU : nr (U i j) ≤ N.nU ↑i ↑j  ⊢ (long)
  by_cases ok : C.c k = 3
  --> ok : C.c ↑k = 3  ⊢ (long)
  · have zk : PP k (X.φ k) F = 0 := by rw [own, if_neg (by omega)]
    have b1 : |X.T U i j k l F| ≤ n * N.pb C ⟨0, 0, 0, N.e0 i j k, 0, 0, 0, |N.eT i j k|⟩ i k := by
      rw [X.T_k h zk]; refine (v.e i j k l h F zk).trans (le_trans ?_ ((pf ⟨0, 0, 0, N.e0 i j k, 0, 0, 0, |N.eT i j k|⟩ (s := Ti i F F) (t := Ti k F F) h.2.1 zero_le_one (ip_ps.nn F) (by simp) (by simp) (by simp)).trans_eq (by ring)))
      --> ⊢ N.eT ↑i ↑j ↑k * √(((WW i k) F) F) + N.e0 ↑i ↑j ↑k * nr F ≤ ….f ((ip F) F) (((Ti i) F) F) (((Ti k) F) F)
      simp only [Co.f, zero_mul, zero_add, add_zero, nr]; rw [add_comm]; gcongr
      --> ⊢ N.eT ↑i ↑j ↑k ≤ |N.eT ↑i ↑j ↑k|
      exacts [le_abs_self _, (le_min (WW_le h.2.1 F) (WW_comm i k ▸ WW_le h.2.1.symm F)).trans_eq (Monotone.map_min fun _ _ => Real.sqrt_le_sqrt).symm]
    rw [if_pos ok]; split_ifs with oi; swap; /-> oi : ¬C.c ↑i < 3  ⊢ |(X.T U i j k l) F| ≤ n * N.pb C { h := 0, β := 0, c := 0, a0 := N.e0 ↑i ↑j ↑k, aT := 0, a1 := 0, a2 := 0, aw := |N.eT ↑i ↑j ↑k| } ↑i ↑k -/ exact b1
    --> oi : C.c ↑i < 3
    --> ⊢ |(X.T U i j k l) F| ≤ n * min (N.pb C { h := 0, β := 0, c := 0, a0 := N.e0 ↑i ↑j ↑k, aT := 0, a1 := 0, a2 := 0, aw := |N.eT ↑i ↑j ↑k| } ↑i ↑k) (N.pb C (N.cx (↑i) (↑j) (↑k) (orb (↑i) (C.c ↑i))) ↑k ↑j)
    rw [mul_min_of_nonneg _ _ n0]; refine le_min b1 ?_
    --> ⊢ |(X.T U i j k l) F| ≤ n * N.pb C (N.cx (↑i) (↑j) (↑k) (orb (↑i) (C.c ↑i))) ↑k ↑j
    obtain ⟨m, s, e⟩ := occ i oi
    --> m : orb (↑i) (C.c ↑i) < 4;  s : same (↑i) (orb (↑i) (C.c ↑i))
    --> e : (PP i (X.φ (orb (↑i) (C.c ↑i)))) F = F
    have d : Dist k j i l := h.ij.jk.ij
    have eF := PP_PP d (X.φ (orb i (C.c i))) (X.φ l) F; rw [e, el] at eF
    --> eF : F = ((tm k j i l) (((ct k j i l) ((tp (X.φ (orb (↑i) (C.c ↑i)))) (X.φ ↑l))) F)) ((tp (X.φ (orb (↑i) (C.c ↑i)))) (X.φ ↑l))
    rw [eF] at zk; rw [eF, X.T_exc h (X.n1 ⟨_, m⟩) (pp h.1 m s) _ zk, X.n1, one_mul]
    --> zk : (PP k (X.φ ↑k)) (((tm k j i l) (((ct k j i l) ((tp (X.φ (orb (↑i) (C.c ↑i)))) (X.φ ↑l))) F)) ((tp (X.φ (orb (↑i) (C.c ↑i)))) (X.φ ↑l))) = 0
    --> ⊢ |(D2 ((mul1 (X.φ ↑⟨orb (↑i) (C.c ↑i), m⟩)) (U i j))) ((mul1 (X.φ ↑k)) (((ct k j i l) ((tp (X.φ (orb (↑i) (C.c ↑i)))) (X.φ ↑l))) F))| ≤ …
    exact (v.x i j k l h _ m s _).trans ((pc _ d (u1 m l.2)).trans_eq (by ring))
  --> ok : ¬C.c ↑k = 3  ⊢ (long)
  obtain ⟨m, s, e⟩ := occ k (lt ok)
  --> m : orb (↑k) (C.c ↑k) < 4;  s : same (↑k) (orb (↑k) (C.c ↑k))
  --> e : (PP k (X.φ (orb (↑k) (C.c ↑k)))) F = F  ⊢ (long)
  have eF := PP_PP h (X.φ (orb k (C.c k))) (X.φ l) F; rw [e, el] at eF
  --> eF : F = ((tm i j k l) (((ct i j k l) ((tp (X.φ (orb (↑k) (C.c ↑k)))) (X.φ ↑l))) F)) ((tp (X.φ (orb (↑k) (C.c ↑k)))) (X.φ ↑l))
  --> ⊢ (long)
  have nG := nc h (u1 m l.2); have pG := pc ⟨0, 0, 0, 0, 0, N.nU i j, 0, 0⟩ h (u1 m l.2)
  --> nG : nr (((ct i j k l) ((tp (X.φ (orb (↑k) (C.c ↑k)))) (X.φ ↑l))) F) ≤ √(1 / C.g) * (1 * n)
  --> pG : { h := 0, β := 0, c := 0, a0 := 0, aT := 0, a1 := N.nU ↑i ↑j, a2 := 0, aw := 0 }.g (((ct i j k l) ((tp (X.φ (orb (↑k) (C.c ↑k)))) (X.φ ↑l))) F) ≤ N.pb C { h := 0, β := 0, c := 0, a0 := 0, aT := 0, a1 := N.nU ↑i ↑j, a2 := 0, aw := 0 } ↑i ↑j * (1 * n)
  --> ⊢ (long)
  have pD := pc (N.cd i j k (orb k (C.c k))) h (u1 m l.2)
  --> pD : (N.cd (↑i) (↑j) (↑k) (orb (↑k) (C.c ↑k))).g (((ct i j k l) ((tp (X.φ (orb (↑k) (C.c ↑k)))) (X.φ ↑l))) F) ≤ N.pb C (N.cd (↑i) (↑j) (↑k) (orb (↑k) (C.c ↑k))) ↑i ↑j * (1 * n)
  --> ⊢ (long)
  generalize ct i j k l (tp (X.φ (orb k (C.c k))) (X.φ l)) F = G at eF nG pG pD
  --> G : V2;  eF : F = ((tm i j k l) G) ((tp (X.φ (orb (↑k) (C.c ↑k)))) (X.φ ↑l))
  --> nG : nr G ≤ √(1 / C.g) * (1 * n)
  --> pG : { h := 0, β := 0, c := 0, a0 := 0, aT := 0, a1 := N.nU ↑i ↑j, a2 := 0, aw := 0 }.g G ≤ N.pb C { h := 0, β := 0, c := 0, a0 := 0, aT := 0, a1 := N.nU ↑i ↑j, a2 := 0, aw := 0 } ↑i ↑j * (1 * n)
  --> pD : (N.cd (↑i) (↑j) (↑k) (orb (↑k) (C.c ↑k))).g G ≤ N.pb C (N.cd (↑i) (↑j) (↑k) (orb (↑k) (C.c ↑k))) ↑i ↑j * (1 * n)
  --> ⊢ (long)
  rw [if_neg ok, eF, X.T_dir h, X.n1, one_mul, X.Td_o i (m := ⟨_, m⟩) s.symm]; dsimp only; split; /-> h✝ : orb (↑k) (C.c ↑k) = ↑k  ⊢ |0| ≤ n * 0 -/ simp
  --> h✝ : ¬orb (↑k) (C.c ↑k) = ↑k  ⊢ (long)
  rename_i ne; rw [one_mul] at nG pG pD; rw [mul_min_of_nonneg _ _ n0]
  --> nG : nr G ≤ √(1 / C.g) * n
  --> pG : { h := 0, β := 0, c := 0, a0 := 0, aT := 0, a1 := N.nU ↑i ↑j, a2 := 0, aw := 0 }.g G ≤ N.pb C { h := 0, β := 0, c := 0, a0 := 0, aT := 0, a1 := N.nU ↑i ↑j, a2 := 0, aw := 0 } ↑i ↑j * n
  --> pD : (N.cd (↑i) (↑j) (↑k) (orb (↑k) (C.c ↑k))).g G ≤ N.pb C (N.cd (↑i) (↑j) (↑k) (orb (↑k) (C.c ↑k))) ↑i ↑j * n
  --> ne : ¬orb (↑k) (C.c ↑k) = ↑k  ⊢ (long)
  refine le_min ((v.d i j k _ ⟨s.symm, ne, Fin.val_ne_of_ne h.2.1, Fin.val_ne_of_ne h.2.2.2.1⟩ G).trans (pD.trans_eq (mul_comm ..))) ?_; rw [sub_eq_add_neg]
  --> ⊢ |((JJ ((mulv (X.φ (orb (↑k) (C.c ↑k)))) (X.φ ↑k))) G) (U i j) + -(X.oy (orb (↑k) (C.c ↑k)) ↑k ↑i * (ip G) (U i j))| ≤ n * ((N.dk (orb (↑k) (C.c ↑k)) ↑k * if C.c ↑i < 3 then N.xU (↑i) (↑j) (orb (↑i) (C.c ↑i)) * √(1 / C.g) else min (N.cU ↑i ↑j * √(1 / C.g)) (N.pb C { h := 0, β := 0, c := 0, a0 := 0, aT := 0, a1 := N.nU ↑i ↑j, a2 := 0, aw := 0 } ↑i ↑j)) + |N.oy (orb (↑k) (C.c ↑k)) ↑k ↑i| * (N.nU ↑i ↑j * √(1 / C.g)))
  have mm : ∀ {x a b : ℝ}, 0 ≤ a → a ≤ b → x ≤ a * nr G → x ≤ n * (b * √(1 / C.g)) := fun p q r => r.trans ((mul_le_mul q nG (nr_nn _) (p.trans q)).trans_eq (by ring))
  refine add ?_ (by rw [abs_neg, abs_mul, mul_left_comm]; rw [v.oy, ip_symm]; /-> ⊢ |N.oy (orb (↑k) (C.c ↑k)) ↑k ↑i| * |(ip (U i j)) G| ≤ |N.oy (orb (↑k) (C.c ↑k)) ↑k ↑i| * (n * (N.nU ↑i ↑j * √(1 / C.g))) -/ exact mul_le_mul_of_nonneg_left (mm (nr_nn _) nU (ip_cs _ _)) (abs_nonneg _))
  --> ⊢ |((JJ ((mulv (X.φ (orb (↑k) (C.c ↑k)))) (X.φ ↑k))) G) (U i j)| ≤ n * (N.dk (orb (↑k) (C.c ↑k)) ↑k * if C.c ↑i < 3 then N.xU (↑i) (↑j) (orb (↑i) (C.c ↑i)) * √(1 / C.g) else min (N.cU ↑i ↑j * √(1 / C.g)) (N.pb C { h := 0, β := 0, c := 0, a0 := 0, aT := 0, a1 := N.nU ↑i ↑j, a2 := 0, aw := 0 } ↑i ↑j))
  have dk := v.dk _ m k k.2 s.symm ne
  --> dk : m1 ((mulv (X.φ (orb (↑k) (C.c ↑k)))) (X.φ ↑k)) ≤ N.dk (orb (↑k) (C.c ↑k)) ↑k
  rw [JJ_eq, D1_symm, mul_left_comm]; refine (D1_ps.cs _ _).trans (mul_le_mul dk ?_ (Real.sqrt_nonneg _) ((Real.sqrt_nonneg _).trans dk))
  --> ⊢ √(((D1 w12) (den G (U i j))) (den G (U i j))) ≤ n * …
  split_ifs with oi
  --> oi : C.c ↑i < 3
  --> ⊢ √(((D1 w12) (den G (U i j))) (den G (U i j))) ≤ n * (N.xU (↑i) (↑j) (orb (↑i) (C.c ↑i)) * √(1 / C.g))
  · obtain ⟨m', s', e'⟩ := occ i oi
    --> m' : orb (↑i) (C.c ↑i) < 4;  s' : same (↑i) (orb (↑i) (C.c ↑i))
    --> e' : (PP i (X.φ (orb (↑i) (C.c ↑i)))) F = F
    rw [eF, RR_i h] at e'
    --> e' : ((tm i j k l) ((tp (X.φ (orb (↑i) (C.c ↑i)))) ((cn (X.φ (orb (↑i) (C.c ↑i)))) G))) ((tp (X.φ (orb (↑k) (C.c ↑k)))) (X.φ ↑l)) = ((tm i j k l) G) ((tp (X.φ (orb (↑k) (C.c ↑k)))) (X.φ ↑l))
    have eG := congrArg (ct i j k l (tp (X.φ (orb k (C.c k))) (X.φ l))) e'
    --> eG : ((ct i j k l) ((tp (X.φ (orb (↑k) (C.c ↑k)))) (X.φ ↑l))) (((tm i j k l) ((tp (X.φ (orb (↑i) (C.c ↑i)))) ((cn (X.φ (orb (↑i) (C.c ↑i)))) G))) ((tp (X.φ (orb (↑k) (C.c ↑k)))) (X.φ ↑l))) = ((ct i j k l) ((tp (X.φ (orb (↑k) (C.c ↑k)))) (X.φ ↑l))) (((tm i j k l) G) ((tp (X.φ (orb (↑k) (C.c ↑k)))) (X.φ ↑l)))
    simp only [ct_tm h, ip_tp, X.n1, X.n1 ⟨_, m⟩, mul_one, one_smul] at eG
    --> eG : (tp (X.φ (orb (↑i) (C.c ↑i)))) ((cn (X.φ (orb (↑i) (C.c ↑i)))) G) = G
    refine mm (Real.sqrt_nonneg _) (v.xU i j h.1 _ m' s') ?_
    --> ⊢ … ≤ √((D2 ((mul1 (X.φ (orb (↑i) (C.c ↑i)))) (U i j))) ((mul1 (X.φ (orb (↑i) (C.c ↑i)))) (U i j))) * nr G
    rw [← eG, nr_tp, X.nr1 m', one_mul]; refine le_trans (le_of_eq ?_) (m1_cn _ _)
    --> ⊢ √(((D1 w12) (den ((tp (X.φ (orb (↑i) (C.c ↑i)))) ((cn (X.φ (orb (↑i) (C.c ↑i)))) G)) (U i j))) (den ((tp (X.φ (orb (↑i) (C.c ↑i)))) ((cn (X.φ (orb (↑i) (C.c ↑i)))) G)) (U i j))) = m1 ((cn ((cn (X.φ (orb (↑i) (C.c ↑i)))) G)) (sw …))
    refine congrArg m1 (FS.ext fun x => ?_); generalize cn _ G = g
    --> x : Space;  g : V Space  ⊢ (den ((tp (X.φ (orb (↑i) (C.c ↑i)))) g) (U i j)) x = ((cn g) …) x
    simp [den_tp, cn, Split.con_apply, ← integral_const_mul, mul_left_comm]
  --> oi : ¬C.c ↑i < 3
  --> ⊢ √(((D1 w12) (den G (U i j))) (den G (U i j))) ≤ n * min (N.cU ↑i ↑j * √(1 / C.g)) (N.pb C { h := 0, β := 0, c := 0, a0 := 0, aT := 0, a1 := N.nU ↑i ↑j, a2 := 0, aw := 0 } ↑i ↑j)
  rw [mul_min_of_nonneg _ _ n0]; refine le_min (mm (Real.sqrt_nonneg _) (v.cU i j h.1) (m1_den _ _)) ?_
  --> ⊢ … ≤ n * N.pb C … ↑i ↑j
  rw [den_comm, mul_comm]; refine (m1_den _ _).trans (le_trans ?_ pG)
  --> ⊢ √√(2 * (T1 G) G * (ip G) G) * nr (U i j) ≤ ….g G
  simp only [Co.g, Co.f, zero_mul, zero_add, add_zero]; rw [mul_comm]; /-> ⊢ nr (U i j) * √√(2 * (T1 G) G * (ip G) G) ≤ N.nU ↑i ↑j * √√(2 * (T1 G) G * (ip G) G) -/ gcongr
end Bound

section Rough
variable {i j k l : Fin 4}
def sym6 (f : ℕ → ℕ → ℕ → ℕ → ℝ) (a b c d : ℕ) : ℝ := (f a b c d + f b a c d + f a c b d + f b c a d + f c a b d + f c b a d) / 6
def Sym (w : ℕ → ℕ → ℕ → ℕ → ℝ) : Prop := ∀ a b c d, w b a c d = w a b c d ∧ w a c b d = w a b c d
lemma sym_sym6 (f) : Sym (sym6 f) := fun a b c d => by unfold sym6; /-> ⊢ (f b a c d + f a b c d + f b c a d + f a c b d + f c b a d + f c a b d) / 6 = (f a b c d + f b a c d + f a c b d + f b c a d + f c a b d + f c b a d) / 6 ∧ (f a c b d + f c a b d + f a b c d + f c b a d + f b a c d + f b c a d) / 6 = (f a b c d + f b a c d + f a c b d + f b c a d + f c a b d + f c b a d) / 6 -/ constructor <;> ring
lemma S4_sym (f : ℕ → ℕ → ℕ → ℕ → ℝ) {w} (h : Sym w) : S4 (fun a b c d => sym6 f a b c d * w a b c d) = S4 fun a b c d => f a b c d * w a b c d := by
  have p : ∀ f : ℕ → ℕ → ℕ → ℕ → ℝ, S4 (fun a b c d => f b a c d * w a b c d) = S4 fun a b c d => f a b c d * w a b c d := fun f => by
    --> ⊢ (S4 fun a b c d => f b a c d * w a b c d) = S4 fun a b c d => f a b c d * w a b c d
    rw [← S4_01]; congr 1; funext a b c d; /-> a b c d : ℕ  ⊢ f a b c d * w b a c d = f a b c d * w a b c d -/ rw [(h a b c d).1]
  have q : ∀ f : ℕ → ℕ → ℕ → ℕ → ℝ, S4 (fun a b c d => f a c b d * w a b c d) = S4 fun a b c d => f a b c d * w a b c d := fun f => by
    --> ⊢ (S4 fun a b c d => f a c b d * w a b c d) = S4 fun a b c d => f a b c d * w a b c d
    rw [← S4_12]; congr 1; funext a b c d; /-> a b c d : ℕ  ⊢ f a b c d * w a c b d = f a b c d * w a b c d -/ rw [(h a b c d).2]
  simp only [sym6, div_eq_inv_mul, mul_assoc, add_mul, S4_mul, S4_add]
  --> ⊢ 6⁻¹ * ((((((S4 …) + S4 fun a b c d => f b a c d * w a b c d) + S4 fun a b c d => f a c b d * w a b c d) + S4 fun a b c d => f b c a d * w a b c d) + S4 fun a b c d => f c a b d * w a b c d) + S4 fun a b c d => f c b a d * w a b c d) = S4 fun a b c d => f a b c d * w a b c d
  linarith [p f, q f, p fun a b c d => f a c b d, q fun a b c d => f b a c d, p fun a b c d => f c a b d]

def nq (i : Fin 4) (u : V1) (F : V4) : ℝ := ip F (PP i u F)
lemma RR_ip (i f g F) : ip F (RR i f g F) = ip ((sp1 i).con f F) ((sp1 i).con g F) := Split.ip_con ..
lemma RR_hi (i f g F) : HI (fun y => ip f ((sp1 i).sl y F) * ip g ((sp1 i).sl y F)) (ip F (RR i f g F)) := by
  rw [RR_ip]; /-> ⊢ HI … ((ip (((sp1 i).con f) F)) (((sp1 i).con g) F)) -/ exact (hiI one (mulv ((sp1 i).con f F) ((sp1 i).con g F))).congr (fun y => by simp [Split.con_sl]) rfl
lemma nq_unit {u : V1} (h : ip u u = 1) (i F) : nq i u F = ip (PP i u F) (PP i u F) := by rw [ind_ip i, RR_RR, h, one_smul, nq]
structure Fam where
  n : ℕ
  u : ℕ → V1
def Fam.q (Y : Fam) (F : V4) : ℝ := ∑ k ∈ .range Y.n, nq 0 (Y.u k) F
def Fam.q1 (Y : Fam) (f : V1) : ℝ := ∑ k ∈ .range Y.n, ip (Y.u k) f * ip (Y.u k) f
lemma Fam.hi (Y : Fam) (F) : HI (fun y => Y.q1 ((sp1 0).sl y F)) (Y.q F) := HI.sum _ fun _ => RR_hi ..
def Fam.Baz (Y : Fam) (φ : V1) (j : ℕ) : Prop := ∀ G, nij 0 j * ∑ k ∈ .range Y.n, ip (asy 0 j (tp (Y.u k) φ)) G * ip (asy 0 j (tp (Y.u k) φ)) G ≤ B w12 G G
lemma Fam.Baz.lift {Y : Fam} {φ} {m : ℕ} (b : Y.Baz φ m) (n : ip φ φ = 1) (h : Dist 0 j k l) {F} (a : same 0 m → sx 0 j F = -F) : nij 0 m * Y.q (PP j φ F) ≤ WW 0 j F F := by
  refine HI.le (HI.mul (HI.sum _ fun t => ?_) _) ((sp2 h).hiB (ww 0 j) (fun _ => w12) (by simp [sp2_symm, h.ne]) F F) fun y => b _
  --> t : ℕ
  --> ⊢ HI (fun y => (ip ((asy 0 m) ((tp (Y.u t)) φ))) (((sp2 h).sl y) F) * (ip ((asy 0 m) ((tp (Y.u t)) φ))) (((sp2 h).sl y) F)) (nq 0 (Y.u t) ((PP j φ) F))
  refine (hiI one (mulv (ct k l 0 j (tp (Y.u t) φ) F) (ct k l 0 j (tp (Y.u t) φ) F))).congr (fun y => ?_) ?_
  --> y : X2
  --> ⊢ one y * ((mulv (((ct k l 0 j) ((tp (Y.u t)) φ)) F)) (((ct k l 0 j) ((tp (Y.u t)) φ)) F)) y = …
  · rw [asy_adj _ _ ip_sw, show asy 0 m ((sp2 h).sl y F) = (sp2 h).sl y F from ?_]; /-> ⊢ … = (ip ((tp (Y.u t)) φ)) (((sp2 h).sl y) F) * (ip ((tp (Y.u t)) φ)) (((sp2 h).sl y) F) -/ simp [ct_eq h.fl, Split.con_sl]
    --> ⊢ (asy 0 m) (((sp2 h).sl y) F) = ((sp2 h).sl y) F
    rw [asy_apply]; split_ifs with e; swap; /-> e : ¬same 0 m  ⊢ ((sp2 h).sl y) F = ((sp2 h).sl y) F -/ rfl
    --> e : same 0 m  ⊢ (1 / 2) • (((sp2 h).sl y) F - sw (((sp2 h).sl y) F)) = ((sp2 h).sl y) F
    rw [show sw ((sp2 h).sl y F) = -(sp2 h).sl y F from ?_]; /-> ⊢ (1 / 2) • (((sp2 h).sl y) F - -((sp2 h).sl y) F) = ((sp2 h).sl y) F -/ module
    --> ⊢ sw (((sp2 h).sl y) F) = -((sp2 h).sl y) F
    rw [← map_neg, ← a e]; ext x; simp only [sw_apply, Split.sl_apply, sx_apply]; congr 1; funext m
    --> b : Y.Baz φ m✝;  a : same 0 m✝ → (sx 0 j) F = -F;  e : same 0 m✝;  x : X2;  m : Fin 4
    --> ⊢ (sp2 h).e.symm ((x.2, x.1), y) m = ((sp2 h).e.symm (x, y) ∘ ⇑(Equiv.swap 0 j)) m
    rcases h.all m with rfl | rfl | rfl | rfl <;> simp [sp2_symm, h.ne, Equiv.swap_apply_def]
  --> ⊢ (II one) ((mulv (((ct k l 0 j) ((tp (Y.u t)) φ)) F)) (((ct k l 0 j) ((tp (Y.u t)) φ)) F)) = nq 0 (Y.u t) ((PP j φ) F)
  · rw [nq, ind_ip j, PP_comm h.1, RR_RR, n, one_smul, PP_PP h.fl, ip_tm h.fl]; /-> ⊢ … = (ip (((ct k l 0 j) ((tp (Y.u t)) φ)) F)) (((ct k l 0 j) ((tp (Y.u t)) φ)) F) -/ rfl

namespace Orb
variable (O : Orb)
def om (F : V4) (a b c d : ℕ) : ℝ := ip (O.Pj a b c d F) (O.Pj a b c d F)
def ta (F : V4) (i : Fin 4) (a b c d : ℕ) : ℝ := Ti i (O.Pj a b c d F) (O.Pj a b c d F)
variable {F : V4} (A : Anti F)
include A
lemma p01 (a b c d) : O.Pj b a c d F = -sx 0 1 (O.Pj a b c d F) := by rw [← O.Pj_01, A.s01]; /-> ⊢ (O.Pj b a c d) F = -(O.Pj b a c d) (-F) -/ simp
lemma p12 (a b c d) : O.Pj a c b d F = -sx 1 2 (O.Pj a b c d F) := by rw [← O.Pj_12, A.s12]; /-> ⊢ (O.Pj a c b d) F = -(O.Pj a c b d) (-F) -/ simp
lemma om_sym : Sym (O.om F) := fun a b c d => ⟨by rw [om, O.p01 A]; simp [om], by rw [om, O.p12 A]; /-> ⊢ (ip (-(sx 1 2) ((O.Pj a b c d) F))) (-(sx 1 2) ((O.Pj a b c d) F)) = O.om F a b c d -/ simp [om]⟩
lemma ta01 (i a b c d) : O.ta F i b a c d = O.ta F (Equiv.swap 0 1 i) a b c d := by rw [ta, O.p01 A]; /-> ⊢ ((Ti i) (-(sx 0 1) ((O.Pj a b c d) F))) (-(sx 0 1) ((O.Pj a b c d) F)) = O.ta F ((Equiv.swap 0 1) i) a b c d -/ simp [ta, Ti_sx]
lemma ta12 (i a b c d) : O.ta F i a c b d = O.ta F (Equiv.swap 1 2 i) a b c d := by rw [ta, O.p12 A]; /-> ⊢ ((Ti i) (-(sx 1 2) ((O.Pj a b c d) F))) (-(sx 1 2) ((O.Pj a b c d) F)) = O.ta F ((Equiv.swap 1 2) i) a b c d -/ simp [ta, Ti_sx]
lemma ta_1 (a b c d) : O.ta F 1 a b c d = O.ta F 0 b a c d := O.ta01 A 1 b a c d
lemma ta_2 (a b c d) : O.ta F 2 a b c d = O.ta F 0 c a b d := (O.ta12 A 2 a c b d).trans (O.ta_1 A ..)
lemma ta_0 (a b c d) : O.ta F 0 a c b d = O.ta F 0 a b c d := O.ta12 A 0 ..
lemma Pj_pauli {a} (h : a < 3) (c d) : O.Pj a a c d F = 0 := by
  rw [Pj_def, O.pj_lt h, O.pj_lt h]; /-> ⊢ (PP 0 (O.o 0 a)) ((PP 1 (O.o 1 a)) ((O.pj 2 c) ((O.pj 3 d) F))) = 0 -/ exact pauli (by decide) (by simp [O.sx_pj, Equiv.swap_apply_def, A.s01]) _
end Orb

abbrev valid (a b c d : ℕ) : Prop := (a = 3 ∨ a ≠ b) ∧ (a = 3 ∨ a ≠ c) ∧ (b = 3 ∨ b ≠ c) ∧ (d = 0 ∨ d = 3) ∧ (a = 3 ∨ b = 3 ∨ c = 3 ∨ d = 3)
lemma Orb.invalid (O : Orb) {F} (A : Anti F) (z : O.Pj 2 0 1 0 F = 0) {a b c d} (ha : a < 4) (hb : b < 4) (hc : c < 4) (hd : d < 4) (h : ¬valid a b c d) : O.Pj a b c d F = 0 := by
  have p : ∀ {a b c d}, O.Pj a b c d F = 0 → O.Pj b a c d F = 0 := fun e => by rw [O.p01 A, e]; /-> e : (O.Pj a✝ b✝ c✝ d✝) F = 0  ⊢ -(sx 0 1) 0 = 0 -/ simp
  have q : ∀ {a b c d}, O.Pj a b c d F = 0 → O.Pj a c b d F = 0 := fun e => by rw [O.p12 A, e]; /-> e : (O.Pj a✝ b✝ c✝ d✝) F = 0  ⊢ -(sx 1 2) 0 = 0 -/ simp
  by_cases e : a < 3 ∧ a = b; /-> e : a < 3 ∧ a = b -/ exact e.2 ▸ O.Pj_pauli A e.1 c d
  --> e : ¬(a < 3 ∧ a = b)
  by_cases f : a < 3 ∧ a = c; /-> f : a < 3 ∧ a = c -/ exact q (f.2 ▸ O.Pj_pauli A f.1 b d)
  --> f : ¬(a < 3 ∧ a = c)
  by_cases g : b < 3 ∧ b = c; /-> g : b < 3 ∧ b = c -/ exact p (q (g.2 ▸ O.Pj_pauli A g.1 a d))
  --> g : ¬(b < 3 ∧ b = c)
  by_cases k : d = 1 ∨ d = 2; rw [Orb.Pj_def, O.pj_lt (show d < 3 by omega)]; /-> k : d = 1 ∨ d = 2  ⊢ (O.pj 0 a) ((O.pj 1 b) ((O.pj 2 c) ((PP 3 (O.o 3 d)) F))) = 0 -/ simp [Orb.o, show d ≠ 0 by omega]
  --> k : ¬(d = 1 ∨ d = 2)
  obtain ⟨rfl, x, y, w⟩ : d = 0 ∧ a < 3 ∧ b < 3 ∧ c < 3 := by omega
  --> ⊢ (O.Pj a b c 0) F = 0
  have z1 := p z; have z2 := q z; have z3 := q z1; have z4 := p z2; have z5 := p z3
  --> z1 : (O.Pj 0 2 1 0) F = 0;  z2 : (O.Pj 2 1 0 0) F = 0;  z3 : (O.Pj 0 1 2 0) F = 0
  --> z4 : (O.Pj 1 2 0 0) F = 0;  z5 : (O.Pj 1 0 2 0) F = 0
  clear ha hb hc; interval_cases a <;> interval_cases b <;> interval_cases c <;> first | omega | with_reducible assumption

lemma Orb.Pj_sx (O : Orb) {F} (A : Anti F) (a b c d) (u v : Fin 4) (n : u ≠ v) (x : u ≠ 3) (y : v ≠ 3) (p : cf a b c d u = 3) (q : cf a b c d v = 3) : sx u v (O.Pj a b c d F) = -O.Pj a b c d F := by
  have o10 := O.pj_ord (show (0 : Fin 4) < 1 by decide)
  --> o10 : ∀ (m n : ℕ) (F : V4), (O.pj 1 m) ((O.pj 0 n) F) = (O.pj 0 n) ((O.pj 1 m) F)
  simp only [Orb.Pj_def, O.sx_pj x y, A u v n x y, map_neg, neg_inj]
  --> ⊢ (O.pj ((Equiv.swap u v) 0) a) ((O.pj ((Equiv.swap u v) 1) b) ((O.pj ((Equiv.swap u v) 2) c) ((O.pj ((Equiv.swap u v) 3) d) F))) = (O.pj 0 a) ((O.pj 1 b) ((O.pj 2 c) ((O.pj 3 d) F)))
  rcases (by omega : u = 0 ∨ u = 1 ∨ u = 2) with rfl | rfl | rfl <;> rcases (by omega : v = 0 ∨ v = 1 ∨ v = 2) with rfl | rfl | rfl <;> simp [cf] at p q <;> simp [Equiv.swap_apply_def, O.pj_ord, o10, p, q]
def ins (b c d : ℕ) : ℕ := if b ≠ 0 ∧ c ≠ 0 then (if d = 0 then 0 else 1) else if d ≠ 0 then 2 else if b + c = 1 then 3 else if b + c = 3 then 5 else 4
def ins3 (a b c : ℕ) : ℕ := if a = 0 ∨ b = 0 ∨ c = 0 then 6 else 7
lemma ins_comm (b c d) : ins c b d = ins b c d := by simp only [ins, and_comm, add_comm]
structure Ro where
  ε : ℕ → ℕ → ℝ
  κ : ℕ → ℝ
  δ : ℝ
  J : ℝ
  E : ℝ
  lam : ℕ → ℕ → ℕ → ℕ → ℝ
  loss : ℕ → ℕ → ℝ
  θ : ℕ → ℝ
namespace Ro
variable (R : Ro)
def A (a b c d : ℕ) : ℝ := 3 * R.ε (ins b c d) a + R.ε (ins3 a b c) d - R.E + (if a = 0 ∧ d = 0 ∧ b ≠ 0 ∧ c ≠ 0 then 3 * R.J - R.loss b c else 0)
  + if a = 3 ∧ b = 0 ∧ c = 3 ∧ d = 0 then -3 * R.δ else 0
def L := tab4 4 4 4 4 fun a b c d => 1 + sym6 R.lam a b c d
def As := tab4 4 4 4 4 fun a b c d => sym6 (fnA R.A) a b c d
def k0 (f : ℕ → ℝ) (a b c d : ℕ) : ℝ := if a = 3 then f (ins b c d) else 0
def k3 (f : ℕ → ℝ) (a b c d : ℕ) : ℝ := if d = 3 then f (ins3 a b c) else 0
def ks (f : ℕ → ℝ) (a b c d : ℕ) : ℝ := k0 f a b c d + k0 f b a c d + k0 f c a b d
def G := fnA fun a b c d s : ℕ => (R.As a b c d + ks R.θ a b c d * R.ε (8 + s / 4 % 4) 3 + k3 R.θ a b c d * R.ε (12 + s % 4) 3) / R.L a b c d
def ke (q I : ℕ) : ℝ := R.κ I + R.θ I * R.κ q
def kk := fnA fun a b c d s i j : ℕ =>
  (if i = 3 then k3 (R.ke (12 + s % 4)) a b c d else ks (R.ke (8 + s / 4 % 4)) a b c d / if j ≠ 3 ∧ cf a b c d j = 3 then 2 else 1) / R.L a b c d
def sel (a b c d s : ℕ) : ℕ := if 0 < R.G a b c d s then s else 0
def cfg (a b c d : ℕ) : Cfg := ⟨cf a b c d, fun s => R.G a b c d (R.sel a b c d s), fun s => R.kk a b c d (R.sel a b c d s)⟩
def fm (n : ℕ) (i : Fin 4) (F : V4) : ℝ := R.κ n * Ti i F F + R.θ n * hh i F F
def lhs (R : Ro) (O : Orb) (n : ℕ) (i : Fin 4) (F : V4) : ℝ := ∑ m ∈ .range 4, R.ε n m * ip (O.pj i m F) (O.pj i m F)
def One (R : Ro) (O : Orb) (n : ℕ) (i : Fin 4) (x : V4 → ℝ) : Prop := ∀ F, R.fm n i (O.pj i 3 F) + R.lhs O n i F ≤ hh i F F + x F
def Qs (O : Orb) : Prop := ∀ s < 4, R.One O (8 + s) 0 (fun _ => 0) ∧ R.One O (12 + s) 3 fun _ => 0
def t0 (O : Orb) (F : V4) (a b c d : ℕ) : ℝ := if a = 3 then R.fm (ins b c d) 0 (O.Pj a b c d F) else 0
def t3 (O : Orb) (F : V4) (a b c d : ℕ) : ℝ := if d = 3 then R.fm (ins3 a b c) 3 (O.Pj a b c d F) else 0
def raw (O : Orb) (F : V4) (a b c d : ℕ) : ℝ := sym6 R.A a b c d * O.om F a b c d + R.t0 O F a b c d + R.t0 O F b a c d + R.t0 O F c a b d + R.t3 O F a b c d
def nn (O : Orb) (F : V4) (a b c d : ℕ) : ℝ := R.raw O F a b c d / R.L a b c d
def bb (N : Nums) := fnA fun t a b c d : ℕ => if valid a b c d then (if t = 0 then N.bs (R.cfg a b c d) 0 3 else Sd (N.bt (R.cfg a b c d))) else 0
def bs (N : Nums) := R.bb N 0
def b (N : Nums) := tab4 4 4 4 4 (R.bb N 1)
def ok (N : Nums) : Prop := (∀ i : ℕ, i < 16 → 0 < R.κ i ∧ 0 ≤ R.θ i ∧ (i < 8 ∨ R.θ i = 0)) ∧ 0 ≤ R.δ ∧
  (∀ a : ℕ, a < 4 → ∀ b : ℕ, b < 4 → ∀ c : ℕ, c < 4 → ∀ d : ℕ, d < 4 → 0 < R.lam a b c d ∧ (¬valid a b c d ∨ 0 < R.G a b c d 0)) ∧
  ∀ b : ℕ, b < 4 → ∀ c : ℕ, c < 4 → b = 0 ∨ c = 0 ∨ ∑ a ∈ .range 4, ∑ d ∈ .range 4, 9 * R.bs N a b c d ^ 2 / R.lam a b c d ≤ R.loss b c
def eta (N : Nums) : ℝ := S4 fun a b c d => sym6 (R.b N) a b c d ^ 2

lemma nn_sym (O : Orb) {F} (A : Anti F) : Sym (R.nn O F) := fun a b c d => by
  --> ⊢ R.nn O F b a c d = R.nn O F a b c d ∧ R.nn O F a c b d = R.nn O F a b c d
  have k : ∀ a b c, R.t0 O F a c b d = R.t0 O F a b c d := fun a b c => by rw [t0, ins_comm, O.p12 A]; /-> ⊢ (if a = 3 then R.fm (ins b c d) 0 (-(sx 1 2) ((O.Pj a b c d) F)) else 0) = R.t0 O F a b c d -/ simp [t0, fm, Ti_sx, hh_sx, Equiv.swap_apply_def]
  have k1 : R.t3 O F b a c d = R.t3 O F a b c d := by rw [t3, O.p01 A]; /-> ⊢ (if d = 3 then R.fm (ins3 b a c) 3 (-(sx 0 1) ((O.Pj a b c d) F)) else 0) = R.t3 O F a b c d -/ simp [t3, fm, Ti_sx, hh_sx, Equiv.swap_apply_def, ins3, or_left_comm]
  have k2 : R.t3 O F a c b d = R.t3 O F a b c d := by rw [t3, O.p12 A]; /-> ⊢ (if d = 3 then R.fm (ins3 a c b) 3 (-(sx 1 2) ((O.Pj a b c d) F)) else 0) = R.t3 O F a b c d -/ simp [t3, fm, Ti_sx, hh_sx, Equiv.swap_apply_def, ins3, or_comm]
  simp only [nn, raw, L, tab4]; constructor
  --> ⊢ (sym6 R.A b a c d * O.om F b a c d + R.t0 O F b a c d + R.t0 O F a b c d + R.t0 O F c b a d + R.t3 O F b a c d) / (1 + sym6 R.lam b a c d) = (sym6 R.A a b c d * O.om F a b c d + R.t0 O F a b c d + R.t0 O F b a c d + R.t0 O F c a b d + R.t3 O F a b c d) / (1 + sym6 R.lam a b c d)
  · rw [(sym_sym6 R.A a b c d).1, (sym_sym6 R.lam a b c d).1, (O.om_sym A a b c d).1, k1, k c a b]; /-> ⊢ (sym6 R.A a b c d * O.om F a b c d + R.t0 O F b a c d + R.t0 O F a b c d + R.t0 O F c a b d + R.t3 O F a b c d) / (1 + sym6 R.lam a b c d) = … -/ ring
  --> ⊢ (sym6 R.A a c b d * O.om F a c b d + R.t0 O F a c b d + R.t0 O F c a b d + R.t0 O F b a c d + R.t3 O F a c b d) / (1 + sym6 R.lam a c b d) = (sym6 R.A a b c d * O.om F a b c d + R.t0 O F a b c d + R.t0 O F b a c d + R.t0 O F c a b d + R.t3 O F a b c d) / (1 + sym6 R.lam a b c d)
  · rw [(sym_sym6 R.A a b c d).2, (sym_sym6 R.lam a b c d).2, (O.om_sym A a b c d).2, k2, k a b c]; /-> ⊢ (… + R.t0 O F c a b d + R.t0 O F b a c d + R.t3 O F a b c d) / (1 + sym6 R.lam a b c d) = (sym6 R.A a b c d * O.om F a b c d + R.t0 O F a b c d + R.t0 O F b a c d + R.t0 O F c a b d + R.t3 O F a b c d) / (1 + sym6 R.lam a b c d) -/ ring

variable {R} {N : Nums} {X : Tr} {U : Fin 4 → Fin 4 → V2}
lemma L_pos (ok : R.ok N) {a b c d} (ha : a < 4) (hb : b < 4) (hc : c < 4) (hd : d < 4) : 0 < R.L a b c d := by
  have p := fun {a b c} ha hb hc => (ok.2.2.1 a ha b hb c hc d hd).1
  --> p : ∀ {a b c : ℕ}, a < 4 → b < 4 → c < 4 → 0 < R.lam a b c d
  simp only [L, tab4, sym6]; /-> ⊢ 0 < 1 + (R.lam a b c d + R.lam b a c d + R.lam a c b d + R.lam b c a d + R.lam c a b d + R.lam c b a d) / 6 -/ linarith [p ha hb hc, p hb ha hc, p ha hc hb, p hb hc ha, p hc ha hb, p hc hb ha]

lemma each (ok : R.ok N) (qs : R.Qs X.toOrb) (v : N.Valid X U) {F} (A : Anti F) (z : X.Pj 2 0 1 0 F = 0) {a b c d} (ha : a < 4) (hb : b < 4) (hc : c < 4) (hd : d < 4) :
    0 ≤ R.nn X.toOrb F a b c d ∧ |X.Res U (X.Pj a b c d F)| ≤ R.b N a b c d * √(R.nn X.toOrb F a b c d) ∧
    ∀ H, |X.σ 0 3 (ct 0 3 1 2 H (X.Pj a b c d F))| ≤ √(R.nn X.toOrb F a b c d) * (R.bs N a b c d * nr H) := by
  by_cases h : valid a b c d; swap
  --> h : ¬valid a b c d
  · have e := X.invalid A z ha hb hc hd h
    --> e : (X.Pj a b c d) F = 0
    simp [nn, raw, t0, t3, fm, Orb.om, X.p01 A a b c, X.p01 A a c b, X.p12 A a b c, e]
  --> h : valid a b c d
  have l := L_pos ok ha hb hc hd
  --> l : 0 < R.L a b c d
  have g : ∀ s, 0 < R.G a b c d (R.sel a b c d s) := fun s => by unfold sel; split_ifs with e; /-> s : ℕ;  e : 0 < R.G a b c d s  ⊢ 0 < R.G a b c d s -/ exacts [e, (ok.2.2.1 a ha b hb c hc d hd).2.resolve_left (not_not.2 h)]
  have i0 : ∀ b c, ins b c d < 16 := fun b c => by unfold ins; /-> hb : b✝ < 4;  hc : c✝ < 4;  h : valid a b✝ c✝ d;  l : 0 < R.L a b✝ c✝ d;  g : ∀ (s : ℕ), 0 < R.G a b✝ c✝ d (R.sel a b✝ c✝ d s)  ⊢ (if b ≠ 0 ∧ c ≠ 0 then if d = 0 then 0 else 1 else if d ≠ 0 then 2 else if b + c = 1 then 3 else if b + c = 3 then 5 else 4) < 16 -/ split_ifs <;> omega
  have i3 : ins3 a b c < 16 := by unfold ins3; /-> ⊢ (if a = 0 ∨ b = 0 ∨ c = 0 then 6 else 7) < 16 -/ split_ifs <;> omega
  have kp : ∀ {q I}, q < 16 → I < 16 → 0 < R.ke q I := fun x y => add_pos_of_pos_of_nonneg (ok.1 _ y).1 (mul_nonneg (ok.1 _ y).2.1 (ok.1 _ x).1.le)
  have t0 : ∀ i a b c, 0 ≤ X.ta F i a b c d := fun _ _ _ _ => (Ti_ps _).nn _
  have lo : ∀ {q I i a b c}, 8 ≤ q ∧ q < 16 → I < 16 → R.One X.toOrb q i (fun _ => 0) → a < 4 → b < 4 → c < 4 → cf a b c d i = 3 →
      R.ke q I * X.ta F i a b c d + R.θ I * R.ε q 3 * X.om F a b c d ≤ R.fm I i (X.Pj a b c d F) := fun {q I i a b c} x y o ha hb hc e => by
    --> ha✝ : a✝ < 4;  hb✝ : b✝ < 4;  hc✝ : c✝ < 4;  h : valid a✝ b✝ c✝ d;  l : 0 < R.L a✝ b✝ c✝ d
    --> g : ∀ (s : ℕ), 0 < R.G a✝ b✝ c✝ d (R.sel a✝ b✝ c✝ d s);  i3 : ins3 a✝ b✝ c✝ < 16;  q I : ℕ;  i : Fin 4
    --> x : 8 ≤ q ∧ q < 16;  y : I < 16;  o : R.One X.toOrb q i fun x => 0;  e : cf a b c d ↑i = 3
    --> ⊢ R.ke q I * X.ta F i a b c d + R.θ I * R.ε q 3 * X.om F a b c d ≤ R.fm I i ((X.Pj a b c d) F)
    have := o (X.Pj a b c d F)
    --> this : R.fm q i ((X.pj i 3) ((X.Pj a b c d) F)) + R.lhs X.toOrb q i ((X.Pj a b c d) F) ≤ ((hh i) ((X.Pj a b c d) F)) ((X.Pj a b c d) F) + (fun x => 0) ((X.Pj a b c d) F)
    simp [lhs, fm, Finset.sum_range_succ, (X.Pj_cf ha hb hc hd F).pj i, e, (ok.1 q x.2).2.2.resolve_left (by omega)] at this
    --> this : R.κ q * ((Ti i) ((X.Pj a b c d) F)) ((X.Pj a b c d) F) + R.ε q 3 * (ip ((X.Pj a b c d) F)) ((X.Pj a b c d) F) ≤ …
    simp only [ke, fm, Orb.ta, Orb.om]; /-> ⊢ (R.κ I + R.θ I * R.κ q) * ((Ti i) ((X.Pj a b c d) F)) ((X.Pj a b c d) F) + R.θ I * R.ε q 3 * (ip ((X.Pj a b c d) F)) ((X.Pj a b c d) F) ≤ R.κ I * ((Ti i) ((X.Pj a b c d) F)) ((X.Pj a b c d) F) + R.θ I * ((hh i) ((X.Pj a b c d) F)) ((X.Pj a b c d) F) -/ linarith [mul_le_mul_of_nonneg_left this (ok.1 I y).2.1]
  --> lo : ∀ {q I : ℕ} {i : Fin 4} {a b c : ℕ}, 8 ≤ q ∧ q < 16 → I < 16 → (R.One X.toOrb q i fun x => 0) → a < 4 → b < 4 → c < 4 → cf a b c d ↑i = 3 → R.ke q I * X.ta F i a b c d + R.θ I * R.ε q 3 * X.om F a b c d ≤ R.fm I i ((X.Pj a b c d) F)
  have key : ∀ s, ∃ α β, 0 ≤ α ∧ 0 ≤ β ∧ R.G a b c d s * X.om F a b c d + α + β ≤ R.nn X.toOrb F a b c d ∧ ∀ (i : Fin 4) j, cf a b c d i = 3 → 0 < R.kk a b c d s i j ∧
      R.kk a b c d s i j * X.ta F i a b c d = if (i : ℕ) = 3 then β else α / if j ≠ 3 ∧ cf a b c d j = 3 then 2 else 1 := fun s => by
    --> s : ℕ
    --> ⊢ ∃ α β, 0 ≤ α ∧ 0 ≤ β ∧ R.G a b c d s * X.om F a b c d + α + β ≤ R.nn X.toOrb F a b c d ∧ ∀ (i : Fin 4) (j : ℕ), cf a b c d ↑i = 3 → 0 < R.kk a b c d s (↑i) j ∧ R.kk a b c d s (↑i) j * X.ta F i a b c d = if ↑i = 3 then β else α / if j ≠ 3 ∧ cf a b c d j = 3 then 2 else 1
    have q1 := (qs (s / 4 % 4) (by omega)).1; have q2 := (qs (s % 4) (by omega)).2
    --> q1 : R.One X.toOrb (8 + s / 4 % 4) 0 fun x => 0;  q2 : R.One X.toOrb (12 + s % 4) 3 fun x => 0
    have x : 8 ≤ 8 + s / 4 % 4 ∧ 8 + s / 4 % 4 < 16 := by omega
    have y : 8 ≤ 12 + s % 4 ∧ 12 + s % 4 < 16 := by omega
    simp only [G, kk, fnA]; generalize 8 + s / 4 % 4 = u at q1 x; generalize 12 + s % 4 = w at q2 y
    --> u : ℕ;  q1 : R.One X.toOrb u 0 fun x => 0;  x : 8 ≤ u ∧ u < 16;  w : ℕ
    --> q2 : R.One X.toOrb w 3 fun x => 0;  y : 8 ≤ w ∧ w < 16  ⊢ (long)
    have k0 : ∀ a b c, 0 ≤ Ro.k0 (R.ke u) a b c d := fun a b c => by have := kp x.2 (i0 b c); unfold Ro.k0; /-> ha : a✝ < 4;  hb : b✝ < 4;  hc : c✝ < 4;  h : valid a✝ b✝ c✝ d;  l : 0 < R.L a✝ b✝ c✝ d;  g : ∀ (s : ℕ), 0 < R.G a✝ b✝ c✝ d (R.sel a✝ b✝ c✝ d s);  i3 : ins3 a✝ b✝ c✝ < 16;  this : 0 < R.ke u (ins b c d)  ⊢ 0 ≤ if a = 3 then R.ke u (ins b c d) else 0 -/ positivity
    have k3 : 0 ≤ Ro.k3 (R.ke w) a b c d := by have := kp y.2 i3; unfold Ro.k3; /-> this : 0 < R.ke w (ins3 a b c)  ⊢ 0 ≤ if d = 3 then R.ke w (ins3 a b c) else 0 -/ positivity
    refine ⟨(Ro.k0 (R.ke u) a b c d * X.ta F 0 a b c d + Ro.k0 (R.ke u) b a c d * X.ta F 0 b a c d + Ro.k0 (R.ke u) c a b d * X.ta F 0 c a b d) / R.L a b c d,
      Ro.k3 (R.ke w) a b c d * X.ta F 3 a b c d / R.L a b c d, div_nonneg (by repeat' first | apply add_nonneg | exact mul_nonneg (k0 ..) (t0 ..)) l.le, div_nonneg (mul_nonneg k3 (t0 ..)) l.le, ?_, fun i j e => ?_⟩
    --> ⊢ (R.As a b c d + ks R.θ a b c d * R.ε u 3 + Ro.k3 R.θ a b c d * R.ε w 3) / R.L a b c d * X.om F a b c d + (Ro.k0 (R.ke u) a b c d * X.ta F 0 a b c d + Ro.k0 (R.ke u) b a c d * X.ta F 0 b a c d + Ro.k0 (R.ke u) c a b d * X.ta F 0 c a b d) / R.L a b c d + Ro.k3 (R.ke w) a b c d * X.ta F 3 a b c d / R.L a b c d ≤ R.nn X.toOrb F a b c d
    · have p : ∀ {a b c}, a < 4 → b < 4 → c < 4 → Ro.k0 (R.ke u) a b c d * X.ta F 0 a b c d + Ro.k0 R.θ a b c d * R.ε u 3 * X.om F a b c d ≤ R.t0 X.toOrb F a b c d := fun ha hb hc => by
        --> ha : a✝ < 4;  hb : b✝ < 4;  hc : c✝ < 4
        --> ⊢ Ro.k0 (R.ke u) a✝ b✝ c✝ d * X.ta F 0 a✝ b✝ c✝ d + Ro.k0 R.θ a✝ b✝ c✝ d * R.ε u 3 * X.om F a✝ b✝ c✝ d ≤ R.t0 X.toOrb F a✝ b✝ c✝ d
        unfold Ro.k0 Ro.t0; split_ifs with e; /-> e : a✝ = 3  ⊢ R.ke u (ins b✝ c✝ d) * X.ta F 0 a✝ b✝ c✝ d + R.θ (ins b✝ c✝ d) * R.ε u 3 * X.om F a✝ b✝ c✝ d ≤ R.fm (ins b✝ c✝ d) 0 ((X.Pj a✝ b✝ c✝ d) F) -/ exacts [lo x (i0 ..) q1 ha hb hc e, by simp]
      have q : Ro.k3 (R.ke w) a b c d * X.ta F 3 a b c d + Ro.k3 R.θ a b c d * R.ε w 3 * X.om F a b c d ≤ R.t3 X.toOrb F a b c d := by
        unfold Ro.k3 Ro.t3; split_ifs with e; /-> e : d = 3  ⊢ R.ke w (ins3 a b c) * X.ta F 3 a b c d + R.θ (ins3 a b c) * R.ε w 3 * X.om F a b c d ≤ R.fm (ins3 a b c) 3 ((X.Pj a b c d) F) -/ exacts [lo y i3 q2 ha hb hc e, by simp]
      have p2 := p hb ha hc; have p3 := p hc ha hb; rw [(X.om_sym A a b c d).1] at p2; rw [(X.om_sym A a c b d).1, (X.om_sym A a b c d).2] at p3
      --> p2 : Ro.k0 (R.ke u) b a c d * X.ta F 0 b a c d + Ro.k0 R.θ b a c d * R.ε u 3 * X.om F a b c d ≤ R.t0 X.toOrb F b a c d
      --> p3 : Ro.k0 (R.ke u) c a b d * X.ta F 0 c a b d + Ro.k0 R.θ c a b d * R.ε u 3 * X.om F a b c d ≤ R.t0 X.toOrb F c a b d
      rw [div_mul_eq_mul_div, ← add_div, ← add_div]; refine div_le_div_of_nonneg_right ?_ l.le
      --> ⊢ … * X.om F a b c d + … + … ≤ R.raw X.toOrb F a b c d
      simp only [raw, As, tab4, fnA, ks]; /-> ⊢ (sym6 R.A a b c d + (Ro.k0 R.θ a b c d + Ro.k0 R.θ b a c d + Ro.k0 R.θ c a b d) * R.ε u 3 + Ro.k3 R.θ a b c d * R.ε w 3) * X.om F a b c d + … + … ≤ sym6 R.A a b c d * X.om F a b c d + R.t0 X.toOrb F a b c d + R.t0 X.toOrb F b a c d + R.t0 X.toOrb F c a b d + R.t3 X.toOrb F a b c d -/ linarith only [p ha hb hc, p2, p3, q]
    --> i : Fin 4;  j : ℕ;  e : cf a b c d ↑i = 3  ⊢ (long)
    have z0 : 0 < if j ≠ 3 ∧ cf a b c d j = 3 then (2 : ℝ) else 1 := by positivity
    generalize (if j ≠ 3 ∧ cf a b c d j = 3 then (2 : ℝ) else 1) = z at z0
    --> z : ℝ;  z0 : 0 < z
    --> ⊢ 0 < (if ↑i = 3 then Ro.k3 (R.ke w) a b c d else ks (R.ke u) a b c d / z) / R.L a b c d ∧ (if ↑i = 3 then Ro.k3 (R.ke w) a b c d else ks (R.ke u) a b c d / z) / R.L a b c d * X.ta F i a b c d = if ↑i = 3 then Ro.k3 (R.ke w) a b c d * X.ta F 3 a b c d / R.L a b c d else (Ro.k0 (R.ke u) a b c d * X.ta F 0 a b c d + Ro.k0 (R.ke u) b a c d * X.ta F 0 b a c d + Ro.k0 (R.ke u) c a b d * X.ta F 0 c a b d) / R.L a b c d / z
    have s := X.ta_0 A; have p := k0 a b c; have q := k0 b a c; have r := k0 c a b
    --> s : ∀ (a b c d : ℕ), X.ta F 0 a c b d = X.ta F 0 a b c d;  p : 0 ≤ Ro.k0 (R.ke u) a b c d
    --> q : 0 ≤ Ro.k0 (R.ke u) b a c d;  r : 0 ≤ Ro.k0 (R.ke u) c a b d
    have t : ∀ b c, 0 < Ro.k0 (R.ke u) 3 b c d := fun b c => kp x.2 (i0 b c)
    rcases (by omega : i = 0 ∨ i = 1 ∨ i = 2 ∨ i = 3) with rfl | rfl | rfl | rfl <;> simp [cf] at e <;> subst e <;> simp only [ks, X.ta_1 A, X.ta_2 A]
    --> ha : 3 < 4;  h : valid 3 b c d;  l : 0 < R.L 3 b c d
    --> g : ∀ (s : ℕ), 0 < R.G 3 b c d (R.sel 3 b c d s);  i3 : ins3 3 b c < 16
    --> k3 : 0 ≤ Ro.k3 (R.ke w) 3 b c d;  p : 0 ≤ Ro.k0 (R.ke u) 3 b c d;  q : 0 ≤ Ro.k0 (R.ke u) b 3 c d
    --> r : 0 ≤ Ro.k0 (R.ke u) c 3 b d  ⊢ (long)
    · exact ⟨by have := t b c; rw [if_neg (by simp)]; positivity, by by_cases x : b = 3 <;> by_cases y : c = 3 <;> simp [Ro.k0, x, y, s 3 b 3] <;> ring⟩
    --> hb : 3 < 4;  h : valid a 3 c d;  l : 0 < R.L a 3 c d
    --> g : ∀ (s : ℕ), 0 < R.G a 3 c d (R.sel a 3 c d s);  i3 : ins3 a 3 c < 16
    --> k3 : 0 ≤ Ro.k3 (R.ke w) a 3 c d;  p : 0 ≤ Ro.k0 (R.ke u) a 3 c d;  q : 0 ≤ Ro.k0 (R.ke u) 3 a c d
    --> r : 0 ≤ Ro.k0 (R.ke u) c a 3 d  ⊢ (long)
    · exact ⟨by have := t a c; rw [if_neg (by simp)]; positivity, by by_cases x : a = 3 <;> by_cases y : c = 3 <;> simp [Ro.k0, x, y] <;> ring⟩
    --> hc : 3 < 4;  h : valid a b 3 d;  l : 0 < R.L a b 3 d
    --> g : ∀ (s : ℕ), 0 < R.G a b 3 d (R.sel a b 3 d s);  i3 : ins3 a b 3 < 16
    --> k3 : 0 ≤ Ro.k3 (R.ke w) a b 3 d;  p : 0 ≤ Ro.k0 (R.ke u) a b 3 d;  q : 0 ≤ Ro.k0 (R.ke u) b a 3 d
    --> r : 0 ≤ Ro.k0 (R.ke u) 3 a b d  ⊢ (long)
    · exact ⟨by have := t a b; rw [if_neg (by simp)]; positivity, by by_cases x : a = 3 <;> by_cases y : b = 3 <;> simp [Ro.k0, x, y, s 3 b 3] <;> ring⟩
    --> hd : 3 < 4;  h : valid a b c 3;  l : 0 < R.L a b c 3
    --> g : ∀ (s : ℕ), 0 < R.G a b c 3 (R.sel a b c 3 s);  i0 : ∀ (b c : ℕ), ins b c 3 < 16
    --> t0 : ∀ (i : Fin 4) (a b c : ℕ), 0 ≤ X.ta F i a b c 3
    --> lo : ∀ {q I : ℕ} {i : Fin 4} {a b c : ℕ}, 8 ≤ q ∧ q < 16 → I < 16 → (R.One X.toOrb q i fun x => 0) → a < 4 → b < 4 → c < 4 → cf a b c 3 ↑i = 3 → R.ke q I * X.ta F i a b c 3 + R.θ I * R.ε q 3 * X.om F a b c 3 ≤ R.fm I i ((X.Pj a b c 3) F)
    --> k0 : ∀ (a b c : ℕ), 0 ≤ Ro.k0 (R.ke u) a b c 3;  k3 : 0 ≤ Ro.k3 (R.ke w) a b c 3
    --> p : 0 ≤ Ro.k0 (R.ke u) a b c 3;  q : 0 ≤ Ro.k0 (R.ke u) b a c 3;  r : 0 ≤ Ro.k0 (R.ke u) c a b 3
    --> t : ∀ (b c : ℕ), 0 < Ro.k0 (R.ke u) 3 b c 3  ⊢ (long)
    · exact ⟨div_pos (kp y.2 i3) l, by simp; /-> ⊢ Ro.k3 (R.ke w) a b c 3 / R.L a b c 3 * X.ta F 3 a b c 3 = Ro.k3 (R.ke w) a b c 3 * X.ta F 3 a b c 3 / R.L a b c 3 -/ ring⟩
  have n0 : 0 ≤ R.nn X.toOrb F a b c d := by
    obtain ⟨α, β, x, y, k, -⟩ := key (R.sel a b c d 0); /-> α β : ℝ;  x : 0 ≤ α;  y : 0 ≤ β;  k : R.G a b c d (R.sel a b c d 0) * X.om F a b c d + α + β ≤ R.nn X.toOrb F a b c d -/ linarith only [x, y, k, mul_nonneg (g 0).le (show 0 ≤ X.om F a b c d from ip_ps.nn _)]
  simp only [Ro.b, bs, bb, fnA, tab4, if_pos h, if_true, one_ne_zero, if_false]
  --> ⊢ 0 ≤ R.nn X.toOrb F a b c d ∧ |(X.Res U) ((X.Pj a b c d) F)| ≤ Sd (N.bt (R.cfg a b c d)) * √(R.nn X.toOrb F a b c d) ∧ ∀ (H : V2), … ≤ √(R.nn X.toOrb F a b c d) * (N.bs (R.cfg a b c d) 0 3 * nr H)
  refine ⟨n0, v.bound (R.cfg a b c d) (X.Pj_cf ha hb hc hd F) (X.Pj_sx A a b c d) h.2.2.2.1 g (fun s i hi j _ e => ?_) (Real.sqrt_nonneg _) fun s i j ne => ?_⟩ <;>
    obtain ⟨α, β, x, y, k, m⟩ := key (R.sel a b c d s)
  --> s i : ℕ;  hi : i < 4;  j : ℕ;  x✝ : j < 4;  e : (R.cfg a b c d).c i = 3;  α β : ℝ;  x : 0 ≤ α
  --> y : 0 ≤ β;  k : R.G a b c d (R.sel a b c d s) * X.om F a b c d + α + β ≤ R.nn X.toOrb F a b c d
  --> m : ∀ (i : Fin 4) (j : ℕ), cf a b c d ↑i = 3 → 0 < R.kk a b c d (R.sel a b c d s) (↑i) j ∧ R.kk a b c d (R.sel a b c d s) (↑i) j * X.ta F i a b c d = if ↑i = 3 then β else α / if j ≠ 3 ∧ cf a b c d j = 3 then 2 else 1
  --> ⊢ 0 < (R.cfg a b c d).k s i j
  · exact (m ⟨i, hi⟩ j e).1
  --> s : ℕ;  i j : Fin 4;  ne : i ≠ j;  α β : ℝ;  x : 0 ≤ α;  y : 0 ≤ β
  --> k : R.G a b c d (R.sel a b c d s) * X.om F a b c d + α + β ≤ R.nn X.toOrb F a b c d
  --> m : ∀ (i : Fin 4) (j : ℕ), cf a b c d ↑i = 3 → 0 < R.kk a b c d (R.sel a b c d s) (↑i) j ∧ R.kk a b c d (R.sel a b c d s) (↑i) j * X.ta F i a b c d = if ↑i = 3 then β else α / if j ≠ 3 ∧ cf a b c d j = 3 then 2 else 1
  --> ⊢ (R.cfg a b c d).G s * (ip ((X.Pj a b c d) F)) ((X.Pj a b c d) F) + (R.cfg a b c d).y ((X.Pj a b c d) F) s i j + (R.cfg a b c d).y ((X.Pj a b c d) F) s j i ≤ √(R.nn X.toOrb F a b c d) ^ 2
  have ey : ∀ i j : Fin 4, (R.cfg a b c d).y (X.Pj a b c d F) s i j = if cf a b c d i = 3 then (if (i : ℕ) = 3 then β else α / if (j : ℕ) ≠ 3 ∧ cf a b c d j = 3 then 2 else 1) else 0 :=
    fun i j => if_ctx_congr Iff.rfl (fun e => (m i j e).2) fun _ => rfl
  rw [Real.sq_sqrt n0, ey, ey, add_assoc]; rw [add_assoc] at k; refine le_trans (add_le_add le_rfl ?_) k
  --> k : R.G a b c d (R.sel a b c d s) * X.om F a b c d + (α + β) ≤ R.nn X.toOrb F a b c d
  --> ⊢ ((if cf a b c d ↑i = 3 then if ↑i = 3 then β else α / if ↑j ≠ 3 ∧ cf a b c d ↑j = 3 then 2 else 1 else 0) + if cf a b c d ↑j = 3 then if ↑j = 3 then β else α / if ↑i ≠ 3 ∧ cf a b c d ↑i = 3 then 2 else 1 else 0) ≤ α + β
  clear * - x y ne; split_ifs <;> first | linarith | omega

theorem fine (ok : R.ok N) (qs : R.Qs X.toOrb) (v : N.Valid X U) {F} (A : Anti F) (z : X.Pj 2 0 1 0 F = 0) (t : ℝ) :
    0 ≤ S4 (R.nn X.toOrb F) + 2 * t * X.Res U F + t ^ 2 * R.eta N := by
  have h1 := S4_abs fun a ha b hb c hc d hd => (each ok qs v A z ha hb hc hd).2.1
  --> h1 : |S4 fun a b c d => (X.Res U) ((X.Pj a b c d) F)| ≤ S4 fun a b c d => R.b N a b c d * √(R.nn X.toOrb F a b c d)
  rw [X.S4_Pj, ← S4_sym _ fun a b c d => (R.nn_sym X.toOrb A a b c d).imp (congrArg Real.sqrt) (congrArg Real.sqrt)] at h1
  --> h1 : |(X.Res U) F| ≤ S4 fun a b c d => sym6 (R.b N) a b c d * √(R.nn X.toOrb F a b c d)
  have h2 := S4_le (f := fun a b c d => 2 * |t| * (sym6 (R.b N) a b c d * √(R.nn X.toOrb F a b c d))) (g := fun a b c d => R.nn X.toOrb F a b c d + t ^ 2 * sym6 (R.b N) a b c d ^ 2)
    fun a ha b hb c hc d hd => by
      --> a : ℕ;  ha : a < 4;  b : ℕ;  hb : b < 4;  c : ℕ;  hc : c < 4;  d : ℕ;  hd : d < 4
      --> ⊢ 2 * |t| * (sym6 (R.b N) a b c d * √(R.nn X.toOrb F a b c d)) ≤ R.nn X.toOrb F a b c d + t ^ 2 * sym6 (R.b N) a b c d ^ 2
      have := sq_nonneg (√(R.nn X.toOrb F a b c d) - |t| * sym6 (R.b N) a b c d)
      --> this : 0 ≤ (√(R.nn X.toOrb F a b c d) - |t| * sym6 (R.b N) a b c d) ^ 2
      rw [sub_sq, mul_pow, sq_abs, Real.sq_sqrt (each ok qs v A z ha hb hc hd).1] at this; /-> this : 0 ≤ R.nn X.toOrb F a b c d - 2 * √(R.nn X.toOrb F a b c d) * (|t| * sym6 (R.b N) a b c d) + t ^ 2 * sym6 (R.b N) a b c d ^ 2 -/ linarith
  --> h2 : (S4 fun a b c d => 2 * |t| * (sym6 (R.b N) a b c d * √(R.nn X.toOrb F a b c d))) ≤ S4 fun a b c d => R.nn X.toOrb F a b c d + t ^ 2 * sym6 (R.b N) a b c d ^ 2
  rw [S4_mul, S4_add, S4_mul] at h2
  --> h2 : (2 * |t| * S4 fun a b c d => sym6 (R.b N) a b c d * √(R.nn X.toOrb F a b c d)) ≤ S4 (R.nn X.toOrb F) + t ^ 2 * S4 fun a b c d => sym6 (R.b N) a b c d ^ 2
  have h3 := mul_le_mul_of_nonneg_left h1 (abs_nonneg t)
  --> h3 : |t| * |(X.Res U) F| ≤ |t| * S4 fun a b c d => sym6 (R.b N) a b c d * √(R.nn X.toOrb F a b c d)
  rw [← abs_mul] at h3; unfold eta; /-> h3 : |t * (X.Res U) F| ≤ |t| * S4 fun a b c d => sym6 (R.b N) a b c d * √(R.nn X.toOrb F a b c d)  ⊢ 0 ≤ S4 (R.nn X.toOrb F) + 2 * t * (X.Res U) F + t ^ 2 * S4 fun a b c d => sym6 (R.b N) a b c d ^ 2 -/ linarith [neg_abs_le (t * X.Res U F)]

abbrev isC (a b c d : ℕ) : Prop := d = 0 ∧ a + b + c = 4 ∧ (a = 3 ∨ b = 3 ∨ c = 3)

structure Hyp (R : Ro) (X : Tr) (Y : ℕ → Fam) (v : V1) : Prop where
  E : R.E = X.E
  qs : R.Qs X.toOrb
  J : R.J ≤ 2 * X.d 0 3 - B w12 (X.Φ 0 3) (X.Φ 0 3)
  v1 : ip v v = 1
  v0 : ∀ m < 3, ip v (X.φ m) = 0
  i0 : R.One X.toOrb 0 0 fun F => 2 * ip F (RR 0 (X.y 0 3) (X.φ 0) F)
  i1 : R.One X.toOrb 1 0 fun _ => 0
  i2 : R.One X.toOrb 2 0 fun _ => 0
  i4 : R.One X.toOrb 4 0 fun F => (Y 0).q F + (Y 1).q F
  i5 : R.One X.toOrb 5 0 fun F => (Y 0).q F + (Y 1).q F + R.δ * nq 0 v F
  i6 : R.One X.toOrb 6 3 fun F => 2 * ip F (RR 3 (X.y 3 0) (X.φ 3) F)
  i7 : R.One X.toOrb 7 3 fun _ => 0
  b0 : (Y 0).Baz (X.φ 3) 3
  b1 : (Y 1).Baz (X.φ 0) 1
  b2 : (Y 2).Baz (X.φ 3) 3
  b3 : (Y 3).Baz (X.φ 0) 1
  b4 : (Y 4).Baz (X.φ 1) 1

lemma core (X : Tr) (F : V4) : ∃ θ, ip θ θ = ip (PP 0 (X.φ 0) (PP 3 (X.φ 3) F)) (PP 0 (X.φ 0) (PP 3 (X.φ 3) F)) ∧
    2 * ip (PP 3 (X.φ 3) F) (RR 0 (X.y 0 3) (X.φ 0) (PP 3 (X.φ 3) F)) + 2 * ip (PP 0 (X.φ 0) F) (RR 3 (X.y 3 0) (X.φ 3) (PP 0 (X.φ 0) F))
    + (2 * X.d 0 3 - B w12 (X.Φ 0 3) (X.Φ 0 3)) * ip θ θ + 2 * X.σ 0 3 (ct 0 3 1 2 θ F) ≤ WW 0 3 F F := by
  have h : Dist 0 3 1 2 := by decide
  have e := PP_PP h.fl (X.φ 0) (X.φ 3) F; rw [← tm_fl h] at e
  --> e : (PP 3 (X.φ 3)) ((PP 0 (X.φ 0)) F) = ((tm 0 3 1 2) ((tp (X.φ 0)) (X.φ 3))) (((ct 1 2 0 3) ((tp (X.φ 0)) (X.φ 3))) F)
  generalize ct 1 2 0 3 _ F = θ at e
  --> θ : V2;  e : (PP 3 (X.φ 3)) ((PP 0 (X.φ 0)) F) = ((tm 0 3 1 2) ((tp (X.φ 0)) (X.φ 3))) θ
  have e' := (PP_comm h.1 _ _ _).trans e
  --> e' : (PP 0 (X.φ 0)) ((PP 3 (X.φ 3)) F) = ((tm 0 3 1 2) ((tp (X.φ 0)) (X.φ 3))) θ
  have n0 : ip (X.φ 0) (X.φ 0) = 1 := X.n1 0
  have n3 : ip (X.φ 3) (X.φ 3) = 1 := X.n1 3
  have r : ∀ i y {φ : V1} G, ip φ φ = 1 → RR i y φ G = RR i y φ (PP i φ G) := fun i y φ G n => by rw [RR_RR, n, one_smul]
  refine ⟨θ, by simp [e', ip_tt h, n0, n3], ?_⟩
  --> ⊢ 2 * (ip ((PP 3 (X.φ 3)) F)) ((RR 0 (X.y 0 3) (X.φ 0)) ((PP 3 (X.φ 3)) F)) + 2 * (ip ((PP 0 (X.φ 0)) F)) ((RR 3 (X.y 3 0) (X.φ 3)) ((PP 0 (X.φ 0)) F)) + (2 * X.d 0 3 - ((B w12) (X.Φ 0 3)) (X.Φ 0 3)) * (ip θ) θ + 2 * (X.σ 0 3) (((ct 0 3 1 2) θ) F) ≤ ((WW 0 3) F) F
  rw [r 0 (X.y 0 3) _ n0, e', r 3 (X.y 3 0) _ n3, e, ind_ip 3, ind_ip 0]
  --> ⊢ 2 * (ip F) ((PP 3 (X.φ 3)) ((RR 0 (X.y 0 3) (X.φ 0)) (((tm 0 3 1 2) ((tp (X.φ 0)) (X.φ 3))) θ))) + 2 * (ip F) ((PP 0 (X.φ 0)) ((RR 3 (X.y 3 0) (X.φ 3)) (((tm 0 3 1 2) ((tp (X.φ 0)) (X.φ 3))) θ))) + … + 2 * (X.σ 0 3) (((ct 0 3 1 2) θ) F) ≤ ((WW 0 3) F) F
  have w := (WW_ps 0 3).nn (F - tm 0 3 1 2 (tp (X.φ 0) (X.φ 3)) θ)
  --> w : 0 ≤ ((WW 0 3) (F - ((tm 0 3 1 2) ((tp (X.φ 0)) (X.φ 3))) θ)) (F - ((tm 0 3 1 2) ((tp (X.φ 0)) (X.φ 3))) θ)
  simp only [map_sub, LinearMap.sub_apply, (WW_ps 0 3).symm (tm _ _ _ _ _ _) F, WW_tm h, ct_tm h, map_smul, LinearMap.smul_apply, smul_eq_mul] at w
  --> w : 0 ≤ ((WW 0 3) F) F - ((B w12) (((ct 0 3 1 2) θ) F)) ((tp (X.φ 0)) (X.φ 3)) - (((B w12) (((ct 0 3 1 2) θ) F)) ((tp (X.φ 0)) (X.φ 3)) - (ip θ) θ * ((B w12) ((tp (X.φ 0)) (X.φ 3))) ((tp (X.φ 0)) (X.φ 3)))
  have u : ip (ct 0 3 1 2 θ F) (tp (X.φ 0) (X.φ 3)) = ip θ θ := by
    have := congrArg (ip · (tm 0 3 1 2 (tp (X.φ 0) (X.φ 3)) θ)) e
    --> this : (ip ((PP 3 (X.φ 3)) ((PP 0 (X.φ 0)) F))) (((tm 0 3 1 2) ((tp (X.φ 0)) (X.φ 3))) θ) = (ip (((tm 0 3 1 2) ((tp (X.φ 0)) (X.φ 3))) θ)) (((tm 0 3 1 2) ((tp (X.φ 0)) (X.φ 3))) θ)
    simp only [ind_ip _ (X.φ _), ip_tt h] at this; /-> this : (ip F) ((PP 0 (X.φ 0)) ((PP 3 (X.φ 3)) …)) = (ip ((tp (X.φ 0)) (X.φ 3))) ((tp (X.φ 0)) (X.φ 3)) * (ip θ) θ -/ simpa [RR_i h, RR_j h, n0, n3, ip_tm h] using this
  simp [u, RR_i h, RR_j h, n0, n3, ip_tm h, Tr.σ_apply, Tr.Φ, Tr.Y0, asy_apply, same]; /-> ⊢ 2 * (ip (((ct 0 3 1 2) θ) F)) ((tp (X.y 0 3)) (X.φ 3)) + 2 * (ip (((ct 0 3 1 2) θ) F)) ((tp (X.φ 0)) (X.y 3 0)) + (2 * X.d 0 3 - ((B w12) ((tp (X.φ 0)) (X.φ 3))) ((tp (X.φ 0)) (X.φ 3))) * (ip θ) θ + 2 * (((B w12) (((ct 0 3 1 2) θ) F)) ((tp (X.φ 0)) (X.φ 3)) - ((ip (((ct 0 3 1 2) θ) F)) ((tp (X.y 0 3)) (X.φ 3)) + (ip (((ct 0 3 1 2) θ) F)) ((tp (X.φ 0)) (X.y 3 0))) - X.d 0 3 * (ip θ) θ) ≤ ((WW 0 3) F) F -/ linarith

theorem rough (ok : R.ok N) (V : N.Valid X U) {Y v} (H : R.Hyp X Y v) {F F'} (A : Anti F) (A' : Anti F') (z : X.Pj 2 0 1 0 F' = 0) {x s : ℝ}
    (hP : ∀ a < 4, ∀ b < 4, ∀ c < 4, ∀ d < 4, ¬isC a b c d → X.Pj a b c d F' = X.Pj a b c d F) (hx : X.om F 3 0 1 0 = X.om F' 3 0 1 0 + x)
    (hE : ∀ G, G = X.pj 1 0 (X.pj 2 1 (X.pj 3 0 F)) → R.fm 3 0 (X.Pj 3 0 1 0 F') + R.lhs X.toOrb 3 0 G + s ≤ hh 0 G G + ((Y 2).q G + (Y 3).q G + (Y 4).q G)) :
    S4 (R.nn X.toOrb F') + 6 * (sym6 R.A 3 0 1 0 * x + s) ≤ HH X.E F F := by
  obtain ⟨G, hG⟩ : ∃ G : ℕ → ℕ → ℕ → V4, ∀ b c d, G b c d = X.pj 1 b (X.pj 2 c (X.pj 3 d F)) := ⟨_, fun _ _ _ => rfl⟩
  obtain ⟨K, hK⟩ : ∃ K : ℕ → ℕ → ℕ → V4, ∀ a b c, K a b c = X.pj 0 a (X.pj 1 b (X.pj 2 c F)) := ⟨_, fun _ _ _ => rfl⟩
  have o10 := X.pj_ord (show (0 : Fin 4) < 1 by decide)
  --> o10 : ∀ (m n : ℕ) (F : V4), (X.pj 1 m) ((X.pj 0 n) F) = (X.pj 0 n) ((X.pj 1 m) F)
  have GP : ∀ a b c d, X.pj 0 a (G b c d) = X.Pj a b c d F := fun _ _ _ _ => by rw [hG]; /-> x✝³ x✝² x✝¹ x✝ : ℕ  ⊢ (X.pj 0 x✝³) ((X.pj 1 x✝²) ((X.pj 2 x✝¹) ((X.pj 3 x✝) F))) = (X.Pj x✝³ x✝² x✝¹ x✝) F -/ rfl
  have KP : ∀ a b c d, X.pj 3 d (K a b c) = X.Pj a b c d F := fun _ _ _ _ => by simp [hK, Orb.Pj_def, X.pj_ord]
  have Gs : ∀ b c d, G c b d = -sx 1 2 (G b c d) := fun _ _ _ => by simp [hG, X.sx_pj, Equiv.swap_apply_def, X.pj_ord, A.s12]
  have om := X.om_sym A
  --> om : Sym (X.om F)
  obtain ⟨Z, hZ⟩ : ∃ Z : ℕ → ℕ → ℕ → ℝ, ∀ a b c, Z a b c = 2 * ip (K a b c) (RR 3 (X.y 3 0) (X.φ 3) (K a b c)) := ⟨_, fun _ _ _ => rfl⟩
  have Zs : ∀ {i j a b c a' b' c'}, Equiv.swap i j 3 = 3 → K a' b' c' = -sx i j (K a b c) → Z a' b' c' = Z a b c := fun {i j} _ _ _ _ _ _ e k => by
    --> i j : Fin 4;  x✝⁵ x✝⁴ x✝³ x✝² x✝¹ x✝ : ℕ;  e : (Equiv.swap i j) 3 = 3
    --> k : K x✝² x✝¹ x✝ = -(sx i j) (K x✝⁵ x✝⁴ x✝³)  ⊢ Z x✝² x✝¹ x✝ = Z x✝⁵ x✝⁴ x✝³
    rw [hZ, hZ, k, ← ip_sx i j (K _ _ _), sx_RR, e]; /-> ⊢ 2 * (ip (-(sx i j) (K x✝⁵ x✝⁴ x✝³))) ((RR 3 (X.y 3 0) (X.φ 3)) (-(sx i j) (K x✝⁵ x✝⁴ x✝³))) = 2 * (ip ((sx i j) (K x✝⁵ x✝⁴ x✝³))) ((RR 3 (X.y 3 0) (X.φ 3)) ((sx i j) (K x✝⁵ x✝⁴ x✝³))) -/ simp
  have Z1 : ∀ b c, Z (b + 1) 0 c = Z 0 (b + 1) c := fun b c => Zs (i := 0) (j := 1) rfl (by simp [hK, X.sx_pj, Equiv.swap_apply_def, o10, A.s01])
  have Z2 : ∀ a b, Z a (b + 1) 0 = Z a 0 (b + 1) := fun a b => Zs (i := 1) (j := 2) rfl (by simp [hK, X.sx_pj, Equiv.swap_apply_def, X.pj_ord, A.s12])
  have Z0 : ∀ c, Z 0 0 c = 0 := fun c => by
    --> c : ℕ  ⊢ Z 0 0 c = 0
    rw [hZ, show K 0 0 c = 0 from (hK ..).trans (pauli (i := 0) (j := 1) (by decide) (by simp [X.sx_pj, Equiv.swap_apply_def, A.s01]) (X.φ 0))]; /-> ⊢ 2 * (ip 0) ((RR 3 (X.y 3 0) (X.φ 3)) 0) = 0 -/ simp
  let ex : ℕ → ℝ := fun c => if c = 1 then (Y 2).q (G 0 1 0) + (Y 3).q (G 0 1 0) + (Y 4).q (G 0 1 0) - s else if c = 0 then 0 else
    (Y 0).q (G 0 c 0) + (Y 1).q (G 0 c 0) + if c = 3 then R.δ * (X.om F 3 0 3 0 / 2) else 0
  let xx : ℕ → ℕ → ℕ → ℝ := fun b c d => if d = 0 then (if b = 0 then ex c else if c = 0 then ex b else 2 * ip (G b c 0) (RR 0 (X.y 0 3) (X.φ 0) (G b c 0))) else 0
  have a0 : ∀ b < 4, ∀ c < 4, ∀ d < 4, (c = 0 → b = 0) → R.fm (ins b c d) 0 (X.Pj 3 b c d F') + ∑ a ∈ .range 4, R.ε (ins b c d) a * X.om F a b c d ≤ hh 0 (G b c d) (G b c d) + xx b c d := by
    intro b hb c hc d hd cb
    --> b : ℕ;  hb : b < 4;  c : ℕ;  hc : c < 4;  d : ℕ;  hd : d < 4;  cb : c = 0 → b = 0
    by_cases e : isC 3 b c d
    --> e : isC 3 b c d
    · obtain ⟨rfl, rfl, rfl⟩ : b = 0 ∧ c = 1 ∧ d = 0 := by omega
      --> ⊢ R.fm (ins 0 1 0) 0 ((X.Pj 3 0 1 0) F') + ∑ a ∈ Finset.range 4, R.ε (ins 0 1 0) a * X.om F a 0 1 0 ≤ ((hh 0) (G 0 1 0)) (G 0 1 0) + xx 0 1 0
      have := hE _ (hG ..); simp only [lhs, GP] at this; simp [xx, ex, ins, Orb.om]; /-> this : R.fm 3 0 ((X.Pj 3 0 1 0) F') + ∑ x ∈ Finset.range 4, R.ε 3 x * (ip ((X.Pj x 0 1 0) F)) ((X.Pj x 0 1 0) F) + s ≤ ((hh 0) (G 0 1 0)) (G 0 1 0) + ((Y 2).q (G 0 1 0) + (Y 3).q (G 0 1 0) + (Y 4).q (G 0 1 0))  ⊢ R.fm 3 0 ((X.Pj 3 0 1 0) F') + ∑ a ∈ Finset.range 4, R.ε 3 a * (ip ((X.Pj a 0 1 0) F)) ((X.Pj a 0 1 0) F) ≤ ((hh 0) (G 0 1 0)) (G 0 1 0) + ((Y 2).q (G 0 1 0) + (Y 3).q (G 0 1 0) + (Y 4).q (G 0 1 0) - s) -/ linarith
    --> e : ¬isC 3 b c d
    have u : ∀ {n x}, R.One X.toOrb n 0 x → ins b c d = n → x (G b c d) ≤ xx b c d → _ := fun {n x} o k l => (show R.fm (ins b c d) 0 (X.Pj 3 b c d F') + ∑ a ∈ .range 4, R.ε (ins b c d) a * X.om F a b c d ≤ hh 0 (G b c d) (G b c d) + xx b c d by
      have := o (G b c d); simp only [lhs, GP] at this; simp only [k, hP 3 (by simp) b hb c hc d hd e, Orb.om]; /-> this : R.fm n 0 ((X.Pj 3 b c d) F) + ∑ x ∈ Finset.range 4, R.ε n x * (ip ((X.Pj x b c d) F)) ((X.Pj x b c d) F) ≤ ((hh 0) (G b c d)) (G b c d) + x (G b c d)  ⊢ R.fm n 0 ((X.Pj 3 b c d) F) + ∑ a ∈ Finset.range 4, R.ε n a * (ip ((X.Pj a b c d) F)) ((X.Pj a b c d) F) ≤ … -/ linarith)
    --> u : ∀ {n : ℕ} {x : V4 → ℝ}, R.One X.toOrb n 0 x → ins b c d = n → x (G b c d) ≤ xx b c d → R.fm (ins b c d) 0 ((X.Pj 3 b c d) F') + ∑ a ∈ Finset.range 4, R.ε (ins b c d) a * X.om F a b c d ≤ ((hh 0) (G b c d)) (G b c d) + xx b c d
    by_cases b0 : b = 0; swap
    --> b0 : ¬b = 0
    · by_cases d0 : d = 0
      --> d0 : d = 0
      · exact u H.i0 (by simp [ins, b0, mt cb b0, d0]) (by simp [xx, b0, mt cb b0, d0])
      --> d0 : ¬d = 0
      · exact u H.i1 (by simp [ins, b0, mt cb b0, d0]) (by simp [xx, d0])
    --> b0 : b = 0
    by_cases d0 : d = 0; swap; /-> d0 : ¬d = 0 -/ exact u H.i2 (by simp [ins, b0, d0]) (by simp [xx, d0])
    --> d0 : d = 0
    subst b0 d0
    --> hb : 0 < 4;  cb : c = 0 → 0 = 0;  hd : 0 < 4;  e : ¬isC 3 0 c 0
    --> u : ∀ {n : ℕ} {x : V4 → ℝ}, R.One X.toOrb n 0 x → ins 0 c 0 = n → x (G 0 c 0) ≤ xx 0 c 0 → R.fm (ins 0 c 0) 0 ((X.Pj 3 0 c 0) F') + ∑ a ∈ Finset.range 4, R.ε (ins 0 c 0) a * X.om F a 0 c 0 ≤ ((hh 0) (G 0 c 0)) (G 0 c 0) + xx 0 c 0
    --> ⊢ R.fm (ins 0 c 0) 0 ((X.Pj 3 0 c 0) F') + ∑ a ∈ Finset.range 4, R.ε (ins 0 c 0) a * X.om F a 0 c 0 ≤ ((hh 0) (G 0 c 0)) (G 0 c 0) + xx 0 c 0
    obtain rfl | rfl | rfl : c = 0 ∨ c = 2 ∨ c = 3 := by omega
    --> ⊢ R.fm (ins 0 0 0) 0 ((X.Pj 3 0 0 0) F') + ∑ a ∈ Finset.range 4, R.ε (ins 0 0 0) a * X.om F a 0 0 0 ≤ ((hh 0) (G 0 0 0)) (G 0 0 0) + xx 0 0 0
    · refine u H.i4 rfl ?_
      --> ⊢ (Y 0).q (G 0 0 0) + (Y 1).q (G 0 0 0) ≤ xx 0 0 0
      rw [show G 0 0 0 = 0 from (hG ..).trans (pauli (i := 1) (j := 2) (by decide) (by simp [X.sx_pj, Equiv.swap_apply_def, A.s12]) (X.φ 0))]; /-> ⊢ (Y 0).q 0 + (Y 1).q 0 ≤ xx 0 0 0 -/ simp [xx, ex, Fam.q, nq]
    --> ⊢ R.fm (ins 0 2 0) 0 ((X.Pj 3 0 2 0) F') + ∑ a ∈ Finset.range 4, R.ε (ins 0 2 0) a * X.om F a 0 2 0 ≤ ((hh 0) (G 0 2 0)) (G 0 2 0) + xx 0 2 0
    · exact u H.i4 rfl (by simp [xx, ex])
    --> ⊢ R.fm (ins 0 3 0) 0 ((X.Pj 3 0 3 0) F') + ∑ a ∈ Finset.range 4, R.ε (ins 0 3 0) a * X.om F a 0 3 0 ≤ ((hh 0) (G 0 3 0)) (G 0 3 0) + xx 0 3 0
    refine u H.i5 rfl (add_le_add le_rfl (mul_le_mul_of_nonneg_left ?_ ok.2.1))
    --> ⊢ nq 0 v (G 0 3 0) ≤ X.om F 3 0 3 0 / 2
    have e1 : PP 0 v (G 0 3 0) = PP 0 v (X.Pj 3 0 3 0 F) := by rw [← GP, X.pj_3]; /-> ⊢ (PP 0 v) (G 0 3 0) = (PP 0 v) (G 0 3 0 - (PP 0 (X.o 0 0)) (G 0 3 0) - (PP 0 (X.o 0 1)) (G 0 3 0) - (PP 0 (X.o 0 2)) (G 0 3 0)) -/ simp [RR_RR, Orb.o, H.v0]
    have e2 : sx 0 2 (X.Pj 3 0 3 0 F) = -X.Pj 3 0 3 0 F := by simp [Orb.Pj_def, X.sx_pj, Equiv.swap_apply_def, X.pj_ord, o10, A.s02]
    rw [nq_unit H.v1, e1, ← nq_unit H.v1, Orb.om]; generalize X.Pj 3 0 3 0 F = W at e2
    --> W : V4;  e2 : (sx 0 2) W = -W  ⊢ nq 0 v W ≤ (ip W) W / 2
    have e3 : nq 2 v W = nq 0 v W := by rw [nq, ← ip_sx 0 2, sx_RR, e2]; /-> ⊢ (ip (-W)) ((RR ((Equiv.swap 0 2) 2) v v) (-W)) = nq 0 v W -/ simp [nq]
    have := ip_ps.nn (W - PP 0 v W - PP 2 v W)
    --> this : 0 ≤ (ip (W - (PP 0 v) W - (PP 2 v) W)) (W - (PP 0 v) W - (PP 2 v) W)
    simp [ind_ip _ v, RR_RR, H.v1, pauli (by decide) e2, PP_comm (show (2 : Fin 4) ≠ 0 by decide)] at this; unfold nq at e3 ⊢; /-> e3 : (ip W) ((PP 2 v) W) = (ip W) ((PP 0 v) W);  this : (ip W) ((PP 2 v) W) ≤ (ip W) W - (ip W) ((PP 0 v) W)  ⊢ (ip W) ((PP 0 v) W) ≤ (ip W) W / 2 -/ linarith
  have a1 : ∑ b ∈ .range 4, ∑ c ∈ .range 4, ∑ d ∈ .range 4, (R.fm (ins b c d) 0 (X.Pj 3 b c d F') + ∑ a ∈ .range 4, R.ε (ins b c d) a * X.om F a b c d) ≤
      ∑ b ∈ .range 4, ∑ c ∈ .range 4, ∑ d ∈ .range 4, (hh 0 (G b c d) (G b c d) + xx b c d) := by
    refine Finset.sum_le_sum fun b hb => Finset.sum_le_sum fun c hc => Finset.sum_le_sum fun d hd => ?_
    --> b : ℕ;  hb : b ∈ Finset.range 4;  c : ℕ;  hc : c ∈ Finset.range 4;  d : ℕ;  hd : d ∈ Finset.range 4
    --> ⊢ … + … ≤ ((hh 0) (G b c d)) (G b c d) + xx b c d
    rw [Finset.mem_range] at hb hc hd
    --> hb : b < 4;  hc : c < 4;  hd : d < 4
    by_cases e : c = 0 → b = 0; /-> e : c = 0 → b = 0 -/ exact a0 b hb c hc d hd e
    --> e : ¬(c = 0 → b = 0)
    obtain ⟨rfl, b0⟩ := Classical.not_imp.1 e
    --> b0 : ¬b = 0;  hc : 0 < 4;  e : ¬(0 = 0 → b = 0)
    --> ⊢ R.fm (ins b 0 d) 0 ((X.Pj 3 b 0 d) F') + ∑ a ∈ Finset.range 4, R.ε (ins b 0 d) a * X.om F a b 0 d ≤ ((hh 0) (G b 0 d)) (G b 0 d) + xx b 0 d
    simpa [Gs b 0, ins_comm b 0, X.p12 A' 3 b 0, fm, Ti_sx, (om _ b 0 d).2, xx, b0, hh_sx, Equiv.swap_apply_def] using a0 0 hc b hb d hd fun _ => rfl
  have a3 : ∑ a ∈ .range 4, ∑ b ∈ .range 4, ∑ c ∈ .range 4, (R.fm (ins3 a b c) 3 (X.Pj a b c 3 F') + ∑ d ∈ .range 4, R.ε (ins3 a b c) d * X.om F a b c d) ≤
      ∑ a ∈ .range 4, ∑ b ∈ .range 4, ∑ c ∈ .range 4, (hh 3 (K a b c) (K a b c) + if a = 0 ∨ b = 0 ∨ c = 0 then Z a b c else 0) := by
    refine Finset.sum_le_sum fun a ha => Finset.sum_le_sum fun b hb => Finset.sum_le_sum fun c hc => ?_
    --> a : ℕ;  ha : a ∈ Finset.range 4;  b : ℕ;  hb : b ∈ Finset.range 4;  c : ℕ;  hc : c ∈ Finset.range 4
    --> ⊢ … + … ≤ ((hh 3) (K a b c)) (K a b c) + …
    rw [Finset.mem_range] at ha hb hc
    --> ha : a < 4;  hb : b < 4;  hc : c < 4
    rw [hP a ha b hb c hc 3 (by simp) (by omega), ins3]; split_ifs
    --> h✝ : a = 0 ∨ b = 0 ∨ c = 0
    --> ⊢ R.fm 6 3 ((X.Pj a b c 3) F) + ∑ x ∈ Finset.range 4, R.ε 6 x * X.om F a b c x ≤ ((hh 3) (K a b c)) (K a b c) + Z a b c
    · simpa only [lhs, KP, hZ, Orb.om] using H.i6 (K a b c)
    --> h✝ : ¬(a = 0 ∨ b = 0 ∨ c = 0)
    --> ⊢ R.fm 7 3 ((X.Pj a b c 3) F) + ∑ x ∈ Finset.range 4, R.ε 7 x * X.om F a b c x ≤ ((hh 3) (K a b c)) (K a b c) + 0
    · simpa only [lhs, KP, Orb.om] using H.i7 (K a b c)
  have rev : ∀ f : ℕ → ℕ → ℕ → ℝ, ∑ d ∈ .range 4, ∑ c ∈ .range 4, ∑ b ∈ .range 4, f b c d = ∑ b ∈ .range 4, ∑ c ∈ .range 4, ∑ d ∈ .range 4, f b c d := fun f =>
    (Finset.sum_congr rfl fun _ _ => Finset.sum_comm).trans (Finset.sum_comm.trans (Finset.sum_congr rfl fun _ _ => Finset.sum_comm))
  have e0 : hh 0 F F = ∑ b ∈ .range 4, ∑ c ∈ .range 4, ∑ d ∈ .range 4, hh 0 (G b c d) (G b c d) := by
    rw [← rev]; /-> ⊢ ((hh 0) F) F = ∑ d ∈ Finset.range 4, ∑ c ∈ Finset.range 4, ∑ b ∈ Finset.range 4, ((hh 0) (G b c d)) (G b c d) -/ simp (disch := decide) only [hG, ← X.ind_sum (ind_hh (i := 1) (j := 0) (by decide)), ← X.ind_sum (ind_hh (i := 2) (j := 0) (by decide)), ← X.ind_sum (ind_hh (i := 3) (j := 0) (by decide))]
  have e3 : hh 3 F F = ∑ a ∈ .range 4, ∑ b ∈ .range 4, ∑ c ∈ .range 4, hh 3 (K a b c) (K a b c) := by
    rw [← rev]; /-> ⊢ ((hh 3) F) F = ∑ d ∈ Finset.range 4, ∑ c ∈ Finset.range 4, ∑ b ∈ Finset.range 4, ((hh 3) (K b c d)) (K b c d) -/ simp only [hK, ← X.ind_sum (ind_hh (i := 0) (j := 3) (by decide)), ← X.ind_sum (ind_hh (i := 1) (j := 3) (by decide)), ← X.ind_sum (ind_hh (i := 2) (j := 3) (by decide))]
  have eI : ip F F = S4 (X.om F) := by
    rw [S4, ← rev]; /-> ⊢ (ip F) F = ∑ d ∈ Finset.range 4, ∑ c ∈ Finset.range 4, ∑ b ∈ Finset.range 4, ∑ d_1 ∈ Finset.range 4, X.om F b c d d_1 -/ simp only [Orb.om, ← KP, ← X.ind_sum (ind_ip _), hK]
  obtain ⟨W, hW⟩ : ∃ W : ℕ → ℕ → ℝ, ∀ b c, W b c = WW 0 3 (X.pj 1 b (X.pj 2 c F)) (X.pj 1 b (X.pj 2 c F)) := ⟨_, fun _ _ => rfl⟩
  have w3 : WW 0 3 F F = ∑ c ∈ .range 4, ∑ b ∈ .range 4, W b c := by
    simp only [hW, ← X.ind_sum (ind_WW (i := 1) (j := 0) (k := 3) (by decide) (by decide)), ← X.ind_sum (ind_WW (i := 2) (j := 0) (k := 3) (by decide) (by decide))]
  have Ws : ∀ b, W (b + 1) 0 = W 0 (b + 1) := fun b => by
    --> b : ℕ  ⊢ W (b + 1) 0 = W 0 (b + 1)
    rw [hW, hW]; refine Eq.trans (WW_sx 1 2 0 3 _ _).symm ?_; /-> ⊢ ((WW 0 3) ((sx 1 2) ((X.pj 1 (b + 1)) ((X.pj 2 0) F)))) ((sx 1 2) ((X.pj 1 (b + 1)) ((X.pj 2 0) F))) = ((WW 0 3) ((X.pj 1 0) ((X.pj 2 (b + 1)) F))) ((X.pj 1 0) ((X.pj 2 (b + 1)) F)) -/ simp [X.sx_pj, X.pj_ord, A.s12]
  have W0 : 0 ≤ W 0 0 := (hW ..).symm ▸ (WW_ps _ _).nn _
  have p3 : ∀ F, PP 3 (X.φ 3) F = X.pj 3 0 F := fun _ => rfl
  have p0 : ∀ F, PP 0 (X.φ 0) F = X.pj 0 0 F := fun _ => rfl
  have Wb : ∀ {Y : Fam}, Y.Baz (X.φ 3) 3 → ∀ c, Y.q (G 0 c 0) ≤ W 0 c := fun b c => by
    --> Y✝ : Fam;  b : Y✝.Baz (X.φ 3) 3;  c : ℕ  ⊢ Y✝.q (G 0 c 0) ≤ W 0 c
    simpa [hW, hG, nij, same, p3, X.pj_ord] using b.lift (X.n1 3) (show Dist 0 3 1 2 by decide) (F := X.pj 1 0 (X.pj 2 c F)) (by simp [same])
  have Wa : ∀ {Y : Fam}, Y.Baz (X.φ 0) 1 → ∀ c, 2 * Y.q (G 0 c 0) ≤ WW 0 1 (X.pj 2 c (X.pj 3 0 F)) (X.pj 2 c (X.pj 3 0 F)) := fun b c => by
    --> Y✝ : Fam;  b : Y✝.Baz (X.φ 0) 1;  c : ℕ
    --> ⊢ 2 * Y✝.q (G 0 c 0) ≤ ((WW 0 1) ((X.pj 2 c) ((X.pj 3 0) F))) ((X.pj 2 c) ((X.pj 3 0) F))
    rw [hG]; /-> ⊢ 2 * Y✝.q ((X.pj 1 0) ((X.pj 2 c) ((X.pj 3 0) F))) ≤ … -/ exact b.lift (X.n1 0) d0123 fun _ => by simp [X.sx_pj, Equiv.swap_apply_def, A.s01]
  have Wv : 2 * (Y 4).q (G 0 1 0) ≤ WW 0 1 (X.pj 2 0 (X.pj 3 0 F)) (X.pj 2 0 (X.pj 3 0 F)) := by
    rw [hG, X.pj_comm (show (1 : Fin 4) ≠ 2 by decide)]
    --> ⊢ 2 * (Y 4).q ((X.pj 2 1) ((X.pj 1 0) ((X.pj 3 0) F))) ≤ …
    refine (H.b4.lift (X.n1 1) (show Dist 0 2 1 3 by decide) (F := X.pj 1 0 (X.pj 3 0 F)) fun _ => by simp [X.sx_pj, Equiv.swap_apply_def, A.s02]).trans_eq ?_
    --> ⊢ ((WW 0 2) ((X.pj 1 0) ((X.pj 3 0) F))) ((X.pj 1 0) ((X.pj 3 0) F)) = …
    refine Eq.trans (WW_sx 1 2 0 1 _ _).symm ?_; /-> ⊢ ((WW 0 1) ((sx 1 2) ((X.pj 1 0) ((X.pj 3 0) F)))) ((sx 1 2) ((X.pj 1 0) ((X.pj 3 0) F))) = … -/ simp [X.sx_pj, Equiv.swap_apply_def, A.s12]
  have w1 : ∑ c ∈ .range 4, WW 0 1 (X.pj 2 c (X.pj 3 0 F)) (X.pj 2 c (X.pj 3 0 F)) ≤ WW 0 1 F F := by
    rw [← X.ind_sum (ind_WW (by decide) (by decide)), X.ind_sum (ind_WW (i := 3) (j := 0) (k := 1) (by decide) (by decide)) F]
    --> ⊢ ((WW 0 1) ((X.pj 3 0) F)) ((X.pj 3 0) F) ≤ ∑ m ∈ Finset.range 4, ((WW 0 1) ((X.pj 3 m) F)) ((X.pj 3 m) F)
    exact Finset.single_le_sum (f := fun m => WW 0 1 (X.pj 3 m F) (X.pj 3 m F)) (fun _ _ => (WW_ps _ _).nn _) (by simp)
  have w2 : WW 0 2 F F = WW 0 1 F F := (WW_sx 1 2 0 1 _ _).symm.trans (by simp [A.s12])
  have w4 : WW 1 2 F F = WW 0 2 F F := (WW_sx 0 1 0 2 _ _).symm.trans (by simp [A.s01])
  have w5 : WW 1 3 F F = WW 0 3 F F := (WW_sx 0 1 0 3 _ _).symm.trans (by simp [A.s01])
  have w6 : WW 2 3 F F = WW 1 3 F F := (WW_sx 1 2 1 3 _ _).symm.trans (by simp [A.s12])
  obtain ⟨M, hM⟩ : ∃ M : ℕ → ℕ → ℝ, ∀ b c, M b c = ∑ a ∈ .range 4, ∑ d ∈ .range 4, R.lam a b c d * R.nn X.toOrb F' a b c d := ⟨_, fun _ _ => rfl⟩
  have Wc : ∑ b ∈ .range 4, ∑ c ∈ .range 4, (if b ≠ 0 ∧ c ≠ 0 then 3 * (2 * ip (G b c 0) (RR 0 (X.y 0 3) (X.φ 0) (G b c 0)) + Z 0 b c - W b c) + (3 * R.J - R.loss b c) * X.om F 0 b c 0 else 0) ≤
      ∑ b ∈ .range 4, ∑ c ∈ .range 4, M b c := by
    refine Finset.sum_le_sum fun b hb => Finset.sum_le_sum fun c hc => ?_
    --> b : ℕ;  hb : b ∈ Finset.range 4;  c : ℕ;  hc : c ∈ Finset.range 4
    --> ⊢ (if b ≠ 0 ∧ c ≠ 0 then … else 0) ≤ M b c
    rw [Finset.mem_range] at hb hc; split_ifs with e; swap
    --> hb : b < 4;  hc : c < 4;  e : ¬(b ≠ 0 ∧ c ≠ 0)  ⊢ 0 ≤ M b c
    · rw [hM]; exact Finset.sum_nonneg fun a ha => Finset.sum_nonneg fun d hd => by
        --> a : ℕ;  ha : a ∈ Finset.range 4;  d : ℕ;  hd : d ∈ Finset.range 4
        --> ⊢ 0 ≤ R.lam a b c d * R.nn X.toOrb F' a b c d
        rw [Finset.mem_range] at ha hd; /-> ha : a < 4;  hd : d < 4 -/ exact mul_nonneg (ok.2.2.1 a ha b hb c hc d hd).1.le (each ok H.qs V A' z ha hb hc hd).1
    --> hb : b < 4;  hc : c < 4;  e : b ≠ 0 ∧ c ≠ 0
    --> ⊢ 3 * (2 * (ip (G b c 0)) ((RR 0 (X.y 0 3) (X.φ 0)) (G b c 0)) + Z 0 b c - W b c) + (3 * R.J - R.loss b c) * X.om F 0 b c 0 ≤ M b c
    obtain ⟨θ, n, l⟩ := core X (X.pj 1 b (X.pj 2 c F))
    --> θ : Q.V X2
    --> n : (ip θ) θ = (ip ((PP 0 (X.φ 0)) ((PP 3 (X.φ 3)) ((X.pj 1 b) ((X.pj 2 c) F))))) ((PP 0 (X.φ 0)) ((PP 3 (X.φ 3)) ((X.pj 1 b) ((X.pj 2 c) F))))
    have g : ∀ d, X.pj 3 d (X.pj 1 b (X.pj 2 c F)) = G b c d := by simp [hG, X.pj_ord]
    simp only [p3, p0, g, GP, ← hK, ← hZ, ← hW] at n l
    --> n : (ip θ) θ = (ip ((X.Pj 0 b c 0) F)) ((X.Pj 0 b c 0) F)
    --> l : 2 * (ip (G b c 0)) ((RR 0 (X.y 0 3) (X.φ 0)) (G b c 0)) + Z 0 b c + (2 * X.d 0 3 - ((B w12) (X.Φ 0 3)) (X.Φ 0 3)) * (ip θ) θ + 2 * (X.σ 0 3) (((ct 0 3 1 2) θ) ((X.pj 1 b) ((X.pj 2 c) F))) ≤ W b c
    have k : -6 * X.σ 0 3 (ct 0 3 1 2 θ (X.pj 1 b (X.pj 2 c F))) ≤ M b c + (∑ a ∈ .range 4, ∑ d ∈ .range 4, 9 * R.bs N a b c d ^ 2 / R.lam a b c d) * ip θ θ := by
      rw [show X.pj 1 b (X.pj 2 c F) = ∑ a ∈ .range 4, ∑ d ∈ .range 4, X.Pj a b c d F by simp only [← KP, X.pj_sum, hK]]
      --> ⊢ -6 * (X.σ 0 3) (((ct 0 3 1 2) θ) (∑ a ∈ Finset.range 4, ∑ d ∈ Finset.range 4, (X.Pj a b c d) F)) ≤ …
      simp only [hM, map_sum, Finset.mul_sum, Finset.sum_mul, ← Finset.sum_add_distrib]
      --> ⊢ ∑ x ∈ Finset.range 4, ∑ i ∈ Finset.range 4, -6 * (X.σ 0 3) (((ct 0 3 1 2) θ) ((X.Pj x b c i) F)) ≤ ∑ x ∈ Finset.range 4, ∑ x_1 ∈ Finset.range 4, (R.lam x b c x_1 * R.nn X.toOrb F' x b c x_1 + 9 * R.bs N x b c x_1 ^ 2 / R.lam x b c x_1 * (ip θ) θ)
      refine Finset.sum_le_sum fun a ha => Finset.sum_le_sum fun d hd => ?_
      --> a : ℕ;  ha : a ∈ Finset.range 4;  d : ℕ;  hd : d ∈ Finset.range 4
      --> ⊢ -6 * (X.σ 0 3) (((ct 0 3 1 2) θ) ((X.Pj a b c d) F)) ≤ R.lam a b c d * R.nn X.toOrb F' a b c d + 9 * R.bs N a b c d ^ 2 / R.lam a b c d * (ip θ) θ
      rw [Finset.mem_range] at ha hd
      --> ha : a < 4;  hd : d < 4
      obtain ⟨p, -, q⟩ := each ok H.qs V A' z ha hb hc hd
      --> p : 0 ≤ R.nn X.toOrb F' a b c d
      --> q : ∀ (H : V2), |(X.σ 0 3) (((ct 0 3 1 2) H) ((X.Pj a b c d) F'))| ≤ √(R.nn X.toOrb F' a b c d) * (R.bs N a b c d * nr H)
      have l0 := (ok.2.2.1 a ha b hb c hc d hd).1
      --> l0 : 0 < R.lam a b c d
      by_cases ic : isC a b c d
      --> ic : isC a b c d
      · obtain ⟨rfl, rfl⟩ : a = 0 ∧ d = 0 := by omega
        --> ⊢ -6 * (X.σ 0 3) (((ct 0 3 1 2) θ) ((X.Pj 0 b c 0) F)) ≤ R.lam 0 b c 0 * R.nn X.toOrb F' 0 b c 0 + 9 * R.bs N 0 b c 0 ^ 2 / R.lam 0 b c 0 * (ip θ) θ
        have h : Dist 0 3 1 2 := by decide
        have := ip_ps.nn θ
        --> this : 0 ≤ (ip θ) θ
        rw [← KP, hK, ← p3, ← p0, PP_PP h.fl, ← tm_fl h, ct_tm h, map_smul, show X.σ 0 3 (tp (X.φ 0) (X.φ 3)) = 0 from (X.σ_diag h.1).1, smul_zero, mul_zero]; /-> ⊢ 0 ≤ R.lam 0 b c 0 * R.nn X.toOrb F' 0 b c 0 + 9 * R.bs N 0 b c 0 ^ 2 / R.lam 0 b c 0 * (ip θ) θ -/ positivity
      --> ic : ¬isC a b c d
      have q := (abs_le.1 (q θ)).1; rw [hP a ha b hb c hc d hd ic] at q
      --> q : -(√(R.nn X.toOrb F' a b c d) * (R.bs N a b c d * nr θ)) ≤ (X.σ 0 3) (((ct 0 3 1 2) θ) ((X.Pj a b c d) F))
      rw [← Real.sq_sqrt p, ← nr_sq]; generalize √(R.nn _ _ _ _ _ _) = u at q ⊢
      --> u : ℝ;  q : -(u * (R.bs N a b c d * nr θ)) ≤ (X.σ 0 3) (((ct 0 3 1 2) θ) ((X.Pj a b c d) F))
      --> ⊢ … ≤ R.lam a b c d * u ^ 2 + … * nr θ ^ 2
      have : 0 ≤ R.lam a b c d * u ^ 2 + 9 * R.bs N a b c d ^ 2 / R.lam a b c d * nr θ ^ 2 - 6 * (u * (R.bs N a b c d * nr θ)) :=
        (div_nonneg (sq_nonneg (R.lam a b c d * u - 3 * R.bs N a b c d * nr θ)) l0.le).trans_eq (by field_simp; /-> ⊢ (R.lam a b c d * u - 3 * R.bs N a b c d * nr θ) ^ 2 = R.lam a b c d ^ 2 * u ^ 2 + R.bs N a b c d ^ 2 * nr θ ^ 2 * 9 - R.lam a b c d * u * R.bs N a b c d * nr θ * 6 -/ ring)
      linarith only [this, q]
    have := mul_le_mul_of_nonneg_right (((ok.2.2.2 b hb c hc).resolve_left e.1).resolve_left e.2) (ip_ps.nn θ)
    --> this : (∑ a ∈ Finset.range 4, ∑ d ∈ Finset.range 4, 9 * R.bs N a b c d ^ 2 / R.lam a b c d) * (ip θ) θ ≤ R.loss b c * (ip θ) θ
    rw [Orb.om, ← n]; /-> ⊢ … + (3 * R.J - R.loss b c) * (ip θ) θ ≤ M b c -/ linarith [mul_le_mul_of_nonneg_right H.J (ip_ps.nn θ)]
  have eM : ∑ b ∈ .range 4, ∑ c ∈ .range 4, M b c + S4 (R.nn X.toOrb F') = S4 (R.raw X.toOrb F') := by
    rw [show ∑ b ∈ .range 4, ∑ c ∈ .range 4, M b c = S4 fun a b c d => R.lam a b c d * R.nn X.toOrb F' a b c d by
      simp only [hM]; exact (Finset.sum_congr rfl fun _ _ => Finset.sum_comm).trans Finset.sum_comm, ← S4_sym _ (R.nn_sym _ A'), ← S4_add]
    --> ⊢ (S4 fun a b c d => sym6 R.lam a b c d * R.nn X.toOrb F' a b c d + R.nn X.toOrb F' a b c d) = S4 (R.raw X.toOrb F')
    refine Finset.sum_congr rfl fun a ha => Finset.sum_congr rfl fun b hb => Finset.sum_congr rfl fun c hc => Finset.sum_congr rfl fun d hd => ?_
    --> a : ℕ;  ha : a ∈ Finset.range 4;  b : ℕ;  hb : b ∈ Finset.range 4;  c : ℕ;  hc : c ∈ Finset.range 4
    --> d : ℕ;  hd : d ∈ Finset.range 4  ⊢ (fun a b c d => …) a b c d = R.raw X.toOrb F' a b c d
    rw [Finset.mem_range] at ha hb hc hd
    --> ha : a < 4;  hb : b < 4;  hc : c < 4;  hd : d < 4
    rw [← mul_div_cancel₀ (R.raw _ _ _ _ _ _) (L_pos ok ha hb hc hd).ne']; simp only [nn, L, tab4]; /-> ⊢ sym6 R.lam a b c d * (R.raw X.toOrb F' a b c d / (1 + sym6 R.lam a b c d)) + R.raw X.toOrb F' a b c d / (1 + sym6 R.lam a b c d) = (1 + sym6 R.lam a b c d) * (R.raw X.toOrb F' a b c d / (1 + sym6 R.lam a b c d)) -/ ring
  have eR : S4 (R.raw X.toOrb F') = S4 (fun a b c d => R.A a b c d * X.om F' a b c d) + 3 * S4 (fun a b c d => R.t0 X.toOrb F' a b c d) + S4 fun a b c d => R.t3 X.toOrb F' a b c d := by
    unfold raw; simp only [S4_add, S4_sym _ (X.om_sym A')]
    --> ⊢ ((… + S4 (R.t0 X.toOrb F') + S4 fun a b => R.t0 X.toOrb F' b a) + S4 fun a b c => R.t0 X.toOrb F' c a b) + S4 (R.t3 X.toOrb F') = ((S4 fun a b c d => R.A a b c d * X.om F' a b c d) + …) + …
    linarith [S4_01 fun a b c d => R.t0 X.toOrb F' a b c d, S4_12 fun a b c d => R.t0 X.toOrb F' b a c d]
  have eX : S4 (fun a b c d => R.A a b c d * X.om F a b c d) = S4 (fun a b c d => R.A a b c d * X.om F' a b c d) + 6 * (sym6 R.A 3 0 1 0 * x) := by
    rw [show 6 * (sym6 R.A 3 0 1 0 * x) = S4 fun a b c d => if d = 0 then (if a + b + c = 4 ∧ (a = 3 ∨ b = 3 ∨ c = 3) then R.A a b c d * x else 0) else 0 by
      simp only [S4, Finset.sum_ite_eq']; simp [Finset.sum_range_succ, sym6]; ring, ← S4_add]
    --> ⊢ … = S4 fun a b c d => R.A a b c d * X.om F' a b c d + if d = 0 then if a + b + c = 4 ∧ (a = 3 ∨ b = 3 ∨ c = 3) then R.A a b c d * x else 0 else 0
    refine Finset.sum_congr rfl fun a ha => Finset.sum_congr rfl fun b hb => Finset.sum_congr rfl fun c hc => Finset.sum_congr rfl fun d hd => ?_
    --> a : ℕ;  ha : a ∈ Finset.range 4;  b : ℕ;  hb : b ∈ Finset.range 4;  c : ℕ;  hc : c ∈ Finset.range 4
    --> d : ℕ;  hd : d ∈ Finset.range 4
    --> ⊢ (fun a b c d => R.A a b c d * X.om F a b c d) a b c d = (fun a b c d => …) a b c d
    rw [Finset.mem_range] at ha hb hc hd; beta_reduce; rw [← ite_and]; split_ifs with e; swap
    --> ha : a < 4;  hb : b < 4;  hc : c < 4;  hd : d < 4
    --> e : ¬(d = 0 ∧ a + b + c = 4 ∧ (a = 3 ∨ b = 3 ∨ c = 3))
    --> ⊢ R.A a b c d * X.om F a b c d = R.A a b c d * X.om F' a b c d + 0
    · rw [Orb.om, Orb.om, hP a ha b hb c hc d hd e, add_zero]
    --> ha : a < 4;  hb : b < 4;  hc : c < 4;  hd : d < 4
    --> e : d = 0 ∧ a + b + c = 4 ∧ (a = 3 ∨ b = 3 ∨ c = 3)
    --> ⊢ R.A a b c d * X.om F a b c d = R.A a b c d * X.om F' a b c d + R.A a b c d * x
    have o := X.om_sym A'; rw [← mul_add]; congr 1
    --> o : Sym (X.om F')  ⊢ X.om F a b c d = X.om F' a b c d + x
    have p : ∀ {a b c}, X.om F a b c 0 = X.om F' a b c 0 + x → X.om F b a c 0 = X.om F' b a c 0 + x := fun e => by rwa [(om ..).1, (o ..).1]
    have q : ∀ {a b c}, X.om F a b c 0 = X.om F' a b c 0 + x → X.om F a c b 0 = X.om F' a c b 0 + x := fun e => by rwa [(om ..).2, (o ..).2]
    have z1 := p hx; have z2 := q hx; have z3 := q z1; have z4 := p z2; have z5 := p z3
    --> z1 : X.om F 0 3 1 0 = X.om F' 0 3 1 0 + x;  z2 : X.om F 3 1 0 0 = X.om F' 3 1 0 0 + x
    --> z3 : X.om F 0 1 3 0 = X.om F' 0 1 3 0 + x;  z4 : X.om F 1 3 0 0 = X.om F' 1 3 0 0 + x
    --> z5 : X.om F 1 0 3 0 = X.om F' 1 0 3 0 + x
    obtain ⟨rfl, e⟩ := e; clear * - z1 z2 z3 z4 z5 hx e ha hb hc
    --> e : a + b + c = 4 ∧ (a = 3 ∨ b = 3 ∨ c = 3)  ⊢ X.om F a b c 0 = X.om F' a b c 0 + x
    interval_cases a <;> interval_cases b <;> interval_cases c <;> first | with_reducible assumption | omega
  have eA : S4 (fun a b c d => R.A a b c d * X.om F a b c d) = 3 * S4 (fun a b c d => R.ε (ins b c d) a * X.om F a b c d) + S4 (fun a b c d => R.ε (ins3 a b c) d * X.om F a b c d) + -R.E * S4 (X.om F)
      + ∑ b ∈ .range 4, ∑ c ∈ .range 4, (if b ≠ 0 ∧ c ≠ 0 then (3 * R.J - R.loss b c) * X.om F 0 b c 0 else 0) + -3 * R.δ * X.om F 3 0 3 0 := by
    simp only [Ro.A, sub_eq_add_neg _ R.E, add_mul, S4_add, mul_assoc (3 : ℝ), S4_mul]
    --> ⊢ ((… + S4 fun a b c d => (if a = 0 ∧ d = 0 ∧ b ≠ 0 ∧ c ≠ 0 then 3 * R.J - R.loss b c else 0) * X.om F a b c d) + S4 fun a b c d => (if a = 3 ∧ b = 0 ∧ c = 3 ∧ d = 0 then -3 * R.δ else 0) * X.om F a b c d) = (((3 * S4 fun a b c d => R.ε (ins b c d) a * X.om F a b c d) + S4 fun a b c d => R.ε (ins3 a b c) d * X.om F a b c d) + -R.E * S4 (X.om F) + …) + -3 * R.δ * X.om F 3 0 3 0
    congr 1; congr 1 <;> simp [S4, ite_and]
    --> ⊢ (S4 …) = -3 * R.δ * X.om F 3 0 3 0
    all_goals simp [S4, ite_and]
  have f0 : S4 (fun a b c d => R.t0 X.toOrb F' a b c d) = ∑ b ∈ .range 4, ∑ c ∈ .range 4, ∑ d ∈ .range 4, R.fm (ins b c d) 0 (X.Pj 3 b c d F') := by simp [S4, t0]
  have f3 : S4 (fun a b c d => R.t3 X.toOrb F' a b c d) = ∑ a ∈ .range 4, ∑ b ∈ .range 4, ∑ c ∈ .range 4, R.fm (ins3 a b c) 3 (X.Pj a b c 3 F') := by simp [S4, t3]
  have f1 : S4 (fun a b c d => R.ε (ins b c d) a * X.om F a b c d) = ∑ b ∈ .range 4, ∑ c ∈ .range 4, ∑ d ∈ .range 4, ∑ a ∈ .range 4, R.ε (ins b c d) a * X.om F a b c d :=
    Finset.sum_comm.trans (Finset.sum_congr rfl fun _ _ => Finset.sum_comm.trans (Finset.sum_congr rfl fun _ _ => Finset.sum_comm))
  simp only [Finset.sum_add_distrib, ← e0, ← e3, ← f0, ← f3, ← f1] at a1 a3
  --> a1 : ((S4 fun a b c d => R.t0 X.toOrb F' a b c d) + S4 fun a b c d => R.ε (ins b c d) a * X.om F a b c d) ≤ ((hh 0) F) F + ∑ x ∈ Finset.range 4, ∑ x_1 ∈ Finset.range 4, ∑ x_2 ∈ Finset.range 4, xx x x_1 x_2
  --> a3 : (S4 fun a b c d => R.t3 X.toOrb F' a b c d) + ∑ x ∈ Finset.range 4, ∑ x_1 ∈ Finset.range 4, ∑ x_2 ∈ Finset.range 4, ∑ d ∈ Finset.range 4, R.ε (ins3 x x_1 x_2) d * X.om F x x_1 x_2 d ≤ ((hh 3) F) F + ∑ x ∈ Finset.range 4, ∑ x_1 ∈ Finset.range 4, ∑ x_2 ∈ Finset.range 4, if x = 0 ∨ x_1 = 0 ∨ x_2 = 0 then Z x x_1 x_2 else 0
  rw [← S4] at a3
  --> a3 : (… + S4 fun x x_1 x_2 d => …) ≤ …
  generalize ∑ b ∈ .range 4, ∑ c ∈ .range 4, M b c = m at Wc eM
  --> m : ℝ
  --> Wc : (∑ b ∈ Finset.range 4, ∑ c ∈ Finset.range 4, if b ≠ 0 ∧ c ≠ 0 then 3 * (2 * (ip (G b c 0)) ((RR 0 (X.y 0 3) (X.φ 0)) (G b c 0)) + Z 0 b c - W b c) + (3 * R.J - R.loss b c) * X.om F 0 b c 0 else 0) ≤ m
  --> eM : m + S4 (R.nn X.toOrb F') = S4 (R.raw X.toOrb F')
  simp [Finset.sum_range_succ, xx, ex, Z1, Z2, Z0, Ws] at a1 a3 w1 w3 Wc eA
  --> a3 : … ≤ ((hh 3) F) F + (Z 0 1 1 + Z 0 1 2 + Z 0 1 3 + (Z 0 2 1 + Z 0 2 2 + Z 0 2 3) + (Z 0 3 1 + Z 0 3 2 + Z 0 3 3) + (Z 0 1 1 + Z 0 1 2 + Z 0 1 3 + Z 0 1 1 + Z 0 1 2 + Z 0 1 3) + (Z 0 2 1 + Z 0 2 2 + Z 0 2 3 + Z 0 2 1 + Z 0 2 2 + Z 0 2 3) + (Z 0 3 1 + Z 0 3 2 + Z 0 3 3 + Z 0 3 1 + Z 0 3 2 + Z 0 3 3))
  --> w1 : ((WW 0 1) ((X.pj 2 0) ((X.pj 3 0) F))) ((X.pj 2 0) ((X.pj 3 0) F)) + ((WW 0 1) ((X.pj 2 1) ((X.pj 3 0) F))) ((X.pj 2 1) ((X.pj 3 0) F)) + ((WW 0 1) ((X.pj 2 2) ((X.pj 3 0) F))) ((X.pj 2 2) ((X.pj 3 0) F)) + ((WW 0 1) ((X.pj 2 3) ((X.pj 3 0) F))) ((X.pj 2 3) ((X.pj 3 0) F)) ≤ ((WW 0 1) F) F
  --> w3 : ((WW 0 3) F) F = W 0 0 + W 0 1 + W 0 2 + W 0 3 + (W 0 1 + W 1 1 + W 2 1 + W 3 1) + (W 0 2 + W 1 2 + W 2 2 + W 3 2) + (W 0 3 + W 1 3 + W 2 3 + W 3 3)
  rw [HH_apply, ← H.E, eI, show hh 2 F F = hh 1 F F from (hh_sx 1 2 1 _ _).symm.trans (by simp [A.s12]), show hh 1 F F = hh 0 F F from (hh_sx 0 1 0 _ _).symm.trans (by simp [A.s01])]
  --> ⊢ … ≤ ((hh 0) F) F + ((hh 0) F) F + ((hh 0) F) F + ((hh 3) F) F + ((WW 0 1) F) F + ((WW 0 2) F) F + ((WW 0 3) F) F + ((WW 1 2) F) F + ((WW 1 3) F) F + ((WW 2 3) F) F + -R.E * S4 (X.om F)
  linarith only [a1, a3, w1, w2, w3, w4, w5, w6, Wc, eA, eX, eR, eM, W0, Wv, Wb H.b2 1, Wb H.b0 2, Wb H.b0 3, Wa H.b3 1, Wa H.b1 2, Wa H.b1 3]
end Ro
end Rough

section Level
lemma dec_cs {f : X4 → ℝ} (c : Continuous f) (s : HasCompactSupport f) : Dec f := by
  obtain ⟨C, h⟩ := (c.mul (show Continuous fun x : X4 => exp ‖x‖ by fun_prop)).bounded_above_of_compact_support s.mul_right
  --> C : ℝ;  h : ∀ (x : X4), ‖(f * fun x => rexp ‖x‖) x‖ ≤ C
  refine ⟨c.measurable, 1, one_pos, C, (norm_nonneg _).trans (h 0), fun x => ?_⟩
  --> x : X4  ⊢ |f x| ≤ C * rexp (-1 * ‖x‖)
  rw [neg_one_mul, exp_neg, le_mul_inv_iff₀ (exp_pos _)]; /-> ⊢ |f x| * rexp ‖x‖ ≤ C -/ simpa using h x
def toV {f : X4 → ℝ} (c : ContDiff ℝ (⊤ : ℕ∞) f) (s : HasCompactSupport f) : V4 := .mk f ⟨dec_cs c.continuous s, fun v =>
  ⟨fun x => fderiv ℝ f x v, dec_cs ((c.continuous_fderiv (by simp)).clm_apply continuous_const) (s.fderiv_apply ℝ v),
    fun x => (c.differentiable (by simp) x).hasFDerivAt.hasLineDerivAt v⟩⟩
lemma D_fd {F : V4} (c : ContDiff ℝ (⊤ : ℕ∞) F) (v x) : D v F x = fderiv ℝ F x v := D_eq ((c.differentiable (by simp) x).hasFDerivAt.hasLineDerivAt v)
lemma HH_shift (E E' F G) : HH E F G = HH E' F G + (E' - E) * ip F G := by simp only [HH_apply]; /-> ⊢ ((hh 0) F) G + ((hh 1) F) G + ((hh 2) F) G + ((hh 3) F) G + ((WW 0 1) F) G + ((WW 0 2) F) G + ((WW 0 3) F) G + ((WW 1 2) F) G + ((WW 1 3) F) G + ((WW 2 3) F) G + -E * (ip F) G = ((hh 0) F) G + ((hh 1) F) G + ((hh 2) F) G + ((hh 3) F) G + ((WW 0 1) F) G + ((WW 0 2) F) G + ((WW 0 3) F) G + ((WW 1 2) F) G + ((WW 1 3) F) G + ((WW 2 3) F) G + -E' * (ip F) G + (E' - E) * (ip F) G -/ ring

lemma energy_eq {F : V4} (c : ContDiff ℝ (⊤ : ℕ∞) F) : states.energy F = HH (-(224 / 3)) F F := by
  have b : ∀ w, HI (fun x => w x * (F x * F x)) (B w F F) := fun w => hiI w (mulv F F)
  have k : ∀ v, HI (fun x => D v F x * D v F x) (K v F F) := fun v => ⟨((ddec _).mul (ddec _)).int, (K_apply _ _ _).symm⟩
  have t := fun i : Fin 4 => (HI.sum .univ fun n => k (Pi.single i (ek n))).mul (1 / 2)
  --> t : ∀ (i : Fin 4), HI (fun x => 1 / 2 * ∑ i_1, ((D (Pi.single i (ek i_1))) F) x * ((D (Pi.single i (ek i_1))) F) x) (1 / 2 * ∑ i_1, ((K (Pi.single i (ek i_1))) F) F)
  have h := fun i => ((t i).add ((b (w1 i (cw (zv zA)))).mul (-14))).add ((b (w1 i (cw (zv zB)))).mul (-8))
  --> h : ∀ (i : Fin 4), HI (fun x => 1 / 2 * ∑ i_1, ((D (Pi.single i (ek i_1))) F) x * ((D (Pi.single i (ek i_1))) F) x + -14 * ((w1 i (cw (zv zA))) x * (F x * F x)) + -8 * ((w1 i (cw (zv zB))) x * (F x * F x))) (1 / 2 * ∑ i_1, ((K (Pi.single i (ek i_1))) F) F + -14 * ((B (w1 i (cw (zv zA)))) F) F + -8 * ((B (w1 i (cw (zv zB)))) F) F)
  have nr : nuclearRepulsion nuclei = 224 / 3 := by
    have : ‖(!₂[0, 0, -0.545] - !₂[0, 0, 0.955] : Space)‖ = 1.5 := by rw [← sq_eq_sq₀ (norm_nonneg _) (by norm_num), nsq]; simp; /-> ⊢ (-0.545 - 0.955) ^ 2 = 1.5 ^ 2 -/ norm_num
    simp only [nuclearRepulsion, nuclei, List.map, List.sum_cons, List.sum_nil, this]; /-> ⊢ 14 * 8 / 1.5 + 0 + (0 + 0) = 224 / 3 -/ norm_num
  unfold Particles.energy
  --> ⊢ ∫ (x : Fin 4 → Space), kinetic states.mass (⇑F) x + states.potential x * F x ^ 2 = ((HH (-(224 / 3))) F) F
  refine And.right (HI.congr (((((((((((h 0).add (h 1)).add (h 2)).add (h 3)).add (b (ww 0 1))).add (b (ww 0 2))).add (b (ww 0 3))).add (b (ww 1 2))).add (b (ww 1 3))).add (b (ww 2 3))).add
    ((b one).mul (-(-(224 / 3))))) (fun x => ?_) (by simp only [HH_apply, hh_apply, Ti, TT_apply, WW, ip]))
  --> x : Fin 4 → Space  ⊢ (long)
  simp only [states, Particles.restrict, molecule, nr]
  simp only [kinetic, coulomb, nuclei, Fin.sum_univ_four, Fin.sum_univ_three, D_fd c, ek, List.map, List.sum_cons, List.sum_nil, w1_apply, cw_apply, ww_apply, one_apply, zv, zA, zB,
    show Finset.Iio (0 : Fin 4) = ∅ by decide, show Finset.Iio (1 : Fin 4) = {0} by decide, show Finset.Iio (2 : Fin 4) = {0, 1} by decide, show Finset.Iio (3 : Fin 4) = {0, 1, 2} by decide]
  rw [Finset.sum_insert (by decide), Finset.sum_insert (by decide), Finset.sum_insert (by decide)]
  simp only [Finset.sum_empty, Finset.sum_singleton, norm_sub_rev (x 0) (x 1), norm_sub_rev (x 0) (x 2), norm_sub_rev (x 0) (x 3), norm_sub_rev (x 1) (x 2), norm_sub_rev (x 1) (x 3), norm_sub_rev (x 2) (x 3)]; ring

def Lev (E : ℝ) : Prop := ∃ ψ : Fin 4 → X4 → ℝ, ∀ c : Fin 4 → ℝ, ∑ a, c a ^ 2 = 1 → states.IsState (∑ a, c a • ψ a) ∧ states.energy (∑ a, c a • ψ a) ≤ E
lemma coe_lc (c : Fin 4 → ℝ) (F : Fin 4 → V4) : ∑ a, c a • ⇑(F a) = ⇑(∑ a, c a • F a) := by ext; /-> x✝ : X4  ⊢ (∑ a, c a • ⇑(F a)) x✝ = (∑ a, c a • F a) x✝ -/ simp
lemma ip_sq (F : V4) : ∫ x, F x ^ 2 = ip F F := by simp [ip_apply, sq]

theorem lev_lower {lo : ℝ} (ℓ : V4 →ₗ[ℝ] Fin 3 → ℝ) (h : ∀ F, Anti F → (∀ θ x, F (rotateAboutZ θ ∘ x) = F x) → ℓ F = 0 → 0 ≤ HH (lo - 224 / 3) F F) {E} (e : Lev E) : lo ≤ E := by
  obtain ⟨ψ, e⟩ := e
  --> ψ : Fin 4 → X4 → ℝ
  --> e : ∀ (c : Fin 4 → ℝ), ∑ a, c a ^ 2 = 1 → states.IsState (∑ a, c a • ψ a) ∧ states.energy (∑ a, c a • ψ a) ≤ E
  have s : ∀ a, states.IsState (ψ a) := fun a => by simpa [Pi.single_apply] using (e (Pi.single a 1) (by simp [Pi.single_apply])).1
  let F := fun a => toV (s a).1 (s a).2.1
  obtain ⟨c, k, n⟩ := (Submodule.ne_bot_iff _).1 (LinearMap.ker_ne_bot_of_finrank_lt (f := ℓ ∘ₗ Fintype.linearCombination ℝ F) (by simp))
  --> c : Fin 4 → ℝ;  k : c ∈ (ℓ ∘ₗ Fintype.linearCombination ℝ F).ker;  n : c ≠ 0
  have p : 0 < ∑ a, c a ^ 2 := by obtain ⟨a, h⟩ := Function.ne_iff.1 n; /-> a : Fin 4;  h : c a ≠ 0 a -/ exact Finset.sum_pos' (fun _ _ => sq_nonneg _) ⟨a, by simp, sq_pos_iff.2 h⟩
  have := e ((√(∑ a, c a ^ 2))⁻¹ • c) (by simp [mul_pow, ← Finset.mul_sum, Real.sq_sqrt p.le, p.ne'])
  --> this : states.IsState (∑ a, ((√(∑ a, c a ^ 2))⁻¹ • c) a • ψ a) ∧ states.energy (∑ a, ((√(∑ a, c a ^ 2))⁻¹ • c) a • ψ a) ≤ E
  replace k := LinearMap.mem_ker.1 (Submodule.smul_mem _ (√(∑ a, c a ^ 2))⁻¹ k)
  --> k : (ℓ ∘ₗ Fintype.linearCombination ℝ F) ((√(∑ a, c a ^ 2))⁻¹ • c) = 0
  rw [show ψ = fun a => ⇑(F a) from rfl, coe_lc] at this; rw [LinearMap.comp_apply, Fintype.linearCombination_apply] at k
  --> this : states.IsState ⇑(∑ a, ((√(∑ a, c a ^ 2))⁻¹ • c) a • F a) ∧ states.energy ⇑(∑ a, ((√(∑ a, c a ^ 2))⁻¹ • c) a • F a) ≤ E
  --> k : ℓ (∑ i, ((√(∑ a, c a ^ 2))⁻¹ • c) i • F i) = 0
  generalize (∑ a, ((√(∑ a, c a ^ 2))⁻¹ • c) a • F a : V4) = G at this k
  --> G : V4;  this : states.IsState ⇑G ∧ states.energy ⇑G ≤ E;  k : ℓ G = 0
  obtain ⟨⟨sm, -, ⟨pa, -, ax, -⟩, n⟩, l⟩ := this
  --> l : states.energy ⇑G ≤ E;  sm : ContDiff ℝ ↑⊤ ⇑G;  n : ∫ (x : Fin 4 → Space), G x ^ 2 = 1
  --> pa : (molecule 4 3 nuclei).Allowed ⇑G;  ax : HasAxialMomentum 0 ⇑G
  have := h G (fun i j a b c => FS.ext fun x => (sx_apply ..).trans (pa i j a (by omega) x)) (fun θ x => ?_) k
  --> this : 0 ≤ ((HH (lo - 224 / 3)) G) G
  · rw [ip_sq] at n; rw [energy_eq sm, HH_shift _ (lo - 224 / 3), n] at l; /-> l : ((HH (lo - 224 / 3)) G) G + (lo - 224 / 3 - -(224 / 3)) * 1 ≤ E;  n : (ip G) G = 1 -/ linarith
  --> θ : ℝ;  x : Fin 4 → Space  ⊢ G (rotateAboutZ θ ∘ x) = G x
  have it : ∀ (n : ℕ) x, ∃ y, G y = G x + n * (G (rotateAboutZ θ ∘ x) - G x) := fun n => by
    --> n : ℕ  ⊢ ∀ (x : X4), ∃ y, G y = G x + ↑n * (G (rotateAboutZ θ ∘ x) - G x)
    induction n with
    --> n : ∫ (x : Fin 4 → Space), G x ^ 2 = 1
    --> ⊢ ∀ (x : X4), ∃ y, G y = G x + ↑0 * (G (rotateAboutZ θ ∘ x) - G x)
    | zero => exact fun x => ⟨x, by simp⟩
    | succ n ih =>
      --> ih : ∀ (x : X4), ∃ y, G y = G x + ↑n * (G (rotateAboutZ θ ∘ x) - G x)
      --> ⊢ ∀ (x : X4), ∃ y, G y = G x + ↑(n + 1) * (G (rotateAboutZ θ ∘ x) - G x)
      intro x; obtain ⟨y, e⟩ := ih (rotateAboutZ θ ∘ x)
      --> x y : X4
      --> e : G y = G (rotateAboutZ θ ∘ x) + ↑n * (G (rotateAboutZ θ ∘ rotateAboutZ θ ∘ x) - G (rotateAboutZ θ ∘ x))
      have a := ax θ (rotateAboutZ θ ∘ x)
      --> a : G (rotateAboutZ θ ∘ rotateAboutZ θ ∘ x) + G (rotateAboutZ (-θ) ∘ rotateAboutZ θ ∘ x) = 2 * cos (↑0 * θ) * G (rotateAboutZ θ ∘ x)
      rw [show rotateAboutZ (-θ) ∘ rotateAboutZ θ ∘ x = x by
        funext i; ext j; fin_cases j <;> simp [rotateAboutZ]
        --> i : Fin 4
        --> ⊢ cos θ * (cos θ * (x i).ofLp 0 - sin θ * (x i).ofLp 1) + sin θ * (sin θ * (x i).ofLp 0 + cos θ * (x i).ofLp 1) = (x i).ofLp 0
        · linear_combination x i 0 * sin_sq_add_cos_sq θ
        --> i : Fin 4
        --> ⊢ -(sin θ * (cos θ * (x i).ofLp 0 - sin θ * (x i).ofLp 1)) + cos θ * (sin θ * (x i).ofLp 0 + cos θ * (x i).ofLp 1) = (x i).ofLp 1
        · linear_combination x i 1 * sin_sq_add_cos_sq θ] at a
      --> a : G (rotateAboutZ θ ∘ rotateAboutZ θ ∘ x) + G x = 2 * cos (↑0 * θ) * G (rotateAboutZ θ ∘ x)
      simp only [Nat.cast_zero, zero_mul, cos_zero] at a
      --> a : G (rotateAboutZ θ ∘ rotateAboutZ θ ∘ x) + G x = 2 * 1 * G (rotateAboutZ θ ∘ x)
      exact ⟨y, by push_cast; /-> ⊢ G y = G x + (↑n + 1) * (G (rotateAboutZ θ ∘ x) - G x) -/ linear_combination e + n * a⟩
  obtain ⟨C, b⟩ := (vdec G).bdd
  --> C : ℝ;  b : ∀ (x : X4), |G x| ≤ C
  by_contra ne
  --> ne : ¬G (rotateAboutZ θ ∘ x) = G x  ⊢ False
  obtain ⟨n, l⟩ := exists_nat_gt (2 * C / |G (rotateAboutZ θ ∘ x) - G x|)
  --> n : ℕ;  l : 2 * C / |G (rotateAboutZ θ ∘ x) - G x| < ↑n
  obtain ⟨y, e⟩ := it n x
  --> y : X4;  e : G y = G x + ↑n * (G (rotateAboutZ θ ∘ x) - G x)
  rw [div_lt_iff₀ (abs_sub_pos.2 ne), ← Nat.abs_cast n, ← abs_mul, ← sub_eq_of_eq_add' e] at l
  --> l : 2 * C < |G y - G x|
  linarith [abs_sub (G y) (G x), b x, b y]

def gd4 : Submodule ℝ V4 where
  carrier := {F | ContDiff ℝ (⊤ : ℕ∞) F ∧ ∀ R : Space →ₗᵢ[ℝ] Space, (∀ x, R x 2 = x 2) → ∀ x, F (R ∘ x) = F x}
  add_mem' a b := ⟨a.1.add b.1, fun R h x => by simp [a.2 R h x, b.2 R h x]⟩
  zero_mem' := ⟨contDiff_const, fun _ _ _ => rfl⟩
  smul_mem' c _ a := ⟨a.1.const_smul c, fun R h x => by simp [a.2 R h x]⟩
lemma gd_sx (i j) {F} (h : F ∈ gd4) : sx i j F ∈ gd4 :=
  ⟨by rw [funext (sx_apply i j F)]; exact h.1.comp (sxL i j).toContinuousLinearEquiv.contDiff, fun R z x => by simp only [sx_apply]; /-> ⊢ F ((⇑R ∘ x) ∘ ⇑(Equiv.swap i j)) = F (x ∘ ⇑(Equiv.swap i j)) -/ exact h.2 R z (x ∘ _)⟩

lemma cutoff : ∃ θ : ℕ → V4, (∀ n, θ n ∈ gd4 ∧ HasCompactSupport (θ n) ∧ ∀ i j x, θ n (x ∘ Equiv.swap i j) = θ n x) ∧
    ∀ E F G, Filter.Tendsto (fun n => HH E (mulv (θ n) F) (mulv (θ n) G)) Filter.atTop (nhds (HH E F G)) := by
  let b : ContDiffBump (0 : ℝ) := ⟨1 / 2, 1, by norm_num, by norm_num⟩
  let f : X4 → ℝ := fun x => b (∑ i, ‖x i‖ ^ 2)
  have sm : ContDiff ℝ (⊤ : ℕ∞) f := b.contDiff.comp (ContDiff.sum fun i _ => (contDiff_apply ℝ Space i).norm_sq ℝ)
  have cs : HasCompactSupport f := HasCompactSupport.intro (isCompact_closedBall 0 1) fun x hx => b.zero_of_le_dist (by
    --> x : X4;  hx : x ∉ Metric.closedBall 0 1  ⊢ b.rOut ≤ dist (∑ i, ‖x i‖ ^ 2) 0
    rw [mem_closedBall_zero_iff, pi_norm_le_iff_of_nonneg zero_le_one] at hx; push Not at hx; obtain ⟨i, h⟩ := hx
    --> i : Fin 4;  h : 1 < ‖x i‖
    rw [dist_zero_right]; /-> ⊢ b.rOut ≤ ‖∑ i, ‖x i‖ ^ 2‖ -/ exact ((one_le_pow₀ h.le).trans (Finset.single_le_sum (fun i _ => sq_nonneg ‖x i‖) (Finset.mem_univ i))).trans (le_abs_self _))
  have f0 : f 0 = 1 := b.one_of_mem_closedBall (by simp [b])
  let t : ℕ → ℝ := fun n => 1 / (n + 1)
  have t0 : Filter.Tendsto t Filter.atTop (nhds 0) := tendsto_one_div_add_atTop_nhds_zero_nat
  have s1 : ∀ n, ContDiff ℝ (⊤ : ℕ∞) fun x => f (t n • x) := fun n => sm.comp (contDiff_const_smul _)
  have s2 : ∀ n, HasCompactSupport fun x => f (t n • x) := fun n => cs.comp_smul (by positivity)
  refine ⟨fun n => toV (s1 n) (s2 n), fun n => ⟨⟨s1 n, fun R _ x => congrArg b (by simp [norm_smul])⟩, s2 n,
    fun i j x => congrArg b (Equiv.sum_comp (Equiv.swap i j) fun i => ‖(t n • x) i‖ ^ 2)⟩, fun E F G => ?_⟩
  --> E : ℝ;  F G : V X4
  --> ⊢ Filter.Tendsto (fun n => ((HH E) ((mulv ((fun n => toV ⋯ ⋯) n)) F)) ((mulv ((fun n => toV ⋯ ⋯) n)) G)) Filter.atTop (nhds (((HH E) F) G))
  clear_value f t
  have dc : ∀ {g H : X4 → ℝ}, Continuous g → HasCompactSupport g → Integrable H → ∃ a : ℕ → ℝ, (∀ n, HI (fun x => g (t n • x) * H x) (a n)) ∧ Filter.Tendsto a Filter.atTop (nhds (g 0 * ∫ x, H x)) := fun {g H} c s i => by
    --> g H : X4 → ℝ;  c : Continuous g;  s : HasCompactSupport g;  i : Integrable H volume
    --> ⊢ ∃ a, (∀ (n : ℕ), HI (fun x => g (t n • x) * H x) (a n)) ∧ Filter.Tendsto a Filter.atTop (nhds (g 0 * ∫ (x : X4), H x))
    obtain ⟨C, h⟩ := c.bounded_above_of_compact_support s
    --> C : ℝ;  h : ∀ (x : X4), ‖g x‖ ≤ C
    have j : ∀ n, Integrable fun x => g (t n • x) * H x := fun n => i.bdd_mul (Continuous.aestronglyMeasurable (by fun_prop)) (.of_forall fun x => h _)
    refine ⟨_, fun n => ⟨j n, rfl⟩, ?_⟩
    --> ⊢ Filter.Tendsto (fun n => ∫ (x : X4), (fun x => g (t n • x) * H x) x) Filter.atTop (nhds (g 0 * ∫ (x : X4), H x))
    rw [← integral_const_mul]
    --> ⊢ Filter.Tendsto … Filter.atTop (nhds (∫ (a : X4), g 0 * H a))
    refine tendsto_integral_of_dominated_convergence _ (fun n => (j n).1) (i.norm.const_mul C) (fun n => .of_forall fun x => by rw [norm_mul]; gcongr; exact h _) (.of_forall fun x => ?_)
    --> x : X4  ⊢ Filter.Tendsto (fun n => g (t n • x) * H x) Filter.atTop (nhds (g 0 * H x))
    exact ((c.tendsto 0).comp (by simpa using t0.smul_const x)).mul_const _
  have hB : ∀ w, Filter.Tendsto (fun n => B w (mulv (toV (s1 n) (s2 n)) F) (mulv (toV (s1 n) (s2 n)) G)) Filter.atTop (nhds (B w F G)) := fun w => by
    --> w : Wt X4
    --> ⊢ Filter.Tendsto (fun n => ((B w) ((mulv (toV ⋯ ⋯)) F)) ((mulv (toV ⋯ ⋯)) G)) Filter.atTop (nhds (((B w) F) G))
    obtain ⟨a, e, l⟩ := dc (sm.continuous.mul sm.continuous) cs.mul_right (wint w (vdec F) (vdec G))
    --> a : ℕ → ℝ;  e : ∀ (n : ℕ), HI (fun x => (f * f) (t n • x) * (w x * (F x * G x))) (a n)
    --> l : Filter.Tendsto a Filter.atTop (nhds ((f * f) 0 * ∫ (x : X4), w x * (F x * G x)))
    rw [Pi.mul_apply, f0, one_mul, one_mul] at l
    --> l : Filter.Tendsto a Filter.atTop (nhds (∫ (x : X4), w x * (F x * G x)))
    exact l.congr fun n => ((e n).congr (fun x => by simp [show ∀ x, toV (s1 n) (s2 n) x = f (t n • x) from fun _ => rfl]; ring) rfl).2.symm
  have hK : ∀ v, Filter.Tendsto (fun n => K v (mulv (toV (s1 n) (s2 n)) F) (mulv (toV (s1 n) (s2 n)) G)) Filter.atTop (nhds (K v F G)) := fun v => by
    --> v : X4
    --> ⊢ Filter.Tendsto (fun n => ((K v) ((mulv (toV ⋯ ⋯)) F)) ((mulv (toV ⋯ ⋯)) G)) Filter.atTop (nhds (((K v) F) G))
    have c' : Continuous fun x => fderiv ℝ f x v := (sm.continuous_fderiv (by simp)).clm_apply continuous_const
    obtain ⟨a, e, l⟩ := dc (sm.continuous.mul sm.continuous) cs.mul_right ((ddec (D v F)).mul (ddec (D v G))).int
    --> a : ℕ → ℝ;  e : ∀ (n : ℕ), HI (fun x => (f * f) (t n • x) * (((D v) F) x * ((D v) G) x)) (a n)
    --> l : Filter.Tendsto a Filter.atTop (nhds ((f * f) 0 * ∫ (x : X4), ((D v) F) x * ((D v) G) x))
    obtain ⟨a', e', l'⟩ := dc (sm.continuous.mul c') cs.mul_right (((vdec F).mul (ddec (D v G))).add ((ddec (D v F)).mul (vdec G))).int
    --> a' : ℕ → ℝ
    --> e' : ∀ (n : ℕ), HI (fun x => (f * fun x => (fderiv ℝ f x) v) (t n • x) * (F x * ((D v) G) x + ((D v) F) x * G x)) (a' n)
    --> l' : Filter.Tendsto a' Filter.atTop (nhds ((f * fun x => (fderiv ℝ f x) v) 0 * ∫ (x : X4), F x * ((D v) G) x + ((D v) F) x * G x))
    obtain ⟨a'', e'', l''⟩ := dc (c'.mul c') (cs.fderiv_apply ℝ v).mul_right ((vdec F).mul (vdec G)).int
    --> a'' : ℕ → ℝ
    --> e'' : ∀ (n : ℕ), HI (fun x => ((fun x => (fderiv ℝ f x) v) * fun x => (fderiv ℝ f x) v) (t n • x) * (F x * G x)) (a'' n)
    --> l'' : Filter.Tendsto a'' Filter.atTop (nhds (((fun x => (fderiv ℝ f x) v) * fun x => (fderiv ℝ f x) v) 0 * ∫ (x : X4), F x * G x))
    have := l.add (t0.mul (l'.add (t0.mul l'')))
    --> this : Filter.Tendsto (fun x => a x + t x * (a' x + t x * a'' x)) Filter.atTop (nhds (((f * f) 0 * ∫ (x : X4), ((D v) F) x * ((D v) G) x) + 0 * (((f * fun x => (fderiv ℝ f x) v) 0 * ∫ (x : X4), F x * ((D v) G) x + ((D v) F) x * G x) + 0 * (((fun x => (fderiv ℝ f x) v) * fun x => (fderiv ℝ f x) v) 0 * ∫ (x : X4), F x * G x))))
    rw [zero_mul, add_zero, Pi.mul_apply, f0, one_mul, one_mul, ← K_apply] at this
    --> this : Filter.Tendsto (fun x => a x + t x * (a' x + t x * a'' x)) Filter.atTop (nhds (((K v) F) G))
    refine this.congr fun n => ?_
    --> n : ℕ  ⊢ a n + t n * (a' n + t n * a'' n) = ((K v) ((mulv (toV ⋯ ⋯)) F)) ((mulv (toV ⋯ ⋯)) G)
    have d : ∀ F x, D v (mulv (toV (s1 n) (s2 n)) F) x = t n * fderiv ℝ f (t n • x) v * F x + f (t n • x) * D v F x := fun F x =>
      D_eq (hld_mul (hld_comp (u := t n • v) (t n • ·) (fun s => by module) (by simpa using (sm.differentiable (by simp) _).hasFDerivAt.hasLineDerivAt (t n • v))) (hD v F x))
    rw [K_apply]; /-> ⊢ a n + t n * (a' n + t n * a'' n) = ∫ (x : X4), ((D v) ((mulv (toV ⋯ ⋯)) F)) x * ((D v) ((mulv (toV ⋯ ⋯)) G)) x -/ exact (((e n).add (((e' n).add ((e'' n).mul (t n))).mul (t n))).congr (fun x => by simp only [d, Pi.mul_apply]; ring) rfl).2.symm
  simp only [HH_apply, hh_apply, Ti, TT_apply, WW, ip]
  repeat' first | with_reducible exact hB _ | with_reducible exact tendsto_finset_sum _ fun _ _ => hK _ | with_reducible apply Filter.Tendsto.add | with_reducible apply Filter.Tendsto.const_mul

def Qn : V4 →ₗ[ℝ] V4 := (1 / 4 : ℝ) • (LinearMap.id - sx 0 3 - sx 1 3 - sx 2 3)
lemma Qn_def (F) : Qn F = (1 / 4 : ℝ) • (F - sx 0 3 F - sx 1 3 F - sx 2 3 F) := rfl
lemma Qn_anti {F} (A : Anti F) (i j) (h : i ≠ j) : sx i j (Qn F) = -Qn F := by
  have : F = YY ((1 / 6 : ℝ) • F) := by simp only [YY_def, map_smul, A.s01, A.s12, map_neg]; /-> ⊢ F = (1 / 6) • (F - -F - -F + - -F + - -F - - - -F) -/ module
  rw [this]; generalize (1 / 6 : ℝ) • F = G
  --> G : V4  ⊢ (sx i j) (Qn (YY G)) = -Qn (YY G)
  ext x; obtain ⟨p, q, r, s, rfl⟩ := vec4 x
  --> p q r s : Space  ⊢ ((sx i j) (Qn (YY G))) ![p, q, r, s] = (-Qn (YY G)) ![p, q, r, s]
  have e : ∀ F a b c d, Qn F ![a, b, c, d] = (F ![a, b, c, d] - F ![d, b, c, a] - F ![a, d, c, b] - F ![a, b, d, c]) / 4 := fun _ _ _ _ _ => by simp [Qn_def, comp4, Equiv.swap_apply_def]; /-> ⊢ 4⁻¹ * (x✝⁴ ![x✝³, x✝², x✝¹, x✝] - x✝⁴ ![x✝, x✝², x✝¹, x✝³] - x✝⁴ ![x✝³, x✝, x✝¹, x✝²] - x✝⁴ ![x✝³, x✝², x✝, x✝¹]) = (x✝⁴ ![x✝³, x✝², x✝¹, x✝] - x✝⁴ ![x✝, x✝², x✝¹, x✝³] - x✝⁴ ![x✝³, x✝, x✝¹, x✝²] - x✝⁴ ![x✝³, x✝², x✝, x✝¹]) / 4 -/ ring
  clear A this
  fin_cases i <;> fin_cases j <;> first | exact absurd rfl h | (simp [comp4, Equiv.swap_apply_def, e, YY_apply]; ring)

theorem lev_upper {hi ε : ℝ} (hε : 0 < ε) (F : Fin 4 → V4) (g : ∀ a, F a ∈ gd4) (A : ∀ a, Anti (F a))
    (h : ∀ c : Fin 4 → ℝ, HH (hi - 224 / 3) (∑ a, c a • F a) (∑ a, c a • F a) ≤ -ε * ∑ a, c a ^ 2)
    (qu : ∀ G, (∀ i j, i ≠ j → sx i j G = -G) → 0 ≤ HH (hi - 224 / 3) G G) : Lev hi := by
  obtain ⟨θ, p, lim⟩ := cutoff
  --> θ : ℕ → V4
  --> p : ∀ (n : ℕ), θ n ∈ gd4 ∧ HasCompactSupport ⇑(θ n) ∧ ∀ (i j : Fin 4) (x : Fin 4 → Space), (θ n) (x ∘ ⇑(Equiv.swap i j)) = (θ n) x
  --> lim : ∀ (E : ℝ) (F G : V X4), Filter.Tendsto (fun n => ((HH E) ((mulv (θ n)) F)) ((mulv (θ n)) G)) Filter.atTop (nhds (((HH E) F) G))
  set E := hi - 224 / 3
  obtain ⟨G, hG⟩ : ∃ G : Fin 4 → V4, ∀ a, G a = F a - Qn (F a) := ⟨_, fun _ => rfl⟩
  have As : ∀ c : Fin 4 → ℝ, Anti (∑ a, c a • F a) := fun c => by rw [Fin.sum_univ_four]; /-> c : Fin 4 → ℝ  ⊢ Anti (c 0 • F 0 + c 1 • F 1 + c 2 • F 2 + c 3 • F 3) -/ exact ((((A _).smul _).add ((A _).smul _)).add ((A _).smul _)).add ((A _).smul _)
  have eG : ∀ c : Fin 4 → ℝ, ∑ a, c a • G a = ∑ a, c a • F a - Qn (∑ a, c a • F a) := by simp [hG, smul_sub]
  have h1 : ∀ c : Fin 4 → ℝ, HH E (∑ a, c a • G a) (∑ a, c a • G a) ≤ -ε * ∑ a, c a ^ 2 := fun c => by
    --> c : Fin 4 → ℝ  ⊢ ((HH E) (∑ a, c a • G a)) (∑ a, c a • G a) ≤ -ε * ∑ a, c a ^ 2
    refine le_trans ?_ (h c); have a := Qn_anti (As c); rw [eG]; generalize ∑ a, c a • F a = H at a
    --> H : V4;  a : ∀ (i j : Fin 4), i ≠ j → (sx i j) (Qn H) = -Qn H
    --> ⊢ ((HH E) (H - Qn H)) (H - Qn H) ≤ ((HH E) H) H
    have e : ∀ i ≠ 3, HH E (Qn H) (sx i 3 H) = -HH E (Qn H) H := fun i n => by rw [← HH_sx E i 3, a _ _ n]; /-> i : Fin 4;  n : i ≠ 3  ⊢ ((HH E) (-Qn H)) ((sx i 3) ((sx i 3) H)) = -((HH E) (Qn H)) H -/ simp
    have : HH E (Qn H) (Qn H) = HH E (Qn H) H := by
      nth_rw 2 [Qn_def]; simp only [map_smul, map_sub, e 0 (by decide), e 1 (by decide), e 2 (by decide), smul_eq_mul]; /-> ⊢ 1 / 4 * (((HH E) (Qn H)) H - -((HH E) (Qn H)) H - -((HH E) (Qn H)) H - -((HH E) (Qn H)) H) = ((HH E) (Qn H)) H -/ ring
    simp only [map_sub, LinearMap.sub_apply, HH_symm E H (Qn H)]; /-> ⊢ ((HH E) H) H - ((HH E) (Qn H)) H - (((HH E) (Qn H)) H - ((HH E) (Qn H)) (Qn H)) ≤ ((HH E) H) H -/ linarith [qu _ a]
  obtain ⟨n, hn⟩ := (Filter.eventually_all.2 fun a => Filter.eventually_all.2 fun b => Metric.tendsto_nhds.1 (lim E (G a) (G b)) (ε / 8) (by positivity)).exists
  --> n : ℕ
  --> hn : ∀ (i i_1 : Fin 4), dist (((HH E) ((mulv (θ n)) (G i))) ((mulv (θ n)) (G i_1))) (((HH E) (G i)) (G i_1)) < ε / 8
  let L := mulv (θ n) ∘ₗ Fintype.linearCombination ℝ G
  have eL : ∀ c, L c = mulv (θ n) (∑ a, c a • G a) := fun _ => rfl
  clear_value L
  have h2 : ∀ c, HH E (L c) (L c) ≤ -(ε / 2) * ∑ a, c a ^ 2 := fun c => by
    --> c : Fin 4 → ℝ  ⊢ ((HH E) (L c)) (L c) ≤ -(ε / 2) * ∑ a, c a ^ 2
    have k := Finset.sum_le_sum (s := .univ) fun a _ => Finset.sum_le_sum (s := .univ) fun b _ =>
      show c a * c b * (HH E (mulv (θ n) (G a)) (mulv (θ n) (G b)) - HH E (G a) (G b)) ≤ ε / 16 * (c a ^ 2 + c b ^ 2) by
        obtain ⟨x, y⟩ := abs_lt.1 ((Real.dist_eq _ _).symm.trans_lt (hn a b))
        --> x : -(ε / 8) < ((HH E) ((mulv (θ n)) (G a))) ((mulv (θ n)) (G b)) - ((HH E) (G a)) (G b)
        --> y : ((HH E) ((mulv (θ n)) (G a))) ((mulv (θ n)) (G b)) - ((HH E) (G a)) (G b) < ε / 8
        linarith [mul_le_mul_of_nonneg_left x.le (sq_nonneg (c a - c b)), mul_le_mul_of_nonneg_left y.le (sq_nonneg (c a + c b))]
    --> k : ∑ i, ∑ i_1, c i * c i_1 * (((HH E) ((mulv (θ n)) (G i))) ((mulv (θ n)) (G i_1)) - ((HH E) (G i)) (G i_1)) ≤ ∑ i, ∑ i_1, ε / 16 * (c i ^ 2 + c i_1 ^ 2)
    have := h1 c
    --> this : ((HH E) (∑ a, c a • G a)) (∑ a, c a • G a) ≤ -ε * ∑ a, c a ^ 2
    simp only [eL, Fin.sum_univ_four, map_add, map_smul, LinearMap.add_apply, LinearMap.smul_apply, smul_eq_mul] at k this ⊢; linarith only [k, this]
  have pd : ∀ c ≠ 0, 0 < ip (L c) (L c) := fun c n => (ip_ps.nn _).lt_of_ne fun z => by
    --> hn : ∀ (i i_1 : Fin 4), dist (((HH E) ((mulv (θ n✝)) (G i))) ((mulv (θ n✝)) (G i_1))) (((HH E) (G i)) (G i_1)) < ε / 8
    --> eL : ∀ (c : Fin 4 → ℝ), L c = (mulv (θ n✝)) (∑ a, c a • G a);  c : Fin 4 → ℝ;  n : c ≠ 0
    --> z : 0 = (ip (L c)) (L c)  ⊢ False
    have p : 0 < ∑ a, c a ^ 2 := by obtain ⟨a, h⟩ := Function.ne_iff.1 n; exact Finset.sum_pos' (fun _ _ => sq_nonneg _) ⟨a, by simp, sq_pos_iff.2 h⟩
    have k := h2 c; generalize L c = H at k z
    --> H : V X4;  k : ((HH E) H) H ≤ -(ε / 2) * ∑ a, c a ^ 2;  z : 0 = (ip H) H
    have a : ∀ i, 0 ≤ hh i H H := fun i => by
      --> i : Fin 4  ⊢ 0 ≤ ((hh i) H) H
      have b := fun a => (sp1 i).hyd (w1 i (cw a)) (fun _ => a) (by simp) H
      --> b : ∀ (a : Space), ((B (w1 i (cw a))) H) H ≤ √(2 * ((sp1 i).T H) H * (ip H) H)
      simp only [← z, mul_zero, Real.sqrt_zero] at b; rw [hh_apply]; /-> b : ∀ (a : Space), ((B (w1 i (cw a))) H) H ≤ 0  ⊢ 0 ≤ ((Ti i) H) H + -14 * ((B (w1 i (cw (zv zA)))) H) H + -8 * ((B (w1 i (cw (zv zB)))) H) H -/ linarith [(Ti_ps i).nn H, b (zv zA), b (zv zB)]
    have w := fun i j => (WW_ps i j).nn H
    --> w : ∀ (i j : Fin 4), 0 ≤ ((WW i j) H) H
    rw [HH_apply, ← z] at k; /-> k : ((hh 0) H) H + ((hh 1) H) H + ((hh 2) H) H + ((hh 3) H) H + ((WW 0 1) H) H + ((WW 0 2) H) H + ((WW 0 3) H) H + ((WW 1 2) H) H + ((WW 1 3) H) H + ((WW 2 3) H) H + -E * 0 ≤ -(ε / 2) * ∑ a, c a ^ 2 -/ linarith [a 0, a 1, a 2, a 3, w 0 1, w 0 2, w 0 3, w 1 2, w 1 3, w 2 3, mul_pos hε p]
  obtain ⟨v, o⟩ := LinearMap.BilinForm.exists_orthogonal_basis (B := ip.compl₁₂ L L) ⟨fun _ _ => ip_symm _ _⟩
  --> v : Module.Basis (Fin (Module.finrank ℝ (Fin 4 → ℝ))) ℝ (Fin 4 → ℝ)
  --> o : (LinearMap.compl₁₂ ip L L).IsOrthoᵢ ⇑v
  have r : 4 = Module.finrank ℝ (Fin 4 → ℝ) := by simp
  obtain ⟨u, on⟩ : ∃ u : Fin 4 → Fin 4 → ℝ, ∀ a b, ip (L (u a)) (L (u b)) = if a = b then 1 else 0 := by
    refine ⟨fun a => (nr (L (v (a.cast r))))⁻¹ • v (a.cast r), fun a b => ?_⟩
    --> a b : Fin 4
    --> ⊢ (ip (L ((fun a => (nr (L (v (Fin.cast r a))))⁻¹ • v (Fin.cast r a)) a))) (L ((fun a => (nr (L (v (Fin.cast r a))))⁻¹ • v (Fin.cast r a)) b)) = if a = b then 1 else 0
    simp only [map_smul, LinearMap.smul_apply, smul_eq_mul]; split_ifs with e
    --> e : a = b
    --> ⊢ (nr (L (v (Fin.cast r b))))⁻¹ * ((nr (L (v (Fin.cast r a))))⁻¹ * (ip (L (v (Fin.cast r a)))) (L (v (Fin.cast r b)))) = 1
    · have : 0 < nr (L (v (b.cast r))) := Real.sqrt_pos.2 (pd _ (v.ne_zero _)); rw [e, ← nr_sq]; /-> ⊢ (nr (L (v (Fin.cast r b))))⁻¹ * ((nr (L (v (Fin.cast r b))))⁻¹ * nr (L (v (Fin.cast r b))) ^ 2) = 1 -/ field_simp
    --> e : ¬a = b
    --> ⊢ (nr (L (v (Fin.cast r b))))⁻¹ * ((nr (L (v (Fin.cast r a))))⁻¹ * (ip (L (v (Fin.cast r a)))) (L (v (Fin.cast r b)))) = 0
    · rw [show ip (L (v (a.cast r))) (L (v (b.cast r))) = 0 from o fun k => e (Fin.cast_injective r k)]; /-> ⊢ (nr (L (v (Fin.cast r b))))⁻¹ * ((nr (L (v (Fin.cast r a))))⁻¹ * 0) = 0 -/ simp
  refine ⟨fun a => L (u a), fun c hc => ?_⟩
  --> c : Fin 4 → ℝ;  hc : ∑ a, c a ^ 2 = 1
  --> ⊢ states.IsState (∑ a, c a • (fun a => ⇑(L (u a))) a) ∧ states.energy (∑ a, c a • (fun a => ⇑(L (u a))) a) ≤ hi
  have n1 : ip (∑ a, c a • L (u a)) (∑ a, c a • L (u a)) = 1 := by simpa [on, sq] using hc
  rw [coe_lc]; simp only [← map_smul, ← map_sum] at n1 ⊢; generalize ∑ a, c a • u a = d at n1
  --> d : Fin 4 → ℝ;  n1 : (ip (L d)) (L d) = 1  ⊢ states.IsState ⇑(L d) ∧ states.energy ⇑(L d) ≤ hi
  have gG : ∑ a, d a • G a ∈ gd4 := Submodule.sum_mem _ fun a _ => Submodule.smul_mem _ _ (by
    --> a : Fin 4;  x✝ : a ∈ Finset.univ  ⊢ G a ∈ gd4
    rw [hG, Qn_def]; /-> ⊢ F a - (1 / 4) • (F a - (sx 0 3) (F a) - (sx 1 3) (F a) - (sx 2 3) (F a)) ∈ gd4 -/ exact sub_mem (g a) (Submodule.smul_mem _ _ (sub_mem (sub_mem (sub_mem (g a) (gd_sx _ _ (g a))) (gd_sx _ _ (g a))) (gd_sx _ _ (g a)))))
  have gL : L d ∈ gd4 := by rw [eL]; /-> ⊢ (mulv (θ n)) (∑ a, d a • G a) ∈ gd4 -/ exact ⟨(p n).1.1.mul gG.1, fun R z x => by rw [mulv_apply, gG.2 R z, (p n).1.2 R z]; /-> R : Space →ₗᵢ[ℝ] Space;  z : ∀ (x : Space), (R x).ofLp 2 = x.ofLp 2;  x : Fin 4 → Space  ⊢ (θ n) x * (∑ a, d a • G a) x = ((mulv (θ n)) (∑ a, d a • G a)) x -/ rfl⟩
  have a := Qn_anti (As d)
  --> a : ∀ (i j : Fin 4), i ≠ j → (sx i j) (Qn (∑ a, d a • F a)) = -Qn (∑ a, d a • F a)
  refine ⟨⟨gL.1, by rw [eL]; exact (p n).2.1.mul_right, ⟨fun i j ne s x => ?_, fun j hj x => ?_, fun φ x => ?_, fun x => ?_⟩, (ip_sq _).trans n1⟩, ?_⟩
  --> i j : Fin 4;  ne : i ≠ j;  s : ↑i < 3 ↔ ↑j < 3;  x : Fin 4 → Space
  --> ⊢ (L d) (x ∘ ⇑(Equiv.swap i j)) = -(L d) x
  · have := DFunLike.congr_fun (((As d).sub fun i j h _ _ => a i j h) i j ne (by omega) (by omega)) x
    --> this : ((sx i j) (∑ a, d a • F a - Qn (∑ a, d a • F a))) x = (-(∑ a, d a • F a - Qn (∑ a, d a • F a))) x
    rw [sx_apply, ← eG] at this; /-> this : (∑ a, d a • G a) (x ∘ ⇑(Equiv.swap i j)) = (-∑ a, d a • G a) x -/ simp only [eL, mulv_apply, this, (p n).2.2, FS.neg_apply, mul_neg]
  --> j : Fin 4;  hj : 3 ≤ ↑j;  x : Fin 4 → Space
  --> ⊢ (L d) x = ∑ i with ↑i < 3, (L d) (x ∘ ⇑(Equiv.swap i j))
  · obtain rfl : j = 3 := by omega
    --> ⊢ (L d) x = ∑ i with ↑i < 3, (L d) (x ∘ ⇑(Equiv.swap i 3))
    rw [eL, eG]; generalize ∑ a, d a • F a = H at a
    --> H : V4;  a : ∀ (i j : Fin 4), i ≠ j → (sx i j) (Qn H) = -Qn H
    --> ⊢ ((mulv (θ n)) (H - Qn H)) x = ∑ i with ↑i < 3, ((mulv (θ n)) (H - Qn H)) (x ∘ ⇑(Equiv.swap i 3))
    have e := fun i n => (sx_apply ..).symm.trans (DFunLike.congr_fun (a i 3 n) x)
    --> e : ∀ (i : Fin 4), i ≠ 3 → (Qn H) (x ∘ ⇑(Equiv.swap i 3)) = (-Qn H) x
    rw [Finset.sum_filter, Fin.sum_univ_four, if_pos (by decide), if_pos (by decide), if_pos (by decide), if_neg (by decide)]
    --> ⊢ ((mulv (θ n)) (H - Qn H)) x = ((mulv (θ n)) (H - Qn H)) (x ∘ ⇑(Equiv.swap 0 3)) + ((mulv (θ n)) (H - Qn H)) (x ∘ ⇑(Equiv.swap 1 3)) + ((mulv (θ n)) (H - Qn H)) (x ∘ ⇑(Equiv.swap 2 3)) + 0
    simp only [mulv_apply, (p n).2.2, FS.sub_apply, e 0 (by decide), e 1 (by decide), e 2 (by decide)]; simp [Qn_def]; ring
  --> φ : ℝ;  x : Fin 4 → Space
  --> ⊢ (L d) (rotateAboutZ φ ∘ x) + (L d) (rotateAboutZ (-φ) ∘ x) = 2 * cos (↑0 * φ) * (L d) x
  · have e : ∀ φ, L d (rotateAboutZ φ ∘ x) = L d x := fun φ => gL.2 (rotL φ).toLinearIsometry (fun _ => rfl) x
    simp [e, two_mul]
  --> x : Fin 4 → Space  ⊢ (L d) ((fun r => !₂[r.ofLp 0, -r.ofLp 1, r.ofLp 2]) ∘ x) = 1 * (L d) x
  · rw [one_mul]; exact gL.2 ⟨⟨⟨fun r => !₂[r 0, -r 1, r 2], fun x y => by ext j; fin_cases j <;> simp [add_comm]⟩, fun c x => by ext j; /-> hc : ∑ a, c✝ a ^ 2 = 1;  c : ℝ;  x : Space;  j : Fin 3  ⊢ ({ toFun := fun r => !₂[r.ofLp 0, -r.ofLp 1, r.ofLp 2], map_add' := ⋯ }.toFun (c • x)).ofLp j = ((RingHom.id ℝ) c • { toFun := fun r => !₂[r.ofLp 0, -r.ofLp 1, r.ofLp 2], map_add' := ⋯ }.toFun x).ofLp j -/ fin_cases j <;> simp⟩,
      fun x => by rw [← sq_eq_sq₀ (norm_nonneg _) (norm_nonneg _), nsq, nsq]; simp⟩ (fun _ => rfl) x
  --> ⊢ states.energy ⇑(L d) ≤ hi
  · have : 0 ≤ ε / 2 * ∑ a, d a ^ 2 := by positivity
    rw [energy_eq gL.1, HH_shift _ E, n1]; /-> ⊢ ((HH E) (L d)) (L d) + (E - -(224 / 3)) * 1 ≤ hi -/ linarith [h2 d, show E = hi - 224 / 3 from rfl]

theorem claims {lo hi up : ℝ} (l : ∀ E, Lev E → lo ≤ E) (u : Lev hi) (h : hi < up) : Claim lo ∧ ¬Claim up :=
  ⟨le_csInf ⟨hi, u⟩ l, not_le.2 ((csInf_le ⟨lo, l⟩ u).trans_lt h)⟩

def M1 : Submodule ℝ V1 := Submodule.span ℝ (Set.range P1.ev)
def M2 : Submodule ℝ V2 := Submodule.span ℝ (Set.range P2.ev)
lemma ev_M1 (A : Mix P1) : ev A ∈ M1 := Submodule.sum_mem _ fun _ _ => Submodule.subset_span ⟨_, rfl⟩
lemma ev_M2 (A : Mix P2) : ev A ∈ M2 := Submodule.sum_mem _ fun _ _ => Submodule.subset_span ⟨_, rfl⟩
lemma M1_ex {f} (h : f ∈ M1) : ∃ A : Mix P1, ev A = f := by
  induction h using Submodule.span_induction with
  --> x : V1;  h : x ∈ Set.range P1.ev  ⊢ ∃ A, ev A = x
  | mem x h => obtain ⟨g, rfl⟩ := h; /-> g : P1  ⊢ ∃ A, ev A = g.ev -/ exact ⟨⟨1, fun _ => g⟩, Finset.sum_range_one _⟩
  --> ⊢ ∃ A, ev A = 0
  | zero => exact ⟨⟨0, fun _ => ⟨0, 1, 0, one_pos⟩⟩, rfl⟩
  --> hx✝ : x✝ ∈ Submodule.span ℝ (Set.range P1.ev);  hy✝ : y✝ ∈ Submodule.span ℝ (Set.range P1.ev)
  --> a : ∃ A, ev A = x✝;  b : ∃ A, ev A = y✝  ⊢ ∃ A, ev A = x✝ + y✝
  | add _ _ _ _ a b => obtain ⟨A, rfl⟩ := a; obtain ⟨C, rfl⟩ := b; /-> A : Mix P1;  hx✝ : ev A ∈ Submodule.span ℝ (Set.range P1.ev);  C : Mix P1;  hy✝ : ev C ∈ Submodule.span ℝ (Set.range P1.ev)  ⊢ ∃ A_1, ev A_1 = ev A + ev C -/ exact ⟨_, ev_cat A C⟩
  --> t : ℝ;  hx✝ : x✝ ∈ Submodule.span ℝ (Set.range P1.ev);  a : ∃ A, ev A = x✝  ⊢ ∃ A, ev A = t • x✝
  | smul t _ _ a => obtain ⟨A, rfl⟩ := a; /-> A : Mix P1;  hx✝ : ev A ∈ Submodule.span ℝ (Set.range P1.ev)  ⊢ ∃ A_1, ev A_1 = t • ev A -/ exact ⟨_, ev_msc t A⟩
lemma M2_ex {f} (h : f ∈ M2) : ∃ A : Mix P2, ev A = f := by
  induction h using Submodule.span_induction with
  --> x : V2;  h : x ∈ Set.range P2.ev  ⊢ ∃ A, ev A = x
  | mem x h => obtain ⟨g, rfl⟩ := h; /-> g : P2  ⊢ ∃ A, ev A = g.ev -/ exact ⟨⟨1, fun _ => g⟩, Finset.sum_range_one _⟩
  --> ⊢ ∃ A, ev A = 0
  | zero => exact ⟨⟨0, fun _ => .ten ⟨0, 1, 0, one_pos⟩ ⟨0, 1, 0, one_pos⟩⟩, rfl⟩
  --> hx✝ : x✝ ∈ Submodule.span ℝ (Set.range P2.ev);  hy✝ : y✝ ∈ Submodule.span ℝ (Set.range P2.ev)
  --> a : ∃ A, ev A = x✝;  b : ∃ A, ev A = y✝  ⊢ ∃ A, ev A = x✝ + y✝
  | add _ _ _ _ a b => obtain ⟨A, rfl⟩ := a; obtain ⟨C, rfl⟩ := b; /-> A : Mix P2;  hx✝ : ev A ∈ Submodule.span ℝ (Set.range P2.ev);  C : Mix P2;  hy✝ : ev C ∈ Submodule.span ℝ (Set.range P2.ev)  ⊢ ∃ A_1, ev A_1 = ev A + ev C -/ exact ⟨_, ev_cat A C⟩
  --> t : ℝ;  hx✝ : x✝ ∈ Submodule.span ℝ (Set.range P2.ev);  a : ∃ A, ev A = x✝  ⊢ ∃ A, ev A = t • x✝
  | smul t _ _ a => obtain ⟨A, rfl⟩ := a; /-> A : Mix P2;  hx✝ : ev A ∈ Submodule.span ℝ (Set.range P2.ev)  ⊢ ∃ A_1, ev A_1 = t • ev A -/ exact ⟨_, ev_msc t A⟩
lemma M_tp {f g} (a : f ∈ M1) (b : g ∈ M1) : tp f g ∈ M2 := by obtain ⟨A, rfl⟩ := M1_ex a; obtain ⟨C, rfl⟩ := M1_ex b; /-> A : Mix P1;  a : ev A ∈ M1;  C : Mix P1;  b : ev C ∈ M1  ⊢ (tp (ev A)) (ev C) ∈ M2 -/ exact ev_mten A C ▸ ev_M2 _
lemma M_sw {f} (a : f ∈ M2) : sw f ∈ M2 := by obtain ⟨A, rfl⟩ := M2_ex a; /-> A : Mix P2;  a : ev A ∈ M2  ⊢ sw (ev A) ∈ M2 -/ exact ev_msw A ▸ ev_M2 _
lemma M_cn {f g} (a : f ∈ M1) (b : g ∈ M2) : cn f g ∈ M1 := by obtain ⟨A, rfl⟩ := M1_ex a; obtain ⟨C, rfl⟩ := M2_ex b; /-> A : Mix P1;  a : ev A ∈ M1;  C : Mix P2;  b : ev C ∈ M2  ⊢ (cn (ev A)) (ev C) ∈ M1 -/ exact ev_mcn A C ▸ ev_M1 _
lemma M1_inv {f} (a : f ∈ M1) (θ x) : f (rotL θ x) = f x := by
  obtain ⟨A, rfl⟩ := M1_ex a; simp only [ev, FS.sum_apply, Ev.ev, P1.ev_apply, LinearIsometryEquiv.norm_map]; /-> A : Mix P1;  a : ev A ∈ M1  ⊢ ∑ x_1 ∈ Finset.range A.n, (A.p x_1).c * rexp (-(A.p x_1).a * ‖x‖ ^ 2 + 2 * ((A.p x_1).z * ((rotL θ) x).ofLp 2)) = ∑ x_1 ∈ Finset.range A.n, (A.p x_1).c * rexp (-(A.p x_1).a * ‖x‖ ^ 2 + 2 * ((A.p x_1).z * x.ofLp 2)) -/ rfl
lemma M2_gd {f} (a : f ∈ M2) : ContDiff ℝ (⊤ : ℕ∞) f ∧ ∀ R : Space →ₗᵢ[ℝ] Space, (∀ x, R x 2 = x 2) → ∀ x y, f (R x, R y) = f (x, y) := by
  obtain ⟨A, rfl⟩ := M2_ex a
  --> A : Mix P2;  a : ev A ∈ M2
  --> ⊢ ContDiff ℝ ↑⊤ ⇑(ev A) ∧ ∀ (R : Space →ₗᵢ[ℝ] Space), … → ∀ (x y : Space), (ev A) (R x, R y) = (ev A) (x, y)
  rw [ev, funext (FS.sum_apply _ _)]; simp only [Ev.ev, P2.ev_apply, P2.f]
  have a : ContDiff ℝ (⊤ : ℕ∞) fun x : X2 => ‖x.1‖ ^ 2 := contDiff_fst.norm_sq ℝ
  have b : ContDiff ℝ (⊤ : ℕ∞) fun x : X2 => ‖x.2‖ ^ 2 := contDiff_snd.norm_sq ℝ
  refine ⟨ContDiff.sum fun _ _ => contDiff_const.mul (ContDiff.exp ((((contDiff_const.mul a).sub (contDiff_const.mul (contDiff_fst.inner ℝ contDiff_snd))).sub (contDiff_const.mul b)).add (by fun_prop))), fun R z x y => by simp [z]⟩
lemma gd_tm {i j k l} (h : Dist i j k l) {f g} (a : f ∈ M2) (b : g ∈ M2) : tm i j k l f g ∈ gd4 :=
  ⟨by rw [funext (tm_apply h f g)]; /-> ⊢ ContDiff ℝ ↑⊤ fun x => f (x i, x j) * g (x k, x l) -/ exact ((M2_gd a).1.comp (by fun_prop)).mul ((M2_gd b).1.comp (by fun_prop)),
    fun R z x => by simp [tm_apply h, (M2_gd a).2 R z, (M2_gd b).2 R z]⟩
lemma gd_YY {F} (h : F ∈ gd4) : YY F ∈ gd4 := by
  rw [YY_def]; /-> ⊢ F - (sx 0 1) F - (sx 1 2) F + (sx 0 1) ((sx 1 2) F) + (sx 1 2) ((sx 0 1) F) - (sx 0 1) ((sx 1 2) ((sx 0 1) F)) ∈ gd4 -/ repeat' first | with_reducible exact h | with_reducible apply gd_sx | with_reducible apply sub_mem | with_reducible apply add_mem
end Level

section Top
namespace Tr
variable (X : Tr)
def P : V1 →ₗ[ℝ] V4 := (tm 0 1 2 3).flip (tp (X.φ 1) (X.φ 3)) ∘ₗ tp.flip (X.φ 0)
lemma P_def (g) : X.P g = tm 0 1 2 3 (tp g (X.φ 0)) (tp (X.φ 1) (X.φ 3)) := rfl
def amp (F : V4) : V1 := cn (X.φ 0) (sw (ct 0 1 2 3 (tp (X.φ 1) (X.φ 3)) F))
lemma ip_amp (F g) : ip F (X.P g) = ip g (X.amp F) := by rw [P_def, ip_tm d0123, ip_tp1, ip_symm]; /-> ⊢ (ip g) ((cn (X.φ 0)) (sw (((ct 0 1 2 3) ((tp (X.φ 1)) (X.φ 3))) F))) = (ip g) (X.amp F) -/ rfl
lemma amp_P (g) : X.amp (X.P g) = g := by simp [amp, P_def, ct_tm d0123, X.on]
lemma ip_P (f g) : ip (X.P f) (X.P g) = ip f g := by rw [ip_amp, amp_P, ip_symm]
lemma PP_P (u g) : PP 0 u (X.P g) = ip u g • X.P u := by simp [P_def, RR_i d0123]
lemma pj_amp (F) : X.pj 1 0 (X.pj 2 1 (X.pj 3 0 F)) = X.P (X.amp F) := by
  show PP 1 (X.φ 0) (PP 2 (X.φ 1) (PP 3 (X.φ 3) F)) = _
  --> ⊢ (PP 1 (X.φ 0)) ((PP 2 (X.φ 1)) ((PP 3 (X.φ 3)) F)) = X.P (X.amp F)
  rw [PP_comm (show (2 : Fin 4) ≠ 3 by decide), PP_PP d0123, RR_j d0123]; /-> ⊢ ((tm 0 1 2 3) ((tp ((cn (X.φ 0)) (sw (((ct 0 1 2 3) ((tp (X.φ 1)) (X.φ 3))) F)))) (X.φ 0))) ((tp (X.φ 1)) (X.φ 3)) = X.P (X.amp F) -/ rfl
lemma Det_eq (g) : X.Det g = YY (X.P g) := by
  ext x; obtain ⟨p, q, r, s, rfl⟩ := vec4 x
  --> p q r s : Space  ⊢ (X.Det g) ![p, q, r, s] = (YY (X.P g)) ![p, q, r, s]
  simp [Det, YY_apply, P_def, tm_apply d0123, p4_apply, Fin.prod_univ_four, nf]; ring
lemma ip_p4 (f g) : ip (p4 f) (p4 g) = ip (f 0) (g 0) * ip (f 1) (g 1) * (ip (f 2) (g 2) * ip (f 3) (g 3)) := by simp [p4, ip_tt d0123]
lemma Det_2 : X.Det (X.φ 2) = YY (p4 X.f) := congrArg (YY <| p4 ·) (funext fun i => by unfold nf f; /-> ⊢ (if ↑i = 2 then X.φ 2 else X.φ ↑i) = X.φ ↑i -/ split_ifs with h <;> simp [h])
lemma ip_Det2 : ip (YY (p4 X.f)) (p4 X.f) = 1 := by simp [YY_p4, Fin.sum_univ_six, ip_p4, ps_eq, f, X.on, sg, same]
lemma ip_psi {U} (a : Perp X.f U) : ip (YY (X.Ψ U)) (X.P (X.φ 2)) = 1 := by
  have e := (anti_YY (X.Ψ U)).YY ip_sx (X.P (X.φ 2))
  --> e : (ip (YY (X.Ψ U))) (YY (X.P (X.φ 2))) = 6 * (ip (YY (X.Ψ U))) (X.P (X.φ 2))
  have z : ∀ {i j k l}, Dist i j k l → ip (YY (p4 X.f)) (Dd X.f U i j k l) = 0 := fun {i j k l} h => by
    --> i j k l : Fin 4;  h : Dist i j k l  ⊢ (ip (YY (p4 X.f))) (Dd X.f U i j k l) = 0
    rw [ip_symm, YY_p4]; /-> ⊢ (ip (Dd X.f U i j k l)) (∑ s, sg ↑s • p4 fun i => X.f (ps s i)) = 0 -/ simp [p4_eq h, Dd, ip_tt h, ip_cn (U i j), a.2 i j _ h.1 (ps_same _ i).symm]
  rw [← Det_eq, Det_2, ip_symm, (anti_YY _).YY ip_sx] at e
  --> e : 6 * (ip (YY (p4 X.f))) (X.Ψ U) = 6 * (ip (YY (X.Ψ U))) (X.P (X.φ 2))
  conv_lhs at e => simp (disch := decide) only [Ψ, Ds, map_add, z, ip_Det2]
  --> e : 6 * (1 + (0 + 0 + 0 + 0 + 0 + 0)) = 6 * (ip (YY (X.Ψ U))) (X.P (X.φ 2))
  linarith
lemma bessel {F} (A : Anti F) : 6 * ip F (X.P (X.φ 2)) ^ 2 ≤ ip F F := by
  have := ip_ps.nn (F - ip F (X.P (X.φ 2)) • X.Det (X.φ 2))
  --> this : 0 ≤ (ip (F - (ip F) (X.P (X.φ 2)) • X.Det (X.φ 2))) (F - (ip F) (X.P (X.φ 2)) • X.Det (X.φ 2))
  have a : ip (X.Det (X.φ 2)) (X.Det (X.φ 2)) = 6 := by rw [Det_2, (anti_YY _).YY ip_sx, ip_Det2, mul_one]
  simp only [map_sub, map_smul, LinearMap.sub_apply, LinearMap.smul_apply, a, ip_symm (X.Det _) F, smul_eq_mul] at this
  --> this : 0 ≤ (ip F) F - (ip F) (X.P (X.φ 2)) * (ip F) (X.Det (X.φ 2)) - (ip F) (X.P (X.φ 2)) * ((ip F) (X.Det (X.φ 2)) - (ip F) (X.P (X.φ 2)) * 6)
  rw [Det_eq, A.YY ip_sx] at this; /-> this : 0 ≤ (ip F) F - (ip F) (X.P (X.φ 2)) * (6 * (ip F) (X.P (X.φ 2))) - (ip F) (X.P (X.φ 2)) * (6 * (ip F) (X.P (X.φ 2)) - (ip F) (X.P (X.φ 2)) * 6) -/ linarith
def c0 : ℝ := h0 (X.φ 0) (X.φ 0) + h0 (X.φ 1) (X.φ 1) + h0 (X.φ 3) (X.φ 3) + 2 * B w12 (X.Φ 0 1) (X.Φ 0 1) + B w12 (X.Φ 0 3) (X.Φ 0 3) + B w12 (X.Φ 1 3) (X.Φ 1 3) - X.E
lemma HH_Det {g} (o : ∀ m < 3, ip g (X.φ m) = 0) : HH X.E (X.Det g) (X.Det g) ≤ 6 * (h0 g g + D1 w12 (mulv g g) (X.n 0 + X.n 1 + X.n 3) + X.c0 * ip g g) := by
  have a : ∀ {i j k l}, Dist i j k l → ∀ f g, hh i (p4 f) (p4 g) = ip (g k) (f k) * ip (g l) (f l) * (ip (g j) (f j) * h0 (f i) (g i)) := fun h f g => by
    --> o : ∀ m < 3, (ip g✝) (X.φ m) = 0;  i✝ j✝ k✝ l✝ : Fin 4;  h : Dist i✝ j✝ k✝ l✝;  f g : Fin 4 → V1
    --> ⊢ ((hh i✝) (p4 f)) (p4 g) = (ip (g k✝)) (f k✝) * (ip (g l✝)) (f l✝) * ((ip (g j✝)) (f j✝) * (h0 (f i✝)) (g i✝))
    simp [p4_eq h, hh_tm h, ct_tm h, h1_tp]
  have b : ∀ {i j k l}, Dist i j k l → ∀ f g, WW i j (p4 f) (p4 g) = ip (g k) (f k) * ip (g l) (f l) * D1 w12 (mulv (f i) (g i)) (mulv (f j) (g j)) := fun h f g => by
    --> o : ∀ m < 3, (ip g✝) (X.φ m) = 0;  i✝ j✝ k✝ l✝ : Fin 4;  h : Dist i✝ j✝ k✝ l✝;  f g : Fin 4 → V1
    --> ⊢ ((WW i✝ j✝) (p4 f)) (p4 g) = (ip (g k✝)) (f k✝) * (ip (g l✝)) (f l✝) * ((D1 w12) ((mulv (f i✝)) (g i✝))) ((mulv (f j✝)) (g j✝))
    simp [p4_eq h, WW_tm h, ct_tm h, B_tp]
  have o' : ∀ m < 3, ip (X.φ m) g = 0 := fun m h => ip_symm g _ ▸ o m h
  have mc : ∀ f g : V1, mulv f g = mulv g f := fun f g => by ext; /-> o : ∀ m < 3, (ip g✝) (X.φ m) = 0;  o' : ∀ m < 3, (ip (X.φ m)) g✝ = 0;  f g : V1;  x✝ : Space  ⊢ ((mulv f) g) x✝ = ((mulv g) f) x✝ -/ simp [mul_comm]
  rw [Det, (anti_YY _).YY (HH_sx _), YY_p4]; refine mul_le_mul_of_nonneg_left ?_ (by norm_num)
  --> ⊢ ((HH X.E) (∑ s, sg ↑s • p4 fun i => X.nf g ↑(ps s i))) (p4 fun i => X.nf g ↑i) ≤ … + X.c0 * (ip g) g
  simp only [map_sum, map_smul, LinearMap.sum_apply, LinearMap.smul_apply]
  --> ⊢ ∑ x, sg ↑x • ((HH X.E) (p4 fun i => X.nf g ↑(ps x i))) (p4 fun i => X.nf g ↑i) ≤ …
  simp only [HH_apply, ip_p4, a d0123, a d0123.ij, a d0123.fl, a d0123.fl.ij, b d0123, b d0123.jk, b d0123.kl.jk, b d0123.fl, b d0123.jk.fl, b d0123.kl.jk.fl]
  simp [Fin.sum_univ_six, pr, nf, sg, X.on, same, o, o', c0, n, Φ, asy_apply, B_tp]
  rw [mc (X.φ 0) g, mc (X.φ 1) g, mc (X.φ 1) (X.φ 0), D1_symm (mulv (X.φ 1) (X.φ 1)) (mulv (X.φ 0) (X.φ 0))]
  linarith [D1_ps.nn (mulv g (X.φ 0)), D1_ps.nn (mulv g (X.φ 1)), D1_symm (mulv g g) (mulv (X.φ 0) (X.φ 0)), D1_symm (mulv g g) (mulv (X.φ 1) (X.φ 1)),
    D1_symm (mulv (X.φ 0) (X.φ 0)) (mulv (X.φ 1) (X.φ 1)), D1_symm (mulv (X.φ 0) (X.φ 1)) (mulv (X.φ 1) (X.φ 0))]
end Tr

structure Top (R : Ro) (N : Nums) (X : Tr) (U : Fin 4 → Fin 4 → V2) (Y : ℕ → Fam) (v : V1) (nl : ℕ) (n : ℕ → V1) (en ξ : ℕ → ℝ) : Prop where
  ok : R.ok N
  val : N.Valid X U
  hyp : R.Hyp X Y v
  mφ : ∀ i, X.φ i ∈ M1
  mn : ∀ i, n i ∈ M1
  mU : ∀ i j, U i j ∈ M2
  o : ∀ i < nl, ∀ m < 3, ip (n i) (X.φ m) = 0
  gram : ∀ x : ℕ → ℝ, ip (∑ i ∈ .range nl, x i • n i) (∑ i ∈ .range nl, x i • n i) ≤ 1.00001 * ∑ i ∈ .range nl, x i * x i
  iE : ∀ f ∈ axSub 0, ∀ g, g = f - ∑ m ∈ .range 3, ip (X.φ m) f • X.φ m - ∑ i ∈ .range nl, ip (n i) f • n i →
    R.κ 3 * T0 g g + R.θ 3 * h0 g g + R.ε 3 3 * ip g g + ∑ m ∈ .range 3, R.ε 3 m * (ip (X.φ m) f * ip (X.φ m) f) + ∑ i ∈ .range nl, en i * (ip (n i) f * ip (n i) f) ≤
      h0 f f + ((Y 2).q1 f + (Y 3).q1 f + (Y 4).q1 f)
  xi : ∀ i < nl, |X.Res U (X.Det (n i))| ≤ ξ i

namespace Top
variable {R : Ro} {N : Nums} {X : Tr} {U : Fin 4 → Fin 4 → V2} {Y : ℕ → Fam} {v : V1} {nl : ℕ} {n : ℕ → V1} {en ξ : ℕ → ℝ} (T : Top R N X U Y v nl n en ξ)
include T
lemma gd : YY (X.Ψ U) ∈ gd4 := by
  refine gd_YY (add_mem (gd_tm d0123 (M_tp (T.mφ _) (T.mφ _)) (M_tp (T.mφ _) (T.mφ _))) ?_)
  --> ⊢ Ds X.f U ∈ gd4
  unfold Ds; repeat' with_reducible apply add_mem
  --> ⊢ Dd X.f U 0 1 2 3 ∈ gd4
  all_goals exact gd_tm (by decide) (T.mU _ _) (M_tp (T.mφ _) (T.mφ _))
lemma res {F} (A : Anti F) : HH X.E F (YY (X.Ψ U)) = 6 * X.Res U F := by rw [A.YY (HH_sx _), X.master T.val.perp.1 A]

theorem lower {lo δ : ℝ} {g : ℕ → ℝ} (hδ : δ ≤ X.Res U (YY (X.Ψ U))) (r0 : 0 ≤ sym6 R.A 3 0 1 0 - R.ε 3 3)
    (eg : ∀ i, g i = (sym6 R.A 3 0 1 0 - R.ε 3 3) * 0.99999 + en i) (hg : ∀ i < nl, i < 3 ∨ 0 < g i) (l0 : lo - 224 / 3 ≤ X.E)
    (l1 : lo - 224 / 3 ≤ X.E + δ - 6 * R.eta N - ∑ i ∈ .range nl, if i < 3 then 0 else ξ i ^ 2 / g i) (E) (e : Lev E) : lo ≤ E := by
  obtain ⟨ψ, hψ⟩ : ∃ ψ, ψ = YY (X.Ψ U) := ⟨_, rfl⟩
  refine lev_lower (LinearMap.pi fun m : Fin 3 => ip.flip (X.P (n m)) ∘ₗ (LinearMap.id - (ip.flip (X.P (X.φ 2))).smulRight ψ)) (fun G AG rot z => ?_) e
  --> G : V4;  AG : Anti G;  rot : ∀ (θ : ℝ) (x : Fin 4 → Space), G (rotateAboutZ θ ∘ x) = G x
  --> z : (LinearMap.pi fun m => (LinearMap.flip ip) (X.P (n ↑m)) ∘ₗ (LinearMap.id - ((LinearMap.flip ip) (X.P (X.φ 2))).smulRight ψ)) G = 0
  --> ⊢ 0 ≤ ((HH (lo - 224 / 3)) G) G
  have bes := X.bessel AG
  --> bes : 6 * (ip G) (X.P (X.φ 2)) ^ 2 ≤ (ip G) G
  replace z : ∀ m < 3, ip (G - ip G (X.P (X.φ 2)) • ψ) (X.P (n m)) = 0 := fun m h => congrFun z ⟨m, h⟩
  have z2 : ip (G - ip G (X.P (X.φ 2)) • ψ) (X.P (X.φ 2)) = 0 := by simp [hψ, X.ip_psi T.val.perp]
  generalize ip G (X.P (X.φ 2)) = t at z z2 bes
  --> t : ℝ;  z : ∀ m < 3, (ip (G - t • ψ)) (X.P (n m)) = 0;  z2 : (ip (G - t • ψ)) (X.P (X.φ 2)) = 0
  --> bes : 6 * t ^ 2 ≤ (ip G) G
  have Aψ : Anti ψ := hψ ▸ anti_YY _
  have A := AG.sub (Aψ.smul t)
  --> A : Anti (G - t • ψ)
  replace rot : ∀ θ x, (G - t • ψ) (rotL θ ∘ x) = (G - t • ψ) x := fun θ x =>
    congrArg₂ (fun a b => a - t * b) (rot θ x) (hψ ▸ T.gd.2 (rotL θ).toLinearIsometry (fun _ => rfl) x)
  obtain ⟨F, rfl⟩ : ∃ F, G = F + t • ψ := ⟨G - t • ψ, by simp⟩
  --> ⊢ 0 ≤ ((HH (lo - 224 / 3)) (F + t • ψ)) (F + t • ψ)
  rw [add_sub_cancel_right] at z z2 A rot; simp only [X.ip_amp] at z z2
  --> A : Anti F;  rot : ∀ (θ : ℝ) (x : Fin 4 → Space), F (⇑(rotL θ) ∘ x) = F x
  --> z : ∀ m < 3, (ip (n m)) (X.amp F) = 0;  z2 : (ip (X.φ 2)) (X.amp F) = 0
  have ax : X.amp F ∈ axSub 0 := fun _ θ x => by
    --> x✝ : 0 = 0;  θ : ℝ;  x : Space  ⊢ (X.amp F) (rotateAboutZ θ x) = (X.amp F) x
    have mp := (rotL θ).measurePreserving
    --> mp : MeasurePreserving (⇑(rotL θ)) volume volume
    have em := (rotL θ).toHomeomorph.measurableEmbedding
    --> em : MeasurableEmbedding ⇑(rotL θ).toHomeomorph
    simp only [Tr.amp, cn, ct_eq d0123, Split.con_apply, sw_apply, Split.id_symm]
    --> ⊢ ∫ (x_1 : Space), (X.φ 0) x_1 * ∫ (x_2 : X2), ((tp (X.φ 1)) (X.φ 3)) x_2 * F ((sp2 ⋯).e.symm (x_2, rotateAboutZ θ x, x_1)) = ∫ (x_1 : Space), (X.φ 0) x_1 * ∫ (x_2 : X2), ((tp (X.φ 1)) (X.φ 3)) x_2 * F ((sp2 ⋯).e.symm (x_2, x, x_1))
    rw [← mp.integral_comp em]; congr 1; ext y; rw [M1_inv (T.mφ _)]; congr 1
    --> y : Space
    --> ⊢ ∫ (x_1 : X2), ((tp (X.φ 1)) (X.φ 3)) x_1 * F ((sp2 ⋯).e.symm (x_1, rotateAboutZ θ x, (rotL θ) y)) = ∫ (x_1 : X2), ((tp (X.φ 1)) (X.φ 3)) x_1 * F ((sp2 ⋯).e.symm (x_1, x, y))
    refine ((mp.prod mp).integral_comp (em.prodMap em) _).symm.trans (integral_congr_ae (.of_forall fun p => ?_))
    --> p : Space × Space
    --> ⊢ (fun x_1 => ((tp (X.φ 1)) (X.φ 3)) (Prod.map (⇑(rotL θ)) (⇑(rotL θ)) x_1) * F ((sp2 ⋯).e.symm (Prod.map (⇑(rotL θ)) (⇑(rotL θ)) x_1, rotateAboutZ θ x, (rotL θ) y))) p = (fun x_1 => …) p
    simp only [tp_apply, Prod.map, M1_inv (T.mφ _)]; rw [← rot θ ((sp2 _).e.symm (p, _))]; congr 2; funext m; /-> m : Fin 4  ⊢ (sp2 ⋯).e.symm (((rotL θ) p.1, (rotL θ) p.2), rotateAboutZ θ x, (rotL θ) y) m = (⇑(rotL θ) ∘ (sp2 ⋯).e.symm (p, x, y)) m -/ fin_cases m <;> rfl
  have eF := X.pj_amp F; generalize X.amp F = f at z z2 ax eF
  --> f : V1;  z : ∀ m < 3, (ip (n m)) f = 0;  z2 : (ip (X.φ 2)) f = 0;  ax : f ∈ axSub 0
  --> eF : (X.pj 1 0) ((X.pj 2 1) ((X.pj 3 0) F)) = X.P f
  have iE := T.iE f ax _ rfl
  have gr := T.gram fun i => ip (n i) f
  --> gr : (ip (∑ i ∈ Finset.range nl, (ip (n i)) f • n i)) (∑ i ∈ Finset.range nl, (ip (n i)) f • n i) ≤ 1.00001 * ∑ i ∈ Finset.range nl, (ip (n i)) f * (ip (n i)) f
  have fn : ip (∑ i ∈ .range nl, ip (n i) f • n i) f = ∑ i ∈ .range nl, ip (n i) f * ip (n i) f := by simp
  have on : ∀ m < 3, ip (X.φ m) (∑ i ∈ .range nl, ip (n i) f • n i) = 0 := fun m h => by
    --> m : ℕ;  h : m < 3  ⊢ (ip (X.φ m)) (∑ i ∈ Finset.range nl, (ip (n i)) f • n i) = 0
    rw [map_sum]; /-> ⊢ ∑ x ∈ Finset.range nl, (ip (X.φ m)) ((ip (n x)) f • n x) = 0 -/ exact Finset.sum_eq_zero fun i hi => by rw [map_smul, ip_symm (X.φ m), T.o i (Finset.mem_range.1 hi) m h, smul_zero]
  have rs : X.Res U (YY (X.P (∑ i ∈ .range nl, ip (n i) f • n i))) = ∑ i ∈ .range nl, ip (n i) f * X.Res U (X.Det (n i)) := by simp [X.Det_eq]
  generalize ∑ i ∈ .range nl, ip (n i) f • n i = ν at iE gr fn on rs
  --> ν : V1;  gr : (ip ν) ν ≤ 1.00001 * ∑ i ∈ Finset.range nl, (ip (n i)) f * (ip (n i)) f
  --> fn : (ip ν) f = ∑ i ∈ Finset.range nl, (ip (n i)) f * (ip (n i)) f;  on : ∀ m < 3, (ip (X.φ m)) ν = 0
  --> rs : (X.Res U) (YY (X.P ν)) = ∑ i ∈ Finset.range nl, (ip (n i)) f * (X.Res U) (X.Det (n i))
  have cfν : X.Cf (cf 3 0 1 0) (X.P ν) := fun i => by
    --> i : Fin 4  ⊢ cf 3 0 1 0 ↑i < 4 ∧ (X.pj i (cf 3 0 1 0 ↑i)) (X.P ν) = X.P ν
    fin_cases i <;> simp [cf, Orb.pj, Orb.o, X.P_def, RR_i d0123, RR_j d0123, RR_k d0123, RR_l d0123, on, X.on]
  have pν : ∀ a < 4, ∀ b < 4, ∀ c < 4, ∀ d < 4, X.Pj a b c d (X.P ν) = if a = 3 ∧ b = 0 ∧ c = 1 ∧ d = 0 then X.P ν else 0 := fun a ha b hb c hc d hd => by
    --> a : ℕ;  ha : a < 4;  b : ℕ;  hb : b < 4;  c : ℕ;  hc : c < 4;  d : ℕ;  hd : d < 4
    --> ⊢ (X.Pj a b c d) (X.P ν) = if a = 3 ∧ b = 0 ∧ c = 1 ∧ d = 0 then X.P ν else 0
    simp only [Orb.Pj_def, cfν.pj 3 hd, apply_ite (X.pj _ _), map_zero, cfν.pj 2 hc, cfν.pj 1 hb, cfν.pj 0 ha, ← ite_and]
    --> ⊢ (if ((d = cf 3 0 1 0 ↑3 ∧ c = cf 3 0 1 0 ↑2) ∧ b = cf 3 0 1 0 ↑1) ∧ a = cf 3 0 1 0 ↑0 then X.P ν else 0) = …
    exact if_congr (by simp [cf]; omega) rfl rfl
  have hP : ∀ a < 4, ∀ b < 4, ∀ c < 4, ∀ d < 4, ¬Ro.isC a b c d → X.Pj a b c d (F - YY (X.P ν)) = X.Pj a b c d F := fun a ha b hb c hc d hd e => by
    --> a : ℕ;  ha : a < 4;  b : ℕ;  hb : b < 4;  c : ℕ;  hc : c < 4;  d : ℕ;  hd : d < 4
    --> e : ¬Ro.isC a b c d  ⊢ (X.Pj a b c d) (F - YY (X.P ν)) = (X.Pj a b c d) F
    simp (disch := omega) only [YY_def, map_sub, map_add, X.Pj_01, X.Pj_12, pν, if_neg]; /-> ⊢ (X.Pj a b c d) F - (0 - (sx 0 1) 0 - (sx 1 2) 0 + (sx 0 1) ((sx 1 2) 0) + (sx 1 2) ((sx 0 1) 0) - (sx 0 1) ((sx 1 2) ((sx 0 1) 0))) = (X.Pj a b c d) F -/ simp
  have hC : X.Pj 3 0 1 0 (F - YY (X.P ν)) = X.Pj 3 0 1 0 F - X.P ν := by simp [YY_def, X.Pj_01, X.Pj_12, pν]
  have h3 : X.pj 0 3 (X.P f) = X.P (f - ∑ m ∈ .range 3, ip (X.φ m) f • X.φ m) := by simp [X.pj_3, Orb.o, X.PP_P, Finset.sum_range_succ, sub_sub]
  have fq : ip ν (f - ∑ m ∈ .range 3, ip (X.φ m) f • X.φ m) = ip ν f := by simp [Finset.sum_range_succ, ip_symm ν (X.φ _), on]
  generalize f - ∑ m ∈ .range 3, ip (X.φ m) f • X.φ m = q at iE h3 fq
  --> q : V1
  --> iE : R.κ 3 * (T0 (q - ν)) (q - ν) + R.θ 3 * (h0 (q - ν)) (q - ν) + R.ε 3 3 * (ip (q - ν)) (q - ν) + ∑ m ∈ Finset.range 3, R.ε 3 m * ((ip (X.φ m)) f * (ip (X.φ m)) f) + ∑ i ∈ Finset.range nl, en i * ((ip (n i)) f * (ip (n i)) f) ≤ (h0 f) f + ((Y 2).q1 f + (Y 3).q1 f + (Y 4).q1 f)
  --> h3 : (X.pj 0 3) (X.P f) = X.P q;  fq : (ip ν) q = (ip ν) f
  have h3' : X.Pj 3 0 1 0 F = X.P q := by rw [Orb.Pj_def, eF, h3]
  rw [h3', ← map_sub] at hC
  --> hC : (X.Pj 3 0 1 0) (F - YY (X.P ν)) = X.P (q - ν)
  have A' := A.sub (anti_YY (X.P ν))
  --> A' : Anti (F - YY (X.P ν))
  have z' : X.Pj 2 0 1 0 (F - YY (X.P ν)) = 0 := by
    rw [hP _ (by simp) _ (by simp) _ (by simp) _ (by simp) (by simp), Orb.Pj_def, eF]; /-> ⊢ (X.pj 0 2) (X.P f) = 0 -/ simp [Orb.pj, Orb.o, X.PP_P, z2]
  have ro := Ro.rough T.ok T.val T.hyp A A' z' hP (x := 2 * ip ν f - ip ν ν) (s := ∑ i ∈ .range nl, en i * (ip (n i) f * ip (n i) f) - R.ε 3 3 * (2 * ip ν f - ip ν ν))
    (by rw [Orb.om, Orb.om, hC, h3', X.ip_P, X.ip_P]; simp [ip_symm q ν, fq]; ring) (by
      --> ⊢ ∀ (G : V4), G = (X.pj 1 0) ((X.pj 2 1) ((X.pj 3 0) F)) → R.fm 3 0 ((X.Pj 3 0 1 0) (F - YY (X.P ν))) + R.lhs X.toOrb 3 0 G + (∑ i ∈ Finset.range nl, en i * ((ip (n i)) f * (ip (n i)) f) - R.ε 3 3 * (2 * (ip ν) f - (ip ν) ν)) ≤ ((hh 0) G) G + ((Y 2).q G + (Y 3).q G + (Y 4).q G)
      rintro _ rfl
      --> ⊢ … + R.lhs X.toOrb 3 0 ((X.pj 1 0) ((X.pj 2 1) ((X.pj 3 0) F))) + … ≤ ((hh 0) ((X.pj 1 0) ((X.pj 2 1) ((X.pj 3 0) F)))) ((X.pj 1 0) ((X.pj 2 1) ((X.pj 3 0) F))) + ((Y 2).q ((X.pj 1 0) ((X.pj 2 1) ((X.pj 3 0) F))) + (Y 3).q ((X.pj 1 0) ((X.pj 2 1) ((X.pj 3 0) F))) + (Y 4).q ((X.pj 1 0) ((X.pj 2 1) ((X.pj 3 0) F))))
      have yq : ∀ Y : Fam, Y.q (X.P f) = Y.q1 f := fun Y => by simp [Fam.q, Fam.q1, nq, X.PP_P, X.ip_P, ip_symm f]
      have tp : ∀ g, Ti 0 (X.P g) (X.P g) = T0 g g := fun g => by simp [X.P_def, Ti_tm d0123, ct_tm d0123, X.on]
      have hp : ∀ f, hh 0 (X.P f) (X.P f) = h0 f f := fun f => by simp [X.P_def, hh_tm d0123, ct_tm d0123, h1_tp, X.on]
      rw [eF, yq, yq, yq, hp, Ro.fm, hC, tp, hp, Ro.lhs, Finset.sum_range_succ, h3, X.ip_P]
      --> ⊢ R.κ 3 * (T0 (q - ν)) (q - ν) + R.θ 3 * (h0 (q - ν)) (q - ν) + (∑ x ∈ Finset.range 3, R.ε 3 x * (ip ((X.pj 0 x) (X.P f))) ((X.pj 0 x) (X.P f)) + R.ε 3 3 * (ip q) q) + … ≤ (h0 f) f + ((Y 2).q1 f + (Y 3).q1 f + (Y 4).q1 f)
      generalize T0 (q - ν) (q - ν) = w at iE; generalize h0 (q - ν) (q - ν) = w' at iE
      --> w w' : ℝ;  iE : R.κ 3 * w + R.θ 3 * w' + R.ε 3 3 * (ip (q - ν)) (q - ν) + … + … ≤ …
      --> ⊢ R.κ 3 * w + R.θ 3 * w' + … + … ≤ …
      simp [Finset.sum_range_succ, ip_symm q ν, fq, Orb.pj, Orb.o, X.PP_P, X.ip_P, X.on] at iE ⊢; linarith)
  --> ro : S4 (R.nn X.toOrb (F - YY (X.P ν))) + 6 * (sym6 R.A 3 0 1 0 * (2 * (ip ν) f - (ip ν) ν) + (∑ i ∈ Finset.range nl, en i * ((ip (n i)) f * (ip (n i)) f) - R.ε 3 3 * (2 * (ip ν) f - (ip ν) ν))) ≤ ((HH X.E) F) F
  have fi := Ro.fine T.ok T.hyp.qs T.val A' z' (6 * t)
  --> fi : 0 ≤ S4 (R.nn X.toOrb (F - YY (X.P ν))) + 2 * (6 * t) * (X.Res U) (F - YY (X.P ν)) + (6 * t) ^ 2 * R.eta N
  have lw : 0 ≤ ∑ i ∈ .range nl, (g i * (ip (n i) f * ip (n i) f) + 2 * t * (ip (n i) f * X.Res U (X.Det (n i))) + t ^ 2 * if i < 3 then 0 else ξ i ^ 2 / g i) :=
    Finset.sum_nonneg fun i hi => by
      --> i : ℕ;  hi : i ∈ Finset.range nl
      --> ⊢ 0 ≤ g i * ((ip (n i)) f * (ip (n i)) f) + 2 * t * ((ip (n i)) f * (X.Res U) (X.Det (n i))) + t ^ 2 * if i < 3 then 0 else ξ i ^ 2 / g i
      rw [Finset.mem_range] at hi; split_ifs with e; /-> hi : i < nl;  e : i < 3  ⊢ 0 ≤ g i * ((ip (n i)) f * (ip (n i)) f) + 2 * t * ((ip (n i)) f * (X.Res U) (X.Det (n i))) + t ^ 2 * 0 -/ simp [z i e]
      --> hi : i < nl;  e : ¬i < 3  ⊢ 0 ≤ … + t ^ 2 * (ξ i ^ 2 / g i)
      have p := (hg i hi).resolve_left e
      --> p : 0 < g i
      have l := sq_le_sq' (abs_le.1 (T.xi i hi)).1 (abs_le.1 (T.xi i hi)).2
      --> l : (X.Res U) (X.Det (n i)) ^ 2 ≤ ξ i ^ 2
      refine le_trans ?_ (add_le_add le_rfl (mul_le_mul_of_nonneg_left (div_le_div_of_nonneg_right l p.le) (sq_nonneg t)))
      --> ⊢ 0 ≤ … + t ^ 2 * ((X.Res U) (X.Det (n i)) ^ 2 / g i)
      exact (div_nonneg (sq_nonneg (g i * ip (n i) f + t * X.Res U (X.Det (n i)))) p.le).trans_eq (by field_simp; /-> ⊢ (g i * (ip (n i)) f + t * (X.Res U) (X.Det (n i))) ^ 2 = g i * (ip (n i)) f * (g i * (ip (n i)) f + t * (X.Res U) (X.Det (n i)) * 2) + t ^ 2 * (X.Res U) (X.Det (n i)) ^ 2 -/ ring)
  simp only [Finset.sum_add_distrib, ← Finset.mul_sum] at lw
  --> lw : 0 ≤ ∑ x ∈ Finset.range nl, g x * ((ip (n x)) f * (ip (n x)) f) + 2 * t * ∑ i ∈ Finset.range nl, (ip (n i)) f * (X.Res U) (X.Det (n i)) + t ^ 2 * ∑ i ∈ Finset.range nl, if i < 3 then 0 else ξ i ^ 2 / g i
  generalize (∑ i ∈ .range nl, if i < 3 then 0 else ξ i ^ 2 / g i) = w at lw l1
  --> w : ℝ;  lw : 0 ≤ … + t ^ 2 * w;  l1 : lo - 224 / 3 ≤ X.E + δ - 6 * R.eta N - w
  simp only [eg, add_mul, Finset.sum_add_distrib, ← Finset.mul_sum, ← rs, ← fn] at lw gr
  --> lw : 0 ≤ (sym6 R.A 3 0 1 0 - R.ε 3 3) * 0.99999 * (ip ν) f + ∑ x ∈ Finset.range nl, en x * ((ip (n x)) f * (ip (n x)) f) + 2 * t * (X.Res U) (YY (X.P ν)) + t ^ 2 * w
  --> gr : (ip ν) ν ≤ 1.00001 * (ip ν) f
  have r1 := T.res A; have r2 := T.res Aψ; rw [← hψ] at r1 r2 hδ
  --> hδ : δ ≤ (X.Res U) ψ;  r1 : ((HH X.E) F) ψ = 6 * (X.Res U) F;  r2 : ((HH X.E) ψ) ψ = 6 * (X.Res U) ψ
  rw [map_sub (X.Res U)] at fi
  --> fi : 0 ≤ S4 (R.nn X.toOrb (F - YY (X.P ν))) + 2 * (6 * t) * ((X.Res U) F - (X.Res U) (YY (X.P ν))) + (6 * t) ^ 2 * R.eta N
  rw [HH_shift _ X.E]; generalize ip (F + t • ψ) (F + t • ψ) = u at bes
  --> u : ℝ;  bes : 6 * t ^ 2 ≤ u  ⊢ 0 ≤ ((HH X.E) (F + t • ψ)) (F + t • ψ) + (X.E - (lo - 224 / 3)) * u
  simp only [map_add, map_smul, LinearMap.add_apply, LinearMap.smul_apply, HH_symm _ ψ F, r1, r2, smul_eq_mul]
  --> ⊢ 0 ≤ ((HH X.E) F) F + t * (6 * (X.Res U) F) + t * (6 * (X.Res U) F + t * (6 * (X.Res U) ψ)) + (X.E - (lo - 224 / 3)) * u
  linarith only [ro, fi, lw, mul_le_mul_of_nonneg_left gr r0, mul_le_mul_of_nonneg_left bes (sub_nonneg.2 l0), mul_le_mul_of_nonneg_left l1 (sq_nonneg t), mul_le_mul_of_nonneg_left hδ (sq_nonneg t)]

theorem upper {hi δ : ℝ} (n3 : 3 ≤ nl) (hδ : X.Res U (YY (X.Ψ U)) ≤ δ) (l0 : X.E ≤ hi - 224 / 3)
    (l1 : X.E + δ + ∑ i ∈ .range 3, ξ i ^ 2 / 2 < hi - 224 / 3) (q0 : -110 ≤ R.ε 8 0) (q1 : ∀ m < 4, m = 0 ∨ -47 ≤ R.ε 8 m) (q2 : hi - 224 / 3 ≤ -251)
    (ub : ∀ x : ℕ → ℝ, ∀ g, g = ∑ i ∈ .range 3, x i • n i → h0 g g + D1 w12 (mulv g g) (X.n 0 + X.n 1 + X.n 3) + X.c0 * ip g g ≤ -2.1 * ∑ i ∈ .range 3, x i * x i) : Lev hi := by
  obtain ⟨ε, e0, e1⟩ := exists_between (lt_min (sub_pos.2 l1) (show (0 : ℝ) < 0.1 by norm_num))
  --> ε : ℝ;  e0 : 0 < ε;  e1 : ε < min (hi - 224 / 3 - (X.E + δ + ∑ i ∈ Finset.range 3, ξ i ^ 2 / 2)) 0.1
  obtain ⟨e1, e2⟩ := lt_min_iff.1 e1
  --> e1 : ε < hi - 224 / 3 - (X.E + δ + ∑ i ∈ Finset.range 3, ξ i ^ 2 / 2);  e2 : ε < 0.1
  have gn : ∀ i, YY (X.P (n i)) ∈ gd4 := fun i => gd_YY (gd_tm d0123 (M_tp (T.mn _) (T.mφ _)) (M_tp (T.mφ _) (T.mφ _)))
  refine lev_upper (ε := 6 * ε) (by positivity) (fun a => YY (![X.P (n 0), X.P (n 1), X.P (n 2), X.Ψ U] a)) (fun a => by fin_cases a; /-> ⊢ YY (![X.P (n 0), X.P (n 1), X.P (n 2), X.Ψ U] ((fun i => i) ⟨0, ⋯⟩)) ∈ gd4 -/ exacts [gn 0, gn 1, gn 2, T.gd])
    (fun _ => anti_YY _) (fun c => ?_) fun G a => ?_
  --> c : Fin 4 → ℝ
  --> ⊢ ((HH (hi - 224 / 3)) (∑ a, c a • YY (![X.P (n 0), X.P (n 1), X.P (n 2), X.Ψ U] a))) (∑ a, c a • YY (![X.P (n 0), X.P (n 1), X.P (n 2), X.Ψ U] a)) ≤ -(6 * ε) * ∑ a, c a ^ 2
  · obtain ⟨g, hg⟩ : ∃ g, g = c 0 • n 0 + c 1 • n 1 + c 2 • n 2 := ⟨_, rfl⟩
    have o : ∀ m < 3, ip g (X.φ m) = 0 := fun m h => by simp [hg, T.o 0 (by omega) m h, T.o 1 (by omega) m h, T.o 2 (by omega) m h]
    rw [show ∑ a, c a • YY (![X.P (n 0), X.P (n 1), X.P (n 2), X.Ψ U] a) = X.Det g + c 3 • YY (X.Ψ U) by simp [Fin.sum_univ_four, hg, X.Det_eq]]
    --> ⊢ ((HH (hi - 224 / 3)) (X.Det g + c 3 • YY (X.Ψ U))) (X.Det g + c 3 • YY (X.Ψ U)) ≤ -(6 * ε) * ∑ a, c a ^ 2
    have u := ub (fun i => c (Fin.ofNat 4 i)) g (by simp only [hg, Finset.sum_range_succ, Finset.sum_range_zero, zero_add]; /-> ⊢ c 0 • n 0 + c 1 • n 1 + c 2 • n 2 = c (Fin.ofNat 4 0) • n 0 + c (Fin.ofNat 4 1) • n 1 + c (Fin.ofNat 4 2) • n 2 -/ rfl)
    --> u : (h0 g) g + ((D1 w12) ((mulv g) g)) (X.n 0 + X.n 1 + X.n 3) + X.c0 * (ip g) g ≤ -2.1 * ∑ i ∈ Finset.range 3, c (Fin.ofNat 4 i) * c (Fin.ofNat 4 i)
    have A : Anti (X.Det g) := anti_YY _
    have bes := X.bessel (A.add ((anti_YY (X.Ψ U)).smul (c 3)))
    --> bes : 6 * (ip (X.Det g + c 3 • YY (X.Ψ U))) (X.P (X.φ 2)) ^ 2 ≤ (ip (X.Det g + c 3 • YY (X.Ψ U))) (X.Det g + c 3 • YY (X.Ψ U))
    have z : ip (X.Det g) (X.P (X.φ 2)) = 0 := by
      simp [Tr.Det, YY_p4, Fin.sum_univ_six, X.P_def]; simp [p4, ip_tt d0123, pr, Tr.nf, o]
    rw [show ip (X.Det g + c 3 • YY (X.Ψ U)) (X.P (X.φ 2)) = c 3 by simp [z, X.ip_psi T.val.perp]] at bes
    --> bes : 6 * c 3 ^ 2 ≤ (ip (X.Det g + c 3 • YY (X.Ψ U))) (X.Det g + c 3 • YY (X.Ψ U))
    have rs : X.Res U (X.Det g) = c 0 * X.Res U (X.Det (n 0)) + c 1 * X.Res U (X.Det (n 1)) + c 2 * X.Res U (X.Det (n 2)) := by simp [hg, X.Det_eq]
    have k : ∀ i < 3, ∀ x : ℝ, 2 * c 3 * x * X.Res U (X.Det (n i)) ≤ 2 * x ^ 2 + c 3 ^ 2 * (ξ i ^ 2 / 2) := fun i h x => by
      --> i : ℕ;  h : i < 3;  x : ℝ
      --> ⊢ 2 * c 3 * x * (X.Res U) (X.Det (n i)) ≤ 2 * x ^ 2 + c 3 ^ 2 * (ξ i ^ 2 / 2)
      have l := abs_le.1 (T.xi i (by omega))
      --> l : -ξ i ≤ (X.Res U) (X.Det (n i)) ∧ (X.Res U) (X.Det (n i)) ≤ ξ i
      linarith [mul_le_mul_of_nonneg_left (sq_le_sq' l.1 l.2) (sq_nonneg (c 3)), sq_nonneg (2 * x - c 3 * X.Res U (X.Det (n i)))]
    rw [HH_shift _ X.E]; generalize ip (X.Det g + _) _ = w at bes ⊢
    --> w : ℝ;  bes : 6 * c 3 ^ 2 ≤ w
    --> ⊢ ((HH X.E) (X.Det g + c 3 • YY (X.Ψ U))) (X.Det g + c 3 • YY (X.Ψ U)) + (X.E - (hi - 224 / 3)) * w ≤ -(6 * ε) * ∑ a, c a ^ 2
    simp only [map_add, map_smul, LinearMap.add_apply, LinearMap.smul_apply, HH_symm _ (YY (X.Ψ U)) (X.Det g), T.res A, T.res (anti_YY _), smul_eq_mul, rs, Fin.sum_univ_four]
    --> ⊢ ((HH X.E) (X.Det g)) (X.Det g) + c 3 * (6 * (c 0 * (X.Res U) (X.Det (n 0)) + c 1 * (X.Res U) (X.Det (n 1)) + c 2 * (X.Res U) (X.Det (n 2)))) + c 3 * (6 * (c 0 * (X.Res U) (X.Det (n 0)) + c 1 * (X.Res U) (X.Det (n 1)) + c 2 * (X.Res U) (X.Det (n 2))) + c 3 * (6 * (X.Res U) (YY (X.Ψ U)))) + (X.E - (hi - 224 / 3)) * w ≤ -(6 * ε) * (c 0 ^ 2 + c 1 ^ 2 + c 2 ^ 2 + c 3 ^ 2)
    simp only [Finset.sum_range_succ, Finset.sum_range_zero, show Fin.ofNat 4 0 = 0 from rfl, show Fin.ofNat 4 1 = 1 from rfl, show Fin.ofNat 4 2 = 2 from rfl] at u e1
    --> u : … ≤ -2.1 * (0 + c 0 * c 0 + c 1 * c 1 + c 2 * c 2)
    --> e1 : ε < hi - 224 / 3 - (X.E + δ + (0 + ξ 0 ^ 2 / 2 + ξ 1 ^ 2 / 2 + ξ 2 ^ 2 / 2))
    have m := fun a => mul_le_mul_of_nonneg_left e2.le (sq_nonneg (c a))
    --> m : ∀ (a : Fin 4), c a ^ 2 * ε ≤ c a ^ 2 * 0.1
    linarith [X.HH_Det o, k 0 (by simp) (c 0), k 1 (by simp) (c 1), k 2 (by simp) (c 2), m 0, m 1, m 2, mul_le_mul_of_nonneg_left bes (sub_nonneg.2 l0),
      mul_le_mul_of_nonneg_left e1.le (sq_nonneg (c 3)), mul_le_mul_of_nonneg_left hδ (sq_nonneg (c 3))]
  --> G : V4;  a : ∀ (i j : Fin 4), i ≠ j → (sx i j) G = -G  ⊢ 0 ≤ ((HH (hi - 224 / 3)) G) G
  have s : ∀ i, hh i G G = hh 0 G G ∧ ip G (PP i (X.φ 0) G) = ip G (PP 0 (X.φ 0) G) := fun i => by
    --> i : Fin 4  ⊢ ((hh i) G) G = ((hh 0) G) G ∧ (ip G) ((PP i (X.φ 0)) G) = (ip G) ((PP 0 (X.φ 0)) G)
    by_cases e : i = 0; rw [e]; /-> e : i = 0  ⊢ ((hh 0) G) G = ((hh 0) G) G ∧ (ip G) ((PP 0 (X.φ 0)) G) = (ip G) ((PP 0 (X.φ 0)) G) -/ exact ⟨rfl, rfl⟩
    --> e : ¬i = 0
    exact ⟨by simpa [a i 0 e] using hh_sx i 0 i G G, by rw [← ip_sx i 0, sx_RR, a i 0 e]; /-> ⊢ (ip (-G)) ((RR ((Equiv.swap i 0) i) (X.φ 0) (X.φ 0)) (-G)) = (ip G) ((PP 0 (X.φ 0)) G) -/ simp⟩
  have b := ip_ps.nn (G - PP 0 (X.φ 0) G - PP 1 (X.φ 0) G - PP 2 (X.φ 0) G - PP 3 (X.φ 0) G)
  --> b : 0 ≤ (ip (G - (PP 0 (X.φ 0)) G - (PP 1 (X.φ 0)) G - (PP 2 (X.φ 0)) G - (PP 3 (X.φ 0)) G)) (G - (PP 0 (X.φ 0)) G - (PP 1 (X.φ 0)) G - (PP 2 (X.φ 0)) G - (PP 3 (X.φ 0)) G)
  have p : ∀ i j, i ≠ j → PP i (X.φ 0) (PP j (X.φ 0) G) = 0 := fun i j h => pauli h (a i j h) _
  simp [ind_ip _ (X.φ 0), RR_RR, X.on, p] at b
  --> b : (ip G) ((PP 3 (X.φ 0)) G) ≤ (ip G) G - (ip G) ((PP 0 (X.φ 0)) G) - (ip G) ((PP 1 (X.φ 0)) G) - (ip G) ((PP 2 (X.φ 0)) G)
  have o : R.fm 8 0 (X.pj 0 3 G) + R.lhs X.toOrb 8 0 G ≤ _ := (T.hyp.qs 0 (by simp)).1 G
  --> o : R.fm 8 0 ((X.pj 0 3) G) + R.lhs X.toOrb 8 0 G ≤ ((hh 0) G) G + (fun x => 0) G
  rw [Ro.fm, (T.ok.1 8 (by simp)).2.2.resolve_left (by simp)] at o
  --> o : R.κ 8 * ((Ti 0) ((X.pj 0 3) G)) ((X.pj 0 3) G) + 0 * ((hh 0) ((X.pj 0 3) G)) ((X.pj 0 3) G) + R.lhs X.toOrb 8 0 G ≤ ((hh 0) G) G + (fun x => 0) G
  have t := X.ind_sum (ind_ip 0) G
  --> t : (ip G) G = ∑ m ∈ Finset.range 4, (ip ((X.pj 0 m) G)) ((X.pj 0 m) G)
  have u : ip G (PP 0 (X.φ 0) G) = ip (X.pj 0 0 G) (X.pj 0 0 G) := nq_unit (X.n1 0) 0 G
  have m := fun m h k => mul_le_mul_of_nonneg_right ((q1 m h).resolve_left k) (ip_ps.nn (X.pj 0 m G))
  --> m : ∀ m < 4, ¬m = 0 → -47 * (ip ((X.pj 0 m) G)) ((X.pj 0 m) G) ≤ R.ε 8 m * (ip ((X.pj 0 m) G)) ((X.pj 0 m) G)
  simp only [Ro.lhs, Finset.sum_range_succ, Finset.sum_range_zero] at o t
  --> o : … + (0 + R.ε 8 0 * (ip ((X.pj 0 0) G)) ((X.pj 0 0) G) + R.ε 8 1 * (ip ((X.pj 0 1) G)) ((X.pj 0 1) G) + R.ε 8 2 * (ip ((X.pj 0 2) G)) ((X.pj 0 2) G) + R.ε 8 3 * (ip ((X.pj 0 3) G)) ((X.pj 0 3) G)) ≤ ((hh 0) G) G + 0
  --> t : (ip G) G = 0 + (ip ((X.pj 0 0) G)) ((X.pj 0 0) G) + (ip ((X.pj 0 1) G)) ((X.pj 0 1) G) + (ip ((X.pj 0 2) G)) ((X.pj 0 2) G) + (ip ((X.pj 0 3) G)) ((X.pj 0 3) G)
  have w := fun i j => (WW_ps i j).nn G
  --> w : ∀ (i j : Fin 4), 0 ≤ ((WW i j) G) G
  rw [HH_apply]
  --> ⊢ 0 ≤ ((hh 0) G) G + ((hh 1) G) G + ((hh 2) G) G + ((hh 3) G) G + ((WW 0 1) G) G + ((WW 0 2) G) G + ((WW 0 3) G) G + ((WW 1 2) G) G + ((WW 1 3) G) G + ((WW 2 3) G) G + -(hi - 224 / 3) * (ip G) G
  linarith [(s 1).1, (s 2).1, (s 3).1, (s 1).2, (s 2).2, (s 3).2, w 0 1, w 0 2, w 0 3, w 1 2, w 1 3, w 2 3, m 1 (by simp) (by simp), m 2 (by simp) (by simp), m 3 (by simp) (by simp),
    mul_le_mul_of_nonneg_right q0 (ip_ps.nn (X.pj 0 0 G)), mul_le_mul_of_nonneg_right q2 (ip_ps.nn G), mul_nonneg (T.ok.1 8 (by simp)).1.le ((Ti_ps 0).nn (X.pj 0 3 G))]
end Top
end Top

section Fix
def st1 (x : ℝ) (a b : ℕ) : ℕ := if ((a + b : ℕ) : ℝ) < x then a + b else a
def st2 (x : ℝ) (a b : ℕ) : ℕ := st1 x (st1 x a (2 * b)) b
def st4 (x : ℝ) (a b : ℕ) : ℕ := st2 x (st2 x a (4 * b)) b
def st8 (x : ℝ) (a b : ℕ) : ℕ := st4 x (st4 x a (16 * b)) b
def st16 (x : ℝ) (a b : ℕ) : ℕ := st8 x (st8 x a (256 * b)) b
def st32 (x : ℝ) (a b : ℕ) : ℕ := st16 x (st16 x a (65536 * b)) b
def st64 (x : ℝ) (a b : ℕ) : ℕ := st32 x (st32 x a (4294967296 * b)) b
def fl (x : ℝ) : ℕ := st64 (x * 288230376151711744 + 0.4721) 0 1
/-- The real number that a fixed-point number stands for. -/
def fx (n : ℕ) : ℝ := n / 288230376151711744
lemma fx_nn (n) : 0 ≤ fx n := by unfold fx; /-> ⊢ 0 ≤ ↑n / 288230376151711744 -/ positivity
lemma fx_add (a b) : fx (a + b) = fx a + fx b := by simp [fx, add_div]
lemma fx_mul (a b) : fx (a * b) = fx a * b := by simp only [fx, Nat.cast_mul]; /-> ⊢ ↑a * ↑b / 288230376151711744 = ↑a / 288230376151711744 * ↑b -/ ring
lemma fx_le {a b} (h : a ≤ b) : fx a ≤ fx b := by unfold fx; gcongr
lemma fl_spec {x : ℝ} (h0 : 0 ≤ x) (h1 : x ≤ 63) : |fx (fl x) - x| ≤ 2e-18 := by
  let S := fun (f : ℝ → ℕ → ℕ → ℕ) (k : ℕ) => ∀ (x : ℝ) (a b : ℕ), a < x ∧ x ≤ a + (k * b : ℕ) → f x a b < x ∧ x ≤ f x a b + b
  have s : ∀ {f k}, S f k → S (fun x a b => f x (f x a (k * b)) b) (k * k) := fun h x a b l => h _ _ _ (h _ _ _ (by rwa [← mul_assoc]))
  have s1 : S st1 2 := fun x a b l => by unfold st1; /-> h0 : 0 ≤ x✝;  h1 : x✝ ≤ 63;  a b : ℕ;  l : ↑a < x ∧ x ≤ ↑a + ↑(2 * b)  ⊢ ↑(if ↑(a + b) < x then a + b else a) < x ∧ x ≤ ↑(if ↑(a + b) < x then a + b else a) + ↑b -/ split_ifs with h <;> push_cast at h l ⊢ <;> constructor <;> linarith [l.1, l.2]
  have s2 : S st2 4 := s s1
  have s4 : S st4 16 := s s2
  have s8 : S st8 256 := s s4
  have s16 : S st16 65536 := s s8
  have s32 : S st32 4294967296 := s s16
  have s64 : S st64 18446744073709551616 := s s32
  have := s64 (x * 288230376151711744 + 0.4721) 0 1 (by push_cast; /-> ⊢ 0 < x * 288230376151711744 + 0.4721 ∧ x * 288230376151711744 + 0.4721 ≤ 0 + 18446744073709551616 -/ constructor <;> linarith)
  --> this : ↑(st64 (x * 288230376151711744 + 0.4721) 0 1) < x * 288230376151711744 + 0.4721 ∧ x * 288230376151711744 + 0.4721 ≤ ↑(st64 (x * 288230376151711744 + 0.4721) 0 1) + ↑1
  rw [← fl] at this; push_cast at this; rw [fx, abs_le]; /-> this : ↑(fl x) < x * 288230376151711744 + 0.4721 ∧ x * 288230376151711744 + 0.4721 ≤ ↑(fl x) + 1  ⊢ -2e-18 ≤ ↑(fl x) / 288230376151711744 - x ∧ ↑(fl x) / 288230376151711744 - x ≤ 2e-18 -/ constructor <;> linarith [this.1, this.2]

def fmul (a b : ℕ) : ℕ := a / 536870912 * (b / 536870912) + (a / 536870912 * (b % 536870912) + a % 536870912 * (b / 536870912)) / 536870912
lemma fmul_spec (a b) : fx (fmul a b) ≤ fx a * fx b ∧ fx a * fx b ≤ fx (fmul a b) + 7e-18 := by
  have e : a * b = 288230376151711744 * (a / 536870912 * (b / 536870912)) + 536870912 * (a / 536870912 * (b % 536870912) + a % 536870912 * (b / 536870912)) + a % 536870912 * (b % 536870912) := by
    nth_rw 1 [← Nat.div_add_mod a 536870912, ← Nat.div_add_mod b 536870912]; /-> ⊢ (536870912 * (a / 536870912) + a % 536870912) * (536870912 * (b / 536870912) + b % 536870912) = … -/ ring
  have l : a % 536870912 * (b % 536870912) ≤ 536870912 * 536870912 := Nat.mul_le_mul (by omega) (by omega)
  have : fmul a b * 288230376151711744 ≤ a * b ∧ a * b ≤ (fmul a b + 2) * 288230376151711744 := by unfold fmul; /-> ⊢ (a / 536870912 * (b / 536870912) + (a / 536870912 * (b % 536870912) + a % 536870912 * (b / 536870912)) / 536870912) * 288230376151711744 ≤ a * b ∧ a * b ≤ (a / 536870912 * (b / 536870912) + (a / 536870912 * (b % 536870912) + a % 536870912 * (b / 536870912)) / 536870912 + 2) * 288230376151711744 -/ omega
  have p := (Nat.cast_le (α := ℝ)).2 this.1; have q := (Nat.cast_le (α := ℝ)).2 this.2
  --> p : ↑(fmul a b * 288230376151711744) ≤ ↑(a * b)
  --> q : ↑(a * b) ≤ ↑((fmul a b + 2) * 288230376151711744)
  push_cast at p q; unfold fx; /-> p : ↑(fmul a b) * 288230376151711744 ≤ ↑a * ↑b;  q : ↑a * ↑b ≤ (↑(fmul a b) + 2) * 288230376151711744  ⊢ ↑(fmul a b) / 288230376151711744 ≤ ↑a / 288230376151711744 * (↑b / 288230376151711744) ∧ ↑a / 288230376151711744 * (↑b / 288230376151711744) ≤ ↑(fmul a b) / 288230376151711744 + 7e-18 -/ constructor <;> linarith
lemma fmul_35 {a d : ℕ} (h : a < fmul (d / 35) d) : a ≤ fmul d d / 35 := by
  have p := (fmul_spec (d / 35) d).1; have q := (fmul_spec d d).2
  --> p : fx (fmul (d / 35) d) ≤ fx (d / 35) * fx d;  q : fx d * fx d ≤ fx (fmul d d) + 7e-18
  have r : ((d / 35 : ℕ) : ℝ) ≤ d / 35 := Nat.cast_div_le
  have s : (a : ℝ) + 1 ≤ fmul (d / 35) d := by exact_mod_cast h
  rw [Nat.le_div_iff_mul_le (by simp), ← Nat.cast_le (α := ℝ)]; push_cast; unfold fx at p q
  --> p : ↑(fmul (d / 35) d) / 288230376151711744 ≤ ↑(d / 35) / 288230376151711744 * (↑d / 288230376151711744)
  --> q : ↑d / 288230376151711744 * (↑d / 288230376151711744) ≤ ↑(fmul d d) / 288230376151711744 + 7e-18
  --> ⊢ ↑a * 35 ≤ ↑(fmul d d)
  linarith [mul_le_mul_of_nonneg_right r (Nat.cast_nonneg d)]
def adf (a b : ℕ) : ℕ := max a b - min a b

/-- `n` stands for `x`, up to `k * ε`, and `x` is at most `X` in size. -/
structure Ap (ε : ℝ) (n : ℕ) (x k X : ℝ) : Prop where
  lo : 1e-15 ≤ ε
  hi : ε ≤ 1e-5
  er : |fx n - x| ≤ k * ε
  bd : |x| ≤ X
namespace Ap
variable {ε x y k l X Y : ℝ} {a b : ℕ}
lemma k0 (h : Ap ε a x k X) : 0 ≤ k := nonneg_of_mul_nonneg_left ((abs_nonneg _).trans h.er) (by linarith [h.lo])
lemma mul (h : Ap ε a x k X) (g : Ap ε b y l Y) : Ap ε (fmul a b) (x * y) (k * Y + l * X + k * l * 1e-5 + 0.01) (X * Y) := by
  have m : ∀ {a b c d : ℝ}, |a| ≤ c → |b| ≤ d → |a * b| ≤ c * d := fun p q => (abs_mul (_ : ℝ) _).trans_le (mul_le_mul p q (abs_nonneg _) ((abs_nonneg _).trans p))
  refine ⟨h.lo, h.hi, ?_, m h.bd g.bd⟩
  --> ⊢ |fx (fmul a b) - x * y| ≤ (k * Y + l * X + k * l * 1e-5 + 1e-2) * ε
  have p := abs_le.1 (m h.er g.er); have q := abs_le.1 (m h.er g.bd); have r := abs_le.1 (m h.bd g.er); have s := fmul_spec a b
  --> p : -(k * ε * (l * ε)) ≤ (fx a - x) * (fx b - y) ∧ (fx a - x) * (fx b - y) ≤ k * ε * (l * ε)
  --> q : -(k * ε * Y) ≤ (fx a - x) * y ∧ (fx a - x) * y ≤ k * ε * Y
  --> r : -(X * (l * ε)) ≤ x * (fx b - y) ∧ x * (fx b - y) ≤ X * (l * ε)
  --> s : fx (fmul a b) ≤ fx a * fx b ∧ fx a * fx b ≤ fx (fmul a b) + 7e-18
  have t := mul_le_mul_of_nonneg_left h.hi (mul_nonneg h.k0 ((abs_nonneg _).trans g.er))
  --> t : k * (l * ε) * ε ≤ k * (l * ε) * 1e-5
  rw [abs_le]; /-> ⊢ -(… * ε) ≤ fx (fmul a b) - x * y ∧ fx (fmul a b) - x * y ≤ (k * Y + l * X + k * l * 1e-5 + 1e-2) * ε -/ constructor <;> linarith [p.1, p.2, q.1, q.2, r.1, r.2, s.1, s.2, h.lo]
lemma add (h : Ap ε a x k X) (g : Ap ε b y l Y) : Ap ε (a + b) (x + y) (k + l) (X + Y) :=
  ⟨h.lo, h.hi, by rw [fx_add, add_sub_add_comm, add_mul]; exact (abs_add_le _ _).trans (add_le_add h.er g.er), (abs_add_le _ _).trans (add_le_add h.bd g.bd)⟩
lemma sub (h : Ap ε a x k X) (g : Ap ε b y l Y) (e : b ≤ a) : Ap ε (a - b) (x - y) (k + l) (X + Y) :=
  ⟨h.lo, h.hi, by rw [fx, Nat.cast_sub e, sub_div, sub_sub_sub_comm, add_mul]; exact (abs_sub _ _).trans (add_le_add h.er g.er), (abs_sub _ _).trans (add_le_add h.bd g.bd)⟩
lemma wk (h : Ap ε a x k X) (y l Y) (e : x = y) (p : k ≤ l ∧ X ≤ Y := by norm_num) : Ap ε a y l Y :=
  ⟨h.lo, h.hi, e ▸ h.er.trans (mul_le_mul_of_nonneg_right p.1 (by linarith [h.lo])), e ▸ h.bd.trans p.2⟩
lemma adf (h : Ap ε a x k X) (g : Ap ε b y l Y) : Ap ε (adf a b) ((if b ≤ a then 1 else -1) * (x - y)) (k + l) (X + Y) := by
  unfold Q.adf; split_ifs with e
  --> e : b ≤ a  ⊢ Ap ε (max a b - min a b) (1 * (x - y)) (k + l) (X + Y)
  · simpa [e] using h.sub g e
  --> e : ¬b ≤ a  ⊢ Ap ε (max a b - min a b) (-1 * (x - y)) (k + l) (X + Y)
  · simpa [(not_le.1 e).le, add_comm] using g.sub h (not_le.1 e).le
lemma rb (h : Ap ε a x k X) (p : |x| ≤ Y) : Ap ε a x k Y := ⟨h.lo, h.hi, h.er, p⟩
lemma lt (h : Ap ε a x k X) (p : a < b) (Y) (q : fx b + k * 1e-5 ≤ Y := by norm_num [fx]) : Ap ε a x k Y := h.rb (by
  --> ⊢ |x| ≤ Y
  have := abs_le.1 (h.er.trans (mul_le_mul_of_nonneg_left h.hi h.k0))
  --> this : -(k * 1e-5) ≤ fx a - x ∧ fx a - x ≤ k * 1e-5
  rw [abs_le]; /-> ⊢ -Y ≤ x ∧ x ≤ Y -/ constructor <;> linarith [this.1, this.2, fx_le p.le, fx_nn a])
lemma half (h : Ap ε a x k X) : Ap ε (a / 2) (x / 2) (k + 1) X := by
  have p : fx (a / 2) * (2 : ℕ) ≤ fx a := fx_mul .. ▸ fx_le (by omega)
  have q : fx a ≤ fx (a / 2) * (2 : ℕ) + fx 1 := by rw [← fx_mul, ← fx_add]; /-> ⊢ fx a ≤ fx (a / 2 * 2 + 1) -/ exact fx_le (by omega)
  have r := abs_le.1 h.er; have s := abs_le.1 h.bd
  --> r : -(k * ε) ≤ fx a - x ∧ fx a - x ≤ k * ε;  s : -X ≤ x ∧ x ≤ X
  rw [fx.eq_1 1] at q; push_cast at p q
  --> p : fx (a / 2) * 2 ≤ fx a;  q : fx a ≤ fx (a / 2) * 2 + 1 / 288230376151711744
  refine ⟨h.lo, h.hi, abs_le.2 ⟨?_, ?_⟩, abs_le.2 ⟨?_, ?_⟩⟩ <;> linarith [r.1, r.2, s.1, s.2, h.lo]
lemma chg (h : Ap ε a x k X) {δ : ℝ} (l : k * ε ≤ δ) (lo : 1e-15 ≤ δ) (hi : δ ≤ 1e-5) : Ap δ a x 1 X := ⟨lo, hi, by linarith [h.er], h.bd⟩
end Ap

def mom (p k : ℕ) (x : ℝ) : ℝ := if p = 0 then exp (-x) else Numerics.boys k x
lemma mom_eq (p k x) : mom p k x = ∫ t in (0 : ℝ)..1, (t ^ (if p = 0 then 0 else 2)) ^ k * exp (-x * t ^ (if p = 0 then 0 else 2)) := by
  unfold mom; /-> ⊢ (if p = 0 then rexp (-x) else Numerics.boys k x) = … -/ split_ifs <;> simp [Numerics.boys, pow_mul]
lemma int01 {f : ℝ → ℝ} {C : ℝ} (n : ℕ) (h : ∀ τ, 0 ≤ τ → τ ≤ 1 → |f τ| ≤ C) : |∫ t in (0 : ℝ)..1, f (t ^ n)| ≤ C := by
  simpa using intervalIntegral.norm_integral_le_of_norm_le_const (a := 0) (b := 1) (f := fun t => f (t ^ n)) (C := C) fun t ht => by
    --> t : ℝ;  ht : t ∈ Set.uIoc 0 1  ⊢ ‖f (t ^ n)‖ ≤ C
    rw [Set.uIoc_of_le zero_le_one] at ht; /-> ht : t ∈ Set.Ioc 0 1 -/ exact h _ (pow_nonneg ht.1.le _) (pow_le_one₀ ht.1.le ht.2)
lemma mom_bd (p k) {x} (h : 0 ≤ x) : 0 ≤ mom p k x ∧ |mom p k x| ≤ 1 := by
  rw [mom_eq]; refine ⟨intervalIntegral.integral_nonneg zero_le_one fun t ht => by have := ht.1; positivity, int01 (f := fun τ => τ ^ k * exp (-x * τ)) _ fun τ a b => ?_⟩
  --> τ : ℝ;  a : 0 ≤ τ;  b : τ ≤ 1  ⊢ |τ ^ k * rexp (-x * τ)| ≤ 1
  rw [abs_of_nonneg (by positivity)]; /-> ⊢ τ ^ k * rexp (-x * τ) ≤ 1 -/ exact mul_le_one₀ (pow_le_one₀ a b) (exp_pos _).le (by simp; /-> ⊢ 0 ≤ x * τ -/ positivity)
lemma mom_lip (p) (a b : ℝ) : |mom p 0 (a ^ 2) - mom p 0 (b ^ 2)| ≤ |a - b| := by
  rw [mom_eq, mom_eq, ← intervalIntegral.integral_sub (Continuous.intervalIntegrable (by fun_prop) _ _) (Continuous.intervalIntegrable (by fun_prop) _ _)]
  --> ⊢ |∫ (x : ℝ) in 0..1, (x ^ if p = 0 then 0 else 2) ^ 0 * rexp (-a ^ 2 * x ^ if p = 0 then 0 else 2) - (x ^ if p = 0 then 0 else 2) ^ 0 * rexp (-b ^ 2 * x ^ if p = 0 then 0 else 2)| ≤ |a - b|
  refine int01 (f := fun τ => τ ^ 0 * exp (-a ^ 2 * τ) - τ ^ 0 * exp (-b ^ 2 * τ)) _ fun τ p q => ?_
  --> τ : ℝ;  p : 0 ≤ τ;  q : τ ≤ 1  ⊢ |τ ^ 0 * rexp (-a ^ 2 * τ) - τ ^ 0 * rexp (-b ^ 2 * τ)| ≤ |a - b|
  simpa using convex_univ.norm_image_sub_le_of_norm_hasDerivWithin_le (f := fun a : ℝ => exp (-a ^ 2 * τ)) (C := 1)
    (fun x _ => ((hasDerivAt_pow 2 x).fun_neg.mul_const τ).exp.hasDerivWithinAt) (fun x _ => by
      --> x : ℝ;  x✝ : x ∈ Set.univ  ⊢ ‖rexp (-x ^ 2 * τ) * (-(↑2 * x ^ (2 - 1)) * τ)‖ ≤ 1
      rw [norm_mul, Real.norm_eq_abs, abs_exp, neg_mul, exp_neg, inv_mul_le_iff₀ (exp_pos _), Real.norm_eq_abs, abs_le]
      --> ⊢ -(rexp (x ^ 2 * τ) * 1) ≤ -(↑2 * x ^ (2 - 1)) * τ ∧ -(↑2 * x ^ (2 - 1)) * τ ≤ rexp (x ^ 2 * τ) * 1
      norm_num; constructor <;> nlinarith [add_one_le_exp (x ^ 2 * τ), mul_nonneg p (sq_nonneg (x - 1)), mul_nonneg p (sq_nonneg (x + 1))]) (Set.mem_univ b) (Set.mem_univ a)
lemma mom_tay (p) {x h : ℝ} (hx : 0 ≤ x) (hh : |h| ≤ 0.000489) : |mom p 0 (x - h) - ∑ k ∈ .range 4, h ^ k / k.factorial * mom p k x| ≤ 3e-15 := by
  simp only [mom_eq, ← intervalIntegral.integral_const_mul]
  --> ⊢ |(∫ (t : ℝ) in 0..1, (t ^ if p = 0 then 0 else 2) ^ 0 * rexp (-(x - h) * t ^ if p = 0 then 0 else 2)) - ∑ x_1 ∈ Finset.range 4, ∫ (x_2 : ℝ) in 0..1, h ^ x_1 / ↑x_1.factorial * ((x_2 ^ if p = 0 then 0 else 2) ^ x_1 * rexp (-x * x_2 ^ if p = 0 then 0 else 2))| ≤ 3e-15
  rw [← intervalIntegral.integral_finset_sum fun _ _ => Continuous.intervalIntegrable (by fun_prop) _ _,
    ← intervalIntegral.integral_sub (Continuous.intervalIntegrable (by fun_prop) _ _) (Continuous.intervalIntegrable (by fun_prop) _ _)]
  --> ⊢ |∫ (x_1 : ℝ) in 0..1, (x_1 ^ if p = 0 then 0 else 2) ^ 0 * rexp (-(x - h) * x_1 ^ if p = 0 then 0 else 2) - ∑ i ∈ Finset.range 4, h ^ i / ↑i.factorial * ((x_1 ^ if p = 0 then 0 else 2) ^ i * rexp (-x * x_1 ^ if p = 0 then 0 else 2))| ≤ 3e-15
  refine int01 (f := fun τ => τ ^ 0 * exp (-(x - h) * τ) - ∑ k ∈ .range 4, h ^ k / k.factorial * (τ ^ k * exp (-x * τ))) _ fun τ a b => ?_
  --> τ : ℝ;  a : 0 ≤ τ;  b : τ ≤ 1
  --> ⊢ |τ ^ 0 * rexp (-(x - h) * τ) - ∑ k ∈ Finset.range 4, h ^ k / ↑k.factorial * (τ ^ k * rexp (-x * τ))| ≤ 3e-15
  have l : |h * τ| ≤ 0.000489 := by rw [abs_mul, abs_of_nonneg a]; /-> ⊢ |h| * τ ≤ 489e-6 -/ exact (mul_le_of_le_one_right (abs_nonneg _) b).trans hh
  rw [show τ ^ 0 * exp (-(x - h) * τ) - ∑ k ∈ .range 4, h ^ k / k.factorial * (τ ^ k * exp (-x * τ)) = exp (-x * τ) * (exp (h * τ) - ∑ k ∈ .range 4, (h * τ) ^ k / k.factorial) by
    rw [mul_sub, ← exp_add]; simp only [Finset.sum_range_succ, Finset.sum_range_zero]; ring_nf, abs_mul, abs_exp]
  --> ⊢ rexp (-x * τ) * |rexp (h * τ) - ∑ k ∈ Finset.range 4, (h * τ) ^ k / ↑k.factorial| ≤ 3e-15
  refine (mul_le_of_le_one_left (abs_nonneg _) (by simp; positivity)).trans ((Real.exp_bound (l.trans (by norm_num)) (by norm_num)).trans ?_)
  --> ⊢ |h * τ| ^ 4 * (↑(Nat.succ 4) / (↑(Nat.factorial 4) * ↑4)) ≤ 3e-15
  exact (mul_le_mul_of_nonneg_right (pow_le_pow_left₀ (abs_nonneg _) l 4) (by positivity)).trans (by norm_num [Nat.factorial])

def tay (p z : ℕ) : ℕ :=
  let c := tabN 600000 fun i => fl (mom (i / 4 % 2) (i % 4) (((i / 8 + 1 : ℕ) : ℝ) / 2048) / (Nat.factorial (i % 4) : ℝ))
  let x := fmul z z; let i := x / 140737488355328 * 8 + min p 1 * 4; let h := 140737488355328 - x % 140737488355328
  c i + fmul h (c (i + 1) + fmul h (c (i + 2) + fmul h (c (i + 3))))
lemma Ap.tay {ε z k X : ℝ} {a : ℕ} (H : Ap ε a z k X) (p) : Ap ε (tay p a) (mom p 0 (z ^ 2)) (k + 3.1) 1 := by
  refine ⟨H.lo, H.hi, ?_, (mom_bd _ _ (sq_nonneg _)).2⟩
  --> ⊢ |fx (Q.tay p a) - mom p 0 (z ^ 2)| ≤ (k + 3.1) * ε
  have s := fmul_spec a a
  --> s : fx (fmul a a) ≤ fx a * fx a ∧ fx a * fx a ≤ fx (fmul a a) + 7e-18
  simp only [Q.tay, tabN]; generalize fmul a a = x at s
  --> x : ℕ;  s : fx x ≤ fx a * fx a ∧ fx a * fx a ≤ fx x + 7e-18  ⊢ (long)
  obtain ⟨i, hi⟩ : ∃ i, i = x / 140737488355328 := ⟨_, rfl⟩
  obtain ⟨h, hh⟩ : ∃ h, h = 140737488355328 - x % 140737488355328 := ⟨_, rfl⟩
  obtain ⟨y, hy⟩ : ∃ y, y = ((i + 1 : ℕ) : ℝ) / 2048 := ⟨_, rfl⟩
  have y0 : 0 ≤ y := by rw [hy]; /-> ⊢ 0 ≤ ↑(i + 1) / 2048 -/ positivity
  have e : fx x + fx h = y := by rw [← fx_add, show x + h = (i + 1) * 140737488355328 by omega, hy, fx]; push_cast; /-> ⊢ (↑i + 1) * 140737488355328 / 288230376151711744 = (↑i + 1) / 2048 -/ ring
  have l : fx h ≤ 1 / 2048 := (fx_le (show h ≤ 140737488355328 by omega)).trans (by norm_num [fx])
  have ix : ∀ k < 4, (i * 8 + min p 1 * 4 + k) % 4 = k ∧ (i * 8 + min p 1 * 4 + k) / 8 = i ∧ mom ((i * 8 + min p 1 * 4 + k) / 4 % 2) = mom p := fun k hk => by
    --> H : Ap ε a z k✝ X;  k : ℕ;  hk : k < 4
    --> ⊢ (i * 8 + min p 1 * 4 + k) % 4 = k ∧ (i * 8 + min p 1 * 4 + k) / 8 = i ∧ mom ((i * 8 + min p 1 * 4 + k) / 4 % 2) = mom p
    clear * - hk; exact ⟨by omega, by omega, funext₂ fun _ _ => if_congr (by omega) rfl rfl⟩
  have i0 := ix 0 (by simp); simp only [Nat.add_zero] at i0
  --> i0 : (i * 8 + min p 1 * 4) % 4 = 0 ∧ (i * 8 + min p 1 * 4) / 8 = i ∧ mom ((i * 8 + min p 1 * 4) / 4 % 2) = mom p
  --> ⊢ (long)
  simp only [← hi, ← hh, i0, ix 1 (by simp), ix 2 (by simp), ix 3 (by simp), ← hy]
  --> ⊢ |fx (fl (mom p 0 y / ↑(Nat.factorial 0)) + fmul h (fl (mom p 1 y / ↑(Nat.factorial 1)) + fmul h (fl (mom p 2 y / ↑(Nat.factorial 2)) + fmul h (fl (mom p 3 y / ↑(Nat.factorial 3)))))) - mom p 0 (z ^ 2)| ≤ (k + 3.1) * ε
  have c : ∀ k : ℕ, Ap ε (fl (mom p k y / k.factorial)) (mom p k y / k.factorial) 0.01 1 := fun k => by
    --> H : Ap ε a z k✝ X;  k : ℕ  ⊢ Ap ε (fl (mom p k y / ↑k.factorial)) (mom p k y / ↑k.factorial) 1e-2 1
    have m := mom_bd p k y0
    --> m : 0 ≤ mom p k y ∧ |mom p k y| ≤ 1
    have b : |mom p k y / k.factorial| ≤ 1 := by rw [abs_div, Nat.abs_cast]; /-> ⊢ |mom p k y| / ↑k.factorial ≤ 1 -/ exact div_le_one_of_le₀ (m.2.trans (mod_cast k.factorial_pos)) (by positivity)
    exact ⟨H.lo, H.hi, (fl_spec (div_nonneg m.1 (by positivity)) (by linarith [(abs_le.1 b).2])).trans (by linarith [H.lo]), b⟩
  have ah : Ap ε h (y - fx a ^ 2) 0.01 0.000489 := by refine ⟨H.lo, H.hi, abs_le.2 ⟨?_, ?_⟩, abs_le.2 ⟨?_, ?_⟩⟩ <;> linarith [s.1, s.2, H.lo, fx_nn h]
  have t1 := (((c 0).add (ah.mul ((c 1).add (ah.mul ((c 2).add (ah.mul (c 3))))))).wk (∑ k ∈ .range 4, (y - fx a ^ 2) ^ k / k.factorial * mom p k y) 0.1 2
    (by simp only [Finset.sum_range_succ, Finset.sum_range_zero]; ring)).er
  --> t1 : |fx (fl (mom p 0 y / ↑(Nat.factorial 0)) + fmul h (fl (mom p 1 y / ↑(Nat.factorial 1)) + fmul h (fl (mom p 2 y / ↑(Nat.factorial 2)) + fmul h (fl (mom p 3 y / ↑(Nat.factorial 3)))))) - ∑ k ∈ Finset.range 4, (y - fx a ^ 2) ^ k / ↑k.factorial * mom p k y| ≤ 0.1 * ε
  have t2 := mom_tay p y0 ah.bd; rw [sub_sub_cancel, abs_sub_comm] at t2
  --> t2 : |∑ k ∈ Finset.range 4, (y - fx a ^ 2) ^ k / ↑k.factorial * mom p k y - mom p 0 (fx a ^ 2)| ≤ 3e-15
  exact ((abs_sub_le _ _ _).trans (add_le_add t1 ((abs_sub_le _ _ _).trans (add_le_add t2 ((mom_lip p _ z).trans H.er))))).trans (by linarith [H.lo])

def nsh (s : ℕ) : ℕ :=
  if 140737488355328 ≤ s then (if 36028797018963968 ≤ s then (if 576460752303423488 ≤ s then 1 else 2) else if 2251799813685248 ≤ s then 4 else 8)
  else if 8796093022208 ≤ s then 16 else if 549755813888 ≤ s then 32 else if 34359738368 ≤ s then 64 else if 2147483648 ≤ s then 128 else if 134217728 ≤ s then 256 else if 8388608 ≤ s then 512 else if 524288 ≤ s then 1024 else 2048
def rsq (m : ℕ) : ℕ :=
  let a := tabN 65536 (fun i => fl (1 / √((((max i 2048 : ℕ) : ℝ) + 0.5) / 2048)) / 134217728) (m / 140737488355328)
  let b := a * (6442450944 - m / 2147483648 * a / 536870912 * a / 536870912) / 32
  fmul b (864691128455135232 - fmul (fmul m b) b) / 2
/-- Calls `f` with a shift `P` and a number `r` such that `P ^ 2 * r` is close to `1 / √s`, or else gives a value that is too large. -/
def piv (s : ℕ) (f : ℕ → ℕ → ℕ) : ℕ :=
  let P := nsh s; let m := s * (P * P * (P * P)); let r := rsq m; let t := fmul (fmul m r) r
  if m < 9223372036854775808 ∧ r < 288230376151711744 ∧ 288230376151711616 ≤ t ∧ t ≤ 288230376151711872 then f P r else 9223372036854775808
def nrm (q q' P r : ℕ) : ℕ := fmul (fmul (q * P) (q' * P)) r

lemma piv_spec {ε e s : ℝ} {a : ℕ} {f} (s0 : 0 < s) (hs : |fx a - s| ≤ e) (e0 : 4e-18 ≤ e) (hε : 1e-15 + e + e / s ≤ ε) (hi : ε ≤ 1e-5) (h : piv a f < 9223372036854775808) :
    ∃ P r, piv a f = f P r ∧ s ≤ 33 ∧
      (∀ {q q' x y}, |fx q - x| ≤ 2e-18 → |fx q' - y| ≤ 2e-18 → x ^ 4 ≤ s → y ^ 4 ≤ s → Ap ε (nrm q q' P r) (x * y / √s) 1.5 1) ∧
      ∀ {d x}, |fx d - x| ≤ e → fmul (d * (P * P)) r < 1729382256910270464 → Ap ε (fmul (d * (P * P)) r) (x / √s) 7.5 6.01 := by
  have es : 0 < e / s := div_pos (by linarith) s0
  have lo : 1e-15 ≤ ε := by linarith
  simp only [piv] at h ⊢; generalize nsh a = P at h ⊢; generalize rsq _ = r at h ⊢
  --> P r : ℕ
  --> h : (if a * (P * P * (P * P)) < 9223372036854775808 ∧ r < 288230376151711744 ∧ 288230376151711616 ≤ fmul (fmul (a * (P * P * (P * P))) r) r ∧ fmul (fmul (a * (P * P * (P * P))) r) r ≤ 288230376151711872 then f P r else 9223372036854775808) < 9223372036854775808
  --> ⊢ (long)
  split_ifs at h ⊢ with c; swap; /-> c : ¬(a * (P * P * (P * P)) < 9223372036854775808 ∧ r < 288230376151711744 ∧ 288230376151711616 ≤ fmul (fmul (a * (P * P * (P * P))) r) r ∧ fmul (fmul (a * (P * P * (P * P))) r) r ≤ 288230376151711872);  h : 9223372036854775808 < 9223372036854775808  ⊢ ∃ P r, 9223372036854775808 = f P r ∧ … -/ omega
  --> c : a * (P * P * (P * P)) < 9223372036854775808 ∧ r < 288230376151711744 ∧ 288230376151711616 ≤ fmul (fmul (a * (P * P * (P * P))) r) r ∧ fmul (fmul (a * (P * P * (P * P))) r) r ≤ 288230376151711872
  --> h : f P r < 9223372036854775808
  --> ⊢ ∃ P_1 r_1, f P r = f P_1 r_1 ∧ s ≤ 33 ∧ (∀ {q q' : ℕ} {x y : ℝ}, |fx q - x| ≤ 2e-18 → |fx q' - y| ≤ 2e-18 → x ^ 4 ≤ s → y ^ 4 ≤ s → Ap ε (nrm q q' P_1 r_1) (x * y / √s) 1.5 1) ∧ ∀ {d : ℕ} {x : ℝ}, |fx d - x| ≤ e → fmul (d * (P_1 * P_1)) r_1 < 1729382256910270464 → Ap ε (fmul (d * (P_1 * P_1)) r_1) (x / √s) 7.5 6.01
  obtain ⟨c1, c2, c3, c4⟩ := c
  --> c1 : a * (P * P * (P * P)) < 9223372036854775808;  c2 : r < 288230376151711744
  --> c3 : 288230376151711616 ≤ fmul (fmul (a * (P * P * (P * P))) r) r
  --> c4 : fmul (fmul (a * (P * P * (P * P))) r) r ≤ 288230376151711872
  have m1 := fmul_spec (a * (P * P * (P * P))) r; have m2 := fmul_spec (fmul (a * (P * P * (P * P))) r) r
  --> m1 : fx (fmul (a * (P * P * (P * P))) r) ≤ fx (a * (P * P * (P * P))) * fx r ∧ fx (a * (P * P * (P * P))) * fx r ≤ fx (fmul (a * (P * P * (P * P))) r) + 7e-18
  --> m2 : fx (fmul (fmul (a * (P * P * (P * P))) r) r) ≤ fx (fmul (a * (P * P * (P * P))) r) * fx r ∧ fx (fmul (a * (P * P * (P * P))) r) * fx r ≤ fx (fmul (fmul (a * (P * P * (P * P))) r) r) + 7e-18
  replace c1 := fx_le c1.le; replace c2 := fx_le c2.le; replace c3 := fx_le c3; replace c4 := fx_le c4
  --> c1 : fx (a * (P * P * (P * P))) ≤ fx 9223372036854775808;  c2 : fx r ≤ fx 288230376151711744
  --> c3 : fx 288230376151711616 ≤ fx (fmul (fmul (a * (P * P * (P * P))) r) r)
  --> c4 : fx (fmul (fmul (a * (P * P * (P * P))) r) r) ≤ fx 288230376151711872
  rw [show fx 9223372036854775808 = 32 by norm_num [fx]] at c1; rw [show fx 288230376151711744 = 1 by norm_num [fx]] at c2
  --> c1 : fx (a * (P * P * (P * P))) ≤ 32;  c2 : fx r ≤ 1
  rw [fx.eq_1 288230376151711616] at c3; rw [fx.eq_1 288230376151711872] at c4; rw [fx_mul] at c1 m1; push_cast at c1 c3 c4 m1
  --> c3 : 288230376151711616 / 288230376151711744 ≤ fx (fmul (fmul (a * (P * P * (P * P))) r) r)
  --> c4 : fx (fmul (fmul (a * (P * P * (P * P))) r) r) ≤ 288230376151711872 / 288230376151711744
  --> c1 : fx a * (↑P * ↑P * (↑P * ↑P)) ≤ 32
  --> m1 : fx (fmul (a * (P * P * (P * P))) r) ≤ fx a * (↑P * ↑P * (↑P * ↑P)) * fx r ∧ fx a * (↑P * ↑P * (↑P * ↑P)) * fx r ≤ …
  have r0 := fx_nn r
  --> r0 : 0 ≤ fx r
  obtain ⟨t, t0, rfl⟩ : ∃ t, 0 < t ∧ s = t ^ 2 := ⟨√s, by positivity, (Real.sq_sqrt s0.le).symm⟩
  --> ⊢ ∃ P_1 r_1, f P r = f P_1 r_1 ∧ t ^ 2 ≤ 33 ∧ (∀ {q q' : ℕ} {x y : ℝ}, |fx q - x| ≤ 2e-18 → |fx q' - y| ≤ 2e-18 → x ^ 4 ≤ t ^ 2 → y ^ 4 ≤ t ^ 2 → Ap ε (nrm q q' P_1 r_1) (x * y / √(t ^ 2)) 1.5 1) ∧ ∀ {d : ℕ} {x : ℝ}, |fx d - x| ≤ e → … → Ap ε (fmul (d * (P_1 * P_1)) r_1) (x / √(t ^ 2)) 7.5 6.01
  obtain ⟨η, hη⟩ : ∃ η, η = e / t ^ 2 := ⟨_, rfl⟩
  rw [← hη] at es hε; rw [eq_div_iff s0.ne'] at hη
  --> hε : 1e-15 + e + η ≤ ε;  es : 0 < η;  hη : η * t ^ 2 = e
  obtain ⟨L, hL⟩ : ∃ L, L = P ^ 2 * fx r * t := ⟨_, rfl⟩
  have L0 : 0 ≤ L := by rw [hL]; /-> ⊢ 0 ≤ ↑P ^ 2 * fx r * t -/ positivity
  replace hs := abs_le.1 hs; rw [← hη] at hs
  --> hs : -(η * t ^ 2) ≤ fx a - t ^ 2 ∧ fx a - t ^ 2 ≤ η * t ^ 2
  have y2 := sq_nonneg (P ^ 2 * fx r)
  --> y2 : 0 ≤ (↑P ^ 2 * fx r) ^ 2
  have u1 : L ^ 2 * (1 - η) ≤ 1 + 5e-16 := by rw [hL]; /-> ⊢ (↑P ^ 2 * fx r * t) ^ 2 * (1 - η) ≤ 1 + 5e-16 -/ linarith [mul_le_mul_of_nonneg_left hs.1 y2, mul_le_mul_of_nonneg_left m1.2 r0, m2.2]
  have u2 : 1 - 5e-16 ≤ L ^ 2 * (1 + η) := by rw [hL]; /-> ⊢ 1 - 5e-16 ≤ (↑P ^ 2 * fx r * t) ^ 2 * (1 + η) -/ linarith [mul_le_mul_of_nonneg_left hs.2 y2, mul_le_mul_of_nonneg_left m1.1 r0, m2.1]
  have η1 : η ≤ 1e-5 := by linarith
  have v0 := mul_le_mul_of_nonneg_left η1 (sq_nonneg L)
  --> v0 : L ^ 2 * η ≤ L ^ 2 * 1e-5
  have v1 : L ^ 2 ≤ 1.001 := by linarith
  have v2 : 0.9 ≤ L := le_of_sq_le_sq (by linarith) L0
  have v3 := mul_le_mul_of_nonneg_left v1 es.le
  --> v3 : η * L ^ 2 ≤ η * 1.001
  have eL : |L - 1| ≤ ε := by rw [abs_le]; /-> ⊢ -ε ≤ L - 1 ∧ L - 1 ≤ ε -/ constructor <;> rcases le_total L 1 with k | k <;> nlinarith only [k, u1, u2, v2, v3, hε, e0, es]
  have P4 : (P : ℝ) ^ 4 * t ^ 2 ≤ 33 := by
    have p : 0 ≤ (P : ℝ) ^ 4 := by positivity
    linarith [mul_le_mul_of_nonneg_left hs.1 p, mul_le_mul_of_nonneg_left η1 (mul_nonneg p s0.le)]
  have P1 : (1 : ℝ) ≤ P := by rw [Nat.one_le_cast]; by_contra! z; rw [Nat.lt_one_iff.1 z] at hL; simp at hL; /-> z : P < 1;  hL : L = 0  ⊢ False -/ linarith
  rw [Real.sqrt_sq t0.le]; clear c3 c4 m1 m2 u1 u2 v0 v3 hs c1
  --> ⊢ ∃ P_1 r_1, f P r = f P_1 r_1 ∧ t ^ 2 ≤ 33 ∧ (∀ {q q' : ℕ} {x y : ℝ}, |fx q - x| ≤ 2e-18 → |fx q' - y| ≤ 2e-18 → x ^ 4 ≤ t ^ 2 → y ^ 4 ≤ t ^ 2 → Ap ε (nrm q q' P_1 r_1) (x * y / t) 1.5 1) ∧ ∀ {d : ℕ} {x : ℝ}, |fx d - x| ≤ e → … → Ap ε (fmul (d * (P_1 * P_1)) r_1) (x / t) 7.5 6.01
  have m : ∀ {a b c d : ℝ}, |a| ≤ c → |b| ≤ d → |a * b| ≤ c * d := fun p q => (abs_mul (_ : ℝ) _).trans_le (mul_le_mul p q (abs_nonneg _) ((abs_nonneg _).trans p))
  refine ⟨P, r, rfl, (le_mul_of_one_le_left s0.le (one_le_pow₀ P1)).trans P4, fun {q q' x y} hq hq' hx hy => ?_, fun {d x} hd l => ?_⟩
  --> q q' : ℕ;  x y : ℝ;  hq : |fx q - x| ≤ 2e-18;  hq' : |fx q' - y| ≤ 2e-18;  hx : x ^ 4 ≤ t ^ 2
  --> hy : y ^ 4 ≤ t ^ 2  ⊢ Ap ε (nrm q q' P r) (x * y / t) 1.5 1
  · have k : ∀ {q x}, |fx q - x| ≤ 2e-18 → x ^ 4 ≤ t ^ 2 → Ap ε (q * P) (x * P) 0.05 3 := fun {q x} a b => by
      --> hq : |fx q✝ - x✝| ≤ 2e-18;  hx : x✝ ^ 4 ≤ t ^ 2;  a : |fx q - x| ≤ 2e-18;  b : x ^ 4 ≤ t ^ 2
      --> ⊢ Ap ε (q * P) (x * ↑P) 5e-2 3
      have p : 0 ≤ (P : ℝ) ^ 4 := by positivity
      refine ⟨lo, hi, ?_, le_of_pow_le_pow_left₀ (n := 4) (by simp) (by simp) ?_⟩
      --> ⊢ |fx (q * P) - x * ↑P| ≤ 5e-2 * ε
      · rw [fx_mul, ← sub_mul]; refine (m a (Nat.abs_cast P).le).trans ?_
        --> ⊢ 2e-18 * ↑P ≤ 5e-2 * ε
        have : (P : ℝ) ^ 4 * 4e-18 ≤ 33 * η := by linarith [mul_le_mul_of_nonneg_left (hη ▸ e0) p, mul_le_mul_of_nonneg_left P4 es.le]
        linarith [sq_nonneg ((P : ℝ) ^ 2 - 100), sq_nonneg ((P : ℝ) - 10)]
      --> ⊢ |x * ↑P| ^ 4 ≤ 3 ^ 4
      · rw [Even.pow_abs (by decide)]; /-> ⊢ (x * ↑P) ^ 4 ≤ 3 ^ 4 -/ linarith [mul_le_mul_of_nonneg_left b p]
    have a := (((k hq hx).mul (k hq' hy)).mul (⟨lo, hi, by simp, (abs_of_nonneg r0).trans_le c2⟩ : Ap ε r (fx r) 0 1)).wk (x * y / t * L) 0.5 9 (by rw [hL]; /-> ⊢ x * ↑P * (y * ↑P) * fx r = x * y / t * (↑P ^ 2 * fx r * t) -/ field_simp)
    --> a : Ap ε (fmul (fmul (q * P) (q' * P)) r) (x * y / t * L) 0.5 9
    have b : |x * y / t| ≤ 1 := by rw [← sq_le_one_iff_abs_le_one, div_pow, div_le_one s0]; /-> ⊢ (x * y) ^ 2 ≤ t ^ 2 -/ linarith [sq_nonneg (x ^ 2 - y ^ 2)]
    refine ⟨lo, hi, ((abs_sub_le _ _ _).trans (add_le_add a.er ((congrArg abs (mul_sub_one _ _).symm).trans_le (m b eL)))).trans (by linarith), b⟩
  --> d : ℕ;  x : ℝ;  hd : |fx d - x| ≤ e;  l : fmul (d * (P * P)) r < 1729382256910270464
  --> ⊢ Ap ε (fmul (d * (P * P)) r) (x / t) 7.5 6.01
  have s := fmul_spec (d * (P * P)) r; rw [fx_mul] at s; push_cast at s
  --> s : fx (fmul (d * (P * P)) r) ≤ fx d * (↑P * ↑P) * fx r ∧ fx d * (↑P * ↑P) * fx r ≤ fx (fmul (d * (P * P)) r) + 7e-18
  replace l := fx_le l.le; rw [show fx 1729382256910270464 = 6 by norm_num [fx]] at l
  --> l : fx (fmul (d * (P * P)) r) ≤ 6
  have z0 := fx_nn (fmul (d * (P * P)) r)
  --> z0 : 0 ≤ fx (fmul (d * (P * P)) r)
  obtain ⟨w, hw⟩ : ∃ w, fx d = w * t := ⟨_, (div_mul_cancel₀ _ t0.ne').symm⟩
  have w0 : 0 ≤ w := nonneg_of_mul_nonneg_left (hw ▸ fx_nn d) t0
  rw [hw, show w * t * (P * P) * fx r = w * L by rw [hL]; ring] at s
  --> s : fx (fmul (d * (P * P)) r) ≤ w * L ∧ w * L ≤ fx (fmul (d * (P * P)) r) + 7e-18
  have w1 : |w| ≤ 6.001 := by rw [abs_of_nonneg w0]; /-> ⊢ w ≤ 6.001 -/ linarith [s.2, mul_le_mul_of_nonneg_left (abs_le.1 (eL.trans hi)).1 w0]
  have w2 : |w - x / t| ≤ ε := by
    rw [← mul_div_cancel_right₀ w t0.ne', ← hw, ← sub_div, abs_div, abs_of_pos t0, div_le_iff₀ t0]
    --> ⊢ |fx d - x| ≤ ε * t
    subst hη; /-> e0 : 4e-18 ≤ η * t ^ 2;  hε : 1e-15 + η * t ^ 2 + η ≤ ε;  hd : |fx d - x| ≤ η * t ^ 2 -/ linarith [mul_le_mul_of_nonneg_left hε t0.le, mul_nonneg (mul_nonneg es.le t0.le) (sq_nonneg (t - 1))]
  have a := abs_le.1 (m w1 eL); replace w2 := abs_le.1 w2
  --> a : -(6.001 * ε) ≤ w * (L - 1) ∧ w * (L - 1) ≤ 6.001 * ε;  w2 : -ε ≤ w - x / t ∧ w - x / t ≤ ε
  refine ⟨lo, hi, abs_le.2 ⟨?_, ?_⟩, abs_le.2 ⟨?_, ?_⟩⟩ <;> linarith only [a.1, a.2, w2.1, w2.2, s.1, s.2, lo, hi, l, z0]

lemma exp_far {x : ℝ} (h : 34.8 ≤ x) : exp (-x) ≤ 1e-15 ∧ x * exp (-x) ≤ 1e-13 := by
  have k : (1e15 : ℝ) ≤ exp 34.8 := by
    rw [show (34.8 : ℝ) = (34 : ℕ) * 1 + 0.8 by norm_num, exp_add, exp_nat_mul]
    --> ⊢ 1e15 ≤ rexp 1 ^ 34 * rexp 0.8
    exact le_trans (by norm_num) (mul_le_mul (pow_le_pow_left₀ (by norm_num) exp_one_gt_d9.le 34) (add_one_le_exp _) (by norm_num) (by positivity))
  have := mul_le_mul k (add_one_le_exp (x - 34.8)) (by linarith) (exp_pos _).le
  --> this : 1e15 * (x - 34.8 + 1) ≤ rexp 34.8 * rexp (x - 34.8)
  rw [← exp_add, add_sub_cancel] at this
  --> this : 1e15 * (x - 34.8 + 1) ≤ rexp x
  rw [exp_neg, inv_le_iff_one_le_mul₀ (exp_pos _), mul_inv_le_iff₀ (exp_pos _)]; /-> ⊢ 1 ≤ 1e-15 * rexp x ∧ x ≤ 1e-13 * rexp x -/ constructor <;> linarith
lemma far {ε e s x : ℝ} {d : ℕ} (s0 : 0 < s) (hd : |fx d - x| ≤ e) (hε : 1e-15 + e + e / s ≤ ε) (hi : ε ≤ 1e-5) (h : s ≤ fx (fmul d d / 35) + e) : 34.8 ≤ x ^ 2 / s := by
  have e0 := (abs_nonneg _).trans hd
  --> e0 : 0 ≤ e
  have p : fx (fmul d d / 35) * (35 : ℕ) ≤ fx (fmul d d) := fx_mul .. ▸ fx_le (by omega)
  have es : 0 ≤ e / s := by positivity
  have a : e ≤ 1e-5 * s := (div_le_iff₀ s0).1 (by linarith)
  have b : (fx d - x) ^ 2 ≤ 1e-5 * e := (sq_le_sq' (abs_le.1 hd).1 (abs_le.1 hd).2).trans (by nlinarith)
  push_cast at p; rw [le_div_iff₀ s0]; /-> p : fx (fmul d d / 35) * 35 ≤ fx (fmul d d)  ⊢ 34.8 * s ≤ x ^ 2 -/ nlinarith [(fmul_spec d d).1, sq_nonneg (x - 1000 * (fx d - x))]
lemma boys_far {s s' x : ℝ} (s0 : 0 < s) (l : s ≤ s') (h : 34.8 ≤ x / s') : |mom 1 0 (x / s') / √s' - mom 1 0 (x / s) / √s| ≤ 1e-15 / √s := by
  have s1 := s0.trans_le l
  --> s1 : 0 < s'
  have x0 : 0 < x := (div_pos_iff_of_pos_right s1).1 (by linarith)
  have e : ∀ s > 0, mom 1 0 (x / s) / √s = ∫ t in (0 : ℝ)..(√s)⁻¹, exp (-x * t ^ 2) := fun s p => by
    --> s0 : 0 < s✝;  l : s✝ ≤ s';  p : s > 0
    --> ⊢ mom 1 0 (x / s) / √s = ∫ (t : ℝ) in 0..(√s)⁻¹, rexp (-x * t ^ 2)
    have := intervalIntegral.mul_integral_comp_mul_left (a := 0) (b := 1) (c := (√s)⁻¹) (f := fun t => exp (-x * t ^ 2))
    --> this : (√s)⁻¹ * ∫ (x_1 : ℝ) in 0..1, rexp (-x * ((√s)⁻¹ * x_1) ^ 2) = ∫ (x_1 : ℝ) in (√s)⁻¹ * 0..(√s)⁻¹ * 1, rexp (-x * x_1 ^ 2)
    rw [mul_zero, mul_one] at this; rw [← this, div_eq_inv_mul]; /-> this : (√s)⁻¹ * ∫ (x_1 : ℝ) in 0..1, rexp (-x * ((√s)⁻¹ * x_1) ^ 2) = ∫ (x_1 : ℝ) in 0..(√s)⁻¹, rexp (-x * x_1 ^ 2)  ⊢ (√s)⁻¹ * mom 1 0 (x / s) = (√s)⁻¹ * ∫ (x_1 : ℝ) in 0..1, rexp (-x * ((√s)⁻¹ * x_1) ^ 2) -/ simp [mom, Numerics.boys, mul_pow, Real.sq_sqrt p.le, div_eq_mul_inv, mul_assoc]
  have o : (√s')⁻¹ ≤ (√s)⁻¹ := by gcongr
  rw [abs_sub_comm, e _ s0, e _ s1, intervalIntegral.integral_interval_sub_left (Continuous.intervalIntegrable (by fun_prop) _ _) (Continuous.intervalIntegrable (by fun_prop) _ _)]
  --> ⊢ |∫ (x_1 : ℝ) in (√s')⁻¹..(√s)⁻¹, rexp (-x * x_1 ^ 2)| ≤ 1e-15 / √s
  refine (intervalIntegral.norm_integral_le_of_norm_le_const (C := 1e-15) (f := fun t => exp (-x * t ^ 2)) fun t ht => ?_).trans ?_
  --> t : ℝ;  ht : t ∈ Set.uIoc (√s')⁻¹ (√s)⁻¹  ⊢ ‖rexp (-x * t ^ 2)‖ ≤ 1e-15
  · rw [Set.uIoc_of_le o] at ht; rw [Real.norm_eq_abs, abs_exp, neg_mul]; refine (exp_far (h.trans ?_)).1
    --> ht : t ∈ Set.Ioc (√s')⁻¹ (√s)⁻¹  ⊢ x / s' ≤ x * t ^ 2
    rw [div_eq_mul_inv, ← Real.sq_sqrt s1.le, ← inv_pow]; gcongr; /-> ⊢ (√s')⁻¹ ≤ t -/ exact ht.1.le
  --> ⊢ 1e-15 * |(√s)⁻¹ - (√s')⁻¹| ≤ 1e-15 / √s
  · rw [abs_of_nonneg (sub_nonneg.2 o), div_eq_mul_inv]; gcongr; /-> ⊢ (√s)⁻¹ - (√s')⁻¹ ≤ (√s)⁻¹ -/ simp

/-- The overlap factor. -/
def kov (q q' s d : ℕ) (z0 : ℕ) (f : ℕ → ℕ → ℕ → ℕ → ℕ → ℕ) : ℕ :=
  if s < fmul (d / 35) d then z0 else piv s fun P r =>
    let z := fmul (d * (P * P)) r
    if z < 1729382256910270464 then (let n := nrm q q' P r; let n2 := fmul n n; f P r z n2 (fmul (fmul n2 n) (tay 0 z))) else 9223372036854775808
lemma qq_le {x y s : ℝ} (s0 : 0 < s) (hx : x ^ 4 ≤ s) (hy : y ^ 4 ≤ s) : |x * y / √s| ≤ 1 := by
  rw [← sq_le_one_iff_abs_le_one, div_pow, Real.sq_sqrt s0.le, div_le_one s0]; /-> ⊢ (x * y) ^ 2 ≤ s -/ linarith [sq_nonneg (x ^ 2 - y ^ 2)]
section
variable {ε e s x y t : ℝ} {q q' a d : ℕ} (s0 : 0 < s) (hs : |fx a - s| ≤ e) (hd : |fx d - t| ≤ e) (e0 : 4e-18 ≤ e) (hε : 1e-15 + e + e / s ≤ ε) (hi : ε ≤ 1e-5)
  (hq : |fx q - x| ≤ 2e-18) (hq' : |fx q' - y| ≤ 2e-18) (hx : x ^ 4 ≤ s) (hy : y ^ 4 ≤ s)
include s0 hs hd e0 hε hi hq hq' hx hy
lemma kov_spec {z0 f} (h : kov q q' a d z0 f < 9223372036854775808) : (kov q q' a d z0 f = z0 ∧ 34.8 ≤ t ^ 2 / s) ∨ ∃ P r z n v, kov q q' a d z0 f = f P r z n v ∧
    Ap ε (nrm q q P r) (x * x / √s) 1.5 1 ∧ Ap ε (nrm q' q' P r) (y * y / √s) 1.5 1 ∧ Ap ε z (t / √s) 7.5 6.01 ∧ Ap ε n ((x * y / √s) ^ 2) 3.1 1 ∧
    Ap ε v ((x * y / √s) ^ 3 * exp (-(t ^ 2 / s))) 16 1 := by
  unfold kov at h ⊢; by_cases c : a < fmul (d / 35) d
  --> h : (if a < fmul (d / 35) d then z0 else piv a fun P r => have z := fmul (d * (P * P)) r; if z < 1729382256910270464 then have n := nrm q q' P r; have n2 := fmul n n; f P r z n2 (fmul (fmul n2 n) (tay 0 z)) else 9223372036854775808) < 9223372036854775808
  --> c : a < fmul (d / 35) d  ⊢ (long)
  · exact .inl ⟨if_pos c, far s0 hd hε hi (by linarith [fx_le (fmul_35 c), (abs_le.1 hs).1])⟩
  --> h : (if a < fmul (d / 35) d then z0 else piv a fun P r => have z := fmul (d * (P * P)) r; if z < 1729382256910270464 then have n := nrm q q' P r; have n2 := fmul n n; f P r z n2 (fmul (fmul n2 n) (tay 0 z)) else 9223372036854775808) < 9223372036854775808
  --> c : ¬a < fmul (d / 35) d  ⊢ (long)
  rw [if_neg c] at h ⊢; obtain ⟨P, r, k, -, n, z⟩ := piv_spec s0 hs e0 hε hi h
  --> h : (piv a …) < 9223372036854775808;  P r : ℕ
  --> k : (piv a fun P r => have z := fmul (d * (P * P)) r; if z < 1729382256910270464 then have n := nrm q q' P r; have n2 := fmul n n; f P r z n2 (fmul (fmul n2 n) (tay 0 z)) else 9223372036854775808) = have z := fmul (d * (P * P)) r; if z < 1729382256910270464 then have n := nrm q q' P r; have n2 := fmul n n; f P r z n2 (fmul (fmul n2 n) (tay 0 z)) else 9223372036854775808
  --> n : ∀ {q q' : ℕ} {x y : ℝ}, |fx q - x| ≤ 2e-18 → |fx q' - y| ≤ 2e-18 → x ^ 4 ≤ s → y ^ 4 ≤ s → Ap ε (nrm q q' P r) (x * y / √s) 1.5 1
  --> z : ∀ {d : ℕ} {x : ℝ}, |fx d - x| ≤ e → fmul (d * (P * P)) r < 1729382256910270464 → Ap ε (fmul (d * (P * P)) r) (x / √s) 7.5 6.01
  --> ⊢ (long)
  rw [k] at h ⊢; simp only at h ⊢; split_ifs at h ⊢ with c; swap; /-> c : ¬fmul (d * (P * P)) r < 1729382256910270464;  h : 9223372036854775808 < 9223372036854775808  ⊢ 9223372036854775808 = z0 ∧ 34.8 ≤ t ^ 2 / s ∨ ∃ P r z n v, 9223372036854775808 = f P r z n v ∧ … -/ omega
  --> c : fmul (d * (P * P)) r < 1729382256910270464
  --> h : f P r (fmul (d * (P * P)) r) (fmul (nrm q q' P r) (nrm q q' P r)) (fmul (fmul (fmul (nrm q q' P r) (nrm q q' P r)) (nrm q q' P r)) (tay 0 (fmul (d * (P * P)) r))) < 9223372036854775808
  --> ⊢ (long)
  have m := n hq hq' hx hy
  --> m : Ap ε (nrm q q' P r) (x * y / √s) 1.5 1  ⊢ (long)
  exact .inr ⟨P, r, _, _, _, rfl, n hq hq hx hx, n hq' hq' hy hy, z hd c, (m.mul m).wk _ _ _ (sq _).symm,
    (((m.mul m).mul m).mul ((z hd c).tay 0)).wk _ _ _ (by rw [div_pow t, Real.sq_sqrt s0.le, mom, if_pos rfl]; /-> ⊢ x * y / √s * (x * y / √s) * (x * y / √s) * rexp (-(t ^ 2 / s)) = (x * y / √s) ^ 3 * rexp (-(t ^ 2 / s)) -/ ring)⟩
end

/-- The Coulomb factor. -/
def kco (q q' s d : ℕ) (f : ℕ → ℕ → ℕ → ℕ) : ℕ :=
  let t := max s (fmul d d / 35)
  piv t fun P r =>
    let z := fmul (d * (P * P)) r
    if z < 1729382256910270464 then (let n := nrm q q' P r; f z n (fmul n (tay 1 z))) else 9223372036854775808
lemma kco_spec {ε e s x y t : ℝ} {q q' a d : ℕ} (s0 : 0 < s) (hs : |fx a - s| ≤ e) (hd : |fx d - t| ≤ e) (e0 : 4e-18 ≤ e) (hε : 1e-15 + e + e / s ≤ ε) (hi : ε ≤ 1e-5)
    (hq : |fx q - x| ≤ 2e-18) (hq' : |fx q' - y| ≤ 2e-18) (hx : x ^ 4 ≤ s) (hy : y ^ 4 ≤ s) {f} (h : kco q q' a d f < 9223372036854775808) :
    ∃ z n v, kco q q' a d f = f z n v ∧ s ≤ 33 ∧ Ap ε v (x * y / √s * mom 1 0 (t ^ 2 / s)) 15 1 ∧ Ap ε (fmul n (tay 0 z)) (x * y / √s * exp (-(t ^ 2 / s))) 15 1 := by
  obtain ⟨s', hs'⟩ : ∃ s', s' = max s (fx (fmul d d / 35)) := ⟨_, rfl⟩
  have l : s ≤ s' := hs' ▸ le_max_left _ _
  have s1 := s0.trans_le l
  --> s1 : 0 < s'
  have e1 : 0 ≤ e := by linarith
  have hε' : 1e-15 + e + e / s' ≤ ε := le_trans (by gcongr) hε
  simp only [kco] at h ⊢
  --> h : (piv (max a (fmul d d / 35)) fun P r => if fmul (d * (P * P)) r < 1729382256910270464 then f (fmul (d * (P * P)) r) (nrm q q' P r) (fmul (nrm q q' P r) (tay 1 (fmul (d * (P * P)) r))) else 9223372036854775808) < 9223372036854775808
  --> ⊢ ∃ z n v, (piv (max a (fmul d d / 35)) fun P r => if fmul (d * (P * P)) r < 1729382256910270464 then f (fmul (d * (P * P)) r) (nrm q q' P r) (fmul (nrm q q' P r) (tay 1 (fmul (d * (P * P)) r))) else 9223372036854775808) = f z n v ∧ …
  obtain ⟨P, r, k, b, n, z⟩ := piv_spec s1 (by rw [hs', Monotone.map_max fun _ _ => fx_le]; exact (abs_max_sub_max_le_abs _ _ _).trans hs) e0 hε' hi h
  --> P r : ℕ
  --> k : (piv (max a (fmul d d / 35)) fun P r => if fmul (d * (P * P)) r < 1729382256910270464 then f (fmul (d * (P * P)) r) (nrm q q' P r) (fmul (nrm q q' P r) (tay 1 (fmul (d * (P * P)) r))) else 9223372036854775808) = if fmul (d * (P * P)) r < 1729382256910270464 then f (fmul (d * (P * P)) r) (nrm q q' P r) (fmul (nrm q q' P r) (tay 1 (fmul (d * (P * P)) r))) else 9223372036854775808
  --> b : s' ≤ 33
  --> n : ∀ {q q' : ℕ} {x y : ℝ}, |fx q - x| ≤ 2e-18 → |fx q' - y| ≤ 2e-18 → x ^ 4 ≤ s' → y ^ 4 ≤ s' → Ap ε (nrm q q' P r) (x * y / √s') 1.5 1
  --> z : ∀ {d : ℕ} {x : ℝ}, |fx d - x| ≤ e → fmul (d * (P * P)) r < 1729382256910270464 → Ap ε (fmul (d * (P * P)) r) (x / √s') 7.5 6.01
  rw [k] at h ⊢; split_ifs at h ⊢ with c; swap; /-> c : ¬fmul (d * (P * P)) r < 1729382256910270464;  h : 9223372036854775808 < 9223372036854775808  ⊢ ∃ z n v, 9223372036854775808 = f z n v ∧ … -/ omega
  --> c : fmul (d * (P * P)) r < 1729382256910270464;  h : … < 9223372036854775808
  --> ⊢ ∃ z n v, … = f z n v ∧ …
  have m := n hq hq' (hx.trans l) (hy.trans l)
  --> m : Ap ε (nrm q q' P r) (x * y / √s') 1.5 1
  have v := fun p => (m.mul ((z hd c).tay p)).wk (x * y / √s' * mom p 0 (t ^ 2 / s')) 13 1 (by rw [div_pow t, Real.sq_sqrt s1.le])
  --> v : ∀ (p : ℕ), Ap ε (fmul (nrm q q' P r) (tay p (fmul (d * (P * P)) r))) (x * y / √s' * mom p 0 (t ^ 2 / s')) 13 1
  have mm : ∀ {a b c d : ℝ}, |a| ≤ c → |b| ≤ d → |a * b| ≤ c * d := fun p q => (abs_mul (_ : ℝ) _).trans_le (mul_le_mul p q (abs_nonneg _) ((abs_nonneg _).trans p))
  have n1 := qq_le s0 hx hy
  --> n1 : |x * y / √s| ≤ 1
  have fin : ∀ p, (34.8 ≤ t ^ 2 / s' → |x * y / √s' * mom p 0 (t ^ 2 / s') - x * y / √s * mom p 0 (t ^ 2 / s)| ≤ 2e-15) →
      Ap ε (fmul (nrm q q' P r) (tay p (fmul (d * (P * P)) r))) (x * y / √s * mom p 0 (t ^ 2 / s)) 15 1 := fun p g => by
    --> p : ℕ
    --> g : 34.8 ≤ t ^ 2 / s' → |x * y / √s' * mom p 0 (t ^ 2 / s') - x * y / √s * mom p 0 (t ^ 2 / s)| ≤ 2e-15
    --> ⊢ Ap ε (fmul (nrm q q' P r) (tay p (fmul (d * (P * P)) r))) (x * y / √s * mom p 0 (t ^ 2 / s)) 15 1
    rcases max_choice s (fx (fmul d d / 35)) with o | o <;> rw [← hs'] at o
    --> o : s' = s
    · exact (v p).wk _ _ _ (by rw [o])
    --> o : s' = fx (fmul d d / 35)
    exact ⟨m.lo, hi, ((abs_sub_le _ _ _).trans (add_le_add (v p).er (g (far s1 hd hε' hi (by linarith))))).trans (by linarith [m.lo]),
      (mm n1 (mom_bd _ _ (by positivity)).2).trans (by simp)⟩
  refine ⟨_, _, _, rfl, l.trans b, fin 1 fun g => ?_, fin 0 fun g => ?_⟩
  --> g : 34.8 ≤ t ^ 2 / s'
  --> ⊢ |x * y / √s' * mom 1 0 (t ^ 2 / s') - x * y / √s * mom 1 0 (t ^ 2 / s)| ≤ 2e-15
  · have := mm (le_refl |x * y|) (boys_far s0 l g)
    --> this : |x * y * (mom 1 0 (t ^ 2 / s') / √s' - mom 1 0 (t ^ 2 / s) / √s)| ≤ |x * y| * (1e-15 / √s)
    rw [abs_div, abs_of_nonneg (Real.sqrt_nonneg _)] at n1
    --> n1 : |x * y| / √s ≤ 1
    exact le_of_eq_of_le (by congr 1; ring) (this.trans (by rw [mul_div_left_comm]; /-> ⊢ 1e-15 * (|x * y| / √s) ≤ 2e-15 -/ linarith))
  --> g : 34.8 ≤ t ^ 2 / s'
  --> ⊢ |x * y / √s' * mom 0 0 (t ^ 2 / s') - x * y / √s * mom 0 0 (t ^ 2 / s)| ≤ 2e-15
  · exact ((abs_sub _ _).trans (add_le_add (mm m.bd ((abs_exp _).trans_le (exp_far g).1))
      (mm n1 ((abs_exp _).trans_le (exp_far (g.trans (div_le_div_of_nonneg_left (sq_nonneg t) s0 l))).1)))).trans (by norm_num)

/-- `t` is the weight `w` times a good value of `x`, unless it is too large. -/
def Gd (t w : ℕ) (x e : ℝ) : Prop := t < 9223372036854775808 → ∃ v, t = fmul w v ∧ |fx v - x| ≤ e
def ep (e s : ℝ) : ℝ := 1e-15 + e + e / s
def kN (ty w q q' s a b : ℕ) : ℕ :=
  let d := adf a b
  if ty = 0 then kov q q' s d 0 fun _ _ _ _ v => fmul w v
  else if ty = 1 then kov q q' s d (fmul w 288230376151711744) fun _ _ z n v =>
    let u := fmul n v; let p := 288230376151711744 + (u + u + u); let m := fmul (fmul z z) u
    if m + m ≤ p then fmul w (p - (m + m)) else 9223372036854775808
  else if ty = 2 then kco q q' s d fun _ _ v => fmul w v
  else kco q q' s d fun z n v => if d < 2305843009213693952 then fmul w (fmul (fmul d d + s / 2) v + fmul (s / 2) (fmul n (tay 0 z))) else 9223372036854775808
def kR (ty : ℕ) (x y s dd : ℝ) : ℝ :=
  let n := x * y / √s; let z := dd / s
  if ty = 0 then n ^ 3 * exp (-z) else if ty = 1 then 1 + n ^ 5 * exp (-z) * (3 - 2 * z) else if ty = 2 then n * mom 1 0 z else n * ((dd + s / 2) * mom 1 0 z + s / 2 * exp (-z))
def kK (ty : ℕ) : ℝ := if ty % 2 = 0 then 16 else 2200
lemma adf_spec {a b : ℕ} {x y : ℝ} (h : |fx a - x| ≤ 2e-18) (k : |fx b - y| ≤ 2e-18) : |fx (adf a b) - (if b ≤ a then 1 else -1) * (x - y)| ≤ 4e-18 := by
  replace h := abs_le.1 h; replace k := abs_le.1 k; rw [abs_le]; split_ifs with e
  --> h : -2e-18 ≤ fx a - x ∧ fx a - x ≤ 2e-18;  k : -2e-18 ≤ fx b - y ∧ fx b - y ≤ 2e-18;  e : b ≤ a
  --> ⊢ -4e-18 ≤ fx (adf a b) - 1 * (x - y) ∧ fx (adf a b) - 1 * (x - y) ≤ 4e-18
  · have := fx_add (adf a b) b; rw [show adf a b + b = a by unfold adf; omega] at this; /-> this : fx a = fx (adf a b) + fx b -/ constructor <;> linarith [h.1, h.2, k.1, k.2]
  --> h : -2e-18 ≤ fx a - x ∧ fx a - x ≤ 2e-18;  k : -2e-18 ≤ fx b - y ∧ fx b - y ≤ 2e-18;  e : ¬b ≤ a
  --> ⊢ -4e-18 ≤ fx (adf a b) - -1 * (x - y) ∧ fx (adf a b) - -1 * (x - y) ≤ 4e-18
  · have := fx_add (adf a b) a; rw [show adf a b + a = b by unfold adf; omega] at this; /-> this : fx b = fx (adf a b) + fx a -/ constructor <;> linarith [h.1, h.2, k.1, k.2]
lemma add_spec {a b : ℕ} {x y : ℝ} (h : |fx a - x| ≤ 2e-18) (k : |fx b - y| ≤ 2e-18) : |fx (a + b) - (x + y)| ≤ 4e-18 := by
  rw [fx_add, add_sub_add_comm]; /-> ⊢ |fx a - x + (fx b - y)| ≤ 4e-18 -/ linarith [abs_add_le (fx a - x) (fx b - y)]
lemma kN_spec (ty w) {ε s x y u v : ℝ} {q q' n a b : ℕ} (s0 : 0 < s) (hs : |fx n - s| ≤ 4e-18) (ha : |fx a - u| ≤ 2e-18) (hb : |fx b - v| ≤ 2e-18) (hε : ep 4e-18 s ≤ ε) (hi : ε ≤ 1e-5)
    (hq : |fx q - x| ≤ 2e-18) (hq' : |fx q' - y| ≤ 2e-18) (hx : x ^ 4 ≤ s) (hy : y ^ 4 ≤ s) : Gd (kN ty w q q' n a b) w (kR ty x y s ((u - v) ^ 2)) (kK ty * ε) ∨ 4 ≤ ty := by
  have hd := adf_spec ha hb
  --> hd : |fx (adf a b) - (if b ≤ a then 1 else -1) * (u - v)| ≤ 4e-18
  have lo : 1e-15 ≤ ε := le_trans (by rw [ep, add_assoc]; exact le_add_of_nonneg_right (by positivity)) hε
  rw [show (u - v) ^ 2 = ((if b ≤ a then 1 else -1) * (u - v)) ^ 2 by split_ifs <;> ring]; generalize (if b ≤ a then (1 : ℝ) else -1) * (u - v) = t at hd
  --> t : ℝ;  hd : |fx (adf a b) - t| ≤ 4e-18
  --> ⊢ Gd (kN ty w q q' n a b) w (kR ty x y s (t ^ 2)) (kK ty * ε) ∨ 4 ≤ ty
  have n1 := fun k => (abs_pow _ k).trans_le (pow_le_one₀ (abs_nonneg _) (qq_le s0 hx hy))
  --> n1 : ∀ (k : ℕ), |(x * y / √s) ^ k| ≤ 1
  have mm : ∀ {a b c d : ℝ}, |a| ≤ c → |b| ≤ d → |a * b| ≤ c * d := fun p q => (abs_mul (_ : ℝ) _).trans_le (mul_le_mul p q (abs_nonneg _) ((abs_nonneg _).trans p))
  refine (Nat.lt_or_ge ty 4).imp (fun l => ?_) id
  --> l : ty < 4  ⊢ Gd (kN ty w q q' n a b) w (kR ty x y s (t ^ 2)) (kK ty * ε)
  interval_cases ty <;> simp only [kN, kR, kK, if_true, if_false, Nat.reduceMod, Nat.reduceEqDiff, one_ne_zero, OfNat.ofNat_ne_zero] <;> intro h
  --> l : 0 < 4;  h : (kov q q' n (adf a b) 0 fun x x_1 x_2 x_3 v => fmul w v) < 9223372036854775808
  --> ⊢ ∃ v, (kov q q' n (adf a b) 0 fun x x_1 x_2 x_3 v => fmul w v) = fmul w v ∧ |fx v - (x * y / √s) ^ 3 * rexp (-(t ^ 2 / s))| ≤ 16 * ε
  · obtain ⟨e, g⟩ | ⟨P, r, z, n, v, e, -, -, -, -, g⟩ := kov_spec s0 hs hd le_rfl hε hi hq hq' hx hy h
    --> e : (kov q q' n (adf a b) 0 fun x x_1 x_2 x_3 v => fmul w v) = 0;  g : 34.8 ≤ t ^ 2 / s
    · refine ⟨0, e.trans (by simp [fmul]), ?_⟩
      --> ⊢ |fx 0 - (x * y / √s) ^ 3 * rexp (-(t ^ 2 / s))| ≤ 16 * ε
      rw [fx, Nat.cast_zero, zero_div, zero_sub, abs_neg]; /-> ⊢ |(x * y / √s) ^ 3 * rexp (-(t ^ 2 / s))| ≤ 16 * ε -/ exact (mm (n1 3) ((abs_exp _).trans_le (exp_far g).1)).trans (by linarith)
    --> hs : |fx n✝ - s| ≤ 4e-18;  hb : |fx b - v✝| ≤ 2e-18
    --> h : (kov q q' n✝ (adf a b) 0 fun x x_1 x_2 x_3 v => fmul w v) < 9223372036854775808;  P r z v : ℕ
    --> e : (kov q q' n✝ (adf a b) 0 fun x x_1 x_2 x_3 v => fmul w v) = fmul w v
    --> g : Ap ε v ((x * y / √s) ^ 3 * rexp (-(t ^ 2 / s))) 16 1
    --> ⊢ ∃ v, (kov q q' n✝ (adf a b) 0 fun x x_1 x_2 x_3 v => fmul w v) = fmul w v ∧ …
    · exact ⟨v, e, g.er⟩
  --> l : 1 < 4
  --> h : (kov q q' n (adf a b) (fmul w 288230376151711744) fun x x_1 z n v => if fmul (fmul z z) (fmul n v) + fmul (fmul z z) (fmul n v) ≤ 288230376151711744 + (fmul n v + fmul n v + fmul n v) then fmul w (288230376151711744 + (fmul n v + fmul n v + fmul n v) - (fmul (fmul z z) (fmul n v) + fmul (fmul z z) (fmul n v))) else 9223372036854775808) < 9223372036854775808
  --> ⊢ (long)
  · obtain ⟨e, g⟩ | ⟨P, r, z, n, v, e, -, -, hz, hn, g⟩ := kov_spec s0 hs hd le_rfl hε hi hq hq' hx hy h
    --> e : (kov q q' n (adf a b) (fmul w 288230376151711744) fun x x_1 z n v => if fmul (fmul z z) (fmul n v) + fmul (fmul z z) (fmul n v) ≤ 288230376151711744 + (fmul n v + fmul n v + fmul n v) then fmul w (288230376151711744 + (fmul n v + fmul n v + fmul n v) - (fmul (fmul z z) (fmul n v) + fmul (fmul z z) (fmul n v))) else 9223372036854775808) = fmul w 288230376151711744
    --> g : 34.8 ≤ t ^ 2 / s  ⊢ (long)
    · refine ⟨_, e, ?_⟩
      --> ⊢ |fx 288230376151711744 - (1 + (x * y / √s) ^ 5 * rexp (-(t ^ 2 / s)) * (3 - 2 * (t ^ 2 / s)))| ≤ 2200 * ε
      rw [show fx 288230376151711744 = 1 by norm_num [fx], sub_add_cancel_left, abs_neg, mul_assoc]
      --> ⊢ |(x * y / √s) ^ 5 * (rexp (-(t ^ 2 / s)) * (3 - 2 * (t ^ 2 / s)))| ≤ 2200 * ε
      refine (mm (n1 5) (d := 2e-13) ?_).trans (by linarith)
      --> ⊢ |rexp (-(t ^ 2 / s)) * (3 - 2 * (t ^ 2 / s))| ≤ 2e-13
      rw [abs_mul, abs_exp, abs_of_nonpos (by linarith)]; /-> ⊢ rexp (-(t ^ 2 / s)) * -(3 - 2 * (t ^ 2 / s)) ≤ 2e-13 -/ linarith [(exp_far g).2, exp_pos (-(t ^ 2 / s))]
    --> hs : |fx n✝ - s| ≤ 4e-18;  hb : |fx b - v✝| ≤ 2e-18
    --> h : (kov q q' n✝ (adf a b) (fmul w 288230376151711744) …) < 9223372036854775808;  P r z v : ℕ
    --> hz : Ap ε z (t / √s) 7.5 6.01;  hn : Ap ε n ((x * y / √s) ^ 2) 3.1 1
    --> g : Ap ε v ((x * y / √s) ^ 3 * rexp (-(t ^ 2 / s))) 16 1  ⊢ (long)
    rw [e] at h ⊢; split_ifs at h ⊢ with c; swap; /-> c : ¬fmul (fmul z z) (fmul n v) + fmul (fmul z z) (fmul n v) ≤ 288230376151711744 + (fmul n v + fmul n v + fmul n v);  h : 9223372036854775808 < 9223372036854775808  ⊢ ∃ v, 9223372036854775808 = fmul w v ∧ |fx v - (1 + (x * y / √s) ^ 5 * rexp (-(t ^ 2 / s)) * (3 - 2 * (t ^ 2 / s)))| ≤ 2200 * ε -/ omega
    --> c : fmul (fmul z z) (fmul n v) + fmul (fmul z z) (fmul n v) ≤ 288230376151711744 + (fmul n v + fmul n v + fmul n v)
    --> h : … < 9223372036854775808
    --> ⊢ ∃ v_1, fmul w (288230376151711744 + (fmul n v + fmul n v + fmul n v) - (fmul (fmul z z) (fmul n v) + fmul (fmul z z) (fmul n v))) = fmul w v_1 ∧ |fx v_1 - (1 + (x * y / √s) ^ 5 * rexp (-(t ^ 2 / s)) * (3 - 2 * (t ^ 2 / s)))| ≤ 2200 * ε
    have u := hn.mul g; have m := (hz.mul hz).mul u
    --> ha : |fx a - u✝| ≤ 2e-18
    --> u : Ap ε (fmul n v) ((x * y / √s) ^ 2 * ((x * y / √s) ^ 3 * rexp (-(t ^ 2 / s)))) (3.1 * 1 + 16 * 1 + 3.1 * 16 * 1e-5 + 1e-2) (1 * 1)
    --> m : Ap ε (fmul (fmul z z) (fmul n v)) (t / √s * (t / √s) * ((x * y / √s) ^ 2 * ((x * y / √s) ^ 3 * rexp (-(t ^ 2 / s))))) ((7.5 * 6.01 + 7.5 * 6.01 + 7.5 * 7.5 * 1e-5 + 1e-2) * (1 * 1) + (3.1 * 1 + 16 * 1 + 3.1 * 16 * 1e-5 + 1e-2) * (6.01 * 6.01) + (7.5 * 6.01 + 7.5 * 6.01 + 7.5 * 7.5 * 1e-5 + 1e-2) * (3.1 * 1 + 16 * 1 + 3.1 * 16 * 1e-5 + 1e-2) * 1e-5 + 1e-2) (6.01 * 6.01 * (1 * 1))
    exact ⟨_, rfl, ((((⟨lo, hi, by norm_num [fx], by simp⟩ : Ap ε 288230376151711744 1 0 1).add ((u.add u).add u)).sub (m.add m) c).wk _ _ 100
      (by rw [← sq (t / √s), div_pow t, Real.sq_sqrt s0.le]; ring)).er⟩
  --> l : 2 < 4;  h : (kco q q' n (adf a b) fun x x_1 v => fmul w v) < 9223372036854775808
  --> ⊢ ∃ v, (kco q q' n (adf a b) fun x x_1 v => fmul w v) = fmul w v ∧ |fx v - x * y / √s * mom 1 0 (t ^ 2 / s)| ≤ 16 * ε
  · obtain ⟨z, n, v, e, -, g, -⟩ := kco_spec s0 hs hd le_rfl hε hi hq hq' hx hy h
    --> hs : |fx n✝ - s| ≤ 4e-18;  hb : |fx b - v✝| ≤ 2e-18
    --> h : (kco q q' n✝ (adf a b) fun x x_1 v => fmul w v) < 9223372036854775808;  z v : ℕ
    --> e : (kco q q' n✝ (adf a b) fun x x_1 v => fmul w v) = fmul w v
    --> g : Ap ε v (x * y / √s * mom 1 0 (t ^ 2 / s)) 15 1
    --> ⊢ ∃ v, (kco q q' n✝ (adf a b) fun x x_1 v => fmul w v) = fmul w v ∧ …
    exact ⟨v, e, (g.wk _ _ 1 rfl).er⟩
  --> l : 3 < 4
  --> h : (kco q q' n (adf a b) fun z n_1 v => if adf a b < 2305843009213693952 then fmul w (fmul (fmul (adf a b) (adf a b) + n / 2) v + fmul (n / 2) (fmul n_1 (tay 0 z))) else 9223372036854775808) < 9223372036854775808
  --> ⊢ ∃ v, (kco q q' n (adf a b) fun z n_1 v => if adf a b < 2305843009213693952 then fmul w (fmul (fmul (adf a b) (adf a b) + n / 2) v + fmul (n / 2) (fmul n_1 (tay 0 z))) else 9223372036854775808) = fmul w v ∧ |fx v - x * y / √s * ((t ^ 2 + s / 2) * mom 1 0 (t ^ 2 / s) + s / 2 * rexp (-(t ^ 2 / s)))| ≤ 2200 * ε
  · obtain ⟨z, m, v, e, b, g, k⟩ := kco_spec s0 hs hd le_rfl hε hi hq hq' hx hy h
    --> hb : |fx b✝ - v✝| ≤ 2e-18;  hd : |fx (adf a b✝) - t| ≤ 4e-18
    --> h : (kco q q' n (adf a b✝) fun z n_1 v => if adf a b✝ < 2305843009213693952 then fmul w (fmul (fmul (adf a b✝) (adf a b✝) + n / 2) v + fmul (n / 2) (fmul n_1 (tay 0 z))) else 9223372036854775808) < 9223372036854775808
    --> z m v : ℕ
    --> e : (kco q q' n (adf a b✝) fun z n_1 v => if adf a b✝ < 2305843009213693952 then fmul w (fmul (fmul (adf a b✝) (adf a b✝) + n / 2) v + fmul (n / 2) (fmul n_1 (tay 0 z))) else 9223372036854775808) = if adf a b✝ < 2305843009213693952 then fmul w (fmul (fmul (adf a b✝) (adf a b✝) + n / 2) v + fmul (n / 2) (fmul m (tay 0 z))) else 9223372036854775808
    --> b : s ≤ 33;  g : Ap ε v (x * y / √s * mom 1 0 (t ^ 2 / s)) 15 1
    --> k : Ap ε (fmul m (tay 0 z)) (x * y / √s * rexp (-(t ^ 2 / s))) 15 1
    --> ⊢ ∃ v, (kco q q' n (adf a b✝) fun z n_1 v => if adf a b✝ < 2305843009213693952 then fmul w (fmul (fmul (adf a b✝) (adf a b✝) + n / 2) v + fmul (n / 2) (fmul n_1 (tay 0 z))) else 9223372036854775808) = fmul w v ∧ …
    rw [e] at h ⊢; split_ifs at h ⊢ with c; swap; /-> c : ¬adf a b✝ < 2305843009213693952;  h : 9223372036854775808 < 9223372036854775808  ⊢ ∃ v, 9223372036854775808 = fmul w v ∧ … -/ omega
    --> c : adf a b✝ < 2305843009213693952
    --> h : fmul w (fmul (fmul (adf a b✝) (adf a b✝) + n / 2) v + fmul (n / 2) (fmul m (tay 0 z))) < 9223372036854775808
    --> ⊢ ∃ v_1, fmul w (… + fmul (n / 2) (fmul m (tay 0 z))) = fmul w v_1 ∧ |fx v_1 - …| ≤ 2200 * ε
    have d := (⟨lo, hi, hd.trans (by linarith), le_rfl⟩ : Ap ε _ t 1 |t|).lt c 8.01
    --> d : Ap ε (adf a b✝) t 1 8.01
    have s := (⟨lo, hi, hs.trans (by linarith), (abs_of_pos s0).trans_le b⟩ : Ap ε n s 1 33).half
    --> s0 : 0 < s✝;  hs : |fx n - s✝| ≤ 4e-18;  hε : ep 4e-18 s✝ ≤ ε;  hx : x ^ 4 ≤ s✝;  hy : y ^ 4 ≤ s✝
    --> n1 : ∀ (k : ℕ), |(x * y / √s✝) ^ k| ≤ 1;  b : s✝ ≤ 33
    --> g : Ap ε v (x * y / √s✝ * mom 1 0 (t ^ 2 / s✝)) 15 1
    --> k : Ap ε (fmul m (tay 0 z)) (x * y / √s✝ * rexp (-(t ^ 2 / s✝))) 15 1
    --> s : Ap ε (n / 2) (s✝ / 2) (1 + 1) 33
    --> ⊢ ∃ v_1, … ∧ |fx v_1 - x * y / √s✝ * ((t ^ 2 + s✝ / 2) * mom 1 0 (t ^ 2 / s✝) + s✝ / 2 * rexp (-(t ^ 2 / s✝)))| ≤ 2200 * ε
    exact ⟨_, rfl, (((((d.mul d).add s).mul g).add (s.mul k)).wk _ _ 1000 (by ring)).er⟩

def kX (w q q' s a b p p' S c d m m' : ℕ) : ℕ :=
  let t := adf a b
  kov q q' s t 0 fun P r z _ v =>
    if m < 1729382256910270464 ∧ m' < 1729382256910270464 then
      let x := nrm q q P r; let y := nrm q' q' P r; let x3 := x + x + x; let y3 := y + y + y
      let g := adf (fmul m y + x3) (fmul m' x + y3); let h := fmul (fmul m x + fmul m' y) z; let k := fmul (x3 + y3) z
      let e := if b ≤ a then adf (c + k) (d + h) else adf (c + h) (d + k); let T := S + fmul g g
      kco p p' T e fun _ _ u => fmul w (fmul v u)
    else 9223372036854775808
def kXR (x y s t p p' S d m m' : ℝ) : ℝ :=
  let T := S + ((m * (y * y) - m' * (x * x)) / √s) ^ 2
  kR 0 x y s (t ^ 2) * kR 2 p p' T ((d - (m * (x * x) + m' * (y * y)) / √s * (t / √s)) ^ 2)
lemma kX_spec (w) {ε δ s S x y u v X Y C D M M' : ℝ} {q q' n a b p p' N c d m m' : ℕ} (s0 : 0 < s) (S0 : 0 < S) (hs : |fx n - s| ≤ 4e-18) (hS : |fx N - S| ≤ 4e-18)
    (ha : |fx a - u| ≤ 2e-18) (hb : |fx b - v| ≤ 2e-18) (hc : |fx c - C| ≤ 2e-18) (hd : |fx d - D| ≤ 2e-18) (hm : |fx m - (M + 3)| ≤ 2e-18) (hm' : |fx m' - (M' + 3)| ≤ 2e-18)
    (hε : ep 4e-18 s ≤ ε) (hδ : ep (1000 * ε) S ≤ δ) (hi : δ ≤ 1e-5)
    (hq : |fx q - x| ≤ 2e-18) (hq' : |fx q' - y| ≤ 2e-18) (hx : x ^ 4 ≤ s) (hy : y ^ 4 ≤ s) (hp : |fx p - X| ≤ 2e-18) (hp' : |fx p' - Y| ≤ 2e-18) (hX : X ^ 4 ≤ S) (hY : Y ^ 4 ≤ S) :
    Gd (kX w q q' n a b p p' N c d m m') w (kXR x y s (u - v) X Y S (C - D) M M') (16 * δ) := fun h => by
  --> ⊢ ∃ v_1, kX w q q' n a b p p' N c d m m' = fmul w v_1 ∧ |fx v_1 - kXR x y s (u - v) X Y S (C - D) M M'| ≤ 16 * δ
  have lo : 1e-15 ≤ ε := le_trans (by rw [ep, add_assoc]; exact le_add_of_nonneg_right (by positivity)) hε
  have e0 : 0 < ε := by linarith
  have l : 1000 * ε ≤ δ := by have : 0 < 1000 * ε / S := by positivity
                              unfold ep at hδ; /-> hδ : 1e-15 + 1000 * ε + 1000 * ε / S ≤ δ -/ linarith
  have hi' : ε ≤ 1e-5 := by linarith
  have mm : ∀ {a b c d : ℝ}, |a| ≤ c → |b| ≤ d → |a * b| ≤ c * d := fun p q => (abs_mul (_ : ℝ) _).trans_le (mul_le_mul p q (abs_nonneg _) ((abs_nonneg _).trans p))
  have sg : ∀ (p : Prop) [Decidable p] (t : ℝ), ((if p then 1 else -1) * t) ^ 2 = t ^ 2 := fun p _ t => by split_ifs <;> ring
  simp only [kX, kXR, kR, if_true, if_false, Nat.reduceEqDiff, OfNat.ofNat_ne_zero] at h ⊢
  obtain ⟨T, hT⟩ : ∃ T, T = S + ((M * (y * y) - M' * (x * x)) / √s) ^ 2 := ⟨_, rfl⟩
  have ST : S ≤ T := hT ▸ le_add_of_nonneg_right (sq_nonneg _)
  have T0 := S0.trans_le ST
  --> T0 : 0 < T  ⊢ (long)
  obtain ⟨Z, hZ⟩ : ∃ Z, Z = C - D - (M * (x * x) + M' * (y * y)) / √s * ((u - v) / √s) := ⟨_, rfl⟩
  rw [← hT, ← hZ]
  obtain ⟨e, g⟩ | ⟨P, r, z, n2, k, e, ax, ay, az, -, g⟩ := kov_spec s0 hs (adf_spec ha hb) le_rfl hε hi' hq hq' hx hy h <;> rw [sg] at g
  --> g : 34.8 ≤ (u - v) ^ 2 / s  ⊢ (long)
  · refine ⟨0, e.trans (by simp [fmul]), ?_⟩
    --> ⊢ |fx 0 - (x * y / √s) ^ 3 * rexp (-((u - v) ^ 2 / s)) * (X * Y / √T * mom 1 0 (Z ^ 2 / T))| ≤ 16 * δ
    rw [fx, Nat.cast_zero, zero_div, zero_sub, abs_neg]
    --> ⊢ |(x * y / √s) ^ 3 * rexp (-((u - v) ^ 2 / s)) * (X * Y / √T * mom 1 0 (Z ^ 2 / T))| ≤ 16 * δ
    exact (mm (mm ((abs_pow _ 3).trans_le (pow_le_one₀ (abs_nonneg _) (qq_le s0 hx hy))) ((abs_exp _).trans_le (exp_far g).1))
      (mm (qq_le T0 (hX.trans ST) (hY.trans ST)) (mom_bd _ _ (by positivity)).2)).trans (by linarith)
  --> P r z n2 k : ℕ;  ax : Ap ε (nrm q q P r) (x * x / √s) 1.5 1
  --> ay : Ap ε (nrm q' q' P r) (y * y / √s) 1.5 1
  --> az : Ap ε z ((if b ≤ a then 1 else -1) * (u - v) / √s) 7.5 6.01
  --> g : Ap ε k ((x * y / √s) ^ 3 * rexp (-((u - v) ^ 2 / s))) 16 1  ⊢ (long)
  rw [e] at h ⊢; clear e; by_cases o : m < 1729382256910270464 ∧ m' < 1729382256910270464; swap; rw [if_neg o] at h; /-> h : 9223372036854775808 < 9223372036854775808;  o : ¬(m < 1729382256910270464 ∧ m' < 1729382256910270464)  ⊢ (long) -/ omega
  --> o : m < 1729382256910270464 ∧ m' < 1729382256910270464  ⊢ (long)
  rw [if_pos o] at h ⊢
  have A : ∀ {a x}, |fx a - x| ≤ 2e-18 → Ap ε a x 1 |x| := fun k => ⟨lo, hi', k.trans (by linarith), le_rfl⟩
  have am := (A hm).lt o.1 6.01; have am' := (A hm').lt o.2 6.01
  --> am : Ap ε m (M + 3) 1 6.01;  am' : Ap ε m' (M' + 3) 1 6.01  ⊢ (long)
  have x3 := (ax.add ax).add ax; have y3 := (ay.add ay).add ay
  --> x3 : Ap ε (nrm q q P r + nrm q q P r + nrm q q P r) (x * x / √s + x * x / √s + x * x / √s) (1.5 + 1.5 + 1.5) (1 + 1 + 1)
  --> y3 : Ap ε (nrm q' q' P r + nrm q' q' P r + nrm q' q' P r) (y * y / √s + y * y / √s + y * y / √s) (1.5 + 1.5 + 1.5) (1 + 1 + 1)
  --> ⊢ (long)
  have ag := (((am.mul ay).add x3).adf ((am'.mul ax).add y3))
  have ah := ((am.mul ax).add (am'.mul ay)).mul az; have ak := (x3.add y3).mul az
  --> ak : Ap ε (fmul (nrm q q P r + nrm q q P r + nrm q q P r + (nrm q' q' P r + nrm q' q' P r + nrm q' q' P r)) z) ((x * x / √s + x * x / √s + x * x / √s + (y * y / √s + y * y / √s + y * y / √s)) * ((if b ≤ a then 1 else -1) * (u - v) / √s)) ((1.5 + 1.5 + 1.5 + (1.5 + 1.5 + 1.5)) * 6.01 + 7.5 * (1 + 1 + 1 + (1 + 1 + 1)) + (1.5 + 1.5 + 1.5 + (1.5 + 1.5 + 1.5)) * 7.5 * 1e-5 + 1e-2) ((1 + 1 + 1 + (1 + 1 + 1)) * 6.01)
  --> ⊢ (long)
  have bM : ∀ {m M}, Ap ε m (M + 3) 1 6.01 → |M| ≤ 3.01 := fun {m M} a => abs_le.2 ⟨by linarith [(abs_le.1 a.er).2, fx_nn m], by linarith [(abs_le.1 a.bd).2]⟩
  replace ag := ag.rb (Y := 3.01 * 1 + 3.01 * 1) (le_of_eq_of_le ((sq_eq_sq_iff_abs_eq_abs _ _).1 (by rw [sg]; ring)) ((abs_sub _ _).trans (add_le_add (mm (bM am) ay.bd) (mm (bM am') ax.bd))))
  have aT := (((⟨lo, hi', hS.trans (by linarith), le_rfl⟩ : Ap ε N S 1 |S|).add (ag.mul ag)).wk T 1000 _ (by rw [← sq, sg, hT]; ring) ⟨by norm_num, le_rfl⟩).er
  --> aT : |fx (N + fmul (adf (fmul m (nrm q' q' P r) + (nrm q q P r + nrm q q P r + nrm q q P r)) (fmul m' (nrm q q P r) + (nrm q' q' P r + nrm q' q' P r + nrm q' q' P r))) (adf (fmul m (nrm q' q' P r) + (nrm q q P r + nrm q q P r + nrm q q P r)) (fmul m' (nrm q q P r) + (nrm q' q' P r + nrm q' q' P r + nrm q' q' P r)))) - T| ≤ 1000 * ε
  --> ⊢ (long)
  generalize hE : (if b ≤ a then adf _ _ else adf _ _) = E at h ⊢
  --> E : ℕ
  --> hE : (if b ≤ a then adf (c + fmul (nrm q q P r + nrm q q P r + nrm q q P r + (nrm q' q' P r + nrm q' q' P r + nrm q' q' P r)) z) (d + fmul (fmul m (nrm q q P r) + fmul m' (nrm q' q' P r)) z) else adf (c + fmul (fmul m (nrm q q P r) + fmul m' (nrm q' q' P r)) z) (d + fmul (nrm q q P r + nrm q q P r + nrm q q P r + (nrm q' q' P r + nrm q' q' P r + nrm q' q' P r)) z)) = E
  --> h : (kco p p' (N + fmul (adf (fmul m (nrm q' q' P r) + (nrm q q P r + nrm q q P r + nrm q q P r)) (fmul m' (nrm q q P r) + (nrm q' q' P r + nrm q' q' P r + nrm q' q' P r))) (adf (fmul m (nrm q' q' P r) + (nrm q q P r + nrm q q P r + nrm q q P r)) (fmul m' (nrm q q P r) + (nrm q' q' P r + nrm q' q' P r + nrm q' q' P r)))) E fun x x_1 u => fmul w (fmul k u)) < 9223372036854775808
  --> ⊢ (long)
  obtain ⟨t, ht, aE⟩ : ∃ t, t ^ 2 = Z ^ 2 ∧ |fx E - t| ≤ 1000 * ε := by
    rw [← hE]; by_cases k : b ≤ a
    --> g : Ap ε k✝ ((x * y / √s) ^ 3 * rexp (-((u - v) ^ 2 / s))) 16 1
    --> h : (kco p p' … E fun x x_1 u => fmul w (fmul k✝ u)) < 9223372036854775808;  k : b ≤ a
    --> ⊢ ∃ t, t ^ 2 = Z ^ 2 ∧ |fx (if b ≤ a then adf (c + fmul (nrm q q P r + nrm q q P r + nrm q q P r + (nrm q' q' P r + nrm q' q' P r + nrm q' q' P r)) z) (d + fmul (fmul m (nrm q q P r) + fmul m' (nrm q' q' P r)) z) else adf (c + fmul (fmul m (nrm q q P r) + fmul m' (nrm q' q' P r)) z) (d + fmul (nrm q q P r + nrm q q P r + nrm q q P r + (nrm q' q' P r + nrm q' q' P r + nrm q' q' P r)) z)) - t| ≤ 1000 * ε
    · rw [if_pos k] at ah ak ⊢; exact ⟨_, by rw [sg, hZ]; congr 1; ring, ((((A hc).add ak).adf ((A hd).add ah)).wk _ 1000 _ rfl ⟨by norm_num, le_rfl⟩).er⟩
    --> g : Ap ε k✝ ((x * y / √s) ^ 3 * rexp (-((u - v) ^ 2 / s))) 16 1
    --> h : (kco p p' … E fun x x_1 u => fmul w (fmul k✝ u)) < 9223372036854775808;  k : ¬b ≤ a
    --> ⊢ ∃ t, t ^ 2 = Z ^ 2 ∧ |fx (if b ≤ a then adf (c + fmul (nrm q q P r + nrm q q P r + nrm q q P r + (nrm q' q' P r + nrm q' q' P r + nrm q' q' P r)) z) (d + fmul (fmul m (nrm q q P r) + fmul m' (nrm q' q' P r)) z) else adf (c + fmul (fmul m (nrm q q P r) + fmul m' (nrm q' q' P r)) z) (d + fmul (nrm q q P r + nrm q q P r + nrm q q P r + (nrm q' q' P r + nrm q' q' P r + nrm q' q' P r)) z)) - t| ≤ 1000 * ε
    · rw [if_neg k] at ah ak ⊢; exact ⟨_, by rw [sg, hZ]; congr 1; ring, ((((A hc).add ah).adf ((A hd).add ak)).wk _ 1000 _ rfl ⟨by norm_num, le_rfl⟩).er⟩
  obtain ⟨_, _, f, e, -, af, -⟩ := kco_spec T0 aT aE (by linarith) (le_trans (by unfold ep; gcongr) hδ) hi hp hp' (hX.trans ST) (hY.trans ST) h
  --> f : ℕ
  --> e : (kco p p' (N + fmul (adf (fmul m (nrm q' q' P r) + (nrm q q P r + nrm q q P r + nrm q q P r)) (fmul m' (nrm q q P r) + (nrm q' q' P r + nrm q' q' P r + nrm q' q' P r))) (adf (fmul m (nrm q' q' P r) + (nrm q q P r + nrm q q P r + nrm q q P r)) (fmul m' (nrm q q P r) + (nrm q' q' P r + nrm q' q' P r + nrm q' q' P r)))) E fun x x_1 u => fmul w (fmul k u)) = fmul w (fmul k f)
  --> af : Ap δ f (X * Y / √T * mom 1 0 (t ^ 2 / T)) 15 1  ⊢ (long)
  exact ⟨_, e, (((⟨af.lo, hi, g.er.trans (by linarith), g.bd⟩ : Ap δ k _ 0.5 1).mul af).wk _ 16 1 (by rw [ht])).er⟩

def wsum (N : ℕ) (w : ℕ → ℝ) : ℝ := tab0 (1e-30 + ∑ j ∈ .range N, |w j|)
def wnat (N : ℕ) (w : ℕ → ℝ) (sc : ℝ) (σ : ℝ) : ℕ → ℕ := tabN N fun j => fl (max (σ * w j) 0 / wsum N w * sc)
def nrow (N : ℕ) (w : ℕ → ℝ) (sc σ : ℝ) (n : ℕ) (t : ℕ → ℕ → ℕ) : ℕ := ∑ j ∈ .range n, let v := wnat N w sc σ j; if v = 0 then 0 else t v j
/-- One row of a double sum, in fixed-point arithmetic if possible. -/
def row (N : ℕ) (w : ℕ → ℝ) (sc : ℝ) (n : ℕ) (ok : Prop) [Decidable ok] (t : ℕ → ℕ → ℕ) (k : ℕ → ℝ) : ℝ :=
  let a := if ok then nrow N w sc 1 n t else 9223372036854775808
  let b := if ok then nrow N w sc (-1) n t else 0
  if a < 9223372036854775808 ∧ b < 9223372036854775808 then (fx a - fx b) * wsum N w / sc else ∑ j ∈ .range n, w j * k j
def rowe (N : ℕ) (w : ℕ → ℝ) (sc e K : ℝ) : ℝ := wsum N w * (e + N * 2 * (7e-18 + 2e-18 * (K + e)) / sc)
lemma row_spec {N n : ℕ} {w k : ℕ → ℝ} {sc e K : ℝ} {ok : Prop} [Decidable ok] {t : ℕ → ℕ → ℕ} (l : n ≤ N) (s0 : 0 < sc) (s1 : sc ≤ 63) (e0 : 0 ≤ e) (K0 : 0 ≤ K)
    (h : ok → ∀ j < N, |k j| ≤ K ∧ ∀ v, Gd (t v j) v (k j) e) : |row N w sc n ok t k - ∑ j ∈ .range n, w j * k j| ≤ rowe N w sc e K := by
  have W0 : 0 < wsum N w := by unfold wsum tab0; /-> ⊢ 0 < 1e-30 + ∑ j ∈ Finset.range N, |w j| -/ positivity
  have Wl : ∑ j ∈ .range n, |w j| ≤ wsum N w := le_add_of_nonneg_of_le (by norm_num) (Finset.sum_le_sum_of_subset_of_nonneg (Finset.range_mono l) fun _ _ _ => abs_nonneg _)
  have z : 0 ≤ rowe N w sc e K := by unfold rowe; /-> ⊢ 0 ≤ wsum N w * (e + ↑N * 2 * (7e-18 + 2e-18 * (K + e)) / sc) -/ positivity
  by_cases o : ok; swap; /-> o : ¬ok -/ simpa [row, o]
  --> o : ok
  simp only [row, if_pos o]; split_ifs with c; swap; /-> c : ¬(nrow N w sc 1 n t < 9223372036854775808 ∧ nrow N w sc (-1) n t < 9223372036854775808)  ⊢ |∑ j ∈ Finset.range n, w j * k j - ∑ j ∈ Finset.range n, w j * k j| ≤ rowe N w sc e K -/ simpa
  --> c : nrow N w sc 1 n t < 9223372036854775808 ∧ nrow N w sc (-1) n t < 9223372036854775808
  --> ⊢ |(fx (nrow N w sc 1 n t) - fx (nrow N w sc (-1) n t)) * wsum N w / sc - ∑ j ∈ Finset.range n, w j * k j| ≤ rowe N w sc e K
  have mm : ∀ {a b c d : ℝ}, |a| ≤ c → |b| ≤ d → |a * b| ≤ c * d := fun p q => (abs_mul (_ : ℝ) _).trans_le (mul_le_mul p q (abs_nonneg _) ((abs_nonneg _).trans p))
  have key : ∀ σ : ℝ, |σ| = 1 → nrow N w sc σ n t < 9223372036854775808 → |fx (nrow N w sc σ n t) - ∑ j ∈ .range n, max (σ * w j) 0 / wsum N w * sc * k j| ≤
      ∑ j ∈ .range n, (max (σ * w j) 0 / wsum N w * sc * e + (7e-18 + 2e-18 * (K + e))) := fun σ hσ b => by
    --> σ : ℝ;  hσ : |σ| = 1;  b : nrow N w sc σ n t < 9223372036854775808
    --> ⊢ |fx (nrow N w sc σ n t) - ∑ j ∈ Finset.range n, max (σ * w j) 0 / wsum N w * sc * k j| ≤ ∑ j ∈ Finset.range n, (max (σ * w j) 0 / wsum N w * sc * e + (7e-18 + 2e-18 * (K + e)))
    rw [fx, nrow, Nat.cast_sum, Finset.sum_div, ← Finset.sum_sub_distrib]; refine (Finset.abs_sum_le_sum_abs _ _).trans (Finset.sum_le_sum fun j hj => ?_)
    --> j : ℕ;  hj : j ∈ Finset.range n
    --> ⊢ |↑(have v := wnat N w sc σ j; if v = 0 then 0 else t v j) / 288230376151711744 - …| ≤ max (σ * w j) 0 / wsum N w * sc * e + (7e-18 + 2e-18 * (K + e))
    replace b := (Finset.single_le_sum (fun _ _ => Nat.zero_le _) hj).trans_lt b
    --> b : (have v := wnat N w sc σ j; if v = 0 then 0 else t v j) < 9223372036854775808
    obtain ⟨hk, g⟩ := h o j ((Finset.mem_range.1 hj).trans_le l)
    --> hk : |k j| ≤ K;  g : ∀ (v : ℕ), Gd (t v j) v (k j) e
    have x0 : 0 ≤ max (σ * w j) 0 / wsum N w * sc := by positivity
    have f : |fx (wnat N w sc σ j) - _| ≤ _ := fl_spec x0 ((mul_le_of_le_one_left s0.le ((div_le_one W0).2 (max_le ((le_abs_self _).trans (by
      --> ⊢ |σ * w j| ≤ wsum N w
      rw [abs_mul, hσ, one_mul]; exact (Finset.single_le_sum (fun j _ => abs_nonneg (w j)) hj).trans Wl)) W0.le))).trans s1)
    --> f : |fx (wnat N w sc σ j) - max (σ * w j) 0 / wsum N w * sc| ≤ 2e-18
    generalize max (σ * w j) 0 / wsum N w * sc = x at x0 f ⊢; simp only at b ⊢; generalize wnat N w sc σ j = v at f b ⊢
    --> x : ℝ;  x0 : 0 ≤ x;  v : ℕ;  f : |fx v - x| ≤ 2e-18
    --> b : (if v = 0 then 0 else t v j) < 9223372036854775808
    --> ⊢ |↑(if v = 0 then 0 else t v j) / 288230376151711744 - x * k j| ≤ x * e + (7e-18 + 2e-18 * (K + e))
    have p := abs_le.1 (mm f hk); have xe := mul_nonneg x0 e0
    --> p : -(2e-18 * K) ≤ (fx v - x) * k j ∧ (fx v - x) * k j ≤ 2e-18 * K;  xe : 0 ≤ x * e
    rw [← fx, abs_le]; split_ifs at b ⊢ with v0
    --> v0 : v = 0;  b : 0 < 9223372036854775808
    --> ⊢ -(x * e + (7e-18 + 2e-18 * (K + e))) ≤ fx 0 - x * k j ∧ fx 0 - x * k j ≤ x * e + (7e-18 + 2e-18 * (K + e))
    · rw [v0] at p; rw [show fx 0 = 0 by simp [fx]] at p ⊢; /-> p : -(2e-18 * K) ≤ (0 - x) * k j ∧ (0 - x) * k j ≤ 2e-18 * K  ⊢ -(x * e + (7e-18 + 2e-18 * (K + e))) ≤ 0 - x * k j ∧ 0 - x * k j ≤ x * e + (7e-18 + 2e-18 * (K + e)) -/ constructor <;> linarith [p.1, p.2]
    --> v0 : ¬v = 0;  b : t v j < 9223372036854775808
    --> ⊢ -(x * e + (7e-18 + 2e-18 * (K + e))) ≤ fx (t v j) - x * k j ∧ fx (t v j) - x * k j ≤ x * e + (7e-18 + 2e-18 * (K + e))
    obtain ⟨u, e1, e2⟩ := g v b
    --> u : ℕ;  e1 : t v j = fmul v u;  e2 : |fx u - k j| ≤ e
    have q := abs_le.1 (mm f e2); have r := abs_le.1 (mm (abs_of_nonneg x0).le e2); have s := fmul_spec v u
    --> q : -(2e-18 * e) ≤ (fx v - x) * (fx u - k j) ∧ (fx v - x) * (fx u - k j) ≤ 2e-18 * e
    --> r : -(x * e) ≤ x * (fx u - k j) ∧ x * (fx u - k j) ≤ x * e
    --> s : fx (fmul v u) ≤ fx v * fx u ∧ fx v * fx u ≤ fx (fmul v u) + 7e-18
    rw [e1]; /-> ⊢ … ≤ fx (fmul v u) - x * k j ∧ fx (fmul v u) - x * k j ≤ x * e + (7e-18 + 2e-18 * (K + e)) -/ constructor <;> linarith [p.1, p.2, q.1, q.2, r.1, r.2, s.1, s.2]
  have := mm ((abs_sub _ _).trans (add_le_add (key 1 (by simp) c.1) (key (-1) (by simp) c.2))) (abs_of_pos (div_pos W0 s0)).le
  --> this : |(fx (nrow N w sc 1 n t) - ∑ j ∈ Finset.range n, max (1 * w j) 0 / wsum N w * sc * k j - (fx (nrow N w sc (-1) n t) - ∑ j ∈ Finset.range n, max (-1 * w j) 0 / wsum N w * sc * k j)) * (wsum N w / sc)| ≤ (∑ j ∈ Finset.range n, (max (1 * w j) 0 / wsum N w * sc * e + (7e-18 + 2e-18 * (K + e))) + ∑ j ∈ Finset.range n, (max (-1 * w j) 0 / wsum N w * sc * e + (7e-18 + 2e-18 * (K + e)))) * (wsum N w / sc)
  rw [sub_sub_sub_comm, ← Finset.sum_sub_distrib, ← Finset.sum_add_distrib] at this
  --> this : |(fx (nrow N w sc 1 n t) - fx (nrow N w sc (-1) n t) - ∑ x ∈ Finset.range n, (max (1 * w x) 0 / wsum N w * sc * k x - max (-1 * w x) 0 / wsum N w * sc * k x)) * (wsum N w / sc)| ≤ (∑ x ∈ Finset.range n, (max (1 * w x) 0 / wsum N w * sc * e + (7e-18 + 2e-18 * (K + e)) + (max (-1 * w x) 0 / wsum N w * sc * e + (7e-18 + 2e-18 * (K + e))))) * (wsum N w / sc)
  simp only [one_mul, neg_mul, add_add_add_comm _ (7e-18 + 2e-18 * (K + e)), ← sub_mul, ← sub_div, ← add_mul, ← add_div, max_zero_sub_max_neg_zero_eq_self, max_zero_add_max_neg_zero_eq_abs_self] at this
  --> this : |(… - ∑ x ∈ Finset.range n, w x / wsum N w * sc * k x) * (wsum N w / sc)| ≤ (∑ x ∈ Finset.range n, (|w x| / wsum N w * sc * e + (7e-18 + 2e-18 * (K + e) + (7e-18 + 2e-18 * (K + e))))) * (wsum N w / sc)
  rw [Finset.sum_add_distrib, Finset.sum_const, Finset.card_range, nsmul_eq_mul] at this
  --> this : … ≤ (∑ x ∈ Finset.range n, |w x| / wsum N w * sc * e + ↑n * …) * (wsum N w / sc)
  simp only [mul_right_comm _ sc, div_mul_eq_mul_div, ← Finset.sum_div, ← Finset.sum_mul] at this
  --> this : |(… - (∑ i ∈ Finset.range n, w i * k i) * sc / wsum N w) * (wsum N w / sc)| ≤ ((∑ i ∈ Finset.range n, |w i|) * e * sc / wsum N w + …) * (wsum N w / sc)
  refine le_of_eq_of_le (by congr 1; field_simp) (this.trans (le_trans (b := (wsum N w * e * sc / wsum N w + N * (7e-18 + 2e-18 * (K + e) + (7e-18 + 2e-18 * (K + e)))) * (wsum N w / sc)) (by gcongr) (le_of_eq ?_)))
  --> ⊢ (wsum N w * e * sc / wsum N w + ↑N * (7e-18 + 2e-18 * (K + e) + (7e-18 + 2e-18 * (K + e)))) * (wsum N w / sc) = rowe N w sc e K
  unfold rowe; field_simp; /-> ⊢ e * sc + ↑N * (7e-18 + 2e-18 * (K + e)) * (1 + 1) = e * sc + ↑N * (7e-18 + 2e-18 * (K + e)) * 2 -/ ring
end Fix

section Eng
/-- A Gaussian charge with weight `w`, variance parameter `s = q ^ 4` and centre `z - 16`. -/
structure PC where
  w : ℝ
  s : ℝ
  z : ℝ
def qr (s : ℝ) : ℝ := √√s
lemma qr_pos {s} (h : 0 < s) : 0 < qr s := by unfold qr; /-> ⊢ 0 < √√s -/ positivity
lemma qr4 {s} (h : 0 < s) : qr s ^ 4 = s := by rw [show 4 = 2 * 2 from rfl, pow_mul, qr, Real.sq_sqrt (by positivity), Real.sq_sqrt h.le]
def pw (ty : ℕ) : ℕ := if ty = 0 then 3 else if ty = 1 then 5 else 1
def P1.pc (ty : ℕ) (g : P1) : PC := ⟨g.ms / qr (1 / g.a) ^ pw ty, 1 / g.a, g.z / g.a + 16⟩
def kP (ty : ℕ) (g h : PC) : ℝ := kR ty (qr g.s) (qr h.s) (g.s + h.s) ((g.z - h.z) ^ 2)
def kC (ty : ℕ) : ℝ := if ty < 2 then 1 / (π * √π) else 2 / √π
def kB (ty : ℕ) : ℝ := if ty % 2 = 0 then 1 else if ty = 1 then 4 else 5000
lemma abs_mul_le {a b c d : ℝ} (p : |a| ≤ c) (q : |b| ≤ d) : |a * b| ≤ c * d := (abs_mul (_ : ℝ) _).trans_le (mul_le_mul p q (abs_nonneg _) ((abs_nonneg _).trans p))
lemma kR_bd (ty) {x y s d : ℝ} (s0 : 0 < s) (hx : x ^ 4 ≤ s) (hy : y ^ 4 ≤ s) (d0 : 0 ≤ d) (l : ty < 3 ∨ ty = 3 ∧ d + s ≤ 5000) : |kR ty x y s d| ≤ kB ty := by
  have n := qq_le s0 hx hy
  --> n : |x * y / √s| ≤ 1
  have n1 := fun k => (abs_pow _ k).trans_le (pow_le_one₀ (abs_nonneg _) n)
  --> n1 : ∀ (k : ℕ), |(x * y / √s) ^ k| ≤ 1
  have z0 := div_nonneg d0 s0.le
  --> z0 : 0 ≤ d / s
  have m := fun p => (mom_bd p 0 z0).2
  --> m : ∀ (p : ℕ), |mom p 0 (d / s)| ≤ 1
  have e : |exp (-(d / s))| ≤ 1 := m 0
  obtain rfl | rfl | rfl | rfl : ty = 0 ∨ ty = 1 ∨ ty = 2 ∨ ty = 3 := by omega
  --> ⊢ |kR 0 x y s d| ≤ kB 0
  all_goals simp only [kR, kB, if_true, if_false, Nat.reduceMod, Nat.reduceEqDiff, one_ne_zero, OfNat.ofNat_ne_zero]
  --> ⊢ |(x * y / √s) ^ 3 * rexp (-(d / s))| ≤ 1
  · exact (abs_mul_le (n1 3) e).trans (by simp)
  --> l : 1 < 3 ∨ 1 = 3 ∧ d + s ≤ 5000  ⊢ |1 + (x * y / √s) ^ 5 * rexp (-(d / s)) * (3 - 2 * (d / s))| ≤ 4
  · rw [mul_assoc]; refine (abs_add_le _ _).trans ((add_le_add le_rfl (abs_mul_le (n1 5) (d := 3) ?_)).trans (by norm_num))
    --> ⊢ |rexp (-(d / s)) * (3 - 2 * (d / s))| ≤ 3
    rw [abs_mul, abs_exp, exp_neg, inv_mul_le_iff₀ (exp_pos _), abs_le]; /-> ⊢ -(rexp (d / s) * 3) ≤ 3 - 2 * (d / s) ∧ 3 - 2 * (d / s) ≤ rexp (d / s) * 3 -/ constructor <;> linarith [add_one_le_exp (d / s)]
  --> l : 2 < 3 ∨ 2 = 3 ∧ d + s ≤ 5000  ⊢ |x * y / √s * mom 1 0 (d / s)| ≤ 1
  · exact (abs_mul_le n (m 1)).trans (by simp)
  --> l : 3 < 3 ∨ 3 = 3 ∧ d + s ≤ 5000
  --> ⊢ |x * y / √s * ((d + s / 2) * mom 1 0 (d / s) + s / 2 * rexp (-(d / s)))| ≤ 5000
  · exact (abs_mul_le n ((abs_add_le _ _).trans (add_le_add (abs_mul_le (abs_of_nonneg (by positivity)).le (m 1)) (abs_mul_le (abs_of_nonneg (by positivity)).le e)))).trans
      (by linarith [(l.resolve_left (by simp)).2])

lemma ov_pc (g h : P1) : g.ov h = g.ms * h.ms * (1 / (π * √π)) / √(1 / g.a + 1 / h.a) ^ 3 * exp (-((g.z / g.a - h.z / h.a) ^ 2 / (1 / g.a + 1 / h.a))) := by
  have a := g.ha; have b := h.ha
  --> a : 0 < g.a;  b : 0 < h.a
  simp only [P1.ov, P1.ms, P1.mul, ms1, sq1]
  --> ⊢ g.c * h.c * rexp ((g.z + h.z) * (g.z + h.z) / (g.a + h.a)) * nn (g.a + h.a) = g.c * rexp (g.z * g.z / g.a) * nn g.a * (h.c * rexp (h.z * h.z / h.a) * nn h.a) * (1 / (π * √π)) / √(1 / g.a + 1 / h.a) ^ 3 * …
  rw [show (g.z + h.z) * (g.z + h.z) / (g.a + h.a) = g.z * g.z / g.a + h.z * h.z / h.a + -((g.z / g.a - h.z / h.a) ^ 2 / (1 / g.a + 1 / h.a)) by field_simp; ring, exp_add, exp_add]
  --> ⊢ g.c * h.c * (rexp (g.z * g.z / g.a) * rexp (h.z * h.z / h.a) * …) * nn (g.a + h.a) = g.c * rexp (g.z * g.z / g.a) * nn g.a * (h.c * rexp (h.z * h.z / h.a) * nn h.a) * (1 / (π * √π)) / √(1 / g.a + 1 / h.a) ^ 3 * rexp (-((g.z / g.a - h.z / h.a) ^ 2 / (1 / g.a + 1 / h.a)))
  generalize exp (-_) = z
  --> z : ℝ  ⊢ g.c * h.c * (… * z) * nn (g.a + h.a) = … * z
  have n : ∀ a > 0, nn a = π * √π / √a ^ 3 := fun a p => by simp only [nn]; rw [Real.sqrt_div pi_pos.le, pow_succ, Real.sq_sqrt p.le]; /-> a : ℝ;  p : a > 0  ⊢ π / a * (√π / √a) = π * √π / (a * √a) -/ ring
  rw [n _ a, n _ b, n _ (add_pos a b), show 1 / g.a + 1 / h.a = (g.a + h.a) / (g.a * h.a) by field_simp; ring, Real.sqrt_div (by positivity), Real.sqrt_mul a.le]; /-> ⊢ … * (π * √π / √(g.a + h.a) ^ 3) = g.c * rexp (g.z * g.z / g.a) * (π * √π / √g.a ^ 3) * (h.c * rexp (h.z * h.z / h.a) * (π * √π / √h.a ^ 3)) * (1 / (π * √π)) / (√(g.a + h.a) / (√g.a * √h.a)) ^ 3 * z -/ field_simp
lemma pc_eq (g h : P1) : g.ov h = kC 0 * ((g.pc 0).w * ((h.pc 0).w * kP 0 (g.pc 0) (h.pc 0))) ∧ g.kin h = kC 1 * ((g.pc 1).w * ((h.pc 1).w * (kP 1 (g.pc 1) (h.pc 1) - 1))) ∧
    D1 w12 g.ev h.ev = kC 2 * ((g.pc 2).w * ((h.pc 2).w * kP 2 (g.pc 2) (h.pc 2))) ∧ D1 r12 g.ev h.ev = kC 3 * ((g.pc 3).w * ((h.pc 3).w * kP 3 (g.pc 3) (h.pc 3))) := by
  have a := g.ha; have b := h.ha
  --> a : 0 < g.a;  b : 0 < h.a
  have s : 0 < 1 / g.a + 1 / h.a := by positivity
  have p := qr_pos (one_div_pos.2 a); have q := qr_pos (one_div_pos.2 b)
  --> p : 0 < qr (1 / g.a);  q : 0 < qr (1 / h.a)
  have f : ∀ d, fc d (1 / g.a + 1 / h.a) = 2 / (√π * √(1 / g.a + 1 / h.a)) * mom 1 0 (d / (1 / g.a + 1 / h.a)) := fun d => by
    --> d : ℝ
    --> ⊢ fc d (1 / g.a + 1 / h.a) = 2 / (√π * √(1 / g.a + 1 / h.a)) * mom 1 0 (d / (1 / g.a + 1 / h.a))
    rw [fc_eq _ s, Real.sqrt_mul pi_pos.le]; /-> ⊢ 2 / (√π * √(1 / g.a + 1 / h.a)) * ∫ (t : ℝ) in 0..1, rexp (-(d / (1 / g.a + 1 / h.a)) * t ^ 2) = … -/ simp [mom, Numerics.boys]
  rw [← P1.two_eq, r12, P1.ev, P1.ev, ← P3.two_eq _ _ rad_r, P3.two, P1.ms_up, P1.ms_up, show g.up.dd h.up = (g.z / g.a - h.z / h.a) ^ 2 by simp [P3.dd, P1.up, sq3, sq]]
  --> ⊢ … ∧ … ∧ g.two h = … ∧ g.ms * h.ms * fr ((g.z / g.a - h.z / h.a) ^ 2) (1 / g.up.a + 1 / h.up.a) = …
  simp only [P1.up, P1.kin, ov_pc, P1.two, fr, f, tk, sq1, ← sq, kC, kP, kR, P1.pc, pw, add_sub_add_right_eq_sub, if_true, if_false, Nat.reduceLT, Nat.reduceEqDiff, one_ne_zero, OfNat.ofNat_ne_zero]
  rw [show g.a * h.a / (g.a + h.a) = 1 / (1 / g.a + 1 / h.a) by field_simp; ring, Real.sqrt_div s.le]
  generalize exp _ = z; generalize mom _ _ _ = m; generalize g.z / g.a - h.z / h.a = d; generalize 1 / g.a + 1 / h.a = S at s
  --> z m d S : ℝ;  s : 0 < S  ⊢ (long)
  generalize qr (1 / g.a) = x at p; generalize qr (1 / h.a) = y at q
  --> x : ℝ;  p : 0 < x;  y : ℝ;  q : 0 < y  ⊢ (long)
  obtain ⟨t, t0, rfl⟩ : ∃ t, 0 < t ∧ S = t ^ 2 := ⟨√S, by positivity, (Real.sq_sqrt s.le).symm⟩
  rw [Real.sqrt_sq t0.le]; refine ⟨?_, ?_, ?_, ?_⟩ <;> field_simp <;> ring

def out (x : ℝ) : ℕ := if 0 < x ∧ x < 63 then 0 else 1
lemma out_fl {x : ℝ} (h : out x = 0) : (0 < x ∧ x < 63) ∧ |fx (fl x) - x| ≤ 2e-18 ∧ |fx (fl (qr x)) - qr x| ≤ 2e-18 := by
  have k : 0 < x ∧ x < 63 := by simpa [out] using h
  exact ⟨k, fl_spec k.1.le k.2.le, fl_spec (qr_pos k.1).le (le_of_pow_le_pow_left₀ (n := 4) (by simp) (by simp) (by rw [qr4 k.1]; /-> ⊢ x ≤ 63 ^ 4 -/ linarith))⟩
def fls (n : ℕ) (f : ℕ → ℝ) : ℕ → ℕ := tabN n fun i => fl (f i)
@[simp] def tabM (n : ℕ) : ℕ := n
structure Ch where
  n : ℕ
  w : ℕ → ℝ
  s : ℕ → ℝ
  z : ℕ → ℝ
def chg (ty : ℕ) (A : Mix P1) : Ch := ⟨A.n, tab1 A.n fun i => ((Pr.tab A.n A.p i).pc ty).w, fun i => ((Pr.tab A.n A.p i).pc ty).s, fun i => ((Pr.tab A.n A.p i).pc ty).z⟩
namespace Ch
def bad (C : Ch) : ℕ := tabM (∑ j ∈ .range C.n, (out (C.s j) + out (C.z j)))
def q (C : Ch) := fls C.n fun i => qr (C.s i)
def k (ty : ℕ) (A C : Ch) (i j : ℕ) : ℝ := kP ty ⟨0, A.s i, A.z i⟩ ⟨0, C.s j, C.z j⟩
def sc (ty : ℕ) : ℝ := if ty % 2 = 0 then 32 else 1
def rw (ty : ℕ) (A C : Ch) (i n : ℕ) : ℝ :=
  let q := fl (qr (A.s i)); let s := fl (A.s i); let z := fl (A.z i)
  row C.n C.w (sc ty) n (C.bad + out (A.s i) + out (A.z i) = 0 ∧ ep 4e-18 (A.s i) ≤ 1e-5) (fun v j => kN ty v q (C.q j) (s + fls C.n C.s j) z (fls C.n C.z j)) (k ty A C i)
def re (ty : ℕ) (A C : Ch) (i : ℕ) : ℝ := rowe C.n C.w (sc ty) (kK ty * ep 4e-18 |A.s i|) (kB ty)
lemma rw_spec {ty} (t : ty < 4) (A C : Ch) (i) {n} (l : n ≤ C.n) : |rw ty A C i n - ∑ j ∈ .range n, C.w j * k ty A C i j| ≤ re ty A C i := by
  refine row_spec l (by unfold sc; positivity) (by unfold sc; split_ifs <;> norm_num) (by unfold kK ep; positivity) (by unfold kB; positivity) fun ⟨o, e⟩ j hj => ?_
  --> x✝ : C.bad + out (A.s i) + out (A.z i) = 0 ∧ ep 4e-18 (A.s i) ≤ 1e-5;  j : ℕ;  hj : j < C.n
  --> o : C.bad + out (A.s i) + out (A.z i) = 0;  e : ep 4e-18 (A.s i) ≤ 1e-5
  --> ⊢ |k ty A C i j| ≤ kB ty ∧ ∀ (v : ℕ), Gd (kN ty v (fl (qr (A.s i))) (C.q j) (fl (A.s i) + fls C.n C.s j) (fl (A.z i)) (fls C.n C.z j)) v (k ty A C i j) (kK ty * ep 4e-18 |A.s i|)
  simp only [bad, tabM, Nat.add_eq_zero_iff, Finset.sum_eq_zero_iff, Finset.mem_range] at o
  --> o : ((∀ i < C.n, out (C.s i) = 0 ∧ out (C.z i) = 0) ∧ out (A.s i) = 0) ∧ out (A.z i) = 0
  obtain ⟨a, a1, a2⟩ := out_fl o.1.2; obtain ⟨b, b1, -⟩ := out_fl o.2; obtain ⟨c, c1, c2⟩ := out_fl (o.1.1 j hj).1; obtain ⟨d, d1, -⟩ := out_fl (o.1.1 j hj).2
  --> a : 0 < A.s i ∧ A.s i < 63;  a1 : |fx (fl (A.s i)) - A.s i| ≤ 2e-18
  --> a2 : |fx (fl (qr (A.s i))) - qr (A.s i)| ≤ 2e-18;  b : 0 < A.z i ∧ A.z i < 63
  --> b1 : |fx (fl (A.z i)) - A.z i| ≤ 2e-18;  c : 0 < C.s j ∧ C.s j < 63
  --> c1 : |fx (fl (C.s j)) - C.s j| ≤ 2e-18;  c2 : |fx (fl (qr (C.s j))) - qr (C.s j)| ≤ 2e-18
  --> d : 0 < C.z j ∧ C.z j < 63;  d1 : |fx (fl (C.z j)) - C.z j| ≤ 2e-18
  have x : qr (A.s i) ^ 4 ≤ A.s i + C.s j := by rw [qr4 a.1]; /-> ⊢ A.s i ≤ A.s i + C.s j -/ linarith
  have y : qr (C.s j) ^ 4 ≤ A.s i + C.s j := by rw [qr4 c.1]; /-> ⊢ C.s j ≤ A.s i + C.s j -/ linarith
  rw [abs_of_pos a.1]
  --> ⊢ |k ty A C i j| ≤ kB ty ∧ ∀ (v : ℕ), Gd … v (k ty A C i j) (kK ty * ep 4e-18 (A.s i))
  exact ⟨kR_bd ty (add_pos a.1 c.1) x y (sq_nonneg _) ((Nat.lt_succ_iff_lt_or_eq.1 t).imp id fun e => ⟨e, by dsimp only; /-> e : ty = 3  ⊢ (A.z i - C.z j) ^ 2 + (A.s i + C.s j) ≤ 5000 -/ nlinarith only [a.2, b.1, b.2, c.2, d.1, d.2]⟩),
    fun v => (kN_spec ty v (add_pos a.1 c.1) (add_spec a1 c1) b1 d1 (by unfold ep; gcongr; exact a.1; linarith) e a2 c2 x y).resolve_right (by omega)⟩
def err (ty : ℕ) (A C : Ch) : ℝ := kC ty * ∑ i ∈ .range A.n, |A.w i| * re ty A C i
def sum (ty : ℕ) (A C : Ch) (n : ℕ → ℕ) : ℝ := kC ty * ∑ i ∈ .range A.n, A.w i * rw ty A C i (n i)
lemma sum_spec {ty} (t : ty < 4) (A C : Ch) {n : ℕ → ℕ} (l : ∀ i < A.n, n i ≤ C.n) :
    |sum ty A C n - ∑ i ∈ .range A.n, ∑ j ∈ .range (n i), kC ty * (A.w i * (C.w j * k ty A C i j))| ≤ err ty A C := by
  simp only [sum, ← Finset.mul_sum, ← mul_sub, ← Finset.sum_sub_distrib]
  --> ⊢ |kC ty * ∑ x ∈ Finset.range A.n, A.w x * (rw ty A C x (n x) - ∑ i ∈ Finset.range (n x), C.w i * k ty A C x i)| ≤ err ty A C
  exact abs_mul_le (abs_of_nonneg (by unfold kC; positivity)).le ((Finset.abs_sum_le_sum_abs _ _).trans (Finset.sum_le_sum fun i hi => abs_mul_le le_rfl (rw_spec t A C i (l i (Finset.mem_range.1 hi)))))
end Ch

/-- The Coulomb energy (`ty = 2`) or mean distance (`ty = 3`) of two mixtures, up to `ce`. -/
def cv (ty : ℕ) (A C : Mix P1) : ℝ := Ch.sum ty (chg ty A) (chg ty C) fun _ => C.n
def ce (ty : ℕ) (A C : Mix P1) : ℝ := Ch.err ty (chg ty A) (chg ty C)
lemma cv_spec (A C) : |D1 w12 (ev A) (ev C) - cv 2 A C| ≤ ce 2 A C := by
  rw [← dsum_eq (α := P1) (β := P1) _ fun g h => (pc_eq g h).2.2.1.symm, abs_sub_comm]; /-> ⊢ |cv 2 A C - dsum (fun g h => kC 2 * ((P1.pc 2 g).w * ((P1.pc 2 h).w * kP 2 (P1.pc 2 g) (P1.pc 2 h)))) A C| ≤ ce 2 A C -/ exact Ch.sum_spec (by simp) (chg 2 A) (chg 2 C) fun _ _ => le_rfl
lemma cv_spec0 (A C) : |ip (ev A) (ev C) - cv 0 A C| ≤ ce 0 A C := by
  rw [← dsum_eq (α := P1) (β := P1) _ fun g h => (pc_eq g h).1.symm.trans (g.ov_eq h), abs_sub_comm]; /-> ⊢ |cv 0 A C - dsum (fun g h => kC 0 * ((P1.pc 0 g).w * ((P1.pc 0 h).w * kP 0 (P1.pc 0 g) (P1.pc 0 h)))) A C| ≤ ce 0 A C -/ exact Ch.sum_spec (by simp) (chg 0 A) (chg 0 C) fun _ _ => le_rfl
lemma cv_spec3 (A C) : |D1 r12 (ev A) (ev C) - cv 3 A C| ≤ ce 3 A C := …  -- left out, as it's much like another proof
def nb1 (A : Mix P1) : ℝ := ∑ i ∈ .range A.n, P1.ov (Pr.tab A.n A.p i) (Pr.tab A.n A.p i) + 2 * (Ch.sum 0 (chg 0 A) (chg 0 A) (fun i => i) + Ch.err 0 (chg 0 A) (chg 0 A))
lemma nb1_le (A) : ip (ev A) (ev A) ≤ nb1 A := by
  have := (abs_le.1 (Ch.sum_spec (ty := 0) (by simp) (chg 0 A) (chg 0 A) (n := fun i => i) fun _ => le_of_lt)).1
  --> this : -Ch.err 0 (chg 0 A) (chg 0 A) ≤ (Ch.sum 0 (chg 0 A) (chg 0 A) fun i => i) - ∑ i ∈ Finset.range (chg 0 A).n, ∑ j ∈ Finset.range i, kC 0 * ((chg 0 A).w i * ((chg 0 A).w j * Ch.k 0 (chg 0 A) (chg 0 A) i j))
  rw [← q_ov1, qsum, tri, Finset.sum_add_distrib, ← Finset.mul_sum]; refine add_le_add le_rfl (mul_le_mul_of_nonneg_left ?_ zero_le_two)
  --> ⊢ ∑ i ∈ Finset.range A.n, ∑ j ∈ Finset.range i, (Pr.tab A.n A.p i).ov (Pr.tab A.n A.p j) ≤ (Ch.sum 0 (chg 0 A) (chg 0 A) fun i => i) + Ch.err 0 (chg 0 A) (chg 0 A)
  simp only [(pc_eq _ _).1]; /-> ⊢ ∑ x ∈ Finset.range A.n, ∑ x_1 ∈ Finset.range x, kC 0 * ((P1.pc 0 (Pr.tab A.n A.p x)).w * ((P1.pc 0 (Pr.tab A.n A.p x_1)).w * kP 0 (P1.pc 0 (Pr.tab A.n A.p x)) (P1.pc 0 (Pr.tab A.n A.p x_1)))) ≤ … -/ exact neg_le_sub_iff_le_add.1 this
def tb1 (A : Mix P1) : ℝ := ∑ i ∈ .range A.n, (P1.kin (Pr.tab A.n A.p i) (Pr.tab A.n A.p i) + kC 1 * ((chg 1 A).w i * (chg 1 A).w i))
  + 2 * (Ch.sum 1 (chg 1 A) (chg 1 A) (fun i => i) + Ch.err 1 (chg 1 A) (chg 1 A)) - kC 1 * (∑ i ∈ .range A.n, (chg 1 A).w i) ^ 2
lemma tb1_le (A) : T0 (ev A) (ev A) ≤ tb1 A := by
  have := (abs_le.1 (Ch.sum_spec (ty := 1) (by simp) (chg 1 A) (chg 1 A) (n := fun i => i) fun _ => le_of_lt)).1
  --> this : -Ch.err 1 (chg 1 A) (chg 1 A) ≤ (Ch.sum 1 (chg 1 A) (chg 1 A) fun i => i) - ∑ i ∈ Finset.range (chg 1 A).n, ∑ j ∈ Finset.range i, kC 1 * ((chg 1 A).w i * ((chg 1 A).w j * Ch.k 1 (chg 1 A) (chg 1 A) i j))
  have e := tri_eq (k := fun i j => P1.kin (Pr.tab A.n A.p i) (Pr.tab A.n A.p j) + kC 1 * ((chg 1 A).w i * (chg 1 A).w j)) (fun i j => by rw [P1.kin_eq, P1.kin_eq, T0_ps.symm]; ring) A.n
  --> e : (tri A.n fun i j => (Pr.tab A.n A.p i).kin (Pr.tab A.n A.p j) + kC 1 * ((chg 1 A).w i * (chg 1 A).w j)) = ∑ i ∈ Finset.range A.n, ∑ j ∈ Finset.range A.n, ((Pr.tab A.n A.p i).kin (Pr.tab A.n A.p j) + kC 1 * ((chg 1 A).w i * (chg 1 A).w j))
  simp only [Finset.sum_add_distrib, ← Finset.mul_sum, ← Finset.sum_mul] at e
  --> e : … = ∑ x ∈ Finset.range A.n, ∑ x_1 ∈ Finset.range A.n, (Pr.tab A.n A.p x).kin (Pr.tab A.n A.p x_1) + kC 1 * ((∑ i ∈ Finset.range A.n, (chg 1 A).w i) * ∑ i ∈ Finset.range A.n, (chg 1 A).w i)
  rw [tb1, le_sub_iff_add_le, ← d_kin1, dsum, sq, ← e, tri, Finset.sum_add_distrib, ← Finset.mul_sum]; refine add_le_add le_rfl (mul_le_mul_of_nonneg_left ?_ zero_le_two)
  --> ⊢ ∑ i ∈ Finset.range A.n, ∑ j ∈ Finset.range i, ((Pr.tab A.n A.p i).kin (Pr.tab A.n A.p j) + kC 1 * ((chg 1 A).w i * (chg 1 A).w j)) ≤ (Ch.sum 1 (chg 1 A) (chg 1 A) fun i => i) + Ch.err 1 (chg 1 A) (chg 1 A)
  refine le_of_eq_of_le (Finset.sum_congr rfl fun i _ => Finset.sum_congr rfl fun j _ => ?_) (neg_le_sub_iff_le_add.1 this)
  --> i : ℕ;  x✝¹ : i ∈ Finset.range A.n;  j : ℕ;  x✝ : j ∈ Finset.range i
  --> ⊢ … + … = kC 1 * ((chg 1 A).w i * ((chg 1 A).w j * Ch.k 1 (chg 1 A) (chg 1 A) i j))
  simp only [(pc_eq _ _).2.1, chg, Ch.k, tab1, kP]; ring

structure Cx extends Ch where
  S : ℕ → ℝ
  Z : ℕ → ℝ
  M : ℕ → ℝ
def chx (A : Mix P2) : Cx :=
  let f := fun (k : P2 → ℝ) => fn1 fun i => k (Pr.tab A.n A.p i)
  ⟨⟨A.n, f fun g => (g.mg.pc 0).w / qr (1 / g.a), f fun g => (g.mg.pc 0).s, f fun g => (g.mg.pc 0).z⟩, f fun g => 1 / g.a,
    f fun g => g.px.m * (g.mg.z / g.mg.a) + g.px.t + 8, f fun g => g.px.m * (qr (1 / g.mg.a) * qr (1 / g.mg.a)) + 3⟩
namespace Cx
def k (A C : Cx) (i j : ℕ) : ℝ := kXR (qr (A.s i)) (qr (C.s j)) (A.s i + C.s j) (A.z i - C.z j) (qr (A.S i)) (qr (C.S j)) (A.S i + C.S j) (A.Z i - C.Z j) (A.M i - 3) (C.M j - 3)
def o (C : Cx) (j : ℕ) : ℕ := out (C.s j) + out (C.z j) + out (C.S j) + out (C.Z j) + out (C.M j)
def e (A : Cx) (i : ℕ) : ℝ := ep (1000 * ep 4e-18 |A.s i|) |A.S i|
def rw (A C : Cx) (i : ℕ) : ℝ :=
  let q := fl (qr (A.s i)); let s := fl (A.s i); let z := fl (A.z i); let p := fl (qr (A.S i)); let S := fl (A.S i); let Z := fl (A.Z i); let M := fl (A.M i)
  row C.n C.w 1 C.n (tabM (∑ j ∈ .range C.n, C.o j) + A.o i = 0 ∧ A.e i ≤ 1e-5)
    (fun v j => kX v q (C.q j) (s + fls C.n C.s j) z (fls C.n C.z j) p (fls C.n (fun j => qr (C.S j)) j) (S + fls C.n C.S j) Z (fls C.n C.Z j) M (fls C.n C.M j)) (k A C i)
def re (A C : Cx) (i : ℕ) : ℝ := rowe C.n C.w 1 (if A.e i ≤ 1e-5 then 16 * A.e i else 0) 1
lemma rw_spec (A C : Cx) (i) : |rw A C i - ∑ j ∈ .range C.n, C.w j * k A C i j| ≤ re A C i := by
  refine row_spec le_rfl one_pos (by norm_num) (by unfold e ep; positivity) zero_le_one fun ⟨u, l⟩ j hj => ?_
  --> x✝ : tabM (∑ j ∈ Finset.range C.n, C.o j) + A.o i = 0 ∧ A.e i ≤ 1e-5;  j : ℕ;  hj : j < C.n
  --> u : tabM (∑ j ∈ Finset.range C.n, C.o j) + A.o i = 0;  l : A.e i ≤ 1e-5
  --> ⊢ |A.k C i j| ≤ 1 ∧ ∀ (v : ℕ), Gd (kX v (fl (qr (A.s i))) (C.q j) (fl (A.s i) + fls C.n C.s j) (fl (A.z i)) (fls C.n C.z j) (fl (qr (A.S i))) (fls C.n (fun j => qr (C.S j)) j) (fl (A.S i) + fls C.n C.S j) (fl (A.Z i)) (fls C.n C.Z j) (fl (A.M i)) (fls C.n C.M j)) v (A.k C i j) (if A.e i ≤ 1e-5 then 16 * A.e i else 0)
  simp only [o, tabM, Nat.add_eq_zero_iff, Finset.sum_eq_zero_iff, Finset.mem_range] at u
  --> u : (∀ i < C.n, (((out (C.s i) = 0 ∧ out (C.z i) = 0) ∧ out (C.S i) = 0) ∧ out (C.Z i) = 0) ∧ out (C.M i) = 0) ∧ (((out (A.s i) = 0 ∧ out (A.z i) = 0) ∧ out (A.S i) = 0) ∧ out (A.Z i) = 0) ∧ out (A.M i) = 0
  obtain ⟨⟨⟨⟨a, b⟩, c⟩, d⟩, m⟩ := u.2; obtain ⟨⟨⟨⟨a', b'⟩, c'⟩, d'⟩, m'⟩ := u.1 j hj
  --> m : out (A.M i) = 0;  d : out (A.Z i) = 0;  c : out (A.S i) = 0;  a : out (A.s i) = 0
  --> b : out (A.z i) = 0;  m' : out (C.M j) = 0;  d' : out (C.Z j) = 0;  c' : out (C.S j) = 0
  --> a' : out (C.s j) = 0;  b' : out (C.z j) = 0
  obtain ⟨⟨a, -⟩, a1, a2⟩ := out_fl a; obtain ⟨⟨a', -⟩, a3, a4⟩ := out_fl a'; obtain ⟨⟨c, -⟩, c1, c2⟩ := out_fl c; obtain ⟨⟨c', -⟩, c3, c4⟩ := out_fl c'
  --> a : 0 < A.s i;  a1 : |fx (fl (A.s i)) - A.s i| ≤ 2e-18
  --> a2 : |fx (fl (qr (A.s i))) - qr (A.s i)| ≤ 2e-18;  a' : 0 < C.s j
  --> a3 : |fx (fl (C.s j)) - C.s j| ≤ 2e-18;  a4 : |fx (fl (qr (C.s j))) - qr (C.s j)| ≤ 2e-18
  --> c : 0 < A.S i;  c1 : |fx (fl (A.S i)) - A.S i| ≤ 2e-18
  --> c2 : |fx (fl (qr (A.S i))) - qr (A.S i)| ≤ 2e-18;  c' : 0 < C.S j
  --> c3 : |fx (fl (C.S j)) - C.S j| ≤ 2e-18;  c4 : |fx (fl (qr (C.S j))) - qr (C.S j)| ≤ 2e-18
  have x : ∀ {a b : ℝ}, 0 < a → 0 < b → qr a ^ 4 ≤ a + b ∧ qr b ^ 4 ≤ a + b := fun p q => by rw [qr4 p, qr4 q]; /-> a✝ b✝ : ℝ;  p : 0 < a✝;  q : 0 < b✝  ⊢ a✝ ≤ a✝ + b✝ ∧ b✝ ≤ a✝ + b✝ -/ constructor <;> linarith
  rw [if_pos l]
  --> ⊢ |A.k C i j| ≤ 1 ∧ ∀ (v : ℕ), Gd … v (A.k C i j) (16 * A.e i)
  refine ⟨?_, fun v => kX_spec v (ε := ep 4e-18 (A.s i)) (add_pos a a') (add_pos c c') (add_spec a1 a3) (add_spec c1 c3) (out_fl b).2.1 (out_fl b').2.1 (out_fl d).2.1 (out_fl d').2.1
    (by rw [sub_add_cancel]; exact (out_fl m).2.1) (by rw [sub_add_cancel]; exact (out_fl m').2.1) (by unfold ep; gcongr; /-> v : ℕ  ⊢ A.s i ≤ A.s i + C.s j -/ linarith)
    (by rw [e, abs_of_pos a, abs_of_pos c]; unfold ep; gcongr; linarith) l a2 a4 (x a a').1 (x a a').2 c2 c4 (x c c').1 (x c c').2⟩
  --> ⊢ |A.k C i j| ≤ 1
  exact (abs_mul_le (kR_bd 0 (add_pos a a') (x a a').1 (x a a').2 (sq_nonneg _) (by simp)) (kR_bd 2 (by positivity) (le_add_of_le_of_nonneg (x c c').1 (sq_nonneg _))
    (le_add_of_le_of_nonneg (x c c').2 (sq_nonneg _)) (sq_nonneg _) (by simp))).trans (by simp [kB])
end Cx
/-- The exchange integral of two mixtures, up to `xe`. -/
def xv (A C : Mix P2) : ℝ := kC 0 * kC 2 * ∑ i ∈ .range A.n, (chx A).w i * Cx.rw (chx A) (chx C) i
def xe (A C : Mix P2) : ℝ := kC 0 * kC 2 * ∑ i ∈ .range A.n, |(chx A).w i| * Cx.re (chx A) (chx C) i
lemma xv_spec (A C) : |D2 (ev A) (ev C) - xv A C| ≤ xe A C := by
  have : ∀ i j, P2.ex (tabX A i) (tabX C j) = kC 0 * kC 2 * ((chx A).w i * ((chx C).w j * Cx.k (chx A) (chx C) i j)) := fun i j => by
    --> i j : ℕ
    --> ⊢ P2.ex (tabX A i) (tabX C j) = kC 0 * kC 2 * ((chx A).w i * ((chx C).w j * (chx A).k (chx C) i j))
    change P2.ex (A.p i).px (C.p j).px = _
    --> ⊢ P2.ex (A.p i).px (C.p j).px = kC 0 * kC 2 * ((chx A).w i * ((chx C).w j * (chx A).k (chx C) i j))
    simp only [Cx.k, chx, fn1, Pr.tab_eq]; generalize A.p i = g; generalize C.p j = h
    --> g h : P2  ⊢ (long)
    change g.mg.ov h.mg * fc (sq1 ((g.px.m - h.px.m) * ((g.mg.z + h.mg.z) / (g.mg.a + h.mg.a)) + (g.px.t - h.px.t))) (1 / g.a + 1 / h.a + (g.px.m - h.px.m) * (g.px.m - h.px.m) / (g.mg.a + h.mg.a)) = _
    have a := g.mg.ha; have b := h.mg.ha; have c := g.ha; have d := h.ha
    --> a : 0 < g.mg.a;  b : 0 < h.mg.a;  c : 0 < g.a;  d : 0 < h.a  ⊢ (long)
    have s : 0 < 1 / g.mg.a + 1 / h.mg.a := by positivity
    have p := qr_pos (one_div_pos.2 c); have q := qr_pos (one_div_pos.2 d)
    --> p : 0 < qr (1 / g.a);  q : 0 < qr (1 / h.a)  ⊢ (long)
    rw [(pc_eq _ _).1]; simp only [kXR, kP, P1.pc, add_sub_cancel_right, add_sub_add_right_eq_sub]; generalize kR 0 _ _ _ _ = K
    --> K : ℝ  ⊢ (long)
    have x := qr4 (one_div_pos.2 a); have y := qr4 (one_div_pos.2 b); generalize qr (1 / g.mg.a) = u at x; generalize qr (1 / h.mg.a) = v at y
    --> u : ℝ;  x : u ^ 4 = 1 / g.mg.a;  v : ℝ;  y : v ^ 4 = 1 / h.mg.a  ⊢ (long)
    generalize g.px.m = m; generalize h.px.m = n
    --> m n : ℝ  ⊢ (long)
    rw [show ((m * (u * u) * (v * v) - n * (v * v) * (u * u)) / √(1 / g.mg.a + 1 / h.mg.a)) ^ 2 = (m - n) * (m - n) / (g.mg.a + h.mg.a) by
      rw [div_pow, Real.sq_sqrt s.le, show (m * (u * u) * (v * v) - n * (v * v) * (u * u)) ^ 2 = (m - n) ^ 2 * u ^ 4 * v ^ 4 by ring, x, y]; field_simp; /-> ⊢ (m - n) ^ 2 * (g.mg.a + h.mg.a) = (m - n) ^ 2 * (h.mg.a + g.mg.a) -/ ring,
      div_mul_div_comm _ (√_), Real.mul_self_sqrt s.le, show m * (u * u) * (u * u) + n * (v * v) * (v * v) = m * u ^ 4 + n * v ^ 4 by ring, x, y,
      show m * (g.mg.z / g.mg.a) + g.px.t - (n * (h.mg.z / h.mg.a) + h.px.t) - (m * (1 / g.mg.a) + n * (1 / h.mg.a)) * (g.mg.z / g.mg.a - h.mg.z / h.mg.a) / (1 / g.mg.a + 1 / h.mg.a) =
        (m - n) * ((g.mg.z + h.mg.z) / (g.mg.a + h.mg.a)) + (g.px.t - h.px.t) by field_simp; ring, sq1, ← sq (_ + _)]
    have T : 0 < 1 / g.a + 1 / h.a + (m - n) * (m - n) / (g.mg.a + h.mg.a) := by rw [← sq]; /-> ⊢ 0 < 1 / g.a + 1 / h.a + (m - n) ^ 2 / (g.mg.a + h.mg.a) -/ positivity
    generalize 1 / g.a + 1 / h.a + _ = S at T; generalize (_ + _ : ℝ) ^ 2 = D
    --> S : ℝ;  T : 0 < S;  D : ℝ
    --> ⊢ kC 0 * (g.mg.ms / u ^ pw 0 * (h.mg.ms / v ^ pw 0 * K)) * fc D S = kC 0 * kC 2 * (g.mg.ms / u ^ pw 0 / qr (1 / g.a) * (h.mg.ms / v ^ pw 0 / qr (1 / h.a) * (K * kR 2 (qr (1 / g.a)) (qr (1 / h.a)) S D)))
    rw [fc_eq _ T, Real.sqrt_mul pi_pos.le, kC.eq_1 2]; simp [kR, mom, Numerics.boys]; generalize (intervalIntegral _ _ _ _ : ℝ) = z; simp only [one_div] at p q; generalize qr g.a⁻¹ = x at p; generalize qr h.a⁻¹ = y at q; /-> z x : ℝ;  p : 0 < x;  y : ℝ;  q : 0 < y  ⊢ … * (2 / (√π * √S) * z) = kC 0 * (2 / √π) * (g.mg.ms / u ^ pw 0 / x * (h.mg.ms / v ^ pw 0 / y * (K * (x * y / √S * z)))) -/ field_simp
  rw [← xsum_eq, abs_sub_comm]; simp only [xv, xsum, this, ← Finset.mul_sum, ← mul_sub, ← Finset.sum_sub_distrib]
  --> ⊢ |kC 0 * kC 2 * ∑ x ∈ Finset.range A.n, (chx A).w x * ((chx A).rw (chx C) x - ∑ i ∈ Finset.range C.n, (chx C).w i * (chx A).k (chx C) x i)| ≤ xe A C
  exact abs_mul_le (abs_of_nonneg (by unfold kC; positivity)).le ((Finset.abs_sum_le_sum_abs _ _).trans (Finset.sum_le_sum fun i _ => abs_mul_le le_rfl (Cx.rw_spec (chx A) (chx C) i)))
end Eng

section Two
def C1 (G : V2) : ℝ := √√(2 * T1 G G * ip G G)
def C0 (f : V1) : ℝ := √(cc f)
lemma C1_nn (G) : 0 ≤ C1 G := Real.sqrt_nonneg _
lemma C0_nn (G) : 0 ≤ C0 G := Real.sqrt_nonneg _
lemma m1_nn (G) : 0 ≤ m1 G := Real.sqrt_nonneg _
lemma m2_nn (G) : 0 ≤ m2 G := Real.sqrt_nonneg _
lemma mle {a b c d : ℝ} (p : a ≤ c) (q : b ≤ d) (a0 : 0 ≤ a := by exact Real.sqrt_nonneg _) (b0 : 0 ≤ b := by exact Real.sqrt_nonneg _) : a * b ≤ c * d := mul_le_mul p q b0 (a0.trans p)
lemma aadd {a b c d : ℝ} (p : |a| ≤ c) (q : |b| ≤ d) : |a + b| ≤ c + d := (abs_add_le _ _).trans (add_le_add p q)
lemma asub {a b c d : ℝ} (p : |a| ≤ c) (q : |b| ≤ d) : |a - b| ≤ c + d := (abs_sub _ _).trans (add_le_add p q)
lemma amul {a b c d : ℝ} (p : |a| ≤ c) (q : |b| ≤ d) : |a * b| ≤ c * d := (abs_mul (_ : ℝ) _).trans_le (mul_le_mul p q (abs_nonneg _) ((abs_nonneg _).trans p))
lemma asc {b d : ℝ} (t : ℝ) (q : |b| ≤ d) (p : 0 ≤ t := by norm_num) : |t * b| ≤ t * d := amul (abs_of_nonneg p).le q
lemma acg {a b c d : ℝ} (p : |a| ≤ c) (e : b = a) (l : c ≤ d) : |b| ≤ d := e ▸ p.trans l
lemma asum {ι} {s : Finset ι} {f g : ι → ℝ} (h : ∀ i ∈ s, |f i| ≤ g i) : |∑ i ∈ s, f i| ≤ ∑ i ∈ s, g i := (Finset.abs_sum_le_sum_abs _ _).trans (Finset.sum_le_sum h)
lemma PS.tri' {W : Type} [AddCommGroup W] [Module ℝ W] {b : BF W} (h : PS b) (f g : W) : √(b f f) ≤ √(b g g) + √(b (f - g) (f - g)) := by simpa only [add_sub_cancel] using h.tri g (f - g)
lemma PS.two {W : Type} [AddCommGroup W] [Module ℝ W] {b : BF W} (h : PS b) (f f' g g' : W) :
    |b f g - b f' g'| ≤ √(b (f - f') (f - f')) * √(b g g) + √(b f' f') * √(b (g - g') (g - g')) := acg (aadd (h.cs _ _) (h.cs _ _)) (by simp) le_rfl
lemma m1_add (f g) : m1 (f + g) ≤ m1 f + m1 g := D1_ps.tri f g
lemma m2_add (f g) : m2 (f + g) ≤ m2 f + m2 g := D2_ps.tri f g
lemma m1_mul (f g) : m1 (mulv f g) ≤ C0 f * nr g := (Real.sqrt_le_sqrt (D1_mul_le f g)).trans_eq (Real.sqrt_mul (Real.sqrt_nonneg _) _)
lemma mulv_comm (f g : V1) : mulv f g = mulv g f := by ext; /-> x✝ : Space  ⊢ ((mulv f) g) x✝ = ((mulv g) f) x✝ -/ simp [mul_comm]
lemma m2_mul (f G) : m2 (mul1 f G) ≤ C0 f * nr G := (Real.sqrt_le_sqrt (D2_le f G)).trans_eq (Real.sqrt_mul (Real.sqrt_nonneg _) _)
lemma m2_mul' (f G) : m2 (mul1 f G) ≤ nr f * C1 G := by
  have a := T1_ps.nn G; have b := ip_ps.nn f
  --> a : 0 ≤ (T1 G) G;  b : 0 ≤ (ip f) f
  have := cs_of (a := ip f f * (2 * T1 G G)) (b := D2 (mul1 f G) (mul1 f G)) (c := ip f f * ip G G) (by positivity) fun t => by
    --> t : ℝ
    --> ⊢ 0 ≤ (ip f) f * (2 * (T1 G) G) * (t * t) + 2 * (D2 ((mul1 f) G)) ((mul1 f) G) * t + (ip f) f * (ip G) G
    have := ((((s1.hiT G G).mul (ip f f * 2 * (t * t))).add ((D2_hi (mul1 f G) (mul1 f G)).mul (2 * t))).add ((s1.hiip G G).mul (ip f f))).2
    --> this : ∫ (x : Space), (fun x => (ip f) f * 2 * (t * t) * (T0 ((s1.sl x) G)) ((s1.sl x) G) + 2 * t * ((D1 w12) ((s1.sl x) ((mul1 f) G))) ((s1.sl x) ((mul1 f) G)) + (ip f) f * (ip ((s1.sl x) G)) ((s1.sl x) G)) x = (ip f) f * 2 * (t * t) * (s1.T G) G + 2 * t * (D2 ((mul1 f) G)) ((mul1 f) G) + (ip f) f * (ip G) G
    refine ((integral_nonneg fun y => ?_).trans_eq this).trans_eq (by rw [T1]; /-> ⊢ (ip f) f * 2 * (t * t) * (s1.T G) G + 2 * t * (D2 ((mul1 f) G)) ((mul1 f) G) + (ip f) f * (ip G) G = (ip f) f * (2 * (s1.T G) G) * (t * t) + … + (ip f) f * (ip G) G -/ ring)
    --> y : Space
    --> ⊢ 0 y ≤ (ip f) f * 2 * (t * t) * (T0 ((s1.sl y) G)) ((s1.sl y) G) + 2 * t * ((D1 w12) ((s1.sl y) ((mul1 f) G))) ((s1.sl y) ((mul1 f) G)) + (ip f) f * (ip ((s1.sl y) G)) ((s1.sl y) G)
    simp only [show s1.sl y (mul1 f G) = mulv (s1.sl y G) f by ext; simp [mul_comm], Pi.zero_apply]; generalize s1.sl y G = g
    --> g : V Space
    --> ⊢ 0 ≤ (ip f) f * 2 * (t * t) * (T0 g) g + 2 * t * ((D1 w12) ((mulv g) f)) ((mulv g) f) + (ip f) f * (ip g) g
    have p := D1_mul_le g f; have q := D1_ps.nn (mulv g f); have c := T0_ps.nn g
    --> p : ((D1 w12) ((mulv g) f)) ((mulv g) f) ≤ cc g * (ip f) f
    --> q : 0 ≤ ((D1 w12) ((mulv g) f)) ((mulv g) f);  c : 0 ≤ (T0 g) g
    rw [cc, Real.sqrt_mul (by positivity)] at p
    --> p : ((D1 w12) ((mulv g) f)) ((mulv g) f) ≤ √(2 * (T0 g) g) * √((ip g) g) * (ip f) f
    have s := mul_nonneg b (sq_nonneg (√(2 * T0 g g) * |t| - √(ip g g)))
    --> s : 0 ≤ (ip f) f * (√(2 * (T0 g) g) * |t| - √((ip g) g)) ^ 2
    rw [sub_sq, mul_pow, Real.sq_sqrt (by positivity), Real.sq_sqrt (ip_ps.nn g), sq_abs] at s
    --> s : 0 ≤ (ip f) f * (2 * (T0 g) g * t ^ 2 - 2 * (√(2 * (T0 g) g) * |t|) * √((ip g) g) + (ip g) g)
    linarith [mul_le_mul_of_nonneg_left p (abs_nonneg t), mul_le_mul_of_nonneg_left (neg_abs_le t) q]
  --> this : |(D2 ((mul1 f) G)) ((mul1 f) G)| ≤ √((ip f) f * (2 * (T1 G) G)) * √((ip f) f * (ip G) G)
  rw [← Real.sqrt_mul (by positivity), mul_mul_mul_comm, Real.sqrt_mul (mul_self_nonneg _), Real.sqrt_mul_self b] at this
  --> this : |(D2 ((mul1 f) G)) ((mul1 f) G)| ≤ (ip f) f * √(2 * (T1 G) G * (ip G) G)
  exact (Real.sqrt_le_sqrt ((le_abs_self _).trans this)).trans_eq (Real.sqrt_mul b _)
lemma JJ_le (ρ F G) : |JJ ρ F G| ≤ C1 F * nr G * m1 ρ := by rw [JJ_eq, den_comm]; /-> ⊢ |((D1 w12) (den G F)) ρ| ≤ C1 F * nr G * m1 ρ -/ exact (D1_ps.cs _ _).trans (mle (m1_den _ _) le_rfl)
lemma JJ_symm (ρ F G) : JJ ρ F G = JJ ρ G F := B_symm _ _ _
lemma JJ_sub (ρ σ F G) : JJ (ρ - σ) F G = JJ ρ F G - JJ σ F G := by simp only [JJ_eq, map_sub]
lemma JJ_apx (ρ ρ' F F' G G') : |JJ ρ F G - JJ ρ' F' G'| ≤ C1 G * nr F * m1 (ρ - ρ') + (C1 G * nr (F - F') + C1 F' * nr (G - G')) * m1 ρ' :=
  acg (aadd (JJ_le (ρ - ρ') G F) (aadd (JJ_le ρ' G (F - F')) (JJ_le ρ' F' (G - G')))) (by simp [JJ_sub, JJ_symm _ G]) (le_of_eq (by ring))
lemma w_le1 (G) : √(B w12 G G) ≤ C1 G := Real.sqrt_le_sqrt (w12_le1 G)
def Cw (G : V2) : ℝ := √√(min (2 * T1 G G * ip G G) (2 * T2 G G * ip G G))
lemma w_le (G) : √(B w12 G G) ≤ Cw G := Real.sqrt_le_sqrt ((le_min (w12_le1 G) (w12_le2 G)).trans_eq (Monotone.map_min fun _ _ => Real.sqrt_le_sqrt).symm)
lemma Co.g_eq (c : Co) (G) : c.g G = c.h * √(T1 G G + |c.β| * T2 G G + |c.c| * ip G G) + c.a0 * nr G + c.aT * √(T1 G G + T2 G G) + c.a1 * C1 G + c.a2 * C1 (sw G) + c.aw * Cw G := by
  simp only [C1, T1_sw, ip_sw]; /-> ⊢ c.g G = … + c.a1 * √√(2 * (T1 G) G * (ip G) G) + c.a2 * √√(2 * (T2 G) G * (ip G) G) + c.aw * Cw G -/ rfl
lemma Co.at (c : Co) {ω s t n x y : ℝ} (o : 0 ≤ ω) (s0 : 0 ≤ s) (t0 : 0 ≤ t) (a : ω ≤ n) (b : s ≤ x) (e : t ≤ y) : c.f ω s t ≤ c.b n x 0 y 0 := by
  simpa using c.le (N := 1) (x := 1) (y := 0) (z := 0) o zero_le_one (o.trans a) (s0.trans b) le_rfl (t0.trans e) le_rfl zero_le_one le_rfl le_rfl (by simp) (by simpa) (by simpa) (by simpa)
lemma KK_symm (ρ e F G) : KK ρ e F G = KK ρ e G F := by simp only [KK_apply, h1_apply, JJ, B_symm _ F, B_symm _ (sw F), T1_ps.symm F, T1_ps.symm (sw F), ip_symm F]
lemma KK_sw (ρ e F G) : KK ρ e (sw F) (sw G) = KK ρ e F G := by simp only [KK_apply, sw_sw, w12_sw, ip_sw]; /-> ⊢ (h1 (sw F)) (sw G) + ((JJ ρ) (sw F)) (sw G) + ((h1 F) G + ((JJ ρ) F) G) + ((B w12) F) G + -e * (ip F) G = (h1 F) G + ((JJ ρ) F) G + ((h1 (sw F)) (sw G) + ((JJ ρ) (sw F)) (sw G)) + ((B w12) F) G + -e * (ip F) G -/ ring
lemma KK_le (ρ e F G) : |KK ρ e F G| ≤ √(T1 F F + T2 F F) * √(T1 G G + T2 G G) + C1 F * (22 * C1 G + nr G * m1 ρ) + C1 (sw F) * (22 * C1 (sw G) + nr G * m1 ρ) + Cw F * C1 G + |e| * (nr F * nr G) := by
  have c : ∀ a F G, |B (s1.wt (cw a)) F G| ≤ C1 F * C1 G := fun a F G => ((B_ps (by simp)).cs F G).trans (mle (Real.sqrt_le_sqrt (cw_le1 _ _)) (Real.sqrt_le_sqrt (cw_le1 _ _)))
  have s := fun F G => asub (JJ_le ρ F G) (aadd (asc 14 (c (zv zA) F G)) (asc 8 (c (zv zB) F G)))
  --> s : ∀ (F G : V2), |((JJ ρ) F) G - (14 * ((B (s1.wt (cw (zv zA)))) F) G + 8 * ((B (s1.wt (cw (zv zB)))) F) G)| ≤ C1 F * nr G * m1 ρ + (14 * (C1 F * C1 G) + 8 * (C1 F * C1 G))
  exact acg (asub (aadd (aadd (aadd ((T1_ps.add T2_ps).cs F G) (s F G)) (s (sw F) (sw G))) ((w12_ps.cs F G).trans (mle (w_le F) (w_le1 G)))) (amul (le_refl |e|) (ip_cs F G)))
    (by simp only [KK_apply, h1_apply, T1_sw, LinearMap.add_apply]; ring) (le_of_eq (by simp only [LinearMap.add_apply, nr_sw]; /-> ⊢ … + (C1 F * nr G * m1 ρ + (14 * (C1 F * C1 G) + 8 * (C1 F * C1 G))) + (C1 (sw F) * nr G * m1 ρ + (14 * (C1 (sw F) * C1 (sw G)) + 8 * (C1 (sw F) * C1 (sw G)))) + Cw F * C1 G + |e| * (nr F * nr G) = √((T1 F) F + (T2 F) F) * √((T1 G) G + (T2 G) G) + C1 F * (22 * C1 G + nr G * m1 ρ) + … + Cw F * C1 G + |e| * (nr F * nr G) -/ ring))

lemma B_bdd {E : Type} [NormedAddCommGroup E] [NormedSpace ℝ E] [MeasureSpace E] [HS E] {H : E → ℝ} {a C : ℝ} (h : HI H a) (C0 : 0 ≤ C) (f g : V E) (l : ∀ x, |H x| ≤ C * |f x * g x|) : |a| ≤ C * (nr f * nr g) := by
  have := cs_of (a := C * ip f f) (b := a) (c := C * ip g g) (mul_nonneg C0 (ip_ps.nn f)) fun t => by
    --> t : ℝ  ⊢ 0 ≤ C * (ip f) f * (t * t) + 2 * a * t + C * (ip g) g
    refine ((integral_nonneg fun x => ?_).trans_eq ((((hiI one (mulv f f)).mul (C * (t * t))).add (h.mul (2 * t))).add ((hiI one (mulv g g)).mul C)).2).trans_eq (by simp only [ip, B_II]; /-> ⊢ C * (t * t) * (II one) ((mulv f) f) + 2 * t * a + C * (II one) ((mulv g) g) = C * (II one) ((mulv f) f) * (t * t) + 2 * a * t + C * (II one) ((mulv g) g) -/ ring)
    --> x : E  ⊢ 0 x ≤ C * (t * t) * (one x * ((mulv f) f) x) + 2 * t * H x + C * (one x * ((mulv g) g) x)
    have s := mul_nonneg C0 (sq_nonneg (|t * f x| - |g x|)); have k := (abs_le.1 (amul (le_refl |t|) (l x))).1
    --> s : 0 ≤ C * (|t * f x| - |g x|) ^ 2;  k : -(|t| * (C * |f x * g x|)) ≤ t * H x
    rw [sub_sq, sq_abs, sq_abs] at s; simp only [abs_mul, one_apply, mulv_apply, Pi.zero_apply] at s k ⊢; /-> s : 0 ≤ C * ((t * f x) ^ 2 - 2 * (|t| * |f x|) * |g x| + g x ^ 2);  k : -(|t| * (C * (|f x| * |g x|))) ≤ t * H x  ⊢ 0 ≤ C * (t * t) * (1 * (f x * f x)) + 2 * t * H x + C * (1 * (g x * g x)) -/ linarith
  --> this : |a| ≤ √(C * (ip f) f) * √(C * (ip g) g)
  rwa [Real.sqrt_mul C0, Real.sqrt_mul C0, mul_mul_mul_comm, Real.mul_self_sqrt C0] at this

def la : ℝ := 1.000000001 ^ 2
lemma la_pos : 0 < la := by unfold la; /-> ⊢ 0 < 1.000000001 ^ 2 -/ positivity
lemma pot_gv {a : ℝ} (ha : 0 < a) (μ x : Space) : |500000000 * a / π * (1.000000001 ^ 3 * II (cw x) (gv (mul_pos la_pos ha) μ) - II (cw x) (gv ha μ)) - ge a (x - μ)| ≤ 3e-9 := by
  have e : ∀ {a} (h : 0 < a), II (cw x) (gv h μ) = 2 * π / a * ∫ t in (0 : ℝ)..1, exp (-(a * ‖x - μ‖ ^ 2) * t ^ 2) := fun {a} h => by
    --> ha : 0 < a✝;  h : 0 < a
    --> ⊢ (II (cw x)) (gv h μ) = 2 * π / a * ∫ (t : ℝ) in 0..1, rexp (-(a * ‖x - μ‖ ^ 2) * t ^ 2)
    have := rad_c.sh h μ x
    --> this : ∫ (x_1 : Space), (cw 0) (x_1 - x) * ge a (x_1 - μ) = nn a * fc (‖μ - x‖ ^ 2) (1 / a)
    rw [fc_eq _ (by positivity), norm_sub_rev, div_div_eq_mul_div, div_one, mul_comm _ a] at this
    --> this : … = nn a * (2 / √(π * (1 / a)) * ∫ (t : ℝ) in 0..1, rexp (-(a * ‖x - μ‖ ^ 2) * t ^ 2))
    simp only [cw_apply, sub_zero] at this; rw [II_apply]; refine this.trans ?_
    --> this : ∫ (x_1 : Space), ‖x_1 - x‖⁻¹ * ge a (x_1 - μ) = …
    --> ⊢ nn a * (2 / √(π * (1 / a)) * …) = 2 * π / a * ∫ (t : ℝ) in 0..1, rexp (-(a * ‖x - μ‖ ^ 2) * t ^ 2)
    generalize (intervalIntegral _ _ _ _ : ℝ) = z; simp only [nn, mul_one_div]; /-> z : ℝ  ⊢ π / a * √(π / a) * (2 / √(π / a) * z) = 2 * π / a * z -/ field_simp
  have s := intervalIntegral.mul_integral_comp_mul_left (a := 0) (b := 1) (c := 1.000000001) (f := fun t => exp (-(a * ‖x - μ‖ ^ 2) * t ^ 2))
  --> s : 1.000000001 * ∫ (x_1 : ℝ) in 0..1, rexp (-(a * ‖x - μ‖ ^ 2) * (1.000000001 * x_1) ^ 2) = ∫ (x_1 : ℝ) in 1.000000001 * 0..1.000000001 * 1, rexp (-(a * ‖x - μ‖ ^ 2) * x_1 ^ 2)
  have X0 : 0 ≤ a * ‖x - μ‖ ^ 2 := by positivity
  rw [e, e, ge, neg_mul a, mul_assoc la]; generalize a * ‖x - μ‖ ^ 2 = X at s X0
  --> X : ℝ
  --> s : 1.000000001 * ∫ (x : ℝ) in 0..1, rexp (-X * (1.000000001 * x) ^ 2) = ∫ (x : ℝ) in 1.000000001 * 0..1.000000001 * 1, rexp (-X * x ^ 2)
  --> X0 : 0 ≤ X
  --> ⊢ |500000000 * a / π * (1.000000001 ^ 3 * (2 * π / (la * a) * ∫ (t : ℝ) in 0..1, rexp (-(la * X) * t ^ 2)) - 2 * π / a * ∫ (t : ℝ) in 0..1, rexp (-X * t ^ 2)) - rexp (-X)| ≤ 3e-9
  have b := intervalIntegral.norm_integral_le_of_norm_le_const (a := 1) (b := 1.000000001) (C := 3e-9) (f := fun t => exp (-X * t ^ 2) - exp (-X)) fun t ht => by
    --> t : ℝ;  ht : t ∈ Set.uIoc 1 1.000000001  ⊢ ‖rexp (-X * t ^ 2) - rexp (-X)‖ ≤ 3e-9
    rw [Set.uIoc_of_le (by norm_num)] at ht
    --> ht : t ∈ Set.Ioc 1 1.000000001
    have t1 : 0 ≤ t ^ 2 - 1 := by nlinarith [ht.1]
    rw [Real.norm_eq_abs, abs_of_nonpos (by simp; nlinarith), show -X * t ^ 2 = -X + -X * (t ^ 2 - 1) by ring, exp_add]
    --> ⊢ -(rexp (-X) * rexp (-X * (t ^ 2 - 1)) - rexp (-X)) ≤ 3e-9
    have u : exp (-X) * X ≤ 1 := by rw [exp_neg, inv_mul_le_iff₀ (exp_pos _)]; /-> ⊢ X ≤ rexp X * 1 -/ linarith [add_one_le_exp X]
    nlinarith [mul_le_mul_of_nonneg_left (add_one_le_exp (-X * (t ^ 2 - 1))) (exp_pos (-X)).le, mul_le_mul_of_nonneg_left u t1, ht.1, ht.2]
  --> b : ‖∫ (x : ℝ) in 1..1.000000001, rexp (-X * x ^ 2) - rexp (-X)‖ ≤ 3e-9 * |1.000000001 - 1|
  rw [intervalIntegral.integral_sub (Continuous.intervalIntegrable (by fun_prop) _ _) (by simp),
    ← intervalIntegral.integral_interval_sub_left (a := 0) (Continuous.intervalIntegrable (by fun_prop) _ _) (Continuous.intervalIntegrable (by fun_prop) _ _)] at b
  --> b : ‖((∫ (x : ℝ) in 0..1.000000001, rexp (-X * x ^ 2)) - ∫ (x : ℝ) in 0..1, rexp (-X * x ^ 2)) - ∫ (x : ℝ) in 1..1.000000001, rexp (-X)‖ ≤ 3e-9 * |1.000000001 - 1|
  simp only [mul_zero, mul_one, show ∀ t : ℝ, -X * (1.000000001 * t) ^ 2 = -(la * X) * t ^ 2 from fun t => by unfold la; ring] at s
  --> s : 1.000000001 * ∫ (x : ℝ) in 0..1, rexp (-(la * X) * x ^ 2) = ∫ (x : ℝ) in 0..1.000000001, rexp (-X * x ^ 2)
  rw [← s, intervalIntegral.integral_const] at b
  --> b : ‖((1.000000001 * ∫ (x : ℝ) in 0..1, rexp (-(la * X) * x ^ 2)) - …) - (1.000000001 - 1) • rexp (-X)‖ ≤ 3e-9 * |1.000000001 - 1|
  refine acg (asc 1e9 b) ?_ (by norm_num)
  --> ⊢ … = 1e9 * (((1.000000001 * ∫ (x : ℝ) in 0..1, rexp (-(la * X) * x ^ 2)) - ∫ (x : ℝ) in 0..1, rexp (-X * x ^ 2)) - (1.000000001 - 1) • rexp (-X))
  generalize (∫ t in (0 : ℝ)..1, exp (-(la * X) * t ^ 2)) = u; generalize (∫ t in (0 : ℝ)..1, exp (-X * t ^ 2)) = v; rw [la, smul_eq_mul]; field_simp; /-> u v : ℝ  ⊢ 500000000 * 2 * (1.000000001 * u - v) - rexp (-X) = 1e9 * (1.000000001 * u - v - rexp (-X) * (1.000000001 - 1)) -/ ring

def P1.wid (g : P1) : P1 := ⟨g.c * exp ((1 - la) * (g.z * g.z / g.a)), la * g.a, la * g.z, mul_pos la_pos g.ha⟩
def P2.wid (g : P2) : P2 := ⟨g.c * exp ((1 - la) * (g.p * g.p / g.a)), la * g.a, la * g.b, g.e + (la - 1) * (g.b * g.b / g.a), la * g.p, g.q + (la - 1) * (g.b * g.p / g.a), mul_pos la_pos g.ha,
  (mul_pos la_pos g.hd).trans_eq (by have := g.ha; field_simp; /-> this : 0 < g.a  ⊢ la * (g.a * g.e - g.b ^ 2) = la * (g.a * g.e + g.b ^ 2 * (la - 1) - la * g.b ^ 2) -/ ring)⟩
/-- A charge density whose potential is very close to the mixture. -/
def src1 (A : Mix P1) : Mix P1 := msub (mmap (fun g => P1.sc (500000000 * g.a / π * 1.000000001 ^ 3) g.wid) A) (mmap (fun g => P1.sc (500000000 * g.a / π) g) A)
def src2 (A : Mix P2) : Mix P2 := msub (mmap (fun g => P2.sc (500000000 * g.a / π * 1.000000001 ^ 3) g.wid) A) (mmap (fun g => P2.sc (500000000 * g.a / π) g) A)
def sup1 (A : Mix P1) : ℝ := ∑ i ∈ .range A.n, |(A.p i).c * exp ((A.p i).z * (A.p i).z / (A.p i).a)| * 3e-9
def supJ (A : Mix P1) : ℝ := ∑ i ∈ .range A.n, |(A.p i).ms| * (2 / √(π * (1 / (A.p i).a)))
def sup2 (A : Mix P2) : ℝ := ∑ i ∈ .range A.n, 3e-9 / nn (A.p i).a * √(P1.ov (A.p i).mg (A.p i).mg)
lemma src1_le (A x) : |Jw (ev (src1 A)) x - ev A x| ≤ sup1 A := by
  rw [Jw_apply, src1, ev_msub]; simp only [ev, mmap, Pr.tab_eq, ← Finset.sum_sub_distrib, map_sum, FS.sum_apply]
  --> ⊢ |∑ x_1 ∈ Finset.range A.n, ((II (cw x)) (Ev.ev (P1.sc (500000000 * (A.p x_1).a / π * 1.000000001 ^ 3) (A.p x_1).wid) - Ev.ev (P1.sc (500000000 * (A.p x_1).a / π) (A.p x_1))) - (Ev.ev (A.p x_1)) x)| ≤ sup1 A
  refine asum fun i _ => ?_; generalize A.p i = g
  --> i : ℕ;  x✝ : i ∈ Finset.range A.n;  g : P1
  --> ⊢ |(II (cw x)) (Ev.ev (P1.sc (500000000 * g.a / π * 1.000000001 ^ 3) g.wid) - Ev.ev (P1.sc (500000000 * g.a / π) g)) - (Ev.ev g) x| ≤ |g.c * rexp (g.z * g.z / g.a)| * 3e-9
  have e : g.wid.ev = (g.c * exp (g.z * g.z / g.a)) • gv (mul_pos la_pos g.ha) g.up.μ := by
    have := g.ha; ext r; simp only [P1.ev_apply, P1.wid, FS.smul_apply, gv_apply, ge, mul_assoc, ← exp_add, nsq]; congr 2; simp [P3.μ, P1.up]; field_simp; /-> this : 0 < g.a;  r : Space  ⊢ (1 - la) * g.z ^ 2 + la * g.a * (-(g.a * (r.ofLp 0 ^ 2 + r.ofLp 1 ^ 2 + r.ofLp 2 ^ 2)) + g.z * r.ofLp 2 * 2) = g.z ^ 2 + -(la * (g.a ^ 2 * (r.ofLp 0 ^ 2 + r.ofLp 1 ^ 2) + (g.a * r.ofLp 2 - g.z) ^ 2)) -/ ring
  have f : g.ev = (g.c * exp (g.z * g.z / g.a)) • gv g.ha g.up.μ := by simp [P1.ev, P3.ev, P1.up, sq3]
  refine acg (amul le_rfl (pot_gv g.ha g.up.μ x)) ?_ le_rfl
  --> ⊢ … = g.c * rexp (g.z * g.z / g.a) * (500000000 * g.a / π * (1.000000001 ^ 3 * (II (cw x)) (gv ⋯ g.up.μ) - (II (cw x)) (gv ⋯ g.up.μ)) - ge g.a (x - g.up.μ))
  simp only [Ev.ev, P1.ev_sc, e, f, map_sub, map_smul, FS.smul_apply, gv_apply, smul_eq_mul]; /-> ⊢ 500000000 * g.a / π * 1.000000001 ^ 3 * (g.c * rexp (g.z * g.z / g.a) * (II (cw x)) (gv ⋯ g.up.μ)) - 500000000 * g.a / π * (g.c * rexp (g.z * g.z / g.a) * (II (cw x)) (gv ⋯ g.up.μ)) - g.c * rexp (g.z * g.z / g.a) * ge g.a (x - g.up.μ) = … -/ ring
lemma supJ_le (A x) : |Jw (ev A) x| ≤ supJ A := by
  rw [Jw_apply, ev, map_sum]; refine asum fun i _ => ?_; generalize A.p i = g
  --> i : ℕ;  x✝ : i ∈ Finset.range A.n;  g : P1
  --> ⊢ |(II (cw x)) (Ev.ev g)| ≤ |g.ms| * (2 / √(π * (1 / g.a)))
  have a := g.ha
  --> a : 0 < g.a
  have := rad_c.sh g.ha g.up.μ x; rw [fc_eq _ (by positivity)] at this; simp only [cw_apply, sub_zero] at this
  --> this : ∫ (x_1 : Space), ‖x_1 - x‖⁻¹ * ge g.a (x_1 - g.up.μ) = nn g.a * (2 / √(π * (1 / g.a)) * ∫ (t : ℝ) in 0..1, rexp (-(‖g.up.μ - x‖ ^ 2 / (1 / g.a)) * t ^ 2))
  refine acg (amul (le_refl |g.ms|) (asc (2 / √(π * (1 / g.a))) (mom_bd 1 0 (x := ‖g.up.μ - x‖ ^ 2 / (1 / g.a)) (by positivity)).2 (by positivity))) ?_ (by simp)
  --> ⊢ (II (cw x)) (Ev.ev g) = g.ms * (2 / √(π * (1 / g.a)) * mom 1 0 (‖g.up.μ - x‖ ^ 2 / (1 / g.a)))
  simp only [Ev.ev, P1.ev, P3.ev, map_smul, smul_eq_mul, ← P1.ms_up, P3.ms, ms1, mul_assoc]; congr 2
  --> ⊢ (II (cw x)) (gv ⋯ g.up.μ) = nn g.up.a * (2 / √(π * (1 / g.a)) * mom 1 0 (‖g.up.μ - x‖ ^ 2 / (1 / g.a)))
  exact this.trans (by simp [mom, Numerics.boys, P1.up])
lemma pot_le (A T : Mix P1) (G u) : |JJ (ev (src1 A) + ev T) G u - ip G (mul1 (ev A) u)| ≤ (sup1 A + supJ T) * (nr G * nr u) := by
  have := fun x => aadd (src1_le A x) (supJ_le T x)
  --> this : ∀ (x : Space), |(Jw (ev (src1 A))) x - (ev A) x + (Jw (ev T)) x| ≤ sup1 A + supJ T
  refine B_bdd ((hiI (s1.wt (Jw (ev (src1 A) + ev T))) (mulv G u)).sub (hiI one (mulv G (mul1 (ev A) u)))) ((abs_nonneg _).trans (this 0)) G u fun x =>
    acg (amul (this x.1) le_rfl) (by simp [Jw_apply]; ring) le_rfl
lemma src2_le (A) (φ : V1) (G) : |D2 (ev (src2 A)) (mul1 φ G) - ip (mul1 φ (ev A)) G| ≤ sup2 A * nr φ * nr G := by
  rw [src2, ev_msub]; simp only [ev, mmap, Pr.tab_eq, ← Finset.sum_sub_distrib, map_sum, LinearMap.sum_apply, sup2, Finset.sum_mul]
  --> ⊢ |∑ x ∈ Finset.range A.n, ((D2 (Ev.ev (P2.sc (500000000 * (A.p x).a / π * 1.000000001 ^ 3) (A.p x).wid) - Ev.ev (P2.sc (500000000 * (A.p x).a / π) (A.p x)))) ((mul1 φ) G) - (ip ((mul1 φ) (Ev.ev (A.p x)))) G)| ≤ ∑ i ∈ Finset.range A.n, 3e-9 / nn (A.p i).a * √((A.p i).mg.ov (A.p i).mg) * nr φ * nr G
  refine asum fun i _ => ?_; generalize A.p i = g; simp only [Ev.ev, P2.ev_sc]
  --> i : ℕ;  x✝ : i ∈ Finset.range A.n;  g : P2
  --> ⊢ |(D2 ((500000000 * g.a / π * 1.000000001 ^ 3) • g.wid.ev - (500000000 * g.a / π) • g.ev)) ((mul1 φ) G) - (ip ((mul1 φ) g.ev)) G| ≤ 3e-9 / nn g.a * √(g.mg.ov g.mg) * nr φ * nr G
  have a := g.ha; have N := nn_pos a
  --> a : 0 < g.a;  N : 0 < nn g.a
  have e : ∀ y, s1.sl y g.wid.ev = (g.am * ge (g.det / g.a) (y - zv g.m2)) • gv (mul_pos la_pos g.ha) ((-g.b / g.a) • y + zv (g.p / g.a)) := fun y => by
    --> y : Space
    --> ⊢ (s1.sl y) g.wid.ev = (g.am * ge (g.det / g.a) (y - zv g.m2)) • gv ⋯ ((-g.b / g.a) • y + zv (g.p / g.a))
    ext x; simp only [Split.sl_apply, P2.ev_apply, P2.f, P2.wid, P2.am, FS.smul_apply, gv_apply, ge, mul_assoc, ← exp_add, nsq, inn]; congr 2
    --> x : Space  ⊢ (long)
    rw [g.p_eq, g.q_eq, g.e_eq]; simp; field_simp; ring
  generalize hW : (500000000 * g.a / π * 1.000000001 ^ 3) • g.wid.ev - (500000000 * g.a / π) • g.ev = W
  --> W : V X2;  hW : (500000000 * g.a / π * 1.000000001 ^ 3) • g.wid.ev - (500000000 * g.a / π) • g.ev = W
  --> ⊢ |(D2 W) ((mul1 φ) G) - (ip ((mul1 φ) g.ev)) G| ≤ 3e-9 / nn g.a * √(g.mg.ov g.mg) * nr φ * nr G
  have h := (D2_hi W (mul1 φ G)).sub (s1.hiip (mul1 φ g.ev) G)
  --> h : HI (fun x => ((D1 w12) ((s1.sl x) W)) ((s1.sl x) ((mul1 φ) G)) - (ip ((s1.sl x) ((mul1 φ) g.ev))) ((s1.sl x) G)) ((D2 W) ((mul1 φ) G) - (ip ((mul1 φ) g.ev)) G)
  have l : ∀ y, |D1 w12 (s1.sl y W) (s1.sl y (mul1 φ G)) - ip (s1.sl y (mul1 φ g.ev)) (s1.sl y G)| ≤ |3e-9 / nn g.a * g.mg.ev y| * (nr φ * nr (s1.sl y G)) := fun y => by
    --> y : Space
    --> ⊢ |((D1 w12) ((s1.sl y) W)) ((s1.sl y) ((mul1 φ) G)) - (ip ((s1.sl y) ((mul1 φ) g.ev))) ((s1.sl y) G)| ≤ |3e-9 / nn g.a * g.mg.ev y| * (nr φ * nr ((s1.sl y) G))
    rw [D1_symm, D1_J]; refine B_bdd ((hiI _ _).sub (hiI one (mulv (s1.sl y (mul1 φ g.ev)) (s1.sl y G)))) (abs_nonneg _) _ _ fun x => ?_
    --> x : Space
    --> ⊢ |(Jw ((s1.sl y) W)) x * ((s1.sl y) ((mul1 φ) G)) x - one x * ((mulv ((s1.sl y) ((mul1 φ) g.ev))) ((s1.sl y) G)) x| ≤ |3e-9 / nn g.a * g.mg.ev y| * |φ x * ((s1.sl y) G) x|
    refine acg (amul (amul (le_refl |g.am * ge (g.det / g.a) (y - zv g.m2)|) (pot_gv g.ha ((-g.b / g.a) • y + zv (g.p / g.a)) x)) (le_refl |φ x * s1.sl y G x|)) ?_ (le_of_eq ?_)
    --> ⊢ … = g.am * ge (g.det / g.a) (y - zv g.m2) * (500000000 * g.a / π * (1.000000001 ^ 3 * (II (cw x)) (gv ⋯ ((-g.b / g.a) • y + zv (g.p / g.a))) - (II (cw x)) (gv ⋯ ((-g.b / g.a) • y + zv (g.p / g.a)))) - ge g.a (x - ((-g.b / g.a) • y + zv (g.p / g.a)))) * (φ x * ((s1.sl y) G) x)
    · simp only [← hW, map_sub, map_smul, e, g.sl_ev, Jw_apply, smul_eq_mul]; simp only [mulv_apply, one_apply, Split.sl_apply, mul1_apply, P2.ev_apply, g.f_eq, Split.id_symm]; ring
    --> ⊢ |g.am * ge (g.det / g.a) (y - zv g.m2)| * 3e-9 * |φ x * ((s1.sl y) G) x| = …
    · rw [g.mg_apply, mul_comm (3e-9 / _), mul_assoc _ (nn _), mul_div_cancel₀ _ N.ne', abs_mul _ 3e-9, abs_of_pos (show (0 : ℝ) < 3e-9 by norm_num)]
  generalize hC : 3e-9 / nn g.a = C at l
  --> C : ℝ;  hC : 3e-9 / nn g.a = C;  l : ∀ (y : Space), … ≤ |C * g.mg.ev y| * (nr φ * nr ((s1.sl y) G))
  --> ⊢ |(D2 W) ((mul1 φ) G) - (ip ((mul1 φ) g.ev)) G| ≤ C * √(g.mg.ov g.mg) * nr φ * nr G
  have C0 : 0 ≤ C := hC ▸ by positivity
  rw [P1.ov_eq, mul_right_comm C, ← Real.sqrt_sq (mul_nonneg C0 (nr_nn φ)), ← Real.sqrt_mul (sq_nonneg _)]
  --> ⊢ |(D2 W) ((mul1 φ) G) - (ip ((mul1 φ) g.ev)) G| ≤ √((C * nr φ) ^ 2 * (ip g.mg.ev) g.mg.ev) * nr G
  refine cs_of (mul_nonneg (sq_nonneg _) (ip_ps.nn _)) fun t => ?_
  --> t : ℝ
  --> ⊢ 0 ≤ (C * nr φ) ^ 2 * (ip g.mg.ev) g.mg.ev * (t * t) + 2 * ((D2 W) ((mul1 φ) G) - (ip ((mul1 φ) g.ev)) G) * t + (ip G) G
  refine ((integral_nonneg fun y => ?_).trans_eq ((((hiI one (mulv g.mg.ev g.mg.ev)).mul ((C * nr φ) ^ 2 * (t * t))).add (h.mul (2 * t))).add (s1.hiip G G)).2).trans_eq (by simp only [ip, B_II]; /-> ⊢ (C * nr φ) ^ 2 * (t * t) * (II one) ((mulv g.mg.ev) g.mg.ev) + 2 * t * ((D2 W) ((mul1 φ) G) - (II one) ((mulv ((mul1 φ) g.ev)) G)) + (II one) ((mulv G) G) = (C * nr φ) ^ 2 * (II one) ((mulv g.mg.ev) g.mg.ev) * (t * t) + 2 * ((D2 W) ((mul1 φ) G) - (II one) ((mulv ((mul1 φ) g.ev)) G)) * t + (II one) ((mulv G) G) -/ ring)
  --> y : Space
  --> ⊢ 0 y ≤ (C * nr φ) ^ 2 * (t * t) * (one y * ((mulv g.mg.ev) g.mg.ev) y) + 2 * t * (((D1 w12) ((s1.sl y) W)) ((s1.sl y) ((mul1 φ) G)) - (ip ((s1.sl y) ((mul1 φ) g.ev))) ((s1.sl y) G)) + (ip ((s1.sl y) G)) ((s1.sl y) G)
  have s := sq_nonneg (|t * (C * g.mg.ev y)| * nr φ - nr (s1.sl y G)); have k := (abs_le.1 (amul (le_refl |t|) (l y))).1
  --> s : 0 ≤ (|t * (C * g.mg.ev y)| * nr φ - nr ((s1.sl y) G)) ^ 2
  --> k : -(|t| * (|C * g.mg.ev y| * (nr φ * nr ((s1.sl y) G)))) ≤ t * (((D1 w12) ((s1.sl y) W)) ((s1.sl y) ((mul1 φ) G)) - (ip ((s1.sl y) ((mul1 φ) g.ev))) ((s1.sl y) G))
  rw [sub_sq, mul_pow, sq_abs, nr_sq (s1.sl y G), abs_mul] at s; simp only [one_apply, mulv_apply, Pi.zero_apply] at k ⊢; /-> s : 0 ≤ (t * (C * g.mg.ev y)) ^ 2 * nr φ ^ 2 - 2 * (|t| * |C * g.mg.ev y| * nr φ) * nr ((s1.sl y) G) + (ip ((s1.sl y) G)) ((s1.sl y) G)  ⊢ 0 ≤ (C * nr φ) ^ 2 * (t * t) * (1 * (g.mg.ev y * g.mg.ev y)) + … + (ip ((s1.sl y) G)) ((s1.sl y) G) -/ linarith

namespace Orb
variable (O : Orb)
def oo (i m : ℕ) : V1 := if same i m then O.φ m else 0
def P2 (i : ℕ) : V2 →ₗ[ℝ] V2 := ∑ m ∈ .range 4, tp (O.oo i m) ∘ₗ cn (O.oo i m)
lemma P2_apply (i G) : O.P2 i G = ∑ m ∈ .range 4, tp (O.oo i m) (cn (O.oo i m) G) := by simp [P2]
lemma cn_P2 (i) {m} (h : m ∈ Finset.range 4) (G) : cn (O.oo i m) (O.P2 i G) = cn (O.oo i m) G := by
  rw [P2_apply, map_sum, Finset.sum_eq_single_of_mem m h]
  --> ⊢ (cn (O.oo i m)) ((tp (O.oo i m)) ((cn (O.oo i m)) G)) = (cn (O.oo i m)) G
  · have := Finset.mem_range.1 h; unfold oo; /-> this : m < 4  ⊢ (cn (if same i m then O.φ m else 0)) ((tp (if same i m then O.φ m else 0)) ((cn (if same i m then O.φ m else 0)) G)) = (cn (if same i m then O.φ m else 0)) G -/ split_ifs <;> simp [O.on m this m this]
  --> ⊢ ∀ b ∈ Finset.range 4, b ≠ m → (cn (O.oo i m)) ((tp (O.oo i b)) ((cn (O.oo i b)) G)) = 0
  · intro n hn e; unfold oo; split_ifs with a b <;> try simp
    --> n : ℕ;  hn : n ∈ Finset.range 4;  e : n ≠ m;  a : same i m;  b : same i n
    --> ⊢ (ip (O.φ m)) (O.φ n) = 0 ∨ (cn (O.φ n)) G = 0
    left; /-> ⊢ (ip (O.φ m)) (O.φ n) = 0 -/ rw [O.on m (Finset.mem_range.1 h) n (Finset.mem_range.1 hn) (by omega), if_neg e.symm]
lemma P2_form {b : BF V2} {b' : BF V1} (p : PS b) (h : ∀ F f g, b F (tp f g) = b' (cn f F) g) (i G) :
    b (O.P2 i G) (O.P2 i G) = ∑ m ∈ .range 4, b' (cn (O.oo i m) G) (cn (O.oo i m) G) ∧ ∀ H, b (O.P2 i G + (H - O.P2 i H)) (O.P2 i G + (H - O.P2 i H)) ≤ b (O.P2 i G) (O.P2 i G) + b H H := by
  have e : ∀ F G, b F (O.P2 i G) = ∑ m ∈ .range 4, b' (cn (O.oo i m) F) (cn (O.oo i m) G) := fun F G => by simp only [O.P2_apply, map_sum, h]
  have f : ∀ F G, b (O.P2 i F) (O.P2 i G) = b F (O.P2 i G) := fun F G => by rw [e, e]; /-> F : V2  ⊢ ∑ m ∈ Finset.range 4, (b' ((cn (O.oo i m)) ((O.P2 i) F))) ((cn (O.oo i m)) G) = ∑ m ∈ Finset.range 4, (b' ((cn (O.oo i m)) F)) ((cn (O.oo i m)) G) -/ exact Finset.sum_congr rfl fun m hm => by rw [O.cn_P2 i hm]
  refine ⟨by rw [f, e], fun H => ?_⟩
  --> H : V2
  have := p.nn (O.P2 i H)
  --> this : 0 ≤ (b ((O.P2 i) H)) ((O.P2 i) H)
  simp only [map_add, map_sub, LinearMap.add_apply, LinearMap.sub_apply, p.symm (O.P2 i _) H, p.symm (O.P2 i G) (O.P2 i H), f H] at this ⊢; /-> this : 0 ≤ (b H) ((O.P2 i) H)  ⊢ (b ((O.P2 i) G)) ((O.P2 i) G) + ((b H) ((O.P2 i) G) - (b H) ((O.P2 i) G)) + ((b H) ((O.P2 i) G) + ((b H) H - (b H) ((O.P2 i) H)) - ((b H) ((O.P2 i) G) + ((b H) ((O.P2 i) H) - (b H) ((O.P2 i) H)))) ≤ … -/ linarith
def QQ (i j : ℕ) (u : V2) : V2 := u - (O.P2 i u + (sw (O.P2 j (sw u)) - O.P2 i (sw (O.P2 j (sw u)))))
lemma QQ_sw (i j u) : sw (O.QQ i j u) = O.QQ j i (sw u) := by
  have : sw (O.P2 i (sw (O.P2 j (sw u)))) = O.P2 j (sw (O.P2 i u)) := by
    simp only [P2_apply, map_sum, sw_tp, cn_tp, map_smul]; rw [Finset.sum_comm]; refine Finset.sum_congr rfl fun m _ => Finset.sum_congr rfl fun n _ => ?_
    --> m : ℕ;  x✝¹ : m ∈ Finset.range 4;  n : ℕ;  x✝ : n ∈ Finset.range 4
    --> ⊢ (ip (O.oo i m)) ((cn (O.oo j n)) (sw u)) • (tp (O.oo j n)) (O.oo i m) = (ip (O.oo j n)) ((cn (O.oo i m)) u) • (tp (O.oo j n)) (O.oo i m)
    rw [ip_symm, ← ip_tp1, ip_cn, ip_symm]
  simp only [QQ, map_sub, map_add, sw_sw, this]; /-> ⊢ sw u - (sw ((O.P2 i) u) + ((O.P2 j) (sw u) - (O.P2 j) (sw ((O.P2 i) u)))) = sw u - ((O.P2 j) (sw u) + (sw ((O.P2 i) u) - (O.P2 j) (sw ((O.P2 i) u)))) -/ abel
lemma QQ_perp {i m : ℕ} (h : m < 4) (s : same i m) (j u) : cn (O.φ m) (O.QQ i j u) = 0 := by
  have := O.cn_P2 i (Finset.mem_range.2 h); rw [oo, if_pos s] at this; /-> this : ∀ (G : V2), (cn (O.φ m)) ((O.P2 i) G) = (cn (O.φ m)) G -/ simp [QQ, this]
lemma QQ_asy (i j u) : asy i j (O.QQ i j (asy i j u)) = O.QQ i j (asy i j u) := by
  rw [asy_apply]; split_ifs with h; swap; /-> h : ¬same i j  ⊢ O.QQ i j ((asy i j) u) = O.QQ i j ((asy i j) u) -/ rfl
  --> h : same i j
  --> ⊢ (1 / 2) • (O.QQ i j ((asy i j) u) - sw (O.QQ i j ((asy i j) u))) = O.QQ i j ((asy i j) u)
  have : O.P2 j = O.P2 i := by simp only [P2, oo, show ∀ m, same j m ↔ same i m from fun m => by omega]
  rw [QQ_sw, sw_asy h]; simp only [QQ, this, map_neg]; /-> ⊢ (1 / 2) • ((asy i j) u - ((O.P2 i) ((asy i j) u) + (sw ((O.P2 i) (sw ((asy i j) u))) - (O.P2 i) (sw ((O.P2 i) (sw ((asy i j) u)))))) - (-(asy i j) u - (-(O.P2 i) ((asy i j) u) + (-sw ((O.P2 i) (sw ((asy i j) u))) - -(O.P2 i) (sw ((O.P2 i) (sw ((asy i j) u)))))))) = (asy i j) u - ((O.P2 i) ((asy i j) u) + (sw ((O.P2 i) (sw ((asy i j) u))) - (O.P2 i) (sw ((O.P2 i) (sw ((asy i j) u)))))) -/ module
lemma QQ_le (i j u) : ip (u - O.QQ i j u) (u - O.QQ i j u) ≤ ∑ m ∈ .range 4, nr (cn (O.oo i m) u) ^ 2 + ∑ m ∈ .range 4, nr (cn (O.oo j m) (sw u)) ^ 2 ∧
    T2 (u - O.QQ i j u) (u - O.QQ i j u) ≤ ∑ m ∈ .range 4, T0 (cn (O.oo i m) u) (cn (O.oo i m) u) + (∑ m ∈ .range 4, √(T0 (O.oo j m) (O.oo j m)) * nr (cn (O.oo j m) (sw u))) ^ 2 := by
  rw [QQ, sub_sub_cancel]
  --> ⊢ (ip ((O.P2 i) u + (sw ((O.P2 j) (sw u)) - (O.P2 i) (sw ((O.P2 j) (sw u)))))) ((O.P2 i) u + (sw ((O.P2 j) (sw u)) - (O.P2 i) (sw ((O.P2 j) (sw u))))) ≤ … ∧ (T2 ((O.P2 i) u + (sw ((O.P2 j) (sw u)) - (O.P2 i) (sw ((O.P2 j) (sw u)))))) ((O.P2 i) u + (sw ((O.P2 j) (sw u)) - (O.P2 i) (sw ((O.P2 j) (sw u))))) ≤ …
  refine ⟨((O.P2_form ip_ps ip_cn i u).2 _).trans_eq (by simp only [ip_sw, (O.P2_form ip_ps ip_cn _ _).1, nr_sq]), ((O.P2_form T2_ps T2_cn i u).2 _).trans ?_⟩
  --> ⊢ (T2 ((O.P2 i) u)) ((O.P2 i) u) + (T2 (sw ((O.P2 j) (sw u)))) (sw ((O.P2 j) (sw u))) ≤ …
  rw [(O.P2_form T2_ps T2_cn i u).1, T2_sw, P2_apply]; refine add_le_add le_rfl (Real.sqrt_le_iff.1 ((T1_ps.tri_sum _ _).trans_eq ?_)).2
  --> ⊢ ∑ i ∈ Finset.range 4, √((T1 ((tp (O.oo j i)) ((cn (O.oo j i)) (sw u)))) ((tp (O.oo j i)) ((cn (O.oo j i)) (sw u)))) = ∑ m ∈ Finset.range 4, …
  simp only [T1_tp, Real.sqrt_mul (T0_ps.nn _), nr]
end Orb

def Tr.YZ (X : Tr) (i j k l : ℕ) : V2 := X.Y0 i j + X.Z i j k + X.Z i j l
def Tr.zz (X : Tr) (i j m : ℕ) : V1 := if same i m then X.z i j m else 0
lemma Tr.YZ_eq (X : Tr) (i j k l) : X.YZ i j k l = asy i j (tp (X.y i j) (X.φ j) + tp (X.φ i) (X.y j i) + tp (X.φ k) (X.zz i j k) + tp (X.φ l) (X.zz i j l)) := by
  simp only [YZ, Y0, Z, zz, map_add]; /-> ⊢ (((asy i j) ((tp (X.y i j)) (X.φ j)) + (asy i j) ((tp (X.φ i)) (X.y j i)) + if same i k then (asy i j) ((tp (X.φ k)) (X.z i j k)) else 0) + if same i l then (asy i j) ((tp (X.φ l)) (X.z i j l)) else 0) = (asy i j) ((tp (X.y i j)) (X.φ j)) + (asy i j) ((tp (X.φ i)) (X.y j i)) + (asy i j) ((tp (X.φ k)) (if same i k then X.z i j k else 0)) + (asy i j) ((tp (X.φ l)) (if same i l then X.z i j l else 0)) -/ split_ifs <;> simp
lemma Tr.ρ_asy (X : Tr) (i j k l) {U} (a : asy i j U = U) (G) : X.ρ i j k l U (asy i j G) = X.ρ i j k l U G := by
  simp only [ρ_apply]; rw [← YZ]; /-> ⊢ ((KK (X.n k + X.n l) (X.e i j k l)) ((asy i j) G)) U + ((B w12) ((asy i j) G)) (X.Φ i j) - (ip ((asy i j) G)) (X.YZ i j k l) = ((KK (X.n k + X.n l) (X.e i j k l)) G) U + ((B w12) G) (X.Φ i j) - (ip G) (X.YZ i j k l) -/ simp only [YZ_eq, Φ, asy_adj _ _ (KK_sw _ _), asy_adj _ _ ip_sw, asy_adj _ _ w12_sw, asy_asy, a]

lemma triple {i j k l : Fin 4} (h : Dist i j k l) {φ q : V1} (n : nr q = 1) (U u m : V2) (φ' y y' : V1) (c : ℝ) {F : V4} (z : ∀ G, ip F (tm i j k l G (tp φ q)) = 0) :
    |WW i k F (tm i j k l U (tp φ q)) - ip F (tm i j k l U (tp y q))| ≤
      (√(D1 w12 (den u u) (mulv φ' φ') - 2 * (ip u m * ip φ' φ' + ip u u * ip φ' y') + (D1 r12 (den m m) (mulv φ' φ') + 2 * D1 r12 (den m u) (mulv φ' y') + D1 r12 (den u u) (mulv y' y')))
        + (nr (φ - φ') * C1 U + C0 φ' * nr (U - u))) * √(WW i k F F) + (nr m * nr (φ - φ') + nr U * nr (y - c • φ - y') + nr (U - u) * nr y') * nr F := by
  have q1 : ip q q = 1 := by rw [← nr_sq, n, one_pow]
  have nt : ∀ G f, |ip F (tm i j k l G (tp f q))| ≤ nr F * (nr G * nr f) := fun G f => (ip_cs _ _).trans_eq (by simp [nr, ip_tt h, q1, Real.sqrt_mul (ip_ps.nn G)])
  have ew : (sp2 h.jk).wt w12 = ww i k := by ext; /-> x✝ : X4  ⊢ ((sp2 ⋯).wt w12) x✝ = (ww i k) x✝ -/ simp
  have rr : ∀ G U p p', B ((sp2 h.jk).wt r12) (tm i j k l G (tp p q)) (tm i j k l U (tp p' q)) = D1 r12 (den G U) (mulv p p') := fun G U p p' => by
    --> G : V2;  p p' : V Space
    --> ⊢ ((B ((sp2 ⋯).wt r12)) (((tm i j k l) G) ((tp p) q))) (((tm i j k l) U) ((tp p') q)) = ((D1 r12) (den G U)) ((mulv p) p')
    rw [B_apply, (sp2 h.jk.fl).fub (wint _ (vdec _) (vdec _)), D1_apply]; congr 1; ext r
    --> r : X2
    --> ⊢ ∫ (x : X2), ((sp2 ⋯).wt r12) ((sp2 ⋯).e.symm (x, r)) * ((((tm i j k l) G) ((tp p) q)) ((sp2 ⋯).e.symm (x, r)) * (((tm i j k l) U) ((tp p') q)) ((sp2 ⋯).e.symm (x, r))) = r12 r * ((den G U) r.1 * ((mulv p) p') r.2)
    refine Eq.trans ?_ ((integral_prod_mul (μ := volume) (ν := volume) (fun y => r12 r * (p r.2 * p' r.2) * (G (r.1, y) * U (r.1, y))) fun y => q y * q y).trans ?_)
    --> ⊢ … = ∫ (z : Space × Space), r12 r * (p r.2 * p' r.2) * (G (r.1, z.1) * U (r.1, z.1)) * (q z.2 * q z.2) ∂volume.prod volume
    · refine integral_congr_ae (.of_forall fun x => ?_); simp [tm_apply h, sp2_symm, h.ne]; /-> x : X2  ⊢ ‖r.1 - r.2‖ * (G (r.1, x.1) * (p r.2 * q x.2) * (U (r.1, x.1) * (p' r.2 * q x.2))) = ‖r.1 - r.2‖ * (p r.2 * p' r.2) * (G (r.1, x.1) * U (r.1, x.1)) * (q x.2 * q x.2) -/ ring
    --> ⊢ (∫ (x : Space), r12 r * (p r.2 * p' r.2) * (G (r.1, x) * U (r.1, x))) * ∫ (y : Space), q y * q y = …
    · rw [← ip_apply, q1, integral_const_mul]; simp [den, marg_apply]; /-> ⊢ ‖r.1 - r.2‖ * (p r.2 * p' r.2) * ∫ (a : Space), G (r.1, a) * U (r.1, a) = ‖r.1 - r.2‖ * ((∫ (x : Space), G (r.1, x) * U (r.1, x)) * (p r.2 * p' r.2)) -/ ring
  have a := (w12_rec.wt (sp2 h.jk)).cs F (tm i j k l u (tp φ' q)) (tm i j k l m (tp φ' q) + tm i j k l u (tp y' q))
  rw [ew, ← WW] at a
  simp only [map_add, LinearMap.add_apply, rr, WW_dir h, ip_tt h, ip_tp, q1, mul_one, JJ_eq, den_comm u m, mulv_comm y' φ'] at a
  --> a : |((WW i k) F) (((tm i j k l) u) ((tp φ') q)) - ((ip F) (((tm i j k l) m) ((tp φ') q)) + (ip F) (((tm i j k l) u) ((tp y') q)))| ≤ √(((WW i k) F) F) * √(((D1 w12) (den u u)) ((mulv φ') φ') - 2 * ((ip u) m * (ip φ') φ' + (ip u) u * (ip φ') y') + (((D1 r12) (den m m)) ((mulv φ') φ') + ((D1 r12) (den m u)) ((mulv φ') y') + (((D1 r12) (den m u)) ((mulv φ') y') + ((D1 r12) (den u u)) ((mulv y') y'))))
  rw [show ∀ a b c : ℝ, a + b + (b + c) = a + 2 * b + c by intros; ring] at a
  --> a : … ≤ √(((WW i k) F) F) * √(… + (((D1 r12) (den m m)) ((mulv φ') φ') + 2 * ((D1 r12) (den m u)) ((mulv φ') y') + ((D1 r12) (den u u)) ((mulv y') y')))
  have w : ∀ G f, |WW i k F (tm i j k l G (tp f q))| ≤ √(WW i k F F) * √(D1 w12 (den G G) (mulv f f)) := fun G f => by
    --> G : V2;  f : V Space
    --> ⊢ |((WW i k) F) (((tm i j k l) G) ((tp f) q))| ≤ √(((WW i k) F) F) * √(((D1 w12) (den G G)) ((mulv f) f))
    simpa only [WW_dir h, q1, mul_one, JJ_eq] using (WW_ps i k).cs F (tm i j k l G (tp f q))
  have dl : ∀ {a b : V1} {C : ℝ}, (∀ x, 0 ≤ a x) → (∀ x, II (cw x) b ≤ √C) → √(D1 w12 a b) ≤ √√C * √(II one a) := fun {a b C} p l =>
    (Real.sqrt_le_sqrt ((D1_J a b).trans_le ((hiI (Jw b) a).le ((hiI one a).mul √C) fun x => by simpa [Jw_apply] using mul_le_mul_of_nonneg_right (l x) (p x)))).trans_eq (Real.sqrt_mul (Real.sqrt_nonneg _) _)
  have w1 : _ ≤ _ * (C1 U * nr (φ - φ')) := (w U (φ - φ')).trans (mle le_rfl (D1_symm .. ▸ dl (fun _ => mul_self_nonneg _) fun x => (B_den ..).symm.trans_le (cw_le1 x U)))
  --> w1 : |((WW i k) F) (((tm i j k l) U) ((tp (φ - φ')) q))| ≤ √(((WW i k) F) F) * (C1 U * nr (φ - φ'))
  have w2 := (w (U - u) φ').trans (mle le_rfl (dl (b := mulv φ' φ') (fun _ => (ip_ps.nn _).trans_eq (den_apply ..).symm) fun x => hyd0 x φ'))
  --> w2 : |((WW i k) F) (((tm i j k l) (U - u)) ((tp φ') q))| ≤ √(((WW i k) F) F) * (√√(2 * (T0 φ') φ' * (ip φ') φ') * √((II one) (den (U - u) (U - u))))
  rw [den_one] at w2
  --> w2 : … ≤ √(((WW i k) F) F) * (√√(2 * (T0 φ') φ' * (ip φ') φ') * √((ip (U - u)) (U - u)))
  refine acg (asub (aadd (aadd a w1) w2) (aadd (aadd (nt m (φ - φ')) (nt U (y - c • φ - y'))) (nt (U - u) y'))) ?_ (le_of_eq (by simp only [C0, cc, nr]; ring))
  --> ⊢ … = ((WW i k) F) (((tm i j k l) u) ((tp φ') q)) - ((ip F) (((tm i j k l) m) ((tp φ') q)) + (ip F) (((tm i j k l) u) ((tp y') q))) + ((WW i k) F) (((tm i j k l) U) ((tp (φ - φ')) q)) + ((WW i k) F) (((tm i j k l) (U - u)) ((tp φ') q)) - ((ip F) (((tm i j k l) m) ((tp (φ - φ')) q)) + (ip F) (((tm i j k l) U) ((tp (y - c • φ - y')) q)) + (ip F) (((tm i j k l) (U - u)) ((tp y') q)))
  simp only [map_sub, map_smul, LinearMap.sub_apply, LinearMap.smul_apply, z, smul_zero]; /-> ⊢ … = … + (((WW i k) F) (((tm i j k l) U) ((tp φ) q)) - ((WW i k) F) (((tm i j k l) U) ((tp φ') q))) + (((WW i k) F) (((tm i j k l) U) ((tp φ') q)) - ((WW i k) F) (((tm i j k l) u) ((tp φ') q))) - (0 - (ip F) (((tm i j k l) m) ((tp φ') q)) + ((ip F) (((tm i j k l) U) ((tp y) q)) - 0 - (ip F) (((tm i j k l) U) ((tp y') q))) + ((ip F) (((tm i j k l) U) ((tp y') q)) - (ip F) (((tm i j k l) u) ((tp y') q)))) -/ ring
end Two

section Num
@[simp] def fnN (f : ℕ → ℕ → ℕ) (i j : ℕ) : ℕ := f i j
def mf2 (f : ℕ → ℕ → Mix P2) (i j : ℕ) : Mix P2 := ⟨fnN (fun i j => (f i j).n) i j, fun t => ⟨fn3 (fun i j t => ((f i j).p t).c) i j t, fn3 (fun i j t => ((f i j).p t).a) i j t,
  fn3 (fun i j t => ((f i j).p t).b) i j t, fn3 (fun i j t => ((f i j).p t).e) i j t, fn3 (fun i j t => ((f i j).p t).p) i j t, fn3 (fun i j t => ((f i j).p t).q) i j t, P2.ha _, P2.hd _⟩⟩
@[simp] lemma mf2_eq (f i j) : mf2 f i j = f i j := rfl
def fi (i j : ℕ) : ℕ := if same i j ∧ j < i then j else i
def fj (i j : ℕ) : ℕ := if same i j ∧ j < i then i else j
def u2 (f : ℕ → ℕ → ℝ) := fn2 fun i j => t2 (fun i j => if same i j ∧ j < i then 0 else f i j) (fi i j) (fj i j)
def u3 (f : ℕ → ℕ → ℕ → ℝ) := fn3 fun i j k => t3 (fun i j k => if same i j ∧ j < i then 0 else f i j k) (fi i j) (fj i j) k
lemma fij (i j) : ¬(same (fi i j) (fj i j) ∧ fj i j < fi i j) := by unfold fi fj; /-> ⊢ ¬(same (if same i j ∧ j < i then j else i) (if same i j ∧ j < i then i else j) ∧ (if same i j ∧ j < i then i else j) < if same i j ∧ j < i then j else i) -/ split_ifs <;> omega
lemma u2_eq (f i j) : u2 f i j = f (fi i j) (fj i j) := by simp only [u2, fn2, t2_eq, if_neg (fij i j)]
lemma u3_eq (f i j k) : u3 f i j k = f (fi i j) (fj i j) k := by simp only [u3, fn3, t3_eq, if_neg (fij i j)]
def ok (i j : ℕ) : ℕ := if i ≠ 0 ∧ j ≠ 0 then 0 else if i ≠ 1 ∧ j ≠ 1 then 1 else 2
def ol (i j : ℕ) : ℕ := if i ≠ 3 ∧ j ≠ 3 then 3 else if i ≠ 2 ∧ j ≠ 2 then 2 else 1
lemma okl {i j k l : Fin 4} (h : Dist i j k l) (o : (k : ℕ) < l) : ok i j = k ∧ ol i j = l := by revert i j k l; /-> ⊢ ∀ {i j k l : Fin 4}, Dist i j k l → ↑k < ↑l → ok ↑i ↑j = ↑k ∧ ol ↑i ↑j = ↑l -/ decide
lemma ok_comm (i j) : ok j i = ok i j ∧ ol j i = ol i j := by simp only [ok, ol, and_comm, and_self]

def full (i j : ℕ) (A : Mix P2) : Mix P2 := cat (msc (if same i j then 1 / 2 else 1) A) (mif (same i j) (msc (-(1 / 2)) (msw A)))
@[simp] lemma ev_full (i j A) : ev (full i j A) = asy i j (ev A) := by simp only [full, ev_cat, ev_msc, ev_mif, ev_msw, asy_apply]; /-> ⊢ ((if same i j then 1 / 2 else 1) • ev A + if same i j then -(1 / 2) • sw (ev A) else 0) = if same i j then (1 / 2) • (ev A - sw (ev A)) else ev A -/ split_ifs <;> module
def qas (i j : ℕ) (k : P2 → P2 → ℝ) (A : Mix P2) : ℝ := qsum (fun p q => if same i j then k p q - k p q.swp else k p q) A / nij i j
lemma qas_eq {k : P2 → P2 → ℝ} (w : Wt X2) (s : ∀ F G, B w (sw F) (sw G) = B w F G) (h : ∀ g f, k g f = B w g.ev f.ev) (i j A) : qas i j k A = B w (asy i j (ev A)) (asy i j (ev A)) := by
  rw [asy_adj _ _ s, asy_asy, asy_apply, qas, nij]; split_ifs; swap; /-> h✝ : ¬same i j  ⊢ qsum (fun p q => k p q) A / 1 = ((B w) (ev A)) (ev A) -/ exact (div_one _).trans (qsum_eq _ (B_symm _) h A)
  --> h✝ : same i j
  --> ⊢ qsum (fun p q => k p q - k p q.swp) A / 2 = ((B w) (ev A)) ((1 / 2) • (ev A - sw (ev A)))
  rw [qsum_eq ((B w).compl₂ (LinearMap.id - sw)) (fun f g => by simp [B_symm _ f, ← s g (sw f)]) fun g f => by simp [h, P2.ev_swp, Ev.ev]]; simp; /-> ⊢ (((B w) (ev A)) (ev A) - ((B w) (ev A)) (sw (ev A))) / 2 = 2⁻¹ * (((B w) (ev A)) (ev A) - ((B w) (ev A)) (sw (ev A))) -/ ring
@[simp] lemma qas_ov (i j A) : qas i j P2.ov A = ip (asy i j (ev A)) (asy i j (ev A)) := qas_eq one ip_sw P2.ov_eq ..
@[simp] lemma qas_w (i j A) : qas i j (P2.rel fc) A = B w12 (asy i j (ev A)) (asy i j (ev A)) := qas_eq _ w12_sw (fun g h => P2.rel_eq g h rad_c) ..
@[simp] lemma qas_r (i j A) : qas i j (P2.rel fr) A = B r12 (asy i j (ev A)) (asy i j (ev A)) := qas_eq r12 (B_sw _ _ (by simp [norm_sub_rev])) (fun g h => P2.rel_eq g h rad_r) ..
def hM (A C : Mix P1) : ℝ := dsum P1.kin A C - 14 * dsum (P1.rad fc zA) A C - 8 * dsum (P1.rad fc zB) A C
@[simp] lemma hM_eq (A C) : hM A C = h0 (ev A) (ev C) := by simp only [hM, h0_apply, VA, VB, d_kin1, d_c1]
def nM (A : Mix P1) : ℝ := √(qsum P1.ov A)
def nM2 (A : Mix P2) : ℝ := √(qsum P2.ov A)
def cM (A : Mix P1) : ℝ := √√(2 * qsum P1.kin A * qsum P1.ov A)
def cM2 (A : Mix P2) : ℝ := √√(2 * qsum P2.kin A * qsum P2.ov A)
def dM (A : Mix P1) : ℝ := √(qsum P1.two A)
@[simp] lemma nM_eq (A) : nM A = nr (ev A) := by rw [nM, q_ov1]; /-> ⊢ √((ip (ev A)) (ev A)) = nr (ev A) -/ rfl
@[simp] lemma nM2_eq (A) : nM2 A = nr (ev A) := by rw [nM2, q_ov2]; rfl
@[simp] lemma cM_eq (A) : cM A = C0 (ev A) := by rw [cM, q_ov1, q_kin1]; /-> ⊢ √√(2 * (T0 (ev A)) (ev A) * (ip (ev A)) (ev A)) = C0 (ev A) -/ rfl
@[simp] lemma cM2_eq (A) : cM2 A = C1 (ev A) := by rw [cM2, q_ov2, q_kin2]; /-> ⊢ √√(2 * (T1 (ev A)) (ev A) * (ip (ev A)) (ev A)) = C1 (ev A) -/ rfl
@[simp] lemma dM_eq (A) : dM A = m1 (ev A) := by rw [dM, q_two]; /-> ⊢ √(((D1 w12) (ev A)) (ev A)) = m1 (ev A) -/ rfl
lemma asy_sw (i j G) : asy j i (sw G) = sw (asy i j G) := by simp only [asy_apply, show same j i ↔ same i j from eq_comm]; /-> ⊢ (if same i j then (1 / 2) • (sw G - sw (sw G)) else sw G) = sw (if same i j then (1 / 2) • (G - sw G) else G) -/ split_ifs <;> simp
lemma FT_sw (k θ G) : pg2.FT k θ (io (sw G)) = pg2.FT (k.2, k.1) θ (io G) := by
  rw [← (pg2.hiF ..).2, ← (pg2.hiF ..).2, s2.int_eq]; congr 1; ext ⟨x, y⟩; /-> x y : Space  ⊢ (io (sw G)) (s2.e.symm (x, y)) * cos (pg2.b k (s2.e.symm (x, y)) + θ) = (fun x => (io G) x * cos (pg2.b (k.2, k.1) x + θ)) (x, y) -/ simp [pg2, add_comm (inner ℝ k.1 y)]
lemma flowA {i j : ℕ} {β : ℝ} (h : same i j → β = 1) (A : Mix P2) : Flow pg2 (fun k => q1 k + |β| * q2 k) (asy i j (ev A)) fun t => asy i j (ev (mmap (P2.heat t (t * β)) A)) := by
  refine ⟨ev_full i j A ▸ (flow2 β _).1, fun t => ⟨(ev_full i j _).subst (flow2 β _).1, fun k θ => ?_⟩⟩
  --> t : ℝ;  k : X2;  θ : ℝ
  --> ⊢ (pg2.FT k θ) (io ((fun t => …) t)) = (fun k => rexp (-(|t| * (fun k => q1 k + |β| * q2 k) k))) k * (pg2.FT k θ) (io ((asy i j) (ev A)))
  have := ((flow2 β A).2 t).2
  --> this : ∀ (k : X2) (θ : ℝ), (pg2.FT k θ) (io ((fun t => ev (mmap (P2.heat t (t * β)) A)) t)) = (fun k => rexp (-(|t| * (fun k => q1 k + |β| * q2 k) k))) k * (pg2.FT k θ) (io (ev A))
  simp only [asy_apply]; split_ifs with e; swap; /-> e : ¬same i j  ⊢ (pg2.FT k θ) (io (ev (mmap (P2.heat t (t * β)) A))) = rexp (-(|t| * (q1 k + |β| * q2 k))) * (pg2.FT k θ) (io (ev A)) -/ exact this k θ
  --> e : same i j
  --> ⊢ (pg2.FT k θ) (io ((1 / 2) • (ev (mmap (P2.heat t (t * β)) A) - sw (ev (mmap (P2.heat t (t * β)) A))))) = rexp (-(|t| * (q1 k + |β| * q2 k))) * (pg2.FT k θ) (io ((1 / 2) • (ev A - sw (ev A))))
  simp only [map_smul, map_sub, FT_sw, this, smul_eq_mul]; simp only [h e, abs_one, one_mul, q1_eq, q2_eq, add_comm (‖k.2‖ ^ 2 / 2)]; /-> ⊢ 1 / 2 * (rexp (-(|t| * (‖k.1‖ ^ 2 / 2 + ‖k.2‖ ^ 2 / 2))) * (pg2.FT k θ) (io (ev A)) - rexp (-(|t| * (‖k.1‖ ^ 2 / 2 + ‖k.2‖ ^ 2 / 2))) * (pg2.FT (k.2, k.1) θ) (io (ev A))) = rexp (-(|t| * (‖k.1‖ ^ 2 / 2 + ‖k.2‖ ^ 2 / 2))) * (1 / 2 * ((pg2.FT k θ) (io (ev A)) - (pg2.FT (k.2, k.1) θ) (io (ev A)))) -/ ring
def hn (i j : ℕ) (β : ℝ) (M : Maj) (A : Mix P2) : ℝ := √(∑ t ∈ .range M.J, |M.w t| * qas i j P2.ov (mmap (P2.heat (M.t t / 2) (M.t t / 2 * β)) A))
lemma hn_le {i j : ℕ} {β : ℝ} (h : same i j → β = 1) {M : Maj} (o : M.ok) (A G) : |ip G (asy i j (ev A))| ≤ √(T1 G G + |β| * T2 G G + |M.c| * ip G G) * hn i j β M A := by
  have := T1_ps.nn G; have := T2_ps.nn G; have := ip_ps.nn G
  --> this✝¹ : 0 ≤ (T1 G) G;  this✝ : 0 ≤ (T2 G) G;  this : 0 ≤ (ip G) G
  refine cs_of (by positivity) fun t => ?_
  --> t : ℝ
  --> ⊢ 0 ≤ … * (t * t) + 2 * (ip G) ((asy i j) (ev A)) * t + ∑ t ∈ Finset.range M.J, |M.w t| * qas i j P2.ov (mmap (P2.heat (M.t t / 2) (M.t t / 2 * β)) A)
  simp only [qas_ov, abs_of_pos o.1]; /-> ⊢ 0 ≤ ((T1 G) G + |β| * (T2 G) G + M.c * (ip G) G) * (t * t) + 2 * (ip G) ((asy i j) (ev A)) * t + ∑ x ∈ Finset.range M.J, |M.w x| * (ip ((asy i j) (ev (mmap (P2.heat (M.t x / 2) (M.t x / 2 * β)) A)))) ((asy i j) (ev (mmap (P2.heat (M.t x / 2) (M.t x / 2 * β)) A))) -/ exact (flowA h A).heat (dom2 β) (q12_nn β) o G t

/-- A sum of four products of orbitals. -/
structure Sep where
  p : ℕ → Mix P1
  q : ℕ → Mix P1
def mf1 (f : ℕ → Mix P1) (i : ℕ) : Mix P1 := ⟨fnN (fun i _ => (f i).n) i 0, fun t => ⟨fn2 (fun i t => ((f i).p t).c) i t, fn2 (fun i t => ((f i).p t).a) i t, fn2 (fun i t => ((f i).p t).z) i t, P1.ha _⟩⟩
@[simp] lemma mf1_eq (f i) : mf1 f i = f i := rfl
def mix4 (A B C D : Mix P1) := mf1 fun t => cat (cat (mif (t = 0) A) (mif (t = 1) B)) (cat (mif (t = 2) C) (mif (t = 3) D))
namespace Sep
variable (S : Sep)
def v : V2 := ∑ t ∈ .range 4, tp (ev (S.p t)) (ev (S.q t))
def d (A : Mix P2) : ℝ := ∑ t ∈ .range 4, dsum P2.ov A (mten (S.p t) (S.q t))
lemma d_eq (A) : S.d A = ip (ev A) S.v := by simp [d, v]
def pr (A C : Mix P1) : ℝ := ∑ t ∈ .range 4, dsum P1.ov A (S.p t) * dsum P1.ov C (S.q t)
def pa (i j : ℕ) (A C : Mix P1) : ℝ := if same i j then (S.pr A C - S.pr C A) / 2 else S.pr A C
lemma pa_eq (i j A C) : S.pa i j A C = ip (tp (ev A) (ev C)) (asy i j S.v) := by
  have : ∀ A C, S.pr A C = ip (tp (ev A) (ev C)) S.v := by simp [pr, v]
  rw [← asy_adj _ _ ip_sw, asy_apply, pa]; split_ifs <;> simp [this]; /-> h✝ : same i j  ⊢ ((ip ((tp (ev A)) (ev C))) S.v - (ip ((tp (ev C)) (ev A))) S.v) / 2 = 2⁻¹ * ((ip ((tp (ev A)) (ev C))) S.v - (ip ((tp (ev C)) (ev A))) S.v) -/ ring
def e (i j : ℕ) (A : Mix P2) : ℝ := √(∑ t ∈ .range 4, S.pa i j (S.p t) (S.q t) - 2 * S.d (full i j A) + qas i j P2.ov A)
lemma e_eq (i j A) : S.e i j A = nr (asy i j S.v - asy i j (ev A)) := by
  rw [e, nr, d_eq]; simp only [pa_eq, ← LinearMap.sum_apply, ← map_sum]; rw [← v]; congr 1
  --> ⊢ (ip S.v) ((asy i j) S.v) - 2 * (ip (ev (full i j A))) S.v + qas i j P2.ov A = (ip ((asy i j) S.v - (asy i j) (ev A))) ((asy i j) S.v - (asy i j) (ev A))
  simp only [map_sub, LinearMap.sub_apply, ip_symm (asy i j S.v) (asy i j (ev A)), qas_ov, ev_full]; simp only [asy_adj _ _ ip_sw, asy_asy]; /-> ⊢ (ip S.v) ((asy i j) S.v) - 2 * (ip (ev A)) ((asy i j) S.v) + (ip (ev A)) ((asy i j) (ev A)) = (ip S.v) ((asy i j) S.v) - (ip (ev A)) ((asy i j) S.v) - ((ip (ev A)) ((asy i j) S.v) - (ip (ev A)) ((asy i j) (ev A))) -/ ring
end Sep
def ew (i j : ℕ) (w : ℝ) (Γ g : Mix P2) : ℝ := √(w - 2 * dsum P2.ov Γ (full i j g) + qas i j (P2.rel fr) g)
lemma src_le0 (i j : ℕ) {w : ℝ} {Γ : Mix P2} (h : w = B w12 (asy i j (ev Γ)) (asy i j (ev Γ))) (g g0 : Mix P2) (S : Sep) (G) :
    |B w12 G (asy i j (ev Γ)) - ip G (asy i j S.v) - ip G (asy i j (ev g))| ≤ Cw G * ew i j w Γ (cat g g0) + nr G * S.e i j g0 := by
  refine acg (asub ((w12_rec.cs G (asy i j (ev Γ)) (asy i j (ev (cat g g0)))).trans (mle (w_le G) le_rfl)) (ip_cs G (asy i j S.v - asy i j (ev g0)))) (by simp; ring) (le_of_eq ?_)
  --> ⊢ Cw G * √(((B w12) ((asy i j) (ev Γ))) ((asy i j) (ev Γ)) - 2 * (ip ((asy i j) (ev Γ))) ((asy i j) (ev (cat g g0))) + ((B r12) ((asy i j) (ev (cat g g0)))) ((asy i j) (ev (cat g g0)))) + nr G * nr ((asy i j) S.v - (asy i j) (ev g0)) = …
  rw [S.e_eq, ew, h, qas_r, d_ov2, ev_full, asy_adj _ _ ip_sw, asy_asy]
lemma src_le (i j : ℕ) {w : ℝ} {Γ : Mix P2} (h : B w12 (asy i j (ev Γ)) (asy i j (ev Γ)) ≤ w) (g g0 : Mix P2) (S : Sep) (G) :
    |B w12 G (asy i j (ev Γ)) - ip G (asy i j S.v) - ip G (asy i j (ev g))| ≤ Cw G * ew i j w Γ (cat g g0) + nr G * S.e i j g0 :=
  (src_le0 i j rfl g g0 S G).trans (add_le_add (mle le_rfl (Real.sqrt_le_sqrt (by linarith))) le_rfl)

structure Dat where
  ph : ℕ → Mix P1
  a : ℕ → ℕ → ℕ → ℕ → Mix P1
  b : ℕ → ℕ → ℕ → ℕ → Mix P2
  c : ℕ → ℕ → ℕ → ℝ
  mj : ℕ → ℕ → ℕ → Maj
structure Dat.OK (D : Dat) (X : Tr) : Prop where
  φ : ∀ i, ev (D.ph i) = X.φ i
  y : ∀ i j, ev (D.a 0 i j 0) = X.y i j
  z : ∀ i j m, ev (D.a 1 i j m) = X.z i j m
  mj : ∀ t < 4, ∀ i < 4, ∀ j < 4, (D.mj t i j).ok

namespace Dat
variable (D : Dat) {X : Tr} (H : D.OK X)
def t := tab1 4 fun m => qsum P1.kin (D.ph m)
def hk := tab1 4 fun m => hM (D.ph m) (D.ph m)
def oy := tab3 4 4 4 fun m k i => dsum P1.ov (D.ph m) (D.a 0 k i 0)
def ys (i : ℕ) : Mix P1 := cat (cat (D.a 0 i ((i + 1) % 4) 0) (D.a 0 i ((i + 2) % 4) 0)) (D.a 0 i ((i + 3) % 4) 0)
def ε := tab1 4 fun i => D.hk i + dsum P1.ov (D.ph i) (D.ys i)
def E := tab0 (D.ε 0 + D.ε 1 + D.ε 2 + D.ε 3)
def eN (i k : ℕ) (z : ℝ) : ℝ := √(dsum (P1.rad fc z) (D.ph i) (D.ph i) - 2 * dsum P1.ov (D.ph i) (D.a k i 0 0) + qsum (P1.rad fr z) (D.a k i 0 0))
def r1 (i : ℕ) : Mix P3 := cat (fd3 (exp (D.c 0 i i)) (mup (D.ph i))) (mup (cat (cat (msc (-14) (D.a 2 i 0 0)) (msc (-8) (D.a 3 i 0 0))) (cat (msc (-D.ε i) (D.ph i)) (D.ys i))))
def rH := tab1 4 fun i => √(∑ t ∈ .range (D.mj 0 i i).J, |(D.mj 0 i i).w t| * qsum P3.ov (mmap (fun g => g.heat ((D.mj 0 i i).t t / 2)) (D.r1 i)))
def rT := tab1 4 fun i => √(D.t i - dsum P3.ov (mup (D.ph i)) (fd3 (exp (D.c 0 i i)) (mup (D.ph i))))
def rN := tab1 4 fun i => 14 * D.eN i 2 zA + 8 * D.eN i 3 zB
def cr (i : ℕ) : Co := ⟨D.rH i, 0, (D.mj 0 i i).c, 0, D.rT i, D.rN i, 0, 0⟩

def uo := mf2 fun i j => cat (mif (i < j) (full i j (D.b 0 i j 0))) (mif (j < i) (msw (full j i (D.b 0 j i 0))))
def u (i j : ℕ) : V2 := ev (D.uo i j)
def nu := u2 fun i j => nM2 (D.uo i j)
def tu := u2 fun i j => qsum P2.kin (D.uo i j)
def vu (z : ℝ) := u2 fun i j => qsum (P2.rad fc z) (D.uo i j)
def fn := u3 fun i j m => if same i m then √(nb1 (mcn (D.a 5 i j m) (D.uo i j))) + nM (msub (D.ph m) (D.a 5 i j m)) * D.nu i j else 0
def ft := u3 fun i j m => if same i m then √(tb1 (mcn (D.a 12 i j m) (D.uo i j))) + nM (msub (D.ph m) (D.a 12 i j m)) * √(D.tu j i) else 0
def d0 := tab2 4 4 fun i j => √(∑ m ∈ .range 4, D.fn i j m ^ 2 + ∑ m ∈ .range 4, D.fn j i m ^ 2)
def dT := tab2 4 4 fun i j => ∑ m ∈ .range 4, D.ft j i m ^ 2 + (∑ m ∈ .range 4, √(D.t m) * D.fn i j m) ^ 2
def nU (i j : ℕ) := D.nu i j + D.d0 i j
def tU (i j : ℕ) := (√(D.tu i j) + √(D.dT i j)) ^ 2
def cU := tab2 4 4 fun i j => √√(2 * D.tU i j * D.nU i j ^ 2)
def cΔ := tab2 4 4 fun i j => √√(2 * D.dT i j * D.d0 i j ^ 2)
def up (ty : ℕ) (A C : Mix P1) : ℝ := cv ty A C + ce ty A C
def dU (A : Mix P1) : ℝ := √(up 2 A A)
lemma dU_le (A) : m1 (ev A) ≤ dU A := Real.sqrt_le_sqrt (sub_le_iff_le_add'.1 (abs_le.1 (cv_spec _ _)).2)
def sqU (A S L : Mix P1) : ℝ := up 0 A (mmul S (cat S (msc 2 L))) + qsum (fun g h : P1 => dsum P1.ov A ⟨1, fun _ => g.mul h⟩) L
lemma sqU_le (A S L) : ip (ev A) (mulv (ev (cat S L)) (ev (cat S L))) ≤ sqU A S L := by
  have := (abs_le.1 (cv_spec0 A (mmul S (cat S (msc 2 L))))).2
  --> this : (ip (ev A)) (ev (mmul S (cat S (msc 2 L)))) - cv 0 A (mmul S (cat S (msc 2 L))) ≤ ce 0 A (mmul S (cat S (msc 2 L)))
  rw [sqU, qsum_eq (α := P1) (mulv.compr₂ (ip (ev A))) (fun f g => by simp [mulv_comm f]) fun g h => by rw [d_ov1]; /-> g h : P1  ⊢ (ip (ev A)) (ev { n := 1, p := fun x => g.mul h }) = ((mulv.compr₂ (ip (ev A))) (Ev.ev g)) (Ev.ev h) -/ exact congrArg _ ((Finset.sum_range_one _).trans (P1.ev_mul g h))]
  --> ⊢ … ≤ up 0 A (mmul S (cat S (msc 2 L))) + ((mulv.compr₂ (ip (ev A))) (ev L)) (ev L)
  simp [up, mulv_comm (ev L) (ev S)] at this ⊢; /-> this : (ip (ev A)) ((mulv (ev S)) (ev S)) + 2 * (ip (ev A)) ((mulv (ev S)) (ev L)) ≤ ce 0 A (mmul S (cat S (msc 2 L))) + cv 0 A (mmul S (cat S (msc 2 L)))  ⊢ (ip (ev A)) ((mulv (ev S)) (ev S)) + (ip (ev A)) ((mulv (ev S)) (ev L)) + ((ip (ev A)) ((mulv (ev S)) (ev L)) + (ip (ev A)) ((mulv (ev L)) (ev L))) ≤ cv 0 A (mmul S (cat S (msc 2 L))) + ce 0 A (mmul S (cat S (msc 2 L))) + (ip (ev A)) ((mulv (ev L)) (ev L)) -/ linarith
def pot (i j : ℕ) := cat (D.a 8 i j 0) (D.a 8 i j 2)
def rho (m k : ℕ) : Mix P1 := D.a 7 (min m k) (max m k) 0
def de0 := t2 fun m k => if same m k ∧ m ≤ k then cM (D.ph k) * nM (msub (D.ph m) (D.a 6 m k 0)) + cM (D.a 6 m k 0) * nM (msub (D.ph k) (D.a 6 k m 0))
  + dU (msub (mmul (D.a 6 m k 0) (D.a 6 k m 0)) (D.a 7 m k 0)) else 0
def de (m k : ℕ) := D.de0 (min m k) (max m k)
def dr := tab2 4 4 fun m k => dM (D.rho m k)
def rr (i j : ℕ) : Mix P1 := cat (D.rho (ok i j) (ok i j)) (D.rho (ol i j) (ol i j))
def re := tab2 4 4 fun i j => D.de (ok i j) (ok i j) + D.de (ol i j) (ol i j)
def rn := tab2 4 4 fun i j => dM (D.rr i j)
def eU (k : ℕ) (z : ℝ) := u2 fun i j => √(D.vu z i j - 2 * dsum P2.ov (D.uo i j) (D.b k i j 0) + qsum (P2.rad fr z) (D.b k i j 0))
def eP := u2 fun i j => dM (msub (D.rr i j) (cat (src1 (D.pot i j)) (D.a 9 i j 0)))
def eM := u2 fun i j => √(sqU (mden (D.uo i j) (D.uo i j)) (D.a 8 i j 0) (D.a 8 i j 2) - 2 * dsum P2.ov (mml1 (D.pot i j) (D.uo i j)) (D.b 5 i j 0) + qsum P2.ov (D.b 5 i j 0))
def eS := u2 fun i j => sup1 (D.pot i j) + supJ (D.a 9 i j 0)
def a1 (i j : ℕ) := 14 * D.eU 3 zA i j + 8 * D.eU 4 zB i j + D.nu i j * (D.re i j + D.eP i j)
def a0 (i j : ℕ) := D.eM i j + D.eS i j * D.nu i j
def sM (i j : ℕ) : Mix P2 := cat (D.b 5 i j 0) (cat (msc (-14) (D.b 3 i j 0)) (msc (-8) (D.b 4 i j 0)))
def pp (i j : ℕ) : Mix P2 := mten (D.ph i) (D.ph j)
def wv := fnA fun a b c d : ℕ => cv 2 (mmul (D.ph a) (D.ph b)) (mmul (D.ph c) (D.ph d))
def we := fnA fun a b c d : ℕ => ce 2 (mmul (D.ph a) (D.ph b)) (mmul (D.ph c) (D.ph d))
def wE := t2 fun i j => if i < j then 2 * (D.we i i j j + if same i j then D.we i j j i else 0) else 0
def wP := t2 fun i j => if i < j then (D.wv i i j j - (if same i j then D.wv i j j i else 0) + D.wE i j / 2) / nij i j else 0
def eE (i j : ℕ) := D.wE (ok i j) (ol i j)
def wG := t2 fun i j => if i < j then D.wP i j + 2 * dsum (P2.rel fc) (D.pp i j) (D.uo i j) + qas i j (P2.rel fc) (D.b 0 i j 0) else 0
def d := tab2 4 4 fun i j => nij i j * D.wP i j - (D.oy i i j + D.oy j j i)
def e := tab2 4 4 fun i j => D.ε i + D.ε j + D.oy (ok i j) (ok i j) i + D.oy (ok i j) (ok i j) j + D.oy (ol i j) (ol i j) i + D.oy (ol i j) (ol i j) j - D.d (ok i j) (ol i j)
def Y (i j : ℕ) : Sep := ⟨mix4 (D.a 0 i j 0) (D.ph i) (D.ph (ok i j)) (D.ph (ol i j)),
  mix4 (D.ph j) (D.a 0 j i 0) (mif (same i (ok i j)) (D.a 1 i j (ok i j))) (mif (same i (ol i j)) (D.a 1 i j (ol i j)))⟩
def Y' (i j : ℕ) : Sep := ⟨mix4 (D.a 0 i j 0) (D.ph i) (msc (D.d i j) (D.ph i)) (mif (j < j) (D.ph i)), mix4 (D.ph j) (D.a 0 j i 0) (D.ph j) (D.ph j)⟩
def fd (i j : ℕ) (e : ℝ) : Mix P2 := cat (msc (1 / exp (D.c 0 i j) - e) (D.b 0 i j 0)) (msc (-(1 / exp (D.c 0 i j))) (mmap (P2.heat (exp (D.c 0 i j)) (exp (D.c 0 i j) * 1)) (D.b 0 i j 0)))
def r2 (i j : ℕ) : Mix P2 := cat (cat (D.fd i j (D.e i j)) (D.b 1 i j 0)) (cat (msc (nij i j) (D.sM i j)) (mif (¬same i j) (msw (D.sM j i))))
def β (t i j : ℕ) : ℝ := if same i j then 1 else D.c t i j
def pH := t2 fun i j => if i < j then hn i j (D.β 1 i j) (D.mj 1 i j) (D.r2 i j) else 0
def pT := t2 fun i j => if i < j then √(D.tu i j + D.tu j i - dsum P2.ov (D.uo i j) (D.fd i j 0)) else 0
def pW := t2 fun i j => if i < j then ew i j (D.wG i j) (cat (D.pp i j) (D.b 0 i j 0)) (cat (D.b 1 i j 0) (D.b 2 i j 0)) else 0
def pY := t2 fun i j => if i < j then (D.Y i j).e i j (D.b 2 i j 0) else 0
def cu (i j : ℕ) : Co := ⟨D.pH i j, D.β 1 i j, (D.mj 1 i j).c, D.a0 i j + D.a0 j i + D.pY i j + D.eE i j * D.nu i j, D.pT i j, D.a1 i j, D.a1 j i, D.pW i j⟩
def p0 := tab2 4 4 fun i j => (D.cu i j).a0 + (|D.e i j| + D.eE i j) * D.d0 i j
def p1 := tab2 4 4 fun i j => D.a1 i j + 22 * D.cΔ i j + D.d0 i j * (D.rn i j + D.re i j)
def cp (i j : ℕ) : Co := ⟨D.pH i j, D.β 1 i j, (D.mj 1 i j).c, D.p0 i j, D.pT i j + √(D.dT i j + D.dT j i), D.p1 i j, D.p1 j i, D.pW i j + D.cΔ i j⟩
def sH := t2 fun i j => hn i j (D.β 2 i j) (D.mj 2 i j) (D.b 1 i j 1)
def sW := t2 fun i j => if i < j then ew i j (D.wP i j) (D.pp i j) (cat (D.b 1 i j 1) (D.b 2 i j 1)) else 0
def sY := t2 fun i j => if i < j then (D.Y' i j).e i j (D.b 2 i j 1) else 0
def cs (i j : ℕ) : Co := ⟨0, 0, 0, D.sY i j + D.wE i j, 0, 0, 0, D.sW i j⟩
def ch (i j : ℕ) : Co := ⟨D.sH i j, D.β 2 i j, (D.mj 2 i j).c, 0, 0, 0, 0, 0⟩
def cM1 (m : ℕ) (A : Mix P2) : ℝ := √(nb1 (mcn (D.a 4 m 0 0) A)) + nM (msub (D.ph m) (D.a 4 m 0 0)) * nM2 A
def ori (t : ℕ) := mf2 fun i j => cat (mif (i < j) (full i j (D.b 1 i j t))) (mif (j < i) (msw (full j i (D.b 1 j i t))))
def s1 := tab3 4 4 4 fun i j m => if same i m then D.cM1 m (D.ori 1 i j) else 0

def dφ := tab2 2 4 fun t m => nM (msub (D.ph m) (D.a 4 m t 0))
def cφ := tab1 4 fun m => cM (D.a 4 m 0 0)
def uc (i j : ℕ) := D.b 6 i j 0
def du := t2 fun i j => D.d0 i j + nM2 (msub (D.uo i j) (D.uc i j))
def nc := t2 fun i j => nM2 (D.uc i j)
def cc := t2 fun i j => cM2 (D.uc i j)
def xm (i j m : ℕ) : Mix P2 := mml1 (D.a 4 m 0 0) (D.uc i j)
def xr := tab3 4 4 4 fun i j m => D.dφ 0 m * D.cU i j + D.cφ m * D.du i j
def xq := t3 fun i j m => if same i m then xv (D.xm i j m) (D.xm i j m) + xe (D.xm i j m) (D.xm i j m) else 0
def xU (i j m : ℕ) := √(D.xq i j m) + D.xr i j m
def xP := tab3 4 4 4 fun i j m => √(D.xq i j m - 2 * xsum (D.xm i j m) (src2 (D.b 8 i j m)) + xsq (src2 (D.b 8 i j m)))
def xH := tab4 4 4 4 4 fun i j k m => if i ≠ k ∧ j ≠ k then hn 0 3 1 (D.mj 3 k j) (mml1 (D.a 4 k 1 0) (D.b 8 i j m)) else 0
def xS := tab4 4 4 4 4 fun i j k m => sup2 (D.b 8 i j m) * nM (D.a 4 k 1 0)
def cx (i j k m : ℕ) : Co := ⟨D.xH i j k m, 1, (D.mj 3 k j).c, D.xS i j k m, 0, D.xU i j m * D.dφ 1 k + (D.xr i j m + D.xP i j m) * (1 + D.dφ 1 k), 0, 0⟩
def ue (i j : ℕ) := D.b 10 i j 0
def dw := t2 fun i j => D.d0 i j + nM2 (msub (D.uo i j) (D.ue i j))
def eI := fnA fun i j k ty a b : ℕ => up ty (mden (D.b (10 + a) i j (a * k)) (D.b (10 + b) i j (b * k)))
  (mmul (cat (mif (a + b = 0 ∧ ty = 3) (D.a 10 i j k)) (mif (¬(a + b = 0 ∧ ty = 3)) (D.a 4 k 0 0))) (cat (mif (b = 0 ∧ ty = 3) (D.a 10 i j k)) (mif (¬(b = 0 ∧ ty = 3)) (D.a 4 k 0 0))))
def eT := t3 fun i j k => if i ≠ k ∧ j ≠ k then
  √(D.eI i j k 2 0 0 - 2 * (dsum P2.ov (D.ue i j) (D.b 11 i j k) * qsum P1.ov (D.a 4 k 0 0) + qsum P2.ov (D.ue i j) * dsum P1.ov (D.a 4 k 0 0) (D.a 10 i j k))
    + (D.eI i j k 3 1 1 + 2 * D.eI i j k 3 1 0 + D.eI i j k 3 0 0)) + (D.dφ 0 k * D.cU i j + D.cφ k * D.dw i j) else 0
def e0 := tab3 4 4 4 fun i j k => nM2 (D.b 11 i j k) * D.dφ 0 k + D.nU i j * nM (msub (msub (D.a 0 k i 0) (msc (D.oy k k i) (D.ph k))) (D.a 10 i j k)) + D.dw i j * nM (D.a 10 i j k)
def px (m k : ℕ) := D.a 8 m k 1
def dv := tab2 4 4 fun i j => D.du i j + nM2 (msub (D.uc i j) (D.b 9 i j 0))
def dP := tab3 4 4 2 fun m k t => dM (msub (mif (t = 0) (D.rho m k)) (src1 (D.px m k)))
def dH := tab4 4 4 4 4 fun i j k m => if same m k ∧ m ≠ k ∧ i ≠ k ∧ j ≠ k then hn 0 3 1 (D.mj 3 i j) (msub (mml1 (D.px m k) (D.b 9 i j 0)) (msc (D.oy m k i) (D.b 9 i j 0))) else 0
def dS := tab2 4 4 fun m k => sup1 (D.px m k)
def cd (i j k m : ℕ) : Co := ⟨D.dH i j k m, 1, (D.mj 3 i j).c, |D.oy m k i| * D.dv i j + |D.dS m k| * (D.nU i j + D.dv i j), 0, D.nU i j * (D.de m k + D.dP m k 0) + D.dv i j * D.dP m k 1, 0, 0⟩
def rb := tab1 4 fun m => (D.cr m).b 1 0 1 0 0
def ny := tab1 4 fun m => nM (D.ys m)
def q0 := tab2 4 4 fun i j => ∑ m ∈ .range 4, D.fn i j m * (D.ny m + D.rb m)
def qT := tab2 4 4 fun i j => ∑ m ∈ .range 4, D.fn i j m * D.rb m
def q1 := tab2 4 4 fun i j => D.a1 i j + D.d0 i j * (D.rn i j + D.re i j)
def cq (i j : ℕ) : Co := ⟨D.pH i j, D.β 1 i j, (D.mj 1 i j).c, D.a0 i j + D.a0 j i + D.pY i j + D.eE i j * D.nu i j + D.q0 i j + D.q0 j i, D.pT i j + D.qT i j + D.qT j i, D.q1 i j, D.q1 j i, D.pW i j + D.cΔ i j⟩
def dg (i j : ℕ) := msub (D.ori 0 i j) (D.ori 1 i j)
def f1 := t2 fun i j => √(nb1 (mmap P2.mg (cat (cat (mml1 (D.a 15 i j 0) (D.ori 1 j i)) (mml1 (D.a 15 i j 1) (D.dg j i))) (mml1 (D.a 14 i j 0) (D.uc j i)))))
def f2 := tab3 4 4 2 fun i j t => nM (msub (D.ph j) (D.a 15 i j t)) * nM2 (cat (mif (t = 0) (D.ori 1 j i)) (mif (t = 1) (D.dg j i)))
def f3 := t2 fun i j => nM (msub (msub (mmul (D.pot (fi j i) (fj j i)) (D.ph j)) (cat (D.ys j) (msc (D.c 9 i j) (D.ph j)))) (D.a 14 i j 0)) * D.nU j i + nM (D.a 14 i j 0) * D.du j i
def f0 := tab2 4 4 fun i j => D.f1 i j + D.f2 i j 0 + D.f2 i j 1 + D.f3 i j
  + (√√(2 * D.t j) * D.nU j i * (D.re j i + D.eP j i) + |D.eS j i| * D.nU j i) + D.rb j * (D.nU j i + √(D.tU j i))
def c1 (i j : ℕ) : Co := ⟨0, 0, 0, D.f0 i j + D.pY (min i j) (max i j), 0, D.pW (min i j) (max i j) + D.cΔ (min i j) (max i j), 0, 0⟩
def N : Nums := ⟨D.t, D.cr, D.cp, D.cs, D.ch, D.s1, fun i j => D.s1 j i, D.nU, D.cU, fun m k => D.dr m k + D.de m k, D.oy, D.xU, D.eT, D.e0, D.cx, D.cd, D.cq, D.c1⟩
def U (X : Tr) (i j : ℕ) : V2 := X.QQ i j (D.u i j)

@[simp] lemma ev_uo (i j) : ev (D.uo i j) = D.u i j := rfl
lemma u_lt {i j} (h : i < j) : D.u i j = asy i j (ev (D.b 0 i j 0)) := by rw [u, uo]; /-> ⊢ ev (mf2 (fun i j => cat (mif (i < j) (full i j (D.b 0 i j 0))) (mif (j < i) (msw (full j i (D.b 0 j i 0))))) i j) = (asy i j) (ev (D.b 0 i j 0)) -/ simp [h, h.not_gt]
@[simp] lemma u_sw (i j) : sw (D.u i j) = D.u j i := by simp only [u, uo, mf2_eq, ev_cat, ev_mif, ev_msw, map_add, apply_ite sw, sw_sw, map_zero, add_comm]
lemma u_asy (i j) : asy i j (D.u i j) = D.u i j := by simp only [u, uo, mf2_eq, ev_cat, ev_mif, ev_msw, map_add, apply_ite (asy i j), ev_full, map_zero, asy_sw, asy_asy]
lemma u_neg {i j} (h : same i j) : D.u j i = -D.u i j := by rw [← u_sw, ← u_asy, sw_asy h]
lemma u_f (i j) : D.u (fi i j) (fj i j) = D.u i j ∨ D.u (fi i j) (fj i j) = -D.u i j := by unfold fi fj; split_ifs with h; /-> h : same i j ∧ j < i  ⊢ D.u j i = D.u i j ∨ D.u j i = -D.u i j -/ exacts [.inr (D.u_neg h.1), .inl rfl]
@[simp] lemma nu_eq (i j) : D.nu i j = nr (D.u i j) := by rcases D.u_f i j with e | e <;> simp [nu, u2_eq, e]
@[simp] lemma tu_eq (i j) : D.tu i j = T1 (D.u i j) (D.u i j) := by rcases D.u_f i j with e | e <;> simp [tu, u2_eq, e]
@[simp] lemma vu_eq (z i j) : D.vu z i j = B (Q.s1.wt (cw (zv z))) (D.u i j) (D.u i j) := by rcases D.u_f i j with e | e <;> simp [vu, u2_eq, e]
@[simp] lemma U_sw (X i j) : sw (D.U X i j) = D.U X j i := by rw [U, X.QQ_sw, u_sw]; /-> ⊢ X.QQ j i (D.u j i) = D.U X j i -/ rfl
lemma U_asy (X i j) : asy i j (D.U X i j) = D.U X i j := by rw [U, ← u_asy, X.QQ_asy]
lemma _root_.Q.cn_apx (φ A C) : nr (cn φ (ev C)) ≤ √(nb1 (mcn A C)) + nr (φ - ev A) * nr (ev C) := by
  refine (ip_ps.tri' _ (ev (mcn A C))).trans (add_le_add (Real.sqrt_le_sqrt (nb1_le _)) ?_)
  --> ⊢ √((ip ((cn φ) (ev C) - ev (mcn A C))) ((cn φ) (ev C) - ev (mcn A C))) ≤ nr (φ - ev A) * nr (ev C)
  rw [ev_mcn, ← LinearMap.sub_apply, ← map_sub]; /-> ⊢ √((ip ((cn (φ - ev A)) (ev C))) ((cn (φ - ev A)) (ev C))) ≤ nr (φ - ev A) * nr (ev C) -/ exact (Real.sqrt_le_sqrt (cn_le _ _)).trans_eq (Real.sqrt_mul (ip_ps.nn _) _)
lemma _root_.Q.cn_apxT (φ A C) : √(T0 (cn φ (ev C)) (cn φ (ev C))) ≤ √(tb1 (mcn A C)) + nr (φ - ev A) * √(T2 (ev C) (ev C)) := by
  refine (T0_ps.tri' _ (ev (mcn A C))).trans (add_le_add (Real.sqrt_le_sqrt (tb1_le _)) ?_)
  --> ⊢ √((T0 ((cn φ) (ev C) - ev (mcn A C))) ((cn φ) (ev C) - ev (mcn A C))) ≤ nr (φ - ev A) * √((T2 (ev C)) (ev C))
  rw [ev_mcn, ← LinearMap.sub_apply, ← map_sub]; /-> ⊢ √((T0 ((cn (φ - ev A)) (ev C))) ((cn (φ - ev A)) (ev C))) ≤ nr (φ - ev A) * √((T2 (ev C)) (ev C)) -/ exact (Real.sqrt_le_sqrt (cn_leT _ _)).trans_eq (Real.sqrt_mul (ip_ps.nn _) _)
lemma _root_.Q.C1_le {G : V2} {n t : ℝ} (a : nr G ≤ n) (b : T1 G G ≤ t) : C1 G ≤ √√(2 * t * n ^ 2) := by
  have := (T1_ps.nn G).trans b; rw [C1, ← nr_sq]; gcongr; /-> this : 0 ≤ t  ⊢ 0 ≤ nr G -/ exact nr_nn _

variable {D}
include H
lemma t_eq (m) : D.t m = T0 (X.φ m) (X.φ m) := by simp [t, H.φ]
lemma oy_eq (m k i) : D.oy m k i = X.oy m k i := by simp [oy, H.φ, H.y, Tr.oy]
lemma ys_eq (i) : ev (D.ys i) = X.ys i := by simp [ys, H.y, Tr.ys]
lemma ε_eq (i) : D.ε i = X.ε i := by simp [ε, hk, H.φ, ys_eq H, Tr.ε]
lemma E_eq : D.E = X.E := by simp [E, ε_eq H, Tr.E]
lemma cr_le {i} (h : i < 4) (g) : |X.r i g| ≤ (D.cr i).f (ip g g) (T0 g g) 0 := by
  have o := H.mj 0 (by simp) i h i h
  --> o : (D.mj 0 i i).ok
  have n := fun k z => ((cw_rec (zv z)).cs g (X.φ i) (ev (D.a k i 0 0))).trans (mle (Real.sqrt_le_sqrt (hyd0 _ g)) le_rfl)
  --> n : ∀ (k : ℕ) (z : ℝ), |((B (cw (zv z))) g) (X.φ i) - (ip g) (ev (D.a k i 0 0))| ≤ √√(2 * (T0 g) g * (ip g) g) * √(((B (cw (zv z))) (X.φ i)) (X.φ i) - 2 * (ip (X.φ i)) (ev (D.a k i 0 0)) + ((B (rwt (zv z))) (ev (D.a k i 0 0))) (ev (D.a k i 0 0)))
  have a := cs_of (add_nonneg (T0_ps.nn g) (mul_nonneg o.1.le (ip_ps.nn g))) ((flow3 (D.r1 i)).heat (pg1.dom_T ek) qq_nn o g)
  --> a : |(ip g) (ev (D.r1 i))| ≤ √((T0 g) g + (D.mj 0 i i).c * (ip g) g) * √(∑ j ∈ Finset.range (D.mj 0 i i).J, |(D.mj 0 i i).w j| * (ip (ev (mmap (fun g => g.heat ((D.mj 0 i i).t j / 2)) (D.r1 i)))) (ev (mmap (fun g => g.heat ((D.mj 0 i i).t j / 2)) (D.r1 i))))
  have b := cs_of (T0_ps.nn g) ((flow3 (mup (D.ph i))).fd (T := T0) (pg1.dom_T ek) qq_nn T0_ps (exp_pos (D.c 0 i i)) g)
  --> b : |(T0 g) (ev (mup (D.ph i))) - (ip g) ((rexp (D.c 0 i i))⁻¹ • ev (mup (D.ph i)) + -(rexp (D.c 0 i i))⁻¹ • ev (mmap (fun g => g.heat (rexp (D.c 0 i i))) (mup (D.ph i))))| ≤ √((T0 g) g) * √((T0 (ev (mup (D.ph i)))) (ev (mup (D.ph i))) - (ip (ev (mup (D.ph i)))) ((rexp (D.c 0 i i))⁻¹ • ev (mup (D.ph i)) + -(rexp (D.c 0 i i))⁻¹ • ev (mmap (fun g => g.heat (rexp (D.c 0 i i))) (mup (D.ph i)))))
  refine acg (asub (aadd a b) (aadd (asc 14 (n 2 zA)) (asc 8 (n 3 zB)))) ?_ (le_of_eq ?_)
  --> ⊢ (X.r i) g = (ip g) (ev (D.r1 i)) + ((T0 g) (ev (mup (D.ph i))) - (ip g) ((rexp (D.c 0 i i))⁻¹ • ev (mup (D.ph i)) + -(rexp (D.c 0 i i))⁻¹ • ev (mmap (fun g => g.heat (rexp (D.c 0 i i))) (mup (D.ph i))))) - (14 * (((B (cw (zv zA))) g) (X.φ i) - (ip g) (ev (D.a 2 i 0 0))) + 8 * (((B (cw (zv zB))) g) (X.φ i) - (ip g) (ev (D.a 3 i 0 0))))
  · simp [X.r_apply, h0_apply, r1, fd3, H.φ, ys_eq H, ε_eq H, VA, VB]; ring
  · simp only [Co.f, cr, rH, rT, rN, eN, tab1, t_eq H, abs_of_pos o.1, q_ov3, d_ov3, d_ov1, d_c1, q_r1, fd3, ev_cat, ev_msc, ev_mup, H.φ, one_div, mul_zero, add_zero, zero_mul]; ring

lemma fn_le (i j m) : nr (cn (X.oo i m) (D.u i j)) ≤ D.fn i j m ∧ √(T0 (cn (X.oo i m) (D.u i j)) (cn (X.oo i m) (D.u i j))) ≤ D.ft i j m := by
  have s : same (fi i j) m ↔ same i m := by unfold fi; /-> ⊢ same (if same i j ∧ j < i then j else i) m ↔ same i m -/ split_ifs <;> omega
  have a := cn_apx (X.φ m) (D.a 5 (fi i j) (fj i j) m) (D.uo (fi i j) (fj i j)); have b := cn_apxT (X.φ m) (D.a 12 (fi i j) (fj i j) m) (D.uo (fi i j) (fj i j))
  --> a : nr ((cn (X.φ m)) (ev (D.uo (fi i j) (fj i j)))) ≤ √(nb1 (mcn (D.a 5 (fi i j) (fj i j) m) (D.uo (fi i j) (fj i j)))) + nr (X.φ m - ev (D.a 5 (fi i j) (fj i j) m)) * nr (ev (D.uo (fi i j) (fj i j)))
  --> b : √((T0 ((cn (X.φ m)) (ev (D.uo (fi i j) (fj i j))))) ((cn (X.φ m)) (ev (D.uo (fi i j) (fj i j))))) ≤ √(tb1 (mcn (D.a 12 (fi i j) (fj i j) m) (D.uo (fi i j) (fj i j)))) + nr (X.φ m - ev (D.a 12 (fi i j) (fj i j) m)) * √((T2 (ev (D.uo (fi i j) (fj i j)))) (ev (D.uo (fi i j) (fj i j))))
  simp only [fn, ft, u3_eq, s, Orb.oo, tu_eq, ← D.u_sw (fi i j), T1_sw]; split_ifs; swap; /-> h✝ : ¬same i m  ⊢ nr ((cn 0) (D.u i j)) ≤ 0 ∧ √((T0 ((cn 0) (D.u i j))) ((cn 0) (D.u i j))) ≤ 0 -/ simp [nr]
  --> h✝ : same i m
  --> ⊢ nr ((cn (X.φ m)) (D.u i j)) ≤ √(nb1 (mcn (D.a 5 (fi i j) (fj i j) m) (D.uo (fi i j) (fj i j)))) + nM (msub (D.ph m) (D.a 5 (fi i j) (fj i j) m)) * D.nu (fi i j) (fj i j) ∧ √((T0 ((cn (X.φ m)) (D.u i j))) ((cn (X.φ m)) (D.u i j))) ≤ √(tb1 (mcn (D.a 12 (fi i j) (fj i j) m) (D.uo (fi i j) (fj i j)))) + nM (msub (D.ph m) (D.a 12 (fi i j) (fj i j) m)) * √((T2 (D.u (fi i j) (fj i j))) (D.u (fi i j) (fj i j)))
  rcases D.u_f i j with e | e <;> exact ⟨by simpa [e, H.φ] using a, by simpa [e, H.φ] using b⟩
lemma d0_le (i j) : nr (D.u i j - D.U X i j) ≤ D.d0 i j := Real.sqrt_le_sqrt ((X.QQ_le i j _).1.trans (by
  --> ⊢ ∑ m ∈ Finset.range 4, nr ((cn (X.oo i m)) (D.u i j)) ^ 2 + ∑ m ∈ Finset.range 4, nr ((cn (X.oo j m)) (sw (D.u i j))) ^ 2 ≤ ∑ m ∈ Finset.range 4, D.fn i j m ^ 2 + ∑ m ∈ Finset.range 4, D.fn j i m ^ 2
  rw [u_sw]; gcongr with m _ m _; /-> m : ℕ;  a✝ : m ∈ Finset.range 4  ⊢ 0 ≤ nr ((cn (X.oo i m)) (D.u i j)) -/ exacts [nr_nn _, (fn_le H i j m).1, nr_nn _, (fn_le H j i m).1]))
lemma dT_le (i j) : T1 (D.u i j - D.U X i j) (D.u i j - D.U X i j) ≤ D.dT i j := by
  rw [← T2_sw, map_sub sw, u_sw, U_sw]; refine (X.QQ_le j i _).2.trans (add_le_add (Finset.sum_le_sum fun m _ => (Real.sqrt_le_iff.1 (fn_le H j i m).2).2) ?_)
  --> ⊢ (∑ m ∈ Finset.range 4, √((T0 (X.oo i m)) (X.oo i m)) * nr ((cn (X.oo i m)) (sw (D.u j i)))) ^ 2 ≤ (∑ m ∈ Finset.range 4, √(D.t m) * D.fn i j m) ^ 2
  rw [u_sw]; refine pow_le_pow_left₀ (by unfold nr; positivity) (Finset.sum_le_sum fun m _ => mle ?_ (fn_le H i j m).1) 2
  --> m : ℕ;  x✝ : m ∈ Finset.range 4  ⊢ √((T0 (X.oo i m)) (X.oo i m)) ≤ √(D.t m)
  rw [t_eq H, Orb.oo]; /-> ⊢ √((T0 (if same i m then X.φ m else 0)) (if same i m then X.φ m else 0)) ≤ √((T0 (X.φ m)) (X.φ m)) -/ split_ifs <;> simp
lemma nU_le (i j) : nr (D.U X i j) ≤ D.nU i j := by
  have := nr_sub (D.u i j) (D.u i j - D.U X i j); rw [sub_sub_cancel] at this; rw [nU, nu_eq]; /-> this : nr (D.U X i j) ≤ nr (D.u i j) + nr (D.u i j - D.U X i j)  ⊢ nr (D.U X i j) ≤ nr (D.u i j) + D.d0 i j -/ linarith [d0_le H i j]
lemma tU_le (i j) : T1 (D.U X i j) (D.U X i j) ≤ D.tU i j := (Real.sqrt_le_iff.1 ((T1_ps.tri' _ (D.u i j)).trans (by
  --> ⊢ √((T1 (D.u i j)) (D.u i j)) + √((T1 (D.U X i j - D.u i j)) (D.U X i j - D.u i j)) ≤ √(D.tu i j) + √(D.dT i j)
  rw [tu_eq, ← neg_sub]; simp only [map_neg, LinearMap.neg_apply, neg_neg]; gcongr; exact dT_le H i j))).2
lemma cU_le (i j) : C1 (D.U X i j) ≤ D.cU i j := C1_le (nU_le H i j) (tU_le H i j)
lemma cΔ_le (i j) : C1 (D.u i j - D.U X i j) ≤ D.cΔ i j := C1_le (d0_le H i j) (dT_le H i j)
lemma de_le {m k} (s : same m k) : m1 (mulv (X.φ m) (X.φ k) - ev (D.rho m k)) ≤ D.de m k := by
  wlog l : m ≤ k generalizing m k
  --> this : ∀ {m k : ℕ}, same m k → m ≤ k → m1 ((mulv (X.φ m)) (X.φ k) - ev (D.rho m k)) ≤ D.de m k
  --> l : ¬m ≤ k
  · simpa only [de, rho, min_comm, max_comm, mulv_comm] using this s.symm (by omega)
  --> l : m ≤ k
  simp only [de, rho, min_eq_left l, max_eq_right l, de0, t2_eq, if_pos (And.intro s l), cM_eq, nM_eq, dM_eq, ev_msub, ev_mmul, H.φ]
  --> ⊢ m1 ((mulv (X.φ m)) (X.φ k) - ev (D.a 7 m k 0)) ≤ C0 (X.φ k) * nr (X.φ m - ev (D.a 6 m k 0)) + C0 (ev (D.a 6 m k 0)) * nr (X.φ k - ev (D.a 6 k m 0)) + dU (msub (mmul (D.a 6 m k 0) (D.a 6 k m 0)) (D.a 7 m k 0))
  refine le_of_eq_of_le ?_ ((m1_add _ _).trans (add_le_add ((m1_add _ _).trans (add_le_add (m1_mul _ _) (m1_mul _ _))) (dU_le _)))
  --> ⊢ … = m1 ((mulv (X.φ k)) (X.φ m - ev (D.a 6 m k 0)) + (mulv (ev (D.a 6 m k 0))) (X.φ k - ev (D.a 6 k m 0)) + ev …)
  congr 1; ext; simp; /-> x✝ : Space  ⊢ (X.φ m) x✝ * (X.φ k) x✝ - (ev (D.a 7 m k 0)) x✝ = (X.φ k) x✝ * (X.φ m) x✝ - (X.φ k) x✝ * (ev (D.a 6 m k 0)) x✝ + ((ev (D.a 6 m k 0)) x✝ * (X.φ k) x✝ - (ev (D.a 6 m k 0)) x✝ * (ev (D.a 6 k m 0)) x✝) + ((ev (D.a 6 m k 0)) x✝ * (ev (D.a 6 k m 0)) x✝ - (ev (D.a 7 m k 0)) x✝) -/ ring
lemma re_le (i j) : m1 (X.n (ok i j) + X.n (ol i j) - ev (D.rr i j)) ≤ D.re i j := by
  rw [rr, ev_cat, add_sub_add_comm]; /-> ⊢ m1 (X.n (ok i j) - ev (D.rho (ok i j) (ok i j)) + (X.n (ol i j) - ev (D.rho (ol i j) (ol i j)))) ≤ D.re i j -/ exact (m1_add _ _).trans (add_le_add (de_le H rfl) (de_le H rfl))
lemma side (i j G) : |h1 G (D.u (fi i j) (fj i j)) + JJ (X.n (ok i j) + X.n (ol i j)) G (D.u (fi i j) (fj i j)) - T1 G (D.u (fi i j) (fj i j)) - ip G (ev (D.sM (fi i j) (fj i j)))| ≤
    D.a1 i j * C1 G + D.a0 i j * nr G := by
  have r := re_le H i j
  --> r : m1 (X.n (ok i j) + X.n (ol i j) - ev (D.rr i j)) ≤ D.re i j
  rw [show D.rr i j = D.rr (fi i j) (fj i j) by unfold fi fj; split_ifs <;> simp only [rr, ok_comm i j]] at r
  --> r : m1 (X.n (ok i j) + X.n (ol i j) - ev (D.rr (fi i j) (fj i j))) ≤ D.re i j
  have n : D.nu i j = nr (D.u (fi i j) (fj i j)) := by rw [nu, u2_eq, nM2_eq]; /-> ⊢ nr (ev (D.uo (fi i j) (fj i j))) = nr (D.u (fi i j) (fj i j)) -/ rfl
  simp only [a1, a0, n, eU, eP, eM, eS, u2_eq]; generalize D.re i j = re at r ⊢; generalize X.n (ok i j) + X.n (ol i j) = ρ at r ⊢
  --> re : ℝ;  ρ : V1;  r : m1 (ρ - ev (D.rr (fi i j) (fj i j))) ≤ re  ⊢ (long)
  generalize fi i j = a at r ⊢; generalize fj i j = b at r ⊢
  --> a b : ℕ;  r : m1 (ρ - ev (D.rr a b)) ≤ re  ⊢ (long)
  have p := fun k z => (((cw_rec (zv z)).wt Q.s1).cs G (D.u a b) (ev (D.b k a b 0))).trans (mle (Real.sqrt_le_sqrt (cw_le1 _ G)) le_rfl)
  --> p : ∀ (k : ℕ) (z : ℝ), |((B (Q.s1.wt (cw (zv z)))) G) (D.u a b) - (ip G) (ev (D.b k a b 0))| ≤ √√(2 * (T1 G) G * (ip G) G) * √(((B (Q.s1.wt (cw (zv z)))) (D.u a b)) (D.u a b) - 2 * (ip (D.u a b)) (ev (D.b k a b 0)) + ((B (Q.s1.wt (rwt (zv z)))) (ev (D.b k a b 0))) (ev (D.b k a b 0)))
  --> ⊢ (long)
  have q := (JJ_le (ρ - ev (D.rr a b)) G (D.u a b)).trans (mul_le_mul_of_nonneg_left r (mul_nonneg (C1_nn _) (nr_nn _)))
  --> q : |((JJ (ρ - ev (D.rr a b))) G) (D.u a b)| ≤ C1 G * nr (D.u a b) * re  ⊢ (long)
  have m : nr (mul1 (ev (D.pot a b)) (D.u a b) - ev (D.b 5 a b 0)) ≤ √(sqU (mden (D.uo a b) (D.uo a b)) (D.a 8 a b 0) (D.a 8 a b 2) - 2 * dsum P2.ov (mml1 (D.pot a b) (D.uo a b)) (D.b 5 a b 0) + qsum P2.ov (D.b 5 a b 0)) := by
    have : ip (ev (mden (D.uo a b) (D.uo a b))) (mulv (ev (D.pot a b)) (ev (D.pot a b))) ≤ _ := sqU_le _ _ _
    --> this : (ip (ev (mden (D.uo a b) (D.uo a b)))) ((mulv (ev (D.pot a b))) (ev (D.pot a b))) ≤ sqU (mden (D.uo a b) (D.uo a b)) (D.a 8 a b 0) (D.a 8 a b 2)
    have e : ∀ (f : V1) (u : V2), ip (mul1 f u) (mul1 f u) = ip (den u u) (mulv f f) := fun f u => by
      --> f : V1;  u : V2  ⊢ (ip ((mul1 f) u)) ((mul1 f) u) = (ip (den u u)) ((mulv f) f)
      rw [← (Q.s2.hiip _ _).2, ip_apply]; congr 1; ext x; simp [den_apply, show Q.s2.sl x (mul1 f u) = f x • Q.s2.sl x u by ext; simp]; /-> x : Space  ⊢ f x * (f x * (ip ((s2.sl x) u)) ((s2.sl x) u)) = (ip ((s2.sl x) u)) ((s2.sl x) u) * (f x * f x) -/ ring
    refine Real.sqrt_le_sqrt ?_; simp [up, e, ip_symm (ev _) (mul1 _ _)] at this ⊢; /-> this : (ip (den (D.u a b) (D.u a b))) … ≤ …  ⊢ (ip (den (D.u a b) (D.u a b))) ((mulv (ev (D.pot a b))) (ev (D.pot a b))) ≤ … - 2 * (ip ((mul1 (ev (D.pot a b))) (D.u a b))) (ev (D.b 5 a b 0)) + (ip ((mul1 (ev (D.pot a b))) (D.u a b))) (ev (D.b 5 a b 0)) + (ip ((mul1 (ev (D.pot a b))) (D.u a b))) (ev (D.b 5 a b 0)) -/ linarith
  refine acg (asub (aadd (aadd q (JJ_le (ev (D.rr a b) - (ev (src1 (D.pot a b)) + ev (D.a 9 a b 0))) G (D.u a b))) (aadd (pot_le (D.pot a b) (D.a 9 a b 0) G (D.u a b)) ((ip_cs G _).trans (mle le_rfl m))))
    (aadd (asc 14 (p 3 zA)) (asc 8 (p 4 zB)))) ?_ (le_of_eq ?_)
  · simp [JJ_sub, h1_apply, sM]; ring
  · simp only [vu_eq, d_ov2, q_r2, dM_eq, ev_msub, ev_cat, ev_uo, C1]; ring

omit H in
lemma _root_.Q.Tr.ip_Y (X : Tr) {i j k l : Fin 4} (h : Dist i j k l) : nij i j * ip (X.Φ i j) (X.Y0 i j) = X.oy i i j + X.oy j j i ∧ ip (X.Φ i j) (X.Z i j k) = 0 := by
  have on : ∀ {a b : Fin 4}, a ≠ b → same a b → ip (X.φ a) (X.φ b) = 0 := fun n s => by rw [X.on _ (Fin.is_lt _) _ (Fin.is_lt _) s, if_neg (Fin.val_ne_of_ne n)]
  constructor
  --> ⊢ nij ↑i ↑j * (ip (X.Φ ↑i ↑j)) (X.Y0 ↑i ↑j) = X.oy ↑i ↑i ↑j + X.oy ↑j ↑j ↑i
  · rw [Tr.Φ, Tr.Y0, asy_adj _ _ ip_sw, asy_asy, asy_apply, nij]; split_ifs with s
    --> s : same ↑i ↑j
    --> ⊢ 2 * (ip ((tp (X.φ ↑i)) (X.φ ↑j))) ((1 / 2) • ((tp (X.y ↑i ↑j)) (X.φ ↑j) + (tp (X.φ ↑i)) (X.y ↑j ↑i) - sw ((tp (X.y ↑i ↑j)) (X.φ ↑j) + (tp (X.φ ↑i)) (X.y ↑j ↑i)))) = X.oy ↑i ↑i ↑j + X.oy ↑j ↑j ↑i
    · simp [X.n1, on h.1 s, on h.1.symm s.symm, Tr.oy]
    --> s : ¬same ↑i ↑j
    --> ⊢ 1 * (ip ((tp (X.φ ↑i)) (X.φ ↑j))) ((tp (X.y ↑i ↑j)) (X.φ ↑j) + (tp (X.φ ↑i)) (X.y ↑j ↑i)) = X.oy ↑i ↑i ↑j + X.oy ↑j ↑j ↑i
    · simp [X.n1, Tr.oy]
  --> ⊢ (ip (X.Φ ↑i ↑j)) (X.Z ↑i ↑j ↑k) = 0
  · rw [Tr.Z]; split_ifs with t; swap; /-> t : ¬same ↑i ↑k  ⊢ (ip (X.Φ ↑i ↑j)) 0 = 0 -/ simp
    --> t : same ↑i ↑k  ⊢ (ip (X.Φ ↑i ↑j)) ((asy ↑i ↑j) ((tp (X.φ ↑k)) (X.z ↑i ↑j ↑k))) = 0
    rw [Tr.Φ, asy_adj _ _ ip_sw, asy_asy, asy_apply]; split_ifs with s
    --> s : same ↑i ↑j
    --> ⊢ (ip ((tp (X.φ ↑i)) (X.φ ↑j))) ((1 / 2) • ((tp (X.φ ↑k)) (X.z ↑i ↑j ↑k) - sw ((tp (X.φ ↑k)) (X.z ↑i ↑j ↑k)))) = 0
    · simp [on h.2.1 t, on h.2.2.2.1 (s.symm.trans t)]
    --> s : ¬same ↑i ↑j  ⊢ (ip ((tp (X.φ ↑i)) (X.φ ↑j))) ((tp (X.φ ↑k)) (X.z ↑i ↑j ↑k)) = 0
    · simp [on h.2.1 t]
lemma wP_le {i j} (h : i < j) : B w12 (X.Φ i j) (X.Φ i j) ≤ D.wP i j ∧ |D.wP i j - B w12 (X.Φ i j) (X.Φ i j)| ≤ D.wE i j ∧ |nij i j * (D.wP i j - B w12 (X.Φ i j) (X.Φ i j))| ≤ D.wE i j := by
  have k : ∀ a b c d, |B w12 (tp (X.φ a) (X.φ c)) (tp (X.φ b) (X.φ d)) - D.wv a b c d| ≤ D.we a b c d := fun a b c d => by
    --> a b c d : ℕ
    --> ⊢ |((B w12) ((tp (X.φ a)) (X.φ c))) ((tp (X.φ b)) (X.φ d)) - D.wv a b c d| ≤ D.we a b c d
    simpa only [wv, we, fnA, B_tp, ev_mmul, H.φ] using cv_spec (mmul (D.ph a) (D.ph b)) (mmul (D.ph c) (D.ph d))
  obtain ⟨a, b⟩ := abs_le.1 (k i i j j); obtain ⟨c, d⟩ := abs_le.1 (k i j j i)
  --> a : -D.we i i j j ≤ ((B w12) ((tp (X.φ i)) (X.φ j))) ((tp (X.φ i)) (X.φ j)) - D.wv i i j j
  --> b : ((B w12) ((tp (X.φ i)) (X.φ j))) ((tp (X.φ i)) (X.φ j)) - D.wv i i j j ≤ D.we i i j j
  --> c : -D.we i j j i ≤ ((B w12) ((tp (X.φ i)) (X.φ j))) ((tp (X.φ j)) (X.φ i)) - D.wv i j j i
  --> d : ((B w12) ((tp (X.φ i)) (X.φ j))) ((tp (X.φ j)) (X.φ i)) - D.wv i j j i ≤ D.we i j j i
  rw [Tr.Φ, asy_adj _ _ w12_sw, asy_asy]; simp only [wP, wE, t2_eq, if_pos h, asy_apply, nij, abs_le]
  split_ifs; simp only [map_smul, map_sub, sw_tp, smul_eq_mul]; /-> h✝ : same i j  ⊢ (long) -/ all_goals refine ⟨?_, ⟨?_, ?_⟩, ?_, ?_⟩ <;> linarith
lemma wG_eq {i j} (h : i < j) : D.wG i j = B w12 (X.Φ i j + D.u i j) (X.Φ i j + D.u i j) + (D.wP i j - B w12 (X.Φ i j) (X.Φ i j)) := by
  simp [wG, h, pp, H.φ, ← D.u_lt h, B_symm _ (D.u i j) (X.Φ i j), show B w12 (X.Φ i j) (D.u i j) = _ from (asy_adj _ _ w12_sw _ _), u_asy]; /-> ⊢ D.wP i j + 2 * ((B w12) ((tp (X.φ i)) (X.φ j))) (D.u i j) + ((B w12) (D.u i j)) (D.u i j) = ((B w12) (X.Φ i j)) (X.Φ i j) + ((B w12) ((tp (X.φ i)) (X.φ j))) (D.u i j) + (((B w12) ((tp (X.φ i)) (X.φ j))) (D.u i j) + ((B w12) (D.u i j)) (D.u i j)) + … -/ ring
lemma wG_le {i j} (h : i < j) {x} (e : B w12 (X.Φ i j + D.u i j) (X.Φ i j + D.u i j) = x) : x ≤ D.wG i j := by linarith [wG_eq H h, (wP_le H h).1]
lemma d_le {i j : Fin 4} (h : (i : ℕ) < j) : |D.d i j - X.d i j| ≤ D.wE i j := by
  obtain ⟨k, l, q⟩ := dist_ex (Fin.ne_of_lt h); refine acg (wP_le H h).2.2 ?_ le_rfl; simp only [d, tab2, Tr.d, mul_sub, (X.ip_Y q).1, oy_eq H]; /-> k l : Fin 4;  q : Dist i j k l  ⊢ nij ↑i ↑j * D.wP ↑i ↑j - (X.oy ↑i ↑i ↑j + X.oy ↑j ↑j ↑i) - (nij ↑i ↑j * ((B w12) (X.Φ ↑i ↑j)) (X.Φ ↑i ↑j) - (X.oy ↑i ↑i ↑j + X.oy ↑j ↑j ↑i)) = nij ↑i ↑j * D.wP ↑i ↑j - nij ↑i ↑j * ((B w12) (X.Φ ↑i ↑j)) (X.Φ ↑i ↑j) -/ ring
lemma Y_eq (i j) : asy i j (D.Y i j).v = X.YZ i j (ok i j) (ol i j) := by rw [X.YZ_eq]; congr 1; /-> ⊢ (D.Y i j).v = (tp (X.y i j)) (X.φ j) + (tp (X.φ i)) (X.y j i) + (tp (X.φ (ok i j))) (X.zz i j (ok i j)) + (tp (X.φ (ol i j))) (X.zz i j (ol i j)) -/ simp [Sep.v, Y, mix4, Finset.sum_range_succ, H.φ, H.y, H.z, Tr.zz]
variable {i j k l : Fin 4}
lemma e_le (h : Dist i j k l) (o : (k : ℕ) < l) : |X.e i j k l - D.e i j| ≤ D.eE i j :=
  acg (d_le H o) (by simp only [e, tab2, okl h o, ε_eq H, oy_eq H, Tr.e]; ring) (by simp only [eE, okl h o, le_rfl])
lemma cu_le (h : Dist i j k l) (o : (i : ℕ) < j ∧ (k : ℕ) < l) (G) : |X.ρ i j k l (D.u i j) G| ≤ (D.cu i j).g G := by
  have a := side H i j G; have b := side H j i (sw G)
  --> a : |(h1 G) (D.u (fi ↑i ↑j) (fj ↑i ↑j)) + ((JJ (X.n (ok ↑i ↑j) + X.n (ol ↑i ↑j))) G) (D.u (fi ↑i ↑j) (fj ↑i ↑j)) - (T1 G) (D.u (fi ↑i ↑j) (fj ↑i ↑j)) - (ip G) (ev (D.sM (fi ↑i ↑j) (fj ↑i ↑j)))| ≤ D.a1 ↑i ↑j * C1 G + D.a0 ↑i ↑j * nr G
  --> b : |(h1 (sw G)) (D.u (fi ↑j ↑i) (fj ↑j ↑i)) + ((JJ (X.n (ok ↑j ↑i) + X.n (ol ↑j ↑i))) (sw G)) (D.u (fi ↑j ↑i) (fj ↑j ↑i)) - (T1 (sw G)) (D.u (fi ↑j ↑i) (fj ↑j ↑i)) - (ip (sw G)) (ev (D.sM (fi ↑j ↑i) (fj ↑j ↑i)))| ≤ D.a1 ↑j ↑i * C1 (sw G) + D.a0 ↑j ↑i * nr (sw G)
  have c := src_le i j (Γ := cat (D.pp i j) (D.b 0 i j 0)) (wG_le H o.1 (by simp only [ev_cat, pp, ev_mten, H.φ, map_add (asy _ _), D.u_lt o.1, Tr.Φ])) (D.b 1 i j 0) (D.b 2 i j 0) (D.Y i j) G
  --> c : |((B w12) G) ((asy ↑i ↑j) (ev (cat (D.pp ↑i ↑j) (D.b 0 (↑i) (↑j) 0)))) - (ip G) ((asy ↑i ↑j) (D.Y ↑i ↑j).v) - (ip G) ((asy ↑i ↑j) (ev (D.b 1 (↑i) (↑j) 0)))| ≤ Cw G * ew (↑i) (↑j) (D.wG ↑i ↑j) (cat (D.pp ↑i ↑j) (D.b 0 (↑i) (↑j) 0)) (cat (D.b 1 (↑i) (↑j) 0) (D.b 2 (↑i) (↑j) 0)) + nr G * (D.Y ↑i ↑j).e (↑i) (↑j) (D.b 2 (↑i) (↑j) 0)
  have d := hn_le (i := i) (j := j) (β := D.β 1 i j) (fun s => if_pos s) (H.mj 1 (by simp) i i.2 j j.2) (D.r2 i j) G
  --> d : |(ip G) ((asy ↑i ↑j) (ev (D.r2 ↑i ↑j)))| ≤ √((T1 G) G + |D.β 1 ↑i ↑j| * (T2 G) G + |(D.mj 1 ↑i ↑j).c| * (ip G) G) * hn (↑i) (↑j) (D.β 1 ↑i ↑j) (D.mj 1 ↑i ↑j) (D.r2 ↑i ↑j)
  have dm := dom2 1; rw [abs_one, one_smul] at dm
  --> dm : pg2.Dom (fun k => Q.q1 k + 1 * q2 k) (T1 + T2)
  have fl := flowA (i := i) (j := j) (fun _ => rfl) (D.b 0 i j 0); rw [abs_one] at fl
  --> fl : Flow pg2 (fun k => Q.q1 k + 1 * q2 k) ((asy ↑i ↑j) (ev (D.b 0 (↑i) (↑j) 0))) fun t => (asy ↑i ↑j) (ev (mmap (P2.heat t (t * 1)) (D.b 0 (↑i) (↑j) 0)))
  have e := cs_of ((T1_ps.add T2_ps).nn G) (fl.fd dm (by simpa using q12_nn 1) (T1_ps.add T2_ps) (exp_pos (D.c 0 i j)) G)
  rw [show (exp (D.c 0 i j))⁻¹ • asy i j (ev (D.b 0 i j 0)) + -(exp (D.c 0 i j))⁻¹ • asy i j (ev (mmap (P2.heat (exp (D.c 0 i j)) (exp (D.c 0 i j) * 1)) (D.b 0 i j 0))) = asy i j (ev (D.fd i j 0)) from by simp [fd], ← D.u_lt o.1, ← asy_adj _ _ ip_sw (D.u i j), u_asy] at e
  --> e : |((T1 + T2) G) (D.u ↑i ↑j) - (ip G) ((asy ↑i ↑j) (ev (D.fd (↑i) (↑j) 0)))| ≤ √(((T1 + T2) G) G) * √(((T1 + T2) (D.u ↑i ↑j)) (D.u ↑i ↑j) - (ip (D.u ↑i ↑j)) (ev (D.fd (↑i) (↑j) 0)))
  simp only [ok_comm i j, okl h o.2, fi, fj, o.1, o.1.not_gt, and_false, and_true, if_false] at a b
  --> a : |(h1 G) (D.u ↑i ↑j) + ((JJ (X.n ↑k + X.n ↑l)) G) (D.u ↑i ↑j) - (T1 G) (D.u ↑i ↑j) - (ip G) (ev (D.sM ↑i ↑j))| ≤ …
  --> b : |(h1 (sw G)) (D.u (if same ↑j ↑i then ↑i else ↑j) (if same ↑j ↑i then ↑j else ↑i)) + ((JJ (X.n ↑k + X.n ↑l)) (sw G)) (D.u (if same ↑j ↑i then ↑i else ↑j) (if same ↑j ↑i then ↑j else ↑i)) - (T1 (sw G)) (D.u (if same ↑j ↑i then ↑i else ↑j) (if same ↑j ↑i then ↑j else ↑i)) - (ip (sw G)) (ev (D.sM (if same ↑j ↑i then ↑i else ↑j) (if same ↑j ↑i then ↑j else ↑i)))| ≤ …
  replace b : |h1 (sw G) (D.u j i) + JJ (X.n k + X.n l) (sw G) (D.u j i) - T2 G (D.u i j) - ip G (asy i j (ev (cat (msc (nij i j) (D.sM i j)) (mif (¬same i j) (msw (D.sM j i))))) - ev (D.sM i j))| ≤ D.a1 j i * C1 (sw G) + D.a0 j i * nr G := by
    rw [← T1_sw, u_sw, ← nr_sw G]; by_cases s : same i j
    --> s : same ↑i ↑j  ⊢ |… - (T1 (sw G)) (D.u ↑j ↑i) - …| ≤ D.a1 ↑j ↑i * C1 (sw G) + D.a0 ↑j ↑i * nr (sw G)
    · rw [← abs_neg]; refine acg b ?_ le_rfl; simp [if_pos s.symm, asy_apply, nij, if_pos s, D.u_neg s, ← ip_sw G (sw _)]; /-> ⊢ -(ip (sw G)) (ev (D.sM ↑i ↑j)) + (-(T1 (sw G)) (D.u ↑i ↑j) + (((JJ (X.n ↑k + X.n ↑l)) (sw G)) (D.u ↑i ↑j) + (h1 (sw G)) (D.u ↑i ↑j))) = (h1 (sw G)) (D.u ↑i ↑j) + ((JJ (X.n ↑k + X.n ↑l)) (sw G)) (D.u ↑i ↑j) - (T1 (sw G)) (D.u ↑i ↑j) - (ip (sw G)) (ev (D.sM ↑i ↑j)) -/ ring
    --> s : ¬same ↑i ↑j
    --> ⊢ |… - (T1 (sw G)) (D.u ↑j ↑i) - …| ≤ D.a1 ↑j ↑i * C1 (sw G) + D.a0 ↑j ↑i * nr (sw G)
    · refine acg b ?_ le_rfl; /-> ⊢ … = (h1 (sw G)) (D.u (if same ↑j ↑i then ↑i else ↑j) (if same ↑j ↑i then ↑j else ↑i)) + ((JJ (X.n ↑k + X.n ↑l)) (sw G)) (D.u (if same ↑j ↑i then ↑i else ↑j) (if same ↑j ↑i then ↑j else ↑i)) - (T1 (sw G)) (D.u (if same ↑j ↑i then ↑i else ↑j) (if same ↑j ↑i then ↑j else ↑i)) - (ip (sw G)) (ev (D.sM (if same ↑j ↑i then ↑i else ↑j) (if same ↑j ↑i then ↑j else ↑i))) -/ simp [if_neg (Ne.symm s), asy_apply, nij, if_neg s, ← ip_sw G (sw _)]
  refine acg (asub (aadd (aadd a b) (aadd c (aadd d e))) (amul (e_le H h o.2) (ip_cs G (D.u i j)))) ?_ (le_of_eq ?_)
  · rw [X.ρ_apply, ← Tr.YZ, Y_eq H, (okl h o.2).1, (okl h o.2).2, KK_apply, u_sw, r2]
    simp only [ev_cat, map_add, map_sub, fd, ev_msc, map_smul, pp, ev_mten, H.φ, ← D.u_lt o.1, Tr.Φ, LinearMap.add_apply, smul_eq_mul]; ring
  · simp only [Co.g_eq, cu, pH, pT, pW, pY, t2_eq, if_pos o.1, tu_eq, nu_eq, d_ov2, ev_uo, LinearMap.add_apply, ← D.u_sw i j, T1_sw]; ring
lemma cp_le (h : Dist i j k l) (o : (i : ℕ) < j ∧ (k : ℕ) < l) (G) : |X.ρ i j k l (D.U X i j) G| ≤ (D.cp i j).g G := by
  have r : ∀ a b, ok a b = k ∧ ol a b = l → 22 * C1 (D.u a b - D.U X a b) + nr (D.u a b - D.U X a b) * m1 (X.n k + X.n l) ≤ 22 * D.cΔ a b + D.d0 a b * (D.rn a b + D.re a b) := fun a b e =>
    add_le_add (by linarith [cΔ_le H a b]) (mle (d0_le H a b) ((D1_ps.tri' _ (ev (D.rr a b))).trans (add_le_add (dM_eq _).ge (e.1 ▸ e.2 ▸ re_le H a b))))
  have r2 := r j i (by simpa only [ok_comm i j] using okl h o.2); rw [← D.u_sw i j, ← D.U_sw X i j, ← map_sub, nr_sw] at r2
  --> r2 : 22 * C1 (sw (D.u ↑i ↑j - D.U X ↑i ↑j)) + nr (D.u ↑i ↑j - D.U X ↑i ↑j) * m1 (X.n ↑k + X.n ↑l) ≤ 22 * D.cΔ ↑j ↑i + D.d0 ↑j ↑i * (D.rn ↑j ↑i + D.re ↑j ↑i)
  have t := dT_le H j i; rw [← D.u_sw i j, ← D.U_sw X i j, ← map_sub, T1_sw] at t
  --> t : (T2 (D.u ↑i ↑j - D.U X ↑i ↑j)) (D.u ↑i ↑j - D.U X ↑i ↑j) ≤ D.dT ↑j ↑i
  refine acg (asub (cu_le H h o G) ((KK_le (X.n k + X.n l) (X.e i j k l) G (D.u i j - D.U X i j)).trans (add_le_add (add_le_add (add_le_add (add_le_add
    (mle le_rfl (Real.sqrt_le_sqrt (add_le_add (dT_le H i j) t))) (mul_le_mul_of_nonneg_left (r i j (okl h o.2)) (C1_nn _))) (mul_le_mul_of_nonneg_left r2 (C1_nn _))) (mle le_rfl (cΔ_le H i j)))
    (mle (acg (aadd (le_refl |D.e i j|) (e_le H h o.2)) (add_sub_cancel _ _).symm le_rfl) (mle le_rfl (d0_le H i j)) (abs_nonneg _) (mul_nonneg (nr_nn _) (nr_nn _)))))) (by simp only [X.ρ_apply, map_sub]; ring) (le_of_eq ?_)
  --> ⊢ (D.cu ↑i ↑j).g G + (√((T1 G) G + (T2 G) G) * √(D.dT ↑i ↑j + D.dT ↑j ↑i) + C1 G * (22 * D.cΔ ↑i ↑j + D.d0 ↑i ↑j * (D.rn ↑i ↑j + D.re ↑i ↑j)) + C1 (sw G) * (22 * D.cΔ ↑j ↑i + D.d0 ↑j ↑i * (D.rn ↑j ↑i + D.re ↑j ↑i)) + Cw G * D.cΔ ↑i ↑j + (|D.e ↑i ↑j| + D.eE ↑i ↑j) * (nr G * D.d0 ↑i ↑j)) = (D.cp ↑i ↑j).g G
  simp only [Co.g_eq, cu, cp, p0, p1, tab2]; ring

lemma du_le (i j) : nr (D.U X i j - ev (D.uc i j)) ≤ D.du i j := by
  have := nr_sub (D.u i j - ev (D.uc i j)) (D.u i j - D.U X i j); rw [sub_sub_sub_cancel_left] at this
  --> this : nr (D.U X i j - ev (D.uc i j)) ≤ nr (D.u i j - ev (D.uc i j)) + nr (D.u i j - D.U X i j)
  simp only [du, t2_eq, nM2_eq, ev_msub, ev_uo]; /-> ⊢ nr (D.U X i j - ev (D.uc i j)) ≤ D.d0 i j + nr (D.u i j - ev (D.uc i j)) -/ linarith [d0_le H i j]
lemma dw_le (i j) : nr (D.U X i j - ev (D.ue i j)) ≤ D.dw i j := by
  have := nr_sub (D.u i j - ev (D.ue i j)) (D.u i j - D.U X i j); rw [sub_sub_sub_cancel_left] at this
  --> this : nr (D.U X i j - ev (D.ue i j)) ≤ nr (D.u i j - ev (D.ue i j)) + nr (D.u i j - D.U X i j)
  simp only [dw, t2_eq, nM2_eq, ev_msub, ev_uo]; /-> ⊢ nr (D.U X i j - ev (D.ue i j)) ≤ D.d0 i j + nr (D.u i j - ev (D.ue i j)) -/ linarith [d0_le H i j]
lemma dφ_eq (t m) : D.dφ t m = nr (X.φ m - ev (D.a 4 m t 0)) := by simp [dφ, H.φ]
lemma xr_ge (i j m) : nr (X.φ m - ev (D.a 4 m 0 0)) * C1 (D.U X i j) + C0 (ev (D.a 4 m 0 0)) * nr (D.U X i j - ev (D.uc i j)) ≤ D.xr i j m :=
  add_le_add (mle (dφ_eq H 0 m).ge (cU_le H i j)) (mle (cM_eq _).ge (du_le H i j))
lemma xr_le (i j m) : m2 (mul1 (X.φ m) (D.U X i j) - ev (D.xm i j m)) ≤ D.xr i j m :=
  le_of_eq_of_le (congrArg m2 (by simp [xm])) (((m2_add _ _).trans (add_le_add (m2_mul' _ _) (m2_mul _ _))).trans (xr_ge H i j m))
omit H in
lemma xq_le {i m} (s : same i m) (j) : D2 (ev (D.xm i j m)) (ev (D.xm i j m)) ≤ D.xq i j m := by
  rw [xq, t3_eq, if_pos s]; /-> ⊢ (D2 (ev (D.xm i j m))) (ev (D.xm i j m)) ≤ xv (D.xm i j m) (D.xm i j m) + xe (D.xm i j m) (D.xm i j m) -/ linarith [(abs_le.1 (xv_spec (D.xm i j m) (D.xm i j m))).2]
lemma xU_le {i m} (s : same i m) (j) : m2 (mul1 (X.φ m) (D.U X i j)) ≤ D.xU i j m := (D2_ps.tri' _ _).trans (add_le_add (Real.sqrt_le_sqrt (xq_le s j)) (xr_le H i j m))
lemma cs_le (o : (i : ℕ) < j) (G) : |X.σ i j G - ip G (asy i j (ev (D.b 1 i j 1)))| ≤ (D.cs i j).g G := by
  have n : nr (X.Φ i j) ≤ 1 := Real.sqrt_le_one.2 ((ip_asy ..).trans (by simp [X.n1]))
  refine acg (aadd (src_le i j (Γ := D.pp i j) (le_of_eq_of_le (by simp only [pp, ev_mten, H.φ, Tr.Φ]) (wP_le H o).1) (D.b 1 i j 1) (D.b 2 i j 1) (D.Y' i j) G) (amul (d_le H o) ((ip_cs G _).trans (mle le_rfl n)))) ?_ (le_of_eq ?_)
  --> ⊢ … = ((B w12) G) ((asy ↑i ↑j) (ev (D.pp ↑i ↑j))) - (ip G) ((asy ↑i ↑j) (D.Y' ↑i ↑j).v) - (ip G) ((asy ↑i ↑j) (ev (D.b 1 (↑i) (↑j) 1))) + (D.d ↑i ↑j - X.d ↑i ↑j) * (ip G) (X.Φ ↑i ↑j)
  · simp [X.σ_apply, Sep.v, Y', mix4, Finset.sum_range_succ, H.φ, H.y, pp, Tr.Φ, Tr.Y0]; ring
  --> ⊢ Cw G * ew (↑i) (↑j) (D.wP ↑i ↑j) (D.pp ↑i ↑j) (cat (D.b 1 (↑i) (↑j) 1) (D.b 2 (↑i) (↑j) 1)) + nr G * (D.Y' ↑i ↑j).e (↑i) (↑j) (D.b 2 (↑i) (↑j) 1) + D.wE ↑i ↑j * (nr G * 1) = (D.cs ↑i ↑j).g G
  · simp only [Co.g_eq, cs, sW, sY, t2_eq, if_pos o]; /-> ⊢ … = 0 * √((T1 G) G + |0| * (T2 G) G + |0| * (ip G) G) + ((D.Y' ↑i ↑j).e (↑i) (↑j) (D.b 2 (↑i) (↑j) 1) + D.wE ↑i ↑j) * nr G + 0 * √((T1 G) G + (T2 G) G) + 0 * C1 G + 0 * C1 (sw G) + ew (↑i) (↑j) (D.wP ↑i ↑j) (D.pp ↑i ↑j) (cat (D.b 1 (↑i) (↑j) 1) (D.b 2 (↑i) (↑j) 1)) * Cw G -/ ring
lemma cM1_le (m A) : nr (cn (X.φ m) (ev A)) ≤ D.cM1 m A := by simpa [cM1, H.φ] using cn_apx (X.φ m) (D.a 4 m 0 0) A
omit H in
lemma ori_eq (t) {i j} (o : i < j) : ev (D.ori t i j) = asy i j (ev (D.b 1 i j t)) ∧ ev (D.ori t j i) = sw (asy i j (ev (D.b 1 i j t))) := by simp [ori, o, o.not_gt]
lemma s1_le' {i m} (s : same i m) (j) : nr (cn (X.φ m) (ev (D.ori 1 i j))) ≤ D.s1 i j m := by rw [s1, tab3, if_pos s]; /-> ⊢ nr ((cn (X.φ m)) (ev (D.ori 1 i j))) ≤ D.cM1 m (D.ori 1 i j) -/ exact cM1_le H ..
lemma s1_le {i m} (s : same i m) {j} (o : i < j) : nr (cn (X.φ m) (asy i j (ev (D.b 1 i j 1)))) ≤ D.s1 i j m := (ori_eq 1 o).1 ▸ s1_le' H s j
lemma rb_le {m} (h : m < 4) (g) : |X.r m g| ≤ D.rb m * (nr g + √(T0 g g)) :=
  (cr_le H h g).trans (Co.le _ (x := ip g g) (y := T0 g g) (z := 0) (ip_ps.nn g) (by unfold nr; positivity) zero_le_one le_rfl zero_le_one le_rfl le_rfl (ip_ps.nn g) (T0_ps.nn g) le_rfl
    (by rw [add_sq, nr_sq, Real.sq_sqrt (T0_ps.nn g)]; linarith [mul_nonneg (nr_nn g) (Real.sqrt_nonneg (T0 g g))]) (by simp) (by simp) (by simp))
omit H in
lemma _root_.Q.nr_cn (f G) : nr (cn f G) ≤ nr f * nr G := (Real.sqrt_le_sqrt (cn_le _ _)).trans_eq (Real.sqrt_mul (ip_ps.nn _) _)
lemma hφ_le {m} (h : m < 4) {G} (z : cn (X.φ m) G = 0) (f) : |h1 G (tp (X.φ m) f) + ip (cn (X.ys m) G) f| ≤ nr f * (D.rb m * (nr G + √(T1 G G))) := by
  refine acg ((rb_le H h (cn f (sw G))).trans (mul_le_mul_of_nonneg_left (add_le_add (nr_cn _ _) ((Real.sqrt_le_sqrt (cn_leT _ _)).trans_eq (Real.sqrt_mul (ip_ps.nn _) _))) (Co.b_nn ..))) ?_
    (le_of_eq (by rw [nr_sw, T2_sw, ← nr]; /-> ⊢ D.rb m * (nr f * nr G + nr f * √((T1 G) G)) = nr f * (D.rb m * (nr G + √((T1 G) G))) -/ ring))
  --> ⊢ (h1 G) ((tp (X.φ m)) f) + (ip ((cn (X.ys m)) G)) f = (X.r m) ((cn f) (sw G))
  rw [X.r_apply, ← h1_tp, ← ip_tp1, ← ip_tp1, ip_cn, ip_cn, z]; /-> ⊢ … = (h1 G) ((tp (X.φ m)) f) - X.ε m * (ip 0) f + (ip ((cn (X.ys m)) G)) f -/ simp
lemma hΔ_le (i j : ℕ) {G} (a : ∀ m < 4, same i m → cn (X.φ m) G = 0) (b : ∀ m < 4, same j m → cn (X.φ m) (sw G) = 0) :
    |h1 G (D.u i j - D.U X i j)| ≤ D.q0 i j * nr G + D.qT i j * √(T1 G G + T2 G G) := by
  have z : ∀ n ∈ Finset.range 4, ∀ f, h1 G (tp f (X.oo j n)) = 0 := fun n hn f => by
    --> n : ℕ;  hn : n ∈ Finset.range 4;  f : V Space  ⊢ (h1 G) ((tp f) (X.oo j n)) = 0
    unfold Orb.oo; split_ifs with s; rw [h1_tp, b n (Finset.mem_range.1 hn) s]; /-> s : same j n  ⊢ (h0 0) f = 0 -/ all_goals simp
  rw [U, Orb.QQ, sub_sub_cancel, map_add, map_sub, X.P2_apply j]; simp only [map_sum, sw_tp]
  --> ⊢ |(h1 G) ((X.P2 i) (D.u i j)) + (∑ x ∈ Finset.range 4, (h1 G) ((tp ((cn (X.oo j x)) (sw (D.u i j)))) (X.oo j x)) - ∑ x ∈ Finset.range 4, (h1 G) ((X.P2 i) ((tp ((cn (X.oo j x)) (sw (D.u i j)))) (X.oo j x))))| ≤ …
  rw [Finset.sum_eq_zero fun n hn => z n hn _, Finset.sum_eq_zero fun n hn => by simp [X.P2_apply, z n hn], sub_zero, add_zero, X.P2_apply, map_sum]
  --> ⊢ |∑ x ∈ Finset.range 4, (h1 G) ((tp (X.oo i x)) ((cn (X.oo i x)) (D.u i j)))| ≤ …
  simp only [q0, qT, tab2, Finset.sum_mul, ← Finset.sum_add_distrib]; refine asum fun m hm => ?_
  --> m : ℕ;  hm : m ∈ Finset.range 4
  --> ⊢ |(h1 G) ((tp (X.oo i m)) ((cn (X.oo i m)) (D.u i j)))| ≤ D.fn i j m * (D.ny m + D.rb m) * nr G + D.fn i j m * D.rb m * √((T1 G) G + (T2 G) G)
  have f := (fn_le H i j m).1; generalize cn (X.oo i m) (D.u i j) = g at f
  --> g : V Space;  f : nr g ≤ D.fn i j m  ⊢ |(h1 G) ((tp (X.oo i m)) g)| ≤ …
  have r : 0 ≤ D.rb m := Co.b_nn ..
  have y := nr_nn (X.ys m); have n := nr_nn G; have := T2_ps.nn G; have := (nr_nn _).trans f
  --> y : 0 ≤ nr (X.ys m);  n : 0 ≤ nr G;  this✝ : 0 ≤ (T2 G) G;  this : 0 ≤ D.fn i j m
  simp only [ny, tab1, nM_eq, ys_eq H, Orb.oo]; split_ifs with s; swap; simp; /-> s : ¬same i m  ⊢ 0 ≤ D.fn i j m * (nr (X.ys m) + D.rb m) * nr G + D.fn i j m * D.rb m * √((T1 G) G + (T2 G) G) -/ positivity
  --> s : same i m  ⊢ |(h1 G) ((tp (X.φ m)) g)| ≤ D.fn i j m * (nr (X.ys m) + D.rb m) * nr G + …
  rw [Finset.mem_range] at hm
  --> hm : m < 4
  refine acg (asub (hφ_le H hm (a m hm s) g) ((ip_cs _ g).trans (mle (nr_cn (X.ys m) G) f))) (by ring) ?_
  --> ⊢ nr g * (D.rb m * (nr G + √((T1 G) G))) + nr (X.ys m) * nr G * D.fn i j m ≤ …
  have : nr g * (D.rb m * (nr G + √(T1 G G))) ≤ D.fn i j m * (D.rb m * (nr G + √(T1 G G + T2 G G))) := by gcongr; /-> ⊢ (T1 G) G ≤ (T1 G) G + (T2 G) G -/ linarith
  linarith
lemma cq_le (h : Dist i j k l) (o : (i : ℕ) < j ∧ (k : ℕ) < l) (G) (a : ∀ m < 4, same i m → cn (X.φ m) G = 0) (b : ∀ m < 4, same j m → cn (X.φ m) (sw G) = 0) :
    |X.ρ i j k l (D.U X i j) G| ≤ (D.cq i j).g G := by
  have r : ∀ a b G, ok a b = k ∧ ol a b = l → |JJ (X.n k + X.n l) G (D.u a b - D.U X a b)| ≤ C1 G * D.d0 a b * (D.rn a b + D.re a b) := fun a b G e =>
    (JJ_le ..).trans (mle (mle le_rfl (d0_le H a b)) ((D1_ps.tri' _ (ev (D.rr a b))).trans (add_le_add (dM_eq _).ge (e.1 ▸ e.2 ▸ re_le H a b))) (mul_nonneg (C1_nn _) (nr_nn _)))
  have p : ∀ {i G}, (∀ m < 4, same i m → cn (X.φ m) G = 0) → ∀ u, ip G (X.P2 i u) = 0 := fun a u => by
    --> i✝ : ℕ;  a : ∀ m < 4, same i✝ m → (cn (X.φ m)) G✝ = 0;  u : V2  ⊢ (ip G✝) ((X.P2 i✝) u) = 0
    rw [X.P2_apply, map_sum]; refine Finset.sum_eq_zero fun m hm => ?_; unfold Orb.oo; split_ifs with s; rw [ip_cn, a m (Finset.mem_range.1 hm) s]; /-> m : ℕ;  hm : m ∈ Finset.range 4;  s : same i✝ m  ⊢ (ip 0) ((cn (X.φ m)) u) = 0 -/ all_goals simp
  have z : ip G (D.U X i j) = ip G (D.u i j) := by simp [U, Orb.QQ, p a, ← ip_sw G (sw _), p b]
  refine acg (asub (cu_le H h o G) (aadd (aadd (aadd (hΔ_le H i j a b) (hΔ_le H j i b (by rwa [sw_sw]))) (aadd (r i j G (okl h o.2)) (r j i (sw G) (by simpa only [ok_comm i j] using okl h o.2))))
    ((w12_ps.cs G _).trans (mle (w_le G) ((w_le1 _).trans (cΔ_le H i j)))))) (by simp only [X.ρ_apply, KK_apply, u_sw, U_sw, z, map_sub]; ring) (le_of_eq ?_)
  --> ⊢ (D.cu ↑i ↑j).g G + (D.q0 ↑i ↑j * nr G + D.qT ↑i ↑j * √((T1 G) G + (T2 G) G) + (D.q0 ↑j ↑i * nr (sw G) + D.qT ↑j ↑i * √((T1 (sw G)) (sw G) + (T2 (sw G)) (sw G))) + (C1 G * D.d0 ↑i ↑j * (D.rn ↑i ↑j + D.re ↑i ↑j) + C1 (sw G) * D.d0 ↑j ↑i * (D.rn ↑j ↑i + D.re ↑j ↑i)) + Cw G * D.cΔ ↑i ↑j) = (D.cq ↑i ↑j).g G
  simp only [Co.g_eq, cu, cq, q1, tab2, nr_sw, T1_sw, T2_sw, add_comm (T2 G G)]; ring
lemma f0_le (i : ℕ) {j} (h : j < 4) (g e) : |KK (X.n (ok j i) + X.n (ol j i)) e (tp (X.φ j) g) (D.U X j i) - B w12 (tp (X.φ j) g) (D.U X j i) + ip (tp (X.φ j) g) (ev (D.ori 0 j i))| ≤ D.f0 i j * nr g := by
  have z : cn (X.φ j) (D.U X j i) = 0 := X.QQ_perp h rfl _ _
  have nU := nU_le H j i
  --> nU : nr (D.U X j i) ≤ D.nU j i
  have a := (hφ_le H h z g).trans (mul_le_mul_of_nonneg_left (mul_le_mul_of_nonneg_left (add_le_add nU (Real.sqrt_le_sqrt (tU_le H j i))) (Co.b_nn ..)) (nr_nn g))
  --> a : |(h1 (D.U X j i)) ((tp (X.φ j)) g) + (ip ((cn (X.ys j)) (D.U X j i))) g| ≤ nr g * (D.rb j * (D.nU j i + √(D.tU j i)))
  have r := re_le H j i
  --> r : m1 (X.n (ok j i) + X.n (ol j i) - ev (D.rr j i)) ≤ D.re j i
  rw [show D.rr j i = D.rr (fi j i) (fj j i) by unfold fi fj; split_ifs <;> simp only [rr, ok_comm j i]] at r
  --> r : m1 (X.n (ok j i) + X.n (ol j i) - ev (D.rr (fi j i) (fj j i))) ≤ D.re j i
  have r' : m1 (ev (D.rr (fi j i) (fj j i)) - (ev (src1 (D.pot (fi j i) (fj j i))) + ev (D.a 9 (fi j i) (fj j i) 0))) ≤ D.eP j i := by simp only [eP, u2_eq, dM_eq, ev_msub, ev_cat, le_rfl]
  have b := (JJ_le _ (tp (X.φ j) g) (D.U X j i)).trans (mle (mle (c := √√(2 * D.t j) * nr g) (le_of_eq (by
    --> ⊢ C1 ((tp (X.φ j)) g) = √√(2 * D.t j) * nr g
    rw [C1, T1_tp, ip_tp, X.on j h j h rfl, if_pos rfl, one_mul, ← mul_assoc, mul_assoc _ (ip g g), Real.sqrt_mul' _ (mul_self_nonneg _), Real.sqrt_mul_self (ip_ps.nn g), Real.sqrt_mul' _ (ip_ps.nn g), t_eq H]; rfl)) nU)
    ((m1_add _ _).trans (add_le_add r r')) (mul_nonneg (C1_nn _) (nr_nn _)))
  --> b : |((JJ (X.n (ok j i) + X.n (ol j i) - ev (D.rr (fi j i) (fj j i)) + (ev (D.rr (fi j i) (fj j i)) - (ev (src1 (D.pot (fi j i) (fj j i))) + ev (D.a 9 (fi j i) (fj j i) 0))))) ((tp (X.φ j)) g)) (D.U X j i)| ≤ √√(2 * D.t j) * nr g * D.nU j i * (D.re j i + D.eP j i)
  have c := (pot_le (D.pot (fi j i) (fj j i)) (D.a 9 (fi j i) (fj j i) 0) (tp (X.φ j) g) (D.U X j i)).trans
    (mul_le_mul (le_abs_self _) (mle (c := nr g) (by rw [nr_tp, X.nr1 h, one_mul]) nU) (mul_nonneg (nr_nn _) (nr_nn _)) (abs_nonneg _))
  --> c : |((JJ (ev (src1 (D.pot (fi j i) (fj j i))) + ev (D.a 9 (fi j i) (fj j i) 0))) ((tp (X.φ j)) g)) (D.U X j i) - (ip ((tp (X.φ j)) g)) ((mul1 (ev (D.pot (fi j i) (fj j i)))) (D.U X j i))| ≤ |sup1 (D.pot (fi j i) (fj j i)) + supJ (D.a 9 (fi j i) (fj j i) 0)| * (nr g * D.nU j i)
  have p : ∀ f {G n}, nr G ≤ n → |ip (cn f G) g| ≤ nr f * n * nr g := fun f G n l => (ip_cs _ _).trans (mle ((nr_cn _ _).trans (mle le_rfl l)) le_rfl)
  have mg : ∀ f G, marg (mul1 f G) = cn f G := fun f G => by ext; /-> f : V Space;  G : V (Space × Space);  x✝ : Space  ⊢ (marg ((mul1 f) G)) x✝ = ((cn f) G) x✝ -/ simp [marg_apply, cn, Split.con_apply]
  have f := (ip_cs _ g).trans (mle (Real.sqrt_le_sqrt (nb1_le (mmap P2.mg (cat (cat (mml1 (D.a 15 i j 0) (D.ori 1 j i)) (mml1 (D.a 15 i j 1) (D.dg j i))) (mml1 (D.a 14 i j 0) (D.uc j i)))))) le_rfl)
  --> f : |(ip (ev (mmap P2.mg (cat (cat (mml1 (D.a 15 i j 0) (D.ori 1 j i)) (mml1 (D.a 15 i j 1) (D.dg j i))) (mml1 (D.a 14 i j 0) (D.uc j i)))))) g| ≤ √(nb1 (mmap P2.mg (cat (cat (mml1 (D.a 15 i j 0) (D.ori 1 j i)) (mml1 (D.a 15 i j 1) (D.dg j i))) (mml1 (D.a 14 i j 0) (D.uc j i))))) * nr g
  rw [ev_mmap marg P2.ev_mg] at f
  --> f : |(ip (marg (ev …))) g| ≤ …
  refine acg (aadd (aadd (aadd a b) (aadd c f)) (aadd (aadd (p (X.φ j - ev (D.a 15 i j 0)) (le_refl (nr (ev (D.ori 1 j i))))) (p (X.φ j - ev (D.a 15 i j 1)) (le_refl (nr (ev (D.dg j i))))))
    (aadd (p (mulv (ev (D.pot (fi j i) (fj j i))) (X.φ j) - (X.ys j + D.c 9 i j • X.φ j) - ev (D.a 14 i j 0)) nU) (p (ev (D.a 14 i j 0)) (du_le H j i))))) ?_ (le_of_eq ?_)
  · have m : ∀ f U, ip (tp (X.φ j) g) (mul1 f U) = ip (cn (mulv f (X.φ j)) U) g := fun f U => by rw [← ip_cn, ip_apply, ip_apply]; congr 1; ext; simp; /-> f : V Space;  U : V (Space × Space);  x✝ : Space × Space  ⊢ (X.φ j) x✝.1 * g x✝.2 * (f x✝.1 * U x✝) = U x✝ * (f x✝.1 * (X.φ j) x✝.1 * g x✝.2) -/ ring
    have s : ∀ F G, h1 F G = h1 G F := fun F G => by simp only [h1_apply, B_symm _ F, T1_ps.symm F]
    rw [KK_apply, sw_tp, s (tp g _), h1_tp, s, JJ_eq _ (tp g _), den_tp, sw_sw, m, ip_symm (tp _ _), ip_symm (tp _ _), ip_cn, ip_cn]; simp [z, JJ_sub, mg, dg]; ring
  · simp only [f0, f1, f2, f3, tab2, tab3, t2_eq, nM_eq, nM2_eq, ev_msub, ev_cat, ev_mif, ev_mmul, ev_msc, H.φ, ys_eq H, eS, u2_eq, if_true, zero_ne_one, one_ne_zero, if_false, add_zero, zero_add]; ring
lemma c1_le (h : Dist i j k l) (o : (i : ℕ) < j ∧ (k : ℕ) < l) (g) : |X.ρ i j k l (D.U X i j) (tp g (X.φ j))| ≤ (D.c1 i j).f (ip g g) (T0 g g) 0 ∧
    |X.ρ i j k l (D.U X i j) (tp (X.φ i) g)| ≤ (D.c1 j i).f (ip g g) (T0 g g) 0 := by
  have key : ∀ G {x}, nr G = nr g → Cw G ≤ C0 g → |KK (X.n k + X.n l) (X.e i j k l) G (D.U X i j) - B w12 G (D.U X i j) + ip G (ev (D.ori 0 i j))| ≤ x * nr g →
      |X.ρ i j k l (D.U X i j) G| ≤ (x + D.pY i j) * nr g + (D.pW i j + D.cΔ i j) * C0 g := fun G x n w a => by
    --> G : V X2;  x : ℝ;  n : nr G = nr g;  w : Cw G ≤ C0 g
    --> a : |((KK (X.n ↑k + X.n ↑l) (X.e ↑i ↑j ↑k ↑l)) G) (D.U X ↑i ↑j) - ((B w12) G) (D.U X ↑i ↑j) + (ip G) (ev (D.ori 0 ↑i ↑j))| ≤ x * nr g
    --> ⊢ |(X.ρ (↑i) (↑j) (↑k) (↑l) (D.U X ↑i ↑j)) G| ≤ (x + D.pY ↑i ↑j) * nr g + (D.pW ↑i ↑j + D.cΔ ↑i ↑j) * C0 g
    have c := src_le i j (Γ := cat (D.pp i j) (D.b 0 i j 0)) (wG_le H o.1 (by simp only [ev_cat, pp, ev_mten, H.φ, map_add (asy _ _), D.u_lt o.1, Tr.Φ])) (D.b 1 i j 0) (D.b 2 i j 0) (D.Y i j) G
    --> c : |((B w12) G) ((asy ↑i ↑j) (ev (cat (D.pp ↑i ↑j) (D.b 0 (↑i) (↑j) 0)))) - (ip G) ((asy ↑i ↑j) (D.Y ↑i ↑j).v) - (ip G) ((asy ↑i ↑j) (ev (D.b 1 (↑i) (↑j) 0)))| ≤ Cw G * ew (↑i) (↑j) (D.wG ↑i ↑j) (cat (D.pp ↑i ↑j) (D.b 0 (↑i) (↑j) 0)) (cat (D.b 1 (↑i) (↑j) 0) (D.b 2 (↑i) (↑j) 0)) + nr G * (D.Y ↑i ↑j).e (↑i) (↑j) (D.b 2 (↑i) (↑j) 0)
    refine acg (asub (aadd a (c.trans (add_le_add (mle w le_rfl) le_rfl))) ((w12_ps.cs G _).trans (mle ((w_le G).trans w) ((w_le1 _).trans (cΔ_le H i j))))) ?_ (le_of_eq ?_)
    --> ⊢ … = ((KK (X.n ↑k + X.n ↑l) (X.e ↑i ↑j ↑k ↑l)) G) (D.U X ↑i ↑j) - ((B w12) G) (D.U X ↑i ↑j) + (ip G) (ev (D.ori 0 ↑i ↑j)) + (((B w12) G) ((asy ↑i ↑j) (ev (cat (D.pp ↑i ↑j) (D.b 0 (↑i) (↑j) 0)))) - (ip G) ((asy ↑i ↑j) (D.Y ↑i ↑j).v) - (ip G) ((asy ↑i ↑j) (ev (D.b 1 (↑i) (↑j) 0)))) - ((B w12) G) (D.u ↑i ↑j - D.U X ↑i ↑j)
    · rw [X.ρ_apply, ← Tr.YZ, Y_eq H, (okl h o.2).1, (okl h o.2).2, (ori_eq 0 o.1).1]; simp only [ev_cat, map_add, map_sub, pp, ev_mten, H.φ, ← D.u_lt o.1, Tr.Φ]; /-> ⊢ … + ((B w12) G) ((asy ↑i ↑j) ((tp (X.φ ↑i)) (X.φ ↑j))) - (ip G) (X.YZ ↑i ↑j ↑k ↑l) = ((KK (X.n ↑k + X.n ↑l) (X.e ↑i ↑j ↑k ↑l)) G) (D.U X ↑i ↑j) - ((B w12) G) (D.U X ↑i ↑j) + … + (((B w12) G) ((asy ↑i ↑j) ((tp (X.φ ↑i)) (X.φ ↑j))) + ((B w12) G) (D.u ↑i ↑j) - (ip G) (X.YZ ↑i ↑j ↑k ↑l) - (ip G) ((asy ↑i ↑j) (ev (D.b 1 (↑i) (↑j) 0)))) - (((B w12) G) (D.u ↑i ↑j) - ((B w12) G) (D.U X ↑i ↑j)) -/ ring
    --> ⊢ x * nr g + (C0 g * ew (↑i) (↑j) (D.wG ↑i ↑j) (cat (D.pp ↑i ↑j) (D.b 0 (↑i) (↑j) 0)) (cat (D.b 1 (↑i) (↑j) 0) (D.b 2 (↑i) (↑j) 0)) + nr G * (D.Y ↑i ↑j).e (↑i) (↑j) (D.b 2 (↑i) (↑j) 0)) + C0 g * D.cΔ ↑i ↑j = …
    · simp only [pW, pY, t2_eq, if_pos o.1, n]; /-> ⊢ x * nr g + (… + nr g * …) + C0 g * D.cΔ ↑i ↑j = (x + (D.Y ↑i ↑j).e (↑i) (↑j) (D.b 2 (↑i) (↑j) 0)) * nr g + (ew (↑i) (↑j) (D.wG ↑i ↑j) (cat (D.pp ↑i ↑j) (D.b 0 (↑i) (↑j) 0)) (cat (D.b 1 (↑i) (↑j) 0) (D.b 2 (↑i) (↑j) 0)) + D.cΔ ↑i ↑j) * C0 g -/ ring
  have a := f0_le H i j.2 g (X.e i j k l); have b := f0_le H j i.2 g (X.e i j k l); simp only [ok_comm i j, okl h o.2] at a b
  --> a : |((KK (X.n ↑k + X.n ↑l) (X.e ↑i ↑j ↑k ↑l)) ((tp (X.φ ↑j)) g)) (D.U X ↑j ↑i) - ((B w12) ((tp (X.φ ↑j)) g)) (D.U X ↑j ↑i) + (ip ((tp (X.φ ↑j)) g)) (ev (D.ori 0 ↑j ↑i))| ≤ D.f0 ↑i ↑j * nr g
  --> b : |((KK (X.n ↑k + X.n ↑l) (X.e ↑i ↑j ↑k ↑l)) ((tp (X.φ ↑i)) g)) (D.U X ↑i ↑j) - ((B w12) ((tp (X.φ ↑i)) g)) (D.U X ↑i ↑j) + (ip ((tp (X.φ ↑i)) g)) (ev (D.ori 0 ↑i ↑j))| ≤ D.f0 ↑j ↑i * nr g
  rw [← KK_sw, ← w12_sw, ← ip_sw, sw_tp, U_sw, (ori_eq 0 o.1).2, sw_sw, ← (ori_eq 0 o.1).1] at a
  --> a : |(… ((tp g) (X.φ ↑j))) (D.U X ↑i ↑j) - ((B w12) ((tp g) (X.φ ↑j))) (D.U X ↑i ↑j) + (ip ((tp g) (X.φ ↑j))) (ev (D.ori 0 ↑i ↑j))| ≤ D.f0 ↑i ↑j * nr g
  constructor
  --> ⊢ |(X.ρ (↑i) (↑j) (↑k) (↑l) (D.U X ↑i ↑j)) ((tp g) (X.φ ↑j))| ≤ (D.c1 ↑i ↑j).f ((ip g) g) ((T0 g) g) 0
  · refine (key _ (by rw [nr_tp, X.nr1 j.2, mul_one]) (Real.sqrt_le_sqrt (Real.sqrt_le_sqrt ((min_le_left _ _).trans (by simp [X.n1])))) a).trans_eq ?_
    --> ⊢ (D.f0 ↑i ↑j + D.pY ↑i ↑j) * nr g + (D.pW ↑i ↑j + D.cΔ ↑i ↑j) * C0 g = (D.c1 ↑i ↑j).f ((ip g) g) ((T0 g) g) 0
    simp only [Co.f, c1, min_eq_left o.1.le, max_eq_right o.1.le, C0, Q.cc, nr]; /-> ⊢ (D.f0 ↑i ↑j + D.pY ↑i ↑j) * √((ip g) g) + (D.pW ↑i ↑j + D.cΔ ↑i ↑j) * √√(2 * (T0 g) g * (ip g) g) = 0 * √((T0 g) g + |0| * 0 + |0| * (ip g) g) + (D.f0 ↑i ↑j + D.pY ↑i ↑j) * √((ip g) g) + 0 * √((T0 g) g + 0) + (D.pW ↑i ↑j + D.cΔ ↑i ↑j) * √√(2 * (T0 g) g * (ip g) g) + 0 * √√(2 * 0 * (ip g) g) + 0 * √√(min (2 * (T0 g) g * (ip g) g) (2 * 0 * (ip g) g)) -/ ring
  --> ⊢ |(X.ρ (↑i) (↑j) (↑k) (↑l) (D.U X ↑i ↑j)) ((tp (X.φ ↑i)) g)| ≤ (D.c1 ↑j ↑i).f ((ip g) g) ((T0 g) g) 0
  · refine (key _ (by rw [nr_tp, X.nr1 i.2, one_mul]) (Real.sqrt_le_sqrt (Real.sqrt_le_sqrt ((min_le_right _ _).trans (by simp [X.n1])))) b).trans_eq ?_
    --> ⊢ (D.f0 ↑j ↑i + D.pY ↑i ↑j) * nr g + (D.pW ↑i ↑j + D.cΔ ↑i ↑j) * C0 g = (D.c1 ↑j ↑i).f ((ip g) g) ((T0 g) g) 0
    simp only [Co.f, c1, min_eq_right o.1.le, max_eq_left o.1.le, C0, Q.cc, nr]; /-> ⊢ (D.f0 ↑j ↑i + D.pY ↑i ↑j) * √((ip g) g) + (D.pW ↑i ↑j + D.cΔ ↑i ↑j) * √√(2 * (T0 g) g * (ip g) g) = 0 * √((T0 g) g + |0| * 0 + |0| * (ip g) g) + (D.f0 ↑j ↑i + D.pY ↑i ↑j) * √((ip g) g) + 0 * √((T0 g) g + 0) + (D.pW ↑i ↑j + D.cΔ ↑i ↑j) * √√(2 * (T0 g) g * (ip g) g) + 0 * √√(2 * 0 * (ip g) g) + 0 * √√(min (2 * (T0 g) g * (ip g) g) (2 * 0 * (ip g) g)) -/ ring
lemma cd_le {i j k m : ℕ} (o : same m k ∧ m ≠ k ∧ i ≠ k ∧ j ≠ k) (hi : i < 4) (hj : j < 4) (G) : |JJ (mulv (X.φ m) (X.φ k)) G (D.U X i j) - X.oy m k i * ip G (D.U X i j)| ≤ (D.cd i j k m).g G := by
  have v : nr (D.U X i j - ev (D.b 9 i j 0)) ≤ D.dv i j := le_of_eq_of_le (by rw [ev_msub, sub_add_sub_cancel]) ((nr_add _ _).trans (add_le_add (du_le H i j) (nM2_eq _).ge))
  have n := (nr_sub _ _).trans (add_le_add (nU_le H i j) v); rw [sub_sub_cancel] at n
  --> n : nr (ev (D.b 9 i j 0)) ≤ D.nU i j + D.dv i j
  have a := hn_le (i := 0) (j := 3) (β := 1) (fun _ => rfl) (H.mj 3 (by simp) i hi j hj) (msub (mml1 (D.px m k) (D.b 9 i j 0)) (msc (D.oy m k i) (D.b 9 i j 0))) G
  --> a : |(ip G) ((asy 0 3) (ev (msub (mml1 (D.px m k) (D.b 9 i j 0)) (msc (D.oy m k i) (D.b 9 i j 0)))))| ≤ √((T1 G) G + |1| * (T2 G) G + |(D.mj 3 i j).c| * (ip G) G) * hn 0 3 1 (D.mj 3 i j) (msub (mml1 (D.px m k) (D.b 9 i j 0)) (msc (D.oy m k i) (D.b 9 i j 0)))
  rw [asy_apply, if_neg (by decide)] at a
  --> a : |(ip G) …| ≤ …
  have b := (pot_le (D.px m k) (mif False (D.px m k)) G (ev (D.b 9 i j 0))).trans (mul_le_mul (le_abs_self _) (mle le_rfl n) (mul_nonneg (nr_nn _) (nr_nn _)) (abs_nonneg _))
  --> b : |((JJ (ev (src1 (D.px m k)) + ev (mif False (D.px m k)))) G) (ev (D.b 9 i j 0)) - (ip G) ((mul1 (ev (D.px m k))) (ev (D.b 9 i j 0)))| ≤ |sup1 (D.px m k) + supJ (mif False (D.px m k))| * (nr G * (D.nU i j + D.dv i j))
  have c := (JJ_le _ G (D.U X i j)).trans (mle (mle le_rfl (nU_le H i j)) ((m1_add _ _).trans (add_le_add (de_le H o.1) (show _ ≤ D.dP m k 0 from (dM_eq _).ge))) (mul_nonneg (C1_nn _) (nr_nn _)))
  --> c : |((JJ ((mulv (X.φ m)) (X.φ k) - ev (D.rho m k) + ev (msub (mif (0 = 0) (D.rho m k)) (src1 (D.px m k))))) G) (D.U X i j)| ≤ C1 G * D.nU i j * (D.de m k + D.dP m k 0)
  have d := (JJ_le _ G _).trans (mle (mle le_rfl v) (show _ ≤ D.dP m k 1 from (dM_eq _).ge) (mul_nonneg (C1_nn _) (nr_nn _)))
  --> d : |((JJ (ev (msub (mif (1 = 0) (D.rho m k)) (src1 (D.px m k))))) G) (D.U X i j - ev (D.b 9 i j 0))| ≤ C1 G * D.dv i j * D.dP m k 1
  refine acg (asub (aadd (aadd a b) (asub c d)) (amul (le_refl |D.oy m k i|) ((ip_cs G _).trans (mle le_rfl v)))) (by rw [← oy_eq H]; simp only [map_sub (JJ _ G)]; simp [JJ_eq]; ring) (le_of_eq ?_)
  --> ⊢ √((T1 G) G + |1| * (T2 G) G + |(D.mj 3 i j).c| * (ip G) G) * hn 0 3 1 (D.mj 3 i j) (msub (mml1 (D.px m k) (D.b 9 i j 0)) (msc (D.oy m k i) (D.b 9 i j 0))) + |sup1 (D.px m k) + supJ (mif False (D.px m k))| * (nr G * (D.nU i j + D.dv i j)) + (C1 G * D.nU i j * (D.de m k + D.dP m k 0) + C1 G * D.dv i j * D.dP m k 1) + |D.oy m k i| * (nr G * D.dv i j) = (D.cd i j k m).g G
  simp only [Co.g_eq, cd, dH, dS, tab4, tab2, if_pos o, show supJ (mif False (D.px m k)) = 0 from rfl, add_zero, C1]; ring

theorem valid : D.N.Valid X fun i j => D.U X i j where
  perp := ⟨fun i j _ => D.U_sw X i j, fun i j m _ s => X.QQ_perp m.2 s _ _⟩
  t m _ := (t_eq H m).ge
  r i h := cr_le H h
  p _ _ _ _ := cp_le H
  s i j o := ⟨_, fun G => ⟨cs_le H o G, (hn_le (β := D.β 2 i j) (fun s => if_pos s) (H.mj 2 (by simp) i i.2 j j.2) _ G).trans_eq (by simp only [Co.g_eq, Co.dv, div_one, N, ch, sH, t2_eq]; /-> ⊢ √((T1 G) G + |D.β 2 ↑i ↑j| * (T2 G) G + |(D.mj 2 ↑i ↑j).c| * (ip G) G) * hn (↑i) (↑j) (D.β 2 ↑i ↑j) (D.mj 2 ↑i ↑j) (D.b 1 (↑i) (↑j) 1) = hn (↑i) (↑j) (D.β 2 ↑i ↑j) (D.mj 2 ↑i ↑j) (D.b 1 (↑i) (↑j) 1) * √((T1 G) G + |D.β 2 ↑i ↑j| * (T2 G) G + |(D.mj 2 ↑i ↑j).c| * (ip G) G) + 0 * nr G + 0 * √((T1 G) G + (T2 G) G) + 0 * C1 G + 0 * C1 (sw G) + 0 * Cw G -/ ring)⟩,
    fun m _ => ⟨fun s => s1_le H s o, fun s => (ori_eq 1 o).2 ▸ s1_le' H s i⟩⟩
  d i j k m o := cd_le H o i.2 j.2
  q _ _ _ _ := cq_le H
  p1 i j k l h o m e g := by
    --> ⊢ (same (↑j) m → |(X.ρ (↑i) (↑j) (↑k) (↑l) (D.U X ↑i ↑j)) ((tp g) (X.φ m))| ≤ (D.N.c1 (↑i + ↑j - m) m).f ((ip g) g) ((T0 g) g) 0) ∧ (same (↑i) m → |(X.ρ (↑i) (↑j) (↑k) (↑l) (D.U X ↑i ↑j)) ((tp (X.φ m)) g)| ≤ (D.N.c1 (↑i + ↑j - m) m).f ((ip g) g) ((T0 g) g) 0)
    have a := c1_le H h o g
    --> a : |(X.ρ (↑i) (↑j) (↑k) (↑l) (D.U X ↑i ↑j)) ((tp g) (X.φ ↑j))| ≤ (D.c1 ↑i ↑j).f ((ip g) g) ((T0 g) g) 0 ∧ |(X.ρ (↑i) (↑j) (↑k) (↑l) (D.U X ↑i ↑j)) ((tp (X.φ ↑i)) g)| ≤ (D.c1 ↑j ↑i).f ((ip g) g) ((T0 g) g) 0
    have f : same i j → ∀ p q, |X.ρ i j k l (D.U X i j) (tp p q)| = |X.ρ i j k l (D.U X i j) (tp q p)| := fun s p q => by
      --> s : same ↑i ↑j;  p q : V Space
      --> ⊢ |(X.ρ (↑i) (↑j) (↑k) (↑l) (D.U X ↑i ↑j)) ((tp p) q)| = |(X.ρ (↑i) (↑j) (↑k) (↑l) (D.U X ↑i ↑j)) ((tp q) p)|
      rw [← X.ρ_asy _ _ _ _ (D.U_asy X i j), ← X.ρ_asy _ _ _ _ (D.U_asy X i j) (tp q p)]; /-> ⊢ |… ((asy ↑i ↑j) ((tp p) q))| = |… ((asy ↑i ↑j) ((tp q) p))| -/ simp [asy_apply, if_pos s, abs_sub_comm]
    rcases e with rfl | rfl
    --> ⊢ (same ↑j ↑i → |… ((tp g) (X.φ ↑i))| ≤ (D.N.c1 (↑i + ↑j - ↑i) ↑i).f ((ip g) g) ((T0 g) g) 0) ∧ (same ↑i ↑i → |… ((tp (X.φ ↑i)) g)| ≤ (D.N.c1 (↑i + ↑j - ↑i) ↑i).f ((ip g) g) ((T0 g) g) 0)
    · rw [Nat.add_sub_cancel_left]; /-> ⊢ (same ↑j ↑i → … ≤ (D.N.c1 ↑j ↑i).f ((ip g) g) ((T0 g) g) 0) ∧ (same ↑i ↑i → … ≤ (D.N.c1 ↑j ↑i).f ((ip g) g) ((T0 g) g) 0) -/ exact ⟨fun s => (f s.symm _ _).trans_le a.2, fun _ => a.2⟩
    --> ⊢ (same ↑j ↑j → |… ((tp g) (X.φ ↑j))| ≤ (D.N.c1 (↑i + ↑j - ↑j) ↑j).f ((ip g) g) ((T0 g) g) 0) ∧ (same ↑i ↑j → |… ((tp (X.φ ↑j)) g)| ≤ (D.N.c1 (↑i + ↑j - ↑j) ↑j).f ((ip g) g) ((T0 g) g) 0)
    · rw [Nat.add_sub_cancel]; /-> ⊢ (same ↑j ↑j → … ≤ (D.N.c1 ↑i ↑j).f ((ip g) g) ((T0 g) g) 0) ∧ (same ↑i ↑j → … ≤ (D.N.c1 ↑i ↑j).f ((ip g) g) ((T0 g) g) 0) -/ exact ⟨fun _ => a.1, fun s => (f s _ _).trans_le a.1⟩
  nU i j _ := nU_le H i j
  cU i j _ := cU_le H i j
  dk m _ k _ s _ := (D1_ps.tri' _ _).trans (add_le_add (dM_eq _).ge (de_le H s))
  oy m k i := (oy_eq H m k i).symm
  xU i j _ m _ s := xU_le H s j
  e i j k l h F z := by
    --> ⊢ |((WW i k) F) (Dd X.f (fun i j => D.U X ↑i ↑j) i j k l) - (ip F) (((tm i j k l) (D.U X ↑i ↑j)) ((tp (X.y ↑k ↑i)) (X.φ ↑l)))| ≤ D.N.eT ↑i ↑j ↑k * √(((WW i k) F) F) + D.N.e0 ↑i ↑j ↑k * nr F
    refine (triple h (φ := X.φ k) (X.nr1 l.2) (D.U X i j) (ev (D.ue i j)) (ev (D.b 11 i j k)) (ev (D.a 4 k 0 0)) (X.y k i) (ev (D.a 10 i j k)) (D.oy k k i) fun G => by
      --> G : V2  ⊢ (ip F) (((tm i j k l) G) ((tp (X.φ ↑k)) (X.φ ↑l))) = 0
      simpa [z, RR_k h, X.n1] using (ind_ip k (X.φ k) F (tm i j k l G (tp (X.φ k) (X.φ l)))).symm).trans
      (add_le_add (mul_le_mul_of_nonneg_right ?_ (Real.sqrt_nonneg _)) (mul_le_mul_of_nonneg_right ?_ (nr_nn _)))
    · simp only [N, eT, t3_eq, if_pos (And.intro (Fin.val_ne_of_ne h.2.1) (Fin.val_ne_of_ne h.2.2.2.1)), d_ov2, q_ov1, q_ov2, d_ov1]
      have a : ∀ {A C} f g, f = ev A ∧ g = ev C → D1 w12 f g ≤ up 2 A C := fun f g e => e.1 ▸ e.2 ▸ sub_le_iff_le_add'.1 (abs_le.1 (cv_spec _ _)).2
      have b : ∀ {A C} f g, f = ev A ∧ g = ev C → D1 r12 f g ≤ up 3 A C := fun f g e => e.1 ▸ e.2 ▸ sub_le_iff_le_add'.1 (abs_le.1 (cv_spec3 _ _)).2
      simp only [eI, fnA]
      exact add_le_add (Real.sqrt_le_sqrt (add_le_add (sub_le_sub_right (a _ _ (by simp [ue])) _) (add_le_add (add_le_add (b _ _ (by simp [ue])) (mul_le_mul_of_nonneg_left (b _ _ (by simp [ue])) zero_le_two)) (b _ _ (by simp [ue]))))) (add_le_add (mle (dφ_eq H 0 k).ge (cU_le H i j)) (mle (cM_eq _).ge (dw_le H i j)))
    --> ⊢ nr (ev (D.b 11 ↑i ↑j ↑k)) * nr (X.φ ↑k - ev (D.a 4 (↑k) 0 0)) + nr (D.U X ↑i ↑j) * nr (X.y ↑k ↑i - D.oy ↑k ↑k ↑i • X.φ ↑k - ev (D.a 10 ↑i ↑j ↑k)) + nr (D.U X ↑i ↑j - ev (D.ue ↑i ↑j)) * nr (ev (D.a 10 ↑i ↑j ↑k)) ≤ D.N.e0 ↑i ↑j ↑k
    · simp only [N, e0, tab3, nM_eq, nM2_eq, ev_msub, ev_msc, H.φ, H.y, dφ_eq H]
      --> ⊢ … ≤ nr (ev (D.b 11 ↑i ↑j ↑k)) * nr (X.φ ↑k - ev (D.a 4 (↑k) 0 0)) + D.nU ↑i ↑j * nr (X.y ↑k ↑i - D.oy ↑k ↑k ↑i • X.φ ↑k - ev (D.a 10 ↑i ↑j ↑k)) + D.dw ↑i ↑j * nr (ev (D.a 10 ↑i ↑j ↑k))
      exact add_le_add (add_le_add le_rfl (mle (nU_le H i j) le_rfl)) (mle (dw_le H i j) le_rfl)
  x i j k l h m _ s G := by
    --> ⊢ |(D2 ((mul1 (X.φ m)) (D.U X ↑i ↑j))) ((mul1 (X.φ ↑k)) G)| ≤ (D.N.cx (↑i) (↑j) (↑k) m).g G
    have a := hn_le (i := 0) (j := 3) (β := 1) (fun _ => rfl) (H.mj 3 (by simp) k k.2 j j.2) (mml1 (D.a 4 k 1 0) (D.b 8 i j m)) G
    --> a : |(ip G) ((asy 0 3) (ev (mml1 (D.a 4 (↑k) 1 0) (D.b 8 (↑i) (↑j) m))))| ≤ √((T1 G) G + |1| * (T2 G) G + |(D.mj 3 ↑k ↑j).c| * (ip G) G) * hn 0 3 1 (D.mj 3 ↑k ↑j) (mml1 (D.a 4 (↑k) 1 0) (D.b 8 (↑i) (↑j) m))
    rw [asy_apply, if_neg (by decide), ev_mml1, ip_symm] at a
    --> a : |(ip ((mul1 (ev (D.a 4 (↑k) 1 0))) (ev (D.b 8 (↑i) (↑j) m)))) G| ≤ …
    have p : m2 (ev (D.xm i j m) - ev (src2 (D.b 8 i j m))) ≤ D.xP i j m := by
      rw [xP, tab3]; refine Real.sqrt_le_sqrt ?_; simp [D2_ps.symm (ev (src2 _)) (ev (D.xm _ _ _))]; /-> ⊢ (D2 (ev (D.xm (↑i) (↑j) m))) (ev (D.xm (↑i) (↑j) m)) ≤ D.xq (↑i) (↑j) m - 2 * (D2 (ev (D.xm (↑i) (↑j) m))) (ev (src2 (D.b 8 (↑i) (↑j) m))) + (D2 (ev (D.xm (↑i) (↑j) m))) (ev (src2 (D.b 8 (↑i) (↑j) m))) + (D2 (ev (D.xm (↑i) (↑j) m))) (ev (src2 (D.b 8 (↑i) (↑j) m))) -/ linarith [xq_le (D := D) s j]
    have n : nr (ev (D.a 4 k 1 0)) ≤ 1 + D.dφ 1 k := by simpa [dφ_eq H, X.nr1 k.2] using nr_sub (X.φ k) (X.φ k - ev (D.a 4 k 1 0))
    have q := (D2_ps.cs _ _).trans (mle ((m2_add _ _).trans (add_le_add (xr_le H i j m) p)) ((m2_mul' _ G).trans (mle n le_rfl)))
    --> q : |(D2 ((mul1 (X.φ m)) (D.U X ↑i ↑j) - ev (D.xm (↑i) (↑j) m) + (ev (D.xm (↑i) (↑j) m) - ev (src2 (D.b 8 (↑i) (↑j) m))))) ((mul1 (ev (D.a 4 (↑k) 1 0))) G)| ≤ (D.xr (↑i) (↑j) m + D.xP (↑i) (↑j) m) * ((1 + D.dφ 1 ↑k) * C1 G)
    have r := (D2_ps.cs _ _).trans (mle (xU_le H s j) (m2_mul' (X.φ k - ev (D.a 4 k 1 0)) G))
    --> r : |(D2 ((mul1 (X.φ m)) (D.U X ↑i ↑j))) ((mul1 (X.φ ↑k - ev (D.a 4 (↑k) 1 0))) G)| ≤ D.xU (↑i) (↑j) m * (nr (X.φ ↑k - ev (D.a 4 (↑k) 1 0)) * C1 G)
    refine acg (aadd (aadd a (src2_le (D.b 8 i j m) (ev (D.a 4 k 1 0)) G)) (aadd q r)) (by simp) (le_of_eq ?_)
    --> ⊢ √((T1 G) G + |1| * (T2 G) G + |(D.mj 3 ↑k ↑j).c| * (ip G) G) * hn 0 3 1 (D.mj 3 ↑k ↑j) (mml1 (D.a 4 (↑k) 1 0) (D.b 8 (↑i) (↑j) m)) + sup2 (D.b 8 (↑i) (↑j) m) * nr (ev (D.a 4 (↑k) 1 0)) * nr G + ((D.xr (↑i) (↑j) m + D.xP (↑i) (↑j) m) * ((1 + D.dφ 1 ↑k) * C1 G) + D.xU (↑i) (↑j) m * (nr (X.φ ↑k - ev (D.a 4 (↑k) 1 0)) * C1 G)) = (D.N.cx (↑i) (↑j) (↑k) m).g G
    simp only [Co.g_eq, N, cx, xH, xS, tab4, if_pos (And.intro (Fin.val_ne_of_ne h.2.1) (Fin.val_ne_of_ne h.2.2.2.1)), nM_eq, dφ_eq H]; ring
end Dat
end Num

section Sum
lemma aite {a b c a' b' c' : ℝ} {p : Prop} [Decidable p] (x : p → |a - b| ≤ c) (y : ¬p → |a' - b'| ≤ c') : |(if p then a else a') - if p then b else b'| ≤ if p then c else c' := by
  split_ifs with h; /-> h : p  ⊢ |a - b| ≤ c -/ exacts [x h, y h]
lemma azero : |(0 : ℝ) - 0| ≤ 0 := by simp
lemma a2add {a b c a' b' c' : ℝ} (x : |a - b| ≤ c) (y : |a' - b'| ≤ c') : |a + a' - (b + b')| ≤ c + c' := acg (aadd x y) (by ring) le_rfl
lemma k1_tp (ρ f g U) : h1 (tp f g) U + JJ ρ (tp f g) U = h0 (cn g (sw U)) f + D1 w12 (mulv f (cn g (sw U))) ρ := by
  rw [JJ_eq, den_tp, ← h1_tp]; /-> ⊢ (h1 ((tp f) g)) U + … = (h1 U) ((tp f) g) + ((D1 w12) ((mulv f) ((cn g) (sw U)))) ρ -/ simp only [h1_apply, B_symm _ U, T1_ps.symm U]

namespace Dat
variable (D : Dat) {X : Tr} (H : D.OK X) {i j k l : Fin 4}
def jv := u2 fun i j => cv 2 (mden (D.uo i j) (D.uo i j)) (D.rr i j)
def je := u2 fun i j => ce 2 (mden (D.uo i j) (D.uo i j)) (D.rr i j)
def kv (i j : ℕ) := D.tu i j - 14 * D.vu zA i j - 8 * D.vu zB i j + D.jv i j
def ke (i j : ℕ) := √√(2 * D.tu i j * D.nu i j ^ 2) * D.nu i j * D.re i j + D.je i j
def pv := t2 fun i j => if i < j then D.kv i j + D.kv j i + D.wG i j - D.e i j * D.nu i j ^ 2 - 2 * (D.Y i j).d (D.uo i j) - (D.oy i i j + D.oy j j i) / nij i j else 0
def pe := tab2 4 4 fun i j => D.ke i j + D.ke j i + (D.wE i j + D.eE i j * (D.nu i j * D.nu i j)) + ((D.cu i j).b (D.d0 i j ^ 2) (D.dT i j) 0 (D.dT j i) 0 + (D.cp i j).b (D.d0 i j ^ 2) (D.dT i j) 0 (D.dT j i) 0)
def ov := tab4 4 4 4 4 fun a b i j => if same a i ∧ same b j then dsum P2.ov (D.uc a b) (D.uc i j) else 0
def oe (a b i j : ℕ) := D.du a b * D.nU i j + D.nc a b * D.du i j
def jE (i j : ℕ) (du n d c de dr : ℝ) := D.cU i j * n * de + (D.cU i j * d + c * du) * dr
def Ev := tab4 4 4 4 6 fun i j k s => if i ≠ k ∧ j ≠ k ∧ pr s (6 - i - j - k) = 6 - i - j - k then
  (if pr s k = k then 0 else cv 2 (mden (D.uc (pr s i) (pr s j)) (D.uc i j)) (D.rho (pr s k) k) - D.oy (pr s k) k i * D.ov (pr s i) (pr s j) i j)
  + xv (D.xm i j (pr s i)) (D.xm (pr s k) (pr s j) k) else 0
def Ee := tab4 4 4 4 6 fun i j k s => if i ≠ k ∧ j ≠ k ∧ pr s (6 - i - j - k) = 6 - i - j - k then
  (if pr s k = k then 0 else D.jE i j (D.du i j) (D.nU (pr s i) (pr s j)) (D.du (pr s i) (pr s j)) (D.cc (pr s i) (pr s j)) (D.de (pr s k) k) (D.dr (pr s k) k)
    + ce 2 (mden (D.uc (pr s i) (pr s j)) (D.uc i j)) (D.rho (pr s k) k) + |D.oy (pr s k) k i| * D.oe (pr s i) (pr s j) i j)
  + (D.xr i j (pr s i) * D.xU (pr s k) (pr s j) k + √(D.xq i j (pr s i)) * D.xr (pr s k) (pr s j) k + xe (D.xm i j (pr s i)) (D.xm (pr s k) (pr s j) k)) else 0
def Es := tab4 4 4 4 4 fun i j a b => if a = i ∧ b = j ∨ a = j ∧ b = i then 0 else
  1 / 2 * (D.cr i).b 1 (D.t a) 0 0 0 + ((D.cs i j).b 1 (D.t a) 0 (D.t b) 0 + |D.s1 i j a|)
def δv := tab0 (Sd fun i j k l => (if i < j ∧ k < l then nij i j * D.pv i j else 0) + ∑ s ∈ .range 6, sg s * D.Ev i j k s)
def δe := tab0 (Sd fun i j k l => (if i < j ∧ k < l then nij i j * D.pe i j else 0) + ∑ s ∈ .range 6,
  ((|D.ov (pr s k) (pr s l) k l| + D.oe (pr s k) (pr s l) k l) * D.Es i j (pr s i) (pr s j) + D.Ee i j k s))

def lA (C : Mix P2) (a : ℕ) (A : Mix P1) := mden (mten (D.a 4 a 0 0) A) C
def lpv (o : ℕ) (A : Mix P1) := cv 2 (D.lA (D.uo o 2) o A) (D.rr o 2) + (dsum (P2.rel fc) (mten (D.ph o) A) (D.uo o 2) - dsum P2.ov (mten (D.ys o) A) (D.uo o 2))
  + 1 / nij o 2 * (cv 2 (mmul (D.ph o) (D.ph o)) (mmul A (D.ph 2)) + -1 * if same o 2 then cv 2 (mmul (D.ph o) (D.ph 2)) (mmul A (D.ph o)) else 0)
def lpe (o : ℕ) (A : Mix P1) := ce 2 (D.lA (D.uo o 2) o A) (D.rr o 2) + 0
  + |1 / nij o 2| * (ce 2 (mmul (D.ph o) (D.ph o)) (mmul A (D.ph 2)) + |-1| * if same o 2 then ce 2 (mmul (D.ph o) (D.ph 2)) (mmul A (D.ph o)) else 0)
def lpc := tab1 4 fun o => D.jE o 2 (D.d0 o 2) 1 (D.dφ 0 o) (D.cφ o) (D.re o 2) (D.rn o 2) + ((D.cr o).b (D.nU o 2 ^ 2) (D.tU o 2) 0 0 0 + (√√(2 * D.t o * 1 ^ 2) * D.cΔ o 2 + nM (D.ys o) * D.d0 o 2))
def lv (A : Mix P1) := Sd fun i j k l => (if i = 2 then 1 / 6 * (hM A (D.ph 2) - D.ε 2 * dsum P1.ov A (D.ph 2) + dsum P1.ov A (D.ys 2)) else 0)
  + (if (i < j ∧ k < l) ∧ k ≠ 2 ∧ l ≠ 2 then nij i j * (D.lpv (i + j - 2) A + -1 * if i = 2 then (D.Y i j).pa i j A (D.ph j) else (D.Y i j).pa i j (D.ph i) A) else 0)
  + ∑ s ∈ .range 6, sg s * if pr s j = 2 ∧ pr s l = l ∧ pr s k ≠ k then cv 2 (D.lA (D.uc i j) (pr s i) A) (D.rho (pr s k) k) else 0
def le (A : Mix P1) := Sd fun i j k l => (if i = 2 then |1 / 6| * 0 else 0)
  + (if (i < j ∧ k < l) ∧ k ≠ 2 ∧ l ≠ 2 then |nij i j| * (D.lpe (i + j - 2) A + |-1| * 0) else 0)
  + ∑ s ∈ .range 6, |sg s| * if pr s j = 2 ∧ pr s l = l ∧ pr s k ≠ k then ce 2 (D.lA (D.uc i j) (pr s i) A) (D.rho (pr s k) k) else 0
def lc := tab0 (Sd fun i j k l => (if i = 2 then |1 / 6| * 0 else 0)
  + (if (i < j ∧ k < l) ∧ k ≠ 2 ∧ l ≠ 2 then |nij i j| * (D.lpc (i + j - 2) + |-1| * 0) else 0)
  + ∑ s ∈ .range 6, |sg s| * if pr s j = 2 ∧ pr s l = l ∧ pr s k ≠ k then D.jE i j (D.du i j) 1 (D.dφ 0 (pr s i)) (D.cφ (pr s i)) (D.de (pr s k) k) (D.dr (pr s k) k) else 0)

variable {D}
lemma perp (X : Tr) {i m : ℕ} (h : m < 4) (s : same i m) (j) : cn (X.φ m) (D.U X i j) = 0 := X.QQ_perp h s _ _
include H
lemma kv_le (i j : ℕ) : |h1 (D.u i j) (D.u i j) + JJ (X.n (ok i j) + X.n (ol i j)) (D.u i j) (D.u i j) - D.kv i j| ≤ D.ke i j := by
  have a := (JJ_le _ (D.u i j) (D.u i j)).trans (mul_le_mul_of_nonneg_left (re_le H i j) (mul_nonneg (C1_nn _) (nr_nn _)))
  --> a : |((JJ (X.n (ok i j) + X.n (ol i j) - ev (D.rr i j))) (D.u i j)) (D.u i j)| ≤ C1 (D.u i j) * nr (D.u i j) * D.re i j
  have b := cv_spec (mden (D.uo (fi i j) (fj i j)) (D.uo (fi i j) (fj i j))) (D.rr (fi i j) (fj i j))
  --> b : |((D1 w12) (ev (mden (D.uo (fi i j) (fj i j)) (D.uo (fi i j) (fj i j))))) (ev (D.rr (fi i j) (fj i j))) - cv 2 (mden (D.uo (fi i j) (fj i j)) (D.uo (fi i j) (fj i j))) (D.rr (fi i j) (fj i j))| ≤ ce 2 (mden (D.uo (fi i j) (fj i j)) (D.uo (fi i j) (fj i j))) (D.rr (fi i j) (fj i j))
  rw [ev_mden, ← JJ_eq, show ev (D.rr (fi i j) (fj i j)) = ev (D.rr i j) by unfold fi fj; split_ifs <;> simp only [rr, ok_comm i j]] at b
  --> b : |((JJ (ev (D.rr i j))) (ev (D.uo (fi i j) (fj i j)))) (ev (D.uo (fi i j) (fj i j))) - …| ≤ …
  refine acg (aadd a b) ?_ (by simp only [ke, je, u2_eq, nu_eq, tu_eq, nr_sq, C1, le_rfl])
  --> ⊢ … = ((JJ (X.n (ok i j) + X.n (ol i j) - ev (D.rr i j))) (D.u i j)) (D.u i j) + (((JJ (ev (D.rr i j))) (ev (D.uo (fi i j) (fj i j)))) (ev (D.uo (fi i j) (fj i j))) - cv 2 (mden (D.uo (fi i j) (fj i j)) (D.uo (fi i j) (fj i j))) (D.rr (fi i j) (fj i j)))
  rcases D.u_f i j with e | e <;> simp [kv, jv, u2_eq, e, JJ_sub, h1_apply] <;> ring
lemma pv_le (h : Dist i j k l) (o : (i : ℕ) < j ∧ (k : ℕ) < l) : |X.ρ i j k l (D.U X i j) (X.Φ i j + D.U X i j) - D.pv i j| ≤ D.pe i j := by
  have a := kv_le H i j; have b := kv_le H j i; simp only [ok_comm i j, okl h o.2] at a b
  --> a : |(h1 (D.u ↑i ↑j)) (D.u ↑i ↑j) + ((JJ (X.n ↑k + X.n ↑l)) (D.u ↑i ↑j)) (D.u ↑i ↑j) - D.kv ↑i ↑j| ≤ D.ke ↑i ↑j
  --> b : |(h1 (D.u ↑j ↑i)) (D.u ↑j ↑i) + ((JJ (X.n ↑k + X.n ↑l)) (D.u ↑j ↑i)) (D.u ↑j ↑i) - D.kv ↑j ↑i| ≤ D.ke ↑j ↑i
  have t := dT_le H j i; rw [← D.u_sw i j, ← D.U_sw X i j, ← map_sub, T1_sw] at t
  --> t : (T2 (D.u ↑i ↑j - D.U X ↑i ↑j)) (D.u ↑i ↑j - D.U X ↑i ↑j) ≤ D.dT ↑j ↑i
  have c := fun c : Co => c.at (ip_ps.nn _) (T1_ps.nn _) (T2_ps.nn _) (Real.sqrt_le_iff.1 (d0_le H i j)).2 (dT_le H i j) t
  --> c : ∀ (c : Co), c.f ((ip (D.u ↑i ↑j - D.U X ↑i ↑j)) (D.u ↑i ↑j - D.U X ↑i ↑j)) ((T1 (D.u ↑i ↑j - D.U X ↑i ↑j)) (D.u ↑i ↑j - D.U X ↑i ↑j)) ((T2 (D.u ↑i ↑j - D.U X ↑i ↑j)) (D.u ↑i ↑j - D.U X ↑i ↑j)) ≤ c.b (D.d0 ↑i ↑j ^ 2) (D.dT ↑i ↑j) 0 (D.dT ↑j ↑i) 0
  refine acg (asub (asub (aadd a b) (aadd (wP_le H o.1).2.1 (amul (e_le H h o.2) ((ip_cs _ _).trans (mle (D.nu_eq i j).ge (D.nu_eq i j).ge))))) (aadd ((cu_le H h o _).trans (c _)) ((cp_le H h o _).trans (c _)))) ?_ le_rfl
  have z1 : ip (D.U X i j) (X.YZ i j k l) = 0 := by
    have : ∀ m : Fin 4, ip (D.U X i j) (tp (X.φ m) (X.zz i j m)) = 0 := fun m => by unfold Tr.zz; split_ifs with s; rw [ip_cn, perp X m.2 s]; /-> m : Fin 4;  s : same ↑i ↑m  ⊢ (ip 0) (X.z ↑i ↑j ↑m) = 0 -/ all_goals simp
    rw [X.YZ_eq, ← asy_adj _ _ ip_sw, U_asy]; simp only [map_add, this]; rw [ip_tp1, ip_cn, U_sw, perp X i.2 rfl, perp X j.2 rfl]; /-> ⊢ (ip 0) (X.y ↑i ↑j) + (ip 0) (X.y ↑j ↑i) + 0 + 0 = 0 -/ simp
  have z2 : KK (X.n k + X.n l) (X.e i j k l) (X.Φ i j) (D.U X i j) = B w12 (D.U X i j) (X.Φ i j) := by
    rw [B_symm, Tr.Φ, asy_adj _ _ (KK_sw _ _), asy_adj _ _ w12_sw, U_asy, KK_apply, sw_tp, k1_tp, k1_tp, ip_symm, ip_cn]; simp [perp X i.2 rfl, perp X j.2 rfl]
  have z3 : ip (X.Φ i j) (X.YZ i j k l) = (X.oy i i j + X.oy j j i) / nij i j := by
    rw [← (X.ip_Y h).1, mul_div_cancel_left₀ _ (by unfold nij; positivity)]; /-> ⊢ (ip (X.Φ ↑i ↑j)) (X.YZ ↑i ↑j ↑k ↑l) = (ip (X.Φ ↑i ↑j)) (X.Y0 ↑i ↑j) -/ simp [Tr.YZ, (X.ip_Y h).2, (X.ip_Y h.kl).2]
  simp only [X.ρ_apply]; rw [← Tr.YZ]
  simp only [pv, t2_eq, if_pos o.1, wG_eq H o.1, nu_eq, nr_sq, Sep.d_eq, ev_uo, oy_eq H, map_add, map_sub, LinearMap.add_apply, LinearMap.sub_apply, z1, z2, z3,
    KK_symm _ _ (D.u i j) (D.U X i j), KK_apply _ _ (D.u i j) (D.u i j), u_sw, B_symm _ (X.Φ i j) (D.u i j)]
  rw [show ip (D.u i j) (D.Y i j).v = ip (D.u i j) (X.YZ i j k l) by nth_rw 1 [← D.u_asy]; rw [asy_adj _ _ ip_sw, Y_eq H]; simp only [okl h o.2]]; ring
lemma ov_le {a b i j : ℕ} (s : same a i) (t : same b j) : |ip (D.U X a b) (D.U X i j) - D.ov a b i j| ≤ D.oe a b i j := by
  simp only [ov, tab4, if_pos (And.intro s t), d_ov2, oe, nc, t2_eq]
  --> ⊢ |(ip (D.U X a b)) (D.U X i j) - (ip (ev (D.uc a b))) (ev (D.uc i j))| ≤ D.du a b * D.nU i j + nM2 (D.uc a b) * D.du i j
  exact (ip_ps.two _ _ _ _).trans (add_le_add (mle (du_le H a b) (nU_le H i j)) (mle (nM2_eq _).ge (du_le H i j)))
lemma jE_le (i j : ℕ) {ρ ρ' F F' U'} {du n d c de dr : ℝ} (u : nr (D.U X i j - U') ≤ du) (a : nr F ≤ n) (b : nr (F - F') ≤ d) (e : C1 F' ≤ c) (f : m1 (ρ - ρ') ≤ de) (g : m1 ρ' ≤ dr) :
    |JJ ρ F (D.U X i j) - JJ ρ' F' U'| ≤ D.jE i j du n d c de dr :=
  (JJ_apx ..).trans (add_le_add (mle (mle (cU_le H i j) a) f (mul_nonneg (C1_nn _) (nr_nn _))) (mle (add_le_add (mle (cU_le H i j) b) (mle e u)) g
    (add_nonneg (mul_nonneg (C1_nn _) (nr_nn _)) (mul_nonneg (C1_nn _) (nr_nn _)))))

theorem energy : |X.Res (fun i j => D.U X i j) (YY (X.Ψ fun i j => D.U X i j)) - D.δv| ≤ D.δe := by
  rw [X.energy (valid H).perp fun i j _ => D.U_asy X i j, δv, δe, tab0, tab0, Sd_eq, Sd_eq, SF_sub]
  refine SF_abs fun i j k l h => a2add (aite (fun o => ?_) fun _ => azero) ?_
  --> i j k l : Fin 4;  h : Dist i j k l;  o : ↑i < ↑j ∧ ↑k < ↑l
  --> ⊢ |nij ↑i ↑j * (X.ρ (↑i) (↑j) (↑k) (↑l) (D.U X ↑i ↑j)) (X.Φ ↑i ↑j + D.U X ↑i ↑j) - nij ↑i ↑j * D.pv ↑i ↑j| ≤ nij ↑i ↑j * D.pe ↑i ↑j
  · rw [← mul_sub]; /-> ⊢ |nij ↑i ↑j * (… - D.pv ↑i ↑j)| ≤ nij ↑i ↑j * D.pe ↑i ↑j -/ exact asc _ (pv_le H h o) (by unfold nij; /-> ⊢ 0 ≤ if same ↑i ↑j then 2 else 1 -/ positivity)
  --> i j k l : Fin 4;  h : Dist i j k l
  --> ⊢ |∑ s, sg ↑s * X.en (fun i j => D.U X ↑i ↑j) i j k l s - ∑ s ∈ Finset.range 6, sg s * D.Ev (↑i) (↑j) (↑k) s| ≤ ∑ s ∈ Finset.range 6, ((|D.ov (pr s ↑k) (pr s ↑l) ↑k ↑l| + D.oe (pr s ↑k) (pr s ↑l) ↑k ↑l) * D.Es (↑i) (↑j) (pr s ↑i) (pr s ↑j) + D.Ee (↑i) (↑j) (↑k) s)
  rw [Finset.sum_range, Finset.sum_range, ← Finset.sum_sub_distrib]; refine asum fun s _ => ?_
  --> s : Fin 6;  x✝ : s ∈ Finset.univ
  --> ⊢ |… - sg ↑s * D.Ev ↑i ↑j ↑k ↑s| ≤ (|D.ov (pr ↑s ↑k) (pr ↑s ↑l) ↑k ↑l| + D.oe (pr ↑s ↑k) (pr ↑s ↑l) ↑k ↑l) * D.Es (↑i) (↑j) (pr ↑s ↑i) (pr ↑s ↑j) + D.Ee ↑i ↑j ↑k ↑s
  rw [← mul_sub, abs_mul, show |sg s| = 1 by unfold sg; split_ifs <;> simp, one_mul, Tr.en, add_sub_assoc]
  have sm : ∀ i : Fin 4, same (pr s i) i := ps_same s
  have lt : ∀ i : Fin 4, pr s i < 4 := fun i => (ps s i).2
  refine aadd (amul ?_ ?_) ?_
  --> ⊢ |(ip (D.U X ↑k ↑l)) (D.U X ↑(ps s k) ↑(ps s l))| ≤ |D.ov (pr ↑s ↑k) (pr ↑s ↑l) ↑k ↑l| + D.oe (pr ↑s ↑k) (pr ↑s ↑l) ↑k ↑l
  · rw [ip_symm]; /-> ⊢ |(ip (D.U X ↑(ps s k) ↑(ps s l))) (D.U X ↑k ↑l)| ≤ … -/ exact acg (aadd le_rfl (ov_le H (sm k) (sm l))) (add_sub_cancel _ _).symm le_rfl
  --> ⊢ |1 / 2 * (X.R ↑i ↑j) ((tp (X.φ (pr ↑s ↑i))) (X.φ (pr ↑s ↑j))) + if ↑i < ↑j ∧ ↑k < ↑l then (X.σ ↑i ↑j) ((tp (X.φ (pr ↑s ↑i))) (X.φ (pr ↑s ↑j))) else 0| ≤ …
  · rw [Es, tab4, X.R_apply, sw_tp, cn_tp, ip_symm, X.on_ps]
    --> ⊢ |1 / 2 * (X.r ↑i) ((if pr ↑s ↑j = ↑j then 1 else 0) • X.φ (pr ↑s ↑i)) + …| ≤ if pr ↑s ↑i = ↑i ∧ pr ↑s ↑j = ↑j ∨ pr ↑s ↑i = ↑j ∧ pr ↑s ↑j = ↑i then 0 else 1 / 2 * (D.cr ↑i).b 1 (D.t (pr ↑s ↑i)) 0 0 0 + ((D.cs ↑i ↑j).b 1 (D.t (pr ↑s ↑i)) 0 (D.t (pr ↑s ↑j)) 0 + |D.s1 (↑i) (↑j) (pr ↑s ↑i)|)
    by_cases e : pr s i = i ∧ pr s j = j ∨ pr s i = j ∧ pr s j = i
    --> e : pr ↑s ↑i = ↑i ∧ pr ↑s ↑j = ↑j ∨ pr ↑s ↑i = ↑j ∧ pr ↑s ↑j = ↑i
    · rw [if_pos e]; have t := sm i
      --> t : same (pr ↑s ↑i) ↑i
      --> ⊢ |1 / 2 * (X.r ↑i) ((if pr ↑s ↑j = ↑j then 1 else 0) • X.φ (pr ↑s ↑i)) + if ↑i < ↑j ∧ ↑k < ↑l then (X.σ ↑i ↑j) ((tp (X.φ (pr ↑s ↑i))) (X.φ (pr ↑s ↑j))) else 0| ≤ 0
      rcases e with ⟨e, f⟩ | ⟨e, f⟩ <;> rw [e] at t <;> rw [e, f]
      --> t : same ↑i ↑i;  e : pr ↑s ↑i = ↑i;  f : pr ↑s ↑j = ↑j
      --> ⊢ |1 / 2 * (X.r ↑i) ((if ↑j = ↑j then 1 else 0) • X.φ ↑i) + if ↑i < ↑j ∧ ↑k < ↑l then (X.σ ↑i ↑j) ((tp (X.φ ↑i)) (X.φ ↑j)) else 0| ≤ 0
      · simp [(X.σ_diag h.1).1, (X.r_self i).resolve_right (by omega)]
      --> t : same ↑j ↑i;  e : pr ↑s ↑i = ↑j;  f : pr ↑s ↑j = ↑i
      --> ⊢ |1 / 2 * (X.r ↑i) ((if ↑i = ↑j then 1 else 0) • X.φ ↑j) + if ↑i < ↑j ∧ ↑k < ↑l then (X.σ ↑i ↑j) ((tp (X.φ ↑j)) (X.φ ↑i)) else 0| ≤ 0
      · simp [(X.σ_diag h.1).2 t.symm, Fin.val_ne_of_ne h.1]
    --> e : ¬(pr ↑s ↑i = ↑i ∧ pr ↑s ↑j = ↑j ∨ pr ↑s ↑i = ↑j ∧ pr ↑s ↑j = ↑i)
    have n : ∀ i : Fin 4, ip (X.φ (pr s i)) (X.φ (pr s i)) = 1 := fun i => X.n1 (ps s i)
    rw [if_neg e]; refine aadd (asc _ ?_) ?_
    --> ⊢ |(X.r ↑i) ((if pr ↑s ↑j = ↑j then 1 else 0) • X.φ (pr ↑s ↑i))| ≤ (D.cr ↑i).b 1 (D.t (pr ↑s ↑i)) 0 0 0
    · split_ifs; swap; /-> h✝ : ¬pr ↑s ↑j = ↑j  ⊢ |(X.r ↑i) (0 • X.φ (pr ↑s ↑i))| ≤ (D.cr ↑i).b 1 (D.t (pr ↑s ↑i)) 0 0 0 -/ simpa using Co.b_nn ..
      --> h✝ : pr ↑s ↑j = ↑j  ⊢ |(X.r ↑i) (1 • X.φ (pr ↑s ↑i))| ≤ (D.cr ↑i).b 1 (D.t (pr ↑s ↑i)) 0 0 0
      rw [one_smul]; /-> ⊢ |(X.r ↑i) (X.φ (pr ↑s ↑i))| ≤ (D.cr ↑i).b 1 (D.t (pr ↑s ↑i)) 0 0 0 -/ exact (cr_le H i.2 _).trans (Co.at _ (ip_ps.nn _) (T0_ps.nn _) le_rfl (n i).le (t_eq H _).ge le_rfl)
    --> ⊢ |…| ≤ … + |D.s1 (↑i) (↑j) (pr ↑s ↑i)|
    split_ifs with o; swap; rw [abs_zero]; /-> o : ¬(↑i < ↑j ∧ ↑k < ↑l)  ⊢ 0 ≤ (D.cs ↑i ↑j).b 1 (D.t (pr ↑s ↑i)) 0 (D.t (pr ↑s ↑j)) 0 + |D.s1 (↑i) (↑j) (pr ↑s ↑i)| -/ exact add_nonneg (Co.b_nn ..) (abs_nonneg _)
    --> o : ↑i < ↑j ∧ ↑k < ↑l
    --> ⊢ |(X.σ ↑i ↑j) ((tp (X.φ (pr ↑s ↑i))) (X.φ (pr ↑s ↑j)))| ≤ (D.cs ↑i ↑j).b 1 (D.t (pr ↑s ↑i)) 0 (D.t (pr ↑s ↑j)) 0 + |D.s1 (↑i) (↑j) (pr ↑s ↑i)|
    refine acg (aadd ((cs_le H o.1 _).trans (Co.at _ (ip_ps.nn _) (T1_ps.nn _) (T2_ps.nn _) ?_ ?_ ?_)) ?_) (sub_add_cancel _ _).symm le_rfl
    --> ⊢ (ip ((tp (X.φ (pr ↑s ↑i))) (X.φ (pr ↑s ↑j)))) ((tp (X.φ (pr ↑s ↑i))) (X.φ (pr ↑s ↑j))) ≤ 1
    iterate 3 simp only [ip_tp, T1_tp, T2_tp, n, t_eq H, one_mul, mul_one, le_rfl]
    --> ⊢ |(ip …) ((asy ↑i ↑j) (ev (D.b 1 (↑i) (↑j) 1)))| ≤ |D.s1 (↑i) (↑j) (pr ↑s ↑i)|
    rw [ip_symm, ip_cn]; refine (ip_cs _ _).trans ?_; rw [X.nr1 (lt j), mul_one]; /-> ⊢ nr ((cn (X.φ (pr ↑s ↑i))) ((asy ↑i ↑j) (ev (D.b 1 (↑i) (↑j) 1)))) ≤ |D.s1 (↑i) (↑j) (pr ↑s ↑i)| -/ exact (s1_le H (sm i).symm o.1).trans (le_abs_self _)
  --> ⊢ |(if pr ↑s ↑l = ↑l then (if pr ↑s ↑k = ↑k then 0 else ((JJ ((mulv (X.φ (pr ↑s ↑k))) (X.φ ↑k))) (D.U X ↑(ps s i) ↑(ps s j))) (D.U X ↑i ↑j) - X.oy (pr ↑s ↑k) ↑k ↑i * (ip (D.U X ↑(ps s i) ↑(ps s j))) (D.U X ↑i ↑j)) + (D2 ((mul1 (X.φ (pr ↑s ↑i))) (D.U X ↑i ↑j))) ((mul1 (X.φ ↑k)) (D.U X ↑(ps s k) ↑(ps s j))) else 0) - D.Ev ↑i ↑j ↑k ↑s| ≤ D.Ee ↑i ↑j ↑k ↑s
  have e : 6 - (i : ℕ) - j - k = l := by clear * - h; revert i j k l; /-> ⊢ ∀ (i j k l : Fin 4), Dist i j k l → 6 - ↑i - ↑j - ↑k = ↑l -/ decide
  simp only [Ev, Ee, tab4, e, ne_eq, Fin.val_ne_of_ne h.2.1, Fin.val_ne_of_ne h.2.2.2.1, not_false_eq_true, true_and, ps_val]
  refine aite (fun _ => a2add (aite (fun _ => azero) fun _ => ?_) ?_) fun _ => azero
  --> x✝¹ : pr ↑s ↑l = ↑l;  x✝ : ¬pr ↑s ↑k = ↑k  ⊢ (long)
  · refine acg (asub (aadd (jE_le H i j (du_le H i j) (nU_le H (pr s i) (pr s j)) (du_le H _ _) (c := D.cc (pr s i) (pr s j)) (by simp [cc]) (de_le H (sm k)) (dM_eq _).ge) (cv_spec _ _)) (amul le_rfl (ov_le H (sm i) (sm j)))) ?_ le_rfl
    rw [ev_mden, ← JJ_eq, oy_eq H]; ring
  --> x✝ : pr ↑s ↑l = ↑l
  --> ⊢ |… ((mul1 (X.φ ↑k)) (D.U X (pr ↑s ↑k) (pr ↑s ↑j))) - xv (D.xm (↑i) (↑j) (pr ↑s ↑i)) (D.xm (pr ↑s ↑k) (pr ↑s ↑j) ↑k)| ≤ D.xr (↑i) (↑j) (pr ↑s ↑i) * D.xU (pr ↑s ↑k) (pr ↑s ↑j) ↑k + √(D.xq (↑i) (↑j) (pr ↑s ↑i)) * D.xr (pr ↑s ↑k) (pr ↑s ↑j) ↑k + xe (D.xm (↑i) (↑j) (pr ↑s ↑i)) (D.xm (pr ↑s ↑k) (pr ↑s ↑j) ↑k)
  · exact (abs_sub_le _ _ _).trans (add_le_add ((D2_ps.two _ _ _ _).trans (add_le_add (mle (xr_le H _ _ _) (xU_le H (sm k) _)) (mle (Real.sqrt_le_sqrt (xq_le (sm i).symm j)) (xr_le H _ _ _)))) (xv_spec _ _))
end Dat

/-- `F` is within `c` of a linear functional, whose values are `v` up to `e`. -/
def LA (X : Tr) (F : V1 → ℝ) (v e : Mix P1 → ℝ) (c : ℝ) : Prop :=
  ∃ L : V1 →ₗ[ℝ] ℝ, (∀ A, |L (ev A) - v A| ≤ e A) ∧ ∀ g, ip g g = 1 → (∀ m < 3, ip g (X.φ m) = 0) → |F g - L g| ≤ c
namespace LA
variable {X : Tr} {F F' : V1 → ℝ} {v e v' e' : Mix P1 → ℝ} {c c' : ℝ}
lemma lin (L : V1 →ₗ[ℝ] ℝ) (f : ∀ g, F g = L g) (h : ∀ A, |F (ev A) - v A| ≤ e A) : LA X F v e 0 := ⟨L, by simpa only [f] using h, by simp [f]⟩
lemma zero : LA X (fun _ => 0) (fun _ => 0) (fun _ => 0) 0 := lin 0 (fun _ => rfl) (by simp)
lemma add (a : LA X F v e c) (b : LA X F' v' e' c') : LA X (fun g => F g + F' g) (fun A => v A + v' A) (fun A => e A + e' A) (c + c') := by
  obtain ⟨L, p, q⟩ := a; obtain ⟨M, r, s⟩ := b; /-> L : V1 →ₗ[ℝ] ℝ;  p : ∀ (A : Mix P1), |L (ev A) - v A| ≤ e A;  q : ∀ (g : V Space), (ip g) g = 1 → (∀ m < 3, (ip g) (X.φ m) = 0) → |F g - L g| ≤ c;  M : V1 →ₗ[ℝ] ℝ;  r : ∀ (A : Mix P1), |M (ev A) - v' A| ≤ e' A;  s : ∀ (g : V Space), (ip g) g = 1 → (∀ m < 3, (ip g) (X.φ m) = 0) → |F' g - M g| ≤ c' -/ exact ⟨L + M, fun A => a2add (p A) (r A), fun g x y => a2add (q g x y) (s g x y)⟩
lemma mul (t : ℝ) (a : LA X F v e c) : LA X (fun g => t * F g) (fun A => t * v A) (fun A => |t| * e A) (|t| * c) := by
  obtain ⟨L, p, q⟩ := a; /-> L : V1 →ₗ[ℝ] ℝ;  p : ∀ (A : Mix P1), |L (ev A) - v A| ≤ e A;  q : ∀ (g : V Space), (ip g) g = 1 → (∀ m < 3, (ip g) (X.φ m) = 0) → |F g - L g| ≤ c -/ exact ⟨t • L, fun A => acg (amul (le_refl |t|) (p A)) (mul_sub ..).symm le_rfl, fun g x y => acg (amul (le_refl |t|) (q g x y)) (mul_sub ..).symm le_rfl⟩
lemma ite {p : Prop} [Decidable p] (a : p → LA X F v e c) : LA X (fun g => if p then F g else 0) (fun A => if p then v A else 0) (fun A => if p then e A else 0) (if p then c else 0) := by
  split_ifs with h; /-> h : p  ⊢ LA X (fun g => F g) (fun A => v A) (fun A => e A) c -/ exacts [a h, zero]
lemma sum {n : ℕ} {F : ℕ → V1 → ℝ} {v e : ℕ → Mix P1 → ℝ} {c : ℕ → ℝ} (a : ∀ i : Fin n, LA X (F i) (v i) (e i) (c i)) :
    LA X (fun g => ∑ i ∈ .range n, F i g) (fun A => ∑ i ∈ .range n, v i A) (fun A => ∑ i ∈ .range n, e i A) (∑ i ∈ .range n, c i) := by
  induction n with
  --> a : ∀ (i : Fin 0), LA X (F ↑i) (v ↑i) (e ↑i) (c ↑i)
  --> ⊢ LA X (fun g => ∑ i ∈ Finset.range 0, F i g) (fun A => ∑ i ∈ Finset.range 0, v i A) (fun A => ∑ i ∈ Finset.range 0, e i A) (∑ i ∈ Finset.range 0, c i)
  | zero => exact zero
  --> ih : (∀ (i : Fin n), LA X (F ↑i) (v ↑i) (e ↑i) (c ↑i)) → LA X (fun g => ∑ i ∈ Finset.range n, F i g) (fun A => ∑ i ∈ Finset.range n, v i A) (fun A => ∑ i ∈ Finset.range n, e i A) (∑ i ∈ Finset.range n, c i)
  --> a : ∀ (i : Fin (n + 1)), LA X (F ↑i) (v ↑i) (e ↑i) (c ↑i)
  --> ⊢ LA X (fun g => ∑ i ∈ Finset.range (n + 1), F i g) (fun A => ∑ i ∈ Finset.range (n + 1), v i A) (fun A => ∑ i ∈ Finset.range (n + 1), e i A) (∑ i ∈ Finset.range (n + 1), c i)
  | succ n ih => simp only [Finset.sum_range_succ]; /-> ⊢ LA X (fun g => ∑ i ∈ Finset.range n, F i g + F n g) (fun A => ∑ i ∈ Finset.range n, v i A + v n A) (fun A => ∑ i ∈ Finset.range n, e i A + e n A) (∑ i ∈ Finset.range n, c i + c n) -/ exact (ih fun i => a i.castSucc).add (a (Fin.last n))
lemma near (a : LA X F' v e c') {d : ℝ} (h : ∀ g, ip g g = 1 → (∀ m < 3, ip g (X.φ m) = 0) → |F g - F' g| ≤ d) (l : d + c' ≤ c) : LA X F v e c := by
  obtain ⟨L, p, q⟩ := a; /-> L : V1 →ₗ[ℝ] ℝ;  p : ∀ (A : Mix P1), |L (ev A) - v A| ≤ e A;  q : ∀ (g : V Space), (ip g) g = 1 → (∀ m < 3, (ip g) (X.φ m) = 0) → |F' g - L g| ≤ c' -/ exact ⟨L, p, fun g x y => (abs_sub_le _ _ _).trans ((add_le_add (h g x y) (q g x y)).trans l)⟩
lemma eq (a : LA X F' v e c) (h : ∀ g, (∀ m < 3, ip g (X.φ m) = 0) → F g = F' g) : LA X F v e c := a.near (d := 0) (fun g _ o => by simp [h g o]) (by simp)
end LA

namespace Dat
variable {D : Dat} {X : Tr} (H : D.OK X)
include H
lemma lJ (i j : ℕ) {a : ℕ} (h : a < 4) {ρ : V1} {R : Mix P1} {de du : ℝ} {C : Mix P2} (f : m1 (ρ - ev R) ≤ de) (u : nr (D.U X i j - ev C) ≤ du) :
    LA X (fun g => JJ ρ (tp (X.φ a) g) (D.U X i j)) (fun A => cv 2 (D.lA C a A) R) (fun A => ce 2 (D.lA C a A) R) (D.jE i j du 1 (D.dφ 0 a) (D.cφ a) de (dM R)) :=
  ⟨(JJ (ev R)).flip (ev C) ∘ₗ tp (ev (D.a 4 a 0 0)), fun A => acg (cv_spec (D.lA C a A) R) (by simp [lA, JJ_eq]) le_rfl, fun g n _ => by
    --> ⊢ |(fun g => ((JJ ρ) ((tp (X.φ a)) g)) (D.U X i j)) g - ((LinearMap.flip (JJ (ev R))) (ev C) ∘ₗ tp (ev (D.a 4 a 0 0))) g| ≤ D.jE i j du 1 (D.dφ 0 a) (D.cφ a) de (dM R)
    have n' : nr g = 1 := by rw [nr, n, Real.sqrt_one]
    exact jE_le H i j u (by simp [nr_tp, n', X.nr1 h]) (by rw [← LinearMap.sub_apply, ← map_sub, nr_tp, n', mul_one, dφ_eq H]) (by simp [cφ, C1, C0, Q.cc, n]) f (dM_eq _).ge⟩
lemma lP {o : ℕ} (h : o < 4) : LA X (fun g => h0 (cn g (D.U X 2 o)) (X.φ o) + JJ (X.n (ok o 2) + X.n (ol o 2)) (tp (X.φ o) g) (D.U X o 2) + B w12 (tp (X.φ o) g) (D.U X o 2 + X.Φ o 2))
    (D.lpv o) (D.lpe o) (D.lpc o) := by
  have w : ∀ a b : ℕ, LA X (fun g => D1 w12 (mulv (X.φ o) (X.φ a)) (mulv g (X.φ b))) (fun A => cv 2 (mmul (D.ph o) (D.ph a)) (mmul A (D.ph b))) (fun A => ce 2 (mmul (D.ph o) (D.ph a)) (mmul A (D.ph b))) 0 :=
    fun a b => .lin (D1 w12 (mulv (X.φ o) (X.φ a)) ∘ₗ mulv.flip (X.φ b)) (fun _ => rfl) fun A => by simpa [H.φ] using cv_spec (mmul (D.ph o) (D.ph a)) (mmul A (D.ph b))
  have u : LA X (fun g => B w12 (tp (X.φ o) g) (D.u o 2) - ip (tp (X.ys o) g) (D.u o 2)) (fun A => dsum (P2.rel fc) (mten (D.ph o) A) (D.uo o 2) - dsum P2.ov (mten (D.ys o) A) (D.uo o 2)) (fun _ => 0) 0 :=
    .lin ((B w12).flip (D.u o 2) ∘ₗ tp (X.φ o) - ip.flip (D.u o 2) ∘ₗ tp (X.ys o)) (fun _ => rfl) fun A => by simp [H.φ, ys_eq H]
  --> u : LA X (fun g => ((B w12) ((tp (X.φ o)) g)) (D.u o 2) - (ip ((tp (X.ys o)) g)) (D.u o 2)) (fun A => dsum (P2.rel fc) (mten (D.ph o) A) (D.uo o 2) - dsum P2.ov (mten (D.ys o) A) (D.uo o 2)) (fun x => 0) 0
  refine (((lJ H o 2 h (C := D.uo o 2) (re_le H o 2) (du := D.d0 o 2) (by rw [← nr_neg, neg_sub]; exact d0_le H o 2)).add u).add (((w o 2).add ((LA.ite (p := same o 2) fun _ => w 2 o).mul (-1))).mul (1 / nij o 2))).near
    (d := (D.cr o).b (D.nU o 2 ^ 2) (D.tU o 2) 0 0 0 + (√√(2 * D.t o * 1 ^ 2) * D.cΔ o 2 + nM (D.ys o) * D.d0 o 2)) (fun g n _ => ?_) (by simp only [lpc, rn, tab1, tab2, ite_self]; /-> ⊢ (D.cr o).b (D.nU o 2 ^ 2) (D.tU o 2) 0 0 0 + (√√(2 * D.t o * 1 ^ 2) * D.cΔ o 2 + nM (D.ys o) * D.d0 o 2) + (D.jE o 2 (D.d0 o 2) 1 (D.dφ 0 o) (D.cφ o) (D.re o 2) (dM (D.rr o 2)) + 0 + |1 / nij o 2| * (0 + |(-1)| * 0)) ≤ D.jE o 2 (D.d0 o 2) 1 (D.dφ 0 o) (D.cφ o) (D.re o 2) (dM (D.rr o 2)) + ((D.cr o).b (D.nU o 2 ^ 2) (D.tU o 2) 0 0 0 + (√√(2 * D.t o * 1 ^ 2) * D.cΔ o 2 + nM (D.ys o) * D.d0 o 2)) -/ linarith)
  --> g : V Space;  n : (ip g) g = 1;  x✝ : ∀ m < 3, (ip g) (X.φ m) = 0
  --> ⊢ |… - (((JJ (X.n (ok o 2) + X.n (ol o 2))) ((tp (X.φ o)) g)) (D.U X o 2) + (((B w12) ((tp (X.φ o)) g)) (D.u o 2) - (ip ((tp (X.ys o)) g)) (D.u o 2)) + 1 / nij o 2 * (((D1 w12) ((mulv (X.φ o)) (X.φ o))) ((mulv g) (X.φ 2)) + -1 * if same o 2 then ((D1 w12) ((mulv (X.φ o)) (X.φ 2))) ((mulv g) (X.φ o)) else 0))| ≤ (D.cr o).b (D.nU o 2 ^ 2) (D.tU o 2) 0 0 0 + (√√(2 * D.t o * 1 ^ 2) * D.cΔ o 2 + nM (D.ys o) * D.d0 o 2)
  have n' : nr g = 1 := by rw [nr, n, Real.sqrt_one]
  have a := (cr_le H h (cn g (D.U X 2 o))).trans (Co.at _ (ip_ps.nn _) (T0_ps.nn _) le_rfl ((cn_le _ _).trans (le_of_eq_of_le (by rw [n, one_mul, ← ip_sw, U_sw]) (Real.sqrt_le_iff.1 (nU_le H o 2)).2))
    ((cn_leT _ _).trans (le_of_eq_of_le (by rw [n, one_mul, ← T1_sw, U_sw]) (tU_le H o 2))) le_rfl)
  --> a : |(X.r o) ((cn g) (D.U X 2 o))| ≤ (D.cr o).b (D.nU o 2 ^ 2) (D.tU o 2) 0 0 0
  have b := (w12_ps.cs (tp (X.φ o) g) _).trans (mle ((w_le1 _).trans (C1_le (n := 1) (t := D.t o) (by simp [nr_tp, n', X.nr1 h]) (by rw [T1_tp, n, mul_one, t_eq H]))) ((w_le1 _).trans (cΔ_le H o 2)))
  --> b : |((B w12) ((tp (X.φ o)) g)) (D.u o 2 - D.U X o 2)| ≤ √√(2 * D.t o * 1 ^ 2) * D.cΔ o 2
  have c := (ip_cs (tp (X.ys o) g) _).trans (mle (c := nM (D.ys o)) (by simp [nr_tp, n', ys_eq H]) (d0_le H o 2))
  --> c : |(ip ((tp (X.ys o)) g)) (D.u o 2 - D.U X o 2)| ≤ nM (D.ys o) * D.d0 o 2
  have z : ip (cn g (D.U X 2 o)) (X.φ o) = 0 := by rw [← ip_cn, ip_tp1, U_sw, perp X h rfl]; /-> ⊢ (ip 0) g = 0 -/ simp
  refine acg (asub a (asub b c)) ?_ le_rfl
  --> ⊢ … = (X.r o) ((cn g) (D.U X 2 o)) - (((B w12) ((tp (X.φ o)) g)) (D.u o 2 - D.U X o 2) - (ip ((tp (X.ys o)) g)) (D.u o 2 - D.U X o 2))
  rw [X.r_apply, z, ← ip_cn, ← ip_sw (D.U X 2 o), U_sw, sw_tp, Tr.Φ, asy_apply, nij, ← B_tp, ← B_tp]; /-> ⊢ … + ((B w12) ((tp (X.φ o)) g)) (D.U X o 2 + if same o 2 then (1 / 2) • ((tp (X.φ o)) (X.φ 2) - sw ((tp (X.φ o)) (X.φ 2))) else (tp (X.φ o)) (X.φ 2)) - (… + (1 / if same o 2 then 2 else 1) * (((B w12) ((tp (X.φ o)) g)) ((tp (X.φ o)) (X.φ 2)) + -1 * if same o 2 then ((B w12) ((tp (X.φ o)) g)) ((tp (X.φ 2)) (X.φ o)) else 0)) = (h0 ((cn g) (D.U X 2 o))) (X.φ o) - X.ε o * 0 + (ip (D.U X o 2)) ((tp (X.ys o)) g) - … -/ split_ifs <;> simp [ip_symm (D.U X o 2), ip_symm (D.u o 2)] <;> ring

theorem low : LA X (fun g => X.Res (fun i j => D.U X i j) (X.Det g)) D.lv D.le D.lc := by
  refine LA.eq (F' := fun g => Sd fun i j k l => (if i = 2 then 1 / 6 * X.r 2 g else 0) + (if (i < j ∧ k < l) ∧ k ≠ 2 ∧ l ≠ 2 then nij i j * X.ρ i j k l (D.U X i j) (asy i j (tp (X.nf g i) (X.nf g j))) else 0)
    + ∑ s ∈ .range 6, sg s * if pr s j = 2 ∧ pr s l = l ∧ pr s k ≠ k then JJ (mulv (X.φ (pr s k)) (X.φ k)) (tp (X.φ (pr s i)) g) (D.U X i j) else 0) ?_
    fun g o => by simp only [X.low (valid H).perp o, Sd_eq, Finset.sum_range, one_div_mul_eq_div]
  --> ⊢ LA X (fun g => Sd fun i j k l => ((if i = 2 then 1 / 6 * (X.r 2) g else 0) + if (i < j ∧ k < l) ∧ k ≠ 2 ∧ l ≠ 2 then nij i j * (X.ρ i j k l (D.U X i j)) ((asy i j) ((tp (X.nf g i)) (X.nf g j))) else 0) + ∑ s ∈ Finset.range 6, sg s * if pr s j = 2 ∧ pr s l = l ∧ pr s k ≠ k then ((JJ ((mulv (X.φ (pr s k))) (X.φ k))) ((tp (X.φ (pr s i))) g)) (D.U X i j) else 0) D.lv D.le D.lc
  unfold lv le lc tab0 Sd S4
  refine .sum fun i => .sum fun j => .sum fun k => .sum fun l => .ite fun h => .add (.add (.ite fun _ => .mul _ (.lin (X.r 2) (fun _ => rfl) fun A => ?_)) (.ite fun o => .mul _ ?_))
    (.sum fun s => .mul _ (.ite fun _ => lJ H i j (ps s i).2 (de_le H (ps_same s k)) (du_le H i j)))
  --> i j k l : Fin 4;  h : ↑i ≠ ↑j ∧ ↑i ≠ ↑k ∧ ↑i ≠ ↑l ∧ ↑j ≠ ↑k ∧ ↑j ≠ ↑l ∧ ↑k ≠ ↑l;  x✝ : ↑i = 2
  --> A : Mix P1
  --> ⊢ |(X.r 2) (ev A) - (hM A (D.ph 2) - D.ε 2 * dsum P1.ov A (D.ph 2) + dsum P1.ov A (D.ys 2))| ≤ 0
  · rw [ε_eq H]; /-> ⊢ |(X.r 2) (ev A) - (hM A (D.ph 2) - X.ε 2 * dsum P1.ov A (D.ph 2) + dsum P1.ov A (D.ys 2))| ≤ 0 -/ simp [X.r_apply, H.φ, ys_eq H]
  --> i j k l : Fin 4;  h : ↑i ≠ ↑j ∧ ↑i ≠ ↑k ∧ ↑i ≠ ↑l ∧ ↑j ≠ ↑k ∧ ↑j ≠ ↑l ∧ ↑k ≠ ↑l
  --> o : (↑i < ↑j ∧ ↑k < ↑l) ∧ ↑k ≠ 2 ∧ ↑l ≠ 2
  --> ⊢ LA X (fun g => (X.ρ (↑i) (↑j) (↑k) (↑l) (D.U X ↑i ↑j)) ((asy ↑i ↑j) ((tp (X.nf g ↑i)) (X.nf g ↑j)))) (fun A => D.lpv (↑i + ↑j - 2) A + -1 * if ↑i = 2 then (D.Y ↑i ↑j).pa (↑i) (↑j) A (D.ph ↑j) else (D.Y ↑i ↑j).pa (↑i) (↑j) (D.ph ↑i) A) (fun A => D.lpe (↑i + ↑j - 2) A + |(-1)| * 0) (D.lpc (↑i + ↑j - 2) + |(-1)| * 0)
  have d : Dist i j k l := by simpa only [ne_eq, Fin.val_inj] using h
  have kl := okl d o.1.2
  --> kl : ok ↑i ↑j = ↑k ∧ ol ↑i ↑j = ↑l
  have y : LA X (fun g => ip (if (i : ℕ) = 2 then tp g (X.φ j) else tp (X.φ i) g) (X.YZ i j k l)) (fun A => if (i : ℕ) = 2 then (D.Y i j).pa i j A (D.ph j) else (D.Y i j).pa i j (D.ph i) A) (fun _ => 0) 0 :=
    .lin (ip.flip (X.YZ i j k l) ∘ₗ if (i : ℕ) = 2 then tp.flip (X.φ j) else tp (X.φ i)) (fun _ => by split_ifs <;> rfl) fun A => by simp only [Sep.pa_eq, Y_eq H, kl, H.φ]; /-> A : Mix P1  ⊢ |(ip (if ↑i = 2 then (tp (ev A)) (X.φ ↑j) else (tp (X.φ ↑i)) (ev A))) (X.YZ ↑i ↑j ↑k ↑l) - if ↑i = 2 then (ip ((tp (ev A)) (X.φ ↑j))) (X.YZ ↑i ↑j ↑k ↑l) else (ip ((tp (X.φ ↑i)) (ev A))) (X.YZ ↑i ↑j ↑k ↑l)| ≤ 0 -/ split_ifs <;> simp
  --> y : LA X (fun g => (ip (if ↑i = 2 then (tp g) (X.φ ↑j) else (tp (X.φ ↑i)) g)) (X.YZ ↑i ↑j ↑k ↑l)) (fun A => if ↑i = 2 then (D.Y ↑i ↑j).pa (↑i) (↑j) A (D.ph ↑j) else (D.Y ↑i ↑j).pa (↑i) (↑j) (D.ph ↑i) A) (fun x => 0) 0
  refine ((lP H (o := i + j - 2) (by omega)).add (y.mul (-1))).eq fun g _ => ?_
  --> g : V Space;  x✝ : ∀ m < 3, (ip g) (X.φ m) = 0
  --> ⊢ … = (h0 ((cn g) (D.U X 2 (↑i + ↑j - 2)))) (X.φ (↑i + ↑j - 2)) + ((JJ (X.n (ok (↑i + ↑j - 2) 2) + X.n (ol (↑i + ↑j - 2) 2))) ((tp (X.φ (↑i + ↑j - 2))) g)) (D.U X (↑i + ↑j - 2) 2) + ((B w12) ((tp (X.φ (↑i + ↑j - 2))) g)) (D.U X (↑i + ↑j - 2) 2 + X.Φ (↑i + ↑j - 2) 2) + -1 * (ip (if ↑i = 2 then (tp g) (X.φ ↑j) else (tp (X.φ ↑i)) g)) (X.YZ ↑i ↑j ↑k ↑l)
  rw [X.ρ_asy _ _ _ _ (D.U_asy X i j), X.ρ_apply, ← Tr.YZ, ← kl.1, ← kl.2]; generalize X.e _ _ _ _ = e; generalize X.YZ _ _ _ _ = Y
  --> e : ℝ;  Y : V2
  --> ⊢ ((KK (X.n (ok ↑i ↑j) + X.n (ol ↑i ↑j)) e) ((tp (X.nf g ↑i)) (X.nf g ↑j))) (D.U X ↑i ↑j) + ((B w12) ((tp (X.nf g ↑i)) (X.nf g ↑j))) (X.Φ ↑i ↑j) - (ip ((tp (X.nf g ↑i)) (X.nf g ↑j))) Y = … + -1 * … Y
  have key : ∀ o < 4, ∀ ρ, KK ρ e (tp (X.φ o) g) (D.U X o 2) = h0 (cn g (D.U X 2 o)) (X.φ o) + JJ ρ (tp (X.φ o) g) (D.U X o 2) + B w12 (tp (X.φ o) g) (D.U X o 2) := fun o h ρ => by
    --> o : ℕ;  h : o < 4;  ρ : V1
    --> ⊢ ((KK ρ e) ((tp (X.φ o)) g)) (D.U X o 2) = (h0 ((cn g) (D.U X 2 o))) (X.φ o) + ((JJ ρ) ((tp (X.φ o)) g)) (D.U X o 2) + ((B w12) ((tp (X.φ o)) g)) (D.U X o 2)
    rw [KK_apply, sw_tp, k1_tp, k1_tp, ip_symm, ip_cn]; /-> ⊢ (h0 ((cn g) (sw (D.U X o 2)))) (X.φ o) + ((D1 w12) ((mulv (X.φ o)) ((cn g) (sw (D.U X o 2))))) ρ + ((h0 ((cn (X.φ o)) (sw (sw (D.U X o 2))))) g + ((D1 w12) ((mulv g) ((cn (X.φ o)) (sw (sw (D.U X o 2)))))) ρ) + … + -e * (ip ((cn (X.φ o)) (D.U X o 2))) g = (h0 ((cn g) (D.U X 2 o))) (X.φ o) + ((JJ ρ) ((tp (X.φ o)) g)) (D.U X o 2) + ((B w12) ((tp (X.φ o)) g)) (D.U X o 2) -/ simp [perp X h rfl, JJ_eq, den_tp]
  have n2 : X.nf g 2 = g := rfl
  by_cases e : (i : ℕ) = 2
  --> key : ∀ o < 4, ∀ (ρ : V1), ((KK ρ e✝) ((tp (X.φ o)) g)) (D.U X o 2) = …;  e : ↑i = 2
  --> ⊢ ((KK (X.n (ok ↑i ↑j) + X.n (ol ↑i ↑j)) e✝) ((tp (X.nf g ↑i)) (X.nf g ↑j))) (D.U X ↑i ↑j) + … - … = …
  · rw [show X.nf g j = X.φ j from if_neg (by omega), if_pos e, e, n2, Nat.add_sub_cancel_left, ← KK_sw, ← w12_sw, sw_tp, U_sw, key j j.2, Tr.Φ, ← asy_sw, sw_tp]; simp only [ok_comm j 2, map_add, Tr.Φ]; ring
  --> key : ∀ o < 4, ∀ (ρ : V1), ((KK ρ e✝) ((tp (X.φ o)) g)) (D.U X o 2) = …;  e : ¬↑i = 2
  --> ⊢ ((KK (X.n (ok ↑i ↑j) + X.n (ol ↑i ↑j)) e✝) ((tp (X.nf g ↑i)) (X.nf g ↑j))) (D.U X ↑i ↑j) + … - … = …
  · rw [show X.nf g i = X.φ i from if_neg e, if_neg e, show (j : ℕ) = 2 by omega, n2, Nat.add_sub_cancel, key i i.2, map_add]; ring
end Dat
end Sum

section Inst
def sing (A : Mix P1) (p : ℕ) : Mix P1 := ⟨1, fun _ => A.p p⟩
def wm (x : ℕ → ℝ) (A : Mix P1) : Mix P1 := ⟨A.n, fun p => (A.p p).sc (x p)⟩
lemma ev_wm (x A) : ev (wm x A) = ∑ p ∈ .range A.n, x p • ev (sing A p) := by simp [ev, wm, sing, Ev.ev, P1.ev_sc]
def dot (n : ℕ) (x y : ℕ → ℝ) : ℝ := tab0 (∑ p ∈ .range n, x p * y p)
def pjv (n : ℕ) (x w : ℕ → ℝ) := tab1 n fun p => x p - dot n x w / dot n w w * w p
lemma dot_comm (n x y) : dot n x y = dot n y x := by simp only [dot, mul_comm]
lemma dot_pj (n x w y) : dot n (pjv n x w) y = dot n x y - dot n x w / dot n w w * dot n w y := by
  unfold pjv; generalize dot n x w / dot n w w = c; /-> c : ℝ  ⊢ dot n (tab1 n fun p => x p - c * w p) y = dot n x y - c * dot n w y -/ simp [dot, sub_mul, Finset.mul_sum, mul_assoc]
lemma dot_pj0 (n x w) : dot n (pjv n x w) w = 0 := by
  rw [dot_pj]; by_cases h : dot n w w = 0; swap; /-> h : ¬dot n w w = 0  ⊢ dot n x w - dot n x w / dot n w w * dot n w w = 0 -/ simp [h]
  --> h : dot n w w = 0  ⊢ dot n x w - dot n x w / dot n w w * dot n w w = 0
  rw [h, mul_zero, sub_zero]; /-> ⊢ dot n x w = 0 -/ exact Finset.sum_eq_zero (f := fun p => x p * w p) fun p hp => by rw [(Finset.sum_mul_self_eq_zero_iff (.range n) w).1 h p hp, mul_zero]
def pj2 (n : ℕ) (x u v : ℕ → ℝ) := pjv n (pjv n x u) (pjv n v u)
def pj3 (n : ℕ) (x u v w : ℕ → ℝ) := pjv n (pj2 n x u v) (pj2 n w u v)
lemma dot_pj2 (n x u v) : dot n (pj2 n x u v) u = 0 ∧ dot n (pj2 n x u v) v = 0 := by
  have a : dot n (pj2 n x u v) u = 0 := by rw [pj2, dot_pj, dot_pj0, dot_pj0]; /-> ⊢ 0 - dot n (pjv n x u) (pjv n v u) / dot n (pjv n v u) (pjv n v u) * 0 = 0 -/ simp
  have b : dot n (pj2 n x u v) _ = 0 := dot_pj0 ..
  --> b : dot n (pj2 n x u v) (pjv n v u) = 0
  rw [dot_comm, dot_pj, dot_comm n u (pj2 n x u v), a, mul_zero, sub_zero, dot_comm] at b; /-> b : dot n (pj2 n x u v) v = 0 -/ exact ⟨a, b⟩
lemma dot_pj3 (n x u v w) : dot n (pj3 n x u v w) u = 0 ∧ dot n (pj3 n x u v w) v = 0 ∧ dot n (pj3 n x u v w) w = 0 := by
  have a : dot n (pj3 n x u v w) u = 0 := by rw [pj3, dot_pj]; /-> ⊢ dot n (pj2 n x u v) u - dot n (pj2 n x u v) (pj2 n w u v) / dot n (pj2 n w u v) (pj2 n w u v) * dot n (pj2 n w u v) u = 0 -/ simp [dot_pj2]
  have b : dot n (pj3 n x u v w) v = 0 := by rw [pj3, dot_pj]; /-> ⊢ dot n (pj2 n x u v) v - dot n (pj2 n x u v) (pj2 n w u v) / dot n (pj2 n w u v) (pj2 n w u v) * dot n (pj2 n w u v) v = 0 -/ simp [dot_pj2]
  have c : dot n (pj3 n x u v w) _ = 0 := dot_pj0 ..
  --> c : dot n (pj3 n x u v w) (pj2 n w u v) = 0
  refine ⟨a, b, ?_⟩; generalize pj3 n x u v w = y at *
  --> y : ℕ → ℝ;  a : dot n y u = 0;  b : dot n y v = 0;  c : dot n y (pj2 n w u v) = 0  ⊢ dot n y w = 0
  rw [dot_comm] at a b c ⊢; /-> a : dot n u y = 0;  b : dot n v y = 0;  c : dot n (pj2 n w u v) y = 0  ⊢ dot n w y = 0 -/ simpa [pj2, dot_pj, a, b] using c
def ovv (A C : Mix P1) := tab1 A.n fun p => dsum P1.ov (sing A p) C
lemma ip_wm (x A C) : ip (ev (wm x A)) (ev C) = dot A.n x (ovv A C) := by simp [ev_wm, dot, ovv]
def nrz (x : ℕ → ℝ) (A : Mix P1) := tab1 A.n fun p => tab0 (1 / nM (wm x A)) * x p
lemma ev_nrz (x A) : ev (wm (nrz x A) A) = (1 / nr (ev (wm x A))) • ev (wm x A) := by
  rw [nrz, nM_eq]; generalize 1 / nr (ev (wm x A)) = c; /-> c : ℝ  ⊢ ev (wm (tab1 A.n fun p => tab0 c * x p) A) = c • ev (wm x A) -/ simp [ev_wm, Finset.smul_sum, mul_smul]
lemma nrz_one {x A} (h : 0 < qsum P1.ov (wm (nrz x A) A)) : ip (ev (wm (nrz x A) A)) (ev (wm (nrz x A) A)) = 1 := by
  rw [q_ov1] at h; simp only [ev_nrz, map_smul, LinearMap.smul_apply, smul_eq_mul, ← nr_sq] at h ⊢
  --> h : 0 < 1 / nr (ev (wm x A)) * (1 / nr (ev (wm x A)) * nr (ev (wm x A)) ^ 2)
  --> ⊢ 1 / nr (ev (wm x A)) * (1 / nr (ev (wm x A)) * nr (ev (wm x A)) ^ 2) = 1
  have : nr (ev (wm x A)) ≠ 0 := fun e => by simp [e] at h
  field_simp
lemma nrz_zero {x A C} (h : dot A.n x (ovv A C) = 0) : ip (ev (wm (nrz x A) A)) (ev C) = 0 := by simp [ev_nrz, ip_wm, h]

def blk (o n : ℕ) (x : ℕ → ℝ) (p : ℕ) : ℝ := if o ≤ p ∧ p < o + n then x (p - o) else 0
lemma lc_blk {N o n : ℕ} (h : o + n ≤ N) (e x) : lc N e (blk o n x) = lc n (fun q => e (o + q)) x := by
  simp only [lc, blk, ite_smul, zero_smul, ← Finset.sum_filter]
  --> ⊢ ∑ a ∈ Finset.range N with o ≤ a ∧ a < o + n, x (a - o) • e a = ∑ x_1 ∈ Finset.range n, x x_1 • e (o + x_1)
  rw [show (Finset.range N).filter (fun p => o ≤ p ∧ p < o + n) = Finset.Ico o (o + n) by ext; simp; omega, Finset.sum_Ico_eq_sum_range]; /-> ⊢ ∑ k ∈ Finset.range (o + n - o), x (o + k - o) • e (o + k) = ∑ x_1 ∈ Finset.range n, x x_1 • e (o + x_1) -/ simp
def un1 (o : ℕ) := blk o 1 fun _ => 1
lemma lc_un {N o : ℕ} (h : o < N) (e) : lc N e (un1 o) = e o := by rw [un1, lc_blk h]; /-> ⊢ (lc 1 (fun q => e (o + q)) fun x => 1) = e o -/ simp [lc]
structure UL where
  n : ℕ
  v : ℕ → ℕ → ℝ
  d : ℕ → ℝ
def UL.cat (A C : UL) : UL := ⟨A.n + C.n, fun l p => if l < A.n then A.v l p else C.v (l - A.n) p, fun l => if l < A.n then A.d l else C.d (l - A.n)⟩
def UL.nil : UL := ⟨0, fun _ _ => 0, fun _ => 0⟩
def UL.s {M : Type} [AddCommMonoid M] (A : UL) (b : Bas) (F : ℝ → V1 → M) : M := ∑ l ∈ .range A.n, F (A.d l) (lc b.n b.e (A.v l))
lemma UL.s_left {M : Type} [AddCommMonoid M] (A C : UL) (b : Bas) (F : ℝ → V1 → M) : ∑ l ∈ .range A.n, F ((A.cat C).d l) (lc b.n b.e ((A.cat C).v l)) = A.s b F :=
  Finset.sum_congr rfl fun l h => by simp only [cat, if_pos (Finset.mem_range.1 h)]
lemma UL.s_cat {M : Type} [AddCommMonoid M] (A C : UL) (b : Bas) (F : ℝ → V1 → M) : (A.cat C).s b F = A.s b F + C.s b F :=
  (Finset.sum_range_add ..).trans (congrArg₂ _ (A.s_left C b F) (by simp [cat, s]))

def UL.ite (c : Prop) [Decidable c] (A C : UL) : UL := ⟨if c then A.n else C.n, fun l p => if c then A.v l p else C.v l p, fun l => if c then A.d l else C.d l⟩
lemma UL.ite_eq (c : Prop) [Decidable c] (A C) : UL.ite c A C = if c then A else C := by by_cases h : c <;> simp [UL.ite, h]
def every (n : ℕ) (P : ℕ → Prop) : Prop := ∀ i : ℕ, i < n → P i

structure Raw where
  ix : ℕ → ℕ → ℕ → ℕ → ℕ → ℕ
  sn : ℕ → ℕ → ℕ → ℕ
  bx : ℕ → ℕ → ℕ → ℕ
  pp : ℕ → ℕ → ℝ
  sc : ℕ → ℕ → ℕ → ℝ
  mm : ℕ → ℕ → ℕ → ℝ
  cm : ℕ → ℕ → ℕ → ℕ → ℝ
  lam : ℕ → ℕ → ℕ → ℕ → ℝ
def mk1 (c l m : ℝ) : P1 := ⟨c * exp (-(exp l * m * m)), exp l, exp l * m, exp_pos _⟩
def mk3 (c l x y z : ℝ) : P3 := ⟨c * exp (-(exp l * sq3 x y z)), exp l, exp l * x, exp l * y, exp l * z, exp_pos _⟩
def ee (l b s : ℝ) : ℝ := exp s + b * b / exp l
def mk2 (c l b s u v : ℝ) : P2 := ⟨c * exp (-(exp l * u * u + 2 * b * u * v + ee l b s * v * v)), exp l, b, ee l b s, exp l * u + b * v, b * u + ee l b s * v, exp_pos _,
  (mul_pos (exp_pos l) (exp_pos s)).trans_eq (by unfold ee; field_simp; /-> ⊢ rexp l * rexp s = rexp l * rexp s + b ^ 2 - b ^ 2 -/ ring)⟩

namespace Raw
variable (W : Raw)
def g1 (r : ℕ) := mk1 (W.pp r 0) (W.pp r 1) (W.pp r 2)
def g2 (r : ℕ) := mk2 (W.pp r 0) (W.pp r 1) (W.pp r 2) (W.pp r 3) (W.pp r 4) (W.pp r 5)
def f1 (r : ℕ) : P1 := ⟨tab1 (W.sn 8 0 1) (fun r => (W.g1 r).c) r, tab1 (W.sn 8 0 1) (fun r => (W.g1 r).a) r, tab1 (W.sn 8 0 1) (fun r => (W.g1 r).z) r, (W.g1 r).ha⟩
def f2 (r : ℕ) : P2 := ⟨tab1 (W.sn 8 0 1) (fun r => (W.g2 r).c) r, tab1 (W.sn 8 0 1) (fun r => (W.g2 r).a) r, tab1 (W.sn 8 0 1) (fun r => (W.g2 r).b) r, tab1 (W.sn 8 0 1) (fun r => (W.g2 r).e) r, tab1 (W.sn 8 0 1) (fun r => (W.g2 r).p) r, tab1 (W.sn 8 0 1) (fun r => (W.g2 r).q) r, (W.g2 r).ha, (W.g2 r).hd⟩
def a (k i j m : ℕ) : Mix P1 := ⟨W.ix k i j m 1, fun t => W.f1 (W.ix k i j m 0 + t)⟩
def b (k i j m : ℕ) : Mix P2 := ⟨W.ix k i j m 3, fun t => W.f2 (W.ix k i j m 2 + t)⟩
def ba (m : ℕ) := W.a 13 m 0 0
def x0 := nrz (fun _ => 1) (W.ba 0)
def x3 := nrz (fun _ => 1) (W.ba 3)
def x1 := nrz (pjv (W.ba 1).n (fun _ => 1) (ovv (W.ba 1) (wm W.x0 (W.ba 0)))) (W.ba 1)
def x2 := nrz (pj2 (W.ba 2).n (fun _ => 1) (ovv (W.ba 2) (wm W.x0 (W.ba 0))) (ovv (W.ba 2) (wm W.x1 (W.ba 1)))) (W.ba 2)
def xx := fn2 fun m p => if m = 0 then W.x0 p else if m = 1 then W.x1 p else if m = 2 then W.x2 p else W.x3 p
def ph (m : ℕ) := wm (W.xx m) (W.ba m)
def maj (n : ℕ) : Maj := ⟨W.sn 4 0 n, W.mm n 0, W.mm n 1, W.mm n 2 0⟩
def D : Dat := ⟨W.ph, W.a, W.b, W.sc, fun t i j => W.maj (W.sn t i j)⟩
def lp := W.a 11 0 0 0
def nl := W.sn 8 0 0
def xn := tab2 W.nl W.lp.n fun m => nrz (pj3 W.lp.n (W.cm 17 0 m) (ovv W.lp (W.ph 0)) (ovv W.lp (W.ph 1)) (ovv W.lp (W.ph 2))) W.lp
def nm (m : ℕ) := wm (W.xn m) W.lp
def n (m : ℕ) : V1 := ev (W.nm m)
def off (s : ℕ) : ℕ := 7 + if s = 0 then W.lp.n else 0
def el (s p : ℕ) : Mix P3 := cat (mup (cat (cat (mif (p < 4) (W.ph p)) (cat (mif (p = 4) (W.a 0 0 3 0)) (mif (p = 5) (W.a 0 3 0 0)))) (cat (mif (p = 6) (W.nm 0)) (mif (7 ≤ p ∧ p < W.off s) (sing W.lp (p - 7))))))
  (mif (W.off s ≤ p) ⟨W.bx s p 1, fun t => mk3 (W.pp (W.bx s p 0 + t) 0) (W.pp (W.bx s p 0 + t) 1) (s * W.pp (W.bx s p 0 + t) 2) (s * W.pp (W.bx s p 0 + t) 3) (W.pp (W.bx s p 0 + t) 4)⟩)
def ec (k : P3 → ℝ) := fn3 fun s p i => k ((W.el s p).p i)
def bas (s : ℕ) : Bas := ⟨W.sn 5 s 0, fun p => ⟨tabN (W.sn 5 s 0) (fun p => (W.el s p).n) p, fun i => ⟨W.ec (·.c) s p i, W.ec (·.a) s p i, W.ec (·.x) s p i, W.ec (·.y) s p i, W.ec (·.z) s p i, P3.ha _⟩⟩,
  W.sc 3 s 0, W.maj (W.sn 5 s 2), W.sn 5 s 3⟩
def ny (s : ℕ) := W.sn 5 s 1
def R : Ro := ⟨W.sc 5, fun I => W.sc 5 I 4, W.sc 6 0 0, 2 * (W.D.d 0 3 - W.D.wE 0 3) - W.D.wP 0 3, W.D.E, W.lam, W.sc 7, fun I => W.sc 5 I 5⟩
def en := W.sc 8 0
def ud (I : ℕ) : UL := ⟨0, W.cm I 0, fun _ => 0⟩
def cert (s I : ℕ) (T U Y : UL) : Cert := ⟨W.bas s, s, T.n, T.n + U.n, W.sn 6 I 0, W.sn 6 I 1, W.sc 4 I 4, W.sc 4 I 5, W.R.κ I, W.R.ε I 3, (T.cat U).d, W.sc 4 I,
  tab2 (T.n + U.n + hcnt s (W.sn 6 I 0) + hcnt s (W.sn 6 I 1)) (W.sn 5 s 0) ((T.cat U).cat (W.ud I)).v, W.cm I 1, W.cm I 2, W.cm I 3, W.cm I 4, Y.n, Y.v, W.R.θ I⟩
def oa (I : ℕ) (c : ℝ) : UL := ⟨3, un1, fun m => (if m = 0 then c else 0) - W.R.ε I m⟩
def ob (I : ℕ) (c : ℝ) : UL := ⟨1, fun _ => un1 3, fun _ => c - W.R.ε I 0⟩
def uy (y m : ℕ) : UL := ⟨1, fun _ p => un1 y p - 24.3 * un1 m p, fun _ => -0.05⟩
def uf (s t : ℕ) : UL := ⟨W.sn 7 t 0, fun k => blk (W.off s) (W.ny s) (W.cm 16 t k), fun _ => 1⟩
def fam (s t : ℕ) : Fam := ⟨W.sn 7 t 0, fun k => lc (W.ny s) (fun q => (W.bas s).e (W.off s + q)) (W.cm 16 t k)⟩
def c3 := W.cert 0 3 ((W.oa 3 0).cat ⟨W.nl, fun m => blk 7 W.lp.n (W.xn m), fun m => -W.en m⟩) .nil (((W.uf 0 2).cat (W.uf 0 3)).cat (W.uf 0 4))
def cs (I : ℕ) := W.cert 1 I (.ite (I = 6 ∨ I = 7 ∨ 12 ≤ I) (W.ob I (if I = 6 then 28.6 else 0)) (W.oa I (if I = 0 then 28.6 else 0)))
  (.ite (I = 0) (uy 4 0) (.ite (I = 6) (uy 5 3) (.ite (I = 5) ⟨1, fun _ => un1 6, fun _ => W.R.δ⟩ .nil))) (.ite (I = 4 ∨ I = 5) ((W.uf 1 0).cat (W.uf 1 1)) .nil)
def yb (s p : ℕ) := (W.bas s).b (W.off s + p)
def bz (s m j : ℕ) := sy (W.ny s) fun p q => dsum (fun g h => g.two h fr) (mmul3 (W.yb s p) (W.yb s q)) (mmul3 (mup (W.ph m)) (mup (W.ph m)))
  - if same 0 j then dsum (fun g h => g.two h fr) (mmul3 (W.yb s p) (mup (W.ph m))) (mmul3 (mup (W.ph m)) (W.yb s q)) else 0
def baz (s t m j : ℕ) : Prop := Numerics.psd (W.sn 7 t 0) fun k l => (if k = l then 1 else 0) - gr (W.ny s) (W.sn 7 t 0) (W.bz s m j) (W.cm 16 t) (W.cm 16 t) k l
def r3 := cat (W.D.rr 2 3) (W.D.rho 3 3)
def cc0 := tab0 (W.D.hk 0 + W.D.hk 1 + W.D.hk 3 + 2 * W.D.wP 0 1 + W.D.wP 0 3 + W.D.wP 1 3 - W.D.E)
def ubm := sy 3 fun i j => hM (W.nm i) (W.nm j) + dsum P1.two (mmul (W.nm i) (W.nm j)) W.r3 + W.cc0 * dsum P1.ov (W.nm i) (W.nm j)
  + (W.D.re 2 3 + W.D.de 3 3) * (dsum P1.kin (W.nm i) (W.nm j) + dsum P1.ov (W.nm i) (W.nm j))
def lvv := tab1 W.lp.n fun p => W.D.lv (sing W.lp p)
def lve := tab1 W.lp.n fun p => W.D.le (sing W.lp p)
def ξ := tab1 W.nl fun m => W.D.lc + (∑ p ∈ .range W.lp.n, |W.xn m p| * W.lve p + |∑ p ∈ .range W.lp.n, W.xn m p * W.lvv p|)
def rest := tab0 (sym6 W.R.A 3 0 1 0 - W.R.ε 3 3)
def gg := tab1 W.nl fun i => W.rest * 0.99999 + W.en i
def lower := tab0 (W.D.E + (W.D.δv - W.D.δe) - 6 * W.R.eta W.D.N - ∑ i ∈ .range W.nl, if i < 3 then 0 else W.ξ i ^ 2 / W.gg i)
def upper := tab0 (W.D.E + (W.D.δv + W.D.δe) + ∑ i ∈ .range 3, W.ξ i ^ 2 / 2)
def ok0 : Prop := (∀ m : ℕ, m < 4 → 0 < qsum P1.ov (W.ph m)) ∧ (∀ m : ℕ, m < W.nl → 0 < qsum P1.ov (W.nm m)) ∧ 3 ≤ W.nl ∧ (∀ s : ℕ, s < 2 → W.off s + W.ny s ≤ W.sn 5 s 0) ∧
  (∀ t : ℕ, t < 4 → ∀ i : ℕ, i < 4 → ∀ j : ℕ, j < 4 → (W.D.mj t i j).ok) ∧ Numerics.psd W.nl fun i j => (if i = j then 1.00001 else 0) - dsum P1.ov (W.nm i) (W.nm j)
def ok1 : Prop := (every 15 fun I => (W.cs (if I = 3 then 15 else I)).ok) ∧ W.c3.ok ∧ W.baz 1 0 3 3 ∧ W.baz 1 1 0 1 ∧ W.baz 0 2 3 3 ∧ W.baz 0 3 0 1 ∧ W.baz 0 4 1 1
def ok2 : Prop := W.R.ok W.D.N ∧ 0 ≤ W.rest ∧ (∀ i : ℕ, i < W.nl → i < 3 ∨ 0 < W.gg i) ∧ -110 ≤ W.R.ε 8 0 ∧ (∀ m : ℕ, m < 4 → m = 0 ∨ -47 ≤ W.R.ε 8 m) ∧
  Numerics.psd 3 fun i j => (if i = j then -2.1 else 0) - W.ubm i j
def ok (lo hi : ℝ) : Prop := W.ok0 ∧ W.ok1 ∧ W.ok2 ∧ lo - 224 / 3 ≤ W.D.E ∧ lo - 224 / 3 ≤ W.lower ∧ W.D.E ≤ hi - 224 / 3 ∧ W.upper < hi - 224 / 3 ∧ hi - 224 / 3 ≤ -251

lemma psd_le {n : ℕ} {c : ℝ} {M : ℕ → ℕ → ℝ} (h : Numerics.psd n fun i j => (if i = j then c else 0) - M i j) (F : BF V1) {u : ℕ → V1} (e : ∀ i j, M i j = F (u i) (u j)) (x) :
    F (lc n u x) (lc n u x) ≤ c * ∑ i ∈ .range n, x i * x i := by
  have := h x; simp only [e, mul_sub, sub_mul, Finset.sum_sub_distrib, quad_lc, sub_nonneg] at this
  --> this : (F (lc n u x)) (lc n u x) ≤ ∑ x_1 ∈ Finset.range n, ∑ x_2 ∈ Finset.range n, (x x_1 * if x_1 = x_2 then c else 0) * x x_2
  rw [Finset.mul_sum]; /-> ⊢ (F (lc n u x)) (lc n u x) ≤ ∑ i ∈ Finset.range n, c * (x i * x i) -/ exact this.trans_eq (Finset.sum_congr rfl fun i hi => by simp [Finset.mem_range.1 hi]; /-> i : ℕ;  hi : i ∈ Finset.range n  ⊢ x i * c * x i = c * (x i * x i) -/ ring)
lemma e_eq (s p) : (W.bas s).e p = ev (W.el s p) := rfl
lemma e_sp (s) {p} (h : p < 7) : (W.bas s).e p = if p < 4 then ev (W.ph p) else if p = 4 then ev (W.a 0 0 3 0) else if p = 5 then ev (W.a 0 3 0 0) else W.n 0 := by
  simp only [e_eq, el, ev_cat, ev_mup, ev_mif, if_neg (show ¬W.off s ≤ p by unfold off; omega), n]; /-> ⊢ (if p < 4 then ev (W.ph p) else 0) + ((if p = 4 then ev (W.a 0 0 3 0) else 0) + if p = 5 then ev (W.a 0 3 0 0) else 0) + ((if p = 6 then ev (W.nm 0) else 0) + if 7 ≤ p ∧ p < W.off s then ev (sing W.lp (p - 7)) else 0) + 0 = if p < 4 then ev (W.ph p) else if p = 4 then ev (W.a 0 0 3 0) else if p = 5 then ev (W.a 0 3 0 0) else ev (W.nm 0) -/ interval_cases p <;> simp
lemma e_lp {p} (h : p < W.lp.n) : (W.bas 0).e (7 + p) = ev (sing W.lp p) := by
  have : W.off 0 = 7 + W.lp.n := rfl
  simp (disch := omega) only [e_eq, el, ev_cat, ev_mup, ev_mif, if_neg, if_pos]; /-> ⊢ 0 + (0 + 0) + (0 + ev (sing W.lp (7 + p - 7))) + 0 = ev (sing W.lp p) -/ simp
lemma e_ax (s p) : (W.bas s).e p ∈ axSub s := by
  rw [e_eq, el, ev_cat, ev_mup, ev_mif]; refine add_mem (fun _ θ x => M1_inv (ev_M1 _) θ x) ?_
  --> ⊢ (if W.off s ≤ p then ev { n := W.bx s p 1, p := fun t => mk3 (W.pp (W.bx s p 0 + t) 0) (W.pp (W.bx s p 0 + t) 1) (↑s * W.pp (W.bx s p 0 + t) 2) (↑s * W.pp (W.bx s p 0 + t) 3) (W.pp (W.bx s p 0 + t) 4) } else 0) ∈ axSub s
  split_ifs; swap; /-> h✝ : ¬W.off s ≤ p  ⊢ 0 ∈ axSub s -/ exact zero_mem _
  --> h✝ : W.off s ≤ p  ⊢ … ∈ axSub s
  refine Submodule.sum_mem _ fun t _ h θ x => ?_
  --> t : ℕ
  --> x✝ : t ∈ Finset.range { n := W.bx s p 1, p := fun t => mk3 (W.pp (W.bx s p 0 + t) 0) (W.pp (W.bx s p 0 + t) 1) (↑s * W.pp (W.bx s p 0 + t) 2) (↑s * W.pp (W.bx s p 0 + t) 3) (W.pp (W.bx s p 0 + t) 4) }.n
  --> h : s = 0;  θ : ℝ;  x : Space
  --> ⊢ (Ev.ev (….p t)) (rotateAboutZ θ x) = (Ev.ev ({ n := W.bx s p 1, p := fun t => mk3 (W.pp (W.bx s p 0 + t) 0) (W.pp (W.bx s p 0 + t) 1) (↑s * W.pp (W.bx s p 0 + t) 2) (↑s * W.pp (W.bx s p 0 + t) 3) (W.pp (W.bx s p 0 + t) 4) }.p t)) x
  rw [← rotL_apply]; simp only [Ev.ev, P3.ev_apply, mk3, h, LinearIsometryEquiv.norm_map, Nat.cast_zero, zero_mul, mul_zero]; rfl
lemma cert_le {s I T U Y} (h : (W.cert s I T U Y).ok) {f} (hf : f ∈ axSub s) {g} (hg : g = f - T.s (W.bas s) fun _ u => ip u f • u) : W.R.κ I * T0 g g + W.R.θ I * h0 g g + W.R.ε I 3 * ip g g ≤
    h0 f f + Y.s (W.bas s) (fun _ u => ip u f * ip u f) + (T.s (W.bas s) (fun d u => d * (ip u f * ip u f)) + U.s (W.bas s) fun d u => d * (ip u f * ip u f)) := by
  have := (W.cert s I T U Y).sound h (W.e_ax s) f hf
  rw [show dfl (W.cert s I T U Y).nt (W.cert s I T U Y).u f = g from ?_] at this
  --> this : (W.cert s I T U Y).κ * (T0 g) g + (W.cert s I T U Y).θ * (h0 g) g + (W.cert s I T U Y).μ * (ip g) g ≤ (h0 f) f + ∑ l ∈ Finset.range (W.cert s I T U Y).np, (ip ((W.cert s I T U Y).vec ((W.cert s I T U Y).y l))) f * (ip ((W.cert s I T U Y).vec ((W.cert s I T U Y).y l))) f + ∑ l ∈ Finset.range (W.cert s I T U Y).nv, (W.cert s I T U Y).d l * ((ip ((W.cert s I T U Y).u l)) f * (ip ((W.cert s I T U Y).u l)) f)
  · rw [← UL.s_cat]; refine this.trans_eq (congrArg (h0 f f + Y.s (W.bas s) (fun _ u => ip u f * ip u f) + ·) (Finset.sum_congr rfl fun l h => ?_))
    --> l : ℕ;  h : l ∈ Finset.range (T.cat U).n
    --> ⊢ (W.cert s I T U Y).d l * ((ip ((W.cert s I T U Y).u l)) f * (ip ((W.cert s I T U Y).u l)) f) = (fun d u => d * ((ip u) f * (ip u) f)) ((T.cat U).d l) (lc (W.bas s).n (W.bas s).e ((T.cat U).v l))
    rw [show (W.cert s I T U Y).u l = lc (W.bas s).n (W.bas s).e ((T.cat U).v l) from congrArg (lc _ _) (funext fun p => if_pos (Finset.mem_range.1 h))]; /-> ⊢ (W.cert s I T U Y).d l * ((ip …) f * (ip (lc (W.bas s).n (W.bas s).e ((T.cat U).v l))) f) = (fun d u => d * ((ip u) f * (ip u) f)) ((T.cat U).d l) (lc (W.bas s).n (W.bas s).e ((T.cat U).v l)) -/ rfl
  --> ⊢ (dfl (W.cert s I T U Y).nt (W.cert s I T U Y).u) f = g
  rw [dfl_apply, hg]; refine congrArg _ (Finset.sum_congr rfl fun l h => ?_)
  --> l : ℕ;  h : l ∈ Finset.range T.n
  --> ⊢ (ip ((W.cert s I T U Y).u l)) f • (W.cert s I T U Y).u l = (fun x u => (ip u) f • u) (T.d l) (lc (W.bas s).n (W.bas s).e (T.v l))
  rw [show (W.cert s I T U Y).u l = lc (W.bas s).n (W.bas s).e (T.v l) from congrArg (lc _ _) (funext fun p =>
    (if_pos ((Finset.mem_range.1 h).trans_le (Nat.le_add_right _ _))).trans (if_pos (Finset.mem_range.1 h)))]
lemma baz_ok {s t m j} (h : W.baz s t m j) : (W.fam s t).Baz (ev (W.ph m)) j := fun G => by
  --> ⊢ nij 0 j * ∑ k ∈ Finset.range (W.fam s t).n, (ip ((asy 0 j) ((tp ((W.fam s t).u k)) (ev (W.ph m))))) G * (ip ((asy 0 j) ((tp ((W.fam s t).u k)) (ev (W.ph m))))) G ≤ ((B w12) G) G
  obtain ⟨L, hL⟩ : ∃ L : V1 →ₗ[ℝ] V2, ∀ f, L f = asy 0 j (tp f (ev (W.ph m))) := ⟨asy 0 j ∘ₗ tp.flip _, fun _ => rfl⟩
  have n0 : 0 < nij 0 j := by unfold nij; /-> ⊢ 0 < if same 0 j then 2 else 1 -/ positivity
  have := psd_le h (nij 0 j • (B r12).compl₁₂ L L) (u := (W.fam s t).u) (fun k l => gr_eq _ (sy_eq (fun p q => ?_) (fun p q => by simp [B_symm _ (L ((W.bas s).e (W.off s + p)))]) _) ..) fun k => ip (L ((W.fam s t).u k)) G
  --> this : ((nij 0 j • LinearMap.compl₁₂ (B r12) L L) (lc (W.sn 7 t 0) (W.fam s t).u fun k => (ip (L ((W.fam s t).u k))) G)) (lc (W.sn 7 t 0) (W.fam s t).u fun k => (ip (L ((W.fam s t).u k))) G) ≤ 1 * ∑ i ∈ Finset.range (W.sn 7 t 0), (ip (L ((W.fam s t).u i))) G * (ip (L ((W.fam s t).u i))) G
  · simp only [← hL]
    --> ⊢ nij 0 j * ∑ x ∈ Finset.range (W.fam s t).n, (ip (L ((W.fam s t).u x))) G * (ip (L ((W.fam s t).u x))) G ≤ ((B w12) G) G
    have e : ip (L (lc (W.sn 7 t 0) (W.fam s t).u fun k => ip (L ((W.fam s t).u k)) G)) G = ∑ k ∈ .range (W.sn 7 t 0), ip (L ((W.fam s t).u k)) G * ip (L ((W.fam s t).u k)) G := by simp [lc]
    rw [show (W.fam s t).n = W.sn 7 t 0 from rfl, ← e]; rw [← e] at this; generalize lc _ _ _ = y at this
    --> y : V Space;  this : ((nij 0 j • LinearMap.compl₁₂ (B r12) L L) y) y ≤ 1 * (ip (L y)) G
    --> ⊢ nij 0 j * (ip (L y)) G ≤ ((B w12) G) G
    have r := w12_rec.le G (nij 0 j • L y); simp [ip_symm G] at r this; /-> r : 0 ≤ ((B w12) G) G - 2 * (nij 0 j * (ip (L y)) G) + nij 0 j * (nij 0 j * ((B r12) (L y)) (L y));  this : nij 0 j * ((B r12) (L y)) (L y) ≤ (ip (L y)) G -/ nlinarith only [r, this, n0]
  --> k l p q : ℕ
  --> ⊢ (dsum (fun g h => g.two h fr) (mmul3 (W.yb s p) (W.yb s q)) (mmul3 (mup (W.ph m)) (mup (W.ph m))) - if same 0 j then dsum (fun g h => g.two h fr) (mmul3 (W.yb s p) (mup (W.ph m))) (mmul3 (mup (W.ph m)) (W.yb s q)) else 0) = ((nij 0 j • LinearMap.compl₁₂ (B r12) L L) ((W.bas s).e (W.off s + p))) ((W.bas s).e (W.off s + q))
  · simp only [LinearMap.smul_apply, LinearMap.compl₁₂_apply, hL, asy_adj _ _ (B_sw r12 r12 (by simp [norm_sub_rev])), asy_asy]
    --> ⊢ … = nij 0 j • ((B r12) ((tp ((W.bas s).e (W.off s + p))) (ev (W.ph m)))) ((asy 0 j) ((tp ((W.bas s).e (W.off s + q))) (ev (W.ph m))))
    rw [asy_apply, nij]; /-> ⊢ … = (if same 0 j then 2 else 1) • … (if same 0 j then (1 / 2) • ((tp ((W.bas s).e (W.off s + q))) (ev (W.ph m)) - sw …) else (tp ((W.bas s).e (W.off s + q))) (ev (W.ph m))) -/ split_ifs <;> simp [B_tp, yb, Bas.e]

lemma lift {R : Ro} {O : Orb} {I : ℕ} {i : Fin 4} {x : V4 → ℝ} (y : V1 → ℝ) (hx : ∀ F, HI (fun t => y ((sp1 i).sl t F)) (x F))
    (h : ∀ f g, g = f - ∑ m ∈ .range 3, ip (O.o i m) f • O.o i m → R.κ I * T0 g g + R.θ I * h0 g g + R.ε I 3 * ip g g + ∑ m ∈ .range 3, R.ε I m * (ip (O.o i m) f * ip (O.o i m) f) ≤ h0 f f + y f) : R.One O I i x := fun F => by
  --> ⊢ R.fm I i ((O.pj i 3) F) + R.lhs O I i F ≤ ((hh i) F) F + x F
  have c := fun a F => (sp1 i).hiB (w1 i (cw a)) (fun _ => cw a) (by simp) F F
  --> c : ∀ (a : Space) (F : V X4), HI (fun y => ((B (cw a)) (((sp1 i).sl y) F)) (((sp1 i).sl y) F)) (((B (w1 i (cw a))) F) F)
  have k : ∀ F, HI (fun t => h0 ((sp1 i).sl t F) ((sp1 i).sl t F)) (hh i F F) := fun F =>
    ((((sp1 i).hiT F F).sub ((c (zv zA) F).mul 14)).sub ((c (zv zB) F).mul 8)).congr (fun _ => (h0_apply ..).symm) (by rw [Ti_eq, hh_apply]; /-> F : V X4  ⊢ ((Ti i) F) F - 14 * ((B (w1 i (cw (zv zA)))) F) F - 8 * ((B (w1 i (cw (zv zB)))) F) F = ((Ti i) F) F + -14 * ((B (w1 i (cw (zv zA)))) F) F + -8 * ((B (w1 i (cw (zv zB)))) F) F -/ ring)
  have := (((((sp1 i).hiT (O.pj i 3 F) (O.pj i 3 F)).mul (R.κ I)).add ((k (O.pj i 3 F)).mul (R.θ I))).add (((sp1 i).hiip (O.pj i 3 F) (O.pj i 3 F)).mul (R.ε I 3))
    |>.add (HI.sum (.range 3) fun m => (RR_hi i (O.o i m) (O.o i m) F).mul (R.ε I m))).le
    ((k F).add (hx F)) fun t => h ((sp1 i).sl t F) _ (by simp [O.pj_3, RR, Split.con_sl, Finset.sum_range_succ, sub_sub])
  --> this : R.κ I * ((sp1 i).T ((O.pj i 3) F)) ((O.pj i 3) F) + R.θ I * ((hh i) ((O.pj i 3) F)) ((O.pj i 3) F) + R.ε I 3 * (ip ((O.pj i 3) F)) ((O.pj i 3) F) + ∑ i_1 ∈ Finset.range 3, R.ε I i_1 * (ip F) ((RR i (O.o i i_1) (O.o i i_1)) F) ≤ ((hh i) F) F + x F
  have e : ∀ m < 3, ip (O.pj i m F) (O.pj i m F) = ip F (PP i (O.o i m) F) := fun m l => by rw [O.pj_lt l, ind_ip i, O.PP_o l l, if_pos rfl]
  simp only [Ti_eq, Ro.lhs, Ro.fm, Finset.sum_range_succ, Finset.sum_range_zero, e 0 (by simp), e 1 (by simp), e 2 (by simp)] at this ⊢; linarith

theorem final {lo hi up : ℝ} (h : W.ok lo hi) (l : hi < up) : Claim lo ∧ ¬Claim up := by
  obtain ⟨⟨p1, p2, n3, sz, mj, gram⟩, ⟨cs, c3, b0, b1, b2, b3, b4⟩, ⟨rok, r0, g0, q0, q1, ub⟩, l0, l1, u0, u1, u2⟩ := h
  --> p1 : ∀ m < 4, 0 < qsum P1.ov (W.ph m);  p2 : ∀ m < W.nl, 0 < qsum P1.ov (W.nm m);  n3 : 3 ≤ W.nl
  --> sz : ∀ s < 2, W.off s + W.ny s ≤ W.sn 5 s 0;  mj : ∀ t < 4, ∀ i < 4, ∀ j < 4, (W.D.mj t i j).ok
  --> gram : Numerics.psd W.nl fun i j => (if i = j then 1.00001 else 0) - dsum P1.ov (W.nm i) (W.nm j)
  --> cs : every 15 fun I => (W.cs (if I = 3 then 15 else I)).ok;  c3 : W.c3.ok;  b0 : W.baz 1 0 3 3
  --> b1 : W.baz 1 1 0 1;  b2 : W.baz 0 2 3 3;  b3 : W.baz 0 3 0 1;  b4 : W.baz 0 4 1 1;  rok : W.R.ok W.D.N
  --> r0 : 0 ≤ W.rest;  g0 : ∀ i < W.nl, i < 3 ∨ 0 < W.gg i;  q0 : -110 ≤ W.R.ε 8 0
  --> q1 : ∀ m < 4, m = 0 ∨ -47 ≤ W.R.ε 8 m
  --> ub : Numerics.psd 3 fun i j => (if i = j then -2.1 else 0) - W.ubm i j;  l0 : lo - 224 / 3 ≤ W.D.E
  --> l1 : lo - 224 / 3 ≤ W.lower;  u0 : W.D.E ≤ hi - 224 / 3;  u1 : W.upper < hi - 224 / 3
  --> u2 : hi - 224 / 3 ≤ -251
  replace cs : ∀ I, I < 16 ∧ I ≠ 3 → (W.cs I).ok := fun I h => by
    --> I : ℕ;  h : I < 16 ∧ I ≠ 3  ⊢ (W.cs I).ok
    by_cases e : I = 15; /-> e : I = 15 -/ exact e ▸ cs 3 (by simp)
    --> e : ¬I = 15
    simpa only [if_neg h.2] using cs I (by omega)
  have c0 := cs 0 (by simp); have c1 := cs 1 (by simp); have c2 := cs 2 (by simp); have c4 := cs 4 (by simp); have c5 := cs 5 (by simp); have c6 := cs 6 (by simp); have c7 := cs 7 (by simp)
  --> c0 : (W.cs 0).ok;  c1 : (W.cs 1).ok;  c2 : (W.cs 2).ok;  c4 : (W.cs 4).ok;  c5 : (W.cs 5).ok
  --> c6 : (W.cs 6).ok;  c7 : (W.cs 7).ok
  simp [Raw.cs, UL.ite_eq] at c0 c1 c2 c4 c5 c6 c7
  --> c0 : (W.cert 1 0 (W.oa 0 28.6) (uy 4 0) UL.nil).ok;  c1 : (W.cert 1 1 (W.oa 1 0) UL.nil UL.nil).ok
  --> c2 : (W.cert 1 2 (W.oa 2 0) UL.nil UL.nil).ok
  --> c4 : (W.cert 1 4 (W.oa 4 0) UL.nil ((W.uf 1 0).cat (W.uf 1 1))).ok
  --> c5 : (W.cert 1 5 (W.oa 5 0) { n := 1, v := fun x => un1 6, d := fun x => W.R.δ } ((W.uf 1 0).cat (W.uf 1 1))).ok
  --> c6 : (W.cert 1 6 (W.ob 6 28.6) (uy 5 3) UL.nil).ok;  c7 : (W.cert 1 7 (W.ob 7 0) UL.nil UL.nil).ok
  have e0 : W.ph 0 = wm W.x0 (W.ba 0) := rfl
  have e1 : W.ph 1 = wm W.x1 (W.ba 1) := rfl
  have e2 : W.ph 2 = wm W.x2 (W.ba 2) := rfl
  have e3 : W.ph 3 = wm W.x3 (W.ba 3) := rfl
  have z1 : ip (ev (W.ph 1)) (ev (W.ph 0)) = 0 := by rw [e1, e0, x1]; /-> ⊢ (ip (ev (wm (nrz (pjv (W.ba 1).n (fun x => 1) (ovv (W.ba 1) (wm W.x0 (W.ba 0)))) (W.ba 1)) (W.ba 1)))) (ev (wm W.x0 (W.ba 0))) = 0 -/ exact nrz_zero (dot_pj0 ..)
  have z2 : ip (ev (W.ph 2)) (ev (W.ph 0)) = 0 := by rw [e2, e0, x2]; /-> ⊢ (ip (ev (wm (nrz (pj2 (W.ba 2).n (fun x => 1) (ovv (W.ba 2) (wm W.x0 (W.ba 0))) (ovv (W.ba 2) (wm W.x1 (W.ba 1)))) (W.ba 2)) (W.ba 2)))) (ev (wm W.x0 (W.ba 0))) = 0 -/ exact nrz_zero (dot_pj2 ..).1
  have z3 : ip (ev (W.ph 2)) (ev (W.ph 1)) = 0 := by rw [e2, e1, x2]; /-> ⊢ (ip (ev (wm (nrz (pj2 (W.ba 2).n (fun x => 1) (ovv (W.ba 2) (wm W.x0 (W.ba 0))) (ovv (W.ba 2) (wm W.x1 (W.ba 1)))) (W.ba 2)) (W.ba 2)))) (ev (wm W.x1 (W.ba 1))) = 0 -/ exact nrz_zero (dot_pj2 ..).2
  have o1 : ∀ m < 4, ip (ev (W.ph m)) (ev (W.ph m)) = 1 := fun m h => by
    --> m : ℕ;  h : m < 4  ⊢ (ip (ev (W.ph m))) (ev (W.ph m)) = 1
    have := p1 m h; /-> this : 0 < qsum P1.ov (W.ph m) -/ interval_cases m <;> simp only [e0, e1, e2, e3] at this ⊢ <;> exact nrz_one this
  obtain ⟨X, H⟩ : ∃ X, W.D.OK X := ⟨⟨⟨fun i => ev (W.ph i), fun i hi j hj s => by
    --> l : hi✝ < up;  u0 : W.D.E ≤ hi✝ - 224 / 3;  u1 : W.upper < hi✝ - 224 / 3;  u2 : hi✝ - 224 / 3 ≤ -251
    --> i : ℕ;  hi : i < 4;  j : ℕ;  hj : j < 4;  s : same i j
    --> ⊢ (ip (ev (W.ph i))) (ev (W.ph j)) = if i = j then 1 else 0
    split_ifs with e; /-> e : i = j  ⊢ (ip (ev (W.ph i))) (ev (W.ph j)) = 1 -/ exact e ▸ o1 i hi
    --> e : ¬i = j  ⊢ (ip (ev (W.ph i))) (ev (W.ph j)) = 0
    clear * - z1 z2 z3 e s hi hj
    interval_cases i <;> interval_cases j <;> first | omega | with_reducible assumption | (rw [ip_symm]; with_reducible assumption)⟩, fun i j => ev (W.a 0 i j 0), fun i j m => ev (W.a 1 i j m)⟩, fun _ => rfl, fun _ _ => rfl, fun _ _ _ => rfl, mj⟩
  have hφ : ∀ i, ev (W.ph i) = X.φ i := H.φ
  have hy : ∀ i j, ev (W.a 0 i j 0) = X.y i j := H.y
  have n1 : ∀ m < W.nl, ip (W.n m) (W.n m) = 1 := fun m h => nrz_one (p2 m h)
  have no : ∀ i, ∀ m < 3, ip (W.n i) (X.φ m) = 0 := fun i m h => by
    --> i m : ℕ;  h : m < 3  ⊢ (ip (W.n i)) (X.φ m) = 0
    have := dot_pj3 W.lp.n (W.cm 17 0 i) (ovv W.lp (W.ph 0)) (ovv W.lp (W.ph 1)) (ovv W.lp (W.ph 2))
    --> this : dot W.lp.n (pj3 W.lp.n (W.cm 17 0 i) (ovv W.lp (W.ph 0)) (ovv W.lp (W.ph 1)) (ovv W.lp (W.ph 2))) (ovv W.lp (W.ph 0)) = 0 ∧ dot W.lp.n (pj3 W.lp.n (W.cm 17 0 i) (ovv W.lp (W.ph 0)) (ovv W.lp (W.ph 1)) (ovv W.lp (W.ph 2))) (ovv W.lp (W.ph 1)) = 0 ∧ dot W.lp.n (pj3 W.lp.n (W.cm 17 0 i) (ovv W.lp (W.ph 0)) (ovv W.lp (W.ph 1)) (ovv W.lp (W.ph 2))) (ovv W.lp (W.ph 2)) = 0
    rw [← hφ]; interval_cases m; /-> h : 0 < 3  ⊢ (ip (W.n i)) (ev (W.ph 0)) = 0 -/ exacts [nrz_zero this.1, nrz_zero this.2.1, nrz_zero this.2.2]
  clear e0 e1 e2 e3 z1 z2 z3 o1 p1 p2 mj
  have sp : ∀ s < 2, ∀ p < 7, lc (W.bas s).n (W.bas s).e (un1 p) = if p < 4 then X.φ p else if p = 4 then X.y 0 3 else if p = 5 then X.y 3 0 else W.n 0 := fun s a p b => by
    --> s : ℕ;  a : s < 2;  p : ℕ;  b : p < 7
    --> ⊢ lc (W.bas s).n (W.bas s).e (un1 p) = if p < 4 then X.φ p else if p = 4 then X.y 0 3 else if p = 5 then X.y 3 0 else W.n 0
    rw [lc_un (by have := sz s a; unfold off at this; change p < W.sn 5 s 0; omega), W.e_sp s b]; /-> ⊢ (if p < 4 then ev (W.ph p) else if p = 4 then ev (W.a 0 0 3 0) else if p = 5 then ev (W.a 0 3 0 0) else W.n 0) = … -/ simp only [hφ, hy]
  have fq : ∀ s < 2, ∀ t f, (W.uf s t).s (W.bas s) (fun _ u => ip u f * ip u f) = (W.fam s t).q1 f := fun s a t f => by
    --> s : ℕ;  a : s < 2;  t : ℕ;  f : V Space
    --> ⊢ ((W.uf s t).s (W.bas s) fun x u => (ip u) f * (ip u) f) = (W.fam s t).q1 f
    simp only [UL.s, uf, one_mul, lc_blk (N := (W.bas s).n) (sz s a)]; /-> ⊢ ∑ l ∈ Finset.range (W.sn 7 t 0), (ip (lc (W.ny s) (fun q => (W.bas s).e (W.off s + q)) (W.cm 16 t l))) f * (ip (lc (W.ny s) (fun q => (W.bas s).e (W.off s + q)) (W.cm 16 t l))) f = (W.fam s t).q1 f -/ rfl
  --> fq : ∀ s < 2, ∀ (t : ℕ) (f : V Space), ((W.uf s t).s (W.bas s) fun x u => (ip u) f * (ip u) f) = (W.fam s t).q1 f
  have ly : ∀ y m, lc (W.bas 1).n (W.bas 1).e (fun p => un1 y p - 24.3 * un1 m p) = lc (W.bas 1).n (W.bas 1).e (un1 y) - (24.3 : ℝ) • lc (W.bas 1).n (W.bas 1).e (un1 m) := by
    simp [lc, sub_smul, mul_smul, Finset.smul_sum]
  have al : ∀ {I c U Y x} (y : V1 → ℝ), (W.cert 1 I (W.oa I c) U Y).ok → (∀ F, HI (fun t => y ((sp1 0).sl t F)) (x F)) →
      (∀ f, c * (ip (X.φ 0) f * ip (X.φ 0) f) + U.s (W.bas 1) (fun d u => d * (ip u f * ip u f)) + Y.s (W.bas 1) (fun _ u => ip u f * ip u f) ≤ y f) → W.R.One X.toOrb I 0 x := fun {I c U Y x} y k hx l => lift y hx fun f g hg => by
    --> I : ℕ;  c : ℝ;  U Y : UL;  x : V4 → ℝ;  y : V1 → ℝ;  k : (W.cert 1 I (W.oa I c) U Y).ok
    --> hx : ∀ (F : V X4), HI (fun t => y (((sp1 0).sl t) F)) (x F)
    --> l : ∀ (f : V Space), ((c * ((ip (X.φ 0)) f * (ip (X.φ 0)) f) + U.s (W.bas 1) fun d u => d * ((ip u) f * (ip u) f)) + Y.s (W.bas 1) fun x u => (ip u) f * (ip u) f) ≤ y f
    --> f g : V Space;  hg : g = f - ∑ m ∈ Finset.range 3, (ip (X.o 0 m)) f • X.o 0 m
    --> ⊢ W.R.κ I * (T0 g) g + W.R.θ I * (h0 g) g + W.R.ε I 3 * (ip g) g + ∑ m ∈ Finset.range 3, W.R.ε I m * ((ip (X.o 0 m)) f * (ip (X.o 0 m)) f) ≤ (h0 f) f + y f
    have := W.cert_le k (f := f) (fun h => absurd h one_ne_zero) (g := g) (by simp [hg, UL.s, oa, Finset.sum_range_succ, sp, Orb.o])
    --> this : W.R.κ I * (T0 g) g + W.R.θ I * (h0 g) g + W.R.ε I 3 * (ip g) g ≤ ((h0 f) f + Y.s (W.bas 1) fun x u => (ip u) f * (ip u) f) + (((W.oa I c).s (W.bas 1) fun d u => d * ((ip u) f * (ip u) f)) + U.s (W.bas 1) fun d u => d * ((ip u) f * (ip u) f))
    have l := l f; generalize U.s (W.bas 1) (fun d u => d * (ip u f * ip u f)) = w at this l; generalize Y.s (W.bas 1) (fun _ u => ip u f * ip u f) = z at this l
    --> w z : ℝ;  this : … ≤ (h0 f) f + z + (… + w);  l : c * ((ip (X.φ 0)) f * (ip (X.φ 0)) f) + w + z ≤ y f
    simp [UL.s, oa, Finset.sum_range_succ, sp, Orb.o] at this ⊢; /-> this : … ≤ (h0 f) f + z + ((c - W.R.ε I 0) * ((ip (X.φ 0)) f * (ip (X.φ 0)) f) + -(W.R.ε I 1 * ((ip (X.φ 1)) f * (ip (X.φ 1)) f)) + -(W.R.ε I 2 * ((ip (X.φ 2)) f * (ip (X.φ 2)) f)) + w)  ⊢ … + (W.R.ε I 0 * ((ip (X.φ 0)) f * (ip (X.φ 0)) f) + W.R.ε I 1 * ((ip (X.φ 1)) f * (ip (X.φ 1)) f) + W.R.ε I 2 * ((ip (X.φ 2)) f * (ip (X.φ 2)) f)) ≤ (h0 f) f + y f -/ linarith only [this, l]
  --> al : ∀ {I : ℕ} {c : ℝ} {U Y : UL} {x : V4 → ℝ} (y : V1 → ℝ), (W.cert 1 I (W.oa I c) U Y).ok → (∀ (F : V X4), HI (fun t => y (((sp1 0).sl t) F)) (x F)) → (∀ (f : V Space), ((c * ((ip (X.φ 0)) f * (ip (X.φ 0)) f) + U.s (W.bas 1) fun d u => d * ((ip u) f * (ip u) f)) + Y.s (W.bas 1) fun x u => (ip u) f * (ip u) f) ≤ y f) → W.R.One X.toOrb I 0 x
  have be : ∀ {I c U Y x} (y : V1 → ℝ), (W.cert 1 I (W.ob I c) U Y).ok → (∀ F, HI (fun t => y ((sp1 3).sl t F)) (x F)) →
      (∀ f, c * (ip (X.φ 3) f * ip (X.φ 3) f) + U.s (W.bas 1) (fun d u => d * (ip u f * ip u f)) + Y.s (W.bas 1) (fun _ u => ip u f * ip u f) ≤ y f) → W.R.One X.toOrb I 3 x := fun {I c U Y x} y k hx l => lift y hx fun f g hg => by
    --> I : ℕ;  c : ℝ;  U Y : UL;  x : V4 → ℝ;  y : V1 → ℝ;  k : (W.cert 1 I (W.ob I c) U Y).ok
    --> hx : ∀ (F : V X4), HI (fun t => y (((sp1 3).sl t) F)) (x F)
    --> l : ∀ (f : V Space), ((c * ((ip (X.φ 3)) f * (ip (X.φ 3)) f) + U.s (W.bas 1) fun d u => d * ((ip u) f * (ip u) f)) + Y.s (W.bas 1) fun x u => (ip u) f * (ip u) f) ≤ y f
    --> f g : V Space;  hg : g = f - ∑ m ∈ Finset.range 3, (ip (X.o 3 m)) f • X.o 3 m
    --> ⊢ W.R.κ I * (T0 g) g + W.R.θ I * (h0 g) g + W.R.ε I 3 * (ip g) g + ∑ m ∈ Finset.range 3, W.R.ε I m * ((ip (X.o 3 m)) f * (ip (X.o 3 m)) f) ≤ (h0 f) f + y f
    have := W.cert_le k (f := f) (fun h => absurd h one_ne_zero) (g := g) (by simp [hg, UL.s, ob, Finset.sum_range_succ, sp, Orb.o])
    --> this : W.R.κ I * (T0 g) g + W.R.θ I * (h0 g) g + W.R.ε I 3 * (ip g) g ≤ ((h0 f) f + Y.s (W.bas 1) fun x u => (ip u) f * (ip u) f) + (((W.ob I c).s (W.bas 1) fun d u => d * ((ip u) f * (ip u) f)) + U.s (W.bas 1) fun d u => d * ((ip u) f * (ip u) f))
    have l := l f; generalize U.s (W.bas 1) (fun d u => d * (ip u f * ip u f)) = w at this l; generalize Y.s (W.bas 1) (fun _ u => ip u f * ip u f) = z at this l
    --> w z : ℝ;  this : … ≤ (h0 f) f + z + (… + w);  l : c * ((ip (X.φ 3)) f * (ip (X.φ 3)) f) + w + z ≤ y f
    simp [UL.s, ob, Finset.sum_range_succ, sp, Orb.o] at this ⊢; /-> this : … ≤ (h0 f) f + z + ((c - W.R.ε I 0) * ((ip (X.φ 3)) f * (ip (X.φ 3)) f) + w)  ⊢ … + W.R.ε I 0 * ((ip (X.φ 3)) f * (ip (X.φ 3)) f) ≤ (h0 f) f + y f -/ linarith only [this, l]
  --> be : ∀ {I : ℕ} {c : ℝ} {U Y : UL} {x : V4 → ℝ} (y : V1 → ℝ), (W.cert 1 I (W.ob I c) U Y).ok → (∀ (F : V X4), HI (fun t => y (((sp1 3).sl t) F)) (x F)) → (∀ (f : V Space), ((c * ((ip (X.φ 3)) f * (ip (X.φ 3)) f) + U.s (W.bas 1) fun d u => d * ((ip u) f * (ip u) f)) + Y.s (W.bas 1) fun x u => (ip u) f * (ip u) f) ≤ y f) → W.R.One X.toOrb I 3 x
  have hz : HI (fun _ : Fin 3 → Space => (0 : ℝ)) 0 := ⟨by simp, by simp⟩
  --> hz : HI (fun x => 0) 0
  have hq := fun F => ((W.fam 1 0).hi F).add ((W.fam 1 1).hi F)
  --> hq : ∀ (F : V X4), HI (fun x => (W.fam 1 0).q1 (((sp1 0).sl x) F) + (W.fam 1 1).q1 (((sp1 0).sl x) F)) ((W.fam 1 0).q F + (W.fam 1 1).q F)
  have T : Top W.R W.D.N X (fun i j => W.D.U X i j) (fun t => W.fam (1 - t / 2) t) (W.n 0) W.nl W.n W.en W.ξ := {
    ok := rok, val := Dat.valid H, mφ := fun i => hφ i ▸ ev_M1 _, mn := fun i => ev_M1 _, o := fun i _ => no i
    gram := psd_le gram ip fun _ _ => d_ov1 _ _
    hyp := {
      E := Dat.E_eq H, J := sub_le_sub (mul_le_mul_of_nonneg_left (sub_le_comm.1 (abs_le.1 (Dat.d_le H (i := 0) (j := 3) (by decide))).2) zero_le_two) (Dat.wP_le H (by decide)).1, v1 := n1 0 (by omega), v0 := no 0
      i0 := al (fun f => 2 * (ip (X.y 0 3) f * ip (X.φ 0) f)) c0 (fun F => (RR_hi ..).mul 2) fun f => by
        --> f : V Space
        --> ⊢ ((28.6 * ((ip (X.φ 0)) f * (ip (X.φ 0)) f) + (uy 4 0).s (W.bas 1) fun d u => d * ((ip u) f * (ip u) f)) + UL.nil.s (W.bas 1) fun x u => (ip u) f * (ip u) f) ≤ 2 * ((ip (X.y 0 3)) f * (ip (X.φ 0)) f)
        simp [UL.s, UL.nil, uy, ly, sp]; /-> ⊢ … ≤ … + 5e-2 * (((ip (X.y 0 3)) f - 24.3 * (ip (X.φ 0)) f) * ((ip (X.y 0 3)) f - 24.3 * (ip (X.φ 0)) f)) -/ linarith only [sq_nonneg (ip (X.y 0 3) f - 4.3 * ip (X.φ 0) f)]
      qs := fun s h => by
        --> s : ℕ;  h : s < 4  ⊢ (W.R.One X.toOrb (8 + s) 0 fun x => 0) ∧ W.R.One X.toOrb (12 + s) 3 fun x => 0
        have a := cs (8 + s) (by omega); have b := cs (12 + s) (by omega)
        --> a : (W.cs (8 + s)).ok;  b : (W.cs (12 + s)).ok
        simp (disch := omega) only [Raw.cs, UL.ite_eq, if_pos, if_neg] at a b
        --> a : (W.cert 1 (8 + s) (W.oa (8 + s) 0) UL.nil UL.nil).ok
        --> b : (W.cert 1 (12 + s) (W.ob (12 + s) 0) UL.nil UL.nil).ok
        exact ⟨al (fun _ => 0) a (fun _ => hz) (by simp [UL.s, UL.nil]), be (fun _ => 0) b (fun _ => hz) (by simp [UL.s, UL.nil])⟩
      i1 := al (fun _ => 0) c1 (fun _ => hz) (by simp [UL.s, UL.nil])
      i2 := al (fun _ => 0) c2 (fun _ => hz) (by simp [UL.s, UL.nil])
      i4 := al (fun f => (W.fam 1 0).q1 f + (W.fam 1 1).q1 f) c4 hq (by simp only [UL.s_cat, fq 1 (by simp)]; /-> ⊢ ∀ (f : V Space), (0 * ((ip (X.φ 0)) f * (ip (X.φ 0)) f) + UL.nil.s (W.bas 1) fun d u => d * ((ip u) f * (ip u) f)) + ((W.fam 1 0).q1 f + (W.fam 1 1).q1 f) ≤ (W.fam 1 0).q1 f + (W.fam 1 1).q1 f -/ simp [UL.s, UL.nil])
      i5 := al (fun f => (W.fam 1 0).q1 f + (W.fam 1 1).q1 f + W.R.δ * (ip (W.n 0) f * ip (W.n 0) f)) c5 (fun F => (hq F).add ((RR_hi ..).mul _)) fun f => by
        --> f : V Space
        --> ⊢ ((0 * ((ip (X.φ 0)) f * (ip (X.φ 0)) f) + { n := 1, v := fun x => un1 6, d := fun x => W.R.δ }.s (W.bas 1) fun d u => d * ((ip u) f * (ip u) f)) + ((W.uf 1 0).cat (W.uf 1 1)).s (W.bas 1) fun x u => (ip u) f * (ip u) f) ≤ (W.fam 1 0).q1 f + (W.fam 1 1).q1 f + W.R.δ * ((ip (W.n 0)) f * (ip (W.n 0)) f)
        simp only [UL.s_cat, fq 1 (by simp)]; /-> ⊢ … + ((W.fam 1 0).q1 f + (W.fam 1 1).q1 f) ≤ … -/ simp [UL.s, sp, add_comm]
      i6 := be (fun f => 2 * (ip (X.y 3 0) f * ip (X.φ 3) f)) c6 (fun F => (RR_hi ..).mul 2) fun f => by
        --> f : V Space
        --> ⊢ ((28.6 * ((ip (X.φ 3)) f * (ip (X.φ 3)) f) + (uy 5 3).s (W.bas 1) fun d u => d * ((ip u) f * (ip u) f)) + UL.nil.s (W.bas 1) fun x u => (ip u) f * (ip u) f) ≤ 2 * ((ip (X.y 3 0)) f * (ip (X.φ 3)) f)
        simp [UL.s, UL.nil, uy, ly, sp]; /-> ⊢ … ≤ … + 5e-2 * (((ip (X.y 3 0)) f - 24.3 * (ip (X.φ 3)) f) * ((ip (X.y 3 0)) f - 24.3 * (ip (X.φ 3)) f)) -/ linarith only [sq_nonneg (ip (X.y 3 0) f - 4.3 * ip (X.φ 3) f)]
      i7 := be (fun _ => 0) c7 (fun _ => hz) (by simp [UL.s, UL.nil])
      b0 := hφ 3 ▸ W.baz_ok b0, b1 := hφ 0 ▸ W.baz_ok b1, b2 := hφ 3 ▸ W.baz_ok b2, b3 := hφ 0 ▸ W.baz_ok b3, b4 := hφ 1 ▸ W.baz_ok b4 }
    mU := fun i j => by
      --> i j : Fin 4  ⊢ W.D.U X ↑i ↑j ∈ M2
      have o : ∀ i m, X.oo i m ∈ M1 := fun i m => by unfold Orb.oo; split_ifs; /-> i m : ℕ;  h✝ : same i m  ⊢ X.φ m ∈ M1 -/ exacts [hφ m ▸ ev_M1 _, zero_mem _]
      have p : ∀ i {G}, G ∈ M2 → X.P2 i G ∈ M2 := fun i G g => by rw [X.P2_apply]; /-> i : ℕ;  G : V2;  g : G ∈ M2  ⊢ ∑ m ∈ Finset.range 4, (tp (X.oo i m)) ((cn (X.oo i m)) G) ∈ M2 -/ exact Submodule.sum_mem _ fun m _ => M_tp (o i m) (M_cn (o i m) g)
      have u : W.D.u i j ∈ M2 := ev_M2 _
      exact sub_mem u (add_mem (p _ u) (sub_mem (M_sw (p _ (M_sw u))) (p _ (M_sw (p _ (M_sw u))))))
    iE := fun f hf g hg => by
      --> f : V Space;  hf : f ∈ axSub 0;  g : V Space
      --> hg : g = f - ∑ m ∈ Finset.range 3, (ip (X.φ m)) f • X.φ m - ∑ i ∈ Finset.range W.nl, (ip (W.n i)) f • W.n i
      --> ⊢ W.R.κ 3 * (T0 g) g + W.R.θ 3 * (h0 g) g + W.R.ε 3 3 * (ip g) g + ∑ m ∈ Finset.range 3, W.R.ε 3 m * ((ip (X.φ m)) f * (ip (X.φ m)) f) + ∑ i ∈ Finset.range W.nl, W.en i * ((ip (W.n i)) f * (ip (W.n i)) f) ≤ (h0 f) f + ((W.fam (1 - 2 / 2) 2).q1 f + (W.fam (1 - 3 / 2) 3).q1 f + (W.fam (1 - 4 / 2) 4).q1 f)
      have e : ∀ m, lc (W.bas 0).n (W.bas 0).e (blk 7 W.lp.n (W.xn m)) = W.n m := fun m => by
        --> m : ℕ  ⊢ lc (W.bas 0).n (W.bas 0).e (blk 7 W.lp.n (W.xn m)) = W.n m
        rw [lc_blk (N := (W.bas 0).n) (o := 7) (n := W.lp.n) ((Nat.le_add_right _ _).trans (sz 0 (by simp))), n, nm, ev_wm]; /-> ⊢ lc W.lp.n (fun q => (W.bas 0).e (7 + q)) (W.xn m) = ∑ p ∈ Finset.range W.lp.n, W.xn m p • ev (sing W.lp p) -/ exact Finset.sum_congr rfl fun p h => congrArg _ (W.e_lp (Finset.mem_range.1 h))
      have := W.cert_le c3 hf (g := g) (by rw [UL.s_cat]; /-> ⊢ g = f - (((W.oa 3 0).s (W.bas 0) fun x u => (ip u) f • u) + { n := W.nl, v := fun m => blk 7 W.lp.n (W.xn m), d := fun m => -W.en m }.s (W.bas 0) fun x u => (ip u) f • u) -/ simp [hg, UL.s, oa, Finset.sum_range_succ, sp, e, sub_sub])
      --> this : W.R.κ 3 * (T0 g) g + W.R.θ 3 * (h0 g) g + W.R.ε 3 3 * (ip g) g ≤ ((h0 f) f + (((W.uf 0 2).cat (W.uf 0 3)).cat (W.uf 0 4)).s (W.bas 0) fun x u => (ip u) f * (ip u) f) + ((((W.oa 3 0).cat { n := W.nl, v := fun m => blk 7 W.lp.n (W.xn m), d := fun m => -W.en m }).s (W.bas 0) fun d u => d * ((ip u) f * (ip u) f)) + UL.nil.s (W.bas 0) fun d u => d * ((ip u) f * (ip u) f))
      simp only [UL.s_cat, fq 0 (by simp)] at this; simp [UL.s, UL.nil, oa, Finset.sum_range_succ, sp, e] at this ⊢; linarith only [this]
    xi := fun m h => by
      --> m : ℕ;  h : m < W.nl  ⊢ |(X.Res fun i j => W.D.U X ↑i ↑j) (X.Det (W.n m))| ≤ W.ξ m
      obtain ⟨L, p, q⟩ := Dat.low H
      --> L : V1 →ₗ[ℝ] ℝ;  p : ∀ (A : Mix P1), |L (ev A) - W.D.lv A| ≤ W.D.le A
      --> q : ∀ (g : V Space), (ip g) g = 1 → (∀ m < 3, (ip g) (X.φ m) = 0) → |(fun g => (X.Res fun i j => W.D.U X ↑i ↑j) (X.Det g)) g - L g| ≤ W.D.lc
      refine acg (aadd (q _ (n1 m h) (no m)) (aadd (asum (s := .range W.lp.n) fun t _ => amul (le_refl |W.xn m t|) (p (sing W.lp t))) (le_refl |∑ p ∈ .range W.lp.n, W.xn m p * W.lvv p|))) ?_ le_rfl
      --> ⊢ … = (fun g => (X.Res fun i j => W.D.U X ↑i ↑j) (X.Det g)) (W.n m) - L (W.n m) + (∑ i ∈ Finset.range W.lp.n, W.xn m i * (L (ev (sing W.lp i)) - W.D.lv (sing W.lp i)) + ∑ p ∈ Finset.range W.lp.n, W.xn m p * W.lvv p)
      beta_reduce; generalize X.Res _ _ = r; simp [n, nm, ev_wm, mul_sub, lvv] }
  have en := abs_le.1 (Dat.energy H)
  --> en : -W.D.δe ≤ (X.Res fun i j => W.D.U X ↑i ↑j) (YY (X.Ψ fun i j => W.D.U X ↑i ↑j)) - W.D.δv ∧ (X.Res fun i j => W.D.U X ↑i ↑j) (YY (X.Ψ fun i j => W.D.U X ↑i ↑j)) - W.D.δv ≤ W.D.δe
  simp only [lower, upper, tab0, Dat.E_eq H] at l0 l1 u0 u1
  --> l0 : lo - 224 / 3 ≤ X.E
  --> l1 : lo - 224 / 3 ≤ X.E + (W.D.δv - W.D.δe) - 6 * W.R.eta W.D.N - ∑ i ∈ Finset.range W.nl, if i < 3 then 0 else W.ξ i ^ 2 / W.gg i
  --> u0 : X.E ≤ hi - 224 / 3
  --> u1 : X.E + (W.D.δv + W.D.δe) + ∑ i ∈ Finset.range 3, W.ξ i ^ 2 / 2 < hi - 224 / 3
  refine claims (T.lower (δ := W.D.δv - W.D.δe) (g := W.gg) (by linarith only [en.1]) r0 (fun _ => rfl) g0 l0 l1) (T.upper n3 (by linarith only [en.2]) u0 u1 q0 q1 u2 fun x g hg => ?_) l
  --> x : ℕ → ℝ;  g : V1;  hg : g = ∑ i ∈ Finset.range 3, x i • W.n i
  --> ⊢ (h0 g) g + ((D1 w12) ((mulv g) g)) (X.n 0 + X.n 1 + X.n 3) + X.c0 * (ip g) g ≤ -2.1 * ∑ i ∈ Finset.range 3, x i * x i
  let Z : BF V1 := h0 + mulv.compr₂ ((D1 w12).flip (ev W.r3)) + W.cc0 • ip + (W.D.re 2 3 + W.D.de 3 3) • (T0 + ip)
  obtain ⟨Z, hZ⟩ : ∃ Z : BF V1, ∀ f g, Z f g = h0 f g + D1 w12 (mulv f g) (ev W.r3) + W.cc0 * ip f g + (W.D.re 2 3 + W.D.de 3 3) * (T0 f g + ip f g) := ⟨Z, fun _ _ => rfl⟩
  have := psd_le ub Z (u := W.n) (sy_eq (fun _ _ => by simp only [hZ, hM_eq, d_two, ev_mmul, d_ov1, d_kin1, n])
    (fun p q => by simp only [hZ, h0_symm (W.n p), ip_symm (W.n p), T0_ps.symm (W.n p), mulv_comm (W.n p)]) _) x
  --> this : (Z (lc 3 W.n x)) (lc 3 W.n x) ≤ -2.1 * ∑ i ∈ Finset.range 3, x i * x i
  rw [lc, ← hg, hZ] at this
  --> this : (h0 g) g + ((D1 w12) ((mulv g) g)) (ev W.r3) + W.cc0 * (ip g) g + (W.D.re 2 3 + W.D.de 3 3) * ((T0 g) g + (ip g) g) ≤ …
  have cc : X.c0 ≤ W.cc0 := by
    have w := fun i j h => (Dat.wP_le (i := i) (j := j) H h).1
    --> w : ∀ (i j : ℕ), i < j → ((B w12) (X.Φ i j)) (X.Φ i j) ≤ W.D.wP i j
    simp [cc0, Tr.c0, Dat.hk, H.φ, Dat.E_eq H]; /-> ⊢ (h0 (X.φ 0)) (X.φ 0) + (h0 (X.φ 1)) (X.φ 1) + (h0 (X.φ 3)) (X.φ 3) + 2 * ((B w12) (X.Φ 0 1)) (X.Φ 0 1) + ((B w12) (X.Φ 0 3)) (X.Φ 0 3) + ((B w12) (X.Φ 1 3)) (X.Φ 1 3) ≤ (h0 (X.φ 0)) (X.φ 0) + (h0 (X.φ 1)) (X.φ 1) + (h0 (X.φ 3)) (X.φ 3) + 2 * W.D.wP 0 1 + W.D.wP 0 3 + W.D.wP 1 3 -/ linarith only [w 0 1 (by simp), w 0 3 (by simp), w 1 3 (by simp)]
  have d := (m1_add _ _).trans (add_le_add (Dat.re_le H 2 3) (Dat.de_le H (m := 3) rfl))
  --> d : m1 (X.n (Q.ok 2 3) + X.n (ol 2 3) - ev (W.D.rr 2 3) + ((mulv (X.φ 3)) (X.φ 3) - ev (W.D.rho 3 3))) ≤ W.D.re 2 3 + W.D.de 3 3
  have m : m1 (mulv g g) ≤ T0 g g + ip g g := (m1_mul g g).trans (by
    --> ⊢ C0 g * nr g ≤ (T0 g) g + (ip g) g
    have a := T0_ps.nn g; have b := ip_ps.nn g
    --> a : 0 ≤ (T0 g) g;  b : 0 ≤ (ip g) g
    have c : C0 g ^ 2 ≤ T0 g g + ip g g := (Real.sq_sqrt (Real.sqrt_nonneg _)).trans_le (Real.sqrt_le_iff.2 ⟨by positivity, by linarith only [sq_nonneg (T0 g g), sq_nonneg (ip g g)]⟩)
    linarith only [a, c, sq_nonneg (C0 g - nr g), nr_sq g])
  have k := (le_abs_self _).trans ((D1_ps.cs _ _).trans (mle m d))
  --> k : ((D1 w12) ((mulv g) g)) (X.n (Q.ok 2 3) + X.n (ol 2 3) - ev (W.D.rr 2 3) + ((mulv (X.φ 3)) (X.φ 3) - ev (W.D.rho 3 3))) ≤ ((T0 g) g + (ip g) g) * (W.D.re 2 3 + W.D.de 3 3)
  simp only [r3, ev_cat, map_add, map_sub, Tr.n, show Q.ok 2 3 = 0 from rfl, show ol 2 3 = 1 from rfl] at k this ⊢; linarith only [k, this, mul_le_mul_of_nonneg_right cc (ip_ps.nn g)]
end Raw
end Inst

section Comp
/-! A compiler from the definitions above to the language of `numerics.py`. It is not trusted: it only finds, for each
definition of the translation, the term that it equals, and the kernel checks each of these equations. -/
namespace Cmp
open Lean Meta
structure Blk where
  vars : Array FVarId := #[]
  loop : Bool := false
  out : Array String := #[]
  memo : Std.HashMap Expr String := {}
  deriving Inhabited
structure St where
  gl : Array (String × Expr) := #[]
  text : Array String := #[]
  memo : Std.HashMap Expr String := {}
  names : Std.HashMap FVarId String := {}
  stack : Array Blk := #[]
  cnt : Nat := 0
  amb : Option (Expr × Nat) := none
abbrev M := StateRefT St MetaM
def fresh (p : String) : M String := modifyGet fun s => (s!"{p}_{s.cnt}", { s with cnt := s.cnt + 1 })
def tyName (t : Expr) : Option String := if t.isConstOf ``Nat then some "Nat" else if t.isConstOf ``Real then some "Real" else none
def emit (l : Array String) : M Unit := modify fun s =>
  if s.stack.isEmpty then { s with text := s.text ++ l } else { s with stack := s.stack.modify (s.stack.size - 1) fun b => { b with out := b.out ++ l } }
def nameVar (x : Expr) : M String := do
  let n ← fresh "x"; modify fun s => { s with names := s.names.insert x.fvarId! n }; pure n
def inBlk (xs : Array Expr) (loop : Bool) (k : M String) : M (Array String × String) := do
  modify fun s => { s with stack := s.stack.push { vars := xs.map (·.fvarId!), loop } }
  let r ← k
  modifyGet fun s => ((s.stack.back!.out, r), { s with stack := s.stack.pop })
def sep (l : Array String) : String := ", ".intercalate l.toList
def defn (n : String) (xs : Array Expr) (ty : String) (b : Array String × String) : M (Array String) := do
  let ps ← xs.mapM fun x => do pure s!"{(← get).names[x.fvarId!]!}: {(tyName (← inferType x)).get!}"
  pure (#[s!"def {n}({sep ps}) -> {ty}:"] ++ (b.1.push s!"return {b.2}").map (" " ++ ·))
def call (f : String) (l : Array String) : M String := do
  if f.endsWith "A" then return s!"{f}({sep (#[(← get).names[(← get).amb.get!.1.fvarId!]!] ++ l)})"
  return if l.isEmpty then f else s!"{f}({sep l})"
def hintOf (n : Name) : String := "g" ++ String.ofList ((n.toString.toList.drop 2).flatMap fun c => if c == '.' then [] else if c.isAlphanum then [c] else (toString c.toNat).toList)
def markers : List (Name × Nat × Nat) := [(`Q.tab0, 0, 0), (`Q.tabM, 0, 0), (`Q.tab1, 1, 1), (`Q.tabN, 1, 1), (`Q.tab2, 2, 2), (`Q.tab3, 3, 3), (`Q.tab4, 4, 4), (`Q.fn1, 0, 1), (`Q.fn2, 0, 2), (`Q.fnN, 0, 2), (`Q.fn3, 0, 3)]
def binops : List (Name × Nat × String) := [(``HAdd.hAdd, 6, "+"), (``HSub.hSub, 6, "-"), (``HMul.hMul, 6, "*"), (``HDiv.hDiv, 6, "/"), (``HMod.hMod, 6, "%"), (``HPow.hPow, 6, "**"),
  (``LT.lt, 4, "<"), (``LE.le, 4, "<="), (``Eq, 3, "=="), (``Ne, 3, "!="), (``And, 2, "and"), (``Or, 2, "or")]
def calls : List (Name × Nat × String) := [(``abs, 1, "abs"), (``Min.min, 2, "min"), (``Max.max, 2, "max"), (``Real.sqrt, 1, "sqrt"), (``Real.exp, 1, "exp"), (``Numerics.erf, 1, "erf"), (``Numerics.boys, 2, "boys"), (``Nat.cast, 1, "real")]

mutual
partial def lifted (e : Expr) : M String := do
  if e.isAppOf ``OfNat.ofNat then return ← go e ""
  let a := (← get).amb.map (·.1)
  let xs := (← getLCtx).getFVars.filter fun x => e.containsFVar x.fvarId! && a != some x
  let n ← named (← mkLambdaFVars xs e) #[] (← mkLambdaFVars xs e) xs.size "a"
  call n (← xs.mapM (go · ""))
partial def named (key : Expr) (sizes : Array Expr) (f : Expr) (ar : Nat) (hint : String) : M String := do
  let s ← get
  if let some n := s.memo[key]? then return n
  for b in s.stack do if let some n := b.memo[key]? then return n
  let mut k := 0
  for i in [0:s.stack.size] do if s.stack[i]!.vars.any key.containsFVar then k := i + 1
  if k > 0 then while k < s.stack.size && !s.stack[k]!.loop do k := k + 1
  let saved := s.stack.extract k
  modify fun s => { s with stack := s.stack.extract 0 k }
  let amb := if k == 0 then s.amb.filter fun a => key.containsFVar a.1.fvarId! else none
  let ys := amb.toArray.map (·.1)
  let sz ← sizes.mapM fun e => match amb with
    | some (x, n) => (List.range n).foldlM (init := "0") fun r i => do pure s!"max({r}, {← named (← mkLambdaFVars #[x] e) #[] (← mkLambdaFVars #[x] e) 1 "a"}({i}))"
    | none => if k == 0 then lifted e else go e hint
  let sz := if ar == 0 || !sz.isEmpty then amb.toArray.map (toString ·.2) ++ sz else sz
  let (n, l) ← forallBoundedTelescope (← inferType f) ar fun xs t => do
    for x in xs do discard (nameVar x)
    let b ← inBlk xs (ar > 0) (go (f.beta xs) hint)
    let n := (← fresh (if k == 0 then hint else "t")) ++ if amb.isSome then "A" else ""
    if ar == 0 && amb.isNone then
      if b.1.isEmpty then return (n, #[s!"{n} = {b.2}"])
      if k == 0 then modify fun s => { s with gl := s.gl.push (n ++ "f", key) }
      return (n, (← defn (n ++ "f") xs (tyName t).get! b).push s!"{n} = {n}f()")
    return (n, (if sz.isEmpty then #[] else #[s!"@table({sep sz})"]) ++ (← defn n (ys ++ xs) (tyName t).get! b))
  emit l
  let key' ← mkLambdaFVars ys key
  modify fun s => if k == 0 then { s with gl := s.gl.push (n, key'), memo := s.memo.insert key n, stack := saved }
    else { s with stack := (s.stack.modify (k - 1) fun b => { b with memo := b.memo.insert key n }) ++ saved }
  pure n
partial def sub (xs : Array Expr) (e : Expr) (hint : String) : M String := do
  let b ← inBlk xs (!xs.isEmpty) (go e hint)
  if b.1.isEmpty then return b.2
  let n ← fresh "f"; emit (← defn n xs (tyName (← inferType e)).get! b)
  pure s!"{n}({sep (← xs.mapM (go · ""))})"
partial def arg (e : Expr) (hint : String) : M String := do
  if (← get).stack.isEmpty && !(← isProp e) then lifted e else go e hint
partial def go (e : Expr) (hint : String) : M String := withIncRecDepth do
  let e := e.consumeMData.headBeta
  let args := e.getAppArgs
  match e.getAppFn with
  | .fvar x => return (← get).names[x]!
  | .mdata _ f => go (mkAppN f args) hint
  | .lam _ _ b _ => if args.isEmpty then throwError "lambda {e}" else go (mkAppN (b.instantiate1 args[0]!) (args.extract 1)) hint
  | .lit (.natVal n) => return toString n
  | .letE _ t v b _ =>
    if (tyName t).isNone then return ← go (mkAppN (b.instantiate1 v) args) hint
    let r ← go v hint
    withLocalDeclD `x t fun x => do
      emit #[s!"{← nameVar x} = {r}"]
      modify fun s => { s with stack := s.stack.modify (s.stack.size - 1) fun b => { b with vars := b.vars.push x.fvarId! } }
      go (mkAppN (b.instantiate1 x) args) hint
  | .proj c i s =>
    let some f ← withTransparency .all (project? s i) | throwError "stuck {e}"
    if c == `Q.Mix && i == 0 && !f.isAppOf `Q.Mix.n && !f.isAppOf ``OfNat.ofNat then return ← call (← named f #[] f 0 "n") #[]
    go (mkAppN f args) hint
  | .forallE _ t b _ => withLocalDeclD `x t fun x => do
    let b := b.instantiate1 x; let n ← arg b.bindingDomain!.appArg! hint; let v ← nameVar x
    return s!"all({← go b.bindingBody! hint} for {v} in range({n}))"
  | .const c us =>
    let n := args.size
    if c == `Q.every then return ← withLocalDeclD `x (mkConst ``Nat) fun x => do
      let v ← nameVar x; modify fun s => { s with amb := some (x, args[0]!.nat?.get!) }
      return s!"all({← go (args[1]!.beta #[x]) hint} for {v} in range({args[0]!.nat?.get!}))"
    if c == `Q.fnA then return ← call (← named (mkAppN e.getAppFn (args.extract 0 2)) #[] args[1]! (n - 2) hint) (← (args.extract 2).mapM (go · hint))
    if c == `Q.t2 || c == `Q.t3 then
      let key := mkApp e.getAppFn args[0]!; let new := !(← get).memo.contains key; let f ← named key #[] args[0]! (n - 1) hint
      let r := fun s : String => if n == 3 then "" else s
      if new then modify fun s => { s with gl := s.gl.push (f ++ "T", key), text := s.text ++ #[s!"@table(4, 4{r ", 4"})", s!"def {f}T(i: Nat, j: Nat{r ", k: Nat"}) -> Real:",
        s!" earlier = {f}T(i - 1, j{r ", k"}) if 0 < i else real(0)", s!" return {f}(i, j{r ", k"})"] }
      return ← call (f ++ "T") (← (args.extract 1).mapM (go · hint))
    if c == `Q.tab2 && args[4]!.nat?.isSome && (args[1]!.nat? == some 3 || args[1]!.nat? == some 6) then
      let pick := fun k => Id.run do
        let mut b := args[2]!.beta #[args[3]!, args[4]!]
        for _ in [0:k] do b := b.consumeMData.appArg!
        return if k + 1 == args[1]!.nat?.get! then b else b.consumeMData.appFn!.appArg!
      let s ← get; let key := mkAppN e.getAppFn (args.extract 0 3)
      unless s.memo.contains key || s.stack.any (·.memo.contains key) do
        let t ← go (pick 0) hint; set s
        let has := fun w => (t.splitOn w).length > 1
        if t.length < 220 && !has "exp" && !has "gms" && (args[1]!.nat? == some 3 || !has "*" && has "dix") then return ← go (pick args[4]!.nat?.get!) hint
    if let some (k, ar) := markers.lookup c then
      let f ← named (mkAppN e.getAppFn (args.extract 0 (k + 1))) (args.extract 0 k) args[k]! ar hint
      let l ← (args.extract (k + 1)).mapM (go · hint)
      return ← call f l
    if let some (_, o) := binops.lookup c then
      return s!"({← arg args[n - 2]! hint} {if o == "/" && args[0]!.isConstOf ``Nat then "//" else o} {← arg args[n - 1]! hint})"
    if c == ``Nat.cast && args[2]!.isAppOf ``Nat.factorial then return s!"factorial({← go args[2]!.appArg! hint})"
    if let some (k, f) := calls.lookup c then return s!"{f}({sep (← (args.extract (n - k)).mapM (go · hint))})"
    if c == ``Neg.neg then return s!"(-{← go args[2]! hint})"
    if c == ``Real.pi then return "pi"
    if c == ``Not then return s!"(not {← go args[0]! hint})"
    if c == ``OfNat.ofNat then let r ← go args[1]! hint; return if args[0]!.isConstOf ``Nat then r else s!"real({r})"
    if c == ``OfScientific.ofScientific then return s!"{← go args[2]! hint}e-{← go args[4]! hint}"
    if c == ``ite then let t ← go args[1]! hint; return s!"({← sub #[] args[3]! hint} if {t} else {← sub #[] args[4]! hint})"
    if c == ``Finset.sum then return ← withLocalDeclD `x (mkConst ``Nat) fun x => do
      let m ← go args[3]!.appArg! hint; let v ← nameVar x
      return s!"sum({← sub #[x] (args[4]!.beta #[x]) hint} for {v} in range({m}))"
    if c == ``Numerics.psd then return ← withLocalDeclD `x (mkConst ``Nat) fun x => withLocalDeclD `y (mkConst ``Nat) fun y => do
      return s!"psd({← arg args[0]! hint}, lambda {← nameVar x}, {← nameVar y}: {← lifted (args[1]!.beta #[x, y])})"
    if c.getPrefix == `Numerics then return s!"{c.getString!}({sep (← args.mapM (go · hint))})"
    let info ← getConstInfo c
    let some v := info.value? | throwError "can't compile {e}"
    if ← forallTelescope info.type fun xs t => do pure ((tyName t).isSome && (← xs.allM fun x => do pure (tyName (← inferType x)).isSome)) then
      do
        let f ← named (.const c us) #[] v n (hintOf c)
        let l ← args.mapM (go · hint)
        return if n == 0 then f else s!"{f}({sep l})"
    let args ← args.mapM fun a => do if a.isAppOfArity `Q.Cert.b 1 then pure (← withTransparency .all (project? a.appArg! 0)).get! else pure a
    go ((v.instantiateLevelParams info.levelParams us).beta args) (if c.getNumParts == 3 && !(← isProjectionFn c) then hintOf c else hint)
  | _ => throwError "can't compile {e}"
end

def run (e : Expr) : MetaM St := (·.2) <$> StateRefT'.run (s := {}) do
  if ← isProp e then emit #[s!"assert {← go e "a"}"] else discard (lifted e)
/-- Proves that the constant `c` is `e`, from the equations for the constants that it uses. -/
def link (m : Std.HashMap Name Expr) (c : Name) (e : Expr) : MetaM Unit := do
  let info ← getConstInfo c; let v := info.value!
  if c.getString!.endsWith "T" then
    let h := mkConst (← getUnfoldEqnFor? c true).get!
    let p ← forallTelescope (← inferType h) fun xs _ => xs.foldrM (init := mkAppN h xs) fun x p => do mkFunExt (← mkLambdaFVars #[x] p)
    let q := mkConst (`Numerics ++ .mkSimple (String.ofList c.getString!.toList.dropLast) ++ `link)
    return ← addDecl (.thmDecl { name := c ++ `link, levelParams := [], type := mkApp3 (mkConst ``Eq [1]) info.type (mkConst c) e, value := ← mkEqTrans p q })
  let cs := v.getUsedConstants.filter m.contains
  let ts ← cs.mapM fun c => do pure (← getConstInfo c).type
  let mut p ← withLocalDeclsDND (ts.map (`x, ·)) fun xs => do
    mkEqRefl (← mkLambdaFVars xs (v.replace fun t => t.constName?.bind fun n => (cs.idxOf? n).map (xs[·]!)))
  for c in cs do p ← mkCongr p (mkConst (c ++ `link))
  addDecl (.thmDecl { name := c ++ `link, levelParams := [], type := mkApp3 (mkConst ``Eq [1]) info.type (mkConst c) e, value := p })
def linkAll (root : Name) : MetaM Unit := do
  let s ← run (mkConst root)
  let mut m := {}
  for (n, e) in s.gl do link m (`Numerics ++ .mkSimple n) e; m := m.insert (`Numerics ++ .mkSimple n) e
  link m `Facts (mkAnd (mkConst root) (mkConst ``True))
end Cmp
end Comp
def raw : Raw := ⟨Numerics.dix, Numerics.dsn, Numerics.dbx, Numerics.dpp, Numerics.dsc, Numerics.dmm, Numerics.dcm, Numerics.dlam⟩
def root : Prop := raw.ok (-176.4251884) (-176.4250552)
end Q
end
set_option maxRecDepth 100000 in
run_meta Q.Cmp.linkAll `Q.root

theorem main : Facts → Claim (-176.4251884) ∧ ¬Claim (-176.4250551999999) :=
  fun h => Q.raw.final (hi := -176.4250552) (Facts.link.mp h).1 (by norm_num)
```
